# Lyapunov exponent of a binary alloy chain: bounds proved in Lean

## Problem

A particle hops on a chain whose sites have potential +5/4 or −5/4, independently and with equal probability (the Anderson–Bernoulli model). At energy 1/2, the transfer matrix of a site has rows (a, −1) and (1, 0), where a is −3/4 or 7/4. Let M(n) be the product of n independent such matrices. The number is the Lyapunov exponent: the limit of E[log ‖M(n)‖]/n, with the natural logarithm.

## Result

The exact value is between 0.234536449839874405415 and 0.234536449839874412415. The gap is 3.0e-17 of its size. This result is probabilistic: some of the numerical facts use random numbers, and the proof shows that the chance of a false bound passing is at most 10⁻⁹.

## The claim in Lean 4

```lean
import Mathlib

namespace Problem

noncomputable section

def transfer (b : Bool) : Matrix (Fin 2) (Fin 2) ℝ := !![if b then 7 / 4 else -3 / 4, -1; 1, 0]

def product {n : ℕ} (ω : Fin n → Bool) : Matrix (Fin 2) (Fin 2) ℝ :=
  (List.ofFn fun k => transfer (ω k)).prod

def meanLogNorm (n : ℕ) : ℝ :=
  (∑ ω : Fin n → Bool, Real.log (Real.sqrt (∑ i, ∑ j, product ω i j ^ 2))) / 2 ^ n

end

end Problem

noncomputable def value : ℝ :=
  Filter.limsup (fun n : ℕ => Problem.meanLogNorm n / (n : ℝ)) Filter.atTop

def Lower (b : ℝ) : Prop := b ≤ value

def Upper (b : ℝ) : Prop := value ≤ b
```

## Numerical facts

The proof assumes some finite numerical facts, as the proposition `Facts`, with their definitions in the namespace `Numerics`. They were checked in ball arithmetic by a generated program, which isn't shown.

Some assertions are random. `Passes d` says that those hold for a draw `d` of independent uniform numbers, whose law is `Chance.law`. Of them, `Facts` says only that they hold with probability above 10⁻⁹.

## Proof

These are the proof's source modules, each compiled separately. Generated modules, and some other modules and declarations, are left out, often including the final theorem. Some of these lemmas weren't needed in the end, and some belong to baselines or tests with numerical facts of their own. Only the facts behind the result above were checked. Comments that start with `-->` or `/->` are Lean's own output: what is new in the first goal and its hypotheses before the next tactic, apart from very long entries. In them, … is a subterm that hasn't changed since that goal or hypothesis was last shown.

```lean
section -- Core.Basic
/-! Words, averages over words, and the sub/supersolution principle for `value`. -/

namespace Lyap
noncomputable section
open Filter Topology

/-- Column vectors. -/
abbrev V := ℝ × ℝ

def coef (b : Bool) : ℝ := if b then 7 / 4 else -3 / 4

/-- One transfer matrix applied to a vector. -/
def step (b : Bool) (v : V) : V := (coef b * v.1 - v.2, v.1)

/-- The product of a word's matrices applied to a vector: the head of the list acts last. -/
def act (w : List Bool) (v : V) : V := w.foldr step v

/-- The Euclidean norm. -/
def nrm (v : V) : ℝ := √(v.1 ^ 2 + v.2 ^ 2)

def wedge (u v : V) : ℝ := u.1 * v.2 - u.2 * v.1

/-- The Markov operator on functions of vectors. -/
def P (F : V → ℝ) (v : V) : ℝ := (F (step true v) + F (step false v)) / 2

/-- The mean over all words of length `n`. -/
def avg (n : ℕ) (φ : List Bool → ℝ) : ℝ := (∑ ω : Fin n → Bool, φ (List.ofFn ω)) / 2 ^ n

/-- The Frobenius norm of a word's matrix. -/
def frob (w : List Bool) : ℝ := √(nrm (act w (1, 0)) ^ 2 + nrm (act w (0, 1)) ^ 2)

/-- `E log |M_n v|`. -/
def growth (n : ℕ) (v : V) : ℝ := avg n fun w => Real.log (nrm (act w v))

/-! ### Averages -/

@[simp] theorem avg_zero (φ : List Bool → ℝ) : avg 0 φ = φ [] := by simp [avg]

theorem avg_succ (n : ℕ) (φ : List Bool → ℝ) :
    avg (n + 1) φ = avg n fun w => (φ (true :: w) + φ (false :: w)) / 2 := by
  unfold avg
  --> ⊢ (∑ ω, φ (List.ofFn ω)) / 2 ^ (n + 1) = (∑ ω, (fun w => …) (List.ofFn ω)) / 2 ^ n
  rw [← (Fin.consEquiv fun _ : Fin (n + 1) => Bool).sum_comp, Fintype.sum_prod_type,
    Fintype.sum_bool, ← Finset.sum_div, Finset.sum_add_distrib]
  --> ⊢ (∑ y, φ (List.ofFn ((Fin.consEquiv fun x => Bool) (true, y))) + ∑ y, φ (List.ofFn ((Fin.consEquiv fun x => Bool) (false, y)))) / 2 ^ (n + 1) = (∑ x, φ (true :: List.ofFn x) + ∑ x, φ (false :: List.ofFn x)) / 2 / 2 ^ n
  simp only [Fin.consEquiv, Equiv.coe_fn_mk, List.ofFn_cons]
  --> ⊢ … / 2 ^ (n + 1) = (∑ x, φ (true :: List.ofFn x) + ∑ x, φ (false :: List.ofFn x)) / 2 / 2 ^ n
  ring

@[simp] theorem avg_const (n : ℕ) (c : ℝ) : avg n (fun _ => c) = c := by simp [avg]

theorem avg_add (n : ℕ) (φ ψ : List Bool → ℝ) : avg n (fun w => φ w + ψ w) = avg n φ + avg n ψ := by
  simp only [avg, Finset.sum_add_distrib, add_div]

theorem avg_sub (n : ℕ) (φ ψ : List Bool → ℝ) : avg n (fun w => φ w - ψ w) = avg n φ - avg n ψ := by
  simp only [avg, Finset.sum_sub_distrib, sub_div]

theorem avg_neg (n : ℕ) (φ : List Bool → ℝ) : avg n (fun w => -φ w) = -avg n φ := by
  simp only [avg, Finset.sum_neg_distrib, neg_div]

theorem avg_const_mul (n : ℕ) (c : ℝ) (φ : List Bool → ℝ) : avg n (fun w => c * φ w) = c * avg n φ := by
  simp only [avg, ← Finset.mul_sum, mul_div_assoc]

theorem avg_mul_const (n : ℕ) (c : ℝ) (φ : List Bool → ℝ) : avg n (fun w => φ w * c) = avg n φ * c := by
  simp only [mul_comm _ c, avg_const_mul]

theorem avg_div_const (n : ℕ) (c : ℝ) (φ : List Bool → ℝ) : avg n (fun w => φ w / c) = avg n φ / c :=
  avg_mul_const n c⁻¹ φ

theorem avg_sum {ι : Type*} (n : ℕ) (s : Finset ι) (φ : ι → List Bool → ℝ) :
    avg n (fun w => ∑ i ∈ s, φ i w) = ∑ i ∈ s, avg n (φ i) := by
  simp only [avg, ← Finset.sum_div]
  --> ⊢ (∑ x, ∑ i ∈ s, φ i (List.ofFn x)) / 2 ^ n = (∑ i ∈ s, ∑ ω, φ i (List.ofFn ω)) / 2 ^ n
  rw [Finset.sum_comm]

theorem avg_mono_length {n : ℕ} {φ ψ : List Bool → ℝ} (h : ∀ w : List Bool, w.length = n → φ w ≤ ψ w) :
    avg n φ ≤ avg n ψ :=
  div_le_div_of_nonneg_right (Finset.sum_le_sum fun _ _ => h _ List.length_ofFn) (by positivity)

theorem avg_congr_length {n : ℕ} {φ ψ : List Bool → ℝ} (h : ∀ w : List Bool, w.length = n → φ w = ψ w) :
    avg n φ = avg n ψ :=
  le_antisymm (avg_mono_length fun w e => (h w e).le) (avg_mono_length fun w e => (h w e).ge)

theorem avg_mono (n : ℕ) {φ ψ : List Bool → ℝ} (h : ∀ w, φ w ≤ ψ w) : avg n φ ≤ avg n ψ :=
  avg_mono_length fun w _ => h w

theorem avg_le (n : ℕ) {φ : List Bool → ℝ} {c : ℝ} (h : ∀ w, φ w ≤ c) : avg n φ ≤ c :=
  (avg_mono n h).trans_eq (avg_const n c)

theorem le_avg (n : ℕ) {φ : List Bool → ℝ} {c : ℝ} (h : ∀ w, c ≤ φ w) : c ≤ avg n φ :=
  (avg_const n c).symm.trans_le (avg_mono n h)

theorem abs_avg_le_avg (n : ℕ) {φ ψ : List Bool → ℝ} (h : ∀ w, |φ w| ≤ ψ w) : |avg n φ| ≤ avg n ψ :=
  abs_le.2 ⟨avg_neg n ψ ▸ avg_mono n fun w => (abs_le.1 (h w)).1, avg_mono n fun w => (abs_le.1 (h w)).2⟩

theorem abs_avg_le (n : ℕ) {φ : List Bool → ℝ} {c : ℝ} (h : ∀ w, |φ w| ≤ c) : |avg n φ| ≤ c :=
  (abs_avg_le_avg n h).trans_eq (avg_const n c)

theorem avg_comm (m n : ℕ) (φ : List Bool → List Bool → ℝ) :
    (avg m fun u => avg n fun w => φ u w) = avg n fun w => avg m fun u => φ u w := by
  simp only [avg, ← Finset.sum_div]
  --> ⊢ (∑ i, ∑ x, φ (List.ofFn i) (List.ofFn x)) / 2 ^ n / 2 ^ m = (∑ i, ∑ x, φ (List.ofFn x) (List.ofFn i)) / 2 ^ m / 2 ^ n
  rw [Finset.sum_comm, div_right_comm]

/-- `w` acts first, and then `u`. -/
theorem avg_append (n m : ℕ) (φ : List Bool → ℝ) :
    avg (n + m) φ = avg n fun w => avg m fun u => φ (u ++ w) := by
  induction m generalizing φ with
  --> ⊢ avg (n + 0) φ = avg n fun w => avg 0 fun u => φ (u ++ w)
  | zero => simp
  --> ih : ∀ (φ : List Bool → ℝ), avg (n + m) φ = avg n fun w => avg m fun u => φ (u ++ w)
  --> ⊢ avg (n + (m + 1)) φ = avg n fun w => avg (m + 1) fun u => φ (u ++ w)
  | succ m ih => simp only [← add_assoc, avg_succ, ih, List.cons_append]

/-! ### Vectors -/

@[simp] theorem coef_true : coef true = 7 / 4 := rfl
@[simp] theorem coef_false : coef false = -3 / 4 := rfl
@[simp] theorem act_nil (v : V) : act [] v = v := rfl
@[simp] theorem act_cons (b : Bool) (w : List Bool) (v : V) : act (b :: w) v = step b (act w v) := rfl

theorem act_append (u w : List Bool) (v : V) : act (u ++ w) v = act u (act w v) := List.foldr_append

theorem step_add (b : Bool) (u v : V) : step b (u + v) = step b u + step b v := by
  ext <;> simp [step]; /-> ⊢ coef b * (u.1 + v.1) - (u.2 + v.2) = coef b * u.1 - u.2 + (coef b * v.1 - v.2) -/ ring

theorem step_smul (b : Bool) (t : ℝ) (v : V) : step b (t • v) = t • step b v := by
  ext <;> simp [step]; /-> ⊢ coef b * (t * v.1) - t * v.2 = t * (coef b * v.1 - v.2) -/ ring

theorem act_add (w : List Bool) (u v : V) : act w (u + v) = act w u + act w v := by
  induction w with
  --> ⊢ act [] (u + v) = act [] u + act [] v
  | nil => rfl
  --> b : Bool;  ih : act w (u + v) = act w u + act w v
  --> ⊢ act (b :: w) (u + v) = act (b :: w) u + act (b :: w) v
  | cons b w ih => simp only [act_cons, ih, step_add]

theorem act_smul (w : List Bool) (t : ℝ) (v : V) : act w (t • v) = t • act w v := by
  induction w with
  --> ⊢ act [] (t • v) = t • act [] v
  | nil => rfl
  --> b : Bool;  ih : act w (t • v) = t • act w v  ⊢ act (b :: w) (t • v) = t • act (b :: w) v
  | cons b w ih => simp only [act_cons, ih, step_smul]

theorem act_eq (w : List Bool) (v : V) : act w v = v.1 • act w (1, 0) + v.2 • act w (0, 1) := by
  rw [← act_smul, ← act_smul, ← act_add]; /-> ⊢ act w v = act w (v.1 • (1, 0) + v.2 • (0, 1)) -/ simp

theorem step_ne_zero (b : Bool) {v : V} (hv : v ≠ 0) : step b v ≠ 0 := by
  intro h
  --> h : step b v = 0  ⊢ False
  obtain ⟨h1, h2⟩ := Prod.mk_eq_zero.1 h
  --> h1 : coef b * v.1 - v.2 = 0;  h2 : v.1 = 0
  exact hv (Prod.ext h2 (by simpa [h2] using h1))

theorem act_ne_zero (w : List Bool) {v : V} (hv : v ≠ 0) : act w v ≠ 0 := by
  induction w with
  --> ⊢ act [] v ≠ 0
  | nil => exact hv
  --> b : Bool;  ih : act w v ≠ 0  ⊢ act (b :: w) v ≠ 0
  | cons b w ih => exact step_ne_zero b ih

theorem wedge_step (b : Bool) (u v : V) : wedge (step b u) (step b v) = wedge u v := by
  simp only [wedge, step]; /-> ⊢ (coef b * u.1 - u.2) * v.1 - u.1 * (coef b * v.1 - v.2) = u.1 * v.2 - u.2 * v.1 -/ ring

theorem wedge_act (w : List Bool) (u v : V) : wedge (act w u) (act w v) = wedge u v := by
  induction w with
  --> ⊢ wedge (act [] u) (act [] v) = wedge u v
  | nil => rfl
  --> b : Bool;  ih : wedge (act w u) (act w v) = wedge u v
  --> ⊢ wedge (act (b :: w) u) (act (b :: w) v) = wedge u v
  | cons b w ih => rw [act_cons, act_cons, wedge_step, ih]

theorem nrm_nonneg (v : V) : 0 ≤ nrm v := Real.sqrt_nonneg _

theorem nrm_sq (v : V) : nrm v ^ 2 = v.1 ^ 2 + v.2 ^ 2 := Real.sq_sqrt (by positivity)

theorem nrm_eq_norm (v : V) : nrm v = ‖(⟨v.1, v.2⟩ : ℂ)‖ := by
  rw [Complex.norm_eq_sqrt_sq_add_sq, nrm]

theorem nrm_pos {v : V} (hv : v ≠ 0) : 0 < nrm v := by
  rw [nrm_eq_norm, norm_pos_iff]
  --> ⊢ { re := v.1, im := v.2 } ≠ 0
  exact fun h => hv (Prod.ext (congrArg Complex.re h) (congrArg Complex.im h))

theorem nrm_smul (t : ℝ) (v : V) : nrm (t • v) = |t| * nrm v := by
  rw [nrm, nrm, ← Real.sqrt_sq_eq_abs, ← Real.sqrt_mul (sq_nonneg t)]
  --> ⊢ √((t • v).1 ^ 2 + (t • v).2 ^ 2) = √(t ^ 2 * (v.1 ^ 2 + v.2 ^ 2))
  simp [mul_pow, mul_add]

theorem nrm_add_le (u v : V) : nrm (u + v) ≤ nrm u + nrm v := by
  simp only [nrm_eq_norm]
  --> ⊢ ‖{ re := (u + v).1, im := (u + v).2 }‖ ≤ ‖{ re := u.1, im := u.2 }‖ + ‖{ re := v.1, im := v.2 }‖
  exact norm_add_le (⟨u.1, u.2⟩ : ℂ) ⟨v.1, v.2⟩

theorem abs_fst_le_nrm (v : V) : |v.1| ≤ nrm v := Real.abs_le_sqrt (by nlinarith [sq_nonneg v.2])

theorem abs_snd_le_nrm (v : V) : |v.2| ≤ nrm v := Real.abs_le_sqrt (by nlinarith [sq_nonneg v.1])

theorem abs_wedge_le (u v : V) : |wedge u v| ≤ nrm u * nrm v := by
  refine abs_le_of_sq_le_sq ?_ (mul_nonneg (nrm_nonneg u) (nrm_nonneg v))
  --> ⊢ wedge u v ^ 2 ≤ (nrm u * nrm v) ^ 2
  rw [mul_pow, nrm_sq, nrm_sq, wedge]
  --> ⊢ (u.1 * v.2 - u.2 * v.1) ^ 2 ≤ (u.1 ^ 2 + u.2 ^ 2) * (v.1 ^ 2 + v.2 ^ 2)
  nlinarith [sq_nonneg (u.1 * v.1 + u.2 * v.2)]

theorem nrm_step_le (b : Bool) (v : V) : nrm (step b v) ≤ 9 / 4 * nrm v := by
  refine le_of_sq_le_sq ?_ (mul_nonneg (by norm_num) (nrm_nonneg v))
  --> ⊢ nrm (step b v) ^ 2 ≤ (9 / 4 * nrm v) ^ 2
  rw [mul_pow, nrm_sq, nrm_sq]
  --> ⊢ (step b v).1 ^ 2 + (step b v).2 ^ 2 ≤ (9 / 4) ^ 2 * (v.1 ^ 2 + v.2 ^ 2)
  cases b <;> simp only [step, coef_true, coef_false]
  --> ⊢ (-3 / 4 * v.1 - v.2) ^ 2 + v.1 ^ 2 ≤ (9 / 4) ^ 2 * (v.1 ^ 2 + v.2 ^ 2)
  · nlinarith [sq_nonneg (v.1 - v.2), sq_nonneg v.1, sq_nonneg v.2]
  --> ⊢ (7 / 4 * v.1 - v.2) ^ 2 + v.1 ^ 2 ≤ (9 / 4) ^ 2 * (v.1 ^ 2 + v.2 ^ 2)
  · nlinarith [sq_nonneg (v.1 + 7 / 4 * v.2), sq_nonneg v.1, sq_nonneg v.2]

theorem nrm_le_step (b : Bool) (v : V) : nrm v ≤ 9 / 4 * nrm (step b v) := by
  simpa [step, nrm, add_comm] using nrm_step_le b (step b v).swap

theorem nrm_act_le (w : List Bool) (v : V) : nrm (act w v) ≤ frob w * nrm v := by
  refine le_of_sq_le_sq ?_ (mul_nonneg (Real.sqrt_nonneg _) (nrm_nonneg v))
  --> ⊢ nrm (act w v) ^ 2 ≤ (frob w * nrm v) ^ 2
  rw [mul_pow, frob, Real.sq_sqrt (by positivity), act_eq w v]
  --> ⊢ nrm (v.1 • act w (1, 0) + v.2 • act w (0, 1)) ^ 2 ≤ (nrm (act w (1, 0)) ^ 2 + nrm (act w (0, 1)) ^ 2) * nrm v ^ 2
  generalize act w (1, 0) = p, act w (0, 1) = q
  --> p q : V  ⊢ nrm (v.1 • p + v.2 • q) ^ 2 ≤ (nrm p ^ 2 + nrm q ^ 2) * nrm v ^ 2
  simp only [nrm_sq, Prod.fst_add, Prod.snd_add, Prod.smul_fst, Prod.smul_snd, smul_eq_mul]
  --> ⊢ (v.1 * p.1 + v.2 * q.1) ^ 2 + (v.1 * p.2 + v.2 * q.2) ^ 2 ≤ (p.1 ^ 2 + p.2 ^ 2 + (q.1 ^ 2 + q.2 ^ 2)) * (v.1 ^ 2 + v.2 ^ 2)
  nlinarith [sq_nonneg (p.1 * v.2 - q.1 * v.1), sq_nonneg (p.2 * v.2 - q.2 * v.1)]

theorem nrm_le_act (w : List Bool) (v : V) : nrm v ≤ frob w * nrm (act w v) := by
  refine le_of_sq_le_sq ?_ (mul_nonneg (Real.sqrt_nonneg _) (nrm_nonneg _))
  --> ⊢ nrm v ^ 2 ≤ (frob w * nrm (act w v)) ^ 2
  have h (u : V) := pow_le_pow_left₀ (abs_nonneg _) (abs_wedge_le (act w u) (act w v)) 2
  --> h : ∀ (u : V), |wedge (act w u) (act w v)| ^ 2 ≤ (nrm (act w u) * nrm (act w v)) ^ 2
  simp only [wedge_act, sq_abs] at h
  --> h : ∀ (u : V), wedge u v ^ 2 ≤ (nrm (act w u) * nrm (act w v)) ^ 2
  rw [mul_pow, frob, Real.sq_sqrt (by positivity), nrm_sq v]
  --> ⊢ v.1 ^ 2 + v.2 ^ 2 ≤ (nrm (act w (1, 0)) ^ 2 + nrm (act w (0, 1)) ^ 2) * nrm (act w v) ^ 2
  have h1 := h (1, 0)
  --> h1 : wedge (1, 0) v ^ 2 ≤ (nrm (act w (1, 0)) * nrm (act w v)) ^ 2
  have h2 := h (0, 1)
  --> h2 : wedge (0, 1) v ^ 2 ≤ (nrm (act w (0, 1)) * nrm (act w v)) ^ 2
  simp only [wedge] at h1 h2
  --> h1 : (1 * v.2 - 0 * v.1) ^ 2 ≤ (nrm (act w (1, 0)) * nrm (act w v)) ^ 2
  --> h2 : (0 * v.2 - 1 * v.1) ^ 2 ≤ (nrm (act w (0, 1)) * nrm (act w v)) ^ 2
  linarith

theorem one_le_frob (w : List Bool) : 1 ≤ frob w := by
  have h := abs_wedge_le (act w (1, 0)) (act w (0, 1))
  --> h : |wedge (act w (1, 0)) (act w (0, 1))| ≤ nrm (act w (1, 0)) * nrm (act w (0, 1))
  rw [wedge_act] at h
  --> h : |wedge (1, 0) (0, 1)| ≤ nrm (act w (1, 0)) * nrm (act w (0, 1))
  norm_num [wedge] at h
  --> h : 1 ≤ nrm (act w (1, 0)) * nrm (act w (0, 1))
  exact Real.one_le_sqrt.2 (by nlinarith [sq_nonneg (nrm (act w (1, 0)) - nrm (act w (0, 1)))])

theorem frob_pos (w : List Bool) : 0 < frob w := one_pos.trans_le (one_le_frob w)

theorem frob_le_add (w : List Bool) : frob w ≤ nrm (act w (1, 0)) + nrm (act w (0, 1)) :=
  Real.sqrt_le_iff.2 ⟨add_nonneg (nrm_nonneg _) (nrm_nonneg _), by
    --> ⊢ nrm (act w (1, 0)) ^ 2 + nrm (act w (0, 1)) ^ 2 ≤ (nrm (act w (1, 0)) + nrm (act w (0, 1))) ^ 2
    nlinarith [mul_nonneg (nrm_nonneg (act w (1, 0))) (nrm_nonneg (act w (0, 1)))]⟩

theorem frob_cons_le (b : Bool) (w : List Bool) : frob (b :: w) ≤ 9 / 4 * frob w := by
  have h (v : V) := pow_le_pow_left₀ (nrm_nonneg _) (nrm_step_le b (act w v)) 2
  --> h : ∀ (v : V), nrm (step b (act w v)) ^ 2 ≤ (9 / 4 * nrm (act w v)) ^ 2
  refine Real.sqrt_le_iff.2 ⟨by linarith [frob_pos w], ?_⟩
  --> ⊢ nrm (act (b :: w) (1, 0)) ^ 2 + nrm (act (b :: w) (0, 1)) ^ 2 ≤ (9 / 4 * frob w) ^ 2
  rw [mul_pow, frob, Real.sq_sqrt (by positivity), act_cons, act_cons]
  --> ⊢ nrm (step b (act w (1, 0))) ^ 2 + nrm (step b (act w (0, 1))) ^ 2 ≤ (9 / 4) ^ 2 * (nrm (act w (1, 0)) ^ 2 + nrm (act w (0, 1)) ^ 2)
  linarith [h (1, 0), h (0, 1)]

/-! ### The Markov operator -/

theorem avg_succ_act (n : ℕ) (F : V → ℝ) (v : V) :
    avg (n + 1) (fun w => F (act w v)) = avg n fun w => P F (act w v) := avg_succ _ _

theorem iterate_P (n : ℕ) (F : V → ℝ) (v : V) : P^[n] F v = avg n fun w => F (act w v) := by
  induction n generalizing F with
  --> ⊢ P^[0] F v = avg 0 fun w => F (act w v)
  | zero => simp
  --> ih : ∀ (F : V → ℝ), P^[n] F v = avg n fun w => F (act w v)
  --> ⊢ P^[n + 1] F v = avg (n + 1) fun w => F (act w v)
  | succ n ih => rw [Function.iterate_succ_apply, ih, avg_succ_act]

theorem avg_succ_act' (n : ℕ) (F : V → ℝ) (v : V) :
    avg (n + 1) (fun w => F (act w v)) = P (fun u => avg n fun w => F (act w u)) v := by
  simp only [← iterate_P, Function.iterate_succ_apply']

@[simp] theorem growth_zero (v : V) : growth 0 v = Real.log (nrm v) := avg_zero _

theorem growth_succ (n : ℕ) (v : V) : growth (n + 1) v = P (growth n) v :=
  avg_succ_act' n (fun u => Real.log (nrm u)) v

theorem log_nrm_smul {t : ℝ} (ht : t ≠ 0) {v : V} (hv : v ≠ 0) :
    Real.log (nrm (t • v)) = Real.log t + Real.log (nrm v) := by
  rw [nrm_smul, Real.log_mul (abs_ne_zero.2 ht) (nrm_pos hv).ne', Real.log_abs]

theorem growth_smul (n : ℕ) {t : ℝ} (ht : t ≠ 0) {v : V} (hv : v ≠ 0) :
    growth n (t • v) = Real.log t + growth n v := by
  simp only [growth, act_smul, log_nrm_smul ht (act_ne_zero _ hv), avg_add, avg_const]

/-! ### The definition of `value` -/

theorem prod_transfer (w : List Bool) : (w.map Problem.transfer).prod =
    !![(act w (1, 0)).1, (act w (0, 1)).1; (act w (1, 0)).2, (act w (0, 1)).2] := by
  induction w with
  --> ⊢ (List.map Problem.transfer []).prod = !![(act [] (1, 0)).1, (act [] (0, 1)).1; (act [] (1, 0)).2, (act [] (0, 1)).2]
  | nil => simp [Matrix.one_fin_two]
  | cons b w ih =>
    --> b : Bool
    --> ih : (List.map Problem.transfer w).prod = !![(act w (1, 0)).1, (act w (0, 1)).1; (act w (1, 0)).2, (act w (0, 1)).2]
    --> ⊢ (List.map Problem.transfer (b :: w)).prod = !![(act (b :: w) (1, 0)).1, (act (b :: w) (0, 1)).1; (act (b :: w) (1, 0)).2, (act (b :: w) (0, 1)).2]
    rw [List.map_cons, List.prod_cons, ih, Problem.transfer, Matrix.mul_fin_two]
    --> ⊢ !![(if b = true then 7 / 4 else -3 / 4) * (act w (1, 0)).1 + -1 * (act w (1, 0)).2, (if b = true then 7 / 4 else -3 / 4) * (act w (0, 1)).1 + -1 * (act w (0, 1)).2; 1 * (act w (1, 0)).1 + 0 * (act w (1, 0)).2, 1 * (act w (0, 1)).1 + 0 * (act w (0, 1)).2] = …
    simp only [act_cons, step, coef, neg_one_mul, one_mul, zero_mul, add_zero, sub_eq_add_neg]

theorem meanLogNorm_eq (n : ℕ) : Problem.meanLogNorm n = avg n fun w => Real.log (frob w) := by
  unfold Problem.meanLogNorm avg
  --> ⊢ (∑ ω, Real.log √(∑ i, ∑ j, Problem.product ω i j ^ 2)) / 2 ^ n = (∑ ω, (fun w => Real.log (frob w)) (List.ofFn ω)) / 2 ^ n
  congr 2 with ω
  --> ω : Fin n → Bool
  --> ⊢ Real.log √(∑ i, ∑ j, Problem.product ω i j ^ 2) = (fun w => Real.log (frob w)) (List.ofFn ω)
  have h := prod_transfer (List.ofFn ω)
  --> h : (List.map Problem.transfer (List.ofFn ω)).prod = !![(act (List.ofFn ω) (1, 0)).1, (act (List.ofFn ω) (0, 1)).1; (act (List.ofFn ω) (1, 0)).2, (act (List.ofFn ω) (0, 1)).2]
  rw [List.map_ofFn] at h
  --> h : (List.ofFn (Problem.transfer ∘ ω)).prod = …
  rw [show Problem.product ω = _ from h]
  --> ⊢ Real.log √(∑ i, ∑ j, !![(act (List.ofFn ω) (1, 0)).1, (act (List.ofFn ω) (0, 1)).1; (act (List.ofFn ω) (1, 0)).2, (act (List.ofFn ω) (0, 1)).2] i j ^ 2) = …
  simp only [frob, nrm_sq]
  --> ⊢ … = Real.log √((act (List.ofFn ω) (1, 0)).1 ^ 2 + (act (List.ofFn ω) (1, 0)).2 ^ 2 + ((act (List.ofFn ω) (0, 1)).1 ^ 2 + (act (List.ofFn ω) (0, 1)).2 ^ 2))
  congr 2
  --> ⊢ ∑ i, ∑ j, !![(act (List.ofFn ω) (1, 0)).1, (act (List.ofFn ω) (0, 1)).1; (act (List.ofFn ω) (1, 0)).2, (act (List.ofFn ω) (0, 1)).2] i j ^ 2 = (act (List.ofFn ω) (1, 0)).1 ^ 2 + (act (List.ofFn ω) (1, 0)).2 ^ 2 + ((act (List.ofFn ω) (0, 1)).1 ^ 2 + (act (List.ofFn ω) (0, 1)).2 ^ 2)
  simp [Fin.sum_univ_two]
  --> ⊢ (act (List.ofFn ω) (1, 0)).1 ^ 2 + (act (List.ofFn ω) (0, 1)).1 ^ 2 + ((act (List.ofFn ω) (1, 0)).2 ^ 2 + (act (List.ofFn ω) (0, 1)).2 ^ 2) = …
  ring

theorem meanLogNorm_nonneg (n : ℕ) : 0 ≤ Problem.meanLogNorm n :=
  meanLogNorm_eq n ▸ le_avg n fun w => Real.log_nonneg (one_le_frob w)

theorem meanLogNorm_le (n : ℕ) : Problem.meanLogNorm n ≤ n * Real.log (9 / 4) + Problem.meanLogNorm 0 := by
  induction n with
  --> ⊢ Problem.meanLogNorm 0 ≤ ↑0 * Real.log (9 / 4) + Problem.meanLogNorm 0
  | zero => simp
  | succ n ih =>
    --> ih : Problem.meanLogNorm n ≤ ↑n * Real.log (9 / 4) + Problem.meanLogNorm 0
    --> ⊢ Problem.meanLogNorm (n + 1) ≤ ↑(n + 1) * Real.log (9 / 4) + Problem.meanLogNorm 0
    have h (b w) : Real.log (frob (b :: w)) ≤ Real.log (9 / 4) + Real.log (frob w) := by
      rw [← Real.log_mul (by norm_num) (frob_pos w).ne']
      --> ⊢ Real.log (frob (b :: w)) ≤ Real.log (9 / 4 * frob w)
      exact Real.log_le_log (frob_pos _) (frob_cons_le b w)
    have : Problem.meanLogNorm (n + 1) ≤ avg n fun w => Real.log (9 / 4) + Real.log (frob w) := by
      rw [meanLogNorm_eq, avg_succ]
      --> ⊢ (avg n fun w => (Real.log (frob (true :: w)) + Real.log (frob (false :: w))) / 2) ≤ …
      exact avg_mono n fun w => by linarith [h true w, h false w]
    rw [avg_add, avg_const, ← meanLogNorm_eq] at this
    --> this : Problem.meanLogNorm (n + 1) ≤ Real.log (9 / 4) + Problem.meanLogNorm n
    push_cast
    --> ⊢ Problem.meanLogNorm (n + 1) ≤ (↑n + 1) * Real.log (9 / 4) + Problem.meanLogNorm 0
    linarith

theorem tendsto_affine_div (a C : ℝ) : Tendsto (fun n : ℕ => (n * a + C) / n) atTop (𝓝 a) := by
  have h := (tendsto_const_div_atTop_nhds_zero_nat C).const_add a
  --> h : Tendsto (fun x => a + C / ↑x) atTop (𝓝 (a + 0))
  rw [add_zero] at h
  --> h : Tendsto (fun x => a + C / ↑x) atTop (𝓝 a)
  refine h.congr' ((eventually_gt_atTop 0).mono fun n hn => ?_)
  --> n : ℕ;  hn : 0 < n  ⊢ a + C / ↑n = (fun n => (↑n * a + C) / ↑n) n
  field_simp

theorem value_le_of_meanLogNorm {U C : ℝ} (h : ∀ n : ℕ, Problem.meanLogNorm n ≤ n * U + C) : value ≤ U := by
  rw [← (tendsto_affine_div U C).limsup_eq]
  --> ⊢ value ≤ limsup (fun n => (↑n * U + C) / ↑n) atTop
  exact limsup_le_limsup (.of_forall fun n => div_le_div_of_nonneg_right (h n) n.cast_nonneg)
    (isCoboundedUnder_le_of_le atTop fun n => div_nonneg (meanLogNorm_nonneg n) n.cast_nonneg)
    (tendsto_affine_div U C).isBoundedUnder_le

theorem le_value_of_meanLogNorm {L C : ℝ} (h : ∀ n : ℕ, n * L + C ≤ Problem.meanLogNorm n) : L ≤ value := by
  rw [← (tendsto_affine_div L C).limsup_eq]
  --> ⊢ limsup (fun n => (↑n * L + C) / ↑n) atTop ≤ value
  exact limsup_le_limsup (.of_forall fun n => div_le_div_of_nonneg_right (h n) n.cast_nonneg)
    (tendsto_affine_div L C).isCoboundedUnder_le ((tendsto_affine_div _ _).isBoundedUnder_le.mono_le
      (.of_forall fun n => div_le_div_of_nonneg_right (meanLogNorm_le n) n.cast_nonneg))

theorem growth_le_meanLogNorm (n : ℕ) {v : V} (hv : v ≠ 0) :
    growth n v ≤ Problem.meanLogNorm n + Real.log (nrm v) := by
  rw [meanLogNorm_eq, ← avg_const n (Real.log (nrm v)), ← avg_add]
  --> ⊢ growth n v ≤ avg n fun w => Real.log (frob w) + Real.log (nrm v)
  refine avg_mono n fun w => ?_
  --> w : List Bool  ⊢ Real.log (nrm (act w v)) ≤ Real.log (frob w) + Real.log (nrm v)
  rw [← Real.log_mul (frob_pos w).ne' (nrm_pos hv).ne']
  --> ⊢ Real.log (nrm (act w v)) ≤ Real.log (frob w * nrm v)
  exact Real.log_le_log (nrm_pos (act_ne_zero w hv)) (nrm_act_le w v)

theorem le_value_of_growth {L C : ℝ} {v : V} (hv : v ≠ 0) (h : ∀ n : ℕ, n * L + C ≤ growth n v) :
    L ≤ value :=
  le_value_of_meanLogNorm (C := C - Real.log (nrm v)) fun n => by
    --> ⊢ ↑n * L + (C - Real.log (nrm v)) ≤ Problem.meanLogNorm n
    linarith [h n, growth_le_meanLogNorm n hv]

theorem mk_one_ne_zero (x : ℝ) : ((x, 1) : V) ≠ 0 := by simp

theorem one_mk_ne_zero (x : ℝ) : ((1, x) : V) ≠ 0 := by simp

/-- A matrix can be much smaller than its norm on at most one of `K` directions. -/
theorem log_frob_le_sum (K : ℕ) (hK : 0 < K) (w : List Bool) :
    (K - 2) * Real.log (frob w) ≤
      ∑ k ∈ Finset.range K, Real.log (nrm (act w (k, 1))) + K * Real.log (2 * K + 3) := by
  have pos (k : ℕ) := nrm_pos (act_ne_zero w (mk_one_ne_zero k))
  --> pos : ∀ (k : ℕ), 0 < nrm (act w (↑k, 1))
  obtain ⟨j, hj, hmin⟩ := (Finset.range K).exists_min_image (fun k : ℕ => nrm (act w (k, 1)))
    (by simpa using hK.ne')
  --> j : ℕ;  hj : j ∈ Finset.range K
  --> hmin : ∀ x' ∈ Finset.range K, nrm (act w (↑j, 1)) ≤ nrm (act w (↑x', 1))
  have key : ∀ k ∈ Finset.range K, Real.log (frob w) - (if k = j then 2 * Real.log (frob w) else 0) ≤
      Real.log (nrm (act w (k, 1))) + Real.log (2 * K + 3) := by
    intro k hk
    --> k : ℕ;  hk : k ∈ Finset.range K
    split_ifs with e
    --> e : k = j
    --> ⊢ Real.log (frob w) - 2 * Real.log (frob w) ≤ Real.log (nrm (act w (↑k, 1))) + Real.log (2 * ↑K + 3)
    · have h := Real.log_nonneg (le_trans (by simp) ((abs_snd_le_nrm _).trans (nrm_le_act w (k, 1))))
      --> h : 0 ≤ Real.log (frob w * nrm (act w (↑k, 1)))
      rw [Real.log_mul (frob_pos w).ne' (pos k).ne'] at h
      --> h : 0 ≤ Real.log (frob w) + Real.log (nrm (act w (↑k, 1)))
      linarith [Real.log_nonneg (x := 2 * K + 3) (by linarith [K.cast_nonneg (α := ℝ)])]
    --> e : ¬k = j  ⊢ Real.log (frob w) - 0 ≤ Real.log (nrm (act w (↑k, 1))) + Real.log (2 * ↑K + 3)
    · rw [← Real.log_mul (pos k).ne' (by positivity), sub_zero]
      --> ⊢ Real.log (frob w) ≤ Real.log (nrm (act w (↑k, 1)) * (2 * ↑K + 3))
      refine Real.log_le_log (frob_pos w) ?_
      --> ⊢ frob w ≤ nrm (act w (↑k, 1)) * (2 * ↑K + 3)
      have h1 := nrm_add_le (act w (k, 1)) ((-1 : ℝ) • act w (j, 1))
      --> h1 : nrm (act w (↑k, 1) + -1 • act w (↑j, 1)) ≤ nrm (act w (↑k, 1)) + nrm (-1 • act w (↑j, 1))
      have h2 := nrm_add_le (act w (k, 1)) ((-k : ℝ) • act w (1, 0))
      --> h2 : nrm (act w (↑k, 1) + -↑k • act w (1, 0)) ≤ nrm (act w (↑k, 1)) + nrm (-↑k • act w (1, 0))
      rw [nrm_smul, ← act_smul, ← act_add] at h1 h2
      --> h1 : nrm (act w ((↑k, 1) + -1 • (↑j, 1))) ≤ nrm (act w (↑k, 1)) + |(-1)| * nrm (act w (↑j, 1))
      --> h2 : nrm (act w ((↑k, 1) + -↑k • (1, 0))) ≤ nrm (act w (↑k, 1)) + |(-↑k)| * nrm (act w (1, 0))
      rw [show ((k, 1) : V) + (-1 : ℝ) • ((j, 1) : V) = (k - j : ℝ) • ((1, 0) : V) by simp [sub_eq_add_neg],
        act_smul, nrm_smul, abs_neg, abs_one] at h1
      --> h1 : |↑k - ↑j| * nrm (act w (1, 0)) ≤ nrm (act w (↑k, 1)) + 1 * nrm (act w (↑j, 1))
      rw [show ((k, 1) : V) + (-k : ℝ) • ((1, 0) : V) = (0, 1) by simp, abs_neg, Nat.abs_cast] at h2
      --> h2 : nrm (act w (0, 1)) ≤ nrm (act w (↑k, 1)) + ↑k * nrm (act w (1, 0))
      have h3 : (1 : ℝ) ≤ |(k - j : ℝ)| := by
        have : (1 : ℤ) ≤ |(k - j : ℤ)| := Int.one_le_abs (by omega)
        exact_mod_cast this
      have h4 : (k : ℝ) ≤ K := by exact_mod_cast (Finset.mem_range.1 hk).le
      have h5 : nrm (act w (1, 0)) ≤ 2 * nrm (act w (k, 1)) := by
        nlinarith [hmin k hk, nrm_nonneg (act w (1, 0))]
      linarith [frob_le_add w, mul_le_mul h4 h5 (nrm_nonneg _) K.cast_nonneg]
  have h := Finset.sum_le_sum key
  --> h : ∑ i ∈ Finset.range K, (Real.log (frob w) - if i = j then 2 * Real.log (frob w) else 0) ≤ ∑ i ∈ Finset.range K, (Real.log (nrm (act w (↑i, 1))) + Real.log (2 * ↑K + 3))
  simp only [Finset.sum_sub_distrib, Finset.sum_add_distrib, Finset.sum_ite_eq', hj, if_true,
    Finset.sum_const, Finset.card_range, nsmul_eq_mul] at h
  --> h : ↑K * Real.log (frob w) - 2 * Real.log (frob w) ≤ ∑ x ∈ Finset.range K, Real.log (nrm (act w (↑x, 1))) + ↑K * Real.log (2 * ↑K + 3)
  linarith

theorem value_le_of_growth {U : ℝ} (h : ∀ x : ℝ, ∃ C, ∀ n : ℕ, growth n (x, 1) ≤ n * U + C) : value ≤ U := by
  choose C hC using h
  --> C : ℝ → ℝ;  hC : ∀ (x : ℝ) (n : ℕ), growth n (x, 1) ≤ ↑n * U + C x
  have key (m : ℕ) (hm : 0 < m) : value ≤ (m * U + 2 * U) / m := by
    refine value_le_of_meanLogNorm
      (C := (∑ k ∈ Finset.range (m + 2), C k + (m + 2) * Real.log (2 * (m + 2) + 3)) / m) fun n => ?_
    --> n : ℕ
    --> ⊢ Problem.meanLogNorm n ≤ ↑n * ((↑m * U + 2 * U) / ↑m) + (∑ k ∈ Finset.range (m + 2), C ↑k + (↑m + 2) * Real.log (2 * (↑m + 2) + 3)) / ↑m
    have h1 := avg_mono n (log_frob_le_sum (m + 2) (by omega))
    --> h1 : (avg n fun w => (↑(m + 2) - 2) * Real.log (frob w)) ≤ avg n fun w => ∑ k ∈ Finset.range (m + 2), Real.log (nrm (act w (↑k, 1))) + ↑(m + 2) * Real.log (2 * ↑(m + 2) + 3)
    rw [avg_const_mul, avg_add, avg_const, avg_sum, ← meanLogNorm_eq] at h1
    --> h1 : (↑(m + 2) - 2) * Problem.meanLogNorm n ≤ (∑ i ∈ Finset.range (m + 2), avg n fun w => Real.log (nrm (act w (↑i, 1)))) + …
    have h2 := Finset.sum_le_sum (s := Finset.range (m + 2)) fun (k : ℕ) _ => hC k n
    --> h2 : ∑ i ∈ Finset.range (m + 2), growth n (↑i, 1) ≤ ∑ i ∈ Finset.range (m + 2), (↑n * U + C ↑i)
    simp only [Finset.sum_add_distrib, Finset.sum_const, Finset.card_range, nsmul_eq_mul, growth] at h2
    --> h2 : (∑ i ∈ Finset.range (m + 2), avg n fun w => Real.log (nrm (act w (↑i, 1)))) ≤ ↑(m + 2) * (↑n * U) + ∑ x ∈ Finset.range (m + 2), C ↑x
    rw [← mul_div_assoc, ← add_div, le_div_iff₀ (by positivity)]
    --> ⊢ Problem.meanLogNorm n * ↑m ≤ ↑n * (↑m * U + 2 * U) + …
    push_cast at h1 h2
    --> h1 : (↑m + 2 - 2) * Problem.meanLogNorm n ≤ … + (↑m + 2) * Real.log (2 * (↑m + 2) + 3)
    --> h2 : … ≤ (↑m + 2) * (↑n * U) + ∑ x ∈ Finset.range (m + 2), C ↑x
    linarith
  exact ge_of_tendsto (tendsto_affine_div U (2 * U)) ((eventually_gt_atTop 0).mono key)

/-! ### Sub- and supersolutions -/

theorem avg_le_of_drift {F : V → ℝ} {U : ℝ} (h : ∀ v ≠ 0, P F v ≤ F v + U) (n : ℕ) {v : V} (hv : v ≠ 0) :
    avg n (fun w => F (act w v)) ≤ F v + n * U := by
  induction n with
  --> ⊢ (avg 0 fun w => F (act w v)) ≤ F v + ↑0 * U
  | zero => simp
  | succ n ih =>
    --> ih : (avg n fun w => F (act w v)) ≤ F v + ↑n * U
    --> ⊢ (avg (n + 1) fun w => F (act w v)) ≤ F v + ↑(n + 1) * U
    have := avg_mono n fun w => h _ (act_ne_zero w hv)
    --> this : (avg n fun w => P F (act w v)) ≤ avg n fun w => F (act w v) + U
    rw [avg_add, avg_const, ← avg_succ_act] at this
    --> this : (avg (n + 1) fun w => F (act w v)) ≤ (avg n fun w => F (act w v)) + U
    push_cast
    --> ⊢ (avg (n + 1) fun w => F (act w v)) ≤ F v + (↑n + 1) * U
    linarith

theorem le_avg_of_drift {F : V → ℝ} {L : ℝ} (h : ∀ v ≠ 0, F v + L ≤ P F v) (n : ℕ) {v : V} (hv : v ≠ 0) :
    F v + n * L ≤ avg n (fun w => F (act w v)) := by
  induction n with
  --> ⊢ F v + ↑0 * L ≤ avg 0 fun w => F (act w v)
  | zero => simp
  | succ n ih =>
    --> ih : F v + ↑n * L ≤ avg n fun w => F (act w v)
    --> ⊢ F v + ↑(n + 1) * L ≤ avg (n + 1) fun w => F (act w v)
    have := avg_mono n fun w => h _ (act_ne_zero w hv)
    --> this : (avg n fun w => F (act w v) + L) ≤ avg n fun w => P F (act w v)
    rw [avg_add, avg_const, ← avg_succ_act] at this
    --> this : (avg n fun w => F (act w v)) + L ≤ avg (n + 1) fun w => F (act w v)
    push_cast
    --> ⊢ F v + (↑n + 1) * L ≤ avg (n + 1) fun w => F (act w v)
    linarith

theorem value_le_of_supersolution {F : V → ℝ} {U C : ℝ} (hF : ∀ v ≠ 0, Real.log (nrm v) ≤ F v + C)
    (h : ∀ v ≠ 0, P F v ≤ F v + U) : value ≤ U := by
  refine value_le_of_growth fun x => ⟨F (x, 1) + C, fun n => ?_⟩
  --> x : ℝ;  n : ℕ  ⊢ growth n (x, 1) ≤ ↑n * U + (F (x, 1) + C)
  have := avg_mono n fun w => hF _ (act_ne_zero w (mk_one_ne_zero x))
  --> this : (avg n fun w => Real.log (nrm (act w (x, 1)))) ≤ avg n fun w => F (act w (x, 1)) + C
  rw [avg_add, avg_const] at this
  --> this : (avg n fun w => Real.log (nrm (act w (x, 1)))) ≤ (avg n fun w => F (act w (x, 1))) + C
  exact this.trans (by linarith [avg_le_of_drift h n (mk_one_ne_zero x)])

theorem le_value_of_subsolution {F : V → ℝ} {L C : ℝ} (hF : ∀ v ≠ 0, F v ≤ Real.log (nrm v) + C)
    (h : ∀ v ≠ 0, F v + L ≤ P F v) : L ≤ value := by
  refine le_value_of_growth (C := F (0, 1) - C) (mk_one_ne_zero 0) fun n => ?_
  --> n : ℕ  ⊢ ↑n * L + (F (0, 1) - C) ≤ growth n (0, 1)
  have := avg_mono n fun w => hF _ (act_ne_zero w (mk_one_ne_zero 0))
  --> this : (avg n fun w => F (act w (0, 1))) ≤ avg n fun w => Real.log (nrm (act w (0, 1))) + C
  rw [avg_add, avg_const] at this
  --> this : (avg n fun w => F (act w (0, 1))) ≤ (avg n fun w => Real.log (nrm (act w (0, 1)))) + C
  unfold growth
  --> ⊢ ↑n * L + (F (0, 1) - C) ≤ avg n fun w => Real.log (nrm (act w (0, 1)))
  linarith [le_avg_of_drift h n (mk_one_ne_zero 0)]

end
end Lyap
end

section -- Base.Cells
/-! Baseline: a piecewise constant sub/supersolution on the cells `[i - N, i + 1 - N]` of the chart
`x ↦ (x, N - |x|)`. The sign `e` is `1` for the upper bound and `-1` for the lower bound. -/

namespace Lyap.Cells
noncomputable section

def Z (N a s x : ℝ) : ℝ := a * s * x - s * N + x
def R (N a s x : ℝ) : ℝ := |Z N a s x| + s * x

/-- Cell `i` is mapped into the cells `lo, …, lo + c`, with `e * log multiplier ≤ H`. -/
def Branch (N : ℕ) (e a : ℝ) (i lo c : ℕ) (H : ℝ) : Prop :=
  let s : ℝ := if i < N then -1 else 1
  lo + c < 2 * N ∧ (lo - N) * R N a s (i - N) ≤ N * Z N a s (i - N) ∧
    N * Z N a s (i - N + 1) ≤ (lo + c + 1 - N) * R N a s (i - N + 1) ∧
    2 < R N a s (i - N + 1 / 2) ∧ e * Real.log ((R N a s (i - N + 1 / 2) + 2 * e) / N) = H

theorem mono {N a s x y : ℝ} (hN : 0 < N) (hs : s * s = 1) (hx : 0 ≤ s * x) (hy : 0 ≤ s * y) (h : x ≤ y) :
    Z N a s x * R N a s y ≤ Z N a s y * R N a s x := by
  rcases h.eq_or_lt with rfl | h
  --> hy : 0 ≤ s * x;  h : x ≤ x  ⊢ Z N a s x * R N a s x ≤ Z N a s x * R N a s x
  · rfl
  --> h : x < y
  have k : Z N a s y * (s * x) - Z N a s x * (s * y) = N * (y - x) := by
    unfold Z; /-> ⊢ (a * s * y - s * N + y) * (s * x) - (a * s * x - s * N + x) * (s * y) = N * (y - x) -/ linear_combination N * (y - x) * hs
  have p := mul_pos hN (sub_pos.2 h)
  --> p : 0 < N * (y - x)
  unfold R
  --> ⊢ Z N a s x * (|Z N a s y| + s * y) ≤ Z N a s y * (|Z N a s x| + s * x)
  generalize Z N a s x = z, Z N a s y = w at k
  --> z w : ℝ;  k : w * (s * x) - z * (s * y) = N * (y - x)  ⊢ z * (|w| + s * y) ≤ w * (|z| + s * x)
  rcases abs_cases z with ⟨e1, h1⟩ | ⟨e1, h1⟩ <;> rcases abs_cases w with ⟨e2, h2⟩ | ⟨e2, h2⟩ <;>
    rw [e1, e2] <;> nlinarith

theorem R_pos {N a s x : ℝ} (hN : 0 < N) (hs : s ≠ 0) (hx : 0 ≤ s * x) : 0 < R N a s x := by
  rcases hx.eq_or_lt with h | h
  --> h : 0 = s * x
  · obtain rfl : x = 0 := by simpa [hs] using h.symm
    --> ⊢ 0 < R N a s 0
    simp [R, Z, hs, hN.ne']
  --> h : 0 < s * x
  · unfold R; /-> ⊢ 0 < |Z N a s x| + s * x -/ positivity

theorem find {y : ℝ} (c : ℕ) (h0 : 0 ≤ y) (h1 : y ≤ c + 1) : ∃ j : ℕ, j < c + 1 ∧ j ≤ y ∧ y ≤ j + 1 := by
  rcases le_or_gt (c : ℝ) y with h | h
  --> h : ↑c ≤ y
  · exact ⟨c, by omega, h, h1⟩
  --> h : y < ↑c
  · exact ⟨⌊y⌋₊, by have := (Nat.floor_lt h0).2 h; omega, Nat.floor_le h0, (Nat.lt_floor_add_one y).le⟩

theorem rep_ne {N : ℝ} (hN : 0 < N) (x : ℝ) : ((x, N - |x|) : V) ≠ 0 := by
  intro h
  --> h : (x, N - |x|) = 0  ⊢ False
  obtain ⟨rfl, h⟩ := Prod.mk_eq_zero.1 h
  --> h✝ : (0, N - |0|) = 0;  h : N - |0| = 0
  simp [hN.ne'] at h

theorem branch {N i lo c : ℕ} {e H x : ℝ} (b : Bool) (he : e = 1 ∨ e = -1) (h : Branch N e (coef b) i lo c H)
    (h0 : i - N ≤ x) (h1 : x ≤ i - N + 1) (n : ℕ) :
    ∃ j < c + 1, ∃ y : ℝ, (lo + j : ℕ) - N ≤ y ∧ y ≤ (lo + j : ℕ) - N + 1 ∧
      e * growth n (step b (x, N - |x|)) ≤ H + e * growth n (y, N - |y|) := by
  obtain ⟨s, es, hs, hx⟩ : ∃ s : ℝ, (if i < N then -1 else 1) = s ∧ (s = 1 ∨ s = -1) ∧
      ∀ x : ℝ, i - N ≤ x → x ≤ i - N + 1 → 0 ≤ s * x := by
    split_ifs with hi
    --> hi : i < N  ⊢ ∃ s, -1 = s ∧ (s = 1 ∨ s = -1) ∧ ∀ (x : ℝ), ↑i - ↑N ≤ x → x ≤ ↑i - ↑N + 1 → 0 ≤ s * x
    · have : (i + 1 : ℝ) ≤ N := by exact_mod_cast hi
      exact ⟨_, rfl, .inr rfl, fun x _ _ => by linarith⟩
    --> hi : ¬i < N  ⊢ ∃ s, 1 = s ∧ (s = 1 ∨ s = -1) ∧ ∀ (x : ℝ), ↑i - ↑N ≤ x → x ≤ ↑i - ↑N + 1 → 0 ≤ s * x
    · have : (N : ℝ) ≤ i := by exact_mod_cast not_lt.1 hi
      exact ⟨_, rfl, .inl rfl, fun x _ _ => by linarith⟩
  simp only [Branch, es] at h
  --> h : lo + c < 2 * N ∧ (↑lo - ↑N) * R (↑N) (coef b) s (↑i - ↑N) ≤ ↑N * Z (↑N) (coef b) s (↑i - ↑N) ∧ ↑N * Z (↑N) (coef b) s (↑i - ↑N + 1) ≤ (↑lo + ↑c + 1 - ↑N) * R (↑N) (coef b) s (↑i - ↑N + 1) ∧ 2 < R (↑N) (coef b) s (↑i - ↑N + 1 / 2) ∧ e * Real.log ((R (↑N) (coef b) s (↑i - ↑N + 1 / 2) + 2 * e) / ↑N) = H
  obtain ⟨c1, c2, c3, c4, rfl⟩ := h
  --> c1 : lo + c < 2 * N;  c2 : (↑lo - ↑N) * R (↑N) (coef b) s (↑i - ↑N) ≤ ↑N * Z (↑N) (coef b) s (↑i - ↑N)
  --> c3 : ↑N * Z (↑N) (coef b) s (↑i - ↑N + 1) ≤ (↑lo + ↑c + 1 - ↑N) * R (↑N) (coef b) s (↑i - ↑N + 1)
  --> c4 : 2 < R (↑N) (coef b) s (↑i - ↑N + 1 / 2)
  --> ⊢ ∃ j < c + 1, ∃ y, ↑(lo + j) - ↑N ≤ y ∧ y ≤ ↑(lo + j) - ↑N + 1 ∧ e * growth n (step b (x, ↑N - |x|)) ≤ e * Real.log ((R (↑N) (coef b) s (↑i - ↑N + 1 / 2) + 2 * e) / ↑N) + e * growth n (y, ↑N - |y|)
  have hN : (0 : ℝ) < N := by norm_cast; /-> ⊢ 0 < N -/ omega
  generalize (i - N : ℝ) = l at *
  --> l : ℝ;  h0 : l ≤ x;  h1 : x ≤ l + 1;  hx : ∀ (x : ℝ), l ≤ x → x ≤ l + 1 → 0 ≤ s * x
  --> c2 : (↑lo - ↑N) * R (↑N) (coef b) s l ≤ ↑N * Z (↑N) (coef b) s l
  --> c3 : ↑N * Z (↑N) (coef b) s (l + 1) ≤ (↑lo + ↑c + 1 - ↑N) * R (↑N) (coef b) s (l + 1)
  --> c4 : 2 < R (↑N) (coef b) s (l + 1 / 2)
  --> ⊢ ∃ j < c + 1, ∃ y, ↑(lo + j) - ↑N ≤ y ∧ y ≤ ↑(lo + j) - ↑N + 1 ∧ e * growth n (step b (x, ↑N - |x|)) ≤ e * Real.log ((R (↑N) (coef b) s (l + 1 / 2) + 2 * e) / ↑N) + e * growth n (y, ↑N - |y|)
  have ss : s * s = 1 := by rcases hs with rfl | rfl <;> norm_num
  have s0 : s ≠ 0 := left_ne_zero_of_mul_eq_one ss
  have x0 := hx l le_rfl (by linarith)
  --> x0 : 0 ≤ s * l
  have x1 := hx (l + 1) (by linarith) le_rfl
  --> x1 : 0 ≤ s * (l + 1)
  have xx := hx x h0 h1
  --> xx : 0 ≤ s * x
  have p0 := R_pos (a := coef b) hN s0 x0
  --> p0 : 0 < R (↑N) (coef b) s l
  have p1 := R_pos (a := coef b) hN s0 x1
  --> p1 : 0 < R (↑N) (coef b) s (l + 1)
  have px := R_pos (a := coef b) hN s0 xx
  --> px : 0 < R (↑N) (coef b) s x
  obtain ⟨y, hy⟩ : ∃ y, y = N * Z N (coef b) s x / R N (coef b) s x := ⟨_, rfl⟩
  have y0 : lo - N ≤ y := hy ▸ ((le_div_iff₀ p0).2 c2).trans ((div_le_div_iff₀ p0 px).2 (by
    --> ⊢ ↑N * Z (↑N) (coef b) s l * R (↑N) (coef b) s x ≤ ↑N * Z (↑N) (coef b) s x * R (↑N) (coef b) s l
    linarith [mul_le_mul_of_nonneg_left (mono (a := coef b) hN ss x0 xx h0) hN.le]))
  have y1 : y ≤ lo + c + 1 - N := hy ▸ le_trans ((div_le_div_iff₀ px p1).2 (by
    --> ⊢ ↑N * Z (↑N) (coef b) s x * R (↑N) (coef b) s (l + 1) ≤ ↑N * Z (↑N) (coef b) s (l + 1) * R (↑N) (coef b) s x
    linarith [mul_le_mul_of_nonneg_left (mono (a := coef b) hN ss xx x1 h1) hN.le])) ((div_le_iff₀ p1).2 c3)
  obtain ⟨j, j1, j2, j3⟩ := find (y := y - (lo - N)) c (by linarith) (by linarith)
  --> j : ℕ;  j1 : j < c + 1;  j2 : ↑j ≤ y - (↑lo - ↑N);  j3 : y - (↑lo - ↑N) ≤ ↑j + 1
  refine ⟨j, j1, y, by push_cast; linarith, by push_cast; linarith, ?_⟩
  --> ⊢ e * growth n (step b (x, ↑N - |x|)) ≤ e * Real.log ((R (↑N) (coef b) s (l + 1 / 2) + 2 * e) / ↑N) + e * growth n (y, ↑N - |y|)
  have ax : |x| = s * x := by
    rw [← abs_of_nonneg xx]; /-> ⊢ |x| = |s * x| -/ rcases hs with rfl | rfl <;> simp
  have hstep : step b (x, N - |x|) = s • (R N (coef b) s x / N) • ((y, N - |y|) : V) := by
    rw [hy, abs_div, abs_mul, abs_of_pos px, abs_of_pos hN, ax]
    --> ⊢ step b (x, ↑N - s * x) = s • (R (↑N) (coef b) s x / ↑N) • (↑N * Z (↑N) (coef b) s x / R (↑N) (coef b) s x, ↑N - ↑N * |Z (↑N) (coef b) s x| / R (↑N) (coef b) s x)
    simp only [step, Prod.smul_mk, smul_eq_mul, Prod.mk.injEq]
    --> ⊢ coef b * x - (↑N - s * x) = s * (R (↑N) (coef b) s x / ↑N * (↑N * Z (↑N) (coef b) s x / R (↑N) (coef b) s x)) ∧ x = s * (R (↑N) (coef b) s x / ↑N * (↑N - …))
    constructor <;> field_simp
    --> ⊢ coef b * x - (↑N - x * s) = s * Z (↑N) (coef b) s x
    · unfold Z; /-> ⊢ coef b * x - (↑N - x * s) = s * (coef b * s * x - s * ↑N + x) -/ linear_combination (N - coef b * x) * ss
    --> ⊢ x = s * (R (↑N) (coef b) s x - |Z (↑N) (coef b) s x|)
    · unfold R; /-> ⊢ x = s * (|Z (↑N) (coef b) s x| + s * x - |Z (↑N) (coef b) s x|) -/ linear_combination -x * ss
  have lip : |R N (coef b) s x - R N (coef b) s (l + 1 / 2)| ≤ 2 := by
    have : |Z N (coef b) s x - Z N (coef b) s (l + 1 / 2)| ≤ 3 / 2 := by
      unfold Z
      --> ⊢ |coef b * s * x - s * ↑N + x - (coef b * s * (l + 1 / 2) - s * ↑N + (l + 1 / 2))| ≤ 3 / 2
      rcases hs with rfl | rfl <;> cases b <;> simp only [coef_true, coef_false, abs_le] <;>
        constructor <;> linarith only [h0, h1]
    have := abs_le.1 ((abs_abs_sub_abs_le_abs_sub _ _).trans this)
    --> this : -(3 / 2) ≤ |Z (↑N) (coef b) s x| - |Z (↑N) (coef b) s (l + 1 / 2)| ∧ |Z (↑N) (coef b) s x| - |Z (↑N) (coef b) s (l + 1 / 2)| ≤ 3 / 2
    unfold R
    --> ⊢ ||Z (↑N) (coef b) s x| + s * x - (|Z (↑N) (coef b) s (l + 1 / 2)| + s * (l + 1 / 2))| ≤ 2
    rcases hs with rfl | rfl <;> rw [abs_le] <;> constructor <;> linarith only [h0, h1, this.1, this.2]
  have ls : Real.log s = 0 := by rcases hs with rfl | rfl <;> simp
  rw [hstep, smul_smul, growth_smul n (by positivity) (rep_ne hN y), Real.log_mul s0 (by positivity), ls,
    zero_add, mul_add, add_le_add_iff_right]
  --> ⊢ e * Real.log (R (↑N) (coef b) s x / ↑N) ≤ e * Real.log ((R (↑N) (coef b) s (l + 1 / 2) + 2 * e) / ↑N)
  obtain ⟨l0, l1⟩ := abs_le.1 lip
  --> l0 : -2 ≤ R (↑N) (coef b) s x - R (↑N) (coef b) s (l + 1 / 2)
  --> l1 : R (↑N) (coef b) s x - R (↑N) (coef b) s (l + 1 / 2) ≤ 2
  rcases he with rfl | rfl
  --> ⊢ 1 * Real.log (R (↑N) (coef b) s x / ↑N) ≤ 1 * Real.log ((R (↑N) (coef b) s (l + 1 / 2) + 2 * 1) / ↑N)
  · gcongr; /-> ⊢ R (↑N) (coef b) s x ≤ R (↑N) (coef b) s (l + 1 / 2) + 2 * 1 -/ linarith
  --> ⊢ -1 * Real.log (R (↑N) (coef b) s x / ↑N) ≤ -1 * Real.log ((R (↑N) (coef b) s (l + 1 / 2) + 2 * -1) / ↑N)
  · rw [neg_one_mul, neg_one_mul, neg_le_neg_iff]
    --> ⊢ Real.log ((R (↑N) (coef b) s (l + 1 / 2) + 2 * -1) / ↑N) ≤ Real.log (R (↑N) (coef b) s x / ↑N)
    exact Real.log_le_log (div_pos (by linarith) hN) (by gcongr; /-> ⊢ R (↑N) (coef b) s (l + 1 / 2) + 2 * -1 ≤ R (↑N) (coef b) s x -/ linarith)

def Cert (N : ℕ) (e U : ℝ) (G : ℕ → ℝ) : Prop :=
  ∀ i < 2 * N, 0 ≤ G i ∧ ∃ l c H l' c' H', Branch N e (7 / 4) i l c H ∧ Branch N e (-3 / 4) i l' c' H' ∧
    ∀ j < c + 1, ∀ k < c' + 1, H + G (l + j) + H' + G (l' + k) ≤ 2 * (G i + U)

theorem bound {N : ℕ} {e U : ℝ} {G : ℕ → ℝ} (he : e = 1 ∨ e = -1) (h : Cert N e U G) (n : ℕ) :
    ∀ i < 2 * N, ∀ x : ℝ, i - N ≤ x → x ≤ i - N + 1 →
      e * growth n (x, N - |x|) ≤ n * U + (G i + e * Real.log N + Real.log 2) := by
  induction n with
  | zero =>
    --> ⊢ ∀ i < 2 * N, ∀ (x : ℝ), ↑i - ↑N ≤ x → x ≤ ↑i - ↑N + 1 → e * growth 0 (x, ↑N - |x|) ≤ ↑0 * U + …
    intro i hi x h0 h1
    --> i : ℕ;  hi : i < 2 * N;  x : ℝ;  h0 : ↑i - ↑N ≤ x;  h1 : x ≤ ↑i - ↑N + 1
    have hN : (0 : ℝ) < N := by norm_cast; omega
    have hi' : (i + 1 : ℝ) ≤ 2 * N := by exact_mod_cast hi
    have hx : |x| ≤ N := abs_le.2 ⟨by linarith [i.cast_nonneg (α := ℝ)], by linarith⟩
    have k1 : Real.log (nrm (x, N - |x|)) ≤ Real.log N := Real.log_le_log (nrm_pos (rep_ne hN x))
      (Real.sqrt_le_iff.2 ⟨hN.le, by dsimp only; /-> ⊢ x ^ 2 + (↑N - |x|) ^ 2 ≤ ↑N ^ 2 -/ nlinarith [sq_abs x, abs_nonneg x]⟩)
    have k2 : Real.log (N / 2) ≤ Real.log (nrm (x, N - |x|)) := Real.log_le_log (by positivity)
      (Real.le_sqrt_of_sq_le (by dsimp only; /-> ⊢ (↑N / 2) ^ 2 ≤ x ^ 2 + (↑N - |x|) ^ 2 -/ nlinarith [sq_abs x, sq_nonneg (2 * |x| - N)]))
    rw [Real.log_div hN.ne' two_ne_zero] at k2
    --> k2 : Real.log ↑N - Real.log 2 ≤ Real.log (nrm (x, ↑N - |x|))
    rw [growth_zero]
    --> ⊢ e * Real.log (nrm (x, ↑N - |x|)) ≤ ↑0 * U + (G i + e * Real.log ↑N + Real.log 2)
    rcases he with rfl | rfl <;> push_cast <;> linarith [(h i hi).1, Real.log_pos one_lt_two]
  | succ n ih =>
    --> ih : ∀ i < 2 * N, ∀ (x : ℝ), ↑i - ↑N ≤ x → x ≤ ↑i - ↑N + 1 → e * growth n (x, ↑N - |x|) ≤ ↑n * U + (G i + e * Real.log ↑N + Real.log 2)
    --> ⊢ ∀ i < 2 * N, ∀ (x : ℝ), ↑i - ↑N ≤ x → x ≤ ↑i - ↑N + 1 → e * growth (n + 1) (x, ↑N - |x|) ≤ ↑(n + 1) * U + …
    intro i hi x h0 h1
    --> i : ℕ;  hi : i < 2 * N;  x : ℝ;  h0 : ↑i - ↑N ≤ x;  h1 : x ≤ ↑i - ↑N + 1
    obtain ⟨-, l, c, H, l', c', H', b1, b2, hle⟩ := h i hi
    --> l c : ℕ;  H : ℝ;  l' c' : ℕ;  H' : ℝ;  b1 : Branch N e (7 / 4) i l c H
    --> b2 : Branch N e (-3 / 4) i l' c' H'
    --> hle : ∀ j < c + 1, ∀ k < c' + 1, H + G (l + j) + H' + G (l' + k) ≤ 2 * (G i + U)
    obtain ⟨j, hj, y, y0, y1, hy⟩ := branch true he b1 h0 h1 n
    --> j : ℕ;  hj : j < c + 1;  y : ℝ;  y0 : ↑(l + j) - ↑N ≤ y;  y1 : y ≤ ↑(l + j) - ↑N + 1
    --> hy : e * growth n (step true (x, ↑N - |x|)) ≤ H + e * growth n (y, ↑N - |y|)
    obtain ⟨k, hk, z, z0, z1, hz⟩ := branch false he b2 h0 h1 n
    --> k : ℕ;  hk : k < c' + 1;  z : ℝ;  z0 : ↑(l' + k) - ↑N ≤ z;  z1 : z ≤ ↑(l' + k) - ↑N + 1
    --> hz : e * growth n (step false (x, ↑N - |x|)) ≤ H' + e * growth n (z, ↑N - |z|)
    rw [growth_succ, P]
    --> ⊢ e * ((growth n (step true (x, ↑N - |x|)) + growth n (step false (x, ↑N - |x|))) / 2) ≤ …
    push_cast
    --> ⊢ … ≤ (↑n + 1) * U + …
    linarith [hle j hj k hk, ih (l + j) (by have := b1.1; omega) y y0 y1,
      ih (l' + k) (by have := b2.1; omega) z z0 z1]

theorem bound' {N : ℕ} {e U : ℝ} {G : ℕ → ℝ} (hN : 0 < N) (he : e = 1 ∨ e = -1) (h : Cert N e U G) (x : ℝ) :
    ∃ C, ∀ n : ℕ, e * growth n (x, 1) ≤ n * U + C := by
  have hN' : (0 : ℝ) < N := by positivity
  obtain ⟨y, hy⟩ : ∃ y, y = N * x / (|x| + 1) := ⟨_, rfl⟩
  have ay : |y| = N * |x| / (|x| + 1) := by
    rw [hy, abs_div, abs_mul, abs_of_pos hN', abs_of_pos (a := |x| + 1) (by positivity)]
  have hv : ((x, 1) : V) = ((|x| + 1) / N) • (y, N - |y|) := by
    rw [ay, hy]
    --> ⊢ (x, 1) = ((|x| + 1) / ↑N) • (↑N * x / (|x| + 1), ↑N - ↑N * |x| / (|x| + 1))
    ext <;> simp only [Prod.smul_mk, smul_eq_mul] <;> field_simp
    --> ⊢ 1 = |x| + 1 - |x|
    ring
  obtain ⟨y0, y1⟩ := abs_le.1 (show |y| ≤ N by rw [ay, div_le_iff₀ (by positivity)]; /-> ⊢ ↑N * |x| ≤ ↑N * (|x| + 1) -/ linarith)
  --> y0 : -↑N ≤ y;  y1 : y ≤ ↑N
  obtain ⟨j, j1, j2, j3⟩ := find (y := y + N) (2 * N - 1) (by linarith)
    (by rw [Nat.cast_sub (by omega)]; push_cast; /-> ⊢ y + ↑N ≤ 2 * ↑N - 1 + 1 -/ linarith)
  --> j : ℕ;  j1 : j < 2 * N - 1 + 1;  j2 : ↑j ≤ y + ↑N;  j3 : y + ↑N ≤ ↑j + 1
  refine ⟨G j + e * Real.log N + Real.log 2 + e * Real.log ((|x| + 1) / N), fun n => ?_⟩
  --> n : ℕ
  --> ⊢ e * growth n (x, 1) ≤ ↑n * U + (G j + e * Real.log ↑N + Real.log 2 + e * Real.log ((|x| + 1) / ↑N))
  rw [hv, growth_smul n (by positivity) (rep_ne hN' y)]
  --> ⊢ e * (Real.log ((|x| + 1) / ↑N) + growth n (y, ↑N - |y|)) ≤ …
  linarith [bound he h n j (by omega) y (by linarith) (by linarith)]

theorem upper {N : ℕ} {U : ℝ} {G : ℕ → ℝ} (hN : 0 < N) (h : Cert N 1 U G) : value ≤ U :=
  value_le_of_growth (by simpa using bound' hN (.inl rfl) h)

theorem lower {N : ℕ} {L : ℝ} {G : ℕ → ℝ} (hN : 0 < N) (h : Cert N (-1) (-L) G) : L ≤ value := by
  obtain ⟨C, hC⟩ := bound' hN (.inr rfl) h 0
  --> C : ℝ;  hC : ∀ (n : ℕ), -1 * growth n (0, 1) ≤ ↑n * -L + C
  exact le_value_of_growth (C := -C) (mk_one_ne_zero 0) fun n => by linarith [hC n]

end
end Lyap.Cells
end

section -- Base.Lo
open Numerics in
theorem baseline_cert (h : Facts) : Lyap.Cells.Cert N e U G := fun i hi =>
  ⟨by unfold G; positivity, lo 1 i, c 1 i, H (7 / 4) i, lo 0 i, c 0 i, H (-3 / 4) i,
    ⟨(h.1 i hi).1, (h.1 i hi).2.1, (h.1 i hi).2.2.1, (h.1 i hi).2.2.2, rfl⟩,
    ⟨(h.2.1 i hi).1, (h.2.1 i hi).2.1, (h.2.1 i hi).2.2.1, (h.2.1 i hi).2.2.2, rfl⟩, h.2.2.1 i hi⟩
end

section -- Base.Subst
/-! Substitution in integrals, without the theory that Mathlib's versions rest on. See Pack.Cheap. -/

section
open MeasureTheory Set

theorem Aux.subst {f f' : ℝ → ℝ} (d : ∀ x, HasDerivAt f (f' x) x) (k : Continuous f') (p : ∀ x, 0 < f' x) (g : ℝ → ℝ) {s : Set ℝ} (h : MeasurableSet s) :
    (IntegrableOn g (f '' s) ↔ IntegrableOn (fun x => g (f x) * f' x) s) ∧ ∫ x in f '' s, g x = ∫ x in s, g (f x) * f' x := by
  have c : Continuous f := continuous_iff_continuousAt.2 fun x => (d x).continuousAt
  have m := strictMono_of_hasDerivAt_pos d p
  --> m : StrictMono f
  have o := (isPreconnected_range c).ordConnected
  --> o : (range f).OrdConnected
  have e := (m.isEmbedding_of_ordConnected o).measurableEmbedding o.measurableSet
  --> e : MeasurableEmbedding f
  have w : volume.withDensity (.ofReal <| f' ·) = volume.comap f := Measure.ext_of_Icc' _ _
    (fun a b _ => by rw [withDensity_apply _ measurableSet_Icc]; exact k.integrableOn_Icc.lintegral_lt_top.ne) fun a b l => by
      --> a b : ℝ;  l : a ≤ b
      --> ⊢ (volume.withDensity fun x => ENNReal.ofReal (f' x)) (Icc a b) = (Measure.comap f volume) (Icc a b)
      rw [withDensity_apply _ measurableSet_Icc, e.comap_apply, c.image_Icc_of_strictMono m, Real.volume_Icc,
        ← ofReal_integral_eq_lintegral_ofReal k.integrableOn_Icc (.of_forall fun x => (p x).le), integral_Icc_eq_integral_Ioc,
        ← intervalIntegral.integral_of_le l, intervalIntegral.integral_eq_sub_of_hasDerivAt (fun x _ => d x) (k.intervalIntegrable ..)]
  have r : volume.restrict (f '' s) = ((volume.restrict s).withDensity fun x => (f' x).toNNReal).map f := by
    erw [← restrict_withDensity h, w, e.restrict_comap, e.map_comap, Measure.restrict_restrict o.measurableSet, inter_eq_right.2 (image_subset_range ..)]
  have k := k.measurable.real_toNNReal
  --> k : Measurable fun x => (f' x).toNNReal
  rw [IntegrableOn, r, e.integrable_map_iff, e.integral_map, integrable_withDensity_iff_integrable_smul k, integral_withDensity_eq_integral_smul k]
  --> ⊢ (Integrable (fun x => (f' x).toNNReal • (g ∘ f) x) (volume.restrict s) ↔ …) ∧ ∫ (x : ℝ) in s, (f' x).toNNReal • g (f x) ∂volume = ∫ (x : ℝ) in s, g (f x) * f' x
  simp only [NNReal.smul_def, Real.coe_toNNReal _ (p _).le, smul_eq_mul, mul_comm (f' _)]
  --> ⊢ (Integrable (fun x => (g ∘ f) x * f' x) (volume.restrict s) ↔ …) ∧ True
  exact ⟨.rfl, trivial⟩

theorem Aux.invert {F : ℝ → ℝ} {a : ℝ} {s : Set ℝ} (i : Integrable fun l => F l / l) (p : 0 < a) (m : MeasurableSet s) (h : s ⊆ Ioi 0) :
    IntegrableOn (fun k => F (a / k) / k) s ∧ ∫ l in (a / ·) ⁻¹' s, F l / l = ∫ k in s, F (a / k) / k := by
  have k (F : ℝ → ℝ) {s} (m : MeasurableSet s) (_ : s ⊆ range Real.exp) :=
    subst Real.hasDerivAt_exp Real.continuous_exp Real.exp_pos (fun l => F l / l) (Real.continuous_exp.measurable m)
  --> k : ∀ (F : ℝ → ℝ) {s : Set ℝ}, MeasurableSet s → s ⊆ range Real.exp → (IntegrableOn (fun l => F l / l) (Real.exp '' Real.exp ⁻¹' s) volume ↔ IntegrableOn (fun x => F (Real.exp x) / Real.exp x * Real.exp x) (Real.exp ⁻¹' s) volume) ∧ ∫ (x : ℝ) in Real.exp '' Real.exp ⁻¹' s, F x / x = ∫ (x : ℝ) in Real.exp ⁻¹' s, F (Real.exp x) / Real.exp x * Real.exp x
  simp +contextual only [image_preimage_eq_of_subset, div_mul_cancel₀ _ (Real.exp_ne_zero _)] at k
  --> k : ∀ (F : ℝ → ℝ) {s : Set ℝ}, MeasurableSet s → s ⊆ range Real.exp → (IntegrableOn (fun l => F l / l) s volume ↔ IntegrableOn (fun x => F (Real.exp x)) (Real.exp ⁻¹' s) volume) ∧ ∫ (l : ℝ) in s, F l / l = ∫ (x : ℝ) in Real.exp ⁻¹' s, F (Real.exp x)
  rw [Real.range_exp] at k
  --> k : ∀ (F : ℝ → ℝ) {s : Set ℝ}, MeasurableSet s → s ⊆ Ioi 0 → …
  have x := k F (s := (a / ·) ⁻¹' s) (measurable_const_div a m) fun l k => (div_pos_iff_of_pos_left p).1 (h k)
  --> x : (IntegrableOn (fun l => F l / l) ((fun x => a / x) ⁻¹' s) volume ↔ IntegrableOn (fun x => F (Real.exp x)) (Real.exp ⁻¹' (fun x => a / x) ⁻¹' s) volume) ∧ ∫ (l : ℝ) in (fun x => a / x) ⁻¹' s, F l / l = ∫ (x : ℝ) in Real.exp ⁻¹' (fun x => a / x) ⁻¹' s, F (Real.exp x)
  have y := k (fun k => F (a / k)) m h
  --> y : (IntegrableOn (fun l => F (a / l) / l) s volume ↔ IntegrableOn (fun x => F (a / Real.exp x)) (Real.exp ⁻¹' s) volume) ∧ ∫ (l : ℝ) in s, F (a / l) / l = ∫ (x : ℝ) in Real.exp ⁻¹' s, F (a / Real.exp x)
  have e := (MeasurableEquiv.subLeft a.log).measurableEmbedding
  --> e : MeasurableEmbedding ⇑(MeasurableEquiv.subLeft (Real.log a))
  have v := volume.measurePreserving_sub_left a.log
  --> v : MeasurePreserving (fun t => Real.log a - t) volume volume
  replace i := (v.integrableOn_comp_preimage e).2 (x.1.1 i.integrableOn)
  --> i : IntegrableOn ((fun x => F (Real.exp x)) ∘ fun t => Real.log a - t) ((fun t => Real.log a - t) ⁻¹' Real.exp ⁻¹' (fun x => a / x) ⁻¹' s) volume
  rw [y.1, y.2, x.2, ← v.setIntegral_preimage_emb e]
  --> ⊢ IntegrableOn (fun x => F (a / Real.exp x)) (Real.exp ⁻¹' s) volume ∧ ∫ (x : ℝ) in (fun t => Real.log a - t) ⁻¹' Real.exp ⁻¹' (fun x => a / x) ⁻¹' s, F (Real.exp (Real.log a - x)) = ∫ (x : ℝ) in Real.exp ⁻¹' s, F (a / Real.exp x)
  simpa only [preimage_preimage, Function.comp_def, Real.exp_sub, Real.exp_log p, div_div_cancel₀ p.ne', and_true] using i

end
end

section -- Base.Up
open Numerics in
theorem baseline_cert (h : Facts) : Lyap.Cells.Cert N e U G := …  -- left out, as it's much like another proof
end

section -- N.Base

open Lean Meta Elab in
/-- `#seal f : T` declares `Numerics.f`, which neither the elaborator nor a kernel can see into. In a hand-in it equals the
program's `Numerics.z_f`, by `Numerics.f.zzbox.2`. In development `Numerics.z_f` is a dummy. -/
elab "#seal " id:ident " : " t:term : command => Command.liftTermElabM do
  let type ← instantiateMVars (← Term.withSynthesize (Term.elabType t))
  let name := `Numerics ++ id.getId
  let real := Name.str `Numerics ("z_" ++ id.getId.getString!)
  let hide (name : Name) (type value : Expr) :=
    addDecl <| .opaqueDecl { name, levelParams := [], type, value, isUnsafe := false }
  unless (← getEnv).contains real do hide real type (← mkDefault type)
  let p := Expr.lam `x type (mkApp3 (mkConst ``Eq [1]) type (.bvar 0) (mkConst real)) .default
  let make ← withLocalDeclD `a type fun a => mkLambdaFVars #[a] <|
    mkApp4 (mkConst ``Subtype.mk [1]) type (p.replace fun e => if e.isConstOf real then a else none) a
      (mkApp2 (mkConst ``Eq.refl [1]) type a)
  hide (name ++ `zzbox) (mkApp2 (mkConst ``Subtype [1]) type p) (make.app (mkConst real))
  addDecl <| .defnDecl {
    name, levelParams := [], type, value := .proj ``Subtype 0 (mkConst (name ++ `zzbox)), hints := .opaque, safety := .safe }
  modifyEnv (addNoncomputable · name)
  setIrreducibleAttribute name
  enableRealizationsForConst name
end

section -- Geo.Defs
/-! Definitions for design.md sections 1-3. The lemmas are listed in docs/geo.md. -/

namespace Geo
noncomputable section
open Lyap

/-- Bounded and measurable. `fun_prop` proves it, and it gives integrability. -/
@[fun_prop] def Bdd (f : ℝ → ℝ) : Prop := Measurable f ∧ ∃ C, ∀ x, |f x| ≤ C

/-- `F` is continuous, with the bounded derivative `f` off a countable set. -/
structure Der (F f : ℝ → ℝ) : Prop where
  cont : Continuous F
  bound : ∃ C, ∀ x, |f x| ≤ C
  off : ∃ S : Set ℝ, S.Countable ∧ ∀ x ∉ S, HasDerivAt F (f x) x

/-! ### The circle -/

def turn (s : ℝ) : ℤ := ⌊s / 2⌋

/-- `s` modulo 2, in `[0, 2)`. -/
def red (s : ℝ) : ℝ := s - 2 * turn s

def l1 (v : V) : ℝ := |v.1| + |v.2|

def vec (s : ℝ) : V := (-1 : ℝ) ^ turn s • (1 - red s, 1 - |1 - red s|)

/-- The vector `v` has position `s`. -/
def Dir (v : V) (s : ℝ) : Prop := ∃ c : ℝ, c ≠ 0 ∧ v = c • vec s

def D (b : Bool) (s : ℝ) : ℝ := l1 (step b (vec s))

def dT (b : Bool) (s : ℝ) : ℝ := 1 / D b s ^ 2

/-- Use `T_true_lo`, `T_true_hi`, `T_false_lo`, `T_false_hi` rather than this definition. -/
def T (b : Bool) (s : ℝ) : ℝ := 2 + ∫ x in 1..s, dT b x

/-- As in `Lyap.act`, the head of the list acts last. -/
def Tw (m : List Bool) (s : ℝ) : ℝ := m.foldr T s

def Dw (m : List Bool) (s : ℝ) : ℝ := l1 (act m (vec s))

def dTw (m : List Bool) (s : ℝ) : ℝ := 1 / Dw m s ^ 2

def Y (m : List Bool) (s : ℝ) : ℝ := Tw m (1 - s)

/-- The absolute value of the derivative of `Y m`. -/
def dY (m : List Bool) (s : ℝ) : ℝ := dTw m (1 - s)

/-! ### The source -/

def drift (v : V) : ℝ := P (fun u => Real.log (nrm u)) v - Real.log (nrm v)

def phi (s : ℝ) : ℝ := drift (vec s)

/-- `Re z^k`, where `Re z = u` and `|z|² = v`. -/
def rePow (u v : ℝ) : ℕ → ℝ
  | 0 => 1
  | 1 => u
  | k + 2 => 2 * u * rePow u v (k + 1) - v * rePow u v k

/-- The `k`-th Taylor coefficient at `s` of `log (A s² - 2 B s + C) / 2`. -/
def logCoef (A B C : ℝ) (k : ℕ) (s : ℝ) : ℝ :=
  let q := A * s ^ 2 - 2 * B * s + C
  if k = 0 then Real.log q / 2 else -rePow ((B - A * s) / q) (A / q) k / k

/-- The `k`-th Taylor coefficient at `s` of the analytic function that is `phi` on `[j, j + 1]`, for `j < 2`. -/
def phiCoef (j k : ℕ) (s : ℝ) : ℝ :=
  if j = 0 then (logCoef 8.5625 5.8125 4.0625 k s + logCoef 1.0625 0.8125 1.5625 k s) / 2 - logCoef 2 1 1 k s
  else (logCoef 1.5625 0.8125 1.0625 k s + logCoef 4.0625 5.8125 8.5625 k s) / 2 - logCoef 2 3 5 k s

def dphi (s : ℝ) : ℝ := phiCoef ⌊red s⌋₊ 1 (red s)

def ddphi (s : ℝ) : ℝ := 2 * phiCoef ⌊red s⌋₊ 2 (red s)

/-! ### Tables -/

/-- `n` cells with knots `x` and values `y`. The coefficient `src` of `phi` is 1 for table 0 and 0 for table 1. -/
structure Table where
  n : ℕ
  x : ℕ → ℝ
  y : ℕ → ℝ
  src : ℝ
  om : ℝ

namespace Table
variable (G : Table)

structure Ok : Prop where
  zero : G.x 0 = 0
  last : G.x G.n = 2
  lt : ∀ i < G.n, G.x i < G.x (i + 1)

def per : ℝ := G.y G.n - G.y 0

/-- The `i < n` with `x i ≤ red s < x (i + 1)`. -/
def cell (s : ℝ) : ℕ := Nat.findGreatest (fun i => G.x i ≤ red s) G.n

def h (i : ℕ) : ℝ := G.x (i + 1) - G.x i

def slope (y : ℕ → ℝ) (i : ℕ) : ℝ := (y (i + 1) - y i) / G.h i

/-- The affine function that interpolates `y` on cell `i`. -/
def line (y : ℕ → ℝ) (i : ℕ) (s : ℝ) : ℝ := y i + G.slope y i * (s - G.x i)

def g (s : ℝ) : ℝ := G.line G.y (G.cell s) (red s) + G.per * turn s

def dg (s : ℝ) : ℝ := G.slope G.y (G.cell s)

/-- A parent. -/
def par (b : Bool) (s : ℝ) : ℝ := G.src * phi s + G.g (T b s)

def dpar (b : Bool) (s : ℝ) : ℝ := G.src * dphi s + G.dg (T b s) * dT b s

def R (s : ℝ) : ℝ := (G.par true s + G.par false s) / 2 - G.g s - G.om

def dR (s : ℝ) : ℝ := (G.dpar true s + G.dpar false s) / 2 - G.dg s

end Table

/-! ### The identity -/

def pair (G0 G1 : Table) : ℝ := ∫ s in 0..2, (G0.R (1 - s) + G0.om) * G1.dg s

/-- The part of `X` that comes from the words of length `n`. -/
def level (G0 G1 : Table) (n : ℕ) : ℝ := avg n fun m => ∫ s in 0..2, G1.dR s * G0.R (Y m s)

structure Setup (G0 G1 : Table) : Prop where
  ok0 : G0.Ok
  ok1 : G1.Ok
  src0 : G0.src = 1
  src1 : G1.src = 0
  per0 : G0.per = 0

end
end Geo
end

section -- Geo.Calc
/-! Calculus for piecewise smooth functions, reduction modulo 2, and gluing along a mesh. -/

namespace Geo
noncomputable section
open Set MeasureTheory Topology
attribute [-instance] UniformSpace.toCompletelyRegularSpace T4Space.instT35Space NormalSpace.instCompletelyRegularSpace  -- Slow to replay.

section
variable {f g F H : ℝ → ℝ} {a b C : ℝ}

/-! ### Bounded measurable functions -/

@[fun_prop] theorem Bdd.const (c : ℝ) : Bdd fun _ => c := ⟨measurable_const, _, fun _ => le_rfl⟩

@[fun_prop] theorem Bdd.add (hf : Bdd f) (hg : Bdd g) : Bdd fun x => f x + g x :=
  have ⟨m, _, h⟩ := hf; have ⟨m', _, h'⟩ := hg
  ⟨m.add m', _, fun x => (abs_add_le _ _).trans (add_le_add (h x) (h' x))⟩

@[fun_prop] theorem Bdd.mul (hf : Bdd f) (hg : Bdd g) : Bdd fun x => f x * g x :=
  have ⟨m, _, h⟩ := hf; have ⟨m', _, h'⟩ := hg
  ⟨m.mul m', _, fun x => (abs_mul _ _).trans_le (mul_le_mul (h x) (h' x) (abs_nonneg _) ((abs_nonneg _).trans (h x)))⟩

@[fun_prop] theorem Bdd.neg (hf : Bdd f) : Bdd fun x => -f x := by simpa using (Bdd.const (-1)).mul hf

@[fun_prop] theorem Bdd.sub (hf : Bdd f) (hg : Bdd g) : Bdd fun x => f x - g x := hf.add hg.neg

@[fun_prop] theorem Bdd.div_const (hf : Bdd f) (c : ℝ) : Bdd fun x => f x / c := hf.mul (.const c⁻¹)

theorem Bdd.map (hf : Bdd f) (hg : Continuous g) : Bdd fun x => g (f x) :=
  have ⟨m, C, h⟩ := hf
  have ⟨B, k⟩ := (isCompact_Icc (a := -C) (b := C)).exists_bound_of_continuousOn hg.continuousOn
  ⟨hg.measurable.comp m, B, fun x => k _ (abs_le.1 (h x))⟩

@[fun_prop] theorem Bdd.abs (hf : Bdd f) : Bdd fun x => |f x| := hf.map continuous_abs

@[fun_prop] theorem Bdd.pow (hf : Bdd f) (n : ℕ) : Bdd fun x => f x ^ n := hf.map (continuous_pow n)

theorem Bdd.comp (hf : Bdd f) (hg : Measurable g) : Bdd fun x => f (g x) :=
  ⟨hf.1.comp hg, hf.2.imp fun _ h _ => h _⟩

theorem Bdd.ii (hf : Bdd f) : IntervalIntegrable f volume a b :=
  have ⟨m, C, h⟩ := hf
  (intervalIntegrable_const (c := C)).mono_fun' m.aestronglyMeasurable (.of_forall h)

theorem bdd_of_periodic (hp : Function.Periodic f 2) (hf : Continuous f) : Bdd f :=
  have ⟨C, h⟩ := (hp.isBounded_of_continuous two_ne_zero hf).exists_norm_le
  ⟨hf.measurable, C, fun x => h _ ⟨x, rfl⟩⟩

theorem integral_le_const (hf : IntervalIntegrable f volume a b) (hab : a ≤ b) (h : ∀ x ∈ Ioo a b, f x ≤ C) :
    ∫ x in a..b, f x ≤ C * (b - a) :=
  (intervalIntegral.integral_mono_on_of_le_Ioo hab hf intervalIntegrable_const h).trans_eq (by simp [mul_comm])

theorem const_le_integral (hf : IntervalIntegrable f volume a b) (hab : a ≤ b) (h : ∀ x ∈ Ioo a b, C ≤ f x) :
    C * (b - a) ≤ ∫ x in a..b, f x :=
  le_of_eq_of_le (by simp [mul_comm]) (intervalIntegral.integral_mono_on_of_le_Ioo hab intervalIntegrable_const hf h)

theorem abs_integral_le_const (hab : a ≤ b) (h : ∀ x ∈ Ioo a b, |f x| ≤ C) : |∫ x in a..b, f x| ≤ C * (b - a) := by
  rw [← abs_of_nonneg (sub_nonneg.2 hab)]
  --> ⊢ |∫ (x : ℝ) in a..b, f x| ≤ C * |b - a|
  refine intervalIntegral.norm_integral_le_of_norm_le_const_ae (f := f) ((volume.ae_ne b).mono fun x e hx => ?_)
  --> x : ℝ;  e : x ≠ b;  hx : x ∈ uIoc a b  ⊢ ‖f x‖ ≤ C
  rw [uIoc_of_le hab] at hx
  --> hx : x ∈ Ioc a b
  exact h x ⟨hx.1, hx.2.lt_of_ne e⟩

/-! ### Derivatives -/

theorem Der.of_hasDerivAt (h : ∀ x, HasDerivAt F (f x) x) (hf : Bdd f) : Der F f :=
  ⟨continuous_iff_continuousAt.2 fun x => (h x).continuousAt, hf.2, ∅, countable_empty, fun x _ => h x⟩

theorem Der.bdd (h : Der F f) : Bdd f :=
  have ⟨_, c, k⟩ := h.off
  ⟨.measurable_of_countable_ne (f := fun x => Filter.atTop.liminf
    fun n : ℕ => (n : ℝ)⁻¹⁻¹ * (F (x + (n : ℝ)⁻¹) - F x)) (.liminf fun n => by have := h.cont.measurable; fun_prop) (c.mono fun x hx => by_contra fun e =>
      hx ((k x e).tendsto_slope_zero_right.comp (tendsto_inv_atTop_nhdsGT_zero.comp tendsto_natCast_atTop_atTop)).liminf_eq), h.bound⟩

theorem Der.integral (h : Der F f) (a b : ℝ) : ∫ x in a..b, f x = F b - F a :=
  have ⟨_, c, k⟩ := h.off
  integral_eq_of_hasDerivAt_off_countable F f c h.cont.continuousOn (fun x hx => k x hx.2) h.bdd.ii

theorem Der.sub_le (h : Der F f) (hab : a ≤ b) (k : ∀ x ∈ Ioo a b, f x ≤ C) : F b - F a ≤ C * (b - a) :=
  h.integral a b ▸ integral_le_const h.bdd.ii hab k

theorem Der.le_sub (h : Der F f) (hab : a ≤ b) (k : ∀ x ∈ Ioo a b, C ≤ f x) : C * (b - a) ≤ F b - F a :=
  h.integral a b ▸ const_le_integral h.bdd.ii hab k

theorem Der.abs_sub_le (h : Der F f) (hab : a ≤ b) (k : ∀ x ∈ Ioo a b, |f x| ≤ C) : |F b - F a| ≤ C * (b - a) :=
  h.integral a b ▸ abs_integral_le_const hab k

theorem Der.lip (h : Der F f) (k : ∀ x ∈ Ioo a b, |f x| ≤ C) {x y : ℝ} (hx : x ∈ Icc a b) (hy : y ∈ Icc a b) :
    |F y - F x| ≤ C * |y - x| := by
  wlog e : x ≤ y
  --> this : ∀ {f F : ℝ → ℝ} {a b C : ℝ}, Der F f → (∀ x ∈ Ioo a b, |f x| ≤ C) → ∀ {x y : ℝ}, x ∈ Icc a b → y ∈ Icc a b → x ≤ y → |F y - F x| ≤ C * |y - x|
  --> e : ¬x ≤ y
  · rw [abs_sub_comm, abs_sub_comm y]; /-> ⊢ |F x - F y| ≤ C * |x - y| -/ exact this h k hy hx (le_of_not_ge e)
  --> e : x ≤ y
  rw [abs_of_nonneg (sub_nonneg.2 e)]
  --> ⊢ |F y - F x| ≤ C * (y - x)
  exact h.abs_sub_le e fun z hz => k z ⟨hx.1.trans_lt hz.1, hz.2.trans_le hy.2⟩

theorem Der.lip_all (h : Der F f) (k : ∀ x, |f x| ≤ C) (x y : ℝ) : |F y - F x| ≤ C * |y - x| :=
  h.lip (fun z _ => k z) left_mem_uIcc right_mem_uIcc

theorem Der.congr (h : Der F f) (e : ∀ x, H x = F x) (e' : ∀ x, g x = f x) : Der H g := by
  rwa [funext e, funext e']

theorem Der.const (c : ℝ) : Der (fun _ => c) fun _ => 0 := .of_hasDerivAt (hasDerivAt_const · c) (.const 0)

theorem Der.id : Der (fun x => x) fun _ => 1 := .of_hasDerivAt hasDerivAt_id' (.const 1)

theorem Der.add (h : Der F f) (k : Der H g) : Der (fun x => F x + H x) fun x => f x + g x :=
  have ⟨_, c, d⟩ := h.off; have ⟨_, c', d'⟩ := k.off
  ⟨h.cont.add k.cont, (h.bdd.add k.bdd).2, _, c.union c', fun x e => (d x (not_or.1 e).1).add (d' x (not_or.1 e).2)⟩

theorem Der.const_mul (h : Der F f) (c : ℝ) : Der (fun x => c * F x) fun x => c * f x :=
  have ⟨_, k, d⟩ := h.off
  ⟨continuous_const.mul h.cont, ((Bdd.const c).mul h.bdd).2, _, k, fun x e => (d x e).const_mul c⟩

theorem Der.neg (h : Der F f) : Der (fun x => -F x) fun x => -f x := by simpa using h.const_mul (-1)

theorem Der.sub (h : Der F f) (k : Der H g) : Der (fun x => F x - H x) fun x => f x - g x := h.add k.neg

theorem Der.add_const (h : Der F f) (c : ℝ) : Der (fun x => F x + c) f := by simpa using h.add (.const c)

theorem Der.sub_const (h : Der F f) (c : ℝ) : Der (fun x => F x - c) f := h.add_const (-c)

theorem Der.div_const (h : Der F f) (c : ℝ) : Der (fun x => F x / c) fun x => f x / c := by
  simpa only [inv_mul_eq_div] using h.const_mul c⁻¹

theorem Der.comp (h : Der F f) (k : Der H g) (i : Function.Injective H) :
    Der (fun x => F (H x)) fun x => f (H x) * g x :=
  have ⟨_, c, d⟩ := h.off; have ⟨_, c', d'⟩ := k.off
  ⟨h.cont.comp k.cont, ((h.bdd.comp k.cont.measurable).mul k.bdd).2, _, (c.preimage i).union c',
    fun x e => (d _ (not_or.1 e).1).comp x (d' x (not_or.1 e).2)⟩

theorem Der.flip (h : Der F f) : Der (fun x => F (1 - x)) fun x => -f (1 - x) := by
  simpa using h.comp ((Der.const 1).sub .id) sub_right_injective

theorem Der.parts (h : Der F f) (k : Der H g) (a b : ℝ) :
    (∫ x in a..b, f x * H x) + ∫ x in a..b, F x * g x = F b * H b - F a * H a := by
  obtain ⟨_, c, d⟩ := h.off; obtain ⟨_, c', d'⟩ := k.off
  --> w✝¹ : Set ℝ;  c : w✝¹.Countable;  d : ∀ x ∉ w✝¹, HasDerivAt F (f x) x;  w✝ : Set ℝ;  c' : w✝.Countable
  --> d' : ∀ x ∉ w✝, HasDerivAt H (g x) x
  have i := h.bdd.ii.mul_continuousOn (a := a) (b := b) k.cont.continuousOn
  --> i : IntervalIntegrable (fun x => f x * H x) volume a b
  have j := k.bdd.ii.continuousOn_mul (a := a) (b := b) h.cont.continuousOn
  --> j : IntervalIntegrable (fun x => F x * g x) volume a b
  rw [← intervalIntegral.integral_add i j]
  --> ⊢ ∫ (x : ℝ) in a..b, f x * H x + F x * g x = F b * H b - F a * H a
  exact integral_eq_of_hasDerivAt_off_countable (fun x => F x * H x) _ (c.union c') (h.cont.mul k.cont).continuousOn
    (fun x e => (d x (not_or.1 e.2).1).mul (d' x (not_or.1 e.2).2)) (i.add j)

end

/-! ### Reduction modulo 2 -/

theorem red_add_turn (s : ℝ) : red s + 2 * turn s = s := sub_add_cancel _ _

theorem red_nonneg (s : ℝ) : 0 ≤ red s := by unfold red turn; /-> ⊢ 0 ≤ s - 2 * ↑⌊s / 2⌋ -/ linarith [Int.floor_le (s / 2)]

theorem red_lt (s : ℝ) : red s < 2 := by unfold red turn; /-> ⊢ s - 2 * ↑⌊s / 2⌋ < 2 -/ linarith [Int.lt_floor_add_one (s / 2)]

theorem turn_eq {s : ℝ} (k : ℤ) (h0 : 2 * k ≤ s) (h2 : s < 2 * k + 2) : turn s = k :=
  Int.floor_eq_iff.2 ⟨by linarith, by linarith⟩

theorem turn_eq_zero {s : ℝ} (h0 : 0 ≤ s) (h2 : s < 2) : turn s = 0 := turn_eq 0 (by simpa) (by simpa)

theorem red_eq_self {s : ℝ} (h0 : 0 ≤ s) (h2 : s < 2) : red s = s := by simp [red, turn_eq_zero h0 h2]

@[simp] theorem red_red (s : ℝ) : red (red s) = red s := red_eq_self (red_nonneg s) (red_lt s)

theorem turn_add (s : ℝ) (k : ℤ) : turn (s + 2 * k) = turn s + k := by simp [turn, add_div]

theorem turn_add_two (s : ℝ) : turn (s + 2) = turn s + 1 := by simpa using turn_add s 1

theorem red_per : Function.Periodic red 2 := fun s => by simp [red, turn_add_two]; /-> ⊢ s + 2 - 2 * (↑(turn s) + 1) = s - 2 * ↑(turn s) -/ ring

/-- From one turn to any number of turns. -/
theorem lift_add {f : ℝ → ℝ} {c : ℝ} (h : ∀ s, f (s + 2) = f s + c) (s : ℝ) (k : ℤ) : f (s + 2 * k) = f s + c * k := by
  simpa [mul_comm] using AddConstMapClass.map_add_zsmul (⟨f, h⟩ : AddConstMap ℝ ℝ 2 c) s k

theorem per_add {α : Type} {f : ℝ → α} (h : Function.Periodic f 2) (s : ℝ) (k : ℤ) : f (s + 2 * k) = f s := by
  rw [mul_comm]; /-> ⊢ f (s + ↑k * 2) = f s -/ exact h.int_mul k s

theorem per_red {α : Type} {f : ℝ → α} (h : Function.Periodic f 2) (s : ℝ) : f (red s) = f s := by
  rw [← per_add h _ (turn s), red_add_turn]

theorem red_eq_red {s u : ℝ} : red s = red u ↔ ∃ k : ℤ, u = s + 2 * k :=
  ⟨fun h => ⟨turn u - turn s, by unfold red at h; push_cast; linarith⟩, fun ⟨k, e⟩ => by rw [e, per_add red_per]⟩

theorem exists_red (s : ℝ) : ∃ (u : ℝ) (k : ℤ), 0 ≤ u ∧ u < 2 ∧ s = u + 2 * k :=
  ⟨_, _, red_nonneg s, red_lt s, (red_add_turn s).symm⟩

theorem integral_per {f : ℝ → ℝ} (h : Function.Periodic f 2) {a b : ℝ} (e : b = a + 2) :
    ∫ x in a..b, f x = ∫ x in 0..2, f x := by rw [e, h.intervalIntegral_add_eq a 0, zero_add]

theorem continuous_lift {F : ℝ → ℝ} {c : ℝ} (h : ∀ s, F (s + 2) = F s + c) (k : ContinuousOn F (Icc 0 2)) :
    Continuous F := by
  have := ContinuousOn.comp_fract'' (f := fun x => F (2 * x) - c * x)
    ((k.comp' (by fun_prop) fun x hx => ⟨by linarith [hx.1], by linarith [hx.2]⟩).sub (by fun_prop))
    (by simpa [eq_sub_iff_add_eq] using (h 0).symm)
  --> this : Continuous ((fun x => F (2 * x) - c * x) ∘ Int.fract)
  refine (Continuous.add (this.comp (continuous_id.div_const 2)) (g := fun s => c * (s / 2)) (by fun_prop)).congr fun s => ?_
  --> s : ℝ
  --> ⊢ ((((fun x => F (2 * x) - c * x) ∘ Int.fract) ∘ fun x => id x / 2) + fun s => c * (s / 2)) s = F s
  have e := lift_add h s (-⌊s / 2⌋)
  --> e : F (s + 2 * ↑(-⌊s / 2⌋)) = F s + c * ↑(-⌊s / 2⌋)
  simp only [Pi.add_apply, Function.comp, id, Int.fract, Int.cast_neg] at e ⊢
  --> e : F (s + 2 * -↑⌊s / 2⌋) = F s + c * -↑⌊s / 2⌋
  --> ⊢ F (2 * (s / 2 - ↑⌊s / 2⌋)) - c * (s / 2 - ↑⌊s / 2⌋) + c * (s / 2) = F s
  linear_combination (norm := ring_nf) e

/-! ### Meshes -/

namespace Table
variable {G : Table} {i j : ℕ} {s : ℝ}

theorem Ok.x_lt (ok : G.Ok) (hij : i < j) (hj : j ≤ G.n) : G.x i < G.x j := by
  induction j, hij using Nat.le_induction with
  --> hj : i.succ ≤ G.n  ⊢ G.x i < G.x i.succ
  | base => exact ok.lt i hj
  --> hmn✝ : i.succ ≤ j;  ih : j ≤ G.n → G.x i < G.x j;  hj : j + 1 ≤ G.n  ⊢ G.x i < G.x (j + 1)
  | succ j _ ih => exact (ih (by omega)).trans (ok.lt j hj)

theorem Ok.x_le (ok : G.Ok) (hij : i ≤ j) (hj : j ≤ G.n) : G.x i ≤ G.x j :=
  hij.eq_or_lt.elim (fun e => e ▸ le_rfl) fun e => (ok.x_lt e hj).le

theorem Ok.x_nonneg (ok : G.Ok) (hi : i ≤ G.n) : 0 ≤ G.x i := ok.zero ▸ ok.x_le i.zero_le hi

theorem Ok.x_le_two (ok : G.Ok) (hi : i ≤ G.n) : G.x i ≤ 2 := ok.last ▸ ok.x_le hi le_rfl

theorem Ok.n_pos (ok : G.Ok) : 0 < G.n := Nat.pos_of_ne_zero fun e => by simpa [e, ok.zero] using ok.last

theorem Ok.h_pos (ok : G.Ok) (hi : i < G.n) : 0 < G.h i := sub_pos.2 (ok.lt i hi)

theorem Ok.cell_le (ok : G.Ok) (s : ℝ) : G.x (G.cell s) ≤ red s :=
  Nat.findGreatest_spec (P := fun i => G.x i ≤ red s) (Nat.zero_le _) (ok.zero.trans_le (red_nonneg s))

theorem Ok.cell_lt (ok : G.Ok) (s : ℝ) : G.cell s < G.n :=
  (Nat.findGreatest_le _).lt_of_ne fun e : G.cell s = _ => by linarith [e ▸ ok.cell_le s, ok.last, red_lt s]

theorem Ok.lt_cell (ok : G.Ok) (s : ℝ) : red s < G.x (G.cell s + 1) :=
  not_le.1 (Nat.findGreatest_is_greatest (P := fun i => G.x i ≤ red s) (Nat.lt_succ_self _) (ok.cell_lt s))

theorem Ok.cell_of_red (ok : G.Ok) (hi : i < G.n) (h0 : G.x i ≤ red s) (h1 : red s < G.x (i + 1)) : G.cell s = i :=
  le_antisymm (not_lt.1 fun e => by linarith [ok.x_le e (ok.cell_lt s).le, ok.cell_le s])
    (not_lt.1 fun e => by linarith [ok.x_le e hi.le, ok.lt_cell s])

theorem Ok.turn_eq (ok : G.Ok) (hi : i < G.n) (hs : s ∈ Ico (G.x i) (G.x (i + 1))) : turn s = 0 :=
  turn_eq_zero ((ok.x_nonneg hi.le).trans hs.1) (hs.2.trans_le (ok.x_le_two hi))

theorem Ok.red_eq (ok : G.Ok) (hi : i < G.n) (hs : s ∈ Ico (G.x i) (G.x (i + 1))) : red s = s := by
  simp [red, ok.turn_eq hi hs]

theorem Ok.cell_eq (ok : G.Ok) (hi : i < G.n) (hs : s ∈ Ico (G.x i) (G.x (i + 1))) : G.cell s = i := by
  rw [← ok.red_eq hi hs] at hs
  --> hs : red s ∈ Ico (G.x i) (G.x (i + 1))
  exact ok.cell_of_red hi hs.1 hs.2

theorem cell_per (G : Table) : Function.Periodic G.cell 2 := fun s => by simp only [cell, red_per s]

/-- A function is piecewise smooth if it agrees with such a function on each cell. -/
theorem Ok.der (ok : G.Ok) {F f : ℝ → ℝ} {c : ℝ} (hF : ∀ s, F (s + 2) = F s + c) (hf : Function.Periodic f 2)
    (h : ∀ i < G.n, ∃ A a, Der A a ∧ EqOn F A (Icc (G.x i) (G.x (i + 1))) ∧ EqOn f a (Ico (G.x i) (G.x (i + 1)))) :
    Der F f := by
  choose! A a d e e' using h
  --> A a : ℕ → ℝ → ℝ;  d : ∀ i < G.n, Der (A i) (a i)
  --> e : ∀ i < G.n, EqOn F (A i) (Icc (G.x i) (G.x (i + 1)))
  --> e' : ∀ i < G.n, EqOn f (a i) (Ico (G.x i) (G.x (i + 1)))
  choose! C hC using fun i hi => (d i hi).bound
  --> C : ℕ → ℝ;  hC : ∀ i < G.n, ∀ (x : ℝ), |a i x| ≤ C i
  choose! S cS hS using fun i hi => (d i hi).off
  --> S : ℕ → Set ℝ;  cS : ∀ i < G.n, (S i).Countable
  --> hS : ∀ i < G.n, ∀ x ∉ S i, HasDerivAt (A i) (a i x) x
  have ef (s) : f s = a (G.cell s) (red s) := (per_red hf s).symm.trans (e' _ (ok.cell_lt s) ⟨ok.cell_le s, ok.lt_cell s⟩)
  have cont (i) (hi : i ≤ G.n) : ContinuousOn F (Icc 0 (G.x i)) := by
    induction i with
    --> hi : 0 ≤ G.n  ⊢ ContinuousOn F (Icc 0 (G.x 0))
    | zero => simp [ok.zero]
    --> ih : i ≤ G.n → ContinuousOn F (Icc 0 (G.x i));  hi : i + 1 ≤ G.n
    --> ⊢ ContinuousOn F (Icc 0 (G.x (i + 1)))
    | succ i ih => exact ((ih (by omega)).union_of_isClosed ((d i hi).cont.continuousOn.congr (e i hi))
        isClosed_Icc isClosed_Icc).mono Icc_subset_Icc_union_Icc
  obtain ⟨B, hB⟩ := ((finite_Iio G.n).image C).bddAbove
  --> B : ℝ;  hB : B ∈ upperBounds (C '' Iio G.n)
  refine ⟨continuous_lift hF (ok.last ▸ cont _ le_rfl),
    ⟨B, fun s => ef s ▸ (hC _ (ok.cell_lt s) _).trans (hB ⟨_, ok.cell_lt s, rfl⟩)⟩,
    ⋃ (k : ℤ) (i : Fin G.n), (· + 2 * (k : ℝ)) '' insert (G.x i) (S i),
    countable_iUnion fun k => countable_iUnion fun i => ((cS i i.2).insert _).image _, fun s hs => ?_⟩
  --> s : ℝ;  hs : s ∉ ⋃ k, ⋃ i, (fun x => x + 2 * ↑k) '' insert (G.x ↑i) (S ↑i)  ⊢ HasDerivAt F (f s) s
  have hi := ok.cell_lt s
  --> hi : G.cell s < G.n
  obtain ⟨k1, k2⟩ := not_or.1 fun k => hs (mem_iUnion₂.2 ⟨turn s, ⟨_, hi⟩, red s, k, red_add_turn s⟩)
  --> k1 : ¬red s = G.x ↑⟨G.cell s, hi⟩;  k2 : red s ∉ S ↑⟨G.cell s, hi⟩
  have := (hS _ hi _ k2).congr_of_eventuallyEq ((e _ hi).eventuallyEq_of_mem
    (Icc_mem_nhds ((ok.cell_le s).lt_of_ne' k1) (ok.lt_cell s)))
  --> this : HasDerivAt F (a (G.cell s) (red s)) (red s)
  simpa only [← lift_add hF, sub_add_cancel, ← ef] using (this.comp_sub_const s _).add_const (c * turn s)

theorem Ok.glue_eq (ok : G.Ok) {A : ℕ → ℝ → ℝ} {y : ℕ → ℝ} {c : ℝ} (h0 : ∀ i < G.n, A i (G.x i) = y i)
    (h1 : ∀ i < G.n, A i (G.x (i + 1)) = y (i + 1)) (hc : y G.n = y 0 + c) (hi : i < G.n)
    (hs : s ∈ Icc (G.x i) (G.x (i + 1))) : A (G.cell s) (red s) + c * turn s = A i s := by
  have k {i s} (hi : i < G.n) (hs : s ∈ Ico (G.x i) (G.x (i + 1))) : A (G.cell s) (red s) + c * turn s = A i s := by
    simp [ok.cell_eq hi hs, ok.red_eq hi hs, ok.turn_eq hi hs]
  have k' {i} (hi : i < G.n) := (k hi ⟨le_rfl, ok.lt i hi⟩).trans (h0 i hi)
  --> k' : ∀ {i : ℕ}, i < G.n → A (G.cell (G.x i)) (red (G.x i)) + c * ↑(turn (G.x i)) = y i
  rcases hs.2.lt_or_eq with e | rfl
  --> e : s < G.x (i + 1)
  · exact k hi ⟨hs.1, e⟩
  --> hs : G.x (i + 1) ∈ Icc (G.x i) (G.x (i + 1))
  --> ⊢ A (G.cell (G.x (i + 1))) (red (G.x (i + 1))) + c * ↑(turn (G.x (i + 1))) = A i (G.x (i + 1))
  rw [h1 i hi]
  --> ⊢ A (G.cell (G.x (i + 1))) (red (G.x (i + 1))) + c * ↑(turn (G.x (i + 1))) = y (i + 1)
  rcases (Nat.add_one_le_of_lt hi).lt_or_eq with e | e
  --> e : i + 1 < G.n
  · exact k' e
  --> e : i + 1 = G.n
  · rw [e, hc, ← k' ok.n_pos, show G.x G.n = G.x 0 + 2 by simp [ok.zero, ok.last], G.cell_per, red_per, turn_add_two]
    --> ⊢ A (G.cell (G.x 0)) (red (G.x 0)) + c * ↑(turn (G.x 0) + 1) = A (G.cell (G.x 0)) (red (G.x 0)) + c * ↑(turn (G.x 0)) + c
    push_cast; /-> ⊢ A (G.cell (G.x 0)) (red (G.x 0)) + c * (↑(turn (G.x 0)) + 1) = … -/ ring

theorem Ok.sum_cells (ok : G.Ok) {f : ℝ → ℝ} (hf : Bdd f) :
    ∫ s in 0..2, f s = ∑ i ∈ Finset.range G.n, ∫ s in G.x i..G.x (i + 1), f s := by
  rw [intervalIntegral.sum_integral_adjacent_intervals fun _ _ => hf.ii, ok.zero, ok.last]

end Table
end
end Geo
end

section -- Geo.Maps
/-! The circle maps `T b`, their compositions `Tw m`, and `Y m`. -/

namespace Geo
noncomputable section
open Lyap Set Function

variable {s u : ℝ} {v w : V}

theorem two_ind {p : ℝ → Prop} (base : ∀ s, 0 ≤ s → s < 2 → p s) (per : ∀ s, p (s + 2) ↔ p s) (s : ℝ) : p s :=
  per_red (fun s => propext (per s)) s ▸ base _ (red_nonneg s) (red_lt s)

/-! ### Vectors -/

theorem l1_nonneg (v : V) : 0 ≤ l1 v := by unfold l1; /-> ⊢ 0 ≤ |v.1| + |v.2| -/ positivity

theorem l1_pos (hv : v ≠ 0) : 0 < l1 v := by
  rcases not_and_or.1 (Prod.mk_eq_zero.not.1 hv) with h | h <;> unfold l1 <;> positivity

theorem l1_smul (c : ℝ) (v : V) : l1 (c • v) = |c| * l1 v := by simp [l1, mul_add]

@[simp] theorem l1_neg (v : V) : l1 (-v) = l1 v := by simp [l1]

@[simp] theorem l1_swap (v : V) : l1 v.swap = l1 v := add_comm _ _

theorem l1_add_le (v w : V) : l1 (v + w) ≤ l1 v + l1 w := by
  simp only [l1, Prod.fst_add, Prod.snd_add]; /-> ⊢ |v.1 + w.1| + |v.2 + w.2| ≤ |v.1| + |v.2| + (|w.1| + |w.2|) -/ linarith [abs_add_le v.1 w.1, abs_add_le v.2 w.2]

theorem abs_l1_sub (v w : V) : |l1 v - l1 w| ≤ l1 (v - w) :=
  abs_sub_le_iff.2 ⟨by simpa using l1_add_le (v - w) w, by rw [← l1_neg (v - w)]; /-> ⊢ l1 w - l1 v ≤ l1 (-(v - w)) -/ simpa using l1_add_le (w - v) v⟩

theorem wedge_smul (a b : ℝ) (v w : V) : wedge (a • v) (b • w) = a * b * wedge v w := by simp [wedge]; /-> ⊢ a * v.1 * (b * w.2) - a * v.2 * (b * w.1) = a * b * (v.1 * w.2 - v.2 * w.1) -/ ring

theorem wedge_comm (v w : V) : wedge v w = -wedge w v := by unfold wedge; /-> ⊢ v.1 * w.2 - v.2 * w.1 = -(w.1 * v.2 - w.2 * v.1) -/ ring

theorem vec_add (s : ℝ) (k : ℤ) : vec (s + 2 * k) = (-1 : ℝ) ^ k • vec s := by
  rw [vec, per_add red_per, turn_add, zpow_add₀ (by simp), mul_comm, mul_smul, vec]

theorem vec_add_two (s : ℝ) : vec (s + 2) = -vec s := by simpa using vec_add s 1

theorem vec_sub_two (s : ℝ) : vec (s - 2) = -vec s := Antiperiodic.sub_eq vec_add_two s

theorem vec_eq (h0 : 0 ≤ s) (h2 : s ≤ 2) : vec s = (1 - s, 1 - |1 - s|) := by
  rcases h2.lt_or_eq with h | rfl
  --> h : s < 2
  · simp [vec, red, turn_eq_zero h0 h]
  --> h0 : 0 ≤ 2;  h2 : 2 ≤ 2  ⊢ vec 2 = (1 - 2, 1 - |1 - 2|)
  · norm_num [vec, red, turn]

theorem vec_lo (h0 : 0 ≤ s) (h1 : s ≤ 1) : vec s = (1 - s, s) := by
  rw [vec_eq h0 (by linarith), abs_of_nonneg (by linarith), sub_sub_cancel]

theorem vec_hi (h1 : 1 ≤ s) (h2 : s ≤ 2) : vec s = (1 - s, 2 - s) := by
  rw [vec_eq (by linarith) h2, abs_of_nonpos (by linarith)]; congr 1; /-> ⊢ 1 - -(1 - s) = 2 - s -/ ring

theorem vec_mid (h : |s| ≤ 1) : vec s = (1 - |s|, s) := by
  obtain ⟨h0, h1⟩ := abs_le.1 h
  --> h0 : -1 ≤ s;  h1 : s ≤ 1
  rcases le_total 0 s with e | e
  --> e : 0 ≤ s
  · rw [vec_lo e h1, abs_of_nonneg e]
  --> e : s ≤ 0
  · rw [← neg_inj, ← vec_add_two, vec_hi (by linarith) (by linarith), abs_of_nonpos e, Prod.neg_mk]
    --> ⊢ (1 - (s + 2), 2 - (s + 2)) = (-(1 - -s), -s)
    congr 1 <;> ring

@[simp] theorem l1_vec (s : ℝ) : l1 (vec s) = 1 := by
  induction s using two_ind with
  --> ⊢ l1 (vec (s + 2)) = 1 ↔ l1 (vec s) = 1
  | per s => simp [vec_add_two]
  --> h0 : 0 ≤ s;  h2 : s < 2
  | base s h0 h2 => rw [vec_eq h0 h2.le, l1, abs_of_nonneg (a := 1 - |1 - s|) (sub_nonneg.2 (abs_le.2 ⟨by linarith, by linarith⟩)), add_sub_cancel]

theorem vec_ne_zero (s : ℝ) : vec s ≠ 0 := fun e => by simpa [e, l1] using l1_vec s

theorem vec_one_sub (s : ℝ) : vec (1 - s) = (vec s).swap := by
  induction s using two_ind with
  --> ⊢ vec (1 - (s + 2)) = Prod.swap (vec (s + 2)) ↔ vec (1 - s) = Prod.swap (vec s)
  | per s => simp [← sub_sub, vec_add_two, vec_sub_two]
  --> h0 : 0 ≤ s;  h2 : s < 2
  | base s h0 h2 => rw [vec_eq h0 h2.le, vec_mid (by grind)]; /-> ⊢ (1 - |1 - s|, 1 - s) = (1 - s, 1 - |1 - s|).swap -/ rfl

theorem vec_add_one (s : ℝ) : vec (s + 1) = (-(vec s).2, (vec s).1) := by
  induction s using two_ind with
  --> ⊢ vec (s + 2 + 1) = (-(vec (s + 2)).2, (vec (s + 2)).1) ↔ vec (s + 1) = (-(vec s).2, (vec s).1)
  | per s => simp [add_right_comm s 2, vec_add_two, neg_eq_iff_eq_neg]
  | base s h0 h2 =>
    --> h0 : 0 ≤ s;  h2 : s < 2
    rw [show s + 1 = s - 1 + 2 by ring, vec_add_two, vec_eq h0 h2.le, vec_mid (by grind)]; /-> ⊢ -(1 - |s - 1|, s - 1) = (-(1 - s, 1 - |1 - s|).2, (1 - s, 1 - |1 - s|).1) -/ simp [abs_sub_comm]

/-- `vec` is affine between integers. -/
theorem vec_affine (k : ℤ) (h0 : k ≤ s) (h1 : s ≤ k + 1) : vec s = (k + 1 - s) • vec k + (s - k) • vec (k + 1) := by
  obtain ⟨t, rfl⟩ : ∃ t, s = t + k := ⟨s - k, by ring⟩
  --> ⊢ vec (t + ↑k) = (↑k + 1 - (t + ↑k)) • vec ↑k + (t + ↑k - ↑k) • vec (↑k + 1)
  have e := vec_lo (s := t) (by linarith) (by linarith)
  --> e : vec t = (1 - t, t)
  have h (x : ℝ) : vec (t + x) = (1 - t) • vec x + t • vec (x + 1) ↔
      vec (t + (x + 1)) = (1 - t) • vec (x + 1) + t • vec (x + 1 + 1) := by
    simp [← add_assoc, vec_add_one, Prod.ext_iff]; /-> ⊢ (vec (t + x)).1 = (1 - t) * (vec x).1 + -(t * (vec x).2) ∧ (vec (t + x)).2 = (1 - t) * (vec x).2 + t * (vec x).1 ↔ -(vec (t + x)).2 = -((1 - t) * (vec x).2) + -(t * (vec x).1) ∧ (vec (t + x)).1 = (1 - t) * (vec x).1 + -(t * (vec x).2) -/ grind
  rw [add_sub_cancel_right, show (k + 1 - (t + k) : ℝ) = 1 - t by ring]
  --> ⊢ vec (t + ↑k) = (1 - t) • vec ↑k + t • vec (↑k + 1)
  clear h0 h1
  induction k with
  --> ⊢ vec (t + ↑0) = (1 - t) • vec ↑0 + t • vec (↑0 + 1)
  | zero => rw [vec_add_one]; /-> ⊢ vec (t + ↑0) = (1 - t) • vec ↑0 + t • (-(vec ↑0).2, (vec ↑0).1) -/ simp [e, vec_lo]
  --> k : ℕ;  ih : vec (t + ↑↑k) = (1 - t) • vec ↑↑k + t • vec (↑↑k + 1)
  --> ⊢ vec (t + ↑(↑k + 1)) = (1 - t) • vec ↑(↑k + 1) + t • vec (↑(↑k + 1) + 1)
  | succ k ih => push_cast at ih ⊢; /-> ih : vec (t + ↑k) = (1 - t) • vec ↑k + t • vec (↑k + 1)  ⊢ vec (t + (↑k + 1)) = (1 - t) • vec (↑k + 1) + t • vec (↑k + 1 + 1) -/ exact (h _).1 ih
  --> k : ℕ;  ih : vec (t + ↑(-↑k)) = (1 - t) • vec ↑(-↑k) + t • vec (↑(-↑k) + 1)
  --> ⊢ vec (t + ↑(-↑k - 1)) = (1 - t) • vec ↑(-↑k - 1) + t • vec (↑(-↑k - 1) + 1)
  | pred k ih => exact (h _).2 (by simpa using ih)

theorem wedge_vec_int (k : ℤ) : wedge (vec k) (vec (k + 1)) = 1 := by
  have h : Periodic (fun x => wedge (vec x) (vec (x + 1))) 1 := fun x => by simp only [vec_add_one, wedge]; /-> x : ℝ  ⊢ -(vec x).2 * -(vec x).2 - (vec x).1 * -(vec x).1 = (vec x).1 * (vec x).1 - (vec x).2 * -(vec x).2 -/ ring
  simpa [vec_lo, wedge] using h.int_mul_eq k

theorem wedge_vec (k : ℤ) (hs : s ∈ Icc (k : ℝ) (k + 1)) (hu : u ∈ Icc (k : ℝ) (k + 1)) :
    wedge (vec s) (vec u) = u - s := by
  have := wedge_vec_int k
  --> this : wedge (vec ↑k) (vec (↑k + 1)) = 1
  rw [vec_affine k hs.1 hs.2, vec_affine k hu.1 hu.2]
  --> ⊢ wedge ((↑k + 1 - s) • vec ↑k + (s - ↑k) • vec (↑k + 1)) ((↑k + 1 - u) • vec ↑k + (u - ↑k) • vec (↑k + 1)) = u - s
  simp [wedge] at this ⊢
  --> this : (vec ↑k).1 * (vec (↑k + 1)).2 - (vec ↑k).2 * (vec (↑k + 1)).1 = 1
  --> ⊢ ((↑k + 1 - s) * (vec ↑k).1 + (s - ↑k) * (vec (↑k + 1)).1) * ((↑k + 1 - u) * (vec ↑k).2 + (u - ↑k) * (vec (↑k + 1)).2) - ((↑k + 1 - s) * (vec ↑k).2 + (s - ↑k) * (vec (↑k + 1)).2) * ((↑k + 1 - u) * (vec ↑k).1 + (u - ↑k) * (vec (↑k + 1)).1) = u - s
  linear_combination (u - s) * this

theorem wedge_vec_cross (k : ℤ) (hs : s ∈ Icc (k - 1 : ℝ) k) (hu : u ∈ Icc (k : ℝ) (k + 1)) :
    wedge (vec s) (vec u) = u - s - 2 * (k - s) * (u - k) := by
  have := wedge_vec_int k
  --> this : wedge (vec ↑k) (vec (↑k + 1)) = 1
  rw [vec_affine (s := s) (k - 1) (by simpa using hs.1) (by simpa using hs.2), vec_affine k hu.1 hu.2]
  --> ⊢ wedge ((↑(k - 1) + 1 - s) • vec ↑(k - 1) + (s - ↑(k - 1)) • vec (↑(k - 1) + 1)) ((↑k + 1 - u) • vec ↑k + (u - ↑k) • vec (↑k + 1)) = u - s - 2 * (↑k - s) * (u - ↑k)
  simp [wedge, show vec (k - 1) = -vec (k + 1) by rw [← vec_sub_two]; ring_nf] at this ⊢
  --> this : (vec ↑k).1 * (vec (↑k + 1)).2 - (vec ↑k).2 * (vec (↑k + 1)).1 = 1
  --> ⊢ (-((↑k - s) * (vec (↑k + 1)).1) + (s - (↑k - 1)) * (vec ↑k).1) * ((↑k + 1 - u) * (vec ↑k).2 + (u - ↑k) * (vec (↑k + 1)).2) - (-((↑k - s) * (vec (↑k + 1)).2) + (s - (↑k - 1)) * (vec ↑k).2) * ((↑k + 1 - u) * (vec ↑k).1 + (u - ↑k) * (vec (↑k + 1)).1) = u - s - 2 * (↑k - s) * (u - ↑k)
  linear_combination (u - s - 2 * (k - s) * (u - k)) * this

theorem wedge_vec_mem (h0 : s ≤ u) (h1 : u ≤ s + 1) :
    u - s - (u - s) ^ 2 / 2 ≤ wedge (vec s) (vec u) ∧ wedge (vec s) (vec u) ≤ u - s := by
  have k0 := Int.floor_le u; have k1 := (Int.lt_floor_add_one u).le
  --> k0 : ↑⌊u⌋ ≤ u;  k1 : u ≤ ↑⌊u⌋ + 1
  rcases le_total (⌊u⌋ : ℝ) s with e | e
  --> e : ↑⌊u⌋ ≤ s
  · rw [wedge_vec _ ⟨e, by linarith⟩ ⟨k0, k1⟩]
    --> ⊢ u - s - (u - s) ^ 2 / 2 ≤ u - s ∧ u - s ≤ u - s
    exact ⟨by linarith [sq_nonneg (u - s)], le_rfl⟩
  --> e : s ≤ ↑⌊u⌋
  · rw [wedge_vec_cross _ ⟨by linarith, e⟩ ⟨k0, k1⟩]
    --> ⊢ u - s - (u - s) ^ 2 / 2 ≤ u - s - 2 * (↑⌊u⌋ - s) * (u - ↑⌊u⌋) ∧ u - s - 2 * (↑⌊u⌋ - s) * (u - ↑⌊u⌋) ≤ u - s
    exact ⟨by linarith [sq_nonneg (u + s - 2 * ⌊u⌋)], by nlinarith⟩

theorem abs_wedge_vec (h : |u - s| ≤ 1) :
    |u - s| - |u - s| ^ 2 / 2 ≤ |wedge (vec s) (vec u)| ∧ |wedge (vec s) (vec u)| ≤ |u - s| := by
  wlog e : s ≤ u
  --> this : ∀ {s u : ℝ}, |u - s| ≤ 1 → s ≤ u → |u - s| - |u - s| ^ 2 / 2 ≤ |wedge (vec s) (vec u)| ∧ |wedge (vec s) (vec u)| ≤ |u - s|
  --> e : ¬s ≤ u
  · rw [wedge_comm, abs_neg, abs_sub_comm]; /-> ⊢ |s - u| - |s - u| ^ 2 / 2 ≤ |wedge (vec u) (vec s)| ∧ |wedge (vec u) (vec s)| ≤ |s - u| -/ exact this (by rwa [abs_sub_comm]) (le_of_not_ge e)
  --> e : s ≤ u
  rw [abs_of_nonneg (sub_nonneg.2 e)] at h ⊢
  --> h : u - s ≤ 1  ⊢ u - s - (u - s) ^ 2 / 2 ≤ |wedge (vec s) (vec u)| ∧ |wedge (vec s) (vec u)| ≤ u - s
  have k := wedge_vec_mem e (by linarith)
  --> k : u - s - (u - s) ^ 2 / 2 ≤ wedge (vec s) (vec u) ∧ wedge (vec s) (vec u) ≤ u - s
  rwa [abs_of_nonneg (by nlinarith [k.1])]

theorem eq_smul_vec (hv : v ≠ 0) (h : 0 ≤ v.1) : v = l1 v • vec (v.2 / l1 v) := by
  have p := l1_pos hv
  --> p : 0 < l1 v
  have e : |v.2 / l1 v| = 1 - v.1 / l1 v := by
    rw [abs_div, abs_of_pos p]; field_simp; rw [l1, abs_of_nonneg h]; /-> ⊢ |v.2| = v.1 + |v.2| - v.1 -/ ring
  rw [vec_mid (e.trans_le (sub_le_self _ (by positivity))), e]
  --> ⊢ v = l1 v • (1 - (1 - v.1 / l1 v), v.2 / l1 v)
  simp [mul_div_cancel₀, p.ne']

theorem eq_smul_vec_left (hv : v ≠ 0) (h : v.1 ≤ 0) : v = l1 v • vec (2 - v.2 / l1 v) := by
  rw [sub_eq_neg_add, vec_add_two, ← neg_inj]
  --> ⊢ -v = -(l1 v • -vec (-(v.2 / l1 v)))
  simpa [neg_div] using eq_smul_vec (neg_ne_zero.2 hv) (by simpa)

theorem eq_smul_vec_up (hv : v ≠ 0) (h : 0 ≤ v.2) : v = l1 v • vec (1 - v.1 / l1 v) := by
  simpa [vec_one_sub] using congrArg Prod.swap (eq_smul_vec (v := v.swap) (fun e => hv (congrArg Prod.swap e)) h)

/-! ### One letter -/

theorem Dw_pos (m : List Bool) (s : ℝ) : 0 < Dw m s := l1_pos (act_ne_zero m (vec_ne_zero s))

theorem Dw_per (m : List Bool) : Periodic (Dw m) 2 := fun s => by
  --> ⊢ Dw m (s + 2) = Dw m s
  rw [Dw, vec_add_two, ← neg_one_smul ℝ, act_smul]; /-> ⊢ l1 (-1 • act m (vec s)) = Dw m s -/ simp [Dw]

theorem dTw_pos (m : List Bool) (s : ℝ) : 0 < dTw m s := one_div_pos.2 (pow_pos (Dw_pos m s) 2)

theorem dTw_per (m : List Bool) : Periodic (dTw m) 2 := (Dw_per m).comp (1 / · ^ 2)

theorem D_pos (b : Bool) (s : ℝ) : 0 < D b s := Dw_pos [b] s
theorem D_per (b : Bool) : Periodic (D b) 2 := Dw_per [b]
theorem dT_pos (b : Bool) (s : ℝ) : 0 < dT b s := dTw_pos [b] s
theorem dT_per (b : Bool) : Periodic (dT b) 2 := dTw_per [b]

theorem D_true (h0 : 0 ≤ s) (h2 : s ≤ 2) : D true s = max (11 - 15 * s) (7 * s - 3) / 4 := by
  simp only [D, vec_eq h0 h2, step, l1, coef_true, abs_eq_max_neg, max_def]; /-> ⊢ ((if 7 / 4 * (1 - s) - (1 - if 1 - s ≤ -(1 - s) then -(1 - s) else 1 - s) ≤ -(7 / 4 * (1 - s) - (1 - if 1 - s ≤ -(1 - s) then -(1 - s) else 1 - s)) then -(7 / 4 * (1 - s) - (1 - if 1 - s ≤ -(1 - s) then -(1 - s) else 1 - s)) else 7 / 4 * (1 - s) - (1 - if 1 - s ≤ -(1 - s) then -(1 - s) else 1 - s)) + if 1 - s ≤ -(1 - s) then -(1 - s) else 1 - s) = (if 11 - 15 * s ≤ 7 * s - 3 then 7 * s - 3 else 11 - 15 * s) / 4 -/ split_ifs <;> linarith

theorem D_false (h0 : 0 ≤ s) (h2 : s ≤ 2) : D false s = max (7 - 3 * s) (11 * s - 15) / 4 := by
  simp only [D, vec_eq h0 h2, step, l1, coef_false, abs_eq_max_neg, max_def]; /-> ⊢ ((if -3 / 4 * (1 - s) - (1 - if 1 - s ≤ -(1 - s) then -(1 - s) else 1 - s) ≤ -(-3 / 4 * (1 - s) - (1 - if 1 - s ≤ -(1 - s) then -(1 - s) else 1 - s)) then -(-3 / 4 * (1 - s) - (1 - if 1 - s ≤ -(1 - s) then -(1 - s) else 1 - s)) else -3 / 4 * (1 - s) - (1 - if 1 - s ≤ -(1 - s) then -(1 - s) else 1 - s)) + if 1 - s ≤ -(1 - s) then -(1 - s) else 1 - s) = (if 7 - 3 * s ≤ 11 * s - 15 then 11 * s - 15 else 7 - 3 * s) / 4 -/ split_ifs <;> linarith

theorem D_true_lo (h0 : 0 ≤ s) (h1 : s ≤ 7 / 11) : D true s = (11 - 15 * s) / 4 := by
  rw [D_true, max_eq_left] <;> linarith

theorem D_true_hi (h0 : 7 / 11 ≤ s) (h1 : s ≤ 2) : D true s = (7 * s - 3) / 4 := by
  rw [D_true, max_eq_right] <;> linarith

theorem D_false_lo (h0 : 0 ≤ s) (h1 : s ≤ 11 / 7) : D false s = (7 - 3 * s) / 4 := by
  rw [D_false, max_eq_left] <;> linarith

theorem D_false_hi (h0 : 11 / 7 ≤ s) (h1 : s ≤ 2) : D false s = (11 * s - 15) / 4 := by
  rw [D_false, max_eq_right] <;> linarith

theorem D_true_mem (s : ℝ) : 4 / 11 ≤ D true s ∧ D true s ≤ 11 / 4 := by
  rw [← per_red (D_per _), D_true (red_nonneg s) (red_lt s).le]; /-> ⊢ 4 / 11 ≤ max (11 - 15 * red s) (7 * red s - 3) / 4 ∧ max (11 - 15 * red s) (7 * red s - 3) / 4 ≤ 11 / 4 -/ grind [red_nonneg, red_lt]

theorem D_false_mem (s : ℝ) : 4 / 7 ≤ D false s ∧ D false s ≤ 7 / 4 := by
  rw [← per_red (D_per _), D_false (red_nonneg s) (red_lt s).le]; /-> ⊢ 4 / 7 ≤ max (7 - 3 * red s) (11 * red s - 15) / 4 ∧ max (7 - 3 * red s) (11 * red s - 15) / 4 ≤ 7 / 4 -/ grind [red_nonneg, red_lt]

theorem D_mem (b : Bool) (s : ℝ) : 4 / 11 ≤ D b s ∧ D b s ≤ 11 / 4 := by
  cases b <;> grind [D_true_mem, D_false_mem]

theorem dT_le (b : Bool) (s : ℝ) : dT b s ≤ 121 / 16 := by grw [dT, ← (D_mem b s).1]; /-> ⊢ 1 / (4 / 11) ^ 2 ≤ 121 / 16 -/ norm_num

theorem le_dT (b : Bool) (s : ℝ) : 16 / 121 ≤ dT b s := by have := D_pos b s; grw [dT, (D_mem b s).2]; /-> this : 0 < D b s  ⊢ 16 / 121 ≤ 1 / (11 / 4) ^ 2 -/ norm_num

/-- The right derivative of `D b`. -/
def dD (b : Bool) (s : ℝ) : ℝ :=
  if b then if red s < 7 / 11 then -15 / 4 else 7 / 4 else if red s < 11 / 7 then -3 / 4 else 11 / 4

theorem dD_per (b : Bool) : Periodic (dD b) 2 := fun s => by simp only [dD, red_per s]

theorem der_D (b : Bool) : Der (D b) (dD b) := by
  have k (b) (c p q : ℝ) (h0 : 0 < c) (h2 : c < 2) (lo : ∀ s, 0 ≤ s → s ≤ c → D b s = p * s + D b 0)
      (hi : ∀ s, c ≤ s → s ≤ 2 → D b s = q * s + (D b 2 - 2 * q)) : Der (D b) fun s => if red s < c then p else q := by
    refine Table.Ok.der (G := ⟨2, ([0, c].getD · 2), 0, 0, 0⟩) ⟨rfl, rfl, by simp [Nat.le_one_iff_eq_zero_or_eq_one, *]⟩
      (c := 0) (by simp [D_per b _]) (by simp [red_per _]) fun
      | 0, _ => ⟨_, _, (Der.id.const_mul p).add_const _, fun s h => lo s h.1 h.2, fun s (h : 0 ≤ s ∧ s < c) => ?_⟩
      | 1, _ => ⟨_, _, (Der.id.const_mul q).add_const _, fun s h => hi s h.1 h.2, fun s (h : c ≤ s ∧ s < 2) => ?_⟩
    --> x✝ : 0 < { n := 2, x := fun x => [0, c].getD x 2, y := 0, src := 0, om := 0 }.n;  s : ℝ
    --> h : 0 ≤ s ∧ s < c  ⊢ (fun s => if red s < c then p else q) s = (fun x => p * 1) s
    · simp [red_eq_self h.1 (h.2.trans h2), h]
    --> x✝ : 1 < { n := 2, x := fun x => [0, c].getD x 2, y := 0, src := 0, om := 0 }.n;  s : ℝ
    --> h : c ≤ s ∧ s < 2  ⊢ (fun s => if red s < c then p else q) s = (fun x => q * 1) s
    · simp [red_eq_self (h0.le.trans h.1) h.2, h.1.not_gt]
  cases b <;> refine k _ _ _ _ (by norm_num) (by norm_num) (fun s h0 h1 => ?_) fun s h0 h1 => ?_
  --> s : ℝ;  h0 : 0 ≤ s;  h1 : s ≤ 11 / 7  ⊢ D false s = -3 / 4 * s + D false 0
  · norm_num [D_false_lo h0 h1, D_false]; /-> ⊢ (7 - 3 * s) / 4 = -(3 / 4 * s) + 7 / 4 -/ ring
  --> s : ℝ;  h0 : 11 / 7 ≤ s;  h1 : s ≤ 2  ⊢ D false s = 11 / 4 * s + (D false 2 - 2 * (11 / 4))
  · norm_num [D_false_hi h0 h1, D_false]; /-> ⊢ (11 * s - 15) / 4 = 11 / 4 * s + -(15 / 4) -/ ring
  --> s : ℝ;  h0 : 0 ≤ s;  h1 : s ≤ 7 / 11  ⊢ D true s = -15 / 4 * s + D true 0
  · norm_num [D_true_lo h0 h1, D_true]; /-> ⊢ (11 - 15 * s) / 4 = -(15 / 4 * s) + 11 / 4 -/ ring
  --> s : ℝ;  h0 : 7 / 11 ≤ s;  h1 : s ≤ 2  ⊢ D true s = 7 / 4 * s + (D true 2 - 2 * (7 / 4))
  · norm_num [D_true_hi h0 h1, D_true]; /-> ⊢ (7 * s - 3) / 4 = 7 / 4 * s + -(3 / 4) -/ ring

theorem abs_dD_le (b : Bool) (s : ℝ) : |dD b s| ≤ 15 / 4 := by unfold dD; /-> ⊢ |if b = true then if red s < 7 / 11 then -15 / 4 else 7 / 4 else if red s < 11 / 7 then -3 / 4 else 11 / 4| ≤ 15 / 4 -/ split_ifs <;> norm_num

theorem D_lip (b : Bool) (s u : ℝ) : |D b u - D b s| ≤ 15 / 4 * |u - s| := (der_D b).lip_all (abs_dD_le b) s u

theorem dT_lip (b : Bool) (s u : ℝ) : |dT b u - dT b s| ≤ 156 * |u - s| := by
  have := D_pos b s; have := D_pos b u
  --> this✝ : 0 < D b s;  this : 0 < D b u
  rw [show dT b u - dT b s = (D b s - D b u) * (1 / (D b s ^ 2 * D b u) + 1 / (D b s * D b u ^ 2)) by unfold dT; /-> ⊢ 1 / D b u ^ 2 - 1 / D b s ^ 2 = (D b s - D b u) * (1 / (D b s ^ 2 * D b u) + 1 / (D b s * D b u ^ 2)) -/ field,
    abs_mul, abs_sub_comm, abs_of_pos (a := _ + _) (by positivity)]
  --> ⊢ |D b u - D b s| * (1 / (D b s ^ 2 * D b u) + 1 / (D b s * D b u ^ 2)) ≤ 156 * |u - s|
  grw [D_lip, ← (D_mem b s).1, ← (D_mem b u).1]
  --> ⊢ 15 / 4 * |u - s| * (1 / ((4 / 11) ^ 2 * (4 / 11)) + 1 / (4 / 11 * (4 / 11) ^ 2)) ≤ 156 * |u - s|
  linarith [abs_nonneg (u - s)]

@[fun_prop] theorem continuous_D (b : Bool) : Continuous (D b) := (der_D b).cont

@[fun_prop] theorem continuous_dT (b : Bool) : Continuous (dT b) :=
  continuous_const.div ((continuous_D b).pow 2) fun s => (pow_pos (D_pos b s) 2).ne'

theorem hasDerivAt_T (b : Bool) (s : ℝ) : HasDerivAt (T b) (dT b s) s :=
  ((continuous_dT b).integral_hasStrictDerivAt 1 s).hasDerivAt.const_add 2

theorem der_T (b : Bool) : Der (T b) (dT b) :=
  .of_hasDerivAt (hasDerivAt_T b) (bdd_of_periodic (dT_per b) (continuous_dT b))

@[fun_prop] theorem continuous_T (b : Bool) : Continuous (T b) := (der_T b).cont

theorem T_mono (b : Bool) : StrictMono (T b) := strictMono_of_hasDerivAt_pos (hasDerivAt_T b) (dT_pos b)

@[simp] theorem T_one (b : Bool) : T b 1 = 2 := by simp [T]

/-- A function whose derivative is the inverse square of an affine function. -/
theorem moebius_sub {F E : ℝ → ℝ} {l r : ℝ} (d : ∀ x, HasDerivAt F (1 / E x ^ 2) x) (pos : ∀ x, 0 < E x) (p q : ℝ)
    (h : ∀ x, l ≤ x → x ≤ r → E x = p + q * x) (hs : s ∈ Icc l r) (hu : u ∈ Icc l r) :
    F u - F s = (u - s) / (E s * E u) := by
  have k (x) (hx : x ∈ Icc l r) : HasDerivAt (fun x => F x - (x - s) / (p + q * x) / E s) 0 x := by
    have e := h x hx.1 hx.2; have := pos x; have := pos s
    --> e : E x = p + q * x;  this✝ : 0 < E x;  this : 0 < E s
    refine ((d x).sub ((((hasDerivAt_id' x).sub_const s).div ((hasDerivAt_const_mul q).const_add p)
      (e ▸ (pos x).ne')).div_const _)).congr_deriv ?_
    --> ⊢ 1 / E x ^ 2 - (1 * (p + q * x) - (x - s) * q) / (p + q * x) ^ 2 / E s = 0
    rw [← e]; field_simp; /-> ⊢ E s - (E x - (x - s) * q) = E x ^ 2 * E s * 0 -/ linear_combination h s hs.1 hs.2 - e
  have := intervalIntegral.integral_eq_sub_of_hasDerivAt (fun x hx => k x (uIcc_subset_Icc hs hu hx)) intervalIntegrable_const
  --> this : ∫ (y : ℝ) in s..u, 0 = F u - (u - s) / (p + q * u) / E s - (F s - (s - s) / (p + q * s) / E s)
  simp [← h u hu.1 hu.2] at this
  --> this : 0 = F u - (u - s) / E u / E s - F s
  linear_combination -this

theorem T_sub_true_lo (hs : s ∈ Icc 0 (7 / 11)) (hu : u ∈ Icc 0 (7 / 11)) :
    T true u - T true s = (u - s) / (D true s * D true u) :=
  moebius_sub (hasDerivAt_T _) (D_pos _) (11 / 4) (-15 / 4) (fun _ a b => by linarith [D_true_lo a b]) hs hu

theorem T_sub_true_hi (hs : s ∈ Icc (7 / 11) 2) (hu : u ∈ Icc (7 / 11) 2) :
    T true u - T true s = (u - s) / (D true s * D true u) :=
  moebius_sub (hasDerivAt_T _) (D_pos _) (-3 / 4) (7 / 4) (fun _ a b => by linarith [D_true_hi a b]) hs hu

theorem T_sub_false_lo (hs : s ∈ Icc 0 (11 / 7)) (hu : u ∈ Icc 0 (11 / 7)) :
    T false u - T false s = (u - s) / (D false s * D false u) :=
  moebius_sub (hasDerivAt_T _) (D_pos _) (7 / 4) (-3 / 4) (fun _ a b => by linarith [D_false_lo a b]) hs hu

theorem T_sub_false_hi (hs : s ∈ Icc (11 / 7) 2) (hu : u ∈ Icc (11 / 7) 2) :
    T false u - T false s = (u - s) / (D false s * D false u) :=
  moebius_sub (hasDerivAt_T _) (D_pos _) (-15 / 4) (11 / 4) (fun _ a b => by linarith [D_false_hi a b]) hs hu

theorem T_true_hi (h0 : 7 / 11 ≤ s) (h1 : s ≤ 2) : T true s = 2 + (s - 1) / D true s := by
  have := T_sub_true_hi (s := 1) (by norm_num) ⟨h0, h1⟩
  --> this : T true s - T true 1 = (s - 1) / (D true 1 * D true s)
  norm_num [D_true (s := 1)] at this; /-> this : T true s - 2 = (s - 1) / D true s -/ linarith

theorem T_false_lo (h0 : 0 ≤ s) (h1 : s ≤ 11 / 7) : T false s = 2 + (s - 1) / D false s := by
  have := T_sub_false_lo (s := 1) (by norm_num) ⟨h0, h1⟩
  --> this : T false s - T false 1 = (s - 1) / (D false 1 * D false s)
  norm_num [D_false (s := 1)] at this; /-> this : T false s - 2 = (s - 1) / D false s -/ linarith

theorem T_true_lo (h0 : 0 ≤ s) (h1 : s ≤ 7 / 11) : T true s = (1 - s) / D true s := by
  have p := D_pos true s
  --> p : 0 < D true s
  have := T_sub_true_lo (s := 7 / 11) (by norm_num) ⟨h0, h1⟩
  --> this : T true s - T true (7 / 11) = (s - 7 / 11) / (D true (7 / 11) * D true s)
  norm_num [T_true_hi (s := 7 / 11), D_true (s := 7 / 11)] at this
  --> this : T true s - 1 = (s - 7 / 11) / (4 / 11 * D true s)
  field_simp at this ⊢; /-> this : (T true s - 1) * 4 * D true s = s * 11 - 7  ⊢ T true s * D true s = 1 - s -/ linarith [D_true_lo h0 h1]

theorem T_false_hi (h0 : 11 / 7 ≤ s) (h1 : s ≤ 2) : T false s = 4 - (s - 1) / D false s := by
  have p := D_pos false s
  --> p : 0 < D false s
  have := T_sub_false_hi (s := 11 / 7) (by norm_num) ⟨h0, h1⟩
  --> this : T false s - T false (11 / 7) = (s - 11 / 7) / (D false (11 / 7) * D false s)
  norm_num [T_false_lo (s := 11 / 7), D_false (s := 11 / 7)] at this
  --> this : T false s - 3 = (s - 11 / 7) / (4 / 7 * D false s)
  field_simp at this ⊢; /-> this : (T false s - 3) * 4 * D false s = s * 7 - 11  ⊢ T false s * D false s = 4 * D false s - (s - 1) -/ linarith [D_false_hi h0 h1]

theorem T_add_two (b : Bool) (s : ℝ) : T b (s + 2) = T b s + 2 := by
  have := integral_per (dT_per b) (a := s) rfl
  --> this : ∫ (x : ℝ) in s..s + 2, dT b x = ∫ (x : ℝ) in 0..2, dT b x
  simp only [(der_T b).integral] at this
  --> this : T b (s + 2) - T b s = T b 2 - T b 0
  cases b <;> norm_num [T_false_hi (s := 2), T_false_lo (s := 0), T_true_hi (s := 2), T_true_lo (s := 0),
    D_true, D_false] at this <;> linarith

theorem T_add (b : Bool) (s : ℝ) (k : ℤ) : T b (s + 2 * k) = T b s + 2 * k := lift_add (T_add_two b) s k

theorem step_vec (b : Bool) (s : ℝ) : step b (vec s) = D b s • vec (T b s) := by
  induction s using two_ind with
  --> ⊢ step b (vec (s + 2)) = D b (s + 2) • vec (T b (s + 2)) ↔ step b (vec s) = D b s • vec (T b s)
  | per s => rw [vec_add_two, ← neg_one_smul ℝ, step_smul]; /-> ⊢ -1 • step b (vec s) = D b (s + 2) • vec (T b (s + 2)) ↔ step b (vec s) = D b s • vec (T b s) -/ simp [T_add_two, vec_add_two, D_per b s]
  | base s h0 h2 =>
    --> h0 : 0 ≤ s;  h2 : s < 2
    have k0 := eq_smul_vec (step_ne_zero b (vec_ne_zero s))
    --> k0 : 0 ≤ (step b (vec s)).1 → step b (vec s) = l1 (step b (vec s)) • vec ((step b (vec s)).2 / l1 (step b (vec s)))
    have k1 := eq_smul_vec_left (step_ne_zero b (vec_ne_zero s))
    --> k1 : (step b (vec s)).1 ≤ 0 → step b (vec s) = l1 (step b (vec s)) • vec (2 - (step b (vec s)).2 / l1 (step b (vec s)))
    rw [← D, show (step b (vec s)).2 = 1 - s by rw [vec_eq h0 h2.le, step],
      show (step b (vec s)).1 = coef b * (1 - s) - (1 - |1 - s|) by rw [vec_eq h0 h2.le, step]] at k0 k1
    --> k0 : 0 ≤ coef b * (1 - s) - (1 - |1 - s|) → step b (vec s) = D b s • vec ((1 - s) / D b s)
    --> k1 : coef b * (1 - s) - (1 - |1 - s|) ≤ 0 → step b (vec s) = D b s • vec (2 - (1 - s) / D b s)
    cases b <;> simp only [coef_true, coef_false] at k0 k1
    --> k0 : 0 ≤ -3 / 4 * (1 - s) - (1 - |1 - s|) → step false (vec s) = D false s • vec ((1 - s) / D false s)
    --> k1 : -3 / 4 * (1 - s) - (1 - |1 - s|) ≤ 0 → step false (vec s) = D false s • vec (2 - (1 - s) / D false s)
    --> ⊢ step false (vec s) = D false s • vec (T false s)
    · rcases le_total s (11 / 7) with e | e
      --> e : s ≤ 11 / 7
      · rw [k1 (by grind), T_false_lo h0 e]; /-> ⊢ D false s • vec (2 - (1 - s) / D false s) = D false s • vec (2 + (s - 1) / D false s) -/ ring_nf
      --> e : 11 / 7 ≤ s
      · rw [k0 (by grind), T_false_hi e h2.le, ← neg_neg (vec _), ← vec_add_two, ← vec_add_two]; /-> ⊢ D false s • vec ((1 - s) / D false s + 2 + 2) = D false s • vec (4 - (s - 1) / D false s) -/ ring_nf
    --> k0 : 0 ≤ 7 / 4 * (1 - s) - (1 - |1 - s|) → step true (vec s) = D true s • vec ((1 - s) / D true s)
    --> k1 : 7 / 4 * (1 - s) - (1 - |1 - s|) ≤ 0 → step true (vec s) = D true s • vec (2 - (1 - s) / D true s)
    --> ⊢ step true (vec s) = D true s • vec (T true s)
    · rcases le_total s (7 / 11) with e | e
      --> e : s ≤ 7 / 11
      · rw [k0 (by grind), T_true_lo h0 e]
      --> e : 7 / 11 ≤ s
      · rw [k1 (by grind), T_true_hi e h2.le]; /-> ⊢ D true s • vec (2 - (1 - s) / D true s) = D true s • vec (2 + (s - 1) / D true s) -/ ring_nf

/-! ### Words -/

@[simp] theorem Tw_nil (s : ℝ) : Tw [] s = s := rfl
@[simp] theorem Tw_cons (b : Bool) (m : List Bool) (s : ℝ) : Tw (b :: m) s = T b (Tw m s) := rfl
@[simp] theorem Dw_nil (s : ℝ) : Dw [] s = 1 := l1_vec s
@[simp] theorem dTw_nil (s : ℝ) : dTw [] s = 1 := by simp [dTw]

theorem Tw_append (m m' : List Bool) (s : ℝ) : Tw (m ++ m') s = Tw m (Tw m' s) := List.foldr_append

theorem act_vec (m : List Bool) (s : ℝ) : act m (vec s) = Dw m s • vec (Tw m s) := by
  induction m with
  --> ⊢ act [] (vec s) = Dw [] s • vec (Tw [] s)
  | nil => simp
  | cons b m ih =>
    --> b : Bool;  ih : act m (vec s) = Dw m s • vec (Tw m s)
    --> ⊢ act (b :: m) (vec s) = Dw (b :: m) s • vec (Tw (b :: m) s)
    rw [Dw, act_cons, ih, step_smul, step_vec, smul_smul, l1_smul, abs_of_pos (mul_pos (Dw_pos _ _) (D_pos _ _))]
    --> ⊢ (Dw m s * D b (Tw m s)) • vec (T b (Tw m s)) = (Dw m s * D b (Tw m s) * l1 (vec (T b (Tw m s)))) • vec (Tw (b :: m) s)
    simp

theorem Dw_append (m m' : List Bool) (s : ℝ) : Dw (m ++ m') s = Dw m (Tw m' s) * Dw m' s := by
  rw [Dw, act_append, act_vec m', act_smul, l1_smul, abs_of_pos (Dw_pos _ _), mul_comm]; /-> ⊢ l1 (act m (vec (Tw m' s))) * Dw m' s = Dw m (Tw m' s) * Dw m' s -/ rfl

theorem dTw_append (m m' : List Bool) (s : ℝ) : dTw (m ++ m') s = dTw m (Tw m' s) * dTw m' s := by
  simp only [dTw, Dw_append]; /-> ⊢ 1 / (Dw m (Tw m' s) * Dw m' s) ^ 2 = 1 / Dw m (Tw m' s) ^ 2 * (1 / Dw m' s ^ 2) -/ ring

theorem Dw_cons (b : Bool) (m : List Bool) (s : ℝ) : Dw (b :: m) s = D b (Tw m s) * Dw m s := Dw_append [b] m s
theorem dTw_cons (b : Bool) (m : List Bool) (s : ℝ) : dTw (b :: m) s = dT b (Tw m s) * dTw m s := dTw_append [b] m s

theorem hasDerivAt_Tw (m : List Bool) (s : ℝ) : HasDerivAt (Tw m) (dTw m s) s := by
  induction m with
  --> ⊢ HasDerivAt (Tw []) (dTw [] s) s
  | nil => rw [dTw_nil]; /-> ⊢ HasDerivAt (Tw []) 1 s -/ exact hasDerivAt_id s
  --> b : Bool;  ih : HasDerivAt (Tw m) (dTw m s) s  ⊢ HasDerivAt (Tw (b :: m)) (dTw (b :: m) s) s
  | cons b m ih => rw [dTw_cons]; /-> ⊢ HasDerivAt (Tw (b :: m)) (dT b (Tw m s) * dTw m s) s -/ exact (hasDerivAt_T b _).comp s ih

@[fun_prop] theorem continuous_Tw (m : List Bool) : Continuous (Tw m) :=
  continuous_iff_continuousAt.2 fun s => (hasDerivAt_Tw m s).continuousAt

@[fun_prop] theorem continuous_dTw (m : List Bool) : Continuous (dTw m) := by
  induction m with
  --> ⊢ Continuous (dTw [])
  | nil => rw [funext dTw_nil]; /-> ⊢ Continuous fun x => 1 -/ fun_prop
  --> b : Bool;  ih : Continuous (dTw m)  ⊢ Continuous (dTw (b :: m))
  | cons b m ih => rw [funext (dTw_cons b m)]; /-> ⊢ Continuous fun x => dT b (Tw m x) * dTw m x -/ fun_prop

theorem der_Tw (m : List Bool) : Der (Tw m) (dTw m) :=
  .of_hasDerivAt (hasDerivAt_Tw m) (bdd_of_periodic (dTw_per m) (continuous_dTw m))

theorem Tw_mono (m : List Bool) : StrictMono (Tw m) := strictMono_of_hasDerivAt_pos (hasDerivAt_Tw m) (dTw_pos m)

theorem Tw_add_two (m : List Bool) (s : ℝ) : Tw m (s + 2) = Tw m s + 2 := by induction m <;> simp [*, T_add_two]

theorem Tw_add (m : List Bool) (s : ℝ) (k : ℤ) : Tw m (s + 2 * k) = Tw m s + 2 * k := lift_add (Tw_add_two m) s k

theorem act_reverse (m : List Bool) (v : V) : act m.reverse (act m v).swap = v.swap := by
  induction m with
  --> ⊢ act [].reverse (Prod.swap (act [] v)) = Prod.swap v
  | nil => rfl
  --> b : Bool;  ih : act m.reverse (Prod.swap (act m v)) = Prod.swap v
  --> ⊢ act (b :: m).reverse (Prod.swap (act (b :: m) v)) = Prod.swap v
  | cons b m ih => simpa [act_append, step, Prod.swap] using ih

theorem Dw_flip (m : List Bool) (s : ℝ) : Dw m.reverse (1 - Tw m s) * Dw m s = 1 := by
  have := congrArg l1 (act_reverse m (vec s))
  --> this : l1 (act m.reverse (Prod.swap (act m (vec s)))) = l1 (Prod.swap (vec s))
  rwa [act_vec, Prod.smul_swap, ← vec_one_sub, act_smul, l1_smul, abs_of_pos (Dw_pos _ _), l1_swap, l1_vec,
    mul_comm] at this

theorem dTw_flip (m : List Bool) (s : ℝ) : dTw m.reverse (1 - Tw m s) * dTw m s = 1 := by
  rw [dTw, dTw, div_mul_div_comm, ← mul_pow, Dw_flip]; /-> ⊢ 1 * 1 / 1 ^ 2 = 1 -/ norm_num

theorem D_flip (b : Bool) (s : ℝ) : D b (1 - T b s) * D b s = 1 := Dw_flip [b] s
theorem dT_flip (b : Bool) (s : ℝ) : dT b (1 - T b s) * dT b s = 1 := dTw_flip [b] s

theorem T_flip (b : Bool) (s : ℝ) : T b (1 - T b s) = 1 - s := by
  have := ((der_T b).flip.comp (der_T b) (T_mono b).injective).integral 1 s
  --> this : ∫ (x : ℝ) in 1..s, -dT b (1 - T b x) * dT b x = T b (1 - T b s) - T b (1 - T b 1)
  have e := T_add_two b (1 - 2)
  --> e : T b (1 - 2 + 2) = T b (1 - 2) + 2
  simp [dT_flip] at this e
  --> this : 1 - s = T b (1 - T b s) - T b (1 - 2);  e : T b (1 - 2) = 0
  linarith

theorem Tw_flip (m : List Bool) (s : ℝ) : Tw m.reverse (1 - Tw m s) = 1 - s := by
  induction m <;> simp [*, Tw_append, T_flip]

/-- Exact for all points; `wedge_vec` turns the wedges into differences. -/
theorem wedge_Tw (m : List Bool) (s u : ℝ) :
    wedge (vec (Tw m s)) (vec (Tw m u)) = wedge (vec s) (vec u) / (Dw m s * Dw m u) := by
  rw [← wedge_act m (vec s), act_vec, act_vec, wedge_smul, mul_div_cancel_left₀ _ (mul_pos (Dw_pos _ _) (Dw_pos _ _)).ne']

/-- The Moebius form, when neither the points nor their images are separated by an integer. -/
theorem Tw_sub (m : List Bool) (j k : ℤ) (hs : s ∈ Icc (j : ℝ) (j + 1)) (hu : u ∈ Icc (j : ℝ) (j + 1))
    (ks : Tw m s ∈ Icc (k : ℝ) (k + 1)) (ku : Tw m u ∈ Icc (k : ℝ) (k + 1)) :
    Tw m u - Tw m s = (u - s) / (Dw m s * Dw m u) := by rw [← wedge_vec k ks ku, wedge_Tw, wedge_vec j hs hu]

/-! ### `Y` -/

@[simp] theorem Y_nil (s : ℝ) : Y [] s = 1 - s := rfl
@[simp] theorem Y_cons (b : Bool) (m : List Bool) (s : ℝ) : Y (b :: m) s = T b (Y m s) := rfl
@[simp] theorem dY_nil (s : ℝ) : dY [] s = 1 := dTw_nil _
theorem dY_cons (b : Bool) (m : List Bool) (s : ℝ) : dY (b :: m) s = dT b (Y m s) * dY m s := dTw_cons _ _ _
theorem Y_append (m m' : List Bool) (s : ℝ) : Y (m ++ m') s = Tw m (Y m' s) := Tw_append _ _ _
theorem dY_append (m m' : List Bool) (s : ℝ) : dY (m ++ m') s = dTw m (Y m' s) * dY m' s := dTw_append _ _ _
theorem dY_pos (m : List Bool) (s : ℝ) : 0 < dY m s := dTw_pos _ _
theorem dY_per (m : List Bool) : Periodic (dY m) 2 := (dTw_per m).const_sub 1
theorem der_Y (m : List Bool) : Der (Y m) fun s => -dY m s := (der_Tw m).flip
theorem hasDerivAt_Y (m : List Bool) (s : ℝ) : HasDerivAt (Y m) (-dY m s) s := (hasDerivAt_Tw m _).comp_const_sub 1 s
@[fun_prop] theorem continuous_Y (m : List Bool) : Continuous (Y m) := (der_Y m).cont
@[fun_prop] theorem continuous_dY (m : List Bool) : Continuous (dY m) := by unfold dY; /-> ⊢ Continuous fun s => dTw m (1 - s) -/ fun_prop
theorem Y_anti (m : List Bool) : StrictAnti (Y m) := fun _ _ h => Tw_mono m (by linarith)
@[simp] theorem Y_reverse (m : List Bool) (s : ℝ) : Y m.reverse (Y m s) = s := by simp [Y, Tw_flip]
theorem dY_reverse (m : List Bool) (s : ℝ) : dY m.reverse (Y m s) * dY m s = 1 := dTw_flip _ _

theorem Y_add (m : List Bool) (s : ℝ) (k : ℤ) : Y m (s + 2 * k) = Y m s - 2 * k := by
  rw [eq_sub_iff_add_eq, Y, ← Tw_add, Y]; /-> ⊢ Tw m (1 - (s + 2 * ↑k) + 2 * ↑k) = Tw m (1 - s) -/ ring_nf

theorem Y_add_two (m : List Bool) (s : ℝ) : Y m (s + 2) = Y m s - 2 := by simpa using Y_add m s 1

/-! ### Positions of vectors -/

theorem dir_vec (s : ℝ) : Dir (vec s) s := ⟨1, by simp⟩

theorem dir_up (hv : v ≠ 0) (h : 0 ≤ v.2) : Dir v (1 - v.1 / l1 v) := ⟨_, (l1_pos hv).ne', eq_smul_vec_up hv h⟩

theorem dir_right (hv : v ≠ 0) (h : 0 ≤ v.1) : Dir v (v.2 / l1 v) := ⟨_, (l1_pos hv).ne', eq_smul_vec hv h⟩

theorem dir_left (hv : v ≠ 0) (h : v.1 ≤ 0) : Dir v (2 - v.2 / l1 v) := ⟨_, (l1_pos hv).ne', eq_smul_vec_left hv h⟩

theorem Dir.ne_zero (h : Dir v s) : v ≠ 0 := have ⟨_, c, e⟩ := h; e ▸ smul_ne_zero c (vec_ne_zero s)

theorem Dir.smul (h : Dir v s) {c : ℝ} (hc : c ≠ 0) : Dir (c • v) s :=
  have ⟨_, k, e⟩ := h; ⟨_, mul_ne_zero hc k, by rw [e, smul_smul]⟩

theorem Dir.neg (h : Dir v s) : Dir (-v) s := by simpa using h.smul (c := -1) (by simp)

theorem Dir.add (h : Dir v s) (k : ℤ) : Dir v (s + 2 * k) :=
  have ⟨_, c, e⟩ := h; have n : (-1 : ℝ) ^ k ≠ 0 := zpow_ne_zero _ (by simp)
  ⟨_, div_ne_zero c n, by rw [vec_add, smul_smul, div_mul_cancel₀ _ n, e]⟩

theorem Dir.congr (h : Dir v s) (e : red s = red u) : Dir v u := have ⟨k, e⟩ := red_eq_red.1 e; e ▸ h.add k

theorem Dir.swap (h : Dir v s) : Dir v.swap (1 - s) := have ⟨_, c, e⟩ := h; ⟨_, c, by rw [e, vec_one_sub]; /-> ⊢ Prod.swap (w✝ • vec s) = w✝ • Prod.swap (vec s) -/ rfl⟩

theorem Dir.l1_act (h : Dir v s) (m : List Bool) : l1 (act m v) = Dw m s * l1 v := by
  obtain ⟨c, -, rfl⟩ := h
  --> c : ℝ  ⊢ l1 (act m (c • vec s)) = Dw m s * l1 (c • vec s)
  simp [act_smul, l1_smul, Dw, mul_comm]

theorem Dir.act (h : Dir v s) (m : List Bool) : Dir (act m v) (Tw m s) :=
  have ⟨_, c, e⟩ := h; ⟨_, mul_ne_zero c (Dw_pos m s).ne', by rw [e, act_smul, act_vec, smul_smul]⟩

theorem Dir.abs_wedge (h : Dir v s) (k : Dir w u) : |wedge v w| = |wedge (vec s) (vec u)| * (l1 v * l1 w) := by
  obtain ⟨c, -, rfl⟩ := h; obtain ⟨d, -, rfl⟩ := k
  --> c d : ℝ
  --> ⊢ |wedge (c • vec s) (d • vec u)| = |wedge (vec s) (vec u)| * (l1 (c • vec s) * l1 (d • vec u))
  simp [wedge_smul, l1_smul, mul_comm]

theorem exists_turn (s u : ℝ) : ∃ k : ℤ, |u + 2 * k - s| ≤ 1 :=
  ⟨turn (s - u + 1), by grind [red_nonneg (s - u + 1), red_lt (s - u + 1), red]⟩

/-- A vector with a small wedge has a nearby position. -/
theorem Dir.near (h : Dir v s) (k : Dir w u) : ∃ j : ℤ, |u + 2 * j - s| * (l1 v * l1 w) ≤ 2 * |wedge v w| := by
  obtain ⟨j, e⟩ := exists_turn s u
  --> j : ℤ;  e : |u + 2 * ↑j - s| ≤ 1
  refine ⟨j, ?_⟩
  --> ⊢ |u + 2 * ↑j - s| * (l1 v * l1 w) ≤ 2 * |wedge v w|
  rw [h.abs_wedge (k.add j), ← mul_assoc 2]
  --> ⊢ |u + 2 * ↑j - s| * (l1 v * l1 w) ≤ 2 * |wedge (vec s) (vec (u + 2 * ↑j))| * (l1 v * l1 w)
  exact mul_le_mul_of_nonneg_right (by nlinarith [(abs_wedge_vec e).1, abs_nonneg (u + 2 * j - s)])
    (mul_nonneg (l1_nonneg v) (l1_nonneg w))

theorem Dir.unique (h : Dir v s) (k : Dir v u) : red s = red u := by
  obtain ⟨j, e⟩ := k.near h
  --> j : ℤ;  e : |s + 2 * ↑j - u| * (l1 v * l1 v) ≤ 2 * |wedge v v|
  rw [wedge, mul_comm v.1, sub_self, abs_zero, mul_zero] at e
  --> e : |s + 2 * ↑j - u| * (l1 v * l1 v) ≤ 0
  have p := l1_pos h.ne_zero
  --> p : 0 < l1 v
  exact red_eq_red.2 ⟨j, by linarith [abs_nonpos_iff.1 (nonpos_of_mul_nonpos_left e (mul_pos p p))]⟩

theorem exists_dir (hv : v ≠ 0) : ∃ s, Dir v s :=
  (le_total 0 v.1).elim (⟨_, dir_right hv ·⟩) (⟨_, dir_left hv ·⟩)

end
end Geo
end

section -- Geo.Phi
/-! Formulas, derivatives and Taylor expansions of `phi`. -/

namespace Geo
noncomputable section
open Lyap Set Function

variable {s A B C : ℝ} {j : ℕ}

theorem abs_le_of_deriv_pow {f f' : ℝ → ℝ} {a : ℝ} {n : ℕ} (d : ∀ x, HasDerivAt f (f' x) x) (h0 : f a = 0)
    (h : ∀ x, |f' x| ≤ (n + 1) * C * |x - a| ^ n) : |f s| ≤ C * |s - a| ^ (n + 1) := by
  have k (t : ℝ) := (d _).comp t ((hasDerivAt_mul_const (s - a)).add_const a)
  --> k : ∀ (t : ℝ), HasDerivAt (f ∘ fun x => x * (s - a) + a) (f' (t * (s - a) + a) * (s - a)) t
  simpa using image_norm_le_of_norm_deriv_right_le_deriv_boundary (a := 0) (b := 1)
    (fun t _ => (k t).continuousAt.continuousWithinAt) (fun t _ => (k t).hasDerivWithinAt) (by simp [h0])
    (fun t => (hasDerivAt_pow (n + 1) t).mul_const (C * |s - a| ^ (n + 1))) (fun t ht => by
      --> t : ℝ;  ht : t ∈ Ico 0 1
      --> ⊢ ‖f' (t * (s - a) + a) * (s - a)‖ ≤ ↑(n + 1) * t ^ (n + 1 - 1) * (C * |s - a| ^ (n + 1))
      grw [Real.norm_eq_abs, abs_mul, h]
      --> ⊢ (↑n + 1) * C * |t * (s - a) + a - a| ^ n * |s - a| ≤ ↑(n + 1) * t ^ (n + 1 - 1) * (C * |s - a| ^ (n + 1))
      simp only [add_sub_cancel_right, abs_mul, abs_of_nonneg ht.1, Nat.add_sub_cancel]
      --> ⊢ (↑n + 1) * C * (t * |s - a|) ^ n * |s - a| ≤ ↑(n + 1) * t ^ n * (C * |s - a| ^ (n + 1))
      push_cast; apply le_of_eq; ring) (x := 1) (by simp)

theorem taylor_coef {c : ℕ → ℝ → ℝ} (d : ∀ k x, HasDerivAt (c k) ((k + 1) * c (k + 1) x) x) (k n : ℕ)
    (h : ∀ x, |c (k + n) x| ≤ C) (a s : ℝ) :
    |c k s - ∑ i ∈ Finset.range n, (k + i).choose k * c (k + i) a * (s - a) ^ i| ≤
      (k + n).choose k * C * |s - a| ^ n := by
  induction n generalizing k s with
  --> h : ∀ (x : ℝ), |c (k + 0) x| ≤ C
  --> ⊢ |c k s - ∑ i ∈ Finset.range 0, …| ≤ ↑((k + 0).choose k) * C * |s - a| ^ 0
  | zero => simpa using h s
  | succ n ih =>
    --> ih : ∀ (k : ℕ), (∀ (x : ℝ), |c (k + n) x| ≤ C) → ∀ (s : ℝ), |c k s - ∑ i ∈ Finset.range n, ↑((k + i).choose k) * c (k + i) a * (s - a) ^ i| ≤ ↑((k + n).choose k) * C * |s - a| ^ n
    --> h : ∀ (x : ℝ), |c (k + (n + 1)) x| ≤ C
    --> ⊢ |c k s - ∑ i ∈ Finset.range (n + 1), …| ≤ ↑((k + (n + 1)).choose k) * C * |s - a| ^ (n + 1)
    have e (i : ℕ) : k + 1 + i = k + (i + 1) := by omega
    have ch (i : ℕ) : ((k + (i + 1)).choose (k + 1) * (k + 1) : ℝ) = (k + (i + 1)).choose k * (i + 1) := by
      norm_cast; /-> ⊢ (k + (i + 1)).choose (k + 1) * (k + 1) = (k + (i + 1)).choose k * (i + 1) -/ simp [Nat.choose_succ_right_eq]
    simp only [Finset.sum_range_succ', pow_zero]
    --> ⊢ |c k s - (∑ k_1 ∈ Finset.range n, ↑((k + (k_1 + 1)).choose k) * c (k + (k_1 + 1)) a * (s - a) ^ (k_1 + 1) + ↑((k + 0).choose k) * c (k + 0) a * 1)| ≤ …
    refine abs_le_of_deriv_pow (fun x => (d k x).fun_sub ((HasDerivAt.fun_sum fun i _ =>
      (((hasDerivAt_id' x).sub_const a).fun_pow (i + 1)).const_mul _).add_const _)) (by simp) fun x => ?_
    --> x : ℝ
    --> ⊢ |(↑k + 1) * c (k + 1) x - ∑ i ∈ Finset.range n, ↑((k + (i + 1)).choose k) * c (k + (i + 1)) a * (↑(i + 1) * (x - a) ^ (i + 1 - 1) * 1)| ≤ (↑n + 1) * (↑((k + (n + 1)).choose k) * C) * |x - a| ^ n
    have := mul_le_mul_of_nonneg_left (ih (k + 1) (e n ▸ h) x) (abs_nonneg (k + 1 : ℝ))
    --> this : |↑k + 1| * |c (k + 1) x - ∑ i ∈ Finset.range n, ↑((k + 1 + i).choose (k + 1)) * c (k + 1 + i) a * (x - a) ^ i| ≤ |↑k + 1| * (↑((k + 1 + n).choose (k + 1)) * C * |x - a| ^ n)
    rw [← abs_mul, abs_of_nonneg (a := (k + 1 : ℝ)) (by positivity), mul_sub, Finset.mul_sum] at this
    --> this : |(↑k + 1) * c (k + 1) x - ∑ i ∈ Finset.range n, (↑k + 1) * (… * (x - a) ^ i)| ≤ (↑k + 1) * …
    simp only [e] at this
    --> this : |(↑k + 1) * c (k + 1) x - ∑ x_1 ∈ Finset.range n, (↑k + 1) * (↑((k + (x_1 + 1)).choose (k + 1)) * c (k + (x_1 + 1)) a * (x - a) ^ x_1)| ≤ (↑k + 1) * (↑((k + (n + 1)).choose (k + 1)) * C * |x - a| ^ n)
    refine le_of_eq_of_le ?_ (this.trans_eq (by linear_combination C * |x - a| ^ n * ch n))
    --> ⊢ … = |(↑k + 1) * c (k + 1) x - ∑ x_1 ∈ Finset.range n, (↑k + 1) * (↑((k + (x_1 + 1)).choose (k + 1)) * c (k + (x_1 + 1)) a * (x - a) ^ x_1)|
    congr 3 with i
    --> i : ℕ  ⊢ … = (↑k + 1) * (↑((k + (i + 1)).choose (k + 1)) * c (k + (i + 1)) a * (x - a) ^ i)
    push_cast; /-> ⊢ … * ((↑i + 1) * (x - a) ^ i * 1) = … -/ linear_combination -(c (k + (i + 1)) a * (x - a) ^ i * ch i)

theorem rePow_eq (z : ℂ) : ∀ k, rePow z.re (Complex.normSq z) k = (z ^ k).re
  | 0 | 1 => by simp [rePow]
  | k + 2 => by rw [rePow, rePow_eq, rePow_eq]; simp [pow_succ, Complex.normSq]; /-> ⊢ 2 * z.re * ((z ^ k).re * z.re - (z ^ k).im * z.im) - (z.re * z.re + z.im * z.im) * (z ^ k).re = ((z ^ k).re * z.re - (z ^ k).im * z.im) * z.re - ((z ^ k).re * z.im + (z ^ k).im * z.re) * z.im -/ ring

theorem logCoef_spec (hA : 0 < A) (h : A * C - B ^ 2 = 1) (k : ℕ) (s : ℝ) :
    HasDerivAt (logCoef A B C k) ((k + 1) * logCoef A B C (k + 1) s) s ∧
      |logCoef A B C (k + 1) s| ≤ A ^ (k + 1) / (k + 1) := by
  have n (s : ℝ) : (B - A * s + .I : ℂ) ≠ 0 := fun e => by simpa using congrArg Complex.im e
  have q (s : ℝ) : Complex.normSq (B - A * s + .I) = A * (A * s ^ 2 - 2 * B * s + C) := by
    simp [Complex.normSq]; /-> ⊢ (B - A * s) * (B - A * s) + 1 = A * (A * s ^ 2 - 2 * B * s + C) -/ linarith
  have e (k : ℕ) (s : ℝ) : logCoef A B C (k + 1) s = -((A / (B - A * s + .I) : ℂ) ^ (k + 1)).re / (k + 1) := by
    simp [← rePow_eq, logCoef, Complex.div_re, q, mul_div_mul_left, hA.ne']
  rw [e, mul_div_cancel₀ _ (by positivity)]
  --> ⊢ HasDerivAt (logCoef A B C k) (-((↑A / (↑B - ↑A * ↑s + Complex.I)) ^ (k + 1)).re) s ∧ |-((↑A / (↑B - ↑A * ↑s + Complex.I)) ^ (k + 1)).re / (↑k + 1)| ≤ A ^ (k + 1) / (↑k + 1)
  constructor
  --> ⊢ HasDerivAt (logCoef A B C k) (-((↑A / (↑B - ↑A * ↑s + Complex.I)) ^ (k + 1)).re) s
  · cases k with
    | zero =>
      --> ⊢ HasDerivAt (logCoef A B C 0) (-((↑A / (↑B - ↑A * ↑s + Complex.I)) ^ (0 + 1)).re) s
      refine ((((((hasDerivAt_pow 2 s).const_mul A).fun_sub (hasDerivAt_const_mul (2 * B))).add_const C).log
        (right_ne_zero_of_mul (q s ▸ (map_ne_zero _).2 (n s)))).div_const 2).congr_deriv ?_
      --> ⊢ (A * (↑2 * s ^ (2 - 1)) - 2 * B) / (A * s ^ 2 - 2 * B * s + C) / 2 = -…
      simp [Complex.div_re, q, mul_div_mul_left, hA.ne']; /-> ⊢ (A * (2 * s) - 2 * B) / (A * s ^ 2 - 2 * B * s + C) / 2 = -((B - A * s) / (A * s ^ 2 - 2 * B * s + C)) -/ ring
    | succ k =>
      --> ⊢ HasDerivAt (logCoef A B C (k + 1)) (-((↑A / (↑B - ↑A * ↑s + Complex.I)) ^ (k + 1 + 1)).re) s
      have d : HasDerivAt (fun s : ℂ => (A / (B - A * s + .I)) ^ (k + 1))
          ((k + 1 : ℝ) * (A / (B - A * s + .I)) ^ (k + 1 + 1)) s :=
        (((hasDerivAt_const _ (A : ℂ)).fun_div (((hasDerivAt_const_mul (A : ℂ)).const_sub (B : ℂ)).add_const .I)
          (n s)).fun_pow (k + 1)).congr_deriv (by generalize (B - A * s + .I : ℂ) = z; push_cast; /-> z : ℂ  ⊢ (↑k + 1) * (↑A / z) ^ k * ((0 * z - ↑A * -↑A) / z ^ 2) = (↑k + 1) * (↑A / z) ^ (k + 1 + 1) -/ ring)
      rw [funext (e k)]
      --> ⊢ HasDerivAt (fun x => -((↑A / (↑B - ↑A * ↑x + Complex.I)) ^ (k + 1)).re / (↑k + 1)) … s
      exact (d.real_of_complex.neg.div_const _).congr_deriv (by rw [Complex.re_ofReal_mul]; /-> ⊢ -((↑k + 1) * …) / (↑k + 1) = -((↑A / (↑B - ↑A * ↑s + Complex.I)) ^ (k + 1 + 1)).re -/ field_simp)
  --> ⊢ |-((↑A / (↑B - ↑A * ↑s + Complex.I)) ^ (k + 1)).re / (↑k + 1)| ≤ A ^ (k + 1) / (↑k + 1)
  · have : 1 ≤ ‖(B - A * s + .I : ℂ)‖ := le_trans (by simp) (Complex.im_le_norm _)
    grw [abs_div, abs_neg, Complex.abs_re_le_norm, norm_pow, norm_div, ← this, abs_of_pos (by positivity)]
    --> ⊢ (‖↑A‖ / 1) ^ (k + 1) / (↑k + 1) ≤ A ^ (k + 1) / (↑k + 1)
    simp [abs_of_pos hA]

theorem phiCoef_spec (j k : ℕ) (s : ℝ) : HasDerivAt (phiCoef j k) ((k + 1) * phiCoef j (k + 1) s) s ∧
    |phiCoef j (k + 1) s| ≤ ((8.5625 ^ (k + 1) + 1.5625 ^ (k + 1)) / 2 + 2 ^ (k + 1)) / (k + 1) := by
  have l (A B C M : ℝ) (h : 0 < A ∧ A * C - B ^ 2 = 1 ∧ A ≤ M) := (logCoef_spec h.1 h.2.1 k s).imp_right fun e =>
    abs_le.1 (e.trans (c := M ^ (k + 1) / (k + 1)) (by have := h.1; /-> A B C M : ℝ;  h : 0 < A ∧ A * C - B ^ 2 = 1 ∧ A ≤ M;  e : |logCoef A B C (k + 1) s| ≤ A ^ (k + 1) / (↑k + 1);  this : 0 < A  ⊢ A ^ (k + 1) / (↑k + 1) ≤ M ^ (k + 1) / (↑k + 1) -/ grw [h.2.2]))
  --> l : ∀ (A B C M : ℝ), 0 < A ∧ A * C - B ^ 2 = 1 ∧ A ≤ M → HasDerivAt (logCoef A B C k) ((↑k + 1) * logCoef A B C (k + 1) s) s ∧ -(M ^ (k + 1) / (↑k + 1)) ≤ logCoef A B C (k + 1) s ∧ logCoef A B C (k + 1) s ≤ M ^ (k + 1) / (↑k + 1)
  unfold phiCoef
  split_ifs
  --> h✝ : j = 0
  --> ⊢ HasDerivAt (fun s => (logCoef 8.5625 5.8125 4.0625 k s + logCoef 1.0625 0.8125 1.5625 k s) / 2 - logCoef 2 1 1 k s) ((↑k + 1) * ((logCoef 8.5625 5.8125 4.0625 (k + 1) s + logCoef 1.0625 0.8125 1.5625 (k + 1) s) / 2 - logCoef 2 1 1 (k + 1) s)) s ∧ |(logCoef 8.5625 5.8125 4.0625 (k + 1) s + logCoef 1.0625 0.8125 1.5625 (k + 1) s) / 2 - logCoef 2 1 1 (k + 1) s| ≤ …
  · have a := l 8.5625 5.8125 4.0625 8.5625 (by norm_num)
    --> a : HasDerivAt (logCoef 8.5625 5.8125 4.0625 k) ((↑k + 1) * logCoef 8.5625 5.8125 4.0625 (k + 1) s) s ∧ -(8.5625 ^ (k + 1) / (↑k + 1)) ≤ logCoef 8.5625 5.8125 4.0625 (k + 1) s ∧ logCoef 8.5625 5.8125 4.0625 (k + 1) s ≤ 8.5625 ^ (k + 1) / (↑k + 1)
    have b := l 1.0625 0.8125 1.5625 1.5625 (by norm_num)
    --> b : HasDerivAt (logCoef 1.0625 0.8125 1.5625 k) ((↑k + 1) * logCoef 1.0625 0.8125 1.5625 (k + 1) s) s ∧ -(1.5625 ^ (k + 1) / (↑k + 1)) ≤ logCoef 1.0625 0.8125 1.5625 (k + 1) s ∧ logCoef 1.0625 0.8125 1.5625 (k + 1) s ≤ 1.5625 ^ (k + 1) / (↑k + 1)
    have c := l 2 1 1 2 (by norm_num)
    --> c : HasDerivAt (logCoef 2 1 1 k) ((↑k + 1) * logCoef 2 1 1 (k + 1) s) s ∧ -(2 ^ (k + 1) / (↑k + 1)) ≤ logCoef 2 1 1 (k + 1) s ∧ logCoef 2 1 1 (k + 1) s ≤ 2 ^ (k + 1) / (↑k + 1)
    exact ⟨(((a.1.add b.1).div_const 2).sub c.1).congr_deriv (by ring), abs_le.2
      ⟨by linear_combination (a.2.1 + b.2.1) / 2 + c.2.2, by linear_combination (a.2.2 + b.2.2) / 2 + c.2.1⟩⟩
  --> h✝ : ¬j = 0
  --> ⊢ HasDerivAt (fun s => (logCoef 1.5625 0.8125 1.0625 k s + logCoef 4.0625 5.8125 8.5625 k s) / 2 - logCoef 2 3 5 k s) ((↑k + 1) * ((logCoef 1.5625 0.8125 1.0625 (k + 1) s + logCoef 4.0625 5.8125 8.5625 (k + 1) s) / 2 - logCoef 2 3 5 (k + 1) s)) s ∧ |(logCoef 1.5625 0.8125 1.0625 (k + 1) s + logCoef 4.0625 5.8125 8.5625 (k + 1) s) / 2 - logCoef 2 3 5 (k + 1) s| ≤ …
  · have a := l 1.5625 0.8125 1.0625 1.5625 (by norm_num)
    --> a : HasDerivAt (logCoef 1.5625 0.8125 1.0625 k) ((↑k + 1) * logCoef 1.5625 0.8125 1.0625 (k + 1) s) s ∧ -(1.5625 ^ (k + 1) / (↑k + 1)) ≤ logCoef 1.5625 0.8125 1.0625 (k + 1) s ∧ logCoef 1.5625 0.8125 1.0625 (k + 1) s ≤ 1.5625 ^ (k + 1) / (↑k + 1)
    have b := l 4.0625 5.8125 8.5625 8.5625 (by norm_num)
    --> b : HasDerivAt (logCoef 4.0625 5.8125 8.5625 k) ((↑k + 1) * logCoef 4.0625 5.8125 8.5625 (k + 1) s) s ∧ -(8.5625 ^ (k + 1) / (↑k + 1)) ≤ logCoef 4.0625 5.8125 8.5625 (k + 1) s ∧ logCoef 4.0625 5.8125 8.5625 (k + 1) s ≤ 8.5625 ^ (k + 1) / (↑k + 1)
    have c := l 2 3 5 2 (by norm_num)
    --> c : HasDerivAt (logCoef 2 3 5 k) ((↑k + 1) * logCoef 2 3 5 (k + 1) s) s ∧ -(2 ^ (k + 1) / (↑k + 1)) ≤ logCoef 2 3 5 (k + 1) s ∧ logCoef 2 3 5 (k + 1) s ≤ 2 ^ (k + 1) / (↑k + 1)
    exact ⟨(((a.1.add b.1).div_const 2).sub c.1).congr_deriv (by ring), abs_le.2
      ⟨by linear_combination (a.2.1 + b.2.1) / 2 + c.2.2, by linear_combination (a.2.2 + b.2.2) / 2 + c.2.1⟩⟩

theorem hasDerivAt_phiCoef (j k : ℕ) (s : ℝ) : HasDerivAt (phiCoef j k) ((k + 1) * phiCoef j (k + 1) s) s :=
  (phiCoef_spec j k s).1

/-- About 7.1, 21, 108, 677, 4611, 32853, 241060 for `k` = 1, …, 7. -/
def phiMax (k : ℕ) : ℝ := ((8.5625 ^ k + 1.5625 ^ k) / 2 + 2 ^ k) / k

theorem abs_phiCoef_le (j : ℕ) {k : ℕ} (hk : k ≠ 0) (s : ℝ) : |phiCoef j k s| ≤ phiMax k := by
  obtain ⟨k, rfl⟩ := Nat.exists_eq_succ_of_ne_zero hk
  --> hk : k.succ ≠ 0  ⊢ |phiCoef j k.succ s| ≤ phiMax k.succ
  simpa [phiMax] using (phiCoef_spec j k s).2

theorem phi_taylor (j k n : ℕ) (h : k + n ≠ 0) (a s : ℝ) :
    |phiCoef j k s - ∑ i ∈ Finset.range n, (k + i).choose k * phiCoef j (k + i) a * (s - a) ^ i| ≤
      (k + n).choose k * phiMax (k + n) * |s - a| ^ n :=
  taylor_coef (hasDerivAt_phiCoef j) k n (abs_phiCoef_le j h) a s

theorem drift_smul {t : ℝ} (ht : t ≠ 0) {v : V} (hv : v ≠ 0) : drift (t • v) = drift v := by
  simp only [drift, P, step_smul, log_nrm_smul ht hv, log_nrm_smul ht (step_ne_zero _ hv)]; /-> ⊢ (Real.log t + Real.log (nrm (step true v)) + (Real.log t + Real.log (nrm (step false v)))) / 2 - (Real.log t + Real.log (nrm v)) = (Real.log (nrm (step true v)) + Real.log (nrm (step false v))) / 2 - Real.log (nrm v) -/ ring

theorem phi_per : Periodic phi 2 := fun s => by
  --> ⊢ phi (s + 2) = phi s
  simpa [phi, vec_add_two] using drift_smul (t := -1) (by simp) (vec_ne_zero s)

theorem dphi_per : Periodic dphi 2 := fun s => by simp only [dphi, red_per s]
theorem ddphi_per : Periodic ddphi 2 := fun s => by simp only [ddphi, red_per s]

theorem phi_eq (hj : j < 2) (h0 : j ≤ s) (h1 : s ≤ j + 1) : phi s = phiCoef j 0 s := by
  simp (disch := positivity) only [phi, drift, P, nrm, Real.log_sqrt]
  --> ⊢ (Real.log ((step true (vec s)).1 ^ 2 + (step true (vec s)).2 ^ 2) / 2 + Real.log ((step false (vec s)).1 ^ 2 + (step false (vec s)).2 ^ 2) / 2) / 2 - Real.log ((vec s).1 ^ 2 + (vec s).2 ^ 2) / 2 = phiCoef j 0 s
  interval_cases j <;> norm_num at h0 h1
  --> hj : 0 < 2;  h0 : 0 ≤ s;  h1 : s ≤ 1  ⊢ … = phiCoef 0 0 s
  · norm_num [vec_lo h0 h1, step, phiCoef, logCoef]; /-> ⊢ (Real.log ((7 / 4 * (1 - s) - s) ^ 2 + (1 - s) ^ 2) / 2 + Real.log ((-(3 / 4 * (1 - s)) - s) ^ 2 + (1 - s) ^ 2) / 2) / 2 - Real.log ((1 - s) ^ 2 + s ^ 2) / 2 = (Real.log (137 / 16 * s ^ 2 - 93 / 8 * s + 65 / 16) / 2 + Real.log (17 / 16 * s ^ 2 - 13 / 8 * s + 25 / 16) / 2) / 2 - Real.log (2 * s ^ 2 - 2 * s + 1) / 2 -/ ring_nf
  --> hj : 1 < 2;  h0 : 1 ≤ s;  h1 : s ≤ 2  ⊢ … = phiCoef 1 0 s
  · norm_num [vec_hi h0 h1, step, phiCoef, logCoef]; /-> ⊢ (Real.log ((7 / 4 * (1 - s) - (2 - s)) ^ 2 + (1 - s) ^ 2) / 2 + Real.log ((-(3 / 4 * (1 - s)) - (2 - s)) ^ 2 + (1 - s) ^ 2) / 2) / 2 - Real.log ((1 - s) ^ 2 + (2 - s) ^ 2) / 2 = (Real.log (25 / 16 * s ^ 2 - 13 / 8 * s + 17 / 16) / 2 + Real.log (65 / 16 * s ^ 2 - 93 / 8 * s + 137 / 16) / 2) / 2 - Real.log (2 * s ^ 2 - 6 * s + 5) / 2 -/ ring_nf

theorem red_floor (hj : j < 2) (h0 : j ≤ s) (h1 : s < j + 1) : red s = s ∧ ⌊s⌋₊ = j :=
  have p := j.cast_nonneg.trans h0
  ⟨red_eq_self p (h1.trans_le (by norm_cast)), (Nat.floor_eq_iff p).2 ⟨h0, h1⟩⟩

theorem dphi_eq (hj : j < 2) (h0 : j ≤ s) (h1 : s ≤ j + 1) : dphi s = phiCoef j 1 s := by
  rcases h1.lt_or_eq with e | rfl
  --> e : s < ↑j + 1
  · simp only [dphi, red_floor hj h0 e]
  --> h0 : ↑j ≤ ↑j + 1;  h1 : ↑j + 1 ≤ ↑j + 1  ⊢ dphi (↑j + 1) = phiCoef j 1 (↑j + 1)
  · interval_cases j <;> norm_num [dphi, red, turn, phiCoef, logCoef, rePow]

theorem ddphi_eq (hj : j < 2) (h0 : j ≤ s) (h1 : s < j + 1) : ddphi s = 2 * phiCoef j 2 s := by
  simp only [ddphi, red_floor hj h0 h1]

theorem der_phiCoef (j k : ℕ) : Der (phiCoef j k) fun s => (k + 1) * phiCoef j (k + 1) s :=
  .of_hasDerivAt (hasDerivAt_phiCoef j k) ((Bdd.const _).mul ⟨(continuous_iff_continuousAt.2 fun s =>
    (hasDerivAt_phiCoef j _ s).continuousAt).measurable, _, abs_phiCoef_le j (by simp)⟩)

theorem unit_ok : Table.Ok ⟨2, Nat.cast, 0, 0, 0⟩ := ⟨by simp, by simp, by simp⟩

theorem der_phi : Der phi dphi :=
  unit_ok.der (c := 0) (by simp [phi_per _]) dphi_per fun j hj => ⟨_, _, der_phiCoef j 0,
    fun s h => phi_eq hj h.1 (by simpa using h.2), fun s h => by simpa using dphi_eq hj h.1 (by simpa using h.2.le)⟩

theorem der_dphi : Der dphi ddphi :=
  unit_ok.der (c := 0) (by simp [dphi_per _]) ddphi_per fun j hj => ⟨_, _, der_phiCoef j 1,
    fun s h => dphi_eq hj h.1 (by simpa using h.2), fun s h => by rw [ddphi_eq hj h.1 (by simpa using h.2)]; /-> ⊢ 2 * phiCoef j 2 s = (fun s => (↑1 + 1) * phiCoef j (1 + 1) s) s -/ norm_num⟩

@[fun_prop] theorem continuous_phi : Continuous phi := der_phi.cont
@[fun_prop] theorem continuous_dphi : Continuous dphi := der_dphi.cont

theorem abs_dphi_le (s : ℝ) : |dphi s| ≤ 7.1 := (abs_phiCoef_le _ one_ne_zero _).trans (by norm_num [phiMax])

theorem abs_ddphi_le (s : ℝ) : |ddphi s| ≤ 42 := by grw [ddphi, abs_mul, abs_phiCoef_le _ two_ne_zero]; /-> ⊢ |2| * phiMax 2 ≤ 42 -/ norm_num [phiMax]

theorem phi_lip (s u : ℝ) : |phi u - phi s| ≤ 7.1 * |u - s| := der_phi.lip_all abs_dphi_le s u
theorem dphi_lip (s u : ℝ) : |dphi u - dphi s| ≤ 42 * |u - s| := der_dphi.lip_all abs_ddphi_le s u

end
end Geo
end

section -- Geo.Table
/-! The interpolant and the residual of a table. -/

namespace Geo
noncomputable section
open Lyap Set Function intervalIntegral

@[fun_prop] theorem bdd_dY (m : List Bool) : Bdd (dY m) := bdd_of_periodic (dY_per m) (continuous_dY m)

namespace Table
variable (G : Table) (y : ℕ → ℝ) (b : Bool) (i : ℕ) (s : ℝ)

@[simp] theorem line_left : G.line y i (G.x i) = y i := by simp [line]

theorem der_line : Der (G.line y i) fun _ => G.slope y i :=
  ((Der.const _).add ((Der.id.sub_const _).const_mul _)).congr (fun _ => rfl) (by simp)

theorem g_add_two : G.g (s + 2) = G.g s + G.per := by simp [g, G.cell_per s, red_per s, turn_add_two]; /-> ⊢ G.line G.y (G.cell s) (red s) + G.per * (↑(turn s) + 1) = G.line G.y (G.cell s) (red s) + G.per * ↑(turn s) + G.per -/ ring
theorem g_add (k : ℤ) : G.g (s + 2 * k) = G.g s + G.per * k := lift_add G.g_add_two s k
theorem par_add_two : G.par b (s + 2) = G.par b s + G.per := by simp [par, phi_per s, T_add_two, g_add_two, add_assoc]
theorem dg_per : Periodic G.dg 2 := G.cell_per.comp _
theorem dpar_per : Periodic (G.dpar b) 2 := fun s => by simp only [dpar, dphi_per s, T_add_two, G.dg_per _, dT_per b s]
theorem R_per : Periodic G.R 2 := fun s => by simp only [R, par_add_two, g_add_two]; /-> ⊢ (G.par true s + G.per + (G.par false s + G.per)) / 2 - (G.g s + G.per) - G.om = (G.par true s + G.par false s) / 2 - G.g s - G.om -/ ring
theorem dR_per : Periodic G.dR 2 := fun s => by simp only [dR, G.dpar_per _ s, G.dg_per s]

variable {G i s} (ok : G.Ok)
include ok

theorem Ok.slope_mul (hi : i < G.n) : G.slope y i * G.h i = y (i + 1) - y i := div_mul_cancel₀ _ (ok.h_pos hi).ne'

theorem Ok.line_right (hi : i < G.n) : G.line y i (G.x (i + 1)) = y (i + 1) := by
  rw [line, ← h, ok.slope_mul y hi, add_sub_cancel]

theorem Ok.line_mem (hi : i < G.n) (hs : s ∈ Icc (G.x i) (G.x (i + 1))) : G.line y i s ∈ uIcc (y i) (y (i + 1)) := by
  rw [← ok.line_right y hi, mem_uIcc, line, line]
  --> ⊢ y i ≤ y i + G.slope y i * (s - G.x i) ∧ y i + G.slope y i * (s - G.x i) ≤ y i + G.slope y i * (G.x (i + 1) - G.x i) ∨ y i + G.slope y i * (G.x (i + 1) - G.x i) ≤ y i + G.slope y i * (s - G.x i) ∧ y i + G.slope y i * (s - G.x i) ≤ y i
  obtain ⟨h0, h1⟩ := hs
  --> h0 : G.x i ≤ s;  h1 : s ≤ G.x (i + 1)
  exact (le_total 0 (G.slope y i)).imp (fun e => by constructor <;> nlinarith) fun e => by constructor <;> nlinarith

theorem Ok.g_eq (hi : i < G.n) (hs : s ∈ Icc (G.x i) (G.x (i + 1))) : G.g s = G.line G.y i s :=
  ok.glue_eq (fun i _ => G.line_left G.y i) (fun _ => ok.line_right _) (add_sub_cancel _ _).symm hi hs

theorem Ok.dg_eq (hi : i < G.n) (hs : s ∈ Ico (G.x i) (G.x (i + 1))) : G.dg s = G.slope G.y i := by
  rw [dg, ok.cell_eq hi hs]

theorem Ok.g_shift (k : ℤ) (hi : i < G.n) (hs : s - 2 * k ∈ Icc (G.x i) (G.x (i + 1))) :
    G.g s = G.line G.y i (s - 2 * k) + G.per * k := by rw [← ok.g_eq hi hs, ← g_add, sub_add_cancel]

theorem Ok.dg_shift (k : ℤ) (hi : i < G.n) (hs : s - 2 * k ∈ Ico (G.x i) (G.x (i + 1))) :
    G.dg s = G.slope G.y i := by rw [← ok.dg_eq hi hs, ← per_add G.dg_per (s - 2 * k) k, sub_add_cancel]

theorem Ok.g_x (hi : i ≤ G.n) : G.g (G.x i) = G.y i := by
  cases i with
  --> hi : 0 ≤ G.n  ⊢ G.g (G.x 0) = G.y 0
  | zero => rw [ok.g_eq ok.n_pos ⟨le_rfl, (ok.lt _ ok.n_pos).le⟩, line_left]
  --> hi : i + 1 ≤ G.n  ⊢ G.g (G.x (i + 1)) = G.y (i + 1)
  | succ i => rw [ok.g_eq hi ⟨(ok.lt i hi).le, le_rfl⟩, ok.line_right _ hi]

theorem Ok.g_red_mem (s : ℝ) : G.g (red s) ∈ uIcc (G.y (G.cell s)) (G.y (G.cell s + 1)) :=
  have h := And.intro (ok.cell_le s) (ok.lt_cell s).le
  ok.g_eq (ok.cell_lt s) h ▸ ok.line_mem _ (ok.cell_lt s) h

theorem Ok.g_mem (per : G.per = 0) {I : Set ℝ} [c : I.OrdConnected] (h : ∀ i ≤ G.n, G.y i ∈ I) (s : ℝ) : G.g s ∈ I :=
  per_red (f := G.g) (by simp [g_add_two, per]) s ▸ c.uIcc_subset (h _ (ok.cell_lt s).le) (h _ (ok.cell_lt s)) (ok.g_red_mem s)

theorem Ok.der_g : Der G.g G.dg :=
  ok.der G.g_add_two G.dg_per fun i hi => ⟨_, _, G.der_line G.y i, fun _ => ok.g_eq hi, fun _ => ok.dg_eq hi⟩

theorem Ok.der_par : Der (G.par b) (G.dpar b) := (der_phi.const_mul _).add (ok.der_g.comp (der_T b) (T_mono b).injective)

theorem Ok.der_R : Der G.R G.dR := ((((ok.der_par _).add (ok.der_par _)).div_const 2).sub ok.der_g).sub_const _

theorem Ok.bdd_R : Bdd G.R := bdd_of_periodic G.R_per ok.der_R.cont

end Table
end
end Geo
end

section -- Geo.Identity
/-! `per * value = pair + X`. -/

namespace Geo
noncomputable section
open Lyap Set Function intervalIntegral

variable {f A a B b : ℝ → ℝ}

theorem per_Y (h : Periodic f 2) (m : List Bool) : Periodic (fun s => f (Y m s)) 2 := fun s => by
  --> ⊢ (fun s => f (Y m s)) (s + 2) = (fun s => f (Y m s)) s
  simp only [Y_add_two, h.sub_eq]

theorem integral_Tw_sub (f : ℝ → ℝ) (m : List Bool) (l r : ℝ) :
    ∫ s in l..r, f (Tw m s) * dTw m s = ∫ s in Tw m l..Tw m r, f s := by
  have k (l r) := (Aux.subst (hasDerivAt_Tw m) (continuous_dTw m) (dTw_pos m) f (measurableSet_Icc (a := l) (b := r))).2
  --> k : ∀ (l r : ℝ), ∫ (x : ℝ) in Tw m '' Icc l r, f x = ∫ (x : ℝ) in Icc l r, f (Tw m x) * dTw m x
  simp only [(continuous_Tw m).image_Icc_of_strictMono (Tw_mono m), MeasureTheory.integral_Icc_eq_integral_Ioc] at k
  --> k : ∀ (l r : ℝ), ∫ (x : ℝ) in Ioc (Tw m l) (Tw m r), f x = ∫ (x : ℝ) in Ioc l r, f (Tw m x) * dTw m x
  simp only [intervalIntegral, k]

theorem integral_Y_sub (f : ℝ → ℝ) (m : List Bool) (l r : ℝ) :
    ∫ s in l..r, f (Y m s) * dY m s = ∫ s in Y m r..Y m l, f s :=
  (integral_comp_sub_left (fun s => f (Tw m s) * dTw m s) 1).trans (integral_Tw_sub f m _ _)

theorem integral_Y (h : Periodic f 2) (m : List Bool) : ∫ s in 0..2, f (Y m s) * dY m s = ∫ s in 0..2, f s := by
  rw [integral_Y_sub, integral_per h (by linarith [zero_add (2 : ℝ) ▸ Y_add_two m 0])]

/-- Change of side. -/
theorem integral_swap (ha : Periodic a 2) (hb : Periodic b 2) (m : List Bool) :
    ∫ s in 0..2, a s * (b (Y m s) * dY m s) = ∫ s in 0..2, b s * a (Y m.reverse s) := by
  simpa [mul_assoc, mul_left_comm] using integral_Y (hb.mul (per_Y ha m.reverse)) m

theorem Der.integral_zero (h : Der A a) (hA : Periodic A 2) : ∫ s in 0..2, a s = 0 := by
  rw [h.integral, hA.eq, sub_self]

theorem Der.parts_Y (da : Der A a) (db : Der B b) (hA : Periodic A 2) (hB : Periodic B 2) (m : List Bool) :
    ∫ s in 0..2, A s * (b (Y m s) * dY m s) = ∫ s in 0..2, a s * B (Y m s) := by
  have := da.parts (db.comp (der_Y m) (Y_anti m).injective) 0 2
  --> this : (∫ (x : ℝ) in 0..2, a x * B (Y m x)) + ∫ (x : ℝ) in 0..2, A x * (b (Y m x) * -dY m x) = A 2 * B (Y m 2) - A 0 * B (Y m 0)
  simp only [mul_neg, integral_neg, hA.eq, (per_Y hB m).eq] at this
  --> this : … + -∫ (x : ℝ) in 0..2, A x * (b (Y m x) * dY m x) = A 0 * B (Y m 0) - A 0 * B (Y m 0)
  linarith

theorem Der.integral_mul_add (h : Der A a) (hA : Periodic A 2) (hf : Continuous f) (c : ℝ) :
    ∫ s in 0..2, a s * (f s + c) = ∫ s in 0..2, a s * f s := by
  simp [mul_add, integral_add (h.bdd.ii.mul_continuousOn hf.continuousOn) (h.bdd.ii.mul_const c), h.integral_zero hA]

theorem avg_succ_right (n : ℕ) (φ : List Bool → ℝ) :
    avg (n + 1) φ = avg n fun m => (φ (m ++ [true]) + φ (m ++ [false])) / 2 := by
  rw [add_comm, avg_append, avg_comm]; /-> ⊢ (avg n fun w => avg 1 fun u => φ (w ++ u)) = avg n fun m => (φ (m ++ [true]) + φ (m ++ [false])) / 2 -/ simp [avg_succ]

theorem avg_reverse (n : ℕ) (φ : List Bool → ℝ) : avg n (fun m => φ m.reverse) = avg n φ := by
  induction n generalizing φ with
  --> ⊢ (avg 0 fun m => φ m.reverse) = avg 0 φ
  | zero => simp
  --> ih : ∀ (φ : List Bool → ℝ), (avg n fun m => φ m.reverse) = avg n φ
  --> ⊢ (avg (n + 1) fun m => φ m.reverse) = avg (n + 1) φ
  | succ n ih => rw [avg_succ, avg_succ_right, eq_comm, ← ih]; /-> ⊢ (avg n fun m => (φ (m.reverse ++ [true]) + φ (m.reverse ++ [false])) / 2) = avg n fun w => (φ (true :: w).reverse + φ (false :: w).reverse) / 2 -/ simp

theorem avg_integral (n : ℕ) {F : List Bool → ℝ → ℝ} (h : ∀ m, Bdd (F m)) (l r : ℝ) :
    avg n (fun m => ∫ s in l..r, F m s) = ∫ s in l..r, avg n (F · s) := by
  simp only [avg, integral_div]
  --> ⊢ (∑ x, ∫ (s : ℝ) in l..r, F (List.ofFn x) s) / 2 ^ n = (∫ (x : ℝ) in l..r, ∑ x_1, F (List.ofFn x_1) x) / 2 ^ n
  rw [integral_finsetSum fun _ _ => (h _).ii]

/-! ### Mixing -/

theorem bdd_inv (m : List Bool) : Bdd fun s => (Dw m (1 - s))⁻¹ := by
  simpa [dY, dTw, (Dw_pos ..).le] using (der_Y m).bdd.neg.map Real.continuous_sqrt

theorem nrm_le_l1 (v : V) : nrm v ≤ l1 v := (nrm_eq_norm v).trans_le (Complex.norm_le_abs_re_add_abs_im _)

theorem ae_of_per {p : ℝ → Prop} (h : Periodic p 2) (k : ∀ᵐ s, s ∈ Ico 0 2 → p s) : ∀ᵐ s, p s :=
  (MeasureTheory.ae_all_iff.2 fun j : ℤ => (MeasureTheory.measurePreserving_sub_right _ (2 * j : ℝ)).quasiMeasurePreserving.ae k).mono
    fun s e => per_red h s ▸ e (turn s) ⟨red_nonneg s, red_lt s⟩

theorem le_of_ae (hf : Continuous f) {S : ℝ} (k : ∀ᵐ s, |f s| ≤ S) (s : ℝ) : |f s| ≤ S :=
  (MeasureTheory.Measure.dense_of_ae k).induction (fun _ h => h) (isClosed_le hf.abs continuous_const) s

variable {G G0 G1 : Table} {S L : ℝ}

theorem Der.lip_ae (h : Der A a) (hL : ∀ᵐ s, |a s| ≤ L) (s u : ℝ) : |A u - A s| ≤ L * |u - s| :=
  h.integral s u ▸ norm_integral_le_of_norm_le_const_ae (f := a) (hL.mono fun _ h _ => h)

theorem dir_act (m : List Bool) (s : ℝ) : Dir (act m (vec s)) (Tw m s) := (dir_vec s).act m

theorem Tw_near (m : List Bool) (s u : ℝ) : ∃ j : ℤ, |Tw m u + 2 * j - Tw m s| ≤ 2 * (Dw m s)⁻¹ * (Dw m u)⁻¹ :=
  ((dir_act m s).near (dir_act m u)).imp fun j h => by
    --> ⊢ |Tw m u + 2 * ↑j - Tw m s| ≤ 2 * (Dw m s)⁻¹ * (Dw m u)⁻¹
    have := nrm_nonneg (vec u); have := l1_nonneg (vec s)
    --> this✝ : 0 ≤ nrm (vec u);  this : 0 ≤ l1 (vec s)
    grw [wedge_act, abs_wedge_le, nrm_le_l1 (vec s), nrm_le_l1, l1_vec, l1_vec, ← Dw, ← Dw] at h
    --> h : |Tw m u + 2 * ↑j - Tw m s| * (Dw m s * Dw m u) ≤ 2 * (1 * 1)
    rw [le_mul_inv_iff₀ (Dw_pos ..), le_mul_inv_iff₀ (Dw_pos ..)]; /-> ⊢ |Tw m u + 2 * ↑j - Tw m s| * Dw m u * Dw m s ≤ 2 -/ linear_combination h

/-- Proved in Pair/Rate. -/
def Rate : Prop := ∀ n s, avg n (fun m => (Dw m s)⁻¹) ≤ 4 * 0.906 ^ n

theorem hasSum_rate (K : ℝ) : HasSum (fun n : ℕ => K * 0.906 ^ n) (K * (1 - 0.906)⁻¹) :=
  (hasSum_geometric_of_lt_one (by norm_num) (by norm_num)).mul_left K

theorem Der.mixing (r : Rate) (h : Der A a) (hA : Periodic A 2) :
    ∃ K, ∀ n s u, |avg n (fun m => A (Tw m u)) - avg n fun m => A (Tw m s)| ≤ K * 0.906 ^ n := by
  obtain ⟨⟨S, hS⟩, L, hL⟩ := And.intro (bdd_of_periodic hA h.cont).2 h.bound
  --> S : ℝ;  hS : ∀ (x : ℝ), |A x| ≤ S;  L : ℝ;  hL : ∀ (x : ℝ), |a x| ≤ L
  have S0 := (abs_nonneg _).trans (hS 0); have L0 := (abs_nonneg _).trans (hL 0)
  --> S0 : 0 ≤ S;  L0 : 0 ≤ L
  refine ⟨8 * (S + L), fun n s u => avg_sub .. ▸ (abs_avg_le_avg n (ψ := fun m => 2 * S * (Dw m s)⁻¹ + 2 * L * (Dw m u)⁻¹) fun m => ?_).trans ?_⟩
  --> n : ℕ;  s u : ℝ;  m : List Bool
  --> ⊢ |A (Tw m u) - A (Tw m s)| ≤ 2 * S * (Dw m s)⁻¹ + 2 * L * (Dw m u)⁻¹
  · obtain ⟨j, k⟩ := Tw_near m s u
    --> j : ℤ;  k : |Tw m u + 2 * ↑j - Tw m s| ≤ 2 * (Dw m s)⁻¹ * (Dw m u)⁻¹
    have x := (inv_pos.2 (Dw_pos m s)).le; have y := (inv_pos.2 (Dw_pos m u)).le
    --> x : 0 ≤ (Dw m s)⁻¹;  y : 0 ≤ (Dw m u)⁻¹
    generalize (Dw m s)⁻¹ = p, (Dw m u)⁻¹ = q at *
    --> p q : ℝ;  k : |Tw m u + 2 * ↑j - Tw m s| ≤ 2 * p * q;  x : 0 ≤ p;  y : 0 ≤ q
    --> ⊢ |A (Tw m u) - A (Tw m s)| ≤ 2 * S * p + 2 * L * q
    rcases le_total p 1 with c | c
    --> c : p ≤ 1
    · grw [← per_add hA _ j, h.lip_all hL, k]; /-> ⊢ L * (2 * p * q) ≤ 2 * S * p + 2 * L * q -/ linear_combination 2 * L * q * c + 2 * S * x
    --> c : 1 ≤ p
    · grw [abs_sub, hS, hS]; /-> ⊢ S + S ≤ 2 * S * p + 2 * L * q -/ linear_combination 2 * S * c + 2 * L * y
  --> n : ℕ;  s u : ℝ  ⊢ (avg n fun m => 2 * S * (Dw m s)⁻¹ + 2 * L * (Dw m u)⁻¹) ≤ 8 * (S + L) * 0.906 ^ n
  · rw [avg_add, avg_const_mul, avg_const_mul]; /-> ⊢ ((2 * S * avg n fun m => (Dw m s)⁻¹) + 2 * L * avg n fun m => (Dw m u)⁻¹) ≤ 8 * (S + L) * 0.906 ^ n -/ linear_combination 2 * S * r n s + 2 * L * r n u

theorem value_near {c e : ℝ} (hf : Periodic f 2) (k : Continuous f) (h : ∀ s, |phi s + (f (T true s) + f (T false s)) / 2 - f s - c| ≤ e) :
    |c - value| ≤ e := by
  choose! p hp using fun v => @exists_dir v
  --> p : V → ℝ;  hp : ∀ (v : V), v ≠ 0 → Dir v (p v)
  obtain ⟨C, hC⟩ := (bdd_of_periodic hf k).2
  --> C : ℝ;  hC : ∀ (x : ℝ), |f x| ≤ C
  let F (v) := Real.log (nrm v) + f (p v)
  have d (v) (z : v ≠ 0) : |P F v - F v - c| ≤ e := by
    have t (b) : f (T b (p v)) = f (p (step b v)) :=
      (per_red hf _).symm.trans (((hp v z).act [b]).unique (hp _ (step_ne_zero b z)) ▸ per_red hf _)
    obtain ⟨c, n, e⟩ := hp v z
    --> h : ∀ (s : ℝ), |phi s + (f (T true s) + f (T false s)) / 2 - f s - c✝| ≤ e✝;  n : c ≠ 0
    --> e : v = c • vec (p v)  ⊢ |P F v - F v - c✝| ≤ e✝
    refine le_of_eq_of_le (congrArg _ ?_) (h (p v))
    --> ⊢ P F v - F v - c✝ = phi (p v) + (f (T true (p v)) + f (T false (p v))) / 2 - f (p v) - c✝
    rw [phi, ← drift_smul n (vec_ne_zero _), ← e, t, t]; simp only [drift, P, F]; /-> ⊢ (Real.log (nrm (step true v)) + f (p (step true v)) + (Real.log (nrm (step false v)) + f (p (step false v)))) / 2 - (Real.log (nrm v) + f (p v)) - c✝ = (Real.log (nrm (step true v)) + Real.log (nrm (step false v))) / 2 - Real.log (nrm v) + (f (p (step true v)) + f (p (step false v))) / 2 - f (p v) - c✝ -/ ring
  simp only [abs_le] at d hC ⊢
  --> d : ∀ (v : V), v ≠ 0 → -e ≤ P F v - F v - c ∧ P F v - F v - c ≤ e;  hC : ∀ (x : ℝ), -C ≤ f x ∧ f x ≤ C
  --> ⊢ -e ≤ c - value ∧ c - value ≤ e
  constructor
  --> ⊢ -e ≤ c - value
  · linear_combination @value_le_of_supersolution F (c + e) C (fun v _ => by linear_combination (hC (p v)).1) fun v z => by linear_combination (d v z).2
  --> ⊢ c - value ≤ e
  · linear_combination @le_value_of_subsolution F (c - e) C (fun v _ => by linear_combination (hC (p v)).2) fun v z => by linear_combination (d v z).1

theorem Table.Ok.mixing (r : Rate) (ok : G.Ok) (src : G.src = 1) (per : G.per = 0) :
    ∃ K, ∀ n s, |avg n (fun m => G.R (Tw m s)) + G.om - value| ≤ K * 0.906 ^ n := by
  refine (ok.der_R.mixing r G.R_per).imp fun K h n s => value_near (f := fun s => G.g s + ∑ k ∈ Finset.range n, avg k fun m => G.R (Tw m s))
    (fun s => by simp only [G.g_add_two, per, add_zero, Tw_add_two, G.R_per _])
    (by have := ok.der_R.cont; have := ok.der_g.cont; unfold avg; fun_prop) fun u => le_of_eq_of_le (congrArg _ ?_) (h n s u)
  --> K : ℝ
  --> h : ∀ (n : ℕ) (s u : ℝ), |(avg n fun m => G.R (Tw m u)) - avg n fun m => G.R (Tw m s)| ≤ K * 0.906 ^ n
  --> n : ℕ;  s u : ℝ
  --> ⊢ phi u + ((G.g (T true u) + ∑ k ∈ Finset.range n, avg k fun m => G.R (Tw m (T true u))) + (G.g (T false u) + ∑ k ∈ Finset.range n, avg k fun m => G.R (Tw m (T false u)))) / 2 - (G.g u + ∑ k ∈ Finset.range n, avg k fun m => G.R (Tw m u)) - ((avg n fun m => G.R (Tw m s)) + G.om) = (avg n fun m => G.R (Tw m u)) - avg n fun m => G.R (Tw m s)
  have := Finset.sum_range_sub (fun k => avg k fun m => G.R (Tw m u)) n
  --> this : ∑ i ∈ Finset.range n, ((avg (i + 1) fun m => G.R (Tw m u)) - avg i fun m => G.R (Tw m u)) = (avg n fun m => G.R (Tw m u)) - avg 0 fun m => G.R (Tw m u)
  simp only [Finset.sum_sub_distrib, avg_succ_right, avg_div_const, avg_add, ← Finset.sum_div, Finset.sum_add_distrib, Tw_append, Tw_cons,
    Tw_nil, avg_zero, Table.R.eq_1 G u, Table.par, src] at this
  --> this : (((∑ x ∈ Finset.range n, avg x fun w => G.R (Tw w (T true u))) + ∑ x ∈ Finset.range n, avg x fun w => G.R (Tw w (T false u))) / 2 - ∑ x ∈ Finset.range n, avg x fun m => G.R (Tw m u)) = (avg n fun m => G.R (Tw m u)) - ((1 * phi u + G.g (T true u) + (1 * phi u + G.g (T false u))) / 2 - G.g u - G.om)
  linear_combination this

/-- Most of the circle has a short image. -/
theorem Der.pairing (da : Der A a) (db : Der B b) (hA : Periodic A 2) (hB : Periodic B 2) (sa : ∀ s, |A s| ≤ S) (sb : ∀ s, |B s| ≤ S)
    (la : ∀ᵐ s, |a s| ≤ L) (lb : ∀ᵐ s, |b s| ≤ L) (m : List Bool) :
    |∫ s in 0..2, a s * B (Y m s)| ≤ S * L * (8 * (Dw m (1 - 0))⁻¹ + 2 * ∫ s in 0..2, (Dw m (1 - s))⁻¹) := by
  have S0 := (abs_nonneg _).trans (sa 0); have L0 := (abs_nonneg _).trans la.exists.choose_spec
  --> S0 : 0 ≤ S;  L0 : 0 ≤ L
  have k {f g : ℝ → ℝ} (l : ∀ᵐ s, |f s| ≤ L) (h : ∀ s, |g s| ≤ S) (u v) : |∫ s in u..v, f s * g s| ≤ L * S * |v - u| :=
    norm_integral_le_of_norm_le_const_ae (E := ℝ) (l.mono fun s l _ => norm_mul_le_of_le l (h s))
  have p (u v) : |(∫ s in u..v, a s * B (Y m s)) - (A v * B (Y m v) - A u * B (Y m u))| ≤ L * S * |Y m u - Y m v| := by
    refine le_of_eq_of_le (congrArg _ ?_) (k lb (sa <| Y m.reverse ·) _ _)
    --> ⊢ … = ∫ (s : ℝ) in Y m v..Y m u, b s * A (Y m.reverse s)
    have := da.parts (db.comp (der_Y m) (Y_anti m).injective) u v
    --> this : (∫ (x : ℝ) in u..v, a x * B (Y m x)) + ∫ (x : ℝ) in u..v, A x * (b (Y m x) * -dY m x) = A v * B (Y m v) - A u * B (Y m u)
    simp only [mul_neg, integral_neg] at this
    --> this : … + -∫ (x : ℝ) in u..v, A x * (b (Y m x) * dY m x) = A v * B (Y m v) - A u * B (Y m u)
    simp only [← integral_Y_sub, Y_reverse, mul_comm _ (A _), mul_assoc]; /-> ⊢ … = ∫ (s : ℝ) in u..v, A s * (b (Y m s) * dY m s) -/ linarith only [this]
  let e := min 1 (2 * (Dw m (1 - 0))⁻¹)
  have pos (s) := inv_pos.2 (Dw_pos m (1 - s))
  --> pos : ∀ (s : ℝ), 0 < (Dw m (1 - s))⁻¹
  have ⟨e0, e1, e2⟩ : 0 < e ∧ e ≤ 1 ∧ e ≤ _ := ⟨lt_min one_pos (mul_pos two_pos (pos 0)), inf_le_left, inf_le_right⟩
  --> e0 : 0 < e;  e1 : e ≤ 1;  e2 : e ≤ 2 * (Dw m (1 - 0))⁻¹
  have onto (y) : ∃ s, Y m s = y := ⟨Y m.reverse y, by simpa only [m.reverse_reverse] using Y_reverse m.reverse y⟩
  obtain ⟨⟨u, hu⟩, v, hv⟩ := And.intro (onto (Y m 0 - e)) (onto (Y m 0 + e - 2))
  --> u : ℝ;  hu : Y m u = Y m 0 - e;  v : ℝ;  hv : Y m v = Y m 0 + e - 2
  have two := zero_add (2 : ℝ) ▸ Y_add_two m 0
  --> two : Y m 2 = Y m 0 - 2
  have ⟨u0, uv, v2⟩ : 0 ≤ u ∧ u ≤ v ∧ v ≤ 2 := by and_intros <;> apply (Y_anti m).le_iff_ge.1 <;> linarith only [hu, hv, two, e0, e1]
  have len : 1 * (v - u) ≤ ∫ s in 0..2, (Dw m (1 - s))⁻¹ := by
    refine (const_le_integral (bdd_inv m).ii uv fun s h => ?_).trans (integral_mono_interval u0 uv v2 (.of_forall (pos · |>.le)) (bdd_inv m).ii)
    --> s : ℝ;  h : s ∈ Ioo u v  ⊢ 1 ≤ (Dw m (1 - s))⁻¹
    obtain ⟨j, k⟩ := Tw_near m (1 - 0) (1 - s)
    --> j : ℤ;  k : |Tw m (1 - s) + 2 * ↑j - Tw m (1 - 0)| ≤ 2 * (Dw m (1 - 0))⁻¹ * (Dw m (1 - s))⁻¹
    have a := hu ▸ Y_anti m h.1; have b := hv ▸ Y_anti m h.2
    --> da : Der A a✝;  db : Der B b✝;  la : ∀ᵐ (s : ℝ), |a✝ s| ≤ L;  lb : ∀ᵐ (s : ℝ), |b✝ s| ≤ L
    --> p : ∀ (u v : ℝ), |(∫ (s : ℝ) in u..v, a✝ s * B (Y m s)) - (A v * B (Y m v) - A u * B (Y m u))| ≤ L * S * |Y m u - Y m v|
    --> a : Y m s < Y m 0 - e;  b : Y m 0 + e - 2 < Y m s
    rw [← show e = _ from (min_choice ..).resolve_left fun (h : e = 1) => by linarith only [a, b, h], abs_le, ← Y, ← Y] at k
    --> k : -(e * (Dw m (1 - s))⁻¹) ≤ Y m s + 2 * ↑j - Y m 0 ∧ Y m s + 2 * ↑j - Y m 0 ≤ e * (Dw m (1 - s))⁻¹
    refine le_of_mul_le_mul_left ?_ e0
    --> ⊢ e * 1 ≤ e * (Dw m (1 - s))⁻¹
    obtain c | c : (j : ℝ) ≤ 0 ∨ 1 ≤ (j : ℝ) := mod_cast le_or_gt j 0
    exacts [by linarith only [k.1, a, c], by linarith only [k.2, b, c]]
  have x := norm_mul_le_of_le (α := ℝ) (da.lip_ae la u v) (sb (Y m 0 - e))
  --> x : ‖(A v - A u) * B (Y m 0 - e)‖ ≤ L * |v - u| * S
  have y := norm_mul_le_of_le (α := ℝ) (db.lip_ae lb (Y m 0 - e) (Y m 0 + e)) (sa v)
  --> y : ‖(B (Y m 0 + e) - B (Y m 0 - e)) * A v‖ ≤ L * |Y m 0 + e - (Y m 0 - e)| * S
  have t := norm_add_le_of_le (E := ℝ) (norm_add_le_of_le (norm_add_le_of_le (p 0 u) (k la (sb <| Y m ·) u v)) (p v 2))
    ((norm_neg _).trans_le (norm_add_le_of_le x y))
  --> t : ‖((∫ (s : ℝ) in 0..u, a s * B (Y m s)) - (A u * B (Y m u) - A 0 * B (Y m 0)) + ∫ (s : ℝ) in u..v, a s * B (Y m s)) + ((∫ (s : ℝ) in v..2, a s * B (Y m s)) - (A 2 * B (Y m 2) - A v * B (Y m v))) + -((A v - A u) * B (Y m 0 - e) + (B (Y m 0 + e) - B (Y m 0 - e)) * A v)‖ ≤ L * S * |Y m 0 - Y m u| + L * S * |v - u| + L * S * |Y m v - Y m 2| + (L * |v - u| * S + L * |Y m 0 + e - (Y m 0 - e)| * S)
  have i := da.bdd.mul ((bdd_of_periodic hB db.cont).comp (continuous_Y m).measurable)
  --> i : Bdd fun x => a x * B (Y m x)
  rw [← integral_add_adjacent_intervals (b := v) i.ii i.ii, ← integral_add_adjacent_intervals (b := u) i.ii i.ii]
  --> ⊢ |((∫ (x : ℝ) in 0..u, a x * B (Y m x)) + ∫ (x : ℝ) in u..v, a x * B (Y m x)) + ∫ (x : ℝ) in v..2, a x * B (Y m x)| ≤ …
  simp only [hu, hv, two, hB.sub_eq, hA.eq, sub_sub_cancel, sub_sub_sub_cancel_right, add_sub_cancel_left, add_sub_sub_cancel,
    abs_of_pos e0, abs_of_pos (add_pos e0 e0), abs_of_nonneg (sub_nonneg.2 uv)] at t
  --> t : ‖(… - (A u * B (Y m 0 - e) - A 0 * B (Y m 0)) + ∫ (s : ℝ) in u..v, a s * B (Y m s)) + (… - (A 0 * B (Y m 0) - A v * B (Y m 0 + e))) + …‖ ≤ L * S * e + L * S * (v - u) + L * S * e + (L * (v - u) * S + L * (e + e) * S)
  exact le_of_eq_of_le (congrArg abs (by ring)) (t.trans (by linear_combination S * L * (4 * e2 + 2 * len)))

/-! ### The identity -/

theorem Setup.sum_level (h : Setup G0 G1) (N : ℕ) : ∑ n ∈ Finset.range N, level G0 G1 n =
    avg N (fun m => ∫ s in 0..2, G1.dg s * (G0.R (Y m s) + G0.om)) - pair G0 G1 := by
  induction N with
  --> ⊢ ∑ n ∈ Finset.range 0, level G0 G1 n = (avg 0 …) - pair G0 G1
  | zero => simp [pair, mul_comm]
  | succ n ih =>
    --> n : ℕ
    --> ih : ∑ n ∈ Finset.range n, level G0 G1 n = (avg n fun m => ∫ (s : ℝ) in 0..2, G1.dg s * (G0.R (Y m s) + G0.om)) - pair G0 G1
    --> ⊢ ∑ n ∈ Finset.range (n + 1), level G0 G1 n = (avg (n + 1) …) - pair G0 G1
    rw [Finset.sum_range_succ, ih, avg_succ_right, sub_add_eq_add_sub, level, ← avg_add]
    --> ⊢ (avg n fun w => (∫ (s : ℝ) in 0..2, G1.dg s * (G0.R (Y w s) + G0.om)) + ∫ (s : ℝ) in 0..2, G1.dR s * G0.R (Y w s)) - pair G0 G1 = (avg n fun m => ((∫ (s : ℝ) in 0..2, G1.dg s * (G0.R (Y (m ++ [true]) s) + G0.om)) + ∫ (s : ℝ) in 0..2, G1.dg s * (G0.R (Y (m ++ [false]) s) + G0.om)) / 2) - pair G0 G1
    congr 2 with m
    --> m : List Bool
    --> ⊢ (∫ (s : ℝ) in 0..2, G1.dg s * (G0.R (Y m s) + G0.om)) + ∫ (s : ℝ) in 0..2, G1.dR s * G0.R (Y m s) = …
    have c := h.ok0.der_R.cont
    --> c : Continuous G0.R
    have i {f} (hf : Bdd f) : IntervalIntegrable (fun s => f s * (G0.R (Y m s) + G0.om)) MeasureTheory.volume 0 2 :=
      hf.ii.mul_continuousOn (by fun_prop)
    have k (b) : ∫ s in 0..2, G1.dg s * (G0.R (Y (m ++ [b]) s) + G0.om) =
        ∫ s in 0..2, G1.dpar b s * (G0.R (Y m s) + G0.om) := by
      rw [← integral_per (fun s => by simp only [G1.dg_per s, per_Y G0.R_per _ s]) (Tw_add_two [b] 0), ← integral_Tw_sub]
      --> ⊢ ∫ (s : ℝ) in 0..0 + 2, G1.dg (Tw [b] s) * (G0.R (Y (m ++ [b]) (Tw [b] s)) + G0.om) * dTw [b] s = …
      simp [Table.dpar, h.src1, Y, Tw_append, T_flip, dTw_cons, mul_right_comm]
    have j (b) := (h.ok1.der_par b).bdd
    --> j : ∀ (b : Bool), Bdd (G1.dpar b)
    rw [k, k, ← h.ok1.der_R.integral_mul_add G1.R_per (by fun_prop) G0.om, ← integral_add (i (j _)) (i (j _)),
      ← integral_add (i h.ok1.der_g.bdd) (i h.ok1.der_R.bdd), ← integral_div]
    --> ⊢ ∫ (x : ℝ) in 0..2, G1.dg x * (G0.R (Y m x) + G0.om) + G1.dR x * (G0.R (Y m x) + G0.om) = ∫ (x : ℝ) in 0..2, (G1.dpar true x * (G0.R (Y m x) + G0.om) + G1.dpar false x * (G0.R (Y m x) + G0.om)) / 2
    congr 1 with s
    --> s : ℝ
    --> ⊢ G1.dg s * (G0.R (Y m s) + G0.om) + G1.dR s * (G0.R (Y m s) + G0.om) = (G1.dpar true s * (G0.R (Y m s) + G0.om) + G1.dpar false s * (G0.R (Y m s) + G0.om)) / 2
    rw [Table.dR]; /-> ⊢ G1.dg s * (G0.R (Y m s) + G0.om) + ((G1.dpar true s + G1.dpar false s) / 2 - G1.dg s) * (G0.R (Y m s) + G0.om) = … -/ ring

theorem Setup.identity (h : Setup G0 G1) (r : Rate) (s0 : ∀ s, |G0.R s| ≤ S) (s1 : ∀ s, |G1.R s| ≤ S)
    (l0 : ∀ᵐ s, |G0.dR s| ≤ L) (l1 : ∀ᵐ s, |G1.dR s| ≤ L) (N : ℕ) :
    |G1.per * value - pair G0 G1 - ∑ n ∈ Finset.range N, level G0 G1 n| ≤ 511 * 0.906 ^ N * (S * L) := by
  have p := mul_nonneg ((abs_nonneg _).trans (s0 0)) ((abs_nonneg _).trans l0.exists.choose_spec)
  --> p : 0 ≤ S * L
  have k (n) : |level G0 G1 n| ≤ 48 * (S * L) * 0.906 ^ n := by
    refine (abs_avg_le_avg n (h.ok1.der_R.pairing h.ok0.der_R G1.R_per G0.R_per s1 s0 l1 l0)).trans ?_
    --> ⊢ (avg n fun w => S * L * (8 * (Dw w (1 - 0))⁻¹ + 2 * ∫ (s : ℝ) in 0..2, (Dw w (1 - s))⁻¹)) ≤ 48 * (S * L) * 0.906 ^ n
    simp only [avg_const_mul, avg_add, avg_integral n bdd_inv]
    --> ⊢ S * L * ((8 * avg n fun w => (Dw w (1 - 0))⁻¹) + 2 * ∫ (s : ℝ) in 0..2, avg n fun x => (Dw x (1 - s))⁻¹) ≤ 48 * (S * L) * 0.906 ^ n
    linear_combination S * L * (8 * r n (1 - 0) + 2 * le_of_abs_le (abs_integral_le_const zero_le_two fun s _ =>
      (abs_of_nonneg (le_avg n fun m => (inv_pos.2 (Dw_pos ..)).le)).trans_le (r n (1 - s))))
  have t : HasSum (level G0 G1) (G1.per * value - pair G0 G1) := by
    rw [((hasSum_rate _).summable.of_norm_bounded (f := level G0 G1) k).hasSum_iff_tendsto_nat, ← tendsto_sub_nhds_zero_iff]
    --> ⊢ Filter.Tendsto (fun x => ∑ i ∈ Finset.range x, level G0 G1 i - (G1.per * value - pair G0 G1)) Filter.atTop (nhds 0)
    have d := h.ok1.der_g
    --> d : Der G1.g G1.dg
    have b (m c) : Bdd fun s => G0.R (Y m s) + c := (h.ok0.bdd_R.comp (continuous_Y m).measurable).add (.const c)
    obtain ⟨⟨K, hK⟩, C, hC⟩ := And.intro (h.ok0.mixing r h.src0 h.per0) d.bound
    --> K : ℝ;  hK : ∀ (n : ℕ) (s : ℝ), |(avg n fun m => G0.R (Tw m s)) + G0.om - value| ≤ K * 0.906 ^ n
    --> C : ℝ;  hC : ∀ (x : ℝ), |G1.dg x| ≤ C
    have mix (n) : |avg n fun m => ∫ s in 0..2, G1.dg s * (G0.R (Y m s) + (G0.om - value))| ≤ C * K * (2 - 0) * 0.906 ^ n := by
      rw [avg_integral n fun m => d.bdd.mul (b m _), mul_right_comm, mul_assoc C]
      --> ⊢ |∫ (s : ℝ) in 0..2, avg n fun x => G1.dg s * (G0.R (Y x s) + (G0.om - value))| ≤ C * (K * 0.906 ^ n) * (2 - 0)
      refine abs_integral_le_const zero_le_two fun s _ => ?_
      --> s : ℝ;  x✝ : s ∈ Ioo 0 2
      --> ⊢ |avg n fun x => G1.dg s * (G0.R (Y x s) + (G0.om - value))| ≤ C * (K * 0.906 ^ n)
      rw [avg_const_mul, avg_add, avg_const, ← add_sub_assoc]
      --> ⊢ |G1.dg s * ((avg n fun x => G0.R (Y x s)) + G0.om - value)| ≤ C * (K * 0.906 ^ n)
      exact norm_mul_le_of_le (α := ℝ) (hC s) (hK n _)
    refine squeeze_zero_norm (fun n => le_of_eq_of_le (congrArg abs ?_) (mix n)) (hasSum_rate _).summable.tendsto_atTop_zero
    --> n : ℕ
    --> ⊢ ∑ i ∈ Finset.range n, level G0 G1 i - (G1.per * value - pair G0 G1) = avg n fun m => ∫ (s : ℝ) in 0..2, G1.dg s * (G0.R (Y m s) + (G0.om - value))
    simp only [h.sum_level, ← add_sub_assoc, mul_sub, integral_sub (d.bdd.mul (b _ _)).ii (d.bdd.ii.mul_const _), avg_sub,
      avg_const, integral_mul_const, d.integral, zero_add (2 : ℝ) ▸ G1.g_add_two 0]
    --> ⊢ (avg n fun m => ∫ (s : ℝ) in 0..2, G1.dg s * (G0.R (Y m s) + G0.om)) - pair G0 G1 - (G1.per * value - pair G0 G1) = (avg n fun m => ∫ (s : ℝ) in 0..2, G1.dg s * (G0.R (Y m s) + G0.om)) - (G1.g 0 + G1.per - G1.g 0) * value
    ring
  refine (((hasSum_nat_add_iff' N).2 t).norm_le_of_bounded (hasSum_rate (48 * (S * L) * 0.906 ^ N)) fun n => (k _).trans_eq (by ring)).trans ?_
  --> ⊢ 48 * (S * L) * 0.906 ^ N * (1 - 0.906)⁻¹ ≤ 511 * 0.906 ^ N * (S * L)
  linarith only [mul_nonneg p (pow_nonneg (a := 0.906) (by norm_num) N)]

end
end Geo
end

section -- Geo.Select
/-! The smooth selector of docs/trial.md: `level` is the sum of the two sides' masses and a corner term. -/

namespace Geo
noncomputable section
open Lyap Set Function intervalIntegral

/-- The residual `a` and the length scale `p` at a point, with their derivatives. -/
structure Jet where
  (a da p dp : ℝ)

section
variable (u v : Jet) (d c : ℝ)

def chi : ℝ := v.p / (v.p + d * u.p)

def amp : ℝ := u.da * u.p + c * u.a * u.dp

def energy : ℝ := (u.a ^ 2 + amp u c ^ 2) / u.p

def dens : ℝ := d * (v.a * amp u (chi u v d) + u.a * amp v (1 - chi u v d)) / (v.p + d * u.p)

/-- The density `f`, for own jet `u`, partner's jet `v`, and derivative `d`. -/
def share : ℝ := dens u v d * energy u (chi u v d) / (energy u (chi u v d) + energy v (1 - chi u v d))

def reach : ℝ := d * √(u.p * v.p) / (v.p + d * u.p) / 2

variable {u v d} (hu : 0 < u.p) (hv : 0 < v.p) (hd : 0 < d)
include hu

theorem energy_nonneg : 0 ≤ energy u c := by unfold energy; /-> ⊢ 0 ≤ (u.a ^ 2 + amp u c ^ 2) / u.p -/ positivity

theorem energy_le (h0 : 0 ≤ c) (h1 : c ≤ 1) : energy u c ≤ (1 - c) * energy u 0 + c * energy u 1 := by
  simp only [energy, amp, ← mul_div_assoc, ← add_div]
  --> ⊢ (u.a ^ 2 + (u.da * u.p + c * u.a * u.dp) ^ 2) / u.p ≤ ((1 - c) * (u.a ^ 2 + (u.da * u.p + 0 * u.a * u.dp) ^ 2) + c * (u.a ^ 2 + (u.da * u.p + 1 * u.a * u.dp) ^ 2)) / u.p
  gcongr ?_ / _
  --> ⊢ u.a ^ 2 + (u.da * u.p + c * u.a * u.dp) ^ 2 ≤ … + …
  linear_combination c * (u.a * u.dp) ^ 2 * h1

include hv hd

theorem chi_mem : chi u v d ∈ Icc 0 1 :=
  ⟨by unfold chi; positivity, div_le_one_of_le₀ (le_add_of_nonneg_right (by positivity)) (by positivity)⟩

theorem chi_swap : chi v u d⁻¹ = 1 - chi u v d := by unfold chi; /-> ⊢ u.p / (u.p + d⁻¹ * v.p) = 1 - v.p / (v.p + d * u.p) -/ field

theorem reach_nonneg : 0 ≤ reach u v d := by unfold reach; /-> ⊢ 0 ≤ d * √(u.p * v.p) / (v.p + d * u.p) / 2 -/ positivity

theorem reach_le : reach u v d ≤ √d / 4 := by
  refine le_of_sq_le_sq ?_ (by positivity)
  --> ⊢ reach u v d ^ 2 ≤ (√d / 4) ^ 2
  simp (disch := positivity) only [reach, div_pow, mul_pow, Real.sq_sqrt]
  --> ⊢ d ^ 2 * (u.p * v.p) / (v.p + d * u.p) ^ 2 / 2 ^ 2 ≤ d / 4 ^ 2
  field_simp
  --> ⊢ d * u.p * v.p * 4 ^ 2 ≤ (v.p + d * u.p) ^ 2 * 2 ^ 2
  linarith [sq_nonneg (v.p - d * u.p)]

theorem abs_dens_le : |dens u v d| ≤ (energy u (chi u v d) + energy v (1 - chi u v d)) * reach u v d := by
  unfold dens energy reach
  --> ⊢ |d * (v.a * amp u (chi u v d) + u.a * amp v (1 - chi u v d)) / (v.p + d * u.p)| ≤ ((u.a ^ 2 + amp u (chi u v d) ^ 2) / u.p + (v.a ^ 2 + amp v (1 - chi u v d) ^ 2) / v.p) * (d * √(u.p * v.p) / (v.p + d * u.p) / 2)
  generalize amp u _ = A, amp v _ = B
  --> A B : ℝ
  --> ⊢ |d * (v.a * A + u.a * B) / (v.p + d * u.p)| ≤ ((u.a ^ 2 + A ^ 2) / u.p + (v.a ^ 2 + B ^ 2) / v.p) * …
  refine abs_le_of_sq_le_sq ?_ (by positivity)
  --> ⊢ (d * (v.a * A + u.a * B) / (v.p + d * u.p)) ^ 2 ≤ (… * …) ^ 2
  simp (disch := positivity) only [div_pow, mul_pow, Real.sq_sqrt]
  --> ⊢ d ^ 2 * (v.a * A + u.a * B) ^ 2 / (v.p + d * u.p) ^ 2 ≤ … ^ 2 * (d ^ 2 * (u.p * v.p) / (v.p + d * u.p) ^ 2 / 2 ^ 2)
  field_simp
  --> ⊢ (v.a * A + u.a * B) ^ 2 * v.p * u.p * 2 ^ 2 ≤ (v.p * (u.a ^ 2 + A ^ 2) + u.p * (v.a ^ 2 + B ^ 2)) ^ 2
  linear_combination sq_nonneg ((u.a ^ 2 + A ^ 2) * v.p - (v.a ^ 2 + B ^ 2) * u.p) + 4 * u.p * v.p * sq_nonneg (u.a * v.a - A * B)

theorem abs_share_le : |share u v d| ≤ energy u (chi u v d) * reach u v d := by
  have a := energy_nonneg (chi u v d) hu; have b := energy_nonneg (1 - chi u v d) hv; have := reach_nonneg hu hv hd
  --> a : 0 ≤ energy u (chi u v d);  b : 0 ≤ energy v (1 - chi u v d);  this : 0 ≤ reach u v d
  rw [share, abs_div, abs_mul, abs_of_nonneg a, abs_of_nonneg (add_nonneg a b)]
  --> ⊢ |dens u v d| * energy u (chi u v d) / (energy u (chi u v d) + energy v (1 - chi u v d)) ≤ energy u (chi u v d) * reach u v d
  exact div_le_of_le_mul₀ (by positivity) (by positivity) (by linear_combination energy u (chi u v d) * abs_dens_le hu hv hd)

theorem abs_share_le_sqrt : |share u v d| ≤ energy u (chi u v d) * (√d / 4) :=
  (abs_share_le hu hv hd).trans (mul_le_mul_of_nonneg_left (reach_le hu hv hd) (energy_nonneg _ hu))

theorem share_add : share u v d + share v u d⁻¹ * d = dens u v d := by
  have e : dens v u d⁻¹ = dens u v d / d := by rw [dens, dens, chi_swap hu hv hd, sub_sub_cancel]; /-> ⊢ d⁻¹ * (u.a * amp v (1 - chi u v d) + v.a * amp u (chi u v d)) / (u.p + d⁻¹ * v.p) = d * (v.a * amp u (chi u v d) + u.a * amp v (1 - chi u v d)) / (v.p + d * u.p) / d -/ field
  have k := abs_dens_le hu hv hd
  --> k : |dens u v d| ≤ (energy u (chi u v d) + energy v (1 - chi u v d)) * reach u v d
  rw [share, share, e, chi_swap hu hv hd, sub_sub_cancel, add_comm (energy v _)]
  --> ⊢ dens u v d * energy u (chi u v d) / (energy u (chi u v d) + energy v (1 - chi u v d)) + dens u v d / d * energy v (1 - chi u v d) / (energy u (chi u v d) + energy v (1 - chi u v d)) * d = dens u v d
  generalize energy u _ = a, energy v _ = b at k
  --> a b : ℝ;  k : |dens u v d| ≤ (a + b) * reach u v d
  --> ⊢ dens u v d * a / (a + b) + dens u v d / d * b / (a + b) * d = dens u v d
  by_cases z : a + b = 0
  --> z : a + b = 0
  · simp [show dens u v d = 0 by simpa [z] using k]
  --> z : ¬a + b = 0
  · field

end

structure Side (U : ℝ → Jet) : Prop where
  per : Periodic U 2
  da : Der (fun s => (U s).a) fun s => (U s).da
  dp : Der (fun s => (U s).p) fun s => (U s).dp
  pos : ∀ s, 0 < (U s).p

/-- The residual of `G`, with the interpolant of `H` as its length scale. The meshes may differ. -/
def jet (G H : Table) (s : ℝ) : Jet := ⟨G.R s, G.dR s, H.g s, H.dg s⟩

theorem side_jet {G H : Table} (ok : G.Ok) (ok' : H.Ok) (per : H.per = 0) (pos : ∀ i ≤ H.n, 0 < H.y i) : Side (jet G H) :=
  ⟨fun s => by simp only [jet, G.R_per s, G.dR_per s, H.g_add_two, per, add_zero, H.dg_per s],
    ok.der_R, ok'.der_g, ok'.g_mem (I := Ioi 0) per pos⟩

variable (U W : ℝ → Jet) (m : List Bool)

def atom (s : ℝ) : ℝ := share (U s) (W (Y m s)) (dY m s)

/-- The total of the atoms on side `U`, for words shorter than `N`. -/
def mass (N : ℕ) : ℝ := ∑ n ∈ Finset.range N, avg n fun m => ∫ s in 0..2, atom U W m s

def cornerOf : ℝ :=
  (∫ s in 0..2, (U s).da * (W (Y m s)).a) - ((∫ s in 0..2, atom U W m s) + ∫ s in 0..2, atom W U m.reverse s)

def corner (N : ℕ) : ℝ := ∑ n ∈ Finset.range N, avg n (cornerOf U W)

theorem sum_level (G0 G1 H0 H1 : Table) (N : ℕ) : ∑ n ∈ Finset.range N, level G0 G1 n =
    mass (jet G0 H0) (jet G1 H1) N + mass (jet G1 H1) (jet G0 H0) N + corner (jet G1 H1) (jet G0 H0) N := by
  simp only [mass, corner, ← Finset.sum_add_distrib]
  --> ⊢ ∑ n ∈ Finset.range N, level G0 G1 n = ∑ x ∈ Finset.range N, (((avg x fun m => ∫ (s : ℝ) in 0..2, atom (jet G0 H0) (jet G1 H1) m s) + avg x fun m => ∫ (s : ℝ) in 0..2, atom (jet G1 H1) (jet G0 H0) m s) + avg x (cornerOf (jet G1 H1) (jet G0 H0)))
  congr 1 with n
  --> n : ℕ  ⊢ level G0 G1 n = ((avg n …) + avg n …) + avg n (cornerOf (jet G1 H1) (jet G0 H0))
  rw [← avg_reverse, ← avg_add, ← avg_add, level]
  --> ⊢ (avg n fun m => ∫ (s : ℝ) in 0..2, G1.dR s * G0.R (Y m s)) = avg n fun w => ((∫ (s : ℝ) in 0..2, atom (jet G0 H0) (jet G1 H1) w.reverse s) + ∫ (s : ℝ) in 0..2, atom (jet G1 H1) (jet G0 H0) w s) + cornerOf (jet G1 H1) (jet G0 H0) w
  congr 1 with m
  --> m : List Bool
  --> ⊢ … = ((∫ (s : ℝ) in 0..2, atom (jet G0 H0) (jet G1 H1) m.reverse s) + ∫ (s : ℝ) in 0..2, atom (jet G1 H1) (jet G0 H0) m s) + cornerOf (jet G1 H1) (jet G0 H0) m
  simp only [cornerOf, jet]; /-> ⊢ … = … + ((∫ (s : ℝ) in 0..2, G1.dR s * G0.R (Y m s)) - ((∫ (s : ℝ) in 0..2, atom (jet G1 H1) (jet G0 H0) m s) + ∫ (s : ℝ) in 0..2, atom (jet G0 H0) (jet G1 H1) m.reverse s)) -/ ring

variable {U W} (hU : Side U) (hW : Side W)
include hU

theorem Side.bdd_a : Bdd fun s => (U s).a := bdd_of_periodic (hU.per.comp _) hU.da.cont

theorem Side.bdd_energy {c : ℝ → ℝ} (hc : Bdd c) : Bdd fun s => energy (U s) (c s) :=
  ((hU.bdd_a.pow 2).add (((hU.da.bdd.mul (bdd_of_periodic (hU.per.comp _) hU.dp.cont)).add
    ((hc.mul hU.bdd_a).mul hU.dp.bdd)).pow 2)).mul
      (bdd_of_periodic (hU.per.comp (·.p⁻¹)) (hU.dp.cont.inv₀ fun s => (hU.pos s).ne'))

include hW

theorem Side.per₂ (F : Jet → Jet → ℝ → ℝ) : Periodic (fun s => F (U s) (W (Y m s)) (dY m s)) 2 := fun s => by
  --> ⊢ (fun s => F (U s) (W (Y m s)) (dY m s)) (s + 2) = (fun s => F (U s) (W (Y m s)) (dY m s)) s
  simp only [hU.per s, Y_add_two, hW.per.sub_eq, dY_per m s]

theorem Side.den_pos (s : ℝ) : 0 < (W (Y m s)).p + dY m s * (U s).p := add_pos (hW.pos _) (mul_pos (dY_pos m s) (hU.pos s))

theorem Side.continuous_chi : Continuous fun s => chi (U s) (W (Y m s)) (dY m s) :=
  have q := hW.dp.cont.comp (continuous_Y m)
  q.div (q.add ((continuous_dY m).mul hU.dp.cont)) fun s => (hU.den_pos m hW s).ne'

theorem Side.bdd_atom : Bdd (atom U W m) := by
  have c := bdd_of_periodic (hU.per₂ m hW _) (hU.continuous_chi m hW)
  --> c : Bdd fun s => chi (U s) (W (Y m s)) (dY m s)
  constructor
  --> ⊢ Measurable (atom U W m)
  · have y := (continuous_Y m).measurable
    --> y : Measurable (Y m)
    have := hU.dp.cont.measurable
    --> this : Measurable fun s => (U s).p
    have b := hW.bdd_a.1.comp y; have q := hW.dp.cont.measurable.comp y
    --> b : Measurable ((fun s => (W s).a) ∘ Y m);  q : Measurable ((fun s => (W s).p) ∘ Y m)
    have B := ((hW.da.bdd.1.comp y).mul q).add (((c.1.const_sub 1).mul b).mul (hW.dp.bdd.1.comp y))
    --> B : Measurable ((fun s => (W s).da) ∘ Y m * (fun s => (W s).p) ∘ Y m + (fun x => 1 - chi (U x) (W (Y m x)) (dY m x)) * (fun s => (W s).a) ∘ Y m * (fun s => (W s).dp) ∘ Y m)
    have A := (hU.da.bdd.1.mul this).add ((c.1.mul hU.bdd_a.1).mul hU.dp.bdd.1)
    --> A : Measurable (((fun s => (U s).da) * fun s => (U s).p) + ((fun s => chi (U s) (W (Y m s)) (dY m s)) * fun s => (U s).a) * fun s => (U s).dp)
    have d := (bdd_dY m).1; have e := (hU.bdd_energy c).1
    --> d : Measurable (dY m);  e : Measurable fun s => energy (U s) (chi (U s) (W (Y m s)) (dY m s))
    exact (((d.mul ((b.mul A).add (hU.bdd_a.1.mul B))).div (q.add (d.mul this))).mul e).div
      (e.add (((b.pow_const 2).add (B.pow_const 2)).div q))
  --> ⊢ ∃ C, ∀ (x : ℝ), |atom U W m x| ≤ C
  · exact ((hU.bdd_energy c).mul (((bdd_dY m).map Real.continuous_sqrt).div_const 4)).2.imp fun C h s =>
      (abs_share_le_sqrt (hU.pos s) (hW.pos _) (dY_pos m s)).trans (le_of_abs_le (h s))

theorem Side.atom_add (s : ℝ) : atom U W m s + atom W U m.reverse (Y m s) * dY m s = dens (U s) (W (Y m s)) (dY m s) := by
  rw [atom, atom, Y_reverse, eq_inv_of_mul_eq_one_left (dY_reverse m s), share_add (hU.pos _) (hW.pos _) (dY_pos _ _)]

end
end Geo
end

section -- Fix.Defs
/-! The black box's tables as real objects. -/

namespace Fx
noncomputable section
open Geo Numerics

def G (t : ℕ) : Table := ⟨tb_size t, fun i => tb_pos t i / 2 ^ 42, fun i => tb_val t i / 2 ^ 46, 1 - t, tb_om t / 2 ^ 46⟩

def H (t : ℕ) : Table := { G t with y := fun i => fx_knot t i / 2 ^ 48 }

def U (t : ℕ) : ℝ → Jet := jet (G t) (H t)

/-- `Fix.Words` derives this from `Has.fxw`. -/
class Sane : Prop where
  size {t} : t < 2 → tb_size t < 2 ^ 32
  zero {t} : t < 2 → tb_pos t 0 = 0
  last {t} : t < 2 → tb_pos t (tb_size t) = 2 ^ 43
  h {t i} : t < 2 → i ≤ tb_size t → 8 ≤ fx_knot t i ∧ fx_knot t i ≤ fx_hmax
  val {t} : t < 2 → tb_val t (tb_size t) = tb_val t 0 + 3 * 2 ^ 46 * t
  lt {t i} : t < 2 → i < tb_size t → tb_pos t i < tb_pos t (i + 1)

theorem knot_last (t : ℕ) : fx_knot t (tb_size t) = fx_knot t 0 := by simp only [fx_knot, fx_before, ite_self, lt_irrefl, if_true, if_false]

variable [Sane] {t : ℕ}

theorem ok (ht : t < 2) : (G t).Ok :=
  ⟨by simp [G, Sane.zero ht], by norm_num [G, Sane.last ht], fun i hi => by simp only [G]; gcongr; /-> ⊢ tb_pos t i < tb_pos t (i + 1) -/ exact Sane.lt ht hi⟩

theorem okH (ht : t < 2) : (H t).Ok := ⟨(ok ht).1, (ok ht).2, (ok ht).3⟩

theorem per (ht : t < 2) : (G t).per = 3 * t := by simp [Table.per, G, Sane.val ht]; /-> ⊢ (↑(tb_val t 0) + 211106232532992 * ↑t) / 2 ^ 46 - ↑(tb_val t 0) / 2 ^ 46 = 3 * ↑t -/ ring

omit [Sane] in
theorem perH : (H t).per = 0 := by simp [Table.per, H, G, knot_last]

theorem setup : Setup (G 0) (G 1) := ⟨ok two_pos, ok one_lt_two, by simp [G], by simp [G], by simp [per]⟩

theorem side (ht : t < 2) : Side (U t) := side_jet (ok ht) (okH ht) perH fun _ h => by simp [H, (Sane.h ht h).1.trans_lt' (by decide : 0 < 8)]

theorem p_mem (ht : t < 2) (s : ℝ) : 8 / 2 ^ 48 ≤ (U t s).p ∧ (U t s).p ≤ fx_hmax / 2 ^ 48 :=
  (okH ht).g_mem (I := Set.Icc _ _) perH (fun i h => by constructor <;> simp only [H] <;> gcongr <;> simp [Sane.h ht h]) s

theorem le_p (ht : t < 2) (s : ℝ) : 1 / 2 ^ 48 ≤ (U t s).p := le_trans (by norm_num) (p_mem ht s).1

end
end Fx
end

section -- Fix.Lin
/-! Certificates for `fl`, which the kernel checks by computing with polynomials. Atoms are primes, and monomials their products. -/

namespace Farkas
noncomputable section

inductive P | nil | cons (m c d : ℕ) (t : P)

variable (v : ℕ → ℝ)

def mono (m : ℕ) : ℝ := if m = 0 then 0 else (m.primeFactorsList.map v).prod

theorem mono_mul (a b : ℕ) : mono v (a * b) = mono v a * mono v b := by
  by_cases h : a = 0 <;> by_cases k : b = 0 <;> simp [mono, h, k]
  --> h : ¬a = 0;  k : ¬b = 0
  --> ⊢ (List.map v (a * b).primeFactorsList).prod = (List.map v a.primeFactorsList).prod * (List.map v b.primeFactorsList).prod
  simp [((Nat.perm_primeFactorsList_mul h k).map v).prod_eq]

@[simp] def up (d : ℕ) : ℕ := d.add (nat_lit 1)

@[simp] def den (d e : ℕ) : ℕ := (d.mul (up e)).add e

namespace P

@[simp] def val : P → ℝ | nil => 0 | cons m c d t => c / (d + 1) * mono v m + t.val

def add (a : P) : P → P := a.rec (fun b => b) fun m c d t f b => b.rec (cons m c d t) fun n k e u r =>
  (m.ble n).rec (cons n k e r) ((m.beq n).rec (cons m c d (f (cons n k e u))) (cons m ((c.mul (up e)).add (k.mul (up d))) (den d e) (f u)))

def mul (a b : P) : P := a.rec nil fun m c d _ r => r.add (b.rec nil fun n k e _ => cons (m.mul n) (c.mul k) (den d e))

def beq (a : P) : P → Bool := a.rec (fun b => b.rec true fun _ _ _ _ _ => false) fun m c d _ f b => b.rec false fun n k e u _ =>
  (m.beq n).rec false (((c.mul (up e)).beq (k.mul (up d))).rec false (f u))

variable (a b : P)

@[simp] theorem val_add : (a.add b).val v = a.val v + b.val v := by
  induction a generalizing b with
  --> ⊢ val v (nil.add b) = val v nil + val v b
  | nil => simp [add]
  --> m c d : ℕ;  t : P;  f : ∀ (b : P), val v (t.add b) = val v t + val v b
  --> ⊢ val v ((cons m c d t).add b) = val v (cons m c d t) + val v b
  | cons m c d t f => induction b with
    --> ⊢ val v ((cons m c d t).add nil) = val v (cons m c d t) + val v nil
    | nil => simp [add]
    | cons n k e u r =>
      --> n k e : ℕ;  u : P;  r : val v ((cons m c d t).add u) = val v (cons m c d t) + val v u
      --> ⊢ val v ((cons m c d t).add (cons n k e u)) = val v (cons m c d t) + val v (cons n k e u)
      dsimp only [add] at *
      --> f : ∀ (b : P), val v (rec (motive := fun x => P → P) (fun b => b) (fun m c d t f b => rec (cons m c d t) (fun n k e u r => Bool.rec (cons n k e r) (Bool.rec (cons m c d (f (cons n k e u))) (cons m ((c.mul (up e)).add (k.mul (up d))) (den d e) (f u)) (m.beq n)) (m.ble n)) b) t b) = val v t + val v b
      --> ⊢ (long)
      cases m.ble n <;> cases h : m.beq n <;> simp_all <;> field

@[simp] theorem val_mul : (a.mul b).val v = a.val v * b.val v := by
  induction a with simp only [mul, val, val_add, zero_mul, add_mul] at *
  --> m c d : ℕ;  t : P
  --> h : val v (rec nil (fun m c d x r => r.add (rec nil (fun n k e x => cons (m.mul n) (c.mul k) (den d e)) b)) t) = val v t * val v b
  --> ⊢ val v (rec nil (fun m c d x r => r.add (rec nil (fun n k e x => cons (m.mul n) (c.mul k) (den d e)) b)) t) + val v (rec nil (fun n k e x => cons (m.mul n) (c.mul k) (den d e)) b) = ↑c / (↑d + 1) * mono v m * val v b + val v t * val v b
  | cons m c d t h => rw [h, add_comm]; congr 1; clear h; induction b <;> simp_all [mono_mul]; /-> t_ih✝ : val v (rec nil (fun n k e x => cons (m * n) (c * k) (d * (e + 1) + e)) t✝) = ↑c / (↑d + 1) * mono v m * val v t✝  ⊢ ↑c * ↑c✝ / (↑d * (↑d✝ + 1) + ↑d✝ + 1) * (mono v m * mono v m✝) + ↑c / (↑d + 1) * mono v m * val v t✝ = ↑c / (↑d + 1) * mono v m * (↑c✝ / (↑d✝ + 1) * mono v m✝ + val v t✝) -/ field

theorem val_eq (h : a.beq b) : a.val v = b.val v := by
  have e {a b : Bool} (h : (a.rec false b : Bool)) : a ∧ b := by cases a <;> simp_all
  induction a generalizing b with cases b <;> first | rfl | exact Bool.noConfusion h | skip
  | cons m c d t f =>
    --> m c d : ℕ;  t : P;  f : ∀ (b : P), t.beq b = true → val v t = val v b;  m✝ c✝ d✝ : ℕ
    --> h : (cons m c d t).beq (cons m✝ c✝ d✝ t✝) = true  ⊢ val v (cons m c d t) = val v (cons m✝ c✝ d✝ t✝)
    rw [val, val, f _ (e (e h).2).2, Nat.eq_of_beq_eq_true (e h).1]; congr 2
    --> ⊢ ↑c / (↑d + 1) = ↑c✝ / (↑d✝ + 1)
    exact (div_eq_div_iff (by positivity) (by positivity)).2 (mod_cast Nat.eq_of_beq_eq_true (e (e h).2).1)

end P

structure Q (x : ℝ) where
  (p n : P)
  eq : p.val v - n.val v = x := by simp

structure F where
  (p n : P)
  s : Bool
  h : n.val v ≤ p.val v ∧ (s → n.val v < p.val v)

namespace Q

def of (x y : ℝ) (h : x = y) (a : Q v y) : Q v x := a.rec fun p n k => ⟨p, n, h ▸ k⟩

def frac (c d : ℕ) (x : ℝ) (h : c / (d + 1) = x := by simp) : Q v x := ⟨.cons (nat_lit 1) c d .nil, .nil, by simp [mono, h]⟩

def lit (c : ℕ) : Q v c := frac v c (nat_lit 0) _

def inv (x : ℝ) (a : Q v x) (c d : ℕ) (h : a.p.beq (a.n.add (.cons (nat_lit 1) (up c) d .nil))) : Q v x⁻¹ :=
  frac v (up d) c _ (by simp [← a.eq, P.val_eq v _ _ h, mono])

variable (x y : ℝ) (a : Q v x) (b : Q v y) (k : ℕ)

def neg : Q v (-x) := a.rec fun p n h => ⟨n, p, by simp [← h]⟩
def add : Q v (x + y) := a.rec fun p n h => b.rec fun q m k => ⟨p.add q, n.add m, by simp [← h, ← k]; /-> ⊢ P.val v p + P.val v q - (P.val v n + P.val v m) = P.val v p - P.val v n + (P.val v q - P.val v m) -/ ring⟩
def sub : Q v (x - y) := a.rec fun p n h => b.rec fun q m k => ⟨p.add m, n.add q, by simp [← h, ← k]; /-> ⊢ P.val v p + P.val v m - (P.val v n + P.val v q) = P.val v p - P.val v n - (P.val v q - P.val v m) -/ ring⟩
def mul : Q v (x * y) := a.rec fun p n h => b.rec fun q m k => ⟨(m.mul n).add (q.mul p), (m.mul p).add (q.mul n), by simp [← h, ← k]; /-> ⊢ P.val v m * P.val v n + P.val v q * P.val v p - (P.val v m * P.val v p + P.val v q * P.val v n) = (P.val v p - P.val v n) * (P.val v q - P.val v m) -/ ring⟩
def div (b : Q v y⁻¹) : Q v (x / y) := mul v x y⁻¹ a b
def zero : Q v 0 := { p := .nil, n := .nil }
def one : Q v 1 := frac v (nat_lit 1) (nat_lit 0) _
def pow : Q v (x ^ k) := k.rec (one v) fun _ b => mul v _ x b a
def power (c k : ℕ) : Q v ((c : ℝ) ^ k) := frac v (c.pow k) (nat_lit 0) _

end Q

namespace N
variable (x y : ℕ) (a : Q v x) (b : Q v y) (k : ℕ)

def add := Q.of v _ _ (Nat.cast_add x y) (.add v _ _ a b)
def mul := Q.of v _ _ (Nat.cast_mul x y) (.mul v _ _ a b)
def zero := Q.of v _ _ Nat.cast_zero (.zero v)
def one := Q.lit v 1
def pow := Q.of v _ _ (Nat.cast_pow x k) (.pow v _ a k)
def power : Q v (x ^ k : ℕ) := .frac v (x.pow k) (nat_lit 0) _

end N

namespace F
variable (x y : ℝ) (a : Q v x) (b : Q v y)

def of (s : Bool) (h : x ≤ y) (l : s → x < y) (c : ℕ) : F v := (Q.mul v _ _ (.sub v y x b a) (.lit v (up c))).rec fun p n e => ⟨p, n, s, by
  --> ⊢ P.val v n ≤ P.val v p ∧ (s = true → P.val v n < P.val v p)
  rw [← sub_nonneg, ← sub_pos, e]
  --> ⊢ 0 ≤ (y - x) * ↑(up c) ∧ (s = true → 0 < (y - x) * ↑(up c))
  exact ⟨mul_nonneg (sub_nonneg.2 h) (Nat.cast_nonneg _), fun s => mul_pos (sub_pos.2 (l s)) (Nat.cast_pos.2 c.succ_pos)⟩⟩

def le (h : x ≤ y) := of v x y a b false h nofun
def lt (h : x < y) := of v x y a b true h.le fun _ => h
def add (a b : F v) : F v := a.rec fun p n s h => b.rec fun q m t k => ⟨p.add q, n.add m, s.rec t true, by cases s <;> simp <;> grind⟩

def check (a : F v) : Bool := a.rec fun p n s _ => s.rec false (p.beq n)

theorem absurd : ∀ a : F v, a.check v → False | ⟨p, n, true, h⟩, k => (h.2 rfl).ne' (p.val_eq v n k)

end F

def Agree (w : ℕ → ℝ) (n : ℕ) : Prop := ∀ q < n, v q = w q

def put (p : ℕ) (x : ℝ) (q : ℕ) : ℝ := if q = p then x else v q

def blank (_ : ℕ) : ℝ := 0

def fresh (p n : ℕ) : Bool := ((p.gcd (nat_lit 614889782588491410)).add (((up p).sub n).add (Nat.sub (nat_lit 2) p))).beq (nat_lit 1)

theorem pop (w : ℕ → ℝ) (n p : ℕ) (x : ℝ) (h : Agree v (put w p x) n ∧ n ≤ 2809) (k : fresh p n) : mono v p = x ∧ Agree v w p ∧ p ≤ 2809 := by
  have := Nat.gcd_pos_of_pos_right p (n := 614889782588491410) (by simp)
  --> this : 0 < p.gcd 614889782588491410
  have ⟨g, l, o⟩ : p.gcd 614889782588491410 = 1 ∧ p < n ∧ 2 ≤ p := by simp [fresh] at k; /-> k : p.gcd 614889782588491410 + (p + 1 - n + (2 - p)) = 1 -/ omega
  have : p.Prime := Nat.prime_def_le_sqrt.2 ⟨o, fun m a b d => (by decide : ∀ m < 53, 2 ≤ m → ¬m.Coprime 614889782588491410) m
    (b.trans_lt (Nat.sqrt_lt.2 (l.trans_le h.2))) a (.coprime_dvd_left d g)⟩
  exact ⟨by simp [mono, Nat.primeFactorsList_prime this, this.ne_zero, h.1 p l, put], fun q m => (h.1 q (m.trans l)).trans (if_neg m.ne), by omega⟩

theorem start : Agree v v 2809 ∧ 2809 ≤ 2809 := ⟨fun _ _ => rfl, le_rfl⟩

def Q.var (p : ℕ) (x : ℝ) (h : mono v p = x) : Q v x := ⟨.cons p (nat_lit 1) (nat_lit 0) .nil, .nil, by simp [h]⟩

end
end Farkas
end

section -- Fix.Tac
/-! Tactics for error bounds of programs over `ℕ`. -/

namespace RealAbs
/-- Otherwise `|x - 1| ≤ n` is elaborated in `ℕ`. -/
scoped macro_rules | `(|$a|) => `(abs (α := ℝ) ($a : ℝ))
end RealAbs

namespace Fx

theorem div_fact (a b : ℕ) : ((a / b : ℕ) : ℝ) ≤ a / b ∧ (a / b : ℝ) < (a / b : ℕ) + 1 :=
  ⟨Nat.cast_div_le, Nat.floor_div_eq_div (K := ℝ) a b ▸ Nat.lt_floor_add_one _⟩

theorem mod_fact (a b : ℕ) : ((a % b : ℕ) : ℝ) + b * (a / b : ℕ) = a := mod_cast Nat.mod_add_div a b

theorem sub_fact (a b : ℕ) : (a : ℝ) ≤ (a - b : ℕ) + b := mod_cast le_tsub_add

theorem cast_fact (a : ℕ) : (0 : ℝ) ≤ a := a.cast_nonneg
theorem cast_le {a b : ℕ} (h : a ≤ b) : (a : ℝ) ≤ b := mod_cast h
theorem cast_lt {a b : ℕ} (h : a < b) : (a : ℝ) + 1 ≤ b := mod_cast h
theorem cast_eq {a b : ℕ} (h : a = b) : (a : ℝ) = b := mod_cast h

theorem mul_abs {x y a b : ℝ} (h : |x| ≤ a) (k : |y| ≤ b) : |x * y| ≤ a * b :=
  abs_mul x y ▸ mul_le_mul h k (abs_nonneg _) ((abs_nonneg _).trans h)

theorem abs_nat (n : ℕ) : |(n : ℝ)| ≤ n := by simp

theorem abs_self {x : ℝ} : |x| ≤ |x| := le_rfl

end Fx

namespace Farkas
open Fx

/-! The rules are found by their names, which `key` makes. -/
section
variable {p q : Prop} {a b : ℕ} {i j : ℤ} {x y z : ℝ}

theorem H.False (h : False) : (0 : ℝ) < 0 := h.elim
theorem H.Not.True (h : ¬True) : (0 : ℝ) < 0 := (h trivial).elim
theorem H.Not.Not (h : ¬¬p) : p := not_not.1 h
theorem H.Not.And (h : ¬(p ∧ q)) : ¬p ∨ ¬q := not_and_or.1 h
theorem H.Not.Or (h : ¬(p ∨ q)) : ¬p ∧ ¬q := not_or.1 h
theorem H.Not.imp (h : ¬(p → q)) : p ∧ ¬q := Classical.not_imp.1 h
theorem H.imp (h : p → q) : ¬p ∨ q := not_or_of_imp h
theorem H.LE.le.Nat (h : a ≤ b) : (a : ℝ) ≤ b := cast_le h
theorem H.LT.lt.Nat (h : a < b) : (a : ℝ) + 1 ≤ b := cast_lt h
theorem H.Eq.Nat (h : a = b) : (a : ℝ) = b := Fx.cast_eq h
theorem H.LE.le.Int (h : i ≤ j) : (i : ℝ) ≤ j := mod_cast h
theorem H.LT.lt.Int (h : i < j) : (i : ℝ) + 1 ≤ j := mod_cast h
theorem H.Eq.Int (h : i = j) : (i : ℝ) = j := mod_cast h
theorem H.Eq.Real (h : x = y) : 0 ≤ y - x ∧ y - x ≤ 0 := by simp [h]
theorem H.LE.le.abs (h : |x| ≤ y) : -y ≤ x ∧ x ≤ y := abs_le.1 h
theorem H.Set.Ico (h : x ∈ Set.Ico y z) : y ≤ x ∧ x < z := h
theorem H.Set.Icc (h : x ∈ Set.Icc y z) : y ≤ x ∧ x ≤ z := h
theorem H.Set.Ioo (h : x ∈ Set.Ioo y z) : y < x ∧ x < z := h
theorem H.Ne.Nat (h : a ≠ b) : a < b ∨ b < a := h.lt_or_gt
theorem H.Not.Eq.Nat (h : ¬a = b) : a ≠ b := h
theorem H.Not.Ne.Nat (h : ¬a ≠ b) : a = b := not_not.1 h
theorem H.Not.Ne.Real (h : ¬x ≠ y) : x = y := not_not.1 h
theorem H.Not.LE.le.Nat (h : ¬a ≤ b) : b < a := not_le.1 h
theorem H.Not.LT.lt.Nat (h : ¬a < b) : b ≤ a := not_lt.1 h
theorem H.Not.LE.le.Int (h : ¬i ≤ j) : j < i := not_le.1 h
theorem H.Not.LT.lt.Int (h : ¬i < j) : j ≤ i := not_lt.1 h
theorem H.Not.LE.le.Real (h : ¬x ≤ y) : y < x := not_le.1 h
theorem H.Not.LE.le.abs (h : ¬x ≤ y) : y < x := not_le.1 h
theorem H.Not.LT.lt.Real (h : ¬x < y) : y ≤ x := not_lt.1 h

theorem G.And (h : p) (k : q) : p ∧ q := ⟨h, k⟩
theorem G.Iff (h : p → q) (k : q → p) : p ↔ q := ⟨h, k⟩
theorem G.LE.le.abs (h : -y ≤ x) (k : x ≤ y) : |x| ≤ y := abs_le.2 ⟨h, k⟩
theorem G.Eq.Real (h : ¬y < x) (k : ¬x < y) : x = y := (not_lt.1 h).antisymm (not_lt.1 k)
theorem G.Eq.Nat (h : a ≤ b) (k : b ≤ a) : a = b := h.antisymm k
theorem G.Eq.Int (h : i ≤ j) (k : j ≤ i) : i = j := h.antisymm k
theorem G.Set.Ico (h : y ≤ x ∧ x < z) : x ∈ Set.Ico y z := h
theorem G.Set.Icc (h : y ≤ x ∧ x ≤ z) : x ∈ Set.Icc y z := h

variable (p : Prop) (_ : Decidable p) (a b : ℕ) (x y : ℝ)

theorem A.lit (h : Nat.ble 1 b) : b * (a / b) ≤ a ∧ a < b * (a / b + 1) := ⟨Nat.mul_div_le a b, Nat.lt_mul_div_succ a (Nat.le_of_ble_eq_true h)⟩
theorem A.N.HDiv.hDiv : ((a / b : ℕ) : ℝ) ≤ a / b ∧ (a / b : ℝ) < (a / b : ℕ) + 1 := div_fact a b
theorem A.N.HMod.hMod : a % b + b * (a / b) = a := Nat.mod_add_div a b
theorem A.N.HSub.hSub : a ≤ a - b + b ∧ a - b ≤ a ∧ (a - b ≤ 0 ∨ a - b + b ≤ a) := by omega
theorem A.Min.min : min x y ≤ x ∧ min x y ≤ y ∧ (x ≤ min x y ∨ y ≤ min x y) := by simp [le_total]
theorem A.Max.max : x ≤ max x y ∧ y ≤ max x y ∧ (max x y ≤ x ∨ max x y ≤ y) := by simp [le_total]
theorem A.ite : p ∧ ite p x y = x ∨ ¬p ∧ ite p x y = y := by split <;> simp [*]
theorem A.abs : |x| ≤ |x| ∧ (|x| = x ∨ |x| = -x) := ⟨le_rfl, abs_choice x⟩
end

open Lean Meta Elab Tactic
open Lean.Omega (IntList)

structure Row where (proof : Expr) (strict den : ℤ) (row : IntList) deriving Inhabited

def elim (r : IntList) (j : ℕ) (q : IntList) : IntList :=
  if q.get j == 0 then q else let q := IntList.combo (r.get j).natAbs q (-(r.get j).sign * q.get j) r; q.sdiv q.gcd

/-- The dual simplex method. Entry `i` is the row in which the slack `i` is basic. -/
partial def simplex (low : IntList) (t : Array IntList) : Option IntList := do
  let i ← t.findIdx? (·.dot low < 0)
  let q := t[i]!.neg
  let some j := q.findIdx? (· < 0) | q
  simplex low ((t.map (elim q j)).set! i [] |>.set! j q)

partial def gauss (p t : Array IntList) (q : IntList) : Array IntList × Array IntList :=
  let j := q.findIdx (· != 0)
  match p[j]? with
  | none => (p, t.push (q.drop p.size))
  | some [] => (p.set! j q, t.push [])
  | some r => gauss p t (elim r j q)

partial def total : List Expr → List Expr → Expr
  | a :: b :: l, m => total l (mkApp3 (mkConst ``F.add) (.bvar 0) a b :: m)
  | [a], [] => a
  | l, m => total (l ++ m) []

abbrev Poly := List (ℕ × ℚ)

def times (a b : Poly) : Poly := a.flatMap fun (m, c) => b.map fun (n, d) => (m * n, c.mul d)

/-- In the terms, variable 0 is the valuation, and variable `i + 1` says that it is right about atom `i`. -/
structure S where
  cache : ExprMap (Expr × Poly) := {}
  atoms : Array (Expr × ℕ) := #[]
  cols : Std.HashMap ℕ ℕ := {}
  rows : Array Row := #[]
  (todo ors seen : List Expr := [])

abbrev M := ReaderT (Expr → MetaM (Simp.Result × List Expr)) (StateRefT S MetaM)

def call (n : Name) (a : Array Expr) := mkAppN (.app (mkConst (`Farkas ++ n)) (.bvar 0)) a

def known (x : Expr) : MetaM (List Expr) := do
  let nat := x.isAppOfArity ``Nat.cast 3
  let y := if nat then x.appArg! else x
  let some c := (← getEnv).find? ((if nat then `Farkas.A.N else `Farkas.A) ++ y.getAppFn.constName) | return []
  let a := y.getBoundedAppArgs c.type.getForallArity
  return [if y.isAppOf ``HDiv.hDiv && y.appArg!.nat?.any (0 < ·) then mkAppN (mkConst ``A.lit) (a.push reflBoolTrue) else mkAppN (mkConst c.name) a]

partial def next (p : ℕ) : ℕ := if (p + 1).gcd 614889782588491410 == 1 then p + 1 else next (p + 1)

def atom (x : Expr) : M (Expr × Poly) := do
  let a := (← get).atoms
  if let some y ← a.findM? (withReducible <| isDefEq x ·.1) then return (← get).cache[y.1]!
  let p := next (a.back?.elim 1 (·.2))
  let l ← known x
  modify fun s => { s with atoms := a.push (x, p), todo := l ++ s.todo }
  return (call `Q.var #[mkRawNatLit p, x, .bvar (a.size + 1)], [(p, 1)])

partial def reify (done : Bool) (x : Expr) : M (Expr × Poly) := do
  let x := x.consumeMData
  if let some r := (← get).cache[x]? then return r
  let (n, y, up) := if x.isAppOfArity ``Nat.cast 3 then (`N, x.appArg!, x.appFn!.app) else (`Q, x, id)
  let two (o : Name) (f : Poly → Poly → Poly) (g := up) : M (Expr × Poly) := do
    let a ← reify done (up y.appFn!.appArg!)
    let b ← reify done (g y.appArg!)
    return (call (n ++ o) #[y.appFn!.appArg!, y.appArg!, a.1, b.1], f a.2 b.2)
  let other : M (Expr × Poly) := do
    if done then return ← atom x
    let (r, l) ← (← read) x
    if r.expr == x then return ← atom x
    modify fun s => { s with todo := l ++ s.todo }
    let a ← reify true r.expr
    return (call `Q.of #[x, r.expr, ← r.getProof, a.1], a.2)
  let r ← show M (Expr × Poly) from match n, y.getAppFn.constName, y.nat? with
    | _, _, some 0 => pure (call (n ++ `zero) #[], [])
    | _, _, some c => pure (if c == 1 then call (n ++ `one) #[] else call `Q.lit #[mkRawNatLit c], [(1, c)])
    | _, ``HAdd.hAdd, _ => two `add (· ++ ·)
    | _, ``HMul.hMul, _ => two `mul times
    | `Q, ``HSub.hSub, _ => two `sub (· ++ times [(1, -1)] ·)
    | `Q, ``HDiv.hDiv, _ => two `div times (mkApp3 (.const ``Inv.inv [0]) (mkConst ``Real) (mkConst ``Real.instInv))
    | `Q, ``Neg.neg, _ => (.map (call `Q.neg #[y.appArg!, ·]) (times [(1, -1)])) <$> reify done y.appArg!
    | `Q, ``Inv.inv, _ => do
      let (a, p) ← reify done y.appArg!
      let c : ℚ := p.foldl (·.add ·.2) 0
      if c.num ≤ 0 || p.any (·.1 != 1) then other
      else pure (call `Q.inv #[y.appArg!, a, mkRawNatLit (c.num.natAbs - 1), mkRawNatLit (c.den - 1), reflBoolTrue], [(1, c.inv)])
    | _, ``HPow.hPow, _ => do
      let (b, e) := (y.appFn!.appArg!, y.appArg!)
      let (some k, .const ``Nat _) := (e.nat?, y.getArg! 1) | other
      if let some (c + 2) := b.nat? then return (call (n ++ `power) #[mkRawNatLit (c + 2), e], [(1, ((c + 2) ^ k : ℕ))])
      let (a, p) ← reify done (up b)
      return (call (n ++ `pow) #[b, a, e], k.repeat (times p) [(1, 1)])
    | _, _, _ => other
  modify fun s => { s with cache := s.cache.insert x r }
  return r

partial def key (t : Expr) : Name :=
  let t := t.consumeMData.headBeta
  match t.getAppFnArgs with
  | (``Not, #[a]) => ``Not ++ if a.isAppOf ``Not then ``Not else key a
  | (``Membership.mem, #[_, _, _, s, _]) => s.getAppFn.constName
  | (``LE.le, #[a, _, x, _]) => ``LE.le ++ if x.isAppOf ``abs then ``abs else a.constName
  | (n, a) => if t.isArrow then `imp else if a.size < 3 then n else n ++ a[0]!.constName

partial def plain (t : Expr) : MetaM Expr := do
  let t := (← instantiateMVars t).consumeMData.headBeta
  let n := t.getAppFn.constName
  if n == ``Not then mkNot <$> plain t.appArg! else
  if n != ``Ne && (← isReducible n) && !(← isProjectionFn n) then unfoldDefinition t >>= plain else pure t

partial def factors (a : Array (Expr × ℕ)) (m : ℕ) : Option Expr := do
  let (x, p) ← a.find? (m % ·.2 == 0)
  guard (x.isAppOfArity ``Nat.cast 3)
  if m == p then x.appArg! else mkNatMul x.appArg! (← factors a (m / p))

def addRow (lt : Bool) (h : Expr) (a : Array Expr) : M Unit := do
  let x ← reify false a[0]!
  let y ← reify false a[1]!
  let p := y.2 ++ times [(1, -1)] x.2
  let d := p.foldl (·.lcm ·.2.den) (1 : ℕ)
  modify fun s =>
    let cols := p.foldl (fun c m => c.insertIfNew m.1 c.size) s.cols
    let row := p.foldl (fun r (m, c) => r.modify cols[m]! (· + c.num * (d / c.den : ℕ))) (Array.replicate cols.size (0 : ℤ))
    let todo := p.filterMap (fun (m, _) => if m ∈ s.cols then none else (mkConst ``cast_fact).app <$> factors s.atoms m) ++ s.todo
    { s with cols, todo, rows := s.rows.push ⟨call (if lt then `F.lt else `F.le) (a ++ #[x.1, y.1, h]), lt.toInt, d, row.reverse.toList⟩ }

partial def learn : M Unit := do
  let s@{ todo := h :: todo, .. } ← get | return
  let t ← plain (← inferType h)
  if s.seen.contains t then set { s with todo }; return ← learn
  let k := key t
  let a := t.getBoundedAppArgs 2
  let l ← if ← hasConst (`Farkas.H ++ k) then ([·]) <$> mkAppM (`Farkas.H ++ k) #[h] else
    pure (if k == ``And then [``And.left, ``And.right].map fun n => mkAppN (mkConst n) (a.push h) else [])
  set { s with todo := l ++ todo, seen := t :: s.seen, ors := if k == ``Or then s.ors ++ [h] else s.ors }
  if k == `LT.lt.Real || k == `LE.le.Real then addRow (k == `LT.lt.Real) h a
  learn
def solve (s : S) : Option Expr := do
  let w := s.cols.size
  let (_, t) := s.rows.foldl (fun (p, t) r => gauss p t (r.row.leftpad w 0 ++ [-r.den].leftpad (t.size + 1) 0)) (.replicate w [], #[])
  let c ← simplex (s.rows.map (·.strict)).toList t
  let f := total ((c.zip s.rows.toList).filterMap fun (c, r) => if c == 0 then none else r.proof.app (mkRawNatLit (c.natAbs - 1))) []
  let v := s.atoms.foldl (fun v (x, p) => mkApp3 (mkConst ``put) v (mkRawNatLit p) x) (mkConst ``blank)
  let (_, _, _, l) := s.atoms.foldr (init := (v, mkRawNatLit 2809, Expr.app (mkConst ``start) v, [])) fun (x, p) (w, n, h, l) =>
    let h := mkAppN (mkConst ``pop) #[v, w.getArg! 0, n, mkRawNatLit p, x, h, reflBoolTrue]
    (w.getArg! 0, mkRawNatLit p, h.proj ``And 1, h.proj ``And 0 :: l)
  (call `F.absurd #[f, reflBoolTrue]).instantiate (v :: l).toArray

def assume (t : Expr) (k : M Expr) : M Expr := withLocalDeclD `h t fun h => do
  let s ← get
  set { s with todo := [h], ors := [] }
  learn
  modify fun u => { u with ors := u.ors ++ s.ors }
  let p ← k
  set s
  return .lam `h t (p.abstract #[h]) .default

def refute (fuel : ℕ) : M Expr := do
  let s ← get
  if let some p := solve s then return p
  let n + 1 := fuel | failure
  let h :: ors := s.ors | failure
  set { s with ors }
  let a := (← whnfR (← inferType h)).getAppArgs
  let mut r := mkApp4 (mkConst ``Or.elim) a[0]! a[1]! (mkConst ``False) h
  for t in a do
    let p ← assume t (refute n)
    unless p.bindingBody!.hasLooseBVars do return p.bindingBody!
    r := r.app p
  return r

partial def prove (facts : MessageData) (g : MVarId) : M Unit := do
  let t ← plain (← g.getType)
  if ← hasConst (`Farkas.G ++ key t) then return ← (← g.applyConst (`Farkas.G ++ key t)).forM (prove facts)
  g.assign (mkApp2 (mkConst ``Classical.byContradiction) t (← assume (mkNot t) (refute 10 <|> throwError "fl: {t}\nfrom\n{facts}")))

simproc_decl decimal ((OfScientific.ofScientific _ _ _ : ℝ)) := fun e => return .done (← Mathlib.Meta.NormNum.eval e)

/-- `fl [facts]` is a quick `linarith only` for `ℝ`, `ℕ` and `ℤ` together, with logic, intervals, `|x|`, `min`, `max` and `if`.
It knows `a / b`, `a % b` and `a - b` in `ℕ`. The last is rewritten if `omega` finds `b ≤ a` from the context and the facts. -/
syntax "fl" " [" withoutPosition(term,*) "]" : tactic
macro "fl" : tactic => `(tactic| fl [])
elab_rules : tactic | `(tactic| fl [$ts,*]) => focus <| withMainContext do
  let old ← getLCtx
  for t in ts.getElems do evalTactic (← `(tactic| have := $t))
  liftMetaFinishingTactic fun g => do
    let given := (← getLCtx).getFVars.toList.filter (!old.containsFVar ·)
    let ctx ← Simp.mkContext {} #[← NormCast.pushCastExt.getTheorems] (← getSimpCongrTheorems)
    let procs ← (← Simp.getSimprocs).add ``decimal false
    let tried ← IO.mkRef (α := List (Expr × Option Expr)) []
    let discharge (e : Expr) : SimpM (Option Expr) := do
      unless e.isAppOf ``LE.le do return none
      if let some p := (← tried.get).lookup e then return p
      let p ← (observing? <| g.withContext <| withConfig (fun _ => {}) <| withNewMCtxDepth do
        let g ← mkFreshExprSyntheticOpaqueMVar e
        if let some g ← g.mvarId!.falseOrByContra (useClassical := false) then g.withContext do Omega.omega (← getLocalHyps).toList g
        instantiateMVars g : MetaM _)
      tried.modify (·.cons (e, p))
      return p
    let norm (e : Expr) : MetaM _ := return ((← simp e ctx #[procs] discharge).1, (← tried.get).filterMap (·.2))
    let facts ← given.mapM fun h => return m!"{← inferType h}"
    ((learn *> prove (.joinSep facts "\n") g) norm).run' { todo := mkConst ``Real.zero_lt_one :: given }

end Farkas

open RealAbs in
example (a b : ℕ) (h : b < a) : |((a / 2 ^ 3 + (a - b) / 2 ^ 4 + a % 4 : ℕ) : ℝ) - (3 * a - b) / 16| ≤ 4 := by fl
example (a b : ℕ) (x : ℝ) (h : b < a / 2 ^ 3) (k : |x - a| ≤ 1.01) : (b * 8 : ℕ) ≤ x ∧ x + x = 2 * x := by fl [h, k]

example (a b c : ℕ) (h : b < a) : (c * (a - b) + c * b + b : ℕ) ≤ (c * a + a : ℝ) := by fl

example (a b : ℕ) (x : ℝ) (h : x ∈ Set.Ico (a : ℝ) b) : min a b + (a - b) = a ∧ |x| < b ∧ (if a = b then 0 else 1) = 1 := by fl [h]
end

section -- Fix.Wrap
/-! Arithmetic modulo `2^64`. -/

namespace Fx
open Numerics RealAbs

variable {a b u : ℕ} {x y v e : ℝ}

theorem wneg_eq (h : a < 2 ^ 64) : op__wneg a = (2 ^ 64 - a) % 2 ^ 64 := by rw [op__wneg, op__wneg1]; /-> ⊢ (if a = 0 then 0 else 18446744073709551615 - (a - 1)) = (2 ^ 64 - a) % 2 ^ 64 -/ split <;> omega

theorem wsub_eq (h : a < 2 ^ 64) (k : b < 2 ^ 64) : op__wsub a b = (2 ^ 64 + a - b) % 2 ^ 64 := by
  rw [op__wsub, op__wsub1, op__wsub2]; /-> ⊢ (if b ≤ a then a - b else 18446744073709551615 - (b - a - 1)) = (2 ^ 64 + a - b) % 2 ^ 64 -/ split <;> omega

theorem wsub_lt (h : op__wsub a b < u) (k : b + u ≤ 2 ^ 64) : b ≤ a ∧ a < b + u := by rw [op__wsub, op__wsub1, op__wsub2] at h; /-> h : (if b ≤ a then a - b else 18446744073709551615 - (b - a - 1)) < u -/ split at h <;> omega

theorem wsub_word (h : a < 2 ^ 64) : op__wsub a b < 2 ^ 64 := by rw [op__wsub, op__wsub1, op__wsub2]; /-> ⊢ (if b ≤ a then a - b else 18446744073709551615 - (b - a - 1)) < 2 ^ 64 -/ fl [h]

theorem div_near (a b : ℕ) : |a / b - (a / b : ℕ)| ≤ 1 := by fl

set_option allowUnsafeReducibility true in
attribute [irreducible] op__wsub op__wneg wr_sat

theorem wadd_eq (h : a < 2 ^ 64) (k : b < 2 ^ 64) : op__wadd a b = (a + b) % 2 ^ 64 := by rw [op__wadd, wneg_eq k, wsub_eq h] <;> omega

/-- The word `u` is `x` modulo `2^64`. -/
def Wr (u : ℕ) (x : ℝ) : Prop := ∃ z : ℤ, z = x ∧ u = z % 2 ^ 64

inductive Ap (u : ℕ) (v e : ℝ) : Prop | mk {x : ℝ} : Wr u x → |v - x| ≤ e → Ap u v e

def Mod (v e : ℝ) : Prop := ∃ n : ℤ, |v - n * 2 ^ 64| ≤ e

def sig (u : ℕ) : ℝ := (-1) ^ (u / 2 ^ 63)

theorem abs_sig (u : ℕ) : |sig u| ≤ 1 := by simp [sig]

theorem wr_cases (h : u < 2 ^ 64) : u / 2 ^ 63 = 0 ∧ sig u = 1 ∧ wr_abs u = u ∨ u / 2 ^ 63 = 1 ∧ sig u = -1 ∧ wr_abs u + u = 2 ^ 64 := by
  rw [wr_abs, wneg_eq h, sig]
  --> ⊢ u / 2 ^ 63 = 0 ∧ (-1) ^ (u / 2 ^ 63) = 1 ∧ min u ((2 ^ 64 - u) % 2 ^ 64) = u ∨ u / 2 ^ 63 = 1 ∧ (-1) ^ (u / 2 ^ 63) = -1 ∧ min u ((2 ^ 64 - u) % 2 ^ 64) + u = 2 ^ 64
  obtain e | e : u / 2 ^ 63 = 0 ∨ u / 2 ^ 63 = 1 := by omega
  exacts [.inl ⟨e, by rw [e, pow_zero], by omega⟩, .inr ⟨e, by rw [e, pow_one], by omega⟩]

namespace Wr

theorem nat (h : u < 2 ^ 64) : Wr u u := ⟨u, rfl, by omega⟩

variable (h : Wr a x) (k : Wr b y)
include h

theorem lt : a < 2 ^ 64 := by obtain ⟨z, -, h⟩ := h; /-> z : ℤ;  h : ↑a = z % 2 ^ 64 -/ omega

theorem of (e : x = y) : Wr a y := e ▸ h

theorem shift (n : ℤ) : Wr a (x + n * 2 ^ 64) := by obtain ⟨z, rfl, h⟩ := h; /-> z : ℤ;  h : ↑a = z % 2 ^ 64  ⊢ Wr a (↑z + ↑n * 2 ^ 64) -/ exact ⟨z + n * 2 ^ 64, by fl, by omega⟩

theorem eq (e : x = y ∧ 0 ≤ x ∧ x < 2 ^ 64) : a = y := by obtain ⟨⟨z, rfl, h⟩, rfl, e⟩ := And.intro h e; norm_cast at e ⊢; /-> z : ℤ;  h✝ : ↑a = z % 2 ^ 64;  h : Wr a ↑z;  e✝ : 0 ≤ ↑z ∧ ↑z < 2 ^ 64;  e : z = z ∧ 0 ≤ z ∧ z < ↑(2 ^ 64)  ⊢ ↑a = z -/ omega

theorem nat_eq (e : x = b ∧ 0 ≤ x ∧ x < 2 ^ 64) : a = b := Nat.cast_injective (h.eq e)

theorem near (k : |x - v| ≤ e ∧ 0 ≤ x ∧ x < 2 ^ 64) : |a - v| ≤ e := h.eq ⟨rfl, k.2⟩ ▸ k.1

theorem div : Wr (a / b) (a / b : ℕ) := nat ((Nat.div_le_self ..).trans_lt h.lt)

theorem neg : Wr (op__wneg a) (-x) := by rw [wneg_eq h.lt]; obtain ⟨z, rfl, h⟩ := h; /-> z : ℤ;  h : ↑a = z % 2 ^ 64  ⊢ Wr ((2 ^ 64 - a) % 2 ^ 64) (-↑z) -/ exact ⟨-z, by simp, by omega⟩

include k in
theorem sub : Wr (op__wsub a b) (x - y) := by
  rw [wsub_eq h.lt k.lt]; obtain ⟨⟨z, rfl, p⟩, w, rfl, q⟩ := And.intro h k; /-> z : ℤ;  p : ↑a = z % 2 ^ 64;  h : Wr a ↑z;  w : ℤ;  q : ↑b = w % 2 ^ 64;  k : Wr b ↑w  ⊢ Wr ((2 ^ 64 + a - b) % 2 ^ 64) (↑z - ↑w) -/ exact ⟨z - w, by simp, by omega⟩

include k in
theorem add : Wr (op__wadd a b) (x + y) := (h.sub k.neg).of (by simp)

omit h in
theorem twice {f : ℕ → ℕ} {n : ℕ} (k : ∀ {a x}, Wr a x → Wr (f a) (x * 2 ^ n)) (h : Wr a x) : Wr (f (f a)) (x * 2 ^ (n + n)) := (k (k h)).of (by ring)

theorem s1 : Wr (op__wshl1 a) (x * 2 ^ 1) := (h.add h).of (by ring)
theorem s2 : Wr (op__wshl2 a) (x * 2 ^ 2) := twice s1 h
theorem s4 : Wr (op__wshl4 a) (x * 2 ^ 4) := twice s2 h
theorem s8 : Wr (op__wshl8 a) (x * 2 ^ 8) := twice s4 h
theorem s16 : Wr (op__wshl16 a) (x * 2 ^ 16) := twice s8 h
theorem s32 : Wr (op__wshl32 a) (x * 2 ^ 32) := twice s16 h

omit h in
theorem times (a b : ℕ) : Wr (wr_mul a b) (a * b) := by
  have e : 4294967296 = 2 ^ 32 := rfl
  have l (a b) : Wr (op__wlow a b) (a % 2 ^ 32 * (b % 2 ^ 32) : ℕ) := by
    rw [op__wlow, op__wlow1, e]; /-> ⊢ Wr (a % 2 ^ 32 * (b % 2 ^ 32)) ↑(a % 2 ^ 32 * (b % 2 ^ 32)) -/ exact nat (by have := Nat.mul_lt_mul'' (a.mod_lt (Nat.two_pow_pos 32)) (b.mod_lt (Nat.two_pow_pos 32)); /-> this : a % 2 ^ 32 * (b % 2 ^ 32) < 2 ^ 32 * 2 ^ 32  ⊢ a % 2 ^ 32 * (b % 2 ^ 32) < 2 ^ 64 -/ omega)
  have m (b : ℕ) := (l a b).add (l (a / 2 ^ 32) b).s32
  --> m : ∀ (b : ℕ), Wr (op__wadd (op__wlow a b) (op__wshl32 (op__wlow (a / 2 ^ 32) b))) (↑(a % 2 ^ 32 * (b % 2 ^ 32)) + ↑(a / 2 ^ 32 % 2 ^ 32 * (b % 2 ^ 32)) * 2 ^ 32)
  simp only [wr_mul, op__wmul, e]
  --> ⊢ Wr (op__wadd (op__wadd (op__wlow a b) (op__wshl32 (op__wlow (a / 2 ^ 32) b))) (op__wshl32 (op__wadd (op__wlow a (b / 2 ^ 32)) (op__wshl32 (op__wlow (a / 2 ^ 32) (b / 2 ^ 32)))))) (↑a * ↑b)
  with_reducible refine (((m b).add (m (b / 2 ^ 32)).s32).shift
    (a / 2 ^ 32 / 2 ^ 32 * (b % 2 ^ 32 + 2 ^ 32 * (b / 2 ^ 32 % 2 ^ 32)) + a * (b / 2 ^ 32 / 2 ^ 32) : ℕ)).of ?_
  --> ⊢ ↑(a % 2 ^ 32 * (b % 2 ^ 32)) + ↑(a / 2 ^ 32 % 2 ^ 32 * (b % 2 ^ 32)) * 2 ^ 32 + (↑(a % 2 ^ 32 * (b / 2 ^ 32 % 2 ^ 32)) + ↑(a / 2 ^ 32 % 2 ^ 32 * (b / 2 ^ 32 % 2 ^ 32)) * 2 ^ 32) * 2 ^ 32 + ↑↑(a / 2 ^ 32 / 2 ^ 32 * (b % 2 ^ 32 + 2 ^ 32 * (b / 2 ^ 32 % 2 ^ 32)) + a * (b / 2 ^ 32 / 2 ^ 32)) * 2 ^ 64 = ↑a * ↑b
  simp only [Int.cast_natCast]
  --> ⊢ … + … * 2 ^ 64 = ↑a * ↑b
  simp only [Nat.cast_add, Nat.cast_mul, eq_sub_of_add_eq (mod_fact _ _), Nat.cast_pow, Nat.cast_ofNat]; ring

theorem mul_left (b : ℕ) : Wr (wr_mul b a) (b * x) := by
  obtain ⟨⟨z, rfl, p⟩, w, e, q⟩ := And.intro h (times b a)
  --> z : ℤ;  p : ↑a = z % 2 ^ 64;  h : Wr a ↑z;  w : ℤ;  e : ↑w = ↑b * ↑a;  q : ↑(wr_mul b a) = w % 2 ^ 64
  --> ⊢ Wr (wr_mul b a) (↑b * ↑z)
  exact ⟨b * z, by simp, by rw [q, show w = b * a from mod_cast e, p, Int.mul_emod, Int.emod_emod, ← Int.mul_emod]⟩

include k in
theorem mul : Wr (wr_mul a b) (x * y) := by
  obtain ⟨⟨z, rfl, p⟩, ⟨v, rfl, -⟩, w, e, q⟩ := And.intro h (And.intro k (k.mul_left a))
  --> z : ℤ;  p : ↑a = z % 2 ^ 64;  h : Wr a ↑z;  v : ℤ;  k : Wr b ↑v;  w : ℤ;  e : ↑w = ↑a * ↑v
  --> q : ↑(wr_mul a b) = w % 2 ^ 64  ⊢ Wr (wr_mul a b) (↑z * ↑v)
  exact ⟨z * v, by simp, by rw [q, show w = a * v from mod_cast e, p, Int.mul_emod, Int.emod_emod, ← Int.mul_emod]⟩

theorem centre : wr_abs a ≤ 2 ^ 63 ∧ ∃ n : ℤ, x = sig a * wr_abs a + n * 2 ^ 64 := by
  obtain ⟨⟨z, rfl, p⟩, ⟨c, s, e⟩ | ⟨c, s, e⟩⟩ := And.intro h (wr_cases h.lt) <;> refine ⟨by omega, z / 2 ^ 64 + a / 2 ^ 63, ?_⟩ <;>
    simp only [s, one_mul, neg_mul] <;> norm_cast <;> omega

/-- Reads off an approximation of a small number. -/
theorem signed (k : |v - x| ≤ e ∧ |v| + e + wr_abs a < 2 ^ 64) : |v - sig a * wr_abs a| ≤ e := by
  obtain ⟨n, h⟩ := h.centre.2
  --> n : ℤ;  h : x = sig a * ↑(wr_abs a) + ↑n * 2 ^ 64
  have : (-1 : ℝ) < n ∧ (n : ℝ) < 1 := by fl [h, k, @abs_self v, mul_abs (abs_sig a) (abs_nat (wr_abs a))]
  obtain rfl : n = 0 := by norm_cast at this; /-> this : Int.negSucc 0 < n ∧ n < 1 -/ omega
  simpa [h] using k.1

theorem small (k : |v - x| ≤ e ∧ |v| ≤ 2 ^ 63 - 1 - e) : |v - sig a * wr_abs a| ≤ e := h.signed ⟨k.1, by grw [k.2]; /-> ⊢ 2 ^ 63 - 1 - e + e + ↑(wr_abs a) < 2 ^ 64 -/ fl [h.centre.1]⟩

theorem abs (k : |x| ≤ 2 ^ 63 - 1) : x = sig a * wr_abs a ∧ wr_abs a = |x| := by
  have e : x = sig a * wr_abs a := by fl [h.small (v := x) (e := 0) (by fl [k])]
  exact ⟨e, by simp [e, sig]⟩

theorem abs_near (k : |v - x| ≤ e ∧ |v| ≤ 2 ^ 63) : |wr_abs a - (|v|)| ≤ e := by
  rcases lt_or_ge (|v| + e + wr_abs a) (2 ^ 64) with c | c
  --> c : |v| + e + ↑(wr_abs a) < 2 ^ 64
  · simpa [abs_sub_comm, sig] using (abs_abs_sub_abs_le ..).trans (h.signed ⟨k.1, c⟩)
  --> c : 2 ^ 64 ≤ |v| + e + ↑(wr_abs a)
  · fl [c, h.centre.1, sub_nonneg.2 k.2]

theorem mod : Mod (x - a) 0 := by
  obtain ⟨z, rfl, p⟩ := h
  --> z : ℤ;  p : ↑a = z % 2 ^ 64  ⊢ Mod (↑z - ↑a) 0
  exact ⟨z / 2 ^ 64, by fl [congrArg (Int.cast (R := ℝ)) (by omega : z = a + z / 2 ^ 64 * 2 ^ 64)]⟩

theorem copy (k : b < 2 ^ 64) : Wr (wr_signed a b) (sig a * b) := by
  obtain c | c := wr_cases h.lt <;> simp only [wr_signed, show 9223372036854775808 = 2 ^ 63 from rfl, c.1, c.2.1] <;> exact ((nat k).sub (nat (by omega)).s1).of (by fl)

end Wr

theorem Mod.add (h : Mod v e) (k : Mod x y) : Mod (v + x) (e + y) := by
  obtain ⟨⟨n, h⟩, m, k⟩ := And.intro h k
  --> n : ℤ;  h : |v - ↑n * 2 ^ 64| ≤ e;  m : ℤ;  k : |x - ↑m * 2 ^ 64| ≤ y
  exact ⟨n + m, by fl [h, k]⟩

theorem Mod.sub (h : Mod v e) (k : Mod x y) : Mod (v - x) (e + y) := h.add (k.elim fun n h => ⟨-n, by fl [h]⟩)

theorem Mod.of (h : Mod x y) (k : |v - x| ≤ e - y) : Mod v e := h.imp fun n h => by fl [h, k]

theorem Mod.ap {c : ℝ} (m : Mod y c) (h : Wr u x) (k : |v - x - y| ≤ e - c) : Ap u v e := m.elim fun n m => ⟨h.shift n, by fl [m, k]⟩

theorem Ap.mod : Ap u v e → Mod (v - u) e | ⟨h, k⟩ => h.mod.of (by fl [k])

theorem Ap.lt : Ap u v e → u < 2 ^ 64 | ⟨h, _⟩ => h.lt

theorem Ap.of (h : Ap u x y) (k : |v - x| ≤ e - y) : Ap u v e := h.mod.ap (.nat h.lt) (by fl [k])

theorem Ap.small : Ap u v e → |v| ≤ 2 ^ 63 - 1 - e → |v - sig u * wr_abs u| ≤ e | ⟨h, k⟩, l => h.small ⟨k, l⟩

theorem Ap.any (h : u < 2 ^ 64) (k : 2 ^ 63 ≤ e) : Ap u v e := ⟨(Wr.nat h).shift (round ((v - u) / 2 ^ 64)), by fl [k, abs_sub_round ((v - u) / 2 ^ 64)]⟩

section
open Lean Meta Elab Tactic

def wrCore (g : MVarId) : ℕ → TacticM Unit
  | 0 => return
  | n + 1 => g.withContext do
    let t := (← instantiateMVars (← g.getType)).consumeMData
    unless t.isAppOf ``Wr do return
    if ← withReducible g.assumptionCore then return
    match [(``op__wadd, ``Wr.add), (``op__wsub, ``Wr.sub), (``op__wneg, ``Wr.neg), (``wr_mul, ``Wr.mul), (``op__wshl1, ``Wr.s1), (``op__wshl2, ``Wr.s2),
      (``op__wshl4, ``Wr.s4), (``op__wshl8, ``Wr.s8), (``op__wshl16, ``Wr.s16), (``op__wshl32, ``Wr.s32), (``HDiv.hDiv, ``Wr.div)].lookup
        (t.getArg! 0).getAppFn.constName with
    | some l => (← withReducible (g.applyConst l)).forM (wrCore · n)
    | none => discard <| evalTacticAt (← `(tactic| with_reducible exact Wr.nat (by first | assumption | with_unfolding_all omega))) g

elab "wr_core" : tactic => do wrCore (← getMainGoal) 99
end

/-- `wr lemma [facts]` applies a lemma such as `Wr.eq`, finds its `Wr` from the hypotheses and `omega`, and proves the rest by `fl`. -/
macro "wr " l:term:max " [" ts:term,* "]" : tactic => `(tactic| ((with_reducible apply $l); wr_core; fl [$ts,*]))

theorem wr_mul_le (a b : ℕ) : wr_mul a b ≤ a * b := by
  obtain ⟨z, e, h⟩ := Wr.times a b
  --> z : ℤ;  e : ↑z = ↑a * ↑b;  h : ↑(wr_mul a b) = z % 2 ^ 64
  norm_cast at e; /-> e : z = ↑(a * b) -/ omega

theorem wr_sat_eq (a b : ℕ) : wr_sat a b = a * b ∨ 2 ^ 64 = wr_sat a b + 1 := by
  rw [wr_sat]; /-> ⊢ (if a ≤ 18446744073709551615 / b then a * b else 18446744073709551615) = a * b ∨ 2 ^ 64 = (if a ≤ 18446744073709551615 / b then a * b else 18446744073709551615) + 1 -/ split <;> [left; right] <;> omega

theorem wr_monus_eq (h : a < 2 ^ 64) (k : b < 2 ^ 64) : wr_monus a b = a - b := by rw [wr_monus, wsub_eq] <;> omega

example (h : a < 2 ^ 30) (k : b ≤ a) : op__wsub (op__wshl2 a) (op__wadd b (b / 2)) = 4 * a - (b + b / 2) := by wr Wr.nat_eq [h, k]

end Fx
end

section -- Fix.Words
/-! What the raw words say about the table. -/

namespace Bd
open Numerics Fx RealAbs

variable {t i j : ℕ} (k : ℕ)

theorem dv_lt : fx_dv k < 2 ^ 32 := Nat.mod_lt _ (Nat.two_pow_pos _)

theorem dp_mem : 0 < fx_dp k ∧ fx_dp k ≤ 2 ^ 32 := by rw [fx_dp, fx_gap]; /-> ⊢ 0 < op__wsub (op__wsub (tb_bits (k + 1)) (tb_bits k)) 1 % 2 ^ 32 + 1 ∧ op__wsub (op__wsub (tb_bits (k + 1)) (tb_bits k)) 1 % 2 ^ 32 + 1 ≤ 2 ^ 32 -/ omega

theorem up_spec : Wr (fx_up k) (fx_dv k - 2 ^ 31) := by have := dv_lt k; unfold fx_up; /-> this : fx_dv k < 2 ^ 32  ⊢ Wr (op__wsub (fx_dv k) (2 ^ 31)) (↑(fx_dv k) - 2 ^ 31) -/ wr Wr.of []

theorem jump_spec : fx_dv k - 2 ^ 31 = sig (fx_up k) * fx_jump k ∧ fx_jump k = |fx_dv k - 2 ^ 31| := by
  have l : |fx_dv k - 2 ^ 31| ≤ 2 ^ 31 := by fl [dv_lt k]
  have h := (up_spec k).abs (by fl [l])
  --> h : ↑(fx_dv k) - 2 ^ 31 = sig (fx_up k) * ↑(wr_abs (fx_up k)) ∧ ↑(wr_abs (fx_up k)) = |↑(fx_dv k) - 2 ^ 31|
  rwa [fx_jump, Nat.mod_eq_of_lt (by rify; grw [h.2, l]; /-> ⊢ 2 ^ 31 < 2 ^ 32 -/ norm_num)]

structure Fine : Prop where
  long : fx_dp k ≤ fx_long
  steep : fx_jump k < 2 ^ 16 * fx_dp k
  area : fx_jump k * (fx_dp k / fx_grain + 64) < 9 * 2 ^ 33

theorem mix_small (h : i < 2 ^ 19 ∧ j < 2 ^ 19) : fx_mix i j = (min i j * 2 + i + j) * 2 := by
  have e {a b} (h : a + b < 2 ^ 64) : op__wadd a b = a + b := by rw [wadd_eq] <;> omega
  rw [fx_mix, op__wshl1, op__wshl1, e (a := min i j), e (b := i), e (b := j), e] <;> omega

theorem of_seven (h : fx_seven t j = 0) (hi : j ≤ i ∧ i < j + 7 ∧ i < tb_size t) : fx_fault t i = 0 := by
  obtain ⟨e, rfl⟩ := Nat.exists_eq_add_of_le hi.1
  --> e : ℕ;  hi : j ≤ j + e ∧ j + e < j + 7 ∧ j + e < tb_size t  ⊢ fx_fault t (j + e) = 0
  exact Finset.sum_eq_zero_iff.1 h e (Finset.mem_range.2 (by omega))

theorem of_hard (hi : i + 1 ≤ tb_size t) (h : fx_hard t i (i + 1) = 0) : tb_pos t (i + 1) = tb_pos t i + fx_dp (tb_first t + i) ∧
    tb_val t (i + 1) + 2 ^ 37 = tb_val t i + 64 * fx_dv (tb_first t + i) ∧ tb_bits (tb_first t + i + 1) ≤ 18446744073709551615 ∧
    fx_jump (tb_first t + i) < 2 ^ 16 * fx_dp (tb_first t + i) ∧ (fx_jump (tb_first t + i) + fx_dp (tb_first t + i)) / 2 ^ 19 = 0 := by
  rw [fx_hard, min_eq_left hi, min_eq_left (Nat.le_of_succ_le hi)] at h
  rw [fx_jump, fx_up, fx_dv, fx_dp, Nat.add_assoc]
  simpa only [Nat.add_eq_zero_iff, Nat.zero_ne_one.ite_eq_left_iff, and_assoc] using h

variable [Has.fxw] (ht : t < 2)
include ht

theorem fault_zero (hi : i < tb_size t) : fx_fault t i = 0 := by
  have h := (Has.fxw.words t ht).1
  --> h : fx_faults t = 0
  rw [fx_faults] at h
  --> h : 2 ^ 19 - fx_long + (2 ^ 22 - fx_hmax) + fx_seven t 0 + ∑ g ∈ Finset.range (tb_size t / 6 + 1), fx_six t (6 * g) = 0
  simp only [Nat.add_eq_zero_iff, Finset.sum_eq_zero_iff, Finset.mem_range] at h
  --> h : ((2 ^ 19 - fx_long = 0 ∧ 2 ^ 22 - fx_hmax = 0) ∧ fx_seven t 0 = 0) ∧ ∀ i < tb_size t / 6 + 1, fx_six t (6 * i) = 0
  by_contra bad
  --> bad : ¬fx_fault t i = 0  ⊢ False
  have easy (j) (hj : j ≤ i ∧ i ≤ j + 1) : fx_hard t j (j + 1) = 0 := by
    have a := h.2 (j / 6) (by omega)
    --> a : fx_six t (6 * (j / 6)) = 0
    rw [fx_six] at a
    --> a : (if ∑ e ∈ Finset.range 6, fx_hard t (6 * (j / 6) + e) (6 * (j / 6) + (e + 1)) = 0 then 0 else fx_seven t (6 * (j / 6))) = 0
    split_ifs at a with b
    --> b : ∑ e ∈ Finset.range 6, fx_hard t (6 * (j / 6) + e) (6 * (j / 6) + (e + 1)) = 0;  a : 0 = 0
    · simpa only [← Nat.add_assoc, Nat.div_add_mod] using Finset.sum_eq_zero_iff.1 b (j % 6) (Finset.mem_range.2 (by omega))
    --> b : ¬∑ e ∈ Finset.range 6, fx_hard t (6 * (j / 6) + e) (6 * (j / 6) + (e + 1)) = 0
    --> a : fx_seven t (6 * (j / 6)) = 0
    · exact absurd (of_seven a (by omega)) bad
  have i0 : i ≠ 0 := fun e => bad (of_seven h.1.2 (by omega))
  obtain ⟨a, b, c, d, e⟩ := of_hard hi (easy i (by omega))
  --> a : tb_pos t (i + 1) = tb_pos t i + fx_dp (tb_first t + i)
  --> b : tb_val t (i + 1) + 2 ^ 37 = tb_val t i + 64 * fx_dv (tb_first t + i)
  --> c : tb_bits (tb_first t + i + 1) ≤ 18446744073709551615
  --> d : fx_jump (tb_first t + i) < 2 ^ 16 * fx_dp (tb_first t + i)
  --> e : (fx_jump (tb_first t + i) + fx_dp (tb_first t + i)) / 2 ^ 19 = 0
  have f := (of_hard (by omega) (easy (i - 1) (by omega))).2.2.2.2
  --> f : (fx_jump (tb_first t + (i - 1)) + fx_dp (tb_first t + (i - 1))) / 2 ^ 19 = 0
  have p := (dp_mem (tb_first t + i)).1
  --> p : 0 < fx_dp (tb_first t + i)
  have q := (dp_mem (tb_first t + (i - 1))).1
  --> q : 0 < fx_dp (tb_first t + (i - 1))
  have r := Nat.div_le_div_left (a := fx_dp (tb_first t + i)) Has.fxw.grain.1 (by norm_num)
  --> r : fx_dp (tb_first t + i) / fx_grain ≤ fx_dp (tb_first t + i) / 64
  have s := h.1.1
  --> s : 2 ^ 19 - fx_long = 0 ∧ 2 ^ 22 - fx_hmax = 0
  refine bad (if_pos ⟨a, b, c, ?_⟩)
  --> ⊢ fx_dp (tb_first t + i) ≤ fx_long ∧ fx_jump (tb_first t + i) < 2 ^ 16 * fx_dp (tb_first t + i) ∧ fx_jump (tb_first t + i) * (fx_dp (tb_first t + i) / fx_grain + 64) < 9 * 2 ^ 33 ∧ 8 ≤ fx_knot t i ∧ fx_knot t i ≤ fx_hmax ∧ fx_knot t i / 2 ^ 22 < min (fx_before t i) (fx_dp (tb_first t + i))
  rw [fx_knot, fx_before, if_neg i0, if_pos hi]
  --> ⊢ fx_dp (tb_first t + i) ≤ fx_long ∧ … ∧ … ∧ 8 ≤ fx_mix (fx_dp (tb_first t + (i - 1))) (fx_dp (tb_first t + i)) ∧ fx_mix (fx_dp (tb_first t + (i - 1))) (fx_dp (tb_first t + i)) ≤ fx_hmax ∧ fx_mix (fx_dp (tb_first t + (i - 1))) (fx_dp (tb_first t + i)) / 2 ^ 22 < min (fx_dp (tb_first t + (i - 1))) (fx_dp (tb_first t + i))
  clear * - d e f p q r s
  have m := mix_small (i := fx_dp (tb_first t + (i - 1))) (j := fx_dp (tb_first t + i)) (by omega)
  --> m : fx_mix (fx_dp (tb_first t + (i - 1))) (fx_dp (tb_first t + i)) = (min (fx_dp (tb_first t + (i - 1))) (fx_dp (tb_first t + i)) * 2 + fx_dp (tb_first t + (i - 1)) + fx_dp (tb_first t + i)) * 2
  have := Nat.mul_le_mul (by omega : fx_jump (tb_first t + i) ≤ 2 ^ 19) (by omega : fx_dp (tb_first t + i) / fx_grain + 64 ≤ 2 ^ 14)
  --> this : fx_jump (tb_first t + i) * (fx_dp (tb_first t + i) / fx_grain + 64) ≤ 2 ^ 19 * 2 ^ 14
  omega

theorem no_fault (hi : i < tb_size t) : (tb_pos t (i + 1) = tb_pos t i + fx_dp (tb_first t + i) ∧
    tb_val t (i + 1) + 2 ^ 37 = tb_val t i + 64 * fx_dv (tb_first t + i)) ∧ tb_bits (tb_first t + i + 1) < 2 ^ 64 ∧ Fine (tb_first t + i) ∧
    8 ≤ fx_knot t i ∧ fx_knot t i ≤ fx_hmax ∧ fx_knot t i / 2 ^ 22 < min (fx_before t i) (fx_dp (tb_first t + i)) := by
  obtain ⟨a, b, c, d, e, f, g⟩ := one_ne_zero.symm.ite_eq_left_iff.1 (fault_zero ht hi)
  --> a : tb_pos t (i + 1) = tb_pos t i + fx_dp (tb_first t + i)
  --> b : tb_val t (i + 1) + 2 ^ 37 = tb_val t i + 64 * fx_dv (tb_first t + i)
  --> c : tb_bits (tb_first t + i + 1) ≤ 18446744073709551615;  d : fx_dp (tb_first t + i) ≤ fx_long
  --> e : fx_jump (tb_first t + i) < 2 ^ 16 * fx_dp (tb_first t + i)
  --> f : fx_jump (tb_first t + i) * (fx_dp (tb_first t + i) / fx_grain + 64) < 9 * 2 ^ 33
  --> g : 8 ≤ fx_knot t i ∧ fx_knot t i ≤ fx_hmax ∧ fx_knot t i / 2 ^ 22 < min (fx_before t i) (fx_dp (tb_first t + i))
  exact ⟨⟨a, b⟩, Nat.lt_succ_of_le c, ⟨d, e, f⟩, g⟩

theorem fine (hi : i < tb_size t) : Fine (tb_first t + i) := (no_fault ht hi).2.2.1

theorem dp_le (hi : i < tb_size t) : fx_dp (tb_first t + i) ≤ fx_long := (fine ht hi).long

theorem word_step (hi : i < tb_size t) : tb_pos t (i + 1) = tb_pos t i + fx_dp (tb_first t + i) ∧
    tb_val t (i + 1) + 2 ^ 37 = tb_val t i + 64 * fx_dv (tb_first t + i) ∧
    fx_abs (fx_dv (tb_first t + i)) (2 ^ 31) < 2 ^ 16 * fx_dp (tb_first t + i) := by
  refine and_assoc.1 ⟨(no_fault ht hi).1, (fine ht hi).steep.trans_le' ?_⟩
  --> ⊢ fx_abs (fx_dv (tb_first t + i)) (2 ^ 31) ≤ fx_jump (tb_first t + i)
  generalize tb_first t + i = k
  --> k : ℕ  ⊢ fx_abs (fx_dv k) (2 ^ 31) ≤ fx_jump k
  have : fx_dv k ≤ 2 ^ 31 + fx_jump k ∧ 2 ^ 31 ≤ fx_dv k + fx_jump k := by rify; /-> ⊢ ↑(fx_dv k) ≤ 2 ^ 31 + ↑(fx_jump k) ∧ 2 ^ 31 ≤ ↑(fx_dv k) + ↑(fx_jump k) -/ fl [(jump_spec k).2.ge]
  unfold fx_abs; /-> ⊢ 2 ^ 31 - min (fx_dv k) (2 * 2 ^ 31 - fx_dv k) ≤ fx_jump k -/ omega

theorem bits_lt (hi : i ≤ tb_size t) : tb_bits (tb_first t + i) < 2 ^ 64 := by
  cases i
  --> hi : 0 ≤ tb_size t  ⊢ tb_bits (tb_first t + 0) < 2 ^ 64
  exacts [by rw [Nat.add_zero, (Has.fxw.words t ht).2.1]; omega, (no_fault ht hi).2.1]

theorem knot_mem (hi : i < tb_size t) (h : j = i ∨ j = i + 1) : 8 ≤ fx_knot t j ∧ fx_knot t j ≤ fx_hmax ∧ fx_knot t j < 2 ^ 22 * fx_dp (tb_first t + i) := by
  obtain ⟨n, l, e, f⟩ : ∃ n < tb_size t, fx_knot t j = fx_knot t n ∧ min (fx_before t n) (fx_dp (tb_first t + n)) ≤ fx_dp (tb_first t + i) := by
    obtain rfl | rfl := h
    --> hi : j < tb_size t  ⊢ ∃ n < tb_size t, fx_knot t j = fx_knot t n ∧ … ≤ fx_dp (tb_first t + j)
    · exact ⟨j, hi, rfl, min_le_right ..⟩
    --> ⊢ ∃ n < tb_size t, fx_knot t (i + 1) = fx_knot t n ∧ …
    obtain e | l := (Nat.add_one_le_of_lt hi).eq_or_lt
    --> e : i + 1 = tb_size t
    · exact ⟨0, hi.pos, e ▸ knot_last t, min_le_of_left_le (by rw [fx_before, if_pos rfl, ← e, Nat.add_sub_cancel])⟩
    --> l : i + 1 < tb_size t
    · exact ⟨_, l, rfl, min_le_of_left_le (by rw [fx_before, if_neg i.succ_ne_zero, Nat.add_sub_cancel])⟩
  have := (no_fault ht l).2.2.2
  --> this : 8 ≤ fx_knot t n ∧ fx_knot t n ≤ fx_hmax ∧ fx_knot t n / 2 ^ 22 < min (fx_before t n) (fx_dp (tb_first t + n))
  clear * - this e f; omega

omit ht in
open Has.fxw in
@[instance] theorem sane : Sane where
  size h := le_add_self.trans_lt (ends _ h).1
  zero h := (ends _ h).2.1
  last h := (ends _ h).2.2.1
  val h := (ends _ h).2.2.2
  lt h hi := (word_step h hi).1 ▸ Nat.lt_add_of_pos_right (dp_mem _).1
  h {t i} h hi := by
    --> ⊢ 8 ≤ fx_knot t i ∧ fx_knot t i ≤ fx_hmax
    have : tb_size t ≠ 0 := fun e => by have ⟨_, a, b, _⟩ := ends _ h; rw [e, a] at b; /-> e : tb_size t = 0;  left✝ : tb_first t + tb_size t < 2 ^ 32;  a : tb_pos t 0 = 0;  b : 0 = 2 ^ 43;  right✝ : tb_val t (tb_size t) = tb_val t 0 + 3 * 2 ^ 46 * t  ⊢ False -/ omega
    exact (knot_mem (i := i - 1) h (by omega) (by omega)).imp_right And.left

theorem word_eq (hi : i ≤ tb_size t) :
    tb_bits (tb_first t + i) % 2 ^ 32 = tb_pos t i % 2 ^ 32 ∧ tb_bits (tb_first t + i) / 2 ^ 32 % 2 ^ 32 * 64 = tb_val t i % 2 ^ 38 := by
  induction i with
  --> hi : 0 ≤ tb_size t
  --> ⊢ tb_bits (tb_first t + 0) % 2 ^ 32 = tb_pos t 0 % 2 ^ 32 ∧ tb_bits (tb_first t + 0) / 2 ^ 32 % 2 ^ 32 * 64 = tb_val t 0 % 2 ^ 38
  | zero => have ⟨_, a, _⟩ := Has.fxw.words t ht; rw [Nat.add_zero, a, Sane.zero ht]; /-> left✝ : fx_faults t = 0;  a : tb_bits (tb_first t) = tb_val t 0 % 2 ^ 38 * 2 ^ 26;  right✝ : tb_val t 0 % 64 = 0  ⊢ tb_val t 0 % 2 ^ 38 * 2 ^ 26 % 2 ^ 32 = 0 % 2 ^ 32 ∧ tb_val t 0 % 2 ^ 38 * 2 ^ 26 / 2 ^ 32 % 2 ^ 32 * 64 = tb_val t 0 % 2 ^ 38 -/ omega
  | succ i ih =>
    --> ih : i ≤ tb_size t → tb_bits (tb_first t + i) % 2 ^ 32 = tb_pos t i % 2 ^ 32 ∧ tb_bits (tb_first t + i) / 2 ^ 32 % 2 ^ 32 * 64 = tb_val t i % 2 ^ 38
    --> hi : i + 1 ≤ tb_size t
    --> ⊢ tb_bits (tb_first t + (i + 1)) % 2 ^ 32 = tb_pos t (i + 1) % 2 ^ 32 ∧ tb_bits (tb_first t + (i + 1)) / 2 ^ 32 % 2 ^ 32 * 64 = tb_val t (i + 1) % 2 ^ 38
    obtain ⟨⟨a, b⟩, l, -⟩ := no_fault ht hi
    --> a : tb_pos t (i + 1) = tb_pos t i + fx_dp (tb_first t + i)
    --> b : tb_val t (i + 1) + 2 ^ 37 = tb_val t i + 64 * fx_dv (tb_first t + i)
    --> l : tb_bits (tb_first t + i + 1) < 2 ^ 64
    have ⟨c, d⟩ := ih (Nat.le_of_lt hi)
    --> c : tb_bits (tb_first t + i) % 2 ^ 32 = tb_pos t i % 2 ^ 32
    --> d : tb_bits (tb_first t + i) / 2 ^ 32 % 2 ^ 32 * 64 = tb_val t i % 2 ^ 38
    have m := bits_lt ht (Nat.le_of_lt hi)
    --> m : tb_bits (tb_first t + i) < 2 ^ 64
    have f {a b c} (h : a < 2 ^ 64 ∧ b < 2 ^ 64 ∧ c < 2 ^ 64) : (op__wsub (op__wsub a b) c % 2 ^ 32 + c + b) % 2 ^ 32 = a % 2 ^ 32 := by
      clear * - h; rw [wsub_eq h.1 h.2.1, wsub_eq] <;> omega
    rw [← Nat.add_assoc, ← f (c := 1) ⟨l, m, by decide⟩, ← f (a := _ / _) (b := tb_bits (tb_first t + i) / 2 ^ 32) (c := 2 ^ 31) (by clear * - l m; /-> ⊢ tb_bits (tb_first t + i + 1) / 2 ^ 32 < 2 ^ 64 ∧ tb_bits (tb_first t + i) / 2 ^ 32 < 2 ^ 64 ∧ 2 ^ 31 < 2 ^ 64 -/ omega),
      ← fx_gap, ← fx_dp, ← fx_dv]
    --> ⊢ (fx_dp (tb_first t + i) + tb_bits (tb_first t + i)) % 2 ^ 32 = tb_pos t (i + 1) % 2 ^ 32 ∧ (fx_dv (tb_first t + i) + 2 ^ 31 + tb_bits (tb_first t + i) / 2 ^ 32) % 2 ^ 32 * 64 = tb_val t (i + 1) % 2 ^ 38
    exact ⟨by clear * - a c; omega, by clear * - b d; /-> ⊢ (fx_dv (tb_first t + i) + 2 ^ 31 + tb_bits (tb_first t + i) / 2 ^ 32) % 2 ^ 32 * 64 = tb_val t (i + 1) % 2 ^ 38 -/ omega⟩

end Bd
end

section -- Fix.Map
namespace Fx
open Geo Numerics

variable {x d : ℕ} {s u : ℝ}

theorem hi_eq (a b : ℕ) : fx_hi a b = a * b / 2 ^ 32 := by
  have h := congrArg (a * ·) (Nat.div_add_mod' b (2 ^ 32))
  --> h : a * (b / 2 ^ 32 * 2 ^ 32 + b % 2 ^ 32) = a * b
  have k := congrArg (· * (b % 2 ^ 32)) (Nat.div_add_mod a (2 ^ 32))
  --> k : (2 ^ 32 * (a / 2 ^ 32) + a % 2 ^ 32) * (b % 2 ^ 32) = a * (b % 2 ^ 32)
  simp only [mul_add, ← mul_assoc] at h
  --> h : a * (b / 2 ^ 32) * 2 ^ 32 + a * (b % 2 ^ 32) = a * b
  simp only [add_mul, mul_assoc] at k
  --> k : 2 ^ 32 * (a / 2 ^ 32 * (b % 2 ^ 32)) + a % 2 ^ 32 * (b % 2 ^ 32) = a * (b % 2 ^ 32)
  unfold fx_hi; /-> ⊢ a * (b / 2 ^ 32) + a / 2 ^ 32 * (b % 2 ^ 32) + a % 2 ^ 32 * (b % 2 ^ 32) / 2 ^ 32 = a * b / 2 ^ 32 -/ omega

theorem mul_spec (a : ℕ) {b : ℕ} (hb : b ≤ 2 ^ 46) :
    (fx_mul a b : ℝ) ≤ 2 ^ 60 + (a - 2 ^ 46) * b / 2 ^ 32 ∧ 2 ^ 60 + (a - 2 ^ 46) * b / 2 ^ 32 ≤ (fx_mul a b + 1 : ℝ) := by
  rw [fx_mul, hi_eq]; /-> ⊢ ↑(a * b / 2 ^ 32 + (2 ^ 46 - b) * 2 ^ 14) ≤ … ∧ … ≤ ↑(a * b / 2 ^ 32 + (2 ^ 46 - b) * 2 ^ 14) + 1 -/ fl

theorem cast_dist (a b : ℕ) : (fx_dist a b : ℝ) = |(a - b : ℝ)| := by
  rw [fx_dist, Nat.cast_sub min_le_max]; /-> ⊢ ↑(max a b) - ↑(min a b) = |↑a - ↑b| -/ simp [max_sub_min_eq_abs']

theorem pos_le (hx : x ≤ 2 ^ 61) : (x / 2 ^ 60 : ℝ) ≤ 2 := by fl [hx]

theorem D_spec (b : Bool) (hx : x ≤ 2 ^ 61) : (fx_D b.toNat x : ℝ) = D b (x / 2 ^ 60) * 2 ^ 62 := by
  have e : (fx_D b.toNat x : ℤ) =
      if b then max (11 * 2 ^ 60 - 15 * x : ℤ) (7 * x - 3 * 2 ^ 60) else max (7 * 2 ^ 60 - 3 * x : ℤ) (11 * x - 15 * 2 ^ 60) := by
    cases b <;> simp only [fx_D, Bool.toNat_false, Bool.toNat_true, one_ne_zero, if_true, if_false, Bool.false_eq_true] <;> split <;> omega
  have m (a b : ℝ) : max a b / 4 * 2 ^ 62 = max (a * 2 ^ 60) (b * 2 ^ 60) := by rw [← max_mul_of_nonneg _ _ (by simp)]; /-> ⊢ max a b / 4 * 2 ^ 62 = max a b * 2 ^ 60 -/ ring
  rw [← Int.cast_natCast, e]
  --> ⊢ ↑(if b = true then max (11 * 2 ^ 60 - 15 * ↑x) (7 * ↑x - 3 * 2 ^ 60) else max (7 * 2 ^ 60 - 3 * ↑x) (11 * ↑x - 15 * 2 ^ 60)) = D b (↑x / 2 ^ 60) * 2 ^ 62
  cases b
  --> e : ↑(fx_D false.toNat x) = if false = true then … else …
  --> ⊢ ↑(if false = true then … else …) = D false (↑x / 2 ^ 60) * 2 ^ 62
  · rw [D_false (by positivity) (pos_le hx), m]; simp; /-> ⊢ max (8070450532247928832 - 3 * ↑x) (11 * ↑x - 17293822569102704640) = max ((7 - 3 * (↑x / 2 ^ 60)) * 2 ^ 60) ((11 * (↑x / 2 ^ 60) - 15) * 2 ^ 60) -/ ring_nf
  --> e : ↑(fx_D true.toNat x) = if true = true then … else …
  --> ⊢ ↑(if true = true then … else …) = D true (↑x / 2 ^ 60) * 2 ^ 62
  · rw [D_true (by positivity) (pos_le hx), m]; simp; /-> ⊢ max (12682136550675316736 - 15 * ↑x) (7 * ↑x - 3458764513820540928) = max ((11 - 15 * (↑x / 2 ^ 60)) * 2 ^ 60) ((7 * (↑x / 2 ^ 60) - 3) * 2 ^ 60) -/ ring_nf

theorem inv_spec (h0 : 4 / 11 ≤ u) (h1 : u ≤ 11 / 4) (e : d * u = 2 ^ 62) :
    fx_inv d ≤ u * 2 ^ 62 ∧ u * 2 ^ 62 ≤ fx_inv d + 4 * u + 14 := by
  have hd : 2 ^ 64 ≤ 11 * d := by rify; /-> ⊢ 2 ^ 64 ≤ 11 * ↑d -/ linear_combination 4 * d * h1 - 4 * e
  have hu : 0 < u := by positivity
  unfold fx_inv
  --> ⊢ ↑(have h := d / 2 ^ 30 + 1; have q := min (2 ^ 62 / h) (11 * 2 ^ 28); have r := 2 ^ 62 % h * 2 ^ 30 + q * (2 ^ 30 - d % 2 ^ 30); q * 2 ^ 32 + r / 2 ^ 32 * q / 2 ^ 28) ≤ u * 2 ^ 62 ∧ u * 2 ^ 62 ≤ ↑(have h := d / 2 ^ 30 + 1; have q := min (2 ^ 62 / h) (11 * 2 ^ 28); have r := 2 ^ 62 % h * 2 ^ 30 + q * (2 ^ 30 - d % 2 ^ 30); q * 2 ^ 32 + r / 2 ^ 32 * q / 2 ^ 28) + 4 * u + 14
  extract_lets h q r
  --> h q r : ℕ
  --> ⊢ ↑(q * 2 ^ 32 + r / 2 ^ 32 * q / 2 ^ 28) ≤ u * 2 ^ 62 ∧ u * 2 ^ 62 ≤ ↑(q * 2 ^ 32 + r / 2 ^ 32 * q / 2 ^ 28) + 4 * u + 14
  have hq : q = 2 ^ 62 / h := min_eq_left (Nat.div_le_of_le_mul (by omega))
  have hr : r + q * d = 2 ^ 92 := by
    have a : 2 ^ 62 % h + h * q = 2 ^ 62 := by rw [hq, Nat.mod_add_div]
    have b := congrArg (q * ·) (by omega : 2 ^ 30 - d % 2 ^ 30 + d = h * 2 ^ 30)
    --> b : q * (2 ^ 30 - d % 2 ^ 30 + d) = q * (h * 2 ^ 30)
    simp only [mul_add, ← mul_assoc, mul_comm q h] at b
    --> b : q * (2 ^ 30 - d % 2 ^ 30) + q * d = h * q * 2 ^ 30
    omega
  have rl : r ≤ d + q * 2 ^ 30 :=
    add_le_add (by have := Nat.mod_lt (2 ^ 62) (y := h) (by omega); omega) (Nat.mul_le_mul_left _ (Nat.sub_le ..))
  clear_value r q
  rify at hr rl
  --> hr : ↑r + ↑q * ↑d = 2 ^ 92;  rl : ↑r ≤ ↑d + ↑q * 2 ^ 30
  have eq : (q : ℝ) = u * 2 ^ 30 - r * u / 2 ^ 62 := by linear_combination (u * hr - q * e) / 2 ^ 62
  have ql : (q : ℝ) ≤ u * 2 ^ 30 := eq.trans_le (sub_le_self _ (by positivity))
  have ru : r * r * u ≤ 13 * 2 ^ 122 := by
    have dl : (d : ℝ) ≤ (137 / 44 - u) * 2 ^ 62 := by
      linear_combination (d : ℝ) * mul_nonneg (sub_nonneg.2 h0) (sub_nonneg.2 h1) + (137 / 44 - u) * e
    grw [← sq, rl, ql]
    --> ⊢ (↑d + u * 2 ^ 30 * 2 ^ 30) ^ 2 * u ≤ 13 * 2 ^ 122
    linear_combination 2 ^ 62 * dl + (d + 2 ^ 61 * u) * e + 2 ^ 120 * u * (u + 11 / 4) * h1 + 7 * 2 ^ 116 * h0
  have k := div_fact r (2 ^ 32)
  --> k : ↑(r / 2 ^ 32) ≤ ↑r / ↑(2 ^ 32) ∧ ↑r / ↑(2 ^ 32) < ↑(r / 2 ^ 32) + 1
  fl [ru, ql, eq, congrArg ((r : ℝ) * ·) eq, show 0 ≤ r * r * u by positivity, mul_le_mul_of_nonneg_right k.1 q.cast_nonneg,
    mul_le_mul_of_nonneg_right k.2.le q.cast_nonneg]

theorem inv_D (b : Bool) (hx : x ≤ 2 ^ 61) : fx_inv (fx_D b.toNat x) ≤ D b (1 - T b (x / 2 ^ 60)) * 2 ^ 62 ∧
    D b (1 - T b (x / 2 ^ 60)) * 2 ^ 62 ≤ fx_inv (fx_D b.toNat x) + 4 * D b (1 - T b (x / 2 ^ 60)) + 14 :=
  inv_spec (D_mem ..).1 (D_mem ..).2 (by rw [D_spec b hx]; /-> ⊢ D b (↑x / 2 ^ 60) * 2 ^ 62 * D b (1 - T b (↑x / 2 ^ 60)) = 2 ^ 62 -/ linear_combination 2 ^ 62 * D_flip b (x / 2 ^ 60))

theorem T_spec (b : Bool) (hx : x ≤ 2 ^ 61) : |fx_T b.toNat x - T b (x / 2 ^ 60) * 2 ^ 60| ≤ 4 := by
  have k := inv_D b hx
  --> k : ↑(fx_inv (fx_D b.toNat x)) ≤ D b (1 - T b (↑x / 2 ^ 60)) * 2 ^ 62 ∧ D b (1 - T b (↑x / 2 ^ 60)) * 2 ^ 62 ≤ ↑(fx_inv (fx_D b.toNat x)) + 4 * D b (1 - T b (↑x / 2 ^ 60)) + 14
  have h2 := pos_le hx
  --> h2 : ↑x / 2 ^ 60 ≤ 2
  have h0 : (0 : ℝ) ≤ x / 2 ^ 60 := by positivity
  set s : ℝ := x / 2 ^ 60 with hs
  --> ⊢ |↑(fx_T b.toNat x) - T b s * 2 ^ 60| ≤ 4
  have e := D_flip b s
  --> e : D b (1 - T b s) * D b s = 1
  have m := D_mem b (1 - T b s)
  --> m : 4 / 11 ≤ D b (1 - T b s) ∧ D b (1 - T b s) ≤ 11 / 4
  have m' := D_false_mem (1 - T b s)
  --> m' : 4 / 7 ≤ D false (1 - T b s) ∧ D false (1 - T b s) ≤ 7 / 4
  have v (a : ℝ) : a / D b s = a * D b (1 - T b s) := by rw [eq_inv_of_mul_eq_one_left e]; /-> ⊢ a / D b s = a * (D b s)⁻¹ -/ rfl
  cases b <;> simp only [fx_T, Bool.toNat_false, Bool.toNat_true, one_ne_zero, if_true, if_false] at k ⊢ <;> split_ifs with c
  --> k : ↑(fx_inv (fx_D 0 x)) ≤ D false (1 - T false s) * 2 ^ 62 ∧ D false (1 - T false s) * 2 ^ 62 ≤ ↑(fx_inv (fx_D 0 x)) + 4 * D false (1 - T false s) + 14
  --> e : D false (1 - T false s) * D false s = 1
  --> m : 4 / 11 ≤ D false (1 - T false s) ∧ D false (1 - T false s) ≤ 11 / 4
  --> m' : 4 / 7 ≤ D false (1 - T false s) ∧ D false (1 - T false s) ≤ 7 / 4
  --> v : ∀ (a : ℝ), a / D false s = a * D false (1 - T false s);  c : x ≤ 11 * 2 ^ 60 / 7
  --> ⊢ |↑((fx_inv (fx_D 0 x) + (2 ^ 61 + 11)) / 3) - T false s * 2 ^ 60| ≤ 4
  · have c : s ≤ 11 / 7 := by fl [c, hs]
    fl [k, m', v _ ▸ T_false_lo h0 c, D_false_lo h0 c ▸ e,
      Nat.lt_div_mul_add (a := fx_inv (fx_D 0 x) + (2 ^ 61 + 11)) three_pos]
  --> k : ↑(fx_inv (fx_D 0 x)) ≤ D false (1 - T false s) * 2 ^ 62 ∧ D false (1 - T false s) * 2 ^ 62 ≤ ↑(fx_inv (fx_D 0 x)) + 4 * D false (1 - T false s) + 14
  --> e : D false (1 - T false s) * D false s = 1
  --> m : 4 / 11 ≤ D false (1 - T false s) ∧ D false (1 - T false s) ≤ 11 / 4
  --> m' : 4 / 7 ≤ D false (1 - T false s) ∧ D false (1 - T false s) ≤ 7 / 4
  --> v : ∀ (a : ℝ), a / D false s = a * D false (1 - T false s);  c : ¬x ≤ 11 * 2 ^ 60 / 7
  --> ⊢ |↑(3 * 2 ^ 60 + (7 * 2 ^ 60 - fx_inv (fx_D 0 x)) / 11) - T false s * 2 ^ 60| ≤ 4
  · have c : 11 / 7 ≤ s := by fl [not_le.1 c, hs]
    have : fx_inv (fx_D 0 x) ≤ 7 * 2 ^ 60 := by rify; /-> ⊢ ↑(fx_inv (fx_D 0 x)) ≤ 7 * 2 ^ 60 -/ fl [k, m']
    fl [k, m', v _ ▸ T_false_hi c h2, D_false_hi c h2 ▸ e]
  --> k : ↑(fx_inv (fx_D 1 x)) ≤ D true (1 - T true s) * 2 ^ 62 ∧ D true (1 - T true s) * 2 ^ 62 ≤ ↑(fx_inv (fx_D 1 x)) + 4 * D true (1 - T true s) + 14
  --> e : D true (1 - T true s) * D true s = 1
  --> m : 4 / 11 ≤ D true (1 - T true s) ∧ D true (1 - T true s) ≤ 11 / 4
  --> m' : 4 / 7 ≤ D false (1 - T true s) ∧ D false (1 - T true s) ≤ 7 / 4
  --> v : ∀ (a : ℝ), a / D true s = a * D true (1 - T true s);  c : x ≤ 7 * 2 ^ 60 / 11
  --> ⊢ |↑((fx_inv (fx_D 1 x) + 2 ^ 62) / 15) - T true s * 2 ^ 60| ≤ 4
  · have c : s ≤ 7 / 11 := by fl [c, hs]
    fl [k, m, v _ ▸ T_true_lo h0 c, D_true_lo h0 c ▸ e]
  --> k : ↑(fx_inv (fx_D 1 x)) ≤ D true (1 - T true s) * 2 ^ 62 ∧ D true (1 - T true s) * 2 ^ 62 ≤ ↑(fx_inv (fx_D 1 x)) + 4 * D true (1 - T true s) + 14
  --> e : D true (1 - T true s) * D true s = 1
  --> m : 4 / 11 ≤ D true (1 - T true s) ∧ D true (1 - T true s) ≤ 11 / 4
  --> m' : 4 / 7 ≤ D false (1 - T true s) ∧ D false (1 - T true s) ≤ 7 / 4
  --> v : ∀ (a : ℝ), a / D true s = a * D true (1 - T true s);  c : ¬x ≤ 7 * 2 ^ 60 / 11
  --> ⊢ |↑(2 ^ 60 + (11 * 2 ^ 60 - fx_inv (fx_D 1 x)) / 7) - T true s * 2 ^ 60| ≤ 4
  · have c : 7 / 11 ≤ s := by fl [not_le.1 c, hs]
    have : fx_inv (fx_D 1 x) ≤ 11 * 2 ^ 60 := by rify; /-> ⊢ ↑(fx_inv (fx_D 1 x)) ≤ 11 * 2 ^ 60 -/ fl [k, m]
    fl [k, m, v _ ▸ T_true_hi c h2, D_true_hi c h2 ▸ e]

theorem dT_eq (b : Bool) (s : ℝ) : dT b s = D b (1 - T b s) ^ 2 := by simp [dT, eq_inv_of_mul_eq_one_left (D_flip b s)]

theorem sq_spec {v : ℕ} (h : u ≤ 11 / 4) (k : v ≤ u * 2 ^ 30 ∧ u * 2 ^ 30 ≤ v + 1.01) :
    |((v * v / 2 ^ 28 + 12 : ℕ) : ℝ) - u ^ 2 * 2 ^ 32| ≤ 13 := by
  have p : 0 ≤ u * 2 ^ 30 + v := by fl [k]
  fl [k, h, mul_le_mul_of_nonneg_left k.1 p, mul_le_mul_of_nonneg_left k.2 p]

theorem dT_spec (b : Bool) (hx : x ≤ 2 ^ 61) : |fx_dT b.toNat x - dT b (x / 2 ^ 60) * 2 ^ 32| ≤ 13 := by
  rw [dT_eq, fx_dT]
  --> ⊢ |↑(fx_inv (fx_D b.toNat x) / 2 ^ 32 * (fx_inv (fx_D b.toNat x) / 2 ^ 32) / 2 ^ 28 + 12) - D b (1 - T b (↑x / 2 ^ 60)) ^ 2 * 2 ^ 32| ≤ 13
  exact sq_spec (D_mem ..).2 (by fl [inv_D b hx, D_mem b (1 - T b (x / 2 ^ 60))])

theorem aD_eq (b : Bool) (h0 : 0 ≤ s) (h2 : s ≤ 2) : fx_aD b.toNat s = D b s := by
  cases b <;> simp [fx_aD, D_true h0 h2, D_false h0 h2] <;> ring

theorem aT_eq (b : Bool) (h0 : 0 ≤ s) (h2 : s ≤ 2) : fx_aT b.toNat s = T b s := by
  simp only [fx_aT, aD_eq b h0 h2]
  --> ⊢ (if b.toNat = 0 then if 7 * s ≤ 11 then 2 + (s - 1) / D b s else 4 - (s - 1) / D b s else if 11 * s ≤ 7 then -((s - 1) / D b s) else 2 + (s - 1) / D b s) = T b s
  cases b <;> simp <;> split_ifs
  --> h✝ : 7 * s ≤ 11  ⊢ 2 + (s - 1) / D false s = T false s
  · rw [T_false_lo h0]; /-> ⊢ s ≤ 11 / 7 -/ linarith
  --> h✝ : ¬7 * s ≤ 11  ⊢ 4 - (s - 1) / D false s = T false s
  · rw [T_false_hi _ h2]; /-> ⊢ 11 / 7 ≤ s -/ linarith
  --> h✝ : 11 * s ≤ 7  ⊢ -((s - 1) / D true s) = T true s
  · rw [T_true_lo h0 (by linarith)]; /-> ⊢ -((s - 1) / D true s) = (1 - s) / D true s -/ ring
  --> h✝ : ¬11 * s ≤ 7  ⊢ 2 + (s - 1) / D true s = T true s
  · rw [T_true_hi _ h2]; /-> ⊢ 7 / 11 ≤ s -/ linarith

theorem T_mem (b : Bool) (h0 : 0 ≤ s) (h2 : s ≤ 2) : 1 / 3 < T b s ∧ T b s < 7 / 2 := by
  have k : 1 / 3 < T b 0 ∧ T b 0 < 3 / 2 := by cases b <;> norm_num [← aT_eq, fx_aT, fx_aD]
  fl [k, (T_mono b).monotone h0, (T_mono b).monotone (h2.trans (zero_add 2).ge), T_add_two b 0]

theorem turn_ite (h0 : 0 ≤ s) (h4 : s < 4) : turn s = (if s < 2 then 0 else 1 : ℕ) := by
  apply turn_eq <;> split_ifs <;> push_cast <;> linarith

theorem ared_eq (h0 : 0 ≤ s) (h4 : s < 4) : fx_ared s = red s := by
  rw [fx_ared, red, turn_ite h0 h4]; /-> ⊢ (if s < 2 then s else s - 2) = s - 2 * ↑↑(if s < 2 then 0 else 1) -/ split_ifs <;> simp

end Fx
end

section -- Fix.Phi
namespace Fx
open Geo Numerics

variable {x : ℕ} {s : ℝ}

theorem apow_eq (u v : ℝ) : ∀ k, fx_apow u v k = rePow u v k
  | 0 | 1 => by simp [fx_apow, rePow]
  | k + 2 => by rw [fx_apow]; /-> ⊢ (if k + 2 = 0 then 1 else if k + 2 = 1 then u else 2 * u * fx_apow u v (k + 2 - 1) - v * fx_apow u v (k + 2 - 2)) = rePow u v (k + 2) -/ simp [rePow, apow_eq u v k, apow_eq u v (k + 1)]

theorem alog_eq (A B C : ℝ) (k : ℕ) : fx_alog A B C k s = logCoef A B C k s := by
  simp only [fx_alog, logCoef, apow_eq, show C - (B + (B - A * s)) * s = A * s ^ 2 - 2 * B * s + C by ring]
  --> ⊢ (if k = 0 then Real.log (A * s ^ 2 - 2 * B * s + C) * 0.5 else if k = 1 then -(B - A * s) / (A * s ^ 2 - 2 * B * s + C) else -rePow ((B - A * s) / (A * s ^ 2 - 2 * B * s + C)) (A / (A * s ^ 2 - 2 * B * s + C)) k / ↑k) = if k = 0 then Real.log (A * s ^ 2 - 2 * B * s + C) / 2 else -rePow ((B - A * s) / (A * s ^ 2 - 2 * B * s + C)) (A / (A * s ^ 2 - 2 * B * s + C)) k / ↑k
  rcases k with _ | _ | k <;> simp [rePow] <;> ring

theorem acoef_eq (j k : ℕ) : fx_acoef j k s = phiCoef j k s := by simp only [fx_acoef, phiCoef, alog_eq]

theorem aphi_eq (h0 : 0 ≤ s) (h2 : s ≤ 2) : fx_aphi 0 s = phi s := by
  rw [fx_aphi, acoef_eq, phi_eq] <;> split_ifs <;> norm_num <;> linarith

theorem adphi_eq (h0 : 0 ≤ s) (h2 : s ≤ 2) : fx_aphi 1 s = dphi s := by
  rw [fx_aphi, acoef_eq, dphi_eq] <;> split_ifs <;> norm_num <;> linarith

theorem step_spec {a acc o o' : ℕ} {A X e e' : ℝ} (x : ℕ) (ha : |a + o - o' - A| ≤ e') (h : |acc - o - X| ≤ e) :
    |fx_step a acc o (x % 2 ^ 46) - o' - (A + X * (x % 2 ^ 46 : ℕ) / 2 ^ 46)| ≤ e' + e + 1.01 := by
  simp only [fx_step, hi_eq]
  --> ⊢ |↑(a + (acc * (x % 2 ^ 46) / 2 ^ 32 + o * (2 ^ 46 - x % 2 ^ 46) / 2 ^ 32) / 2 ^ 14) - ↑o' - (A + X * ↑(x % 2 ^ 46) / 2 ^ 46)| ≤ e' + e + 1.01
  fl [ha, mul_abs h (show |((x % 2 ^ 46 : ℕ) : ℝ)| ≤ 2 ^ 46 by fl)]

theorem phi_near (x k n : ℕ) : |phiCoef (x / 2 ^ 46 / 2 ^ 14) k (x / 2 ^ 60) - ∑ i ∈ Finset.range (n + 1),
    (k + i).choose k * phiCoef (x / 2 ^ 46 / 2 ^ 14) (k + i) ((x / 2 ^ 46 : ℕ) / 2 ^ 14) * ((x % 2 ^ 46 : ℕ) / 2 ^ 60) ^ i| ≤
      (k + (n + 1)).choose k * phiMax (k + (n + 1)) * (1 / 2 ^ 14) ^ (n + 1) := by
  grw [show ((x % 2 ^ 46 : ℕ) / 2 ^ 60 : ℝ) = x / 2 ^ 60 - (x / 2 ^ 46 : ℕ) / 2 ^ 14 by fl, phi_taylor _ _ _ (by omega), phiMax]
  --> ⊢ ↑((k + (n + 1)).choose k) * (((8.5625 ^ (k + (n + 1)) + 1.5625 ^ (k + (n + 1))) / 2 + 2 ^ (k + (n + 1))) / ↑(k + (n + 1))) * |↑x / 2 ^ 60 - ↑(x / 2 ^ 46) / 2 ^ 14| ^ (n + 1) ≤ ↑((k + (n + 1)).choose k) * (((8.5625 ^ (k + (n + 1)) + 1.5625 ^ (k + (n + 1))) / 2 + 2 ^ (k + (n + 1))) / ↑(k + (n + 1))) * (1 / 2 ^ 14) ^ (n + 1)
  gcongr; /-> ⊢ |↑x / 2 ^ 60 - ↑(x / 2 ^ 46) / 2 ^ 14| ≤ 1 / 2 ^ 14 -/ fl

variable [Has.fxm]

theorem taylor_spec (hx : x < 2 ^ 61) (k o o' : ℕ) (h : k < 5 ∧ o' = o + 4095 * 2 ^ (48 - 12 * k) := by norm_num) :
    |fx_taylor (x / 2 ^ 46) k + o - o' - phiCoef (x / 2 ^ 46 / 2 ^ 14) k ((x / 2 ^ 46 : ℕ) / 2 ^ 14) * 2 ^ (58 - 14 * k)| ≤ 0.6 := by
  convert Has.fxm.taylor (x / 2 ^ 46) (by omega) k h.1 using 2
  --> ⊢ … = ↑(fx_taylor (x / 2 ^ 46) k) - fx_ataylor (x / 2 ^ 46) k
  rw [fx_ataylor, acoef_eq, h.2]; push_cast; /-> ⊢ ↑(fx_taylor (x / 70368744177664) k) + ↑o - (↑o + 4095 * 2 ^ (48 - 12 * k)) - phiCoef (x / 70368744177664 / 16384) k (↑(x / 70368744177664) / 2 ^ 14) * 2 ^ (58 - 14 * k) = ↑(fx_taylor (x / 70368744177664) k) - (phiCoef (x / 70368744177664 / 16384) k (↑(x / 70368744177664) / 16384) * 2 ^ (58 - 14 * k) + 4095 * 2 ^ (48 - 12 * k)) -/ ring_nf

theorem phi_spec (hx : x < 2 ^ 61) : |fx_phi x - 2 ^ 60 - phi (x / 2 ^ 60) * 2 ^ 58| ≤ 9 := by
  have h := taylor_spec hx 4 1 (2 ^ 12)
  --> h : |↑(fx_taylor (x / 2 ^ 46) 4) + ↑1 - ↑(2 ^ 12) - phiCoef (x / 2 ^ 46 / 2 ^ 14) 4 (↑(x / 2 ^ 46) / 2 ^ 14) * 2 ^ (58 - 14 * 4)| ≤ 0.6
  rw [← Nat.cast_add] at h
  --> h : |↑(fx_taylor (x / 2 ^ 46) 4 + 1) - ↑(2 ^ 12) - …| ≤ 0.6
  have k := phi_near x 0 4
  --> k : |phiCoef (x / 2 ^ 46 / 2 ^ 14) 0 (↑x / 2 ^ 60) - ∑ i ∈ Finset.range (4 + 1), ↑((0 + i).choose 0) * phiCoef (x / 2 ^ 46 / 2 ^ 14) (0 + i) (↑(x / 2 ^ 46) / 2 ^ 14) * (↑(x % 2 ^ 46) / 2 ^ 60) ^ i| ≤ ↑((0 + (4 + 1)).choose 0) * phiMax (0 + (4 + 1)) * (1 / 2 ^ 14) ^ (4 + 1)
  simp only [Finset.sum_range_succ, Finset.sum_range_zero, zero_add, Nat.choose_zero_right, phiMax] at k
  rw [phi_eq (j := x / 2 ^ 46 / 2 ^ 14) (by omega) (by fl) (by rw [Nat.div_div_eq_div_mul]; fl), fx_phi]
  --> ⊢ |↑(fx_step (fx_taylor (x / 2 ^ 46) 0) (fx_step (fx_taylor (x / 2 ^ 46) 1) (fx_step (fx_taylor (x / 2 ^ 46) 2) (fx_step (fx_taylor (x / 2 ^ 46) 3) (fx_taylor (x / 2 ^ 46) 4 + 1) (2 ^ 12) (x % 2 ^ 46)) (2 ^ 24) (x % 2 ^ 46)) (2 ^ 36) (x % 2 ^ 46)) (2 ^ 48) (x % 2 ^ 46)) - 2 ^ 60 - phiCoef (x / 2 ^ 46 / 2 ^ 14) 0 (↑x / 2 ^ 60) * 2 ^ 58| ≤ 9
  fl [k, step_spec x (taylor_spec hx 0 (2 ^ 48) (2 ^ 60)) <| step_spec x (taylor_spec hx 1 (2 ^ 36) (2 ^ 48)) <|
    step_spec x (taylor_spec hx 2 (2 ^ 24) (2 ^ 36)) <| step_spec x (taylor_spec hx 3 (2 ^ 12) (2 ^ 24)) h]

theorem dphi_spec (hx : x < 2 ^ 61) : |fx_dphi x - 2 ^ 34 - dphi (x / 2 ^ 60) * 2 ^ 30| ≤ 2 := by
  let c (k) := phiCoef (x / 2 ^ 46 / 2 ^ 14) k ((x / 2 ^ 46 : ℕ) / 2 ^ 14)
  have h3 : |(3 * (fx_taylor (x / 2 ^ 46) 3 + 2 ^ 12) : ℕ) - (3 * 2 ^ 24 : ℕ) - 3 * c 3 * 2 ^ 16| ≤ 2 := by
    unfold c; /-> ⊢ |… - 3 * phiCoef (x / 2 ^ 46 / 2 ^ 14) 3 (↑(x / 2 ^ 46) / 2 ^ 14) * 2 ^ 16| ≤ 2 -/ fl [taylor_spec hx 3 (2 ^ 12) (2 ^ 24)]
  have h2 : |(2 * fx_taylor (x / 2 ^ 46) 2 : ℕ) + (3 * 2 ^ 24 : ℕ) - (2 ^ 37 + 2 ^ 24 : ℕ) - c 2 * 2 ^ 31| ≤ 2 := by
    unfold c; /-> ⊢ |… - phiCoef (x / 2 ^ 46 / 2 ^ 14) 2 (↑(x / 2 ^ 46) / 2 ^ 14) * 2 ^ 31| ≤ 2 -/ fl [taylor_spec hx 2 (2 ^ 24) (2 ^ 36)]
  have h := step_spec x (taylor_spec hx 1 (2 ^ 37 + 2 ^ 24) (2 ^ 48 + 2 ^ 36 + 2 ^ 24)) (step_spec x h2 h3)
  --> h : |↑(fx_step (fx_taylor (x / 2 ^ 46) 1) (fx_step (2 * fx_taylor (x / 2 ^ 46) 2) (3 * (fx_taylor (x / 2 ^ 46) 3 + 2 ^ 12)) (3 * 2 ^ 24) (x % 2 ^ 46)) (2 ^ 37 + 2 ^ 24) (x % 2 ^ 46)) - ↑(2 ^ 48 + 2 ^ 36 + 2 ^ 24) - (phiCoef (x / 2 ^ 46 / 2 ^ 14) 1 (↑(x / 2 ^ 46) / 2 ^ 14) * 2 ^ (58 - 14 * 1) + (c 2 * 2 ^ 31 + 3 * c 3 * 2 ^ 16 * ↑(x % 2 ^ 46) / 2 ^ 46) * ↑(x % 2 ^ 46) / 2 ^ 46)| ≤ 0.6 + (2 + 2 + 1.01) + 1.01
  have k := phi_near x 1 2
  --> k : |phiCoef (x / 2 ^ 46 / 2 ^ 14) 1 (↑x / 2 ^ 60) - ∑ i ∈ Finset.range (2 + 1), ↑((1 + i).choose 1) * phiCoef (x / 2 ^ 46 / 2 ^ 14) (1 + i) (↑(x / 2 ^ 46) / 2 ^ 14) * (↑(x % 2 ^ 46) / 2 ^ 60) ^ i| ≤ ↑((1 + (2 + 1)).choose 1) * phiMax (1 + (2 + 1)) * (1 / 2 ^ 14) ^ (2 + 1)
  simp only [Finset.sum_range_succ, Finset.sum_range_zero, Nat.choose_one_right, phiMax, c] at k h
  --> h : |… - (… + (phiCoef (x / 2 ^ 46 / 2 ^ 14) 2 (↑(x / 2 ^ 46) / 2 ^ 14) * 2 ^ 31 + 3 * phiCoef (x / 2 ^ 46 / 2 ^ 14) 3 (↑(x / 2 ^ 46) / 2 ^ 14) * 2 ^ 16 * ↑(x % 2 ^ 46) / 2 ^ 46) * ↑(x % 2 ^ 46) / 2 ^ 46)| ≤ 0.6 + (2 + 2 + 1.01) + 1.01
  rw [← dphi_eq (s := x / 2 ^ 60) (by omega) (by fl) (by rw [Nat.div_div_eq_div_mul]; fl)] at k
  rw [fx_dphi]
  --> ⊢ |↑((fx_step (fx_taylor (x / 2 ^ 46) 1) (fx_step (2 * fx_taylor (x / 2 ^ 46) 2) (3 * (fx_taylor (x / 2 ^ 46) 3 + 2 ^ 12)) (3 * 2 ^ 24) (x % 2 ^ 46)) (2 ^ 37 + 2 ^ 24) (x % 2 ^ 46) - (2 ^ 36 + 2 ^ 24)) / 2 ^ 14) - 2 ^ 34 - dphi (↑x / 2 ^ 60) * 2 ^ 30| ≤ 2
  generalize fx_step (fx_taylor _ 1) .. = n at h ⊢
  --> n : ℕ;  h : |↑n - ↑(2 ^ 48 + 2 ^ 36 + 2 ^ 24) - …| ≤ 0.6 + (2 + 2 + 1.01) + 1.01
  --> ⊢ |↑((n - (2 ^ 36 + 2 ^ 24)) / 2 ^ 14) - 2 ^ 34 - dphi (↑x / 2 ^ 60) * 2 ^ 30| ≤ 2
  have : 2 ^ 37 ≤ n := by rify; /-> ⊢ 2 ^ 37 ≤ ↑n -/ fl [h, k, abs_dphi_le (x / 2 ^ 60)]
  fl [h, k]

end Fx
end

section -- Fix.Exact
namespace Fx
open Geo Numerics Set

variable {t j : ℕ} {s : ℝ}

/-- The knot values that `fx_val` reads. -/
noncomputable def vals (t k j : ℕ) : ℝ := fx_val t k j / 2 ^ 46

theorem vals_zero : vals t 0 = (G t).y := by ext; /-> ⊢ vals t 0 x✝ = (G t).y x✝ -/ simp [vals, fx_val, G]

theorem knot_eq (t j : ℕ) : (G t).x j = tb_pos t j / 2 ^ 42 := rfl

variable [Sane] (ht : t < 2)
include ht

theorem p_eq (hj : j < tb_size t) (hs : s ∈ Ico ((G t).x j) ((G t).x (j + 1))) :
    (U t s).p = (G t).line (vals t 1) j s / 4 ∧ (U t s).dp = (G t).slope (vals t 1) j / 4 := by
  simp only [U, jet, (okH ht).g_eq hj (Ico_subset_Icc_self hs), (okH ht).dg_eq hj hs]
  --> ⊢ (H t).line (H t).y j s = (G t).line (vals t 1) j s / 4 ∧ (H t).slope (H t).y j = (G t).slope (vals t 1) j / 4
  simp [Table.line, Table.slope, Table.h, vals, fx_val, H]
  constructor <;> ring

theorem slope_eq (k : ℕ) (hj : j < tb_size t) :
    (G t).slope (vals t k) j = (fx_val t k (j + 1) - fx_val t k j) / 16 / (tb_pos t (j + 1) - tb_pos t j : ℕ) := by
  simp only [Table.slope, Table.h, vals, knot_eq, ← sub_div, Nat.cast_sub (Sane.lt ht hj).le, div_div_eq_mul_div]; /-> ⊢ … / 2 ^ 46 * 2 ^ 42 / (↑(tb_pos t (j + 1)) - ↑(tb_pos t j)) = (↑(fx_val t k (j + 1)) - ↑(fx_val t k j)) / 16 / (↑(tb_pos t (j + 1)) - ↑(tb_pos t j)) -/ ring

theorem aslope_eq (k : ℕ) (hj : j < tb_size t) : fx_aslope t k j = (G t).slope (vals t k) j := by
  rw [slope_eq ht k hj, fx_aslope]; push_cast; /-> ⊢ (↑(fx_val t k (j + 1)) - ↑(fx_val t k j)) / (16 * ↑(tb_pos t (j + 1) - tb_pos t j)) = (↑(fx_val t k (j + 1)) - ↑(fx_val t k j)) / 16 / ↑(tb_pos t (j + 1) - tb_pos t j) -/ ring

theorem aline_eq (k : ℕ) (hj : j < tb_size t) : fx_aline t k j s = (G t).line (vals t k) j s := by
  rw [fx_aline, aslope_eq ht k hj, Table.line, vals, knot_eq]; push_cast; /-> ⊢ (↑(fx_val t k j) + (G t).slope (vals t k) j * (s * 70368744177664 - 16 * ↑(tb_pos t j))) / 70368744177664 = ↑(fx_val t k j) / 2 ^ 46 + (G t).slope (vals t k) j * (s - ↑(tb_pos t j) / 2 ^ 42) -/ ring

variable (h0 : 0 ≤ s) (h2 : s < 2)
include h0 h2

theorem mem_cell : s ∈ Ico ((G t).x ((G t).cell s)) ((G t).x ((G t).cell s + 1)) := by
  simpa [red_eq_self h0 h2] using And.intro ((ok ht).cell_le s) ((ok ht).lt_cell s)

theorem le_cell : j < tb_size t ∧ tb_pos t j ≤ s * (2 ^ 42 : ℕ) ↔ j ≤ (G t).cell s := by
  obtain ⟨a, b⟩ := mem_cell ht h0 h2
  --> a : (G t).x ((G t).cell s) ≤ s;  b : s < (G t).x ((G t).cell s + 1)
  have c := (ok ht).cell_lt s
  --> c : (G t).cell s < (G t).n
  exact ⟨fun h => not_lt.1 fun e => b.not_ge (by fl [(ok ht).x_le e h.1.le, h.2, knot_eq t j]),
    fun h => ⟨h.trans_lt c, by fl [(ok ht).x_le h c.le, a, knot_eq t j]⟩⟩

theorem asearch_eq (a n : ℕ) (h : a ≤ (G t).cell s ∧ (G t).cell s < a + 2 ^ n) :
    fx_asearch n t (s * (2 ^ 42 : ℕ)) a = (G t).cell s := by
  induction n generalizing a with
  --> h : a ≤ (G t).cell s ∧ (G t).cell s < a + 2 ^ 0  ⊢ fx_asearch 0 t (s * ↑(2 ^ 42)) a = (G t).cell s
  | zero => rw [fx_asearch, if_pos rfl]; /-> ⊢ a = (G t).cell s -/ omega
  | succ n ih =>
    --> ih : ∀ (a : ℕ), a ≤ (G t).cell s ∧ (G t).cell s < a + 2 ^ n → fx_asearch n t (s * ↑(2 ^ 42)) a = (G t).cell s
    --> h : a ≤ (G t).cell s ∧ (G t).cell s < a + 2 ^ (n + 1)
    --> ⊢ fx_asearch (n + 1) t (s * ↑(2 ^ 42)) a = (G t).cell s
    rw [fx_asearch, if_neg (by simp), Nat.add_sub_cancel, ih]
    --> ⊢ (if a + 2 ^ n < tb_size t ∧ ↑(tb_pos t (a + 2 ^ n)) ≤ s * ↑(2 ^ 42) then a + 2 ^ n else a) ≤ (G t).cell s ∧ (G t).cell s < (if a + 2 ^ n < tb_size t ∧ ↑(tb_pos t (a + 2 ^ n)) ≤ s * ↑(2 ^ 42) then a + 2 ^ n else a) + 2 ^ n
    simp only [le_cell ht h0 h2]; /-> ⊢ (if a + 2 ^ n ≤ (G t).cell s then a + 2 ^ n else a) ≤ (G t).cell s ∧ (G t).cell s < (if a + 2 ^ n ≤ (G t).cell s then a + 2 ^ n else a) + 2 ^ n -/ split_ifs <;> omega

theorem acell_eq (x : ℕ) : fx_acell t s x = (G t).cell s := by
  simp only [fx_acell]
  --> ⊢ (if fx_find t x < tb_size t ∧ ↑(tb_pos t (fx_find t x)) ≤ s * ↑(2 ^ 42) ∧ s * ↑(2 ^ 42) < ↑(tb_pos t (fx_find t x + 1)) then fx_find t x else fx_asearch 32 t (s * ↑(2 ^ 42)) 0) = (G t).cell s
  split_ifs with h
  --> h : fx_find t x < tb_size t ∧ ↑(tb_pos t (fx_find t x)) ≤ s * ↑(2 ^ 42) ∧ s * ↑(2 ^ 42) < ↑(tb_pos t (fx_find t x + 1))
  --> ⊢ fx_find t x = (G t).cell s
  · exact ((ok ht).cell_eq h.1 (by simp only [knot_eq, mem_Ico]; fl [h])).symm
  --> h : ¬(fx_find t x < tb_size t ∧ ↑(tb_pos t (fx_find t x)) ≤ s * ↑(2 ^ 42) ∧ s * ↑(2 ^ 42) < ↑(tb_pos t (fx_find t x + 1)))
  --> ⊢ fx_asearch 32 t (s * ↑(2 ^ 42)) 0 = (G t).cell s
  · exact asearch_eq ht h0 h2 _ _ ⟨Nat.zero_le _, ((ok ht).cell_lt s).trans (Sane.size ht)⟩

theorem aline_cell : fx_aline t 0 ((G t).cell s) s = (G t).g s := by
  rw [aline_eq ht _ ((ok ht).cell_lt s), vals_zero, (ok ht).g_eq ((ok ht).cell_lt s) (Ico_subset_Icc_self (mem_cell ht h0 h2))]

theorem apar_eq (b : Bool) (x : ℕ) :
    fx_apar t b.toNat s x = (G t).g (T b s) ∧ fx_adpar t b.toNat s x = (G t).dg (T b s) * dT b s := by
  have ⟨k0, k4⟩ : 0 ≤ T b s ∧ T b s < 4 := by fl [T_mem b h0 h2.le]
  have e := congrArg (Int.cast (R := ℝ)) (turn_ite k0 k4)
  --> e : ↑(turn (T b s)) = ↑↑(if T b s < 2 then 0 else 1)
  rw [Int.cast_natCast] at e
  --> e : ↑(turn (T b s)) = ↑(if T b s < 2 then 0 else 1)
  simp only [fx_apar, fx_adpar, aT_eq b h0 h2.le, aD_eq b h0 h2.le, ared_eq k0 k4, Nat.cast_mul, ← e, Nat.cast_ofNat]
  --> ⊢ fx_aline t 0 (fx_acell t (T b s - 2 * ↑(turn (T b s))) (fx_y b.toNat x)) (T b s - 2 * ↑(turn (T b s))) + 3 * ↑t * ↑(turn (T b s)) = (G t).g (T b s) ∧ fx_aslope t 0 (fx_acell t (red (T b s)) (fx_y b.toNat x)) / D b s ^ 2 = (G t).dg (T b s) * dT b s
  rw [← red, acell_eq ht (red_nonneg _) (red_lt _), aline_cell ht (red_nonneg _) (red_lt _), ← per ht, ← Table.g_add, red_add_turn,
    aslope_eq ht _ ((ok ht).cell_lt _), vals_zero, per_red (G t).cell_per, dT, mul_one_div]
  --> ⊢ (G t).g (T b s) = (G t).g (T b s) ∧ (G t).slope (G t).y ((G t).cell (T b s)) / D b s ^ 2 = (G t).dg (T b s) / D b s ^ 2
  exact ⟨rfl, rfl⟩

theorem ajet_eq (x : ℕ) : ⟨fx_aR t s x (fx_acell t s x), fx_adR t s x (fx_acell t s x), fx_ah t s (fx_acell t s x),
    fx_adh t (fx_acell t s x)⟩ = U t s := by
  have c := (ok ht).cell_lt s
  --> c : (G t).cell s < (G t).n
  have p := p_eq ht c (mem_cell ht h0 h2)
  --> p : (U t s).p = (G t).line (vals t 1) ((G t).cell s) s / 4 ∧ (U t s).dp = (G t).slope (vals t 1) ((G t).cell s) / 4
  have a := And.intro (apar_eq ht h0 h2 true x) (apar_eq ht h0 h2 false x)
  --> a : (fx_apar t true.toNat s x = (G t).g (T true s) ∧ fx_adpar t true.toNat s x = (G t).dg (T true s) * dT true s) ∧ fx_apar t false.toNat s x = (G t).g (T false s) ∧ fx_adpar t false.toNat s x = (G t).dg (T false s) * dT false s
  simp only [Bool.toNat_true, Bool.toNat_false, U, jet] at a p ⊢
  --> p : (H t).g s = … ∧ (H t).dg s = …
  --> a : (fx_apar t 1 s x = (G t).g (T true s) ∧ fx_adpar t 1 s x = (G t).dg (T true s) * dT true s) ∧ fx_apar t 0 s x = (G t).g (T false s) ∧ fx_adpar t 0 s x = (G t).dg (T false s) * dT false s
  --> ⊢ … = { a := (G t).R s, da := (G t).dR s, p := (H t).g s, dp := (H t).dg s }
  rw [p.1, p.2]
  --> ⊢ … = { a := (G t).R s, da := (G t).dR s, p := (G t).line (vals t 1) ((G t).cell s) s / 4, dp := (G t).slope (vals t 1) ((G t).cell s) / 4 }
  simp only [acell_eq ht h0 h2, fx_aR, fx_adR, fx_ah, fx_adh, a, aline_cell ht h0 h2, aphi_eq h0 h2.le, adphi_eq h0 h2.le,
    aslope_eq ht _ c, aline_eq ht 1 c, vals_zero, Table.R, Table.dR, Table.par, Table.dpar, Table.dg,
    show (G t).src = 1 - t from rfl, show (G t).om = tb_om t / 2 ^ 46 from rfl]
  congr 1 <;> interval_cases t <;> norm_num <;> ring

end Fx
end

section -- Fix.Cell
/-! The ingredients of `R`: a cell, `T'`, and the source. -/

namespace Bd
open Geo Numerics Fx Set RealAbs

variable {t i k n y : ℕ} {s u e : ℝ}

noncomputable def unit : ℝ := (fx_grain : ℝ)⁻¹

theorem div_grain (n : ℕ) : (n / fx_grain : ℕ) ≤ n * unit ∧ n * unit < (n / fx_grain : ℕ) + 1 := div_fact ..

theorem div_dp (h : u * fx_dp k = n) : (n / fx_dp k : ℕ) ≤ u ∧ u < (n / fx_dp k : ℕ) + 1 :=
  eq_div_of_mul_eq (mod_cast (dp_mem k).1.ne') h ▸ div_fact ..

noncomputable def ratio (k : ℕ) : ℝ := fx_jump k / fx_dp k

theorem Fine.ratio (h : Fine k) : 0 ≤ ratio k ∧ ratio k < 2 ^ 16 ∧ ratio k * fx_dp k = fx_jump k := by
  have p : (0 : ℝ) < fx_dp k := by fl [dp_mem k]
  exact ⟨div_nonneg (cast_fact _) p.le, (div_lt_iff₀ p).2 (by fl [h.steep]), div_mul_cancel₀ _ p.ne'⟩

/-- Word `k` stands for a cell that starts at `y` ticks. -/
structure Cell (t k y : ℕ) : Prop extends Fine k where
  lt : y < 2 ^ 44
  bits : tb_bits k < 2 ^ 64 ∧ tb_bits k % 2 ^ 32 = y % 2 ^ 32
  val : Wr (fx_half k) ((G t).g (y / 2 ^ 42) * 2 ^ 95 * unit)
  line {u : ℝ} : y ≤ u * 2 ^ 42 ∧ u * 2 ^ 42 < y + fx_dp k →
    (G t).dg u = sig (fx_up k) * 4 * ratio k ∧ (G t).g u = (G t).g (y / 2 ^ 42) + (G t).dg u * (u - y / 2 ^ 42)

theorem square_spec (b : Bool) (w : Wr y u) (n : ℕ) (h : |(1 + 2 * n - T b s) * 2 ^ 60 - u| ≤ e) :
    |dT b s * 2 ^ 60 - fx_square b.toNat y| ≤ 11 * 2 ^ 29 + 21 * e := by
  have ⟨m, w⟩ := w.mod
  --> m : ℤ;  w : |u - ↑y - ↑m * 2 ^ 64| ≤ 0
  have a := D_spec b (Nat.mod_lt y (Nat.two_pow_pos 61)).le
  --> a : ↑(fx_D b.toNat (y % 2 ^ 61)) = D b (↑(y % 2 ^ 61) / 2 ^ 60) * 2 ^ 62
  have k := (D_lip b (1 - T b s) ((y % 2 ^ 61 : ℕ) / 2 ^ 60 + 2 * ((y / 2 ^ 61 : ℕ) + (8 * m - n) : ℤ))).trans
    (mul_le_mul_of_nonneg_left (c := e / 2 ^ 60) (by rw [Int.cast_add, Int.cast_natCast]; fl [w, h]) (by norm_num))
  --> k : |D b (↑(y % 2 ^ 61) / 2 ^ 60 + 2 * ↑(↑(y / 2 ^ 61) + (8 * m - ↑n))) - D b (1 - T b s)| ≤ 15 / 4 * (e / 2 ^ 60)
  rw [per_add (D_per b)] at k
  --> k : |D b (↑(y % 2 ^ 61) / 2 ^ 60) - D b (1 - T b s)| ≤ 15 / 4 * (e / 2 ^ 60)
  simp only [dT_eq, fx_square]
  --> ⊢ |D b (1 - T b s) ^ 2 * 2 ^ 60 - ↑(fx_D b.toNat (y % 2 ^ 61) / 2 ^ 32 * (fx_D b.toNat (y % 2 ^ 61) / 2 ^ 32))| ≤ 11 * 2 ^ 29 + 21 * e
  generalize fx_D .. = d, (_ / 2 ^ 60 : ℝ) = x at a k
  --> d : ℕ;  x : ℝ;  a : ↑d = D b x * 2 ^ 62;  k : |D b x - D b (1 - T b s)| ≤ 15 / 4 * (e / 2 ^ 60)
  --> ⊢ |D b (1 - T b s) ^ 2 * 2 ^ 60 - ↑(d / 2 ^ 32 * (d / 2 ^ 32))| ≤ 11 * 2 ^ 29 + 21 * e
  fl [mul_abs (show |D b (1 - T b s) * 2 ^ 30 - (d / 2 ^ 32 : ℕ)| ≤ 1 + 15 / 2 ^ 32 * e by fl [a, k])
    (show |D b (1 - T b s) * 2 ^ 30 + (d / 2 ^ 32 : ℕ)| ≤ 11 * 2 ^ 29 by fl [a, D_mem b (1 - T b s), D_mem b x]), k]

theorem horner_spec {a acc o o' : ℕ} {A X e' : ℝ} (y u : ℕ) (ha : |a + o - o' - A| ≤ e' ∧ (a + 2 * o : ℝ) ≤ 2 * o') (h : |acc - o - X| ≤ e ∧ (acc : ℝ) ≤ 2 * o)
    (hu : 0 < u ∧ u ∣ o ∧ u ∣ 2 ^ 28 ∧ o ≤ 2 ^ 35 * u ∧ o' ≤ 2 ^ 60 := by norm_num) :
    |fx_horner a acc o u y - o' - (A + X * (y % 2 ^ 28 : ℕ) / 2 ^ 28)| ≤ e' + e + u ∧ (fx_horner a acc o u y : ℝ) ≤ 2 * o' := by
  obtain ⟨p, ⟨o, rfl⟩, d, l, l'⟩ := hu
  --> p : 0 < u;  ha : |↑a + ↑(u * o) - ↑o' - A| ≤ e' ∧ ↑a + 2 * ↑(u * o) ≤ 2 * ↑o'
  --> h : |↑acc - ↑(u * o) - X| ≤ e ∧ ↑acc ≤ 2 * ↑(u * o);  d : u ∣ 2 ^ 28;  l : u * o ≤ 2 ^ 35 * u
  --> l' : o' ≤ 2 ^ 60
  --> ⊢ |↑(fx_horner a acc (u * o) u y) - ↑o' - (A + X * ↑(y % 2 ^ 28) / 2 ^ 28)| ≤ e' + e + ↑u ∧ ↑(fx_horner a acc (u * o) u y) ≤ 2 * ↑o'
  have z := y.mod_lt (Nat.two_pow_pos 28)
  --> z : y % 2 ^ 28 < 2 ^ 28
  have k : |acc / u * u - (acc / u : ℕ) * u| ≤ u - 1 := by rw [div_mul_cancel₀ _ (by positivity)]; /-> ⊢ |↑acc - ↑(acc / u) * ↑u| ≤ ↑u - 1 -/ fl [acc.mod_lt p]
  have m : acc / u ≤ 2 * o := Nat.div_le_of_le_mul (by rify; /-> ⊢ ↑acc ≤ ↑u * (2 * ↑o) -/ fl [h.2])
  replace l : o ≤ 2 ^ 35 := Nat.le_of_mul_le_mul_left (by rwa [mul_comm _ u] at l) p
  have : a < 2 ^ 62 := by rify; /-> ⊢ ↑a < 2 ^ 62 -/ fl [ha.2, l', Nat.zero_le (u * o)]
  rw [div_mul_cancel₀ _ (by positivity)] at k
  --> k : |↑acc - ↑(acc / u) * ↑u| ≤ ↑u - 1
  rw [fx_horner, Nat.mul_div_cancel_left _ p]
  --> ⊢ |↑(op__wadd a (op__wadd (wr_mul (op__wsub (acc / u) o) (y % 2 ^ 28)) (op__wshl4 (op__wshl8 (op__wshl16 o))) / (2 ^ 28 / u))) - ↑o' - (A + X * ↑(y % 2 ^ 28) / 2 ^ 28)| ≤ e' + e + ↑u ∧ ↑(op__wadd a (op__wadd (wr_mul (op__wsub (acc / u) o) (y % 2 ^ 28)) (op__wshl4 (op__wshl8 (op__wshl16 o))) / (2 ^ 28 / u))) ≤ 2 * ↑o'
  generalize y % 2 ^ 28 = y, acc / u = c at z k m
  --> c : ℕ;  z : y < 2 ^ 28;  k : |↑acc - ↑c * ↑u| ≤ ↑u - 1;  m : c ≤ 2 * o
  --> ⊢ |↑(op__wadd a (op__wadd (wr_mul (op__wsub c o) y) … / (2 ^ 28 / u))) - ↑o' - (A + X * ↑y / 2 ^ 28)| ≤ e' + e + ↑u ∧ ↑(op__wadd a (op__wadd (wr_mul (op__wsub c o) y) … / (2 ^ 28 / u))) ≤ 2 * ↑o'
  have b := mul_abs (show |c - o| ≤ o by fl [m]) (show |y| ≤ 2 ^ 28 - 1 by fl [z])
  --> b : |(↑c - ↑o) * ↑y| ≤ ↑o * (2 ^ 28 - 1)
  generalize hv : op__wadd (wr_mul ..) _ = v
  --> v : ℕ;  hv : op__wadd (wr_mul (op__wsub c o) y) (op__wshl4 (op__wshl8 (op__wshl16 o))) = v
  --> ⊢ |↑(op__wadd a (v / (2 ^ 28 / u))) - ↑o' - (A + X * ↑y / 2 ^ 28)| ≤ e' + e + ↑u ∧ ↑(op__wadd a (v / (2 ^ 28 / u))) ≤ 2 * ↑o'
  have e : v = ((c - o) * y + o * 2 ^ 28 : ℝ) := by subst hv; /-> ⊢ ↑(op__wadd (wr_mul (op__wsub c o) y) (op__wshl4 (op__wshl8 (op__wshl16 o)))) = (↑c - ↑o) * ↑y + ↑o * 2 ^ 28 -/ wr Wr.eq [b, l, mul_abs (show |c - o| ≤ 2 ^ 35 by fl [m, l]) (abs_nat y), z]
  --> ⊢ … ≤ e' + e✝ + ↑u ∧ …
  have f := div_fact v (2 ^ 28 / u)
  --> f : ↑(v / (2 ^ 28 / u)) ≤ ↑v / ↑(2 ^ 28 / u) ∧ ↑v / ↑(2 ^ 28 / u) < ↑(v / (2 ^ 28 / u)) + 1
  generalize v / _ = q at f
  --> q : ℕ;  f : ↑q ≤ ↑v / ↑(2 ^ 28 / u) ∧ ↑v / ↑(2 ^ 28 / u) < ↑q + 1
  --> ⊢ |↑(op__wadd a q) - ↑o' - (A + X * ↑y / 2 ^ 28)| ≤ e' + e✝ + ↑u ∧ ↑(op__wadd a q) ≤ 2 * ↑o'
  rw [Nat.cast_div_charZero d, div_div_eq_mul_div, e] at f
  --> f : ↑q ≤ ((↑c - ↑o) * ↑y + ↑o * 2 ^ 28) * ↑u / ↑(2 ^ 28) ∧ ((↑c - ↑o) * ↑y + ↑o * 2 ^ 28) * ↑u / ↑(2 ^ 28) < ↑q + 1
  replace b := mul_abs b (abs_nat u)
  --> b : |(↑c - ↑o) * ↑y * ↑u| ≤ ↑o * (2 ^ 28 - 1) * ↑u
  have l : (a + q : ℝ) ≤ 2 * o' := by fl [ha.2, f, b]
  have : q < 2 ^ 62 := by rify; /-> ⊢ ↑q < 2 ^ 62 -/ fl [l, l']
  rw [wadd_eq (by omega) (by omega), Nat.mod_eq_of_lt (by omega)]
  --> ⊢ |↑(a + q) - ↑o' - (A + X * ↑y / 2 ^ 28)| ≤ e' + e✝ + ↑u ∧ ↑(a + q) ≤ 2 * ↑o'
  fl [l, ha.1, f, mul_abs ((abs_sub ..).trans (add_le_add h.1 k)) (show |y| ≤ 2 ^ 28 by fl [z])]

variable [Has.fxw]

theorem grain_dvd : fx_grain ∣ 2 ^ 18 := Nat.dvd_of_mod_eq_zero Has.fxw.grain.2.1

theorem unit_pos : 0 < unit := inv_pos.2 (by fl [Has.fxw.grain.1])

theorem abs_unit : |unit| ≤ unit := (abs_of_pos unit_pos).le

theorem grain_unit (u : ℝ) : fx_grain * unit * u = u := by rw [unit, mul_inv_cancel₀ (inv_pos.1 unit_pos).ne', one_mul]

theorem mul_unit (h : i ≤ k) : i * unit ≤ k * unit := mul_le_mul_of_nonneg_right (cast_le h) unit_pos.le

theorem unit_le (h : 0 ≤ u) : 0 ≤ u * unit ∧ u * unit ≤ u / 64 :=
  ⟨mul_nonneg h unit_pos.le, by fl [mul_le_mul_of_nonneg_left (mul_unit Has.fxw.grain.1) h, grain_unit u]⟩

theorem abs_mul_unit (h : |u| ≤ e) : |u * unit| ≤ e / 64 := (mul_abs h abs_unit).trans (unit_le ((abs_nonneg _).trans h)).2

theorem pow_grain (k : ℕ) (h : 18 ≤ k := by decide) : (2 ^ k / fx_grain : ℕ) = 2 ^ k * unit := by
  rw [Nat.cast_div_charZero (grain_dvd.trans (pow_dvd_pow 2 h)), Nat.cast_pow]; /-> ⊢ ↑2 ^ k / ↑fx_grain = 2 ^ k * unit -/ rfl

theorem mask_spec (a j k : ℕ) (h : j + k = 64 ∧ 18 ≤ k := by decide) : Wr (a % (2 ^ j * fx_grain) * (2 ^ k / fx_grain)) (a * 2 ^ k * unit) := by
  rw [← Nat.mul_mod_mul_right, mul_assoc, Nat.mul_div_cancel' (grain_dvd.trans (pow_dvd_pow 2 h.2)), ← pow_add, h.1, mul_assoc, ← pow_grain k h.2, ← Nat.cast_mul]
  --> ⊢ Wr (a * (2 ^ k / fx_grain) % 2 ^ 64) ↑(a * (2 ^ k / fx_grain))
  exact ⟨_, Int.cast_natCast _, Int.natCast_mod ..⟩

variable (ht : t < 2)
include ht

theorem source_spec (hy : y < 2 ^ 43) : Ap (fx_source t y) (((1 - t) * phi (y / 2 ^ 42) - tb_om t / 2 ^ 46) * 2 ^ 96 * unit) ((1 - t) * 8.4 * 2 ^ 32) ∧
    |fx_dsource t y - 2 ^ 48 - 2 ^ 36 - (1 - t) * dphi (y / 2 ^ 42) * 2 ^ 44| ≤ 11000 := by
  have o (t) : Wr (fx_om t) (tb_om t * -(2 ^ 50 * unit)) := pow_grain 50 ▸ (Wr.nat (by decide)).div.neg.mul_left _
  obtain rfl | rfl : t = 0 ∨ t = 1 := by omega
  --> ⊢ Ap (fx_source 0 y) (((1 - ↑0) * phi (↑y / 2 ^ 42) - ↑(tb_om 0) / 2 ^ 46) * 2 ^ 96 * unit) ((1 - ↑0) * 8.4 * 2 ^ 32) ∧ |↑(fx_dsource 0 y) - 2 ^ 48 - 2 ^ 36 - (1 - ↑0) * dphi (↑y / 2 ^ 42) * 2 ^ 44| ≤ 11000
  all_goals simp only [fx_source, fx_dsource, one_ne_zero, if_true, if_false]
  swap; /-> ht : 1 < 2  ⊢ Ap (fx_om 1) (((1 - ↑1) * phi (↑y / 2 ^ 42) - ↑(tb_om 1) / 2 ^ 46) * 2 ^ 96 * unit) ((1 - ↑1) * 8.4 * 2 ^ 32) ∧ |↑(2 ^ 48 + 2 ^ 36) - 2 ^ 48 - 2 ^ 36 - (1 - ↑1) * dphi (↑y / 2 ^ 42) * 2 ^ 44| ≤ 11000 -/ exact ⟨⟨o 1, by fl⟩, by fl⟩
  let C (k) := phiCoef (y / 2 ^ 28 / 2 ^ 14) k ((y / 2 ^ 28 : ℕ) / 2 ^ 14)
  have c (k m n : ℕ) (h : k < 5 ∧ 58 - 14 * k = m ∧ 48 - 12 * k = n := by decide) : |fx_coef y k - 4095 * 2 ^ n - C k * 2 ^ m| ≤ 0.6 := by
    have l : y / 2 ^ 28 < 2 ^ 15 := by omega
    have := Has.fxm.taylor _ l k h.1
    --> this : |↑(fx_taylor (y / 2 ^ 28) k) - fx_ataylor (y / 2 ^ 28) k| ≤ 0.6
    rw [fx_ataylor, acoef_eq, h.2.1, h.2.2, Nat.cast_pow, Nat.cast_ofNat] at this
    --> this : |↑(fx_taylor (y / 2 ^ 28) k) - (phiCoef (y / 2 ^ 28 / 2 ^ 14) k (↑(y / 2 ^ 28) / 2 ^ 14) * ↑(2 ^ m) + ↑(4095 * 2 ^ n))| ≤ 0.6
    rw [fx_coef, Nat.mod_eq_of_lt l, Nat.mod_one, Nat.add_zero (y / _), Has.fxm.mask _ l k h.1]; unfold C; /-> ⊢ |↑(fx_taylor (y / 2 ^ 28) k) - 4095 * 2 ^ n - phiCoef (y / 2 ^ 28 / 2 ^ 14) k (↑(y / 2 ^ 28) / 2 ^ 14) * 2 ^ m| ≤ 0.6 -/ fl [this]
  have b (k : ℕ) (m : ℝ) (h : k ≠ 0 ∧ phiMax k ≤ m := by norm_num [phiMax]) : |C k| ≤ m := (abs_phiCoef_le _ h.1 _).trans h.2
  have k := And.intro (phi_near (y * 2 ^ 18) 0 4) (phi_near (y * 2 ^ 18) 1 2)
  rw [show y * 2 ^ 18 / 2 ^ 46 = y / 2 ^ 28 by omega, show y * 2 ^ 18 % 2 ^ 46 = y % 2 ^ 28 * 2 ^ 18 by omega,
    show ((y * 2 ^ 18 : ℕ) / 2 ^ 60 : ℝ) = y / 2 ^ 42 by fl] at k
  simp only [Finset.sum_range_succ, Finset.sum_range_zero, Nat.reduceAdd, Nat.choose_zero_right, Nat.choose_one_right, phiMax, ← show ∀ k, C k = _ from fun _ => by unfold C; rfl] at k
  have ⟨m0, m1⟩ : (y / 2 ^ 28 / 2 ^ 14 : ℕ) ≤ (y / 2 ^ 42 : ℝ) ∧ (y / 2 ^ 42 : ℝ) ≤ (y / 2 ^ 28 / 2 ^ 14 : ℕ) + 1 := by
    rw [Nat.div_div_eq_div_mul]; /-> ⊢ ↑(y / (2 ^ 28 * 2 ^ 14)) ≤ ↑y / 2 ^ 42 ∧ ↑y / 2 ^ 42 ≤ ↑(y / (2 ^ 28 * 2 ^ 14)) + 1 -/ fl
  rw [phi_eq (by omega) m0 m1, dphi_eq (by omega) m0 m1]
  clear_value C
  have c1 := And.intro (c 1 44 36) (b 1 7.1); have c2 := And.intro (c 2 30 24) (b 2 21)
  --> c1 : |↑(fx_coef y 1) - 4095 * 2 ^ 36 - C 1 * 2 ^ 44| ≤ 0.6 ∧ |C 1| ≤ 7.1
  --> c2 : |↑(fx_coef y 2) - 4095 * 2 ^ 24 - C 2 * 2 ^ 30| ≤ 0.6 ∧ |C 2| ≤ 21  ⊢ (long)
  have c3 := And.intro (c 3 16 12) (b 3 108); have c4 := And.intro (c 4 2 0) (b 4 677)
  --> c3 : |↑(fx_coef y 3) - 4095 * 2 ^ 12 - C 3 * 2 ^ 16| ≤ 0.6 ∧ |C 3| ≤ 108
  --> c4 : |↑(fx_coef y 4) - 4095 * 2 ^ 0 - C 4 * 2 ^ 2| ≤ 0.6 ∧ |C 4| ≤ 677  ⊢ (long)
  have : fx_coef y 2 < 2 ^ 64 ∧ fx_coef y 3 < 2 ^ 64 ∧ fx_coef y 4 < 2 ^ 64 := by rify; /-> ⊢ ↑(fx_coef y 2) < 2 ^ 64 ∧ ↑(fx_coef y 3) < 2 ^ 64 ∧ ↑(fx_coef y 4) < 2 ^ 64 -/ fl [c2, c3, c4]
  have ⟨e2, e3, e4⟩ : op__wshl1 (fx_coef y 2) = (2 * fx_coef y 2 : ℝ) ∧ op__wsub (op__wadd (op__wshl1 (fx_coef y 3)) (fx_coef y 3)) (2 ^ 24 - 3 * 2 ^ 12) =
      (3 * fx_coef y 3 - 4093 * 2 ^ 12 : ℝ) ∧ op__wadd (fx_coef y 4) 1 = (fx_coef y 4 + 1 : ℝ) := by and_intros <;> wr Wr.eq [c2, c3, c4]
  constructor
  · have h := horner_spec (a := fx_coef y 1) (o' := 2 ^ 48) (A := C 1 * 2 ^ 44) (e' := 0.6) y 2 (by fl [c1]) <|
      horner_spec (a := fx_coef y 2) (o' := 2 ^ 36) (A := C 2 * 2 ^ 30) (e' := 0.6) y 1 (by fl [c2]) <|
      @horner_spec 0.6 (fx_coef y 3) (op__wadd (fx_coef y 4) 1) (2 ^ 12) (2 ^ 24) (C 3 * 2 ^ 16) (C 4 * 4) 0.6 y 1 (by fl [c3]) (by fl [c4, e4]) (by norm_num)
    generalize fx_horner (fx_coef y 1) .. = a at h
    --> a : ℕ
    --> h : |↑a - ↑(2 ^ 48) - (C 1 * 2 ^ 44 + (C 2 * 2 ^ 30 + (C 3 * 2 ^ 16 + C 4 * 4 * ↑(y % 2 ^ 28) / 2 ^ 28) * ↑(y % 2 ^ 28) / 2 ^ 28) * ↑(y % 2 ^ 28) / 2 ^ 28)| ≤ 0.6 + (0.6 + (0.6 + 0.6 + ↑1) + ↑1) + ↑2 ∧ ↑a ≤ 2 * ↑(2 ^ 48)
    --> ⊢ Ap (op__wadd (op__wadd (wr_mul (op__wsub (op__wshl2 (op__wshl8 a) / fx_grain) (2 ^ 58 / fx_grain)) (y % 2 ^ 28)) (fx_coef y 0 % (2 ^ 26 * fx_grain) * (2 ^ 38 / fx_grain))) (fx_om 0)) (((1 - ↑0) * phiCoef (y / 2 ^ 28 / 2 ^ 14) 0 (↑y / 2 ^ 42) - ↑(tb_om 0) / 2 ^ 46) * 2 ^ 96 * unit) ((1 - ↑0) * 8.4 * 2 ^ 32)
    have : a < 2 ^ 50 := by rify; /-> ⊢ ↑a < 2 ^ 50 -/ fl [h.2]
    rw [show op__wshl2 (op__wshl8 a) = a * 2 ^ 10 by wr Wr.nat_eq [this]]
    --> ⊢ Ap (op__wadd (op__wadd (wr_mul (op__wsub (a * 2 ^ 10 / fx_grain) (2 ^ 58 / fx_grain)) (y % 2 ^ 28)) …) (fx_om 0)) … ((1 - ↑0) * 8.4 * 2 ^ 32)
    have := o 0; have := mask_spec (fx_coef y 0) 26 38
    --> this✝ : Wr (fx_om 0) (↑(tb_om 0) * -(2 ^ 50 * unit))
    --> this : Wr (fx_coef y 0 % (2 ^ 26 * fx_grain) * (2 ^ 38 / fx_grain)) (↑(fx_coef y 0) * 2 ^ 38 * unit)
    have z : |(y % 2 ^ 28 : ℕ)| ≤ 2 ^ 28 := by fl
    have e : |phiCoef (y / 2 ^ 28 / 2 ^ 14) 0 (y / 2 ^ 42) * 2 ^ 58 - (fx_coef y 0 - 4095 * 2 ^ 48) - (a - 2 ^ 48) * (y % 2 ^ 28 : ℕ) / 2 ^ 28| ≤ 8.2 := by
      fl [k.1, c 0 58 48, mul_abs h.1 z]
    have m : Mod (-4095 * 2 ^ 86 * unit) 0 := ⟨-65520 * (2 ^ 18 / fx_grain : ℕ), by rw [Int.cast_mul, Int.cast_natCast, pow_grain 18]; /-> ⊢ |-4095 * 2 ^ 86 * unit - ↑(-65520) * (2 ^ 18 * unit) * 2 ^ 64| ≤ 0 -/ fl⟩
    wr m.ap [abs_mul_unit e, mul_abs (show |(a * 2 ^ 10 / fx_grain : ℕ) - (2 ^ 58 / fx_grain : ℕ) - (a - 2 ^ 48) * 2 ^ 10 * unit| ≤ 1 by
      fl [div_grain (a * 2 ^ 10), pow_grain 58]) z]
  --> ⊢ |↑(fx_horner (fx_coef y 1) (fx_horner (op__wshl1 (fx_coef y 2)) (op__wsub (op__wadd (op__wshl1 (fx_coef y 3)) (fx_coef y 3)) (2 ^ 24 - 3 * 2 ^ 12)) (2 ^ 25) 1 y) (2 ^ 37) 4 y) - 2 ^ 48 - 2 ^ 36 - (1 - ↑0) * phiCoef (y / 2 ^ 28 / 2 ^ 14) 1 (↑y / 2 ^ 42) * 2 ^ 44| ≤ 11000
  generalize op__wsub .. = a3 at e3
  --> a3 : ℕ;  e3 : ↑a3 = 3 * ↑(fx_coef y 3) - 4093 * 2 ^ 12
  --> ⊢ |↑(fx_horner (fx_coef y 1) (fx_horner (op__wshl1 (fx_coef y 2)) a3 (2 ^ 25) 1 y) (2 ^ 37) 4 y) - 2 ^ 48 - 2 ^ 36 - …| ≤ 11000
  fl [k.2, (horner_spec (a := fx_coef y 1) (o' := 2 ^ 48 + 2 ^ 36) (A := C 1 * 2 ^ 44) (e' := 0.6) y 4 (by fl [c1]) <|
    @horner_spec 2 (op__wshl1 (fx_coef y 2)) a3 (2 ^ 25) (2 ^ 37) (C 2 * 2 ^ 31) (C 3 * 3 * 2 ^ 16) 2 y 1 (by fl [c2, e2]) (by fl [c3, e3]) (by norm_num)).1]

theorem pos_mono (h : i ≤ k) (hk : k ≤ tb_size t) : tb_pos t i ≤ tb_pos t k := by rify; /-> ⊢ ↑(tb_pos t i) ≤ ↑(tb_pos t k) -/ fl [(ok ht).x_le h hk, knot_eq t i, knot_eq t k]

theorem pos_lt (hi : i < tb_size t) : tb_pos t i < 2 ^ 43 := Sane.last ht ▸ (Sane.lt ht hi).trans_le (pos_mono ht hi le_rfl)

theorem cell_of (hi : i < tb_size t) (hn : n < 2) : Cell t (tb_first t + i) (tb_pos t i + n * 2 ^ 43) := by
  have ⟨c, d⟩ := word_eq ht hi.le
  --> c : tb_bits (tb_first t + i) % 2 ^ 32 = tb_pos t i % 2 ^ 32
  --> d : tb_bits (tb_first t + i) / 2 ^ 32 % 2 ^ 32 * 64 = tb_val t i % 2 ^ 38
  refine ⟨fine ht hi, by rify; fl [hn, pos_lt ht hi], ⟨bits_lt ht hi.le, by clear * - c; omega⟩, ((mask_spec _ 9 55).shift
    (((tb_val t i / 2 ^ 38 : ℕ) - (tb_bits (tb_first t + i) / 2 ^ 32 / 2 ^ 32 : ℕ) + (768 * t * n : ℕ)) * (2 ^ 23 / fx_grain : ℕ))).of ?_, fun {u} hu => ?_⟩
  --> ⊢ ↑(tb_bits (tb_first t + i) / 2 ^ 32) * 2 ^ 55 * unit + ↑((↑(tb_val t i / 2 ^ 38) - ↑(tb_bits (tb_first t + i) / 2 ^ 32 / 2 ^ 32) + ↑(768 * t * n)) * ↑(2 ^ 23 / fx_grain)) * 2 ^ 64 = (G t).g (↑(tb_pos t i + n * 2 ^ 43) / 2 ^ 42) * 2 ^ 95 * unit
  all_goals rw [show ((tb_pos t i + n * 2 ^ 43 : ℕ) / 2 ^ 42 : ℝ) = (G t).x i + 2 * (n : ℤ) by fl [knot_eq t i], Table.g_add, (ok ht).g_x hi.le]
  --> ⊢ … = ((G t).y i + (G t).per * ↑↑n) * 2 ^ 95 * unit
  · simp only [per ht]
    --> ⊢ … = ((G t).y i + 3 * ↑t * ↑↑n) * 2 ^ 95 * unit
    simp only [Int.cast_add, Int.cast_sub, Int.cast_mul, Int.cast_natCast, G, pow_grain 23]
    --> ⊢ … + … * (2 ^ 23 * unit) * 2 ^ 64 = (↑(tb_val t i) / 2 ^ 46 + 3 * ↑t * ↑n) * 2 ^ 95 * unit
    fl [congrArg (· * unit) (cast_eq d), congrArg (· * unit) (mod_fact (tb_val t i) (2 ^ 38)), congrArg (· * unit) (mod_fact (tb_bits (tb_first t + i) / 2 ^ 32) (2 ^ 32))]
  --> u : ℝ
  --> hu : ↑(tb_pos t i + n * 2 ^ 43) ≤ u * 2 ^ 42 ∧ u * 2 ^ 42 < ↑(tb_pos t i + n * 2 ^ 43) + ↑(fx_dp (tb_first t + i))
  --> ⊢ (G t).dg u = sig (fx_up (tb_first t + i)) * 4 * ratio (tb_first t + i) ∧ (G t).g u = (G t).y i + (G t).per * ↑↑n + (G t).dg u * (u - ((G t).x i + 2 * ↑↑n))
  have m : u - 2 * (n : ℤ) ∈ Ico ((G t).x i) ((G t).x (i + 1)) := by simp only [knot_eq, mem_Ico]; /-> ⊢ ↑(tb_pos t i) / 2 ^ 42 ≤ u - 2 * ↑↑n ∧ u - 2 * ↑↑n < ↑(tb_pos t (i + 1)) / 2 ^ 42 -/ fl [(word_step ht hi).1, hu]
  rw [(ok ht).g_shift n hi (Ico_subset_Icc_self m), (ok ht).dg_shift n hi m, Table.line]
  --> ⊢ (G t).slope (G t).y i = … ∧ (G t).y i + (G t).slope (G t).y i * (u - 2 * ↑↑n - (G t).x i) + (G t).per * ↑↑n = (G t).y i + (G t).per * ↑↑n + (G t).slope (G t).y i * (u - ((G t).x i + 2 * ↑↑n))
  refine ⟨?_, by ring⟩
  --> ⊢ (G t).slope (G t).y i = sig (fx_up (tb_first t + i)) * 4 * ratio (tb_first t + i)
  rw [← vals_zero, slope_eq ht 0 hi, (word_step ht hi).1, Nat.add_sub_cancel_left, ratio, mul_div_assoc']
  --> ⊢ (↑(fx_val t 0 (i + 1)) - ↑(fx_val t 0 i)) / 16 / ↑(fx_dp (tb_first t + i)) = sig (fx_up (tb_first t + i)) * 4 * ↑(fx_jump (tb_first t + i)) / ↑(fx_dp (tb_first t + i))
  congr 1
  --> ⊢ (↑(fx_val t 0 (i + 1)) - ↑(fx_val t 0 i)) / 16 = sig (fx_up (tb_first t + i)) * 4 * ↑(fx_jump (tb_first t + i))
  simp only [fx_val, if_true]; /-> ⊢ (↑(tb_val t (i + 1)) - ↑(tb_val t i)) / 16 = sig (fx_up (tb_first t + i)) * 4 * ↑(fx_jump (tb_first t + i)) -/ fl [(word_step ht hi).2.1, (jump_spec (tb_first t + i)).1]

theorem p_line (hi : i < tb_size t) (hs : tb_pos t i ≤ s * 2 ^ 42 ∧ s * 2 ^ 42 < tb_pos t i + fx_dp (tb_first t + i)) :
    (U t s).p = fx_knot t i / 2 ^ 48 + (U t s).dp * (s - tb_pos t i / 2 ^ 42) ∧ (U t s).dp * 64 * fx_dp (tb_first t + i) = fx_knot t (i + 1) - fx_knot t i := by
  have w := (word_step ht hi).1
  --> w : tb_pos t (i + 1) = tb_pos t i + fx_dp (tb_first t + i)
  have ⟨p, d⟩ := p_eq (s := s) ht hi (by simp only [knot_eq, mem_Ico]; /-> ⊢ ↑(tb_pos t i) / 2 ^ 42 ≤ s ∧ s < ↑(tb_pos t (i + 1)) / 2 ^ 42 -/ fl [hs, w])
  --> p : (U t s).p = (G t).line (vals t 1) i s / 4;  d : (U t s).dp = (G t).slope (vals t 1) i / 4
  have m := (ok ht).slope_mul (vals t 1) hi
  --> m : (G t).slope (vals t 1) i * (G t).h i = vals t 1 (i + 1) - vals t 1 i
  simp only [p, d, Table.line, Table.h, knot_eq, w, vals, fx_val, one_ne_zero, if_false] at m ⊢
  --> m : (G t).slope (vals t 1) i * (↑(tb_pos t i + fx_dp (tb_first t + i)) / 2 ^ 42 - ↑(tb_pos t i) / 2 ^ 42) = ↑(fx_knot t (i + 1)) / 2 ^ 46 - ↑(fx_knot t i) / 2 ^ 46
  --> ⊢ (↑(fx_knot t i) / 2 ^ 46 + (G t).slope (vals t 1) i * (s - ↑(tb_pos t i) / 2 ^ 42)) / 4 = ↑(fx_knot t i) / 2 ^ 48 + (G t).slope (vals t 1) i / 4 * (s - ↑(tb_pos t i) / 2 ^ 42) ∧ (G t).slope (vals t 1) i / 4 * 64 * ↑(fx_dp (tb_first t + i)) = …
  fl [m]

theorem dg_le (s : ℝ) : |(G t).dg s| ≤ 2 ^ 18 := by
  have h := mem_cell ht (red_nonneg s) (red_lt s)
  --> h : red s ∈ Ico ((G t).x ((G t).cell (red s))) ((G t).x ((G t).cell (red s) + 1))
  have l : (G t).cell (red s) < tb_size t := (ok ht).cell_lt _
  generalize (G t).cell (red s) = i at h l
  --> i : ℕ;  h : red s ∈ Ico ((G t).x i) ((G t).x (i + 1));  l : i < tb_size t
  rw [knot_eq, knot_eq, (word_step ht l).1] at h
  --> h : red s ∈ Ico (↑(tb_pos t i) / 2 ^ 42) (↑(tb_pos t i + fx_dp (tb_first t + i)) / 2 ^ 42)
  rw [← per_red (G t).dg_per, ((cell_of ht l two_pos).line (by fl [h.1, h.2])).1]
  --> ⊢ |sig (fx_up (tb_first t + i)) * 4 * ratio (tb_first t + i)| ≤ 2 ^ 18
  have r := (fine ht l).ratio
  --> r : 0 ≤ ratio (tb_first t + i) ∧ ratio (tb_first t + i) < 2 ^ 16 ∧ ratio (tb_first t + i) * ↑(fx_dp (tb_first t + i)) = ↑(fx_jump (tb_first t + i))
  fl [r, mul_abs (abs_sig (fx_up (tb_first t + i))) (abs_of_nonneg r.1).le]

theorem dR_le (s : ℝ) : |(U t s).da| ≤ 9 * 2 ^ 18 := by
  have p (b) := mul_abs (dg_le ht (T b s)) ((abs_of_pos (dT_pos b s)).trans_le (dT_le b s))
  --> p : ∀ (b : Bool), |(G t).dg (T b s) * dT b s| ≤ 2 ^ 18 * (121 / 16)
  simp only [U, jet, Table.dR, Table.dpar]
  --> ⊢ |((G t).src * dphi s + (G t).dg (T true s) * dT true s + ((G t).src * dphi s + (G t).dg (T false s) * dT false s)) / 2 - (G t).dg s| ≤ 9 * 2 ^ 18
  fl [p true, p false, dg_le ht s, mul_abs (show |(G t).src| ≤ 1 by simp only [G]; fl [ht]) (abs_dphi_le s)]

omit [Has.fxw] ht in
theorem R_eq (t : ℕ) (s : ℝ) : (U t s).a = (1 - t) * phi s - tb_om t / 2 ^ 46 - (G t).g s + (G t).g (T false s) / 2 + (G t).g (T true s) / 2 ∧
    (U t s).da = (1 - t) * dphi s - (G t).dg s + (G t).dg (T false s) * dT false s / 2 + (G t).dg (T true s) * dT true s / 2 := by
  simp only [U, jet, Table.R, Table.dR, Table.par, Table.dpar, show (G t).src = 1 - t from rfl, show (G t).om = tb_om t / 2 ^ 46 from rfl]
  --> ⊢ ((1 - ↑t) * phi s + (G t).g (T true s) + ((1 - ↑t) * phi s + (G t).g (T false s))) / 2 - (G t).g s - ↑(tb_om t) / 2 ^ 46 = … ∧ ((1 - ↑t) * dphi s + (G t).dg (T true s) * dT true s + ((1 - ↑t) * dphi s + (G t).dg (T false s) * dT false s)) / 2 - (G t).dg s = …
  constructor <;> ring

theorem p_le (s : ℝ) : 0 < (U t s).p * unit ∧ (U t s).p * unit ≤ 1 / 2 ^ 29 :=
  ⟨mul_pos ((side ht).pos s) unit_pos, by fl [mul_le_mul_of_nonneg_right (p_mem ht s).2 unit_pos.le, mul_unit Has.fxw.grain.2.2.2.le, grain_unit 1]⟩

end Bd
end

section -- Fix.Far
/-! The jet at an arbitrary point. -/

namespace Bd
open Geo Numerics Fx Set RealAbs

def Signed (x : ℝ) (lo hi s : ℕ) : Prop := |x| ≤ hi ∧ (lo = 0 ∨ lo ≤ (-1) ^ s * x)

def Rough (J : Jet) (F : ℕ → ℕ) : Prop := (F 0 ≤ 2 ^ 48 * J.p ∧ 2 ^ 48 * J.p ≤ F 1) ∧
  (F 2 = 0 → Signed (2 ^ 52 * unit * J.a) (F 3) (F 4) (F 5) ∧ ∀ c ∈ Icc 0 1, Signed (2 ^ 52 * unit * amp J c) (F 6) (F 7) (F 8))

def Calm (t : ℕ) : Prop := ∀ s, |(U t s).a * 2 ^ 52 * unit| ≤ 2 ^ 19 - 1

variable {t k k0 k1 x y e n : ℕ} {s u : ℝ}

theorem unsign {a : ℝ} (h : |s - sig k * n| ≤ a) : |s| ≤ n + a ∧ n - a ≤ sig k * s := by
  have : sig k = 1 ∨ sig k = -1 := neg_one_pow_eq_or ..
  obtain e | e := this <;> rw [e] at h ⊢ <;> fl [h]

theorem lt_div_grain (n m : ℕ) : n / m * unit < (n / m / fx_grain : ℕ) + 1 := by
  simpa only [Nat.cast_mul, ← div_div, Nat.div_div_eq_div_mul] using! (div_fact n (m * fx_grain)).2

theorem times_spec (h : Wr k u) (l : n < 2 ^ 64) : Mod (jt_times k n * 2 ^ 16 + u * n) (2 ^ 16) ∧ jt_times k n < 2 ^ 48 := by
  have w := h.mul (Wr.nat l).neg
  --> w : Wr (wr_mul k (op__wneg n)) (u * -↑n)
  rw [jt_times]
  --> ⊢ Fx.Mod (↑(wr_mul k (op__wneg n) / 2 ^ 16) * 2 ^ 16 + u * ↑n) (2 ^ 16) ∧ wr_mul k (op__wneg n) / 2 ^ 16 < 2 ^ 48
  exact ⟨(w.mod.sub w.mod |>.sub w.mod).of (by fl), by fl [w.lt]⟩

theorem run_lt (k x : ℕ) : jt_run k x < 2 ^ 64 := by rw [jt_run, jt_off]; /-> ⊢ op__wsub x (op__wshl2 (op__wshl16 (tb_bits k))) % 2 ^ 50 * 64 / fx_grain < 2 ^ 64 -/ exact (Nat.div_le_self ..).trans_lt (by omega)

theorem reach_spec (b : Bool) (hx : x < 2 ^ 61) (hs : |s * 2 ^ 60 - x| ≤ e) (he : e < 2 ^ 50) (hy : y = jt_y b.toNat x) :
    |dT b s * 2 ^ 32 - jt_dT b.toNat y| ≤ 24 + 156 * e / 2 ^ 28 ∧ jt_dT b.toNat y < 2 ^ 35 ∧ ∃ n : ℕ, n < 2 ∧
      |(T b (x / 2 ^ 60) - 2 * n) * 2 ^ 60 - y| ≤ (4 : ℕ) ∧ |(T b s - 2 * n) * 2 ^ 60 - y| ≤ jt_reach b.toNat y e := by
  have a := T_spec b hx.le
  --> a : |↑(fx_T b.toNat x) - T b (↑x / 2 ^ 60) * 2 ^ 60| ≤ 4
  rw [jt_y] at hy
  --> hy : y = fx_T b.toNat x % 2 ^ 61
  have q := square_spec (s := x / 2 ^ 60) (e := 4) b ((@Wr.nat (2 ^ 60) (by decide)).sub (@Wr.nat y (by omega))) (fx_T b.toNat x / 2 ^ 61) (by fl [a, hy])
  --> q : |dT b (↑x / 2 ^ 60) * 2 ^ 60 - ↑(fx_square b.toNat (op__wsub (2 ^ 60) y))| ≤ 11 * 2 ^ 29 + 21 * 4
  have m {u} (h : |u * 2 ^ 60 - x| ≤ e) : |u - x / 2 ^ 60| ≤ e / 2 ^ 60 := by fl [h]
  have d (u) (h : |u * 2 ^ 60 - x| ≤ e) : |dT b u * 2 ^ 32 - jt_dT b.toNat y| ≤ 24 + 156 * e / 2 ^ 28 := by
    rw [jt_dT]; /-> ⊢ |dT b u * 2 ^ 32 - ↑(fx_square b.toNat (op__wsub (2 ^ 60) y) / 2 ^ 28)| ≤ 24 + 156 * ↑e / 2 ^ 28 -/ fl [q, dT_lip b (x / 2 ^ 60) u, sub_nonneg.2 (m h)]
  have l := (der_T b).lip (a := (x - e) / 2 ^ 60) (b := (x + e) / 2 ^ 60) (C := (jt_dT b.toNat y / 2 ^ 30 + 2 : ℕ) / 4)
    (fun u h => by fl [d u (by fl [h.1, h.2]), he, dT_pos b u]) (show (x / 2 ^ 60 : ℝ) ∈ _ by rw [mem_Icc]; fl) (show s ∈ _ by rw [mem_Icc]; /-> ⊢ (↑x - ↑e) / 2 ^ 60 ≤ s ∧ s ≤ (↑x + ↑e) / 2 ^ 60 -/ fl [hs])
  --> l : |T b s - T b (↑x / 2 ^ 60)| ≤ ↑(jt_dT b.toNat y / 2 ^ 30 + 2) / 4 * |s - ↑x / 2 ^ 60|
  grw [m hs] at l
  --> l : |T b s - T b (↑x / 2 ^ 60)| ≤ ↑(jt_dT b.toNat y / 2 ^ 30 + 2) / 4 * (↑e / 2 ^ 60)
  exact ⟨d s hs, by rw [jt_dT]; fl [q, dT_le b (x / 2 ^ 60)], fx_T b.toNat x / 2 ^ 61, by fl [a, T_mem b (by fl) (pos_le hx.le)],
    by rw [jt_reach]; /-> ⊢ |(T b (↑x / 2 ^ 60) - 2 * ↑(fx_T b.toNat x / 2 ^ 61)) * 2 ^ 60 - ↑y| ≤ ↑4 ∧ |(T b s - 2 * ↑(fx_T b.toNat x / 2 ^ 61)) * 2 ^ 60 - ↑y| ≤ ↑(e * (jt_dT b.toNat y / 2 ^ 30 + 2) / 4 + 5) -/ fl [a, hy, l]⟩

variable [Has.jt] (ht : t < 2)
include ht

theorem rough_spec {out low high bad u ea w d ed : ℕ} (hp : out = 0 → low ≤ 2 ^ 48 * (U t s).p ∧ 2 ^ 48 * (U t s).p ≤ high)
    (h : out = 0 → bad = 0 → Ap u ((U t s).a * 2 ^ 96 * unit) (2 ^ 44 * (ea - 1)) ∧ |(U t s).da * 2 ^ 20 - sig w * d| ≤ ed ∧ |(U t s).dp| ≤ k / 2 ^ 12)
    (C : Calm t) : Rough (U t s) (jt_rough · out low high bad u ea w d ed k) := by
  unfold jt_rough
  extract_lets p0 p1 a c b
  --> p0 p1 a c b : ℕ
  --> ⊢ Rough (U t s) fun x => if x = 0 then p0 else if x = 1 then p1 else if x = 2 then if out = 0 ∧ bad = 0 ∧ a + ea < 2 ^ 19 ∧ b < 2 ^ 30 then 0 else 1 else if x = 3 then a - ea else if x = 4 then (a + ea) % 2 ^ 19 else if x = 5 then u / 2 ^ 63 else if x = 6 then wr_mul (d - ed) p0 / (2 ^ 16 * fx_grain) % 2 ^ 30 - c else if x = 7 then b % 2 ^ 30 else w / 2 ^ 63
  have p : p0 ≤ 2 ^ 48 * (U t s).p ∧ 2 ^ 48 * (U t s).p ≤ p1 := by
    unfold p0 p1; split_ifs with o
    --> o : out = 0  ⊢ ↑(low % 2 ^ 31) ≤ 2 ^ 48 * (U t s).p ∧ 2 ^ 48 * (U t s).p ≤ ↑(min high fx_hmax)
    · rw [Nat.cast_min, le_min_iff]; /-> ⊢ ↑(low % 2 ^ 31) ≤ 2 ^ 48 * (U t s).p ∧ 2 ^ 48 * (U t s).p ≤ ↑high ∧ 2 ^ 48 * (U t s).p ≤ ↑fx_hmax -/ fl [hp o, p_mem ht s]
    --> o : ¬out = 0  ⊢ ↑0 ≤ 2 ^ 48 * (U t s).p ∧ 2 ^ 48 * (U t s).p ≤ ↑fx_hmax
    · fl [p_mem ht s]
  simp only [Rough, Nat.reduceEqDiff, if_true, if_false, one_ne_zero.symm.ite_eq_left_iff]
  --> ⊢ (↑p0 ≤ 2 ^ 48 * (U t s).p ∧ 2 ^ 48 * (U t s).p ≤ ↑p1) ∧ (… → Signed (2 ^ 52 * unit * (U t s).a) (a - ea) ((a + ea) % 2 ^ 19) (u / 2 ^ 63) ∧ ∀ c_1 ∈ Icc 0 1, Signed (2 ^ 52 * unit * amp (U t s) c_1) (… - c) (b % 2 ^ 30) (w / 2 ^ 63))
  refine ⟨p, fun ⟨o, z, la, lb⟩ => ?_⟩
  --> x✝ : out = 0 ∧ bad = 0 ∧ a + ea < 2 ^ 19 ∧ b < 2 ^ 30;  o : out = 0;  z : bad = 0
  --> la : a + ea < 2 ^ 19;  lb : b < 2 ^ 30
  --> ⊢ Signed (2 ^ 52 * unit * (U t s).a) (a - ea) ((a + ea) % 2 ^ 19) (u / 2 ^ 63) ∧ ∀ c_1 ∈ Icc 0 1, Signed (2 ^ 52 * unit * amp (U t s) c_1) (wr_mul (d - ed) p0 / (2 ^ 16 * fx_grain) % 2 ^ 30 - c) (b % 2 ^ 30) (w / 2 ^ 63)
  obtain ⟨⟨W, ha⟩, hd, hk⟩ := h o z
  --> W : Wr u x✝;  ha : |(U t s).a * 2 ^ 96 * unit - x✝| ≤ 2 ^ 44 * (↑ea - 1)
  --> hd : |(U t s).da * 2 ^ 20 - sig w * ↑d| ≤ ↑ed;  hk : |(U t s).dp| ≤ ↑k / 2 ^ 12
  replace ha := W.signed ⟨ha, by grw [show |(U t s).a * 2 ^ 96 * unit| ≤ 2 ^ 63 by fl [C s]]; unfold a at la; /-> la : wr_abs u / 2 ^ 44 + ea < 2 ^ 19  ⊢ 2 ^ 63 + 2 ^ 44 * (↑ea - 1) + ↑(wr_abs u) < 2 ^ 64 -/ fl [la]⟩
  --> ha : |(U t s).a * 2 ^ 96 * unit - sig u * ↑(wr_abs u)| ≤ 2 ^ 44 * (↑ea - 1)
  replace ha := @unsign u a (2 ^ 52 * unit * (U t s).a) ea (by unfold a; /-> ⊢ |2 ^ 52 * unit * (U t s).a - sig u * ↑(wr_abs u / 2 ^ 44)| ≤ ↑ea -/ fl [ha, mul_abs (abs_sig u) (show |wr_abs u / 2 ^ 44 - (wr_abs u / 2 ^ 44 : ℕ)| ≤ 1 by fl)])
  --> ha : |2 ^ 52 * unit * (U t s).a| ≤ ↑a + ↑ea ∧ ↑a - ↑ea ≤ sig u * (2 ^ 52 * unit * (U t s).a)
  replace hd := unsign hd
  --> hd : |(U t s).da * 2 ^ 20| ≤ ↑d + ↑ed ∧ ↑d - ↑ed ≤ sig w * ((U t s).da * 2 ^ 20)
  have f {a b : ℕ} {x : ℝ} (h : b < a → a - b ≤ x) : a - b = 0 ∨ (a - b : ℕ) ≤ x := (le_or_gt a b).imp Nat.sub_eq_zero_of_le fun l => by fl [h l]
  rw [Nat.mod_eq_of_lt la, Nat.mod_eq_of_lt lb]
  --> ⊢ Signed (2 ^ 52 * unit * (U t s).a) (a - ea) (a + ea) (u / 2 ^ 63) ∧ ∀ c_1 ∈ Icc 0 1, Signed (2 ^ 52 * unit * amp (U t s) c_1) … b (w / 2 ^ 63)
  refine ⟨⟨by fl [ha], f fun _ => ha.2⟩, fun χ hχ => ?_⟩
  --> χ : ℝ;  hχ : χ ∈ Icc 0 1
  --> ⊢ Signed (2 ^ 52 * unit * amp (U t s) χ) (wr_mul (d - ed) p0 / (2 ^ 16 * fx_grain) % 2 ^ 30 - c) b (w / 2 ^ 63)
  have hc : |2 ^ 52 * unit * χ * (U t s).a * (U t s).dp| ≤ c - 1 := by
    unfold c; rw [Nat.mod_eq_of_lt la]; /-> ⊢ |2 ^ 52 * unit * χ * (U t s).a * (U t s).dp| ≤ ↑((a + ea) * k / 2 ^ 12 + 2) - 1 -/ fl [mul_abs (show |χ| ≤ 1 by fl [hχ.1, hχ.2]) (mul_abs ha.1 hk)]
  unfold b at lb ⊢
  --> lb : wr_sat (d + ed) p1 / (2 ^ 16 * fx_grain) + c < 2 ^ 30
  --> ⊢ Signed (2 ^ 52 * unit * amp (U t s) χ) … (wr_sat (d + ed) p1 / (2 ^ 16 * fx_grain) + c) (w / 2 ^ 63)
  simp only [← Nat.div_div_eq_div_mul, amp] at lb ⊢
  --> lb : wr_sat (d + ed) p1 / 2 ^ 16 / fx_grain + c < 2 ^ 30
  --> ⊢ Signed (2 ^ 52 * unit * ((U t s).da * (U t s).p + χ * (U t s).a * (U t s).dp)) (wr_mul (d - ed) p0 / 2 ^ 16 / fx_grain % 2 ^ 30 - c) (wr_sat (d + ed) p1 / 2 ^ 16 / fx_grain + c) (w / 2 ^ 63)
  refine ⟨?_, f fun l => ?_⟩
  --> ⊢ |2 ^ 52 * unit * …| ≤ ↑…
  · have g := lt_div_grain (wr_sat (d + ed) p1) (2 ^ 16)
    --> g : ↑(wr_sat (d + ed) p1) / ↑(2 ^ 16) * unit < ↑(wr_sat (d + ed) p1 / 2 ^ 16 / fx_grain) + 1
    obtain e | e := wr_sat_eq (d + ed) p1
    --> e : wr_sat (d + ed) p1 = (d + ed) * p1
    · fl [g, hc, mul_unit e.ge, mul_abs (mul_abs hd.1 (show |2 ^ 48 * (U t s).p| ≤ p1 by fl [p])) abs_unit]
    --> e : 2 ^ 64 = wr_sat (d + ed) p1 + 1
    · fl [g, lb, show 2 ≤ c from le_add_self, mul_unit e.le, unit_le zero_le_one, mul_unit (Nat.le_of_dvd (by decide) grain_dvd), grain_unit 1]
  --> l : c < wr_mul (d - ed) p0 / 2 ^ 16 / fx_grain % 2 ^ 30
  --> ⊢ ↑(… % 2 ^ 30) - ↑c ≤ (-1) ^ (w / 2 ^ 63) * (2 ^ 52 * unit * ((U t s).da * (U t s).p + χ * (U t s).a * (U t s).dp))
  generalize hq : wr_mul (d - ed) p0 / 2 ^ 16 = q at l
  --> q : ℕ;  hq : wr_mul (d - ed) p0 / 2 ^ 16 = q;  l : c < q / fx_grain % 2 ^ 30
  --> ⊢ ↑(q / fx_grain % 2 ^ 30) - ↑c ≤ …
  have m : q * 2 ^ 16 ≤ (d - ed) * p0 := by have := wr_mul_le (d - ed) p0; clear * - hq this; /-> this : wr_mul (d - ed) p0 ≤ (d - ed) * p0 -/ omega
  have : ed ≤ d := by
    by_contra! g
    --> g : d < ed  ⊢ False
    simp_all [Nat.sub_eq_zero_of_le g.le]
  rw [← sig]
  --> ⊢ ↑(q / fx_grain % 2 ^ 30) - ↑c ≤ sig w * …
  fl [mul_unit m, div_grain q, mul_abs (abs_sig w) hc, mul_le_mul_of_nonneg_right (mul_le_mul hd.2 p.1 (cast_fact _) (by fl [hd, this])) unit_pos.le]

theorem out_spec (hx : x < 2 ^ 61) (h : jt_out t k x e = 0) : ∃ i, k = tb_first t + i ∧ 0 < i ∧ i + 1 < tb_size t ∧
    x = tb_pos t i * 2 ^ 18 + jt_off k x ∧ e ≤ jt_off k x ∧ jt_off k x + e < fx_dp k * 2 ^ 18 := by
  have ⟨w, h⟩ := one_ne_zero.symm.ite_eq_left_iff.1 h
  --> w : op__wsub k (jt_first t (x / 2 ^ 48)) < jt_count t (x / 2 ^ 48)
  --> h : e ≤ jt_off k x ∧ jt_off k x + e < fx_dp k * 2 ^ 18
  have r := one_ne_zero.symm.ite_eq_left_iff.1 (Has.jt.top t ht (x / 2 ^ 48) (by omega)) |>.resolve_left (by omega)
  --> r : 0 < jt_first t (x / 2 ^ 48) - tb_first t ∧ jt_first t (x / 2 ^ 48) - tb_first t + jt_count t (x / 2 ^ 48) < tb_size t ∧ x / 2 ^ 48 * 2 ^ 30 < tb_pos t (jt_first t (x / 2 ^ 48) - tb_first t + 1) ∧ tb_pos t (jt_first t (x / 2 ^ 48) - tb_first t + jt_count t (x / 2 ^ 48) - 1) ≤ (x / 2 ^ 48 + 1) * 2 ^ 30
  have := (Has.fxw.ends t ht).1
  --> this : tb_first t + tb_size t < 2 ^ 32
  generalize jt_first _ _ = a, jt_count _ _ = n at w r
  --> a n : ℕ;  w : op__wsub k a < n
  --> r : 0 < a - tb_first t ∧ a - tb_first t + n < tb_size t ∧ x / 2 ^ 48 * 2 ^ 30 < tb_pos t (a - tb_first t + 1) ∧ tb_pos t (a - tb_first t + n - 1) ≤ (x / 2 ^ 48 + 1) * 2 ^ 30
  replace w := wsub_lt w (by omega)
  --> w : a ≤ k ∧ k < a + n
  obtain ⟨i, rfl⟩ := Nat.exists_eq_add_of_le (show tb_first t ≤ k by omega)
  --> i : ℕ;  h✝ : jt_out t (tb_first t + i) x e = 0
  --> h : e ≤ jt_off (tb_first t + i) x ∧ jt_off (tb_first t + i) x + e < fx_dp (tb_first t + i) * 2 ^ 18
  --> w : a ≤ tb_first t + i ∧ tb_first t + i < a + n
  --> ⊢ ∃ i_1, tb_first t + i = tb_first t + i_1 ∧ 0 < i_1 ∧ i_1 + 1 < tb_size t ∧ x = tb_pos t i_1 * 2 ^ 18 + jt_off (tb_first t + i) x ∧ e ≤ jt_off (tb_first t + i) x ∧ jt_off (tb_first t + i) x + e < fx_dp (tb_first t + i) * 2 ^ 18
  have hi : i < tb_size t := by omega
  refine ⟨i, rfl, by omega, by omega, ?_, h⟩
  --> ⊢ x = tb_pos t i * 2 ^ 18 + jt_off (tb_first t + i) x
  have p := r.2.2.1.trans_le (pos_mono ht (k := i + 1) (by omega) hi)
  --> p : x / 2 ^ 48 * 2 ^ 30 < tb_pos t (i + 1)
  have q := (pos_mono ht (i := i) (by omega) (by omega)).trans r.2.2.2
  --> q : tb_pos t i ≤ (x / 2 ^ 48 + 1) * 2 ^ 30
  have ⟨z, e, f⟩ := (@Wr.nat x (by omega)).sub (Wr.nat (bits_lt ht hi.le)).s16.s2
  --> h✝ : jt_out t (tb_first t + i) x e✝ = 0
  --> h : e✝ ≤ jt_off (tb_first t + i) x ∧ jt_off (tb_first t + i) x + e✝ < fx_dp (tb_first t + i) * 2 ^ 18
  --> z : ℤ;  e : ↑z = ↑x - ↑(tb_bits (tb_first t + i)) * 2 ^ 16 * 2 ^ 2
  --> f : ↑(op__wsub x (op__wshl2 (op__wshl16 (tb_bits (tb_first t + i))))) = z % 2 ^ 64
  replace e : z = x - tb_bits (tb_first t + i) * 2 ^ 18 := by rify; /-> ⊢ ↑z = ↑x - ↑(tb_bits (tb_first t + i)) * 2 ^ 18 -/ fl [e]
  have := And.intro (word_eq ht hi.le).1 ((dp_le ht hi).trans_lt Has.fxw.long.1)
  --> this : tb_bits (tb_first t + i) % 2 ^ 32 = tb_pos t i % 2 ^ 32 ∧ fx_dp (tb_first t + i) < 2 ^ 29
  rw [(word_step ht hi).1] at p
  --> p : x / 2 ^ 48 * 2 ^ 30 < tb_pos t i + fx_dp (tb_first t + i)
  rw [jt_off] at h ⊢
  --> h : e✝ ≤ op__wsub x (op__wshl2 (op__wshl16 (tb_bits (tb_first t + i)))) % 2 ^ 50 ∧ op__wsub x (op__wshl2 (op__wshl16 (tb_bits (tb_first t + i)))) % 2 ^ 50 + e✝ < fx_dp (tb_first t + i) * 2 ^ 18
  --> ⊢ x = tb_pos t i * 2 ^ 18 + op__wsub x (op__wshl2 (op__wshl16 (tb_bits (tb_first t + i)))) % 2 ^ 50
  clear * - h p q e f this; omega

omit [Has.jt] ht in
theorem ends_eq {i : ℕ} (h : 0 < i) (l : i + 1 < tb_size t) : fx_left (tb_first t + i) = fx_knot t i ∧ fx_right (tb_first t + i) = fx_knot t (i + 1) := by
  obtain ⟨i, rfl⟩ := Nat.exists_eq_add_one.2 h
  --> h : 0 < i + 1;  l : i + 1 + 1 < tb_size t
  --> ⊢ fx_left (tb_first t + (i + 1)) = fx_knot t (i + 1) ∧ fx_right (tb_first t + (i + 1)) = fx_knot t (i + 1 + 1)
  simp only [fx_left, fx_right, fx_knot, fx_before, l, Nat.lt_of_succ_lt l, Nat.add_one_ne_zero, if_true, if_false, ← Nat.add_assoc, Nat.add_sub_cancel, fx_dp, and_self]

theorem scale_near (hx : x < 2 ^ 61) (hs : |s * 2 ^ 60 - x| ≤ e) (h : jt_out t k x e = 0) :
    |jt_h k x - (U t s).p * 2 ^ 66 * unit| ≤ jt_herr k x e ∧ |(U t s).dp * 2 ^ 26 - sig (jt_rise k) * jt_tilt k| ≤ 1 := by
  obtain ⟨i, rfl, z, l, o⟩ := out_spec ht hx h
  --> i : ℕ;  h : jt_out t (tb_first t + i) x e = 0;  z : 0 < i;  l : i + 1 < tb_size t
  --> o : x = tb_pos t i * 2 ^ 18 + jt_off (tb_first t + i) x ∧ e ≤ jt_off (tb_first t + i) x ∧ jt_off (tb_first t + i) x + e < fx_dp (tb_first t + i) * 2 ^ 18
  --> ⊢ |↑(jt_h (tb_first t + i) x) - (U t s).p * 2 ^ 66 * unit| ≤ ↑(jt_herr (tb_first t + i) x e) ∧ |(U t s).dp * 2 ^ 26 - sig (jt_rise (tb_first t + i)) * ↑(jt_tilt (tb_first t + i))| ≤ 1
  have hi := Nat.lt_of_succ_lt l
  --> hi : i < tb_size t
  have ⟨p, d⟩ := p_line (s := s) ht hi (by fl [hs, o])
  --> p : (U t s).p = ↑(fx_knot t i) / 2 ^ 48 + (U t s).dp * (s - ↑(tb_pos t i) / 2 ^ 42)
  --> d : (U t s).dp * 64 * ↑(fx_dp (tb_first t + i)) = ↑(fx_knot t (i + 1)) - ↑(fx_knot t i)
  have a := And.intro (knot_mem ht hi (.inl rfl)).2.1 (And.intro (knot_mem ht hi (.inr rfl)).2.1 Has.fxw.grain.2.2.1)
  --> a : fx_knot t i ≤ fx_hmax ∧ fx_knot t (i + 1) ≤ fx_hmax ∧ fx_hmax < 2 ^ 31
  simp only [← (ends_eq z l).1, ← (ends_eq z l).2] at p d a
  --> p : (U t s).p = ↑(fx_left (tb_first t + i)) / 2 ^ 48 + (U t s).dp * (s - ↑(tb_pos t i) / 2 ^ 42)
  --> d : (U t s).dp * 64 * ↑(fx_dp (tb_first t + i)) = ↑(fx_right (tb_first t + i)) - ↑(fx_left (tb_first t + i))
  --> a : fx_left (tb_first t + i) ≤ fx_hmax ∧ fx_right (tb_first t + i) ≤ fx_hmax ∧ fx_hmax < 2 ^ 31
  generalize tb_first t + i = k at *
  --> h : jt_out t k x e = 0
  --> o : x = tb_pos t i * 2 ^ 18 + jt_off k x ∧ e ≤ jt_off k x ∧ jt_off k x + e < fx_dp k * 2 ^ 18
  --> p : (U t s).p = ↑(fx_left k) / 2 ^ 48 + (U t s).dp * (s - ↑(tb_pos t i) / 2 ^ 42)
  --> d : (U t s).dp * 64 * ↑(fx_dp k) = ↑(fx_right k) - ↑(fx_left k)
  --> a : fx_left k ≤ fx_hmax ∧ fx_right k ≤ fx_hmax ∧ fx_hmax < 2 ^ 31
  --> ⊢ |↑(jt_h k x) - (U t s).p * 2 ^ 66 * unit| ≤ ↑(jt_herr k x e) ∧ |(U t s).dp * 2 ^ 26 - sig (jt_rise k) * ↑(jt_tilt k)| ≤ 1
  have w : Wr (jt_rise k) (fx_right k - fx_left k) := by rw [jt_rise]; /-> ⊢ Wr (op__wsub (fx_right k) (fx_left k)) (↑(fx_right k) - ↑(fx_left k)) -/ wr Wr.of []
  have ⟨f, g⟩ := w.abs (by fl [a])
  --> f : ↑(fx_right k) - ↑(fx_left k) = sig (jt_rise k) * ↑(wr_abs (jt_rise k))
  --> g : ↑(wr_abs (jt_rise k)) = |↑(fx_right k) - ↑(fx_left k)|
  replace g : wr_abs (jt_rise k) < 2 ^ 32 := by rify; rw [g, abs_lt]; /-> ⊢ -2 ^ 32 < ↑(fx_right k) - ↑(fx_left k) ∧ ↑(fx_right k) - ↑(fx_left k) < 2 ^ 32 -/ fl [a]
  have n : (fx_dp k : ℝ) ≠ 0 := mod_cast (dp_mem k).1.ne'
  have ⟨q, l⟩ : |wr_abs (jt_rise k) / fx_dp k * 2 ^ 20 - jt_tilt k| ≤ 1 ∧ jt_tilt k < 2 ^ 64 := by
    rw [jt_tilt, Nat.mod_eq_of_lt g]
    --> ⊢ |… - ↑(wr_abs (jt_rise k) * 2 ^ 20 / fx_dp k)| ≤ 1 ∧ wr_abs (jt_rise k) * 2 ^ 20 / fx_dp k < 2 ^ 64
    exact ⟨by fl [@div_dp k (wr_abs (jt_rise k) * 2 ^ 20) (wr_abs (jt_rise k) / fx_dp k * 2 ^ 20) (by push_cast; field)], (Nat.div_le_self ..).trans_lt (by omega)⟩
  replace q : |(U t s).dp * 2 ^ 26 - sig (jt_rise k) * jt_tilt k| ≤ 1 := by
    fl [mul_abs (abs_sig (jt_rise k)) q, (eq_div_of_mul_eq n (d.trans f)).trans (mul_div_assoc ..)]
  refine ⟨?_, q⟩
  --> ⊢ |↑(jt_h k x) - (U t s).p * 2 ^ 66 * unit| ≤ ↑(jt_herr k x e)
  have r := div_grain (jt_off k x * 64)
  --> r : ↑(jt_off k x * 64 / fx_grain) ≤ ↑(jt_off k x * 64) * unit ∧ ↑(jt_off k x * 64) * unit < ↑(jt_off k x * 64 / fx_grain) + 1
  rw [← jt_run] at r
  --> r : ↑(jt_run k x) ≤ ↑(jt_off k x * 64) * unit ∧ ↑(jt_off k x * 64) * unit < ↑(jt_run k x) + 1
  replace w := ((w.copy l).mul (Wr.nat (run_lt k x)).neg).sub (mask_spec (fx_left k) 20 44)
  --> w : Wr (op__wsub (wr_mul (wr_signed (jt_rise k) (jt_tilt k)) (op__wneg (jt_run k x))) (fx_left k % (2 ^ 20 * fx_grain) * (2 ^ 44 / fx_grain))) (sig (jt_rise k) * ↑(jt_tilt k) * -↑(jt_run k x) - ↑(fx_left k) * 2 ^ 44 * unit)
  have v := w.abs_near (v := -((U t s).p * 2 ^ 92 * unit)) (e := jt_run k x + ((jt_tilt k + 1) * (e * 64 / fx_grain + 2) : ℕ)) ⟨by
    --> ⊢ |-((U t s).p * 2 ^ 92 * unit) - (sig (jt_rise k) * ↑(jt_tilt k) * -↑(jt_run k x) - ↑(fx_left k) * 2 ^ 44 * unit)| ≤ ↑(jt_run k x) + ↑((jt_tilt k + 1) * (e * 64 / fx_grain + 2))
    fl [congrArg (· * unit) p, mul_abs q (abs_nat (jt_run k x)), mul_abs (unsign q).1
      (show |(s - tb_pos t i / 2 ^ 42) * 2 ^ 66 * unit - jt_run k x| ≤ (e * 64 / fx_grain + 2 : ℕ) by
        fl [r, mul_abs hs abs_unit, congrArg (· * unit) (cast_eq o.1), div_grain (e * 64)])], by fl [p_le ht s]⟩
  --> v : |↑(wr_abs (op__wsub (wr_mul (wr_signed (jt_rise k) (jt_tilt k)) (op__wneg (jt_run k x))) (fx_left k % (2 ^ 20 * fx_grain) * (2 ^ 44 / fx_grain)))) - |(-((U t s).p * 2 ^ 92 * unit))|| ≤ ↑(jt_run k x) + ↑((jt_tilt k + 1) * (e * 64 / fx_grain + 2))
  rw [abs_of_neg (a := -_) (by fl [p_le ht s])] at v
  --> v : |… - - -((U t s).p * 2 ^ 92 * unit)| ≤ …
  simp only [jt_h, jt_herr, jt_dh]
  --> ⊢ |↑(wr_abs (op__wsub (wr_mul (wr_signed (jt_rise k) (jt_tilt k)) (op__wneg (jt_run k x))) (fx_left k % (2 ^ 20 * fx_grain) * (2 ^ 44 / fx_grain))) / 2 ^ 26) - (U t s).p * 2 ^ 66 * unit| ≤ ↑(jt_run k x / 2 ^ 26 + wr_sat (jt_tilt k + 1) (e * 64 / fx_grain + 2) / 2 ^ 26 + 3)
  obtain c | c := wr_sat_eq (jt_tilt k + 1) (e * 64 / fx_grain + 2)
  --> c : wr_sat (jt_tilt k + 1) (e * 64 / fx_grain + 2) = (jt_tilt k + 1) * (e * 64 / fx_grain + 2)
  exacts [by fl [c, v], by fl [c, w.centre.1, p_le ht s]]

theorem part_near {r : ℕ} (hy : y < 2 ^ 61) (h : jt_out t k y e = 0) (hn : n < 2) (hu : |(u - 2 * n) * 2 ^ 60 - y| ≤ r) (hr : r ≤ e) :
    (|(G t).dg u * 2 ^ 29 - sig (fx_up k) * jt_steep k| ≤ 1 ∧ jt_steep k < 2 ^ 47 ∧ Wr (jt_slope k) (sig (fx_up k) * jt_steep k)) ∧
    Mod ((G t).g u * 2 ^ 95 * unit - fx_half k + jt_times (jt_slope k) (jt_run k y) * 2 ^ 16) (2 ^ 16 + jt_run k y + (jt_steep k + 1) * (r + 1)) ∧
    fx_half k < 2 ^ 64 ∧ jt_times (jt_slope k) (jt_run k y) < 2 ^ 48 := by
  obtain ⟨i, rfl, -, l, o⟩ := out_spec ht hy h
  --> i : ℕ;  h : jt_out t (tb_first t + i) y e = 0;  l : i + 1 < tb_size t
  --> o : y = tb_pos t i * 2 ^ 18 + jt_off (tb_first t + i) y ∧ e ≤ jt_off (tb_first t + i) y ∧ jt_off (tb_first t + i) y + e < fx_dp (tb_first t + i) * 2 ^ 18
  --> ⊢ (long)
  have C := cell_of ht (Nat.lt_of_succ_lt l) hn
  --> C : Cell t (tb_first t + i) (tb_pos t i + n * 2 ^ 43)  ⊢ (long)
  generalize tb_first t + i = k at *
  --> h : jt_out t k y e = 0
  --> o : y = tb_pos t i * 2 ^ 18 + jt_off k y ∧ e ≤ jt_off k y ∧ jt_off k y + e < fx_dp k * 2 ^ 18
  --> C : Cell t k (tb_pos t i + n * 2 ^ 43)
  have ⟨d, g⟩ := @C.line u (by fl [o, hu, hr])
  --> d : (G t).dg u = sig (fx_up k) * 4 * ratio k
  --> g : (G t).g u = (G t).g (↑(tb_pos t i + n * 2 ^ 43) / 2 ^ 42) + (G t).dg u * (u - ↑(tb_pos t i + n * 2 ^ 43) / 2 ^ 42)
  have q := @div_dp k (fx_jump k * 2 ^ 31) (ratio k * 2 ^ 31) (by fl [C.ratio])
  --> q : ↑(fx_jump k * 2 ^ 31 / fx_dp k) ≤ ratio k * 2 ^ 31 ∧ ratio k * 2 ^ 31 < ↑(fx_jump k * 2 ^ 31 / fx_dp k) + 1
  have z := div_grain (jt_off k y * 64)
  --> z : ↑(jt_off k y * 64 / fx_grain) ≤ ↑(jt_off k y * 64) * unit ∧ ↑(jt_off k y * 64) * unit < ↑(jt_off k y * 64 / fx_grain) + 1
  rw [← jt_steep] at q; rw [← jt_run] at z
  --> q : ↑(jt_steep k) ≤ ratio k * 2 ^ 31 ∧ ratio k * 2 ^ 31 < ↑(jt_steep k) + 1
  --> z : ↑(jt_run k y) ≤ ↑(jt_off k y * 64) * unit ∧ ↑(jt_off k y * 64) * unit < ↑(jt_run k y) + 1
  have l : jt_steep k < 2 ^ 47 := by rify; /-> ⊢ ↑(jt_steep k) < 2 ^ 47 -/ fl [q, C.ratio]
  replace q : |(G t).dg u * 2 ^ 29 - sig (fx_up k) * jt_steep k| ≤ 1 := by
    fl [d, mul_abs (abs_sig (fx_up k)) (show |ratio k * 2 ^ 31 - jt_steep k| ≤ 1 by fl [q])]
  have w := (up_spec k).copy (l.trans (by decide))
  --> w : Wr (wr_signed (fx_up k) (jt_steep k)) (sig (fx_up k) * ↑(jt_steep k))
  rw [← jt_slope] at w
  --> w : Wr (jt_slope k) (sig (fx_up k) * ↑(jt_steep k))
  have m := times_spec w (run_lt k y)
  --> m : Fx.Mod (↑(jt_times (jt_slope k) (jt_run k y)) * 2 ^ 16 + sig (fx_up k) * ↑(jt_steep k) * ↑(jt_run k y)) (2 ^ 16) ∧ jt_times (jt_slope k) (jt_run k y) < 2 ^ 48
  refine ⟨⟨q, l, w⟩, (m.1.add C.val.mod).of ?_, C.val.lt, m.2⟩
  --> ⊢ |… + … - (↑(jt_times (jt_slope k) (jt_run k y)) * 2 ^ 16 + sig (fx_up k) * ↑(jt_steep k) * ↑(jt_run k y) + ((G t).g (↑(tb_pos t i + n * 2 ^ 43) / 2 ^ 42) * 2 ^ 95 * unit - ↑(fx_half k)))| ≤ 2 ^ 16 + ↑(jt_run k y) + (↑(jt_steep k) + 1) * (↑r + 1) - (2 ^ 16 + 0)
  rw [g]
  --> ⊢ |(… + (G t).dg u * (u - ↑(tb_pos t i + n * 2 ^ 43) / 2 ^ 42)) * 2 ^ 95 * unit - ↑(fx_half k) + ↑(jt_times (jt_slope k) (jt_run k y)) * 2 ^ 16 - (↑(jt_times (jt_slope k) (jt_run k y)) * 2 ^ 16 + sig (fx_up k) * ↑(jt_steep k) * ↑(jt_run k y) + ((G t).g (↑(tb_pos t i + n * 2 ^ 43) / 2 ^ 42) * 2 ^ 95 * unit - ↑(fx_half k)))| ≤ …
  fl [mul_abs q (abs_nat (jt_run k y)), mul_abs (unsign q).1 (show |(u - 2 * n - tb_pos t i / 2 ^ 42) * 2 ^ 66 * unit - jt_run k y| ≤ r + 1 by
    fl [z, abs_mul_unit hu, congrArg (· * unit) (cast_eq o.1)])]

variable (hx : x < 2 ^ 61) {y0 y1 : ℕ} (h0 : y0 = jt_y 0 x) (h1 : y1 = jt_y 1 x) (h : jt_bad t x e k y0 k0 y1 k1 = 0)
include hx

theorem dsource_near : ∃ d, Wr (jt_dsource t x) d ∧ (t = 1 → d = 0) ∧ ∀ {s e : ℝ}, |s * 2 ^ 60 - x| ≤ e → |(1 - t) * dphi s * 2 ^ 30 - d| ≤ 2 + 42 * e / 2 ^ 30 := by
  have a := (source_spec ht (y := x / 2 ^ 18) (by omega)).2
  --> a : |↑(fx_dsource t (x / 2 ^ 18)) - 2 ^ 48 - 2 ^ 36 - (1 - ↑t) * dphi (↑(x / 2 ^ 18) / 2 ^ 42) * 2 ^ 44| ≤ 11000
  have t1 : |1 - t| ≤ 1 := by fl [ht]
  have : fx_dsource t (x / 2 ^ 18) < 2 ^ 64 := by rify; /-> ⊢ ↑(fx_dsource t (x / 2 ^ 18)) < 2 ^ 64 -/ fl [a, mul_abs t1 (abs_dphi_le ((x / 2 ^ 18 : ℕ) / 2 ^ 42))]
  rw [jt_dsource]
  --> ⊢ ∃ d, Wr (op__wsub (fx_dsource t (x / 2 ^ 18) / 2 ^ 14) (2 ^ 34 + 2 ^ 22)) d ∧ …
  exact ⟨_, (Wr.nat this).div.sub (.nat (by decide)), fun e => by norm_num [fx_dsource, e], fun {s e} hs => by
    --> s e : ℝ;  hs : |s * 2 ^ 60 - ↑x| ≤ e
    --> ⊢ |(1 - ↑t) * dphi s * 2 ^ 30 - (↑… - ↑(2 ^ 34 + 2 ^ 22))| ≤ 2 + 42 * e / 2 ^ 30
    fl [a, mul_abs t1 (dphi_lip ((x / 2 ^ 18 : ℕ) / 2 ^ 42) s), sub_nonneg.2 (show |s - (x / 2 ^ 18 : ℕ) / 2 ^ 42| ≤ (e + 2 ^ 18) / 2 ^ 60 by fl [hs])]⟩

include h0 h1 h

theorem dR_near (hs : |s * 2 ^ 60 - x| ≤ e) :
    |(U t s).da * 2 ^ 30 - sig (jt_dR t x k y0 k0 y1 k1) * wr_abs (jt_dR t x k y0 k0 y1 k1)| ≤ jt_dRerr e k0 k1 ∧
    Ap (jt_R t x k y0 k0 y1 k1) ((U t (x / 2 ^ 60)).a * 2 ^ 96 * unit)
      ((1 - t) * 10.3 * 2 ^ 32 + 2 ^ 22 + (jt_run k0 y0 + jt_run k1 y1 + jt_run k x * 2 + (jt_steep k0 + jt_steep k1) * 5 + jt_steep k * 2 : ℕ)) := by
  obtain ⟨o, o0, o1⟩ := one_ne_zero.symm.ite_eq_left_iff.1 h
  --> o : jt_out t k x e = 0;  o0 : jt_out t k0 y0 (jt_reach 0 y0 e) = 0
  --> o1 : jt_out t k1 y1 (jt_reach 1 y1 e) = 0
  have he : e < 2 ^ 50 := by obtain ⟨_, -, -, -, o⟩ := out_spec ht hx o; rify; /-> o : x = tb_pos t w✝ * 2 ^ 18 + jt_off k x ∧ e ≤ jt_off k x ∧ jt_off k x + e < fx_dp k * 2 ^ 18  ⊢ ↑e < 2 ^ 50 -/ fl [o, dp_mem k]
  have f (b : Bool) {y k} (hy : y = jt_y b.toNat x) (o : jt_out t k y (jt_reach b.toNat y e) = 0) :
      (Ap (jt_dg b.toNat y k) ((G t).dg (T b s) * dT b s * 2 ^ 29) (9 + jt_steep k * (24 + 156 * e / 2 ^ 28) / 2 ^ 32) ∧ jt_steep k < 2 ^ 47) ∧
      Mod ((G t).g (T b (x / 2 ^ 60)) * 2 ^ 95 * unit - fx_half k + jt_times (jt_slope k) (jt_run k y) * 2 ^ 16) (2 ^ 16 + jt_run k y + (jt_steep k + 1) * ((4 : ℕ) + 1)) ∧
      fx_half k < 2 ^ 64 ∧ jt_times (jt_slope k) (jt_run k y) < 2 ^ 48 := by
    obtain ⟨d, l, n, hn, p, q⟩ := reach_spec b hx hs he hy
    --> d : |dT b s * 2 ^ 32 - ↑(jt_dT b.toNat y)| ≤ 24 + 156 * ↑e / 2 ^ 28;  l : jt_dT b.toNat y < 2 ^ 35
    --> n : ℕ;  hn : n < 2;  p : |(T b (↑x / 2 ^ 60) - 2 * ↑n) * 2 ^ 60 - ↑y| ≤ ↑4
    --> q : |(T b s - 2 * ↑n) * 2 ^ 60 - ↑y| ≤ ↑(jt_reach b.toNat y e)
    replace hy : y < 2 ^ 61 := hy ▸ Nat.mod_lt _ (by decide)
    obtain ⟨g, m, -⟩ := (part_near ht hy o hn q le_rfl).1
    --> g : |(G t).dg (T b s) * 2 ^ 29 - sig (fx_up k) * ↑(jt_steep k)| ≤ 1;  m : jt_steep k < 2 ^ 47
    refine ⟨⟨?_, m⟩, (part_near ht hy o hn p (by rw [jt_reach]; omega)).2⟩
    --> ⊢ Ap (jt_dg b.toNat y k) ((G t).dg (T b s) * dT b s * 2 ^ 29) (9 + ↑(jt_steep k) * (24 + 156 * ↑e / 2 ^ 28) / 2 ^ 32)
    rw [jt_dg, Nat.mod_eq_of_lt m, hi_eq]
    --> ⊢ Ap (wr_signed (fx_up k) (jt_steep k * jt_dT b.toNat y / 2 ^ 32)) … …
    exact ⟨(up_spec k).copy (by fl [Nat.mul_lt_mul'' m l]), by
      --> ⊢ |(G t).dg (T b s) * dT b s * 2 ^ 29 - sig (fx_up k) * ↑…| ≤ 9 + …
      fl [mul_abs g ((abs_of_pos (dT_pos b s)).trans_le (dT_le b s)), mul_abs (abs_sig (fx_up k)) (mul_abs (abs_nat (jt_steep k)) d),
        mul_abs (abs_sig (fx_up k)) (show |jt_steep k * jt_dT b.toNat y / 2 ^ 32 - (jt_steep k * jt_dT b.toNat y / 2 ^ 32 : ℕ)| ≤ 1 by fl)]⟩
  obtain ⟨⟨⟨w0, a0⟩, s0⟩, m0, l0⟩ := f false h0 o0
  --> s0 : jt_steep k0 < 2 ^ 47;  w0 : Wr (jt_dg false.toNat y0 k0) x✝
  --> a0 : |(G t).dg (T false s) * dT false s * 2 ^ 29 - x✝| ≤ 9 + ↑(jt_steep k0) * (24 + 156 * ↑e / 2 ^ 28) / 2 ^ 32
  --> m0 : Fx.Mod ((G t).g (T false (↑x / 2 ^ 60)) * 2 ^ 95 * unit - ↑(fx_half k0) + ↑(jt_times (jt_slope k0) (jt_run k0 y0)) * 2 ^ 16) (2 ^ 16 + ↑(jt_run k0 y0) + (↑(jt_steep k0) + 1) * (↑4 + 1))
  --> l0 : fx_half k0 < 2 ^ 64 ∧ jt_times (jt_slope k0) (jt_run k0 y0) < 2 ^ 48
  obtain ⟨⟨⟨w1, a1⟩, s1⟩, m1, l1⟩ := f true h1 o1
  --> w0 : Wr (jt_dg false.toNat y0 k0) x✝¹
  --> a0 : |(G t).dg (T false s) * dT false s * 2 ^ 29 - x✝¹| ≤ 9 + ↑(jt_steep k0) * (24 + 156 * ↑e / 2 ^ 28) / 2 ^ 32
  --> s1 : jt_steep k1 < 2 ^ 47;  w1 : Wr (jt_dg true.toNat y1 k1) x✝
  --> a1 : |(G t).dg (T true s) * dT true s * 2 ^ 29 - x✝| ≤ 9 + ↑(jt_steep k1) * (24 + 156 * ↑e / 2 ^ 28) / 2 ^ 32
  --> m1 : Fx.Mod ((G t).g (T true (↑x / 2 ^ 60)) * 2 ^ 95 * unit - ↑(fx_half k1) + ↑(jt_times (jt_slope k1) (jt_run k1 y1)) * 2 ^ 16) (2 ^ 16 + ↑(jt_run k1 y1) + (↑(jt_steep k1) + 1) * (↑4 + 1))
  --> l1 : fx_half k1 < 2 ^ 64 ∧ jt_times (jt_slope k1) (jt_run k1 y1) < 2 ^ 48
  obtain ⟨d, w, z, a⟩ := dsource_near ht hx
  --> d : ℝ;  w : Wr (jt_dsource t x) d;  z : t = 1 → d = 0
  --> a : ∀ {s e : ℝ}, |s * 2 ^ 60 - ↑x| ≤ e → |(1 - ↑t) * dphi s * 2 ^ 30 - d| ≤ 2 + 42 * e / 2 ^ 30
  simp only [Bool.toNat_false, Bool.toNat_true] at w0 w1
  --> w0 : Wr (jt_dg 0 y0 k0) x✝¹;  w1 : Wr (jt_dg 1 y1 k1) x✝
  constructor
  --> ⊢ |(U t s).da * 2 ^ 30 - sig (jt_dR t x k y0 k0 y1 k1) * ↑(wr_abs (jt_dR t x k y0 k0 y1 k1))| ≤ ↑(jt_dRerr e k0 k1)
  · obtain ⟨g, -, v⟩ := (part_near (u := s) ht hx o two_pos (by fl [hs]) le_rfl).1
    --> g : |(G t).dg s * 2 ^ 29 - sig (fx_up k) * ↑(jt_steep k)| ≤ 1
    --> v : Wr (jt_slope k) (sig (fx_up k) * ↑(jt_steep k))
    rw [jt_dR, jt_dRerr]
    --> ⊢ |(U t s).da * 2 ^ 30 - sig (op__wsub (op__wadd (op__wadd (jt_dsource t x) (jt_dg 0 y0 k0)) (jt_dg 1 y1 k1)) (op__wshl1 (jt_slope k))) * ↑(wr_abs (op__wsub (op__wadd (op__wadd (jt_dsource t x) (jt_dg 0 y0 k0)) (jt_dg 1 y1 k1)) (op__wshl1 (jt_slope k))))| ≤ ↑(((jt_steep k0 + jt_steep k1) / 2 ^ 26 + 4) * (e / 2 ^ 20 + 30) / 64 + 23)
    refine (((w.add w0).add w1 |>.sub v.s1).small (e := 22 + 42 * e / 2 ^ 30 + (jt_steep k0 + jt_steep k1) * (24 + 156 * e / 2 ^ 28) / 2 ^ 32)
      ⟨by fl [(R_eq t s).2, a hs, a0, a1, g], by fl [dR_le ht s, s0, s1, he, Nat.mul_lt_mul'' (Nat.add_lt_add s0 s1) he]⟩).trans ?_
    --> ⊢ 22 + 42 * ↑e / 2 ^ 30 + (↑(jt_steep k0) + ↑(jt_steep k1)) * (24 + 156 * ↑e / 2 ^ 28) / 2 ^ 32 ≤ …
    fl [mul_le_mul (div_fact (jt_steep k0 + jt_steep k1) (2 ^ 26)).2.le (div_fact e (2 ^ 20)).2.le (by fl) (by fl), Nat.zero_le ((jt_steep k0 + jt_steep k1) * e)]
  --> ⊢ Ap (jt_R t x k y0 k0 y1 k1) ((U t (↑x / 2 ^ 60)).a * 2 ^ 96 * unit) ((1 - ↑t) * 10.3 * 2 ^ 32 + 2 ^ 22 + ↑(jt_run k0 y0 + jt_run k1 y1 + jt_run k x * 2 + (jt_steep k0 + jt_steep k1) * 5 + jt_steep k * 2))
  have ⟨m, l⟩ := (part_near (u := x / 2 ^ 60) ht hx o two_pos (by fl) e.zero_le).2
  --> m : Fx.Mod ((G t).g (↑x / 2 ^ 60) * 2 ^ 95 * unit - ↑(fx_half k) + ↑(jt_times (jt_slope k) (jt_run k x)) * 2 ^ 16) (2 ^ 16 + ↑(jt_run k x) + (↑(jt_steep k) + 1) * (↑0 + 1))
  --> l : fx_half k < 2 ^ 64 ∧ jt_times (jt_slope k) (jt_run k x) < 2 ^ 48
  have ⟨m2, l2⟩ := times_spec w (n := x % 2 ^ 18 * 64 / fx_grain) ((Nat.div_le_self ..).trans_lt (by clear * -; /-> ⊢ x % 2 ^ 18 * 64 < 2 ^ 64 -/ omega))
  --> m2 : Fx.Mod (↑(jt_times (jt_dsource t x) (x % 2 ^ 18 * 64 / fx_grain)) * 2 ^ 16 + d * ↑(x % 2 ^ 18 * 64 / fx_grain)) (2 ^ 16)
  --> l2 : jt_times (jt_dsource t x) (x % 2 ^ 18 * 64 / fx_grain) < 2 ^ 48
  have c := (source_spec ht (y := x / 2 ^ 18) (by clear * - hx; omega)).1
  --> c : Ap (fx_source t (x / 2 ^ 18)) (((1 - ↑t) * phi (↑(x / 2 ^ 18) / 2 ^ 42) - ↑(tb_om t) / 2 ^ 46) * 2 ^ 96 * unit) ((1 - ↑t) * 8.4 * 2 ^ 32)
  have r : |(1 - t) * (phi (x / 2 ^ 60) - phi ((x / 2 ^ 18 : ℕ) / 2 ^ 42)) * 2 ^ 90 - d * (x % 2 ^ 18 : ℕ)| ≤ 2 ^ 20 := by
    fl [((der_phi.const_mul ((1 - t) * 2 ^ 30)).sub (Der.id.const_mul d)).abs_sub_le (C := 3) (show ((x / 2 ^ 18 : ℕ) / 2 ^ 42 : ℝ) ≤ x / 2 ^ 60 by fl)
      fun u hu => by fl [@a u (2 ^ 18) (by fl [hu.1, hu.2])], congrArg (d * ·) (mod_fact x (2 ^ 18))]
  have b : |d| ≤ (1 - t) * 7.2 * 2 ^ 30 := by
    interval_cases t
    --> ht : 0 < 2;  h : jt_bad 0 x e k y0 k0 y1 k1 = 0;  o : jt_out 0 k x e = 0
    --> o0 : jt_out 0 k0 y0 (jt_reach 0 y0 e) = 0;  o1 : jt_out 0 k1 y1 (jt_reach 1 y1 e) = 0
    --> f : ∀ (b : Bool) {y k : ℕ}, y = jt_y b.toNat x → jt_out 0 k y (jt_reach b.toNat y e) = 0 → (Ap (jt_dg b.toNat y k) ((G 0).dg (T b s) * dT b s * 2 ^ 29) … ∧ jt_steep k < 2 ^ 47) ∧ Fx.Mod ((G 0).g (T b (↑x / 2 ^ 60)) * 2 ^ 95 * unit - ↑(fx_half k) + …) … ∧ …
    --> a0 : |(G 0).dg (T false s) * dT false s * 2 ^ 29 - x✝¹| ≤ 9 + ↑(jt_steep k0) * (24 + 156 * ↑e / 2 ^ 28) / 2 ^ 32
    --> m0 : Fx.Mod ((G 0).g (T false (↑x / 2 ^ 60)) * 2 ^ 95 * unit - ↑(fx_half k0) + …) …
    --> a1 : |(G 0).dg (T true s) * dT true s * 2 ^ 29 - x✝| ≤ 9 + ↑(jt_steep k1) * (24 + 156 * ↑e / 2 ^ 28) / 2 ^ 32
    --> m1 : Fx.Mod ((G 0).g (T true (↑x / 2 ^ 60)) * 2 ^ 95 * unit - ↑(fx_half k1) + …) …
    --> w : Wr (jt_dsource 0 x) d;  z : 0 = 1 → d = 0
    --> a : ∀ {s e : ℝ}, |s * 2 ^ 60 - ↑x| ≤ e → |(1 - ↑0) * dphi s * 2 ^ 30 - d| ≤ 2 + 42 * e / 2 ^ 30
    --> m : Fx.Mod ((G 0).g (↑x / 2 ^ 60) * 2 ^ 95 * unit - ↑(fx_half k) + …) …
    --> m2 : Fx.Mod (↑(jt_times (jt_dsource 0 x) (x % 2 ^ 18 * 64 / fx_grain)) * 2 ^ 16 + d * ↑(x % 2 ^ 18 * 64 / fx_grain)) (2 ^ 16)
    --> l2 : jt_times (jt_dsource 0 x) (x % 2 ^ 18 * 64 / fx_grain) < 2 ^ 48
    --> c : Ap (fx_source 0 (x / 2 ^ 18)) (((1 - ↑0) * phi (↑(x / 2 ^ 18) / 2 ^ 42) - ↑(tb_om 0) / 2 ^ 46) * 2 ^ 96 * unit) ((1 - ↑0) * 8.4 * 2 ^ 32)
    --> r : |(1 - ↑0) * (phi (↑x / 2 ^ 60) - phi (↑(x / 2 ^ 18) / 2 ^ 42)) * 2 ^ 90 - d * ↑(x % 2 ^ 18)| ≤ 2 ^ 20
    --> ⊢ |d| ≤ (1 - ↑0) * 7.2 * 2 ^ 30
    exacts [by fl [@a (x / 2 ^ 60) 0 (by fl), abs_dphi_le (x / 2 ^ 60)], by fl [z rfl]]
  replace b := mul_abs b (show |(x % 2 ^ 18 : ℕ) * 64 * unit - (x % 2 ^ 18 * 64 / fx_grain : ℕ)| ≤ 1 by fl [div_grain (x % 2 ^ 18 * 64)])
  --> b : |d * (↑(x % 2 ^ 18) * 64 * unit - ↑(x % 2 ^ 18 * 64 / fx_grain))| ≤ (1 - ↑t) * 7.2 * 2 ^ 30 * 1
  have := c.lt
  --> this : fx_source t (x / 2 ^ 18) < 2 ^ 64
  simp only [jt_R, R_eq]
  wr (m0.add m1 |>.add m2 |>.add c.mod |>.sub (m.add m)).ap [b, abs_mul_unit r]

theorem R_near (hs : |s * 2 ^ 60 - x| ≤ e) : Ap (jt_R t x k y0 k0 y1 k1) ((U t s).a * 2 ^ 96 * unit)
    (2 ^ 32 * jt_Rerr t x e k y0 k0 y1 k1 (wr_abs (jt_dR t x k y0 k0 y1 k1) + jt_dRerr e k0 k1)) := by
  have a := (dR_near ht hx h0 h1 h hs).2
  --> a : Ap (jt_R t x k y0 k0 y1 k1) ((U t (↑x / 2 ^ 60)).a * 2 ^ 96 * unit) ((1 - ↑t) * 10.3 * 2 ^ 32 + 2 ^ 22 + ↑(jt_run k0 y0 + jt_run k1 y1 + jt_run k x * 2 + (jt_steep k0 + jt_steep k1) * 5 + jt_steep k * 2))
  generalize hd : wr_abs _ + _ = d
  --> d : ℕ;  hd : wr_abs (jt_dR t x k y0 k0 y1 k1) + jt_dRerr e k0 k1 = d
  --> ⊢ Ap (jt_R t x k y0 k0 y1 k1) ((U t s).a * 2 ^ 96 * unit) (2 ^ 32 * ↑(jt_Rerr t x e k y0 k0 y1 k1 d))
  have l := (side ht).da.lip (a := (x - e) / 2 ^ 60) (b := (x + e) / 2 ^ 60) (C := d / 2 ^ 30)
    (fun u m => by fl [hd, (unsign (dR_near (s := u) ht hx h0 h1 h (by fl [m.1, m.2])).1).1])
    (show (x / 2 ^ 60 : ℝ) ∈ _ by rw [mem_Icc]; fl) (show s ∈ _ by rw [mem_Icc]; fl [hs])
  --> l : |(U t s).a - (U t (↑x / 2 ^ 60)).a| ≤ ↑d / 2 ^ 30 * |s - ↑x / 2 ^ 60|
  grw [show |s - x / 2 ^ 60| ≤ e / 2 ^ 60 by fl [hs]] at l
  --> l : |(U t s).a - (U t (↑x / 2 ^ 60)).a| ≤ ↑d / 2 ^ 30 * (↑e / 2 ^ 60)
  rw [jt_Rerr, show (if t = 0 then 12 else 2) = 12 - 10 * t by interval_cases t <;> rfl]
  --> ⊢ Ap (jt_R t x k y0 k0 y1 k1) ((U t s).a * 2 ^ 96 * unit) (2 ^ 32 * ↑((wr_sat d (e * 64 / fx_grain + 1) / 2 ^ 26 + (jt_steep k0 + jt_steep k1) / 2 ^ 26 * 5 + jt_steep k / 2 ^ 25 + (jt_run k0 y0 + jt_run k1 y1 + jt_run k x * 2) / 2 ^ 26) / 64 + (12 - 10 * t)))
  obtain c | c := wr_sat_eq d (e * 64 / fx_grain + 1)
  --> c : wr_sat d (e * 64 / fx_grain + 1) = d * (e * 64 / fx_grain + 1)
  · exact a.of (by fl [c, ht, mul_abs l abs_unit, mul_le_mul_of_nonneg_left (div_grain (e * 64)).2.le (cast_fact d)])
  --> c : 2 ^ 64 = wr_sat d (e * 64 / fx_grain + 1) + 1
  · exact .any a.lt (by fl [c, ht])

omit h in
theorem far_near (C : Calm t) (hs : |s * 2 ^ 60 - x| ≤ e) : Rough (U t s) (jt_far · t x e k y0 k0 y1 k1) := by
  simp only [jt_far]
  refine rough_spec ht (fun o => ?_) (fun o h => ⟨(R_near ht hx h0 h1 h hs).of (by fl), ?_, by fl [unsign (scale_near ht hx hs o).2]⟩) C
  --> o : jt_out t k x e = 0
  --> ⊢ ↑((jt_h k x - jt_herr k x e) / (2 ^ 18 / fx_grain)) ≤ 2 ^ 48 * (U t s).p ∧ 2 ^ 48 * (U t s).p ≤ ↑((jt_h k x + jt_herr k x e) / (2 ^ 18 / fx_grain) + 1)
  · have p := (scale_near ht hx hs o).1
    --> p : |↑(jt_h k x) - (U t s).p * 2 ^ 66 * unit| ≤ ↑(jt_herr k x e)
    have z : 0 < 2 ^ 18 * unit := by fl [unit_pos]
    refine ⟨(div_fact ..).1.trans ?_, le_trans ?_ ((div_fact ..).2.le.trans (Nat.cast_succ _).ge)⟩ <;> simp only [pow_grain 18, div_le_iff₀ z, le_div_iff₀ z]
    --> ⊢ ↑(jt_h k x - jt_herr k x e) ≤ 2 ^ 48 * (U t s).p * (2 ^ 18 * unit)
    · rw [Nat.sub_eq_max_sub, Nat.cast_sub le_sup_right, Nat.cast_max, sub_le_iff_le_add, max_le_iff]; /-> ⊢ ↑(jt_h k x) ≤ … + ↑(jt_herr k x e) ∧ ↑(jt_herr k x e) ≤ 2 ^ 48 * (U t s).p * (2 ^ 18 * unit) + ↑(jt_herr k x e) -/ fl [p, p_le ht s]
    --> ⊢ 2 ^ 48 * (U t s).p * (2 ^ 18 * unit) ≤ ↑(jt_h k x + jt_herr k x e)
    · fl [p]
  --> o : jt_out t k x e = 0;  h : jt_bad t x e k y0 k0 y1 k1 = 0
  --> ⊢ |(U t s).da * 2 ^ 20 - sig (jt_dR t x k y0 k0 y1 k1) * ↑(wr_abs (jt_dR t x k y0 k0 y1 k1) / 2 ^ 10)| ≤ ↑(jt_dRerr e k0 k1 / 2 ^ 10 + 2)
  have d := (dR_near ht hx h0 h1 h hs).1
  --> d : |(U t s).da * 2 ^ 30 - sig (jt_dR t x k y0 k0 y1 k1) * ↑(wr_abs (jt_dR t x k y0 k0 y1 k1))| ≤ ↑(jt_dRerr e k0 k1)
  generalize jt_dR .. = w at d
  --> w : ℕ;  d : |(U t s).da * 2 ^ 30 - sig w * ↑(wr_abs w)| ≤ ↑(jt_dRerr e k0 k1)
  --> ⊢ |(U t s).da * 2 ^ 20 - sig w * ↑(wr_abs w / 2 ^ 10)| ≤ ↑(jt_dRerr e k0 k1 / 2 ^ 10 + 2)
  fl [d, mul_abs (abs_sig w) (show |wr_abs w / 2 ^ 10 - (wr_abs w / 2 ^ 10 : ℕ)| ≤ 1 by fl)]

end Bd
end

section -- Bound.Spec
namespace Bd
open Geo Numerics Fx RealAbs

def Small (u : Jet) : Prop := |u.a| ≤ bd_Rmax ∧ |u.da| ≤ bd_Lmax ∧ u.p ≤ bd_Hmax

/-- What one block can see. -/
def Near (u : Jet) : Prop := Mod (u.a * 2 ^ 96 * unit) (2 ^ 44 * bd_amax)

def Tame (t : ℕ) : Prop := ∀ s ∈ Set.Ico 0 2, Near (U t s)

structure Spec (t blk scale n total : ℕ) (P size S weight : ℕ → ℕ) (find cap : ℕ → ℕ → ℕ) (rough : ℕ → ℕ → ℕ → ℕ → ℕ) : Prop where
  P_zero : P 0 = bd_start t blk
  P_last : P n = bd_start t (blk + 1)
  P_succ : ∀ k < n, P (k + 1) = P k + size k
  S_zero : S 0 = 0
  S_last : S n = total
  S_succ : ∀ k < n, S (k + 1) = S k + weight k
  n_le : n ≤ 2 ^ 15
  found {v : ℕ} (k : ℕ) : v < total → find v k < n ∧ S (find v k) ≤ v ∧ v < S (find v k + 1)
  near (s : ℝ) : bd_start t blk ≤ s * 2 ^ 60 → s * 2 ^ 60 < bd_start t (blk + 1) → Near (U t s)
  bound {k : ℕ} {s c : ℝ} : Tame t → k < n → c ∈ Set.Icc 0 1 → P k ≤ s * 2 ^ 60 → s * 2 ^ 60 < P k + size k →
    scale * energy (U t s) c * size k ≤ 2 ^ 36 * weight k ∧
    (∀ r : ℕ, r < 512 → |(s * 2 ^ 60 - P k) * 1024 - size k * (2 * r + 1)| ≤ size k → scale * energy (U t s) c * size k ≤ 2 ^ 14 * cap k r) ∧
    ∀ x r : ℕ, |s * 2 ^ 60 - x| ≤ r → Rough (U t s) (rough · k x r)

theorem start_zero [Sane] {t : ℕ} (ht : t < 2) : bd_start t 0 = 0 := by
  unfold bd_start; /-> ⊢ tb_pos t (min (0 * bd_cells) (tb_size t)) * 2 ^ 18 = 0 -/ rw [Nat.zero_mul, Nat.zero_min, Sane.zero ht, Nat.zero_mul]

theorem start_last [Sane] [Has.bd] {t : ℕ} (ht : t < 2) : bd_start t (bd_blocks t) = 2 ^ 61 := by
  have := Nat.lt_mul_div_succ (tb_size t - 1) Has.bd.params.1
  --> this : tb_size t - 1 < bd_cells * ((tb_size t - 1) / bd_cells + 1)
  unfold bd_start bd_blocks; rw [Nat.mul_comm _ bd_cells, min_eq_right (by omega), Sane.last ht]; /-> ⊢ 2 ^ 43 * 2 ^ 18 = 2 ^ 61 -/ rfl

variable [Has.bd] {t : ℕ} {s : ℝ} (h : Tame t) (ht : t < 2)
include h ht

theorem Tame.le (s : ℝ) : |(U t s).a * 2 ^ 52 * unit| ≤ bd_amax := by
  have l := Has.bd.params.2
  --> l : bd_amax < 2 ^ 19
  have k (s) (m : |(U t s).a * 2 ^ 52 * unit| ≤ 2 ^ 19) : |(U t s).a * 2 ^ 52 * unit| ≤ bd_amax := by
    obtain ⟨n, e⟩ := per_red (side ht).per s ▸ h _ ⟨red_nonneg s, red_lt s⟩
    --> n : ℤ;  e : |(U t s).a * 2 ^ 96 * unit - ↑n * 2 ^ 64| ≤ 2 ^ 44 * ↑bd_amax
    obtain rfl : n = 0 := by fl [e, m, l]
    fl [e]
  have a : |(U t 0.3).a| ≤ bd_Rmax := by rw [← ajet_eq ht (by fl) (by fl)]; /-> ⊢ |{ a := fx_aR t 0.3 ?m.195 (fx_acell t 0.3 ?m.195), da := fx_adR t 0.3 ?m.195 (fx_acell t 0.3 ?m.195), p := fx_ah t 0.3 (fx_acell t 0.3 ?m.195), dp := fx_adh t (fx_acell t 0.3 ?m.195) }.a| ≤ bd_Rmax -/ exact Has.bd.anchor t ht
  refine k s (le_of_not_gt fun g => ?_)
  --> g : 2 ^ 19 < |(U t s).a * 2 ^ 52 * unit|  ⊢ False
  have ⟨u, e⟩ := intermediate_value_univ 0.3 s (((side ht).da.cont.mul_const (2 ^ 52)).mul_const unit).abs
    ⟨by rw [bd_Rmax] at a; fl [mul_abs a abs_unit, l, grain_unit bd_amax], g.le⟩
  --> u : ℝ;  e : (fun x => |(U t x).a * 2 ^ 52 * unit|) u = 2 ^ 19
  fl [l, e.ge.trans (k u e.le)]

theorem Tame.calm : Calm t := fun s => by fl [h.le ht s, Has.bd.params.2]

theorem Tame.small (_ : s ∈ Set.Ico 0 2) : Small (U t s) := by
  rw [Small, bd_Rmax, bd_Lmax, bd_Hmax, bd_hmax]; /-> ⊢ |(U t s).a| ≤ ↑(bd_amax * fx_grain) / ↑(2 ^ 52) ∧ |(U t s).da| ≤ ↑(9 * 2 ^ 18) ∧ (U t s).p ≤ ↑fx_hmax / ↑(2 ^ 48) -/ fl [mul_abs (h.le ht s) (abs_nat fx_grain), grain_unit (U t s).a, dR_le ht s, p_mem ht s]

end Bd
end

section -- Bound.Cell
/-! Cells over two turns, and the preimages of their knots. -/

namespace Bd
open Geo Numerics Fx RealAbs

variable {t i j l y z : ℕ}

noncomputable def word (t j : ℕ) : ℕ := tb_first t + bd_cell (tb_size t) j

noncomputable def knot (l y : ℕ) : ℝ := if l = 2 then y / 2 ^ 42 else 1 - T (l == 1) (1 - y / 2 ^ 42)

theorem knot_bool (b : Bool) (y : ℕ) : knot b.toNat y = 1 - T b (1 - y / 2 ^ 42) := by cases b <;> rfl

theorem T_knot (b : Bool) (y : ℕ) : T b (knot b.toNat y) = y / 2 ^ 42 := by rw [knot_bool, T_flip, sub_sub_cancel]

theorem list_cases (h : l < 3) : l = 2 ∨ ∃ b : Bool, l = b.toNat := by interval_cases l <;> simp

theorem knot_mono (hl : l < 3) {z : ℕ} (h : y ≤ z) : knot l y + (z - y) / 2 ^ 45 ≤ knot l z := by
  obtain rfl | ⟨b, rfl⟩ := list_cases hl
  --> hl : 2 < 3  ⊢ knot 2 y + (↑z - ↑y) / 2 ^ 45 ≤ knot 2 z
  · simp only [knot, if_true]; /-> ⊢ ↑y / 2 ^ 42 + (↑z - ↑y) / 2 ^ 45 ≤ ↑z / 2 ^ 42 -/ fl [h]
  --> b : Bool;  hl : b.toNat < 3  ⊢ knot b.toNat y + (↑z - ↑y) / 2 ^ 45 ≤ knot b.toNat z
  · fl [h, T_knot b y, T_knot b z, (der_T b).sub_le ((T_mono b).le_iff_le.1 (show T b (knot b.toNat y) ≤ T b (knot b.toNat z) by
      rw [T_knot, T_knot]; gcongr)) fun s _ => dT_le b s]

theorem inv_near {x u : ℝ} (w : Wr y x) (h : x * u = 2 ^ 106 ∧ 6 * 2 ^ 42 ≤ x ∧ x ≤ 165 * 2 ^ 42) : |bd_inv y - u| ≤ 31 ∧ bd_inv y < 2 ^ 62 := by
  obtain rfl := w.eq ⟨rfl, by fl [h.2]⟩
  --> w : Wr y ↑y;  h : ↑y * u = 2 ^ 106 ∧ 6 * 2 ^ 42 ≤ ↑y ∧ ↑y ≤ 165 * 2 ^ 42
  have a := And.intro (Nat.div_mul_le_self (2 ^ 63) (y / 2 ^ 16 + 1)) (Nat.lt_div_mul_add (a := 2 ^ 63) (y / 2 ^ 16).add_one_pos)
  --> a : 2 ^ 63 / (y / 2 ^ 16 + 1) * (y / 2 ^ 16 + 1) ≤ 2 ^ 63 ∧ 2 ^ 63 < 2 ^ 63 / (y / 2 ^ 16 + 1) * (y / 2 ^ 16 + 1) + (y / 2 ^ 16 + 1)
  simp only [bd_inv]
  generalize 2 ^ 63 / (_ + 1) = q at a
  --> q : ℕ;  a : q * (y / 2 ^ 16 + 1) ≤ 2 ^ 63 ∧ 2 ^ 63 < q * (y / 2 ^ 16 + 1) + (y / 2 ^ 16 + 1)
  --> ⊢ |↑(op__wadd (op__wshl1 (op__wshl2 (op__wshl8 (op__wshl16 q)))) (wr_mul q (op__wadd (wr_mul q (op__wneg y) / 2 ^ 22) 1) / 2 ^ 30)) - u| ≤ 31 ∧ op__wadd (op__wshl1 (op__wshl2 (op__wshl8 (op__wshl16 q)))) (wr_mul q (op__wadd (wr_mul q (op__wneg y) / 2 ^ 22) 1) / 2 ^ 30) < 2 ^ 62
  replace a : q * y ≤ 2 ^ 79 ∧ 2 ^ 79 ≤ q * y + y + (q + 1) * 2 ^ 16 := by
    fl [a, mul_abs (abs_nat q) (show |y / 2 ^ 16 - (y / 2 ^ 16 : ℕ) - 1 / 2| ≤ 1 / 2 by fl)]
  have l : |q| ≤ 2 ^ 37 / 6 := by fl [a, mul_le_mul_of_nonneg_left h.2.1 (cast_fact q)]
  have := @Wr.nat q (by fl [l])
  --> this : Wr q ↑q
  generalize e : wr_mul q (op__wneg y) = r
  --> r : ℕ;  e : wr_mul q (op__wneg y) = r
  --> ⊢ |↑(op__wadd … (wr_mul q (op__wadd (r / 2 ^ 22) 1) / 2 ^ 30)) - u| ≤ 31 ∧ op__wadd … (wr_mul q (op__wadd (r / 2 ^ 22) 1) / 2 ^ 30) < 2 ^ 62
  replace e : r = (2 ^ 79 - q * y : ℝ) := e ▸ ((this.mul w.neg).shift 32768).eq (by fl [a, l, h.2])
  have m : r < 2 ^ 51 := by fl [e, a, l, h.2]
  have k := And.intro (mul_abs l (show |r| ≤ 2 ^ 51 by fl [m])) (mul_abs (abs_nat q) (show |r / 2 ^ 22 - (r / 2 ^ 22 + 1 : ℕ) + 1 / 2| ≤ 1 / 2 by fl))
  --> k : |↑q * ↑r| ≤ 2 ^ 37 / 6 * 2 ^ 51 ∧ |↑q * (↑r / 2 ^ 22 - ↑(r / 2 ^ 22 + 1) + 1 / 2)| ≤ ↑q * (1 / 2)
  generalize f : wr_mul q _ = p
  --> p : ℕ;  f : wr_mul q (op__wadd (r / 2 ^ 22) 1) = p
  --> ⊢ |↑(op__wadd … (p / 2 ^ 30)) - u| ≤ 31 ∧ op__wadd … (p / 2 ^ 30) < 2 ^ 62
  replace f : p = q * (r / 2 ^ 22 + 1) := by subst f; /-> ⊢ wr_mul q (op__wadd (r / 2 ^ 22) 1) = q * (r / 2 ^ 22 + 1) -/ wr Wr.nat_eq [k, l, Nat.zero_le (q * (r / 2 ^ 22))]
  have z : (0 : ℝ) < y := by fl [h.2]
  have d : |u - (q + 29) * 2 ^ 27| ≤ 29 * 2 ^ 27 := abs_le.2 (by constructor <;> exact le_of_mul_le_mul_left (by fl [h, a, l]) z)
  replace d : |q * 2 ^ 27 + (p / 2 ^ 30 : ℕ) - u| ≤ 31 ∧ p < 2 ^ 64 := by
    fl [f, k, l, mul_abs d (abs_nat r), m, congrArg (· * u) e, congrArg (· * (q : ℝ)) h.1]
  fl [d, l, (this.s16.s8.s2.s1.add ((Wr.nat d.2).div (b := 2 ^ 30))).eq ⟨rfl, by fl [l, d.2]⟩]

theorem pre_spec (b : Bool) {s : ℝ} (hy : y < 2 ^ 43) (hs : s = 2 - y / 2 ^ 42) :
    |bd_pre b.toNat y - ((5 - T b s) * 2 ^ 60 - 32)| ≤ 32 ∧ bd_root b.toNat y = D b s * 2 ^ 44 := by
  have ⟨h0, h2⟩ : 0 ≤ s ∧ s ≤ 2 := by fl [hs, hy]
  obtain ⟨v, e, hv⟩ : ∃ v, D b s * v = 1 ∧ ∀ a, a / D b s = a * v := ⟨_, mul_inv_cancel₀ (D_pos b s).ne', fun _ => rfl⟩
  have f {p q r : Prop} (n : ℝ) (g : p → q) (k : p → r) (h : p) : ∃ u, u = v * 2 ^ 62 / n ∧ q ∧ r := ⟨_, rfl, g h, k h⟩
  cases b <;> simp only [bd_pre, bd_root, Bool.toNat_false, Bool.toNat_true, one_ne_zero, if_true, if_false] <;> split_ifs with c <;>
    [have k := f 11 (T_false_hi · h2) (D_false_hi · h2); have k := f 3 (T_false_lo h0) (D_false_lo h0);
      have k := f 7 (T_true_hi · h2) (D_true_hi · h2); have k := f 15 (T_true_lo h0) (D_true_lo h0)]
  --> e : D false s * v = 1;  hv : ∀ (a : ℝ), a / D false s = a * v;  c : y ≤ 3 * 2 ^ 42 / 7
  --> k : 11 / 7 ≤ s → ∃ u, u = v * 2 ^ 62 / 11 ∧ T false s = 4 - (s - 1) / D false s ∧ D false s = (11 * s - 15) / 4
  --> ⊢ |↑(op__wadd (15 * 2 ^ 60 / 11 - 32) (bd_inv (op__wsub (77 * 2 ^ 42) (121 * y)))) - ((5 - T false s) * 2 ^ 60 - 32)| ≤ 32 ∧ ↑(op__wsub (7 * 2 ^ 42) (11 * y)) = D false s * 2 ^ 44
  all_goals
    obtain ⟨u, hu, t, d⟩ := k (by fl [c, hs])
    replace e := And.intro e (And.intro hu (congrArg (· * v) (d.trans (by rw [hs]))))
    generalize E : bd_inv _ = q
    have ⟨a, b⟩ : |q - u| ≤ 31 ∧ q < 2 ^ 62 := by subst E; wr inv_near [e, congrArg (· * (y : ℝ)) hu, c, hy]
    rw [t, hv, d, hs]
    exact ⟨by wr Wr.near [a, b, e], by wr Wr.eq [c, hy]⟩

theorem parent_spec (b : Bool) (y : ℕ) : let v := (y + 2 ^ 42) % 2 ^ 43
    bd_root b.toNat v = D b (1 - y / 2 ^ 42) * 2 ^ 44 ∧ (bd_knot b.toNat y + 2 ^ 61 = bd_pre b.toNat v + (y + 2 ^ 42) / 2 ^ 43 * 2 ^ 61 ∧ bd_pre b.toNat v < 5 * 2 ^ 60) ∧
    |bd_knot b.toNat y - ((knot b.toNat y + 2) * 2 ^ 60 - 32)| ≤ 32 := by
  have e : (1 - y / 2 ^ 42 + 2 * (((y + 2 ^ 42) / 2 ^ 43 : ℕ) : ℤ) : ℝ) = 2 - ((y + 2 ^ 42) % 2 ^ 43 : ℕ) / 2 ^ 42 := by rw [Int.cast_natCast]; /-> ⊢ 1 - ↑y / 2 ^ 42 + 2 * ↑((y + 2 ^ 42) / 2 ^ 43) = 2 - ↑((y + 2 ^ 42) % 2 ^ 43) / 2 ^ 42 -/ fl
  have a := And.intro (pre_spec b (by fl) e) (e ▸ T_mem b (s := 2 - ((y + 2 ^ 42) % 2 ^ 43 : ℕ) / 2 ^ 42) (by fl) (by fl))
  --> a : (|↑(bd_pre b.toNat ((y + 2 ^ 42) % 2 ^ 43)) - ((5 - T b (1 - ↑y / 2 ^ 42 + 2 * ↑↑((y + 2 ^ 42) / 2 ^ 43))) * 2 ^ 60 - 32)| ≤ 32 ∧ ↑(bd_root b.toNat ((y + 2 ^ 42) % 2 ^ 43)) = D b (1 - ↑y / 2 ^ 42 + 2 * ↑↑((y + 2 ^ 42) / 2 ^ 43)) * 2 ^ 44) ∧ 1 / 3 < T b (1 - ↑y / 2 ^ 42 + 2 * ↑↑((y + 2 ^ 42) / 2 ^ 43)) ∧ T b (1 - ↑y / 2 ^ 42 + 2 * ↑↑((y + 2 ^ 42) / 2 ^ 43)) < 7 / 2
  rw [T_add, per_add (D_per b), Int.cast_natCast] at a
  --> a : (|… - ((5 - (T b (1 - ↑y / 2 ^ 42) + 2 * ↑((y + 2 ^ 42) / 2 ^ 43))) * 2 ^ 60 - 32)| ≤ 32 ∧ … = D b (1 - ↑y / 2 ^ 42) * 2 ^ 44) ∧ 1 / 3 < T b (1 - ↑y / 2 ^ 42) + 2 * ↑((y + 2 ^ 42) / 2 ^ 43) ∧ T b (1 - ↑y / 2 ^ 42) + 2 * ↑((y + 2 ^ 42) / 2 ^ 43) < 7 / 2
  simp only [bd_knot, knot_bool, b.toNat_lt.ne, if_false]
  fl [a, T_one b, (T_mono b).monotone (show (1 - y / 2 ^ 42 : ℝ) ≤ 1 by fl)]

theorem root_spec (b : Bool) (hz : bd_root b.toNat ((y + 2 ^ 42) % 2 ^ 43) / 2 ^ 14 % 2 ^ 32 = z) (s e : ℝ) (h : |T b s * 2 ^ 60 - y * 2 ^ 18| ≤ e) :
    |dT b s * 2 ^ 60 - (z * z : ℕ)| ≤ 11 * 2 ^ 29 + 21 * e := by
  have a := And.intro (parent_spec b y).1 (And.intro (D_mem b (1 - T b s)) (D_mem b (1 - y / 2 ^ 42)))
  --> a : ↑(bd_root b.toNat ((y + 2 ^ 42) % 2 ^ 43)) = D b (1 - ↑y / 2 ^ 42) * 2 ^ 44 ∧ (4 / 11 ≤ D b (1 - T b s) ∧ D b (1 - T b s) ≤ 11 / 4) ∧ 4 / 11 ≤ D b (1 - ↑y / 2 ^ 42) ∧ D b (1 - ↑y / 2 ^ 42) ≤ 11 / 4
  have k := (D_lip b (1 - T b s) (1 - y / 2 ^ 42)).trans (mul_le_mul_of_nonneg_left (c := e / 2 ^ 60) (by fl [h]) (by fl))
  --> k : |D b (1 - ↑y / 2 ^ 42) - D b (1 - T b s)| ≤ 15 / 4 * (e / 2 ^ 60)
  rw [Nat.mod_eq_of_lt (b := 2 ^ 32) (by fl [a])] at hz
  --> hz : bd_root b.toNat ((y + 2 ^ 42) % 2 ^ 43) / 2 ^ 14 = z
  fl [dT_eq b s, mul_abs (show |D b (1 - T b s) * 2 ^ 30 - z| ≤ 1 + 15 / 2 ^ 32 * e by fl [a, k, hz]) (show |D b (1 - T b s) * 2 ^ 30 + z| ≤ 11 * 2 ^ 29 by fl [a, hz]), h]

theorem knot_two (y : ℕ) : bd_knot 2 y = y * 2 ^ 18 + 2 ^ 61 := by simp only [bd_knot, if_true]

theorem knot_spec (hl : l < 3) (hy : y < 2 ^ 44) : |bd_knot l y - ((knot l y + 2) * 2 ^ 60 - 32)| ≤ 32 ∧ knot l y < 6 := by
  obtain rfl | ⟨b, rfl⟩ := list_cases hl
  --> hl : 2 < 3  ⊢ |↑(bd_knot 2 y) - ((knot 2 y + 2) * 2 ^ 60 - 32)| ≤ 32 ∧ knot 2 y < 6
  · simp only [knot, if_true, knot_two]; /-> ⊢ |↑(y * 2 ^ 18 + 2 ^ 61) - ((↑y / 2 ^ 42 + 2) * 2 ^ 60 - 32)| ≤ 32 ∧ ↑y / 2 ^ 42 < 6 -/ fl [hy]
  --> b : Bool;  hl : b.toNat < 3
  --> ⊢ |↑(bd_knot b.toNat y) - ((knot b.toNat y + 2) * 2 ^ 60 - 32)| ≤ 32 ∧ knot b.toNat y < 6
  · fl [(parent_spec b y).2, hy]

theorem knot_le (hl : l < 3) (h : y ≤ z) (hz : z < 2 ^ 44) : bd_knot l y ≤ bd_knot l z :=
  h.eq_or_lt.elim (· ▸ le_rfl) fun e => by fl [knot_spec hl hz, knot_spec hl (e.trans hz), knot_mono hl h, e]

variable [Has.fxw] (ht : t < 2)
include ht

theorem pos_succ (hj : j < 2 * tb_size t) : bd_pos t (j + 1) = bd_pos t j + fx_dp (word t j) := by
  unfold word bd_pos bd_cell
  --> ⊢ (tb_pos t (if j + 1 < tb_size t then j + 1 else j + 1 - tb_size t) + if j + 1 < tb_size t then 0 else 2 ^ 43) = (tb_pos t (if j < tb_size t then j else j - tb_size t) + if j < tb_size t then 0 else 2 ^ 43) + fx_dp (tb_first t + if j < tb_size t then j else j - tb_size t)
  by_cases b : j < tb_size t <;> simp only [b, if_true, if_false] <;> split_ifs
  --> b : j < tb_size t;  h✝ : j + 1 < tb_size t
  --> ⊢ tb_pos t (j + 1) + 0 = tb_pos t j + 0 + fx_dp (tb_first t + j)
  · exact (word_step ht b).1
  --> b : j < tb_size t;  h✝ : ¬j + 1 < tb_size t
  --> ⊢ tb_pos t (j + 1 - tb_size t) + 2 ^ 43 = tb_pos t j + 0 + fx_dp (tb_first t + j)
  · rw [Nat.add_zero (tb_pos t j), ← (word_step ht b).1, show j + 1 = tb_size t by omega, Nat.sub_self, Sane.zero ht, Sane.last ht, Nat.zero_add]
  --> b : ¬j < tb_size t;  h✝ : j + 1 < tb_size t
  --> ⊢ tb_pos t (j + 1) + 0 = tb_pos t (j - tb_size t) + 2 ^ 43 + fx_dp (tb_first t + (j - tb_size t))
  · omega
  --> b : ¬j < tb_size t;  h✝ : ¬j + 1 < tb_size t
  --> ⊢ tb_pos t (j + 1 - tb_size t) + 2 ^ 43 = tb_pos t (j - tb_size t) + 2 ^ 43 + fx_dp (tb_first t + (j - tb_size t))
  · rw [Nat.sub_add_comm (not_lt.1 b), (word_step ht (by omega)).1, Nat.add_right_comm]

theorem cell (hj : j < 2 * tb_size t) : Cell t (word t j) (bd_pos t j) := by
  unfold word bd_pos bd_cell; split_ifs with c
  --> c : j < tb_size t  ⊢ Cell t (tb_first t + j) (tb_pos t j + 0)
  exacts [Nat.zero_mul _ ▸ cell_of ht c two_pos, Nat.one_mul (2 ^ 43) ▸ cell_of ht (by omega) one_lt_two]

theorem pos_le (h : i ≤ j) (hj : j ≤ 2 * tb_size t) : bd_pos t i ≤ bd_pos t j := by
  induction h with
  --> hj : i ≤ 2 * tb_size t  ⊢ bd_pos t i ≤ bd_pos t i
  | refl => rfl
  --> a✝ : i.le m✝;  ih : m✝ ≤ 2 * tb_size t → bd_pos t i ≤ bd_pos t m✝;  hj : m✝.succ ≤ 2 * tb_size t
  --> ⊢ bd_pos t i ≤ bd_pos t m✝.succ
  | step _ ih => exact (ih (Nat.le_of_lt hj)).trans (Nat.le.intro (pos_succ ht hj).symm)

end Bd
end

section -- Bound.Line
/-! The line that stands for one of the three parts of `R` on one cell. -/

namespace Bd
open Geo Numerics Fx Set RealAbs

variable {t l k y o m m' w w' q q' x : ℕ} {s z v v' d d' : ℝ}

/-- The entries `w` and `q` account for the value `v` and the slope `d` at the position `z`. -/
inductive Fits (m w q : ℕ) (z v d : ℝ) : Prop | mk {S : ℝ} : w % 2 ^ 16 ≤ m → q < 2 ^ 64 → Wr w S →
  |d * 2 ^ 36 - S| ≤ 2 ^ 20 * (w % 2 ^ 16 : ℕ) → Mod (v * 2 ^ 96 * unit - q * 2 ^ 45 - S * z) (2 ^ 44 * (w % 2 ^ 16 : ℕ)) → Fits m w q z v d

theorem mod_nat (n : ℕ) : Mod (n * 2 ^ 64) 0 := ⟨n, by fl⟩

theorem Fits.add (l : m + m' < 2 ^ 16) : Fits m w q z v d → Fits m' w' q' z v' d' → Fits (m + m') (op__wadd w w') (op__wadd q q') z (v + v') (d + d')
  | ⟨a, b, c, d, e⟩, ⟨a', b', c', d', e'⟩ => by
    --> ⊢ Fits (m + m') (op__wadd w w') (op__wadd q q') z (v + v') (d✝ + d'✝)
    have f : op__wadd w w' % 2 ^ 16 = w % 2 ^ 16 + w' % 2 ^ 16 := by
      rw [wadd_eq c.lt c'.lt, Nat.mod_mod_of_dvd _ (by decide), Nat.add_mod_of_add_mod_lt (by fl [a, a', l])]
    exact ⟨by fl [f, a, a'], ((Wr.nat b).add (.nat b')).lt, c.add c', by fl [d, d', f],
      ((e.add e').add (mod_nat ((q + q') / 2 ^ 64 * 2 ^ 45))).of (by fl [f, wadd_eq b b'])⟩

/-- The position of `s` in a block with the origin `o`. -/
noncomputable def place (o : ℕ) (s : ℝ) : ℝ := ((s + 2) * 2 ^ 60 - o) * unit

abbrev tag (q : ℕ) := q % 2 + q / 2 ^ 19 % 2 * 2 ^ 19

theorem line_eq {V : ℕ} (hx : x < 2 ^ 43) (h : V < 2 ^ 64) (e : bd_line l x V w = q) :
    q = x * 2 ^ 20 + op__wadd V (wr_mul w (op__wneg x)) / 2 ^ 46 * 2 + tag q ∧ q / 2 ^ 20 = x ∧ tag q = bd_pick l 0 1 (2 ^ 19) := by
  have : op__wadd V (wr_mul w (op__wneg x)) / 2 ^ 46 < 2 ^ 18 := Nat.div_lt_of_lt_mul ((wsub_word h).trans_eq (by decide))
  rw [bd_line, ← bd_pick] at e
  --> e : op__wadd (op__wadd (op__wshl4 (op__wshl16 x)) (op__wshl1 (op__wadd V (wr_mul w (op__wneg x)) / 2 ^ 46))) (bd_pick l 0 1 (2 ^ 19)) = q
  generalize op__wadd V _ / _ = a, f : bd_pick .. = c at this e
  --> a c : ℕ;  f : bd_pick l 0 1 (2 ^ 19) = c;  this : a < 2 ^ 18
  --> e : op__wadd (op__wadd (op__wshl4 (op__wshl16 x)) (op__wshl1 a)) c = q
  --> ⊢ q = x * 2 ^ 20 + a * 2 + tag q ∧ q / 2 ^ 20 = x ∧ tag q = c
  replace f : c ≤ 1 ∨ c = 2 ^ 19 := by rw [← f, bd_pick]; /-> ⊢ (if l = 2 then 0 else if l = 0 then 1 else 2 ^ 19) ≤ 1 ∨ (if l = 2 then 0 else if l = 0 then 1 else 2 ^ 19) = 2 ^ 19 -/ fl
  replace e : q = x * 2 ^ 20 + a * 2 + c := by subst e; /-> ⊢ op__wadd (op__wadd (op__wshl4 (op__wshl16 x)) (op__wshl1 a)) c = x * 2 ^ 20 + a * 2 + c -/ wr Wr.nat_eq [hx, this, f]
  unfold tag; /-> ⊢ q = x * 2 ^ 20 + a * 2 + (q % 2 + q / 2 ^ 19 % 2 * 2 ^ 19) ∧ q / 2 ^ 20 = x ∧ q % 2 + q / 2 ^ 19 % 2 * 2 ^ 19 = c -/ omega

variable [Has.bd]

/-- A line through the value `V` at the knot `a`, which is rounded to `x`. -/
theorem fits_line {F f : ℝ → ℝ} {A V e : ℕ} {a S η δ : ℝ} (ε L : ℝ) (D : Der F f) (hs : a ≤ s ∧ (s - a) * 2 ^ 60 * unit ≤ L) (W : Wr A S)
    (hV : Ap V (F a * 2 ^ 96 * unit) η) (hx : x < 2 ^ 43 ∧ |place o a - x| ≤ δ) (hf : ∀ u ∈ Icc a s, |f u * 2 ^ 36 - S| ≤ ε - 2 ^ 16)
    (h : e ≤ m ∧ m < 2 ^ 16 ∧ ε ≤ 2 ^ 20 * e ∧ η + ε * L + (|S| + 2 ^ 16) * δ ≤ 2 ^ 44 * (e - 4)) :
    Fits m (op__wadd (op__wshl16 (A / 2 ^ 16)) e) (bd_line l x V (op__wadd (op__wshl16 (A / 2 ^ 16)) e)) (place o s) (F s) (f s) := by
  have l := h.1.trans_lt h.2.1
  --> l : e < 2 ^ 16  ⊢ Fits m … (bd_line l✝ x V …) (place o s) (F s) (f s)
  have b : A < 2 ^ 64 ∧ A / 2 ^ 16 < 2 ^ 48 := by fl [W.lt]
  generalize E : op__wadd .. = w
  --> w : ℕ;  E : op__wadd (op__wshl16 (A / 2 ^ 16)) e = w
  --> ⊢ Fits m w (bd_line l✝ x V w) (place o s) (F s) (f s)
  replace E : w = A / 2 ^ 16 * 2 ^ 16 + e := by subst E; /-> ⊢ op__wadd (op__wshl16 (A / 2 ^ 16)) e = A / 2 ^ 16 * 2 ^ 16 + e -/ wr Wr.nat_eq [b, l]
  obtain rfl : w % 2 ^ 16 = e := by rw [E, Nat.mul_add_mod_of_lt l]
  have ⟨n, c⟩ := W.mod
  --> n : ℤ;  c : |S - ↑A - ↑n * 2 ^ 64| ≤ 0
  replace W : Wr w (S - A + w) := ((Wr.nat (by fl [E, b, l])).shift n).of (by fl [c])
  replace hf (u) (hu : u ∈ Icc a s) : |2 ^ 36 * f u - (S - A + w) * 1| ≤ ε := by fl [hf u hu, E]
  generalize q : bd_line .. = Q
  --> Q : ℕ;  q : bd_line l✝ x V w = Q  ⊢ Fits m w Q (place o s) (F s) (f s)
  replace q := (line_eq hx.1 hV.lt q).imp_right And.left
  --> q : Q = x * 2 ^ 20 + op__wadd V (wr_mul w (op__wneg x)) / 2 ^ 46 * 2 + tag Q ∧ Q / 2 ^ 20 = x
  have g := hf s ⟨hs.1, le_rfl⟩
  --> g : |2 ^ 36 * f s - (S - ↑A + ↑w) * 1| ≤ ε
  have p := mul_abs (show |S - A + w| ≤ |S| + 2 ^ 16 by fl [E]) hx.2
  --> p : |(S - ↑A + ↑w) * (place o a - ↑x)| ≤ (|S| + 2 ^ 16) * δ
  refine ⟨h.1, by fl [q.2, hx.1], W, by fl [g, h], (hV.mod.add ((Wr.nat hV.lt).add (W.mul (@Wr.nat x (by fl [hx.1])).neg)).mod |>.sub (mod_nat (2 * x + Q / 2 ^ 19 % 2))).of ?_⟩
  --> ⊢ |F s * 2 ^ 96 * unit - ↑Q * 2 ^ 45 - (S - ↑A + ↑w) * place o s - (F a * 2 ^ 96 * unit - ↑V + (↑V + (S - ↑A + ↑w) * -↑x - ↑(op__wadd V (wr_mul w (op__wneg x)))) - ↑(2 * x + Q / 2 ^ 19 % 2) * 2 ^ 64)| ≤ 2 ^ 44 * ↑(w % 2 ^ 16) - (η + 0 + 0)
  simp only [place, tag] at p q ⊢
  --> q : Q = … + (Q % 2 + Q / 2 ^ 19 % 2 * 2 ^ 19) ∧ Q / 2 ^ 20 = x
  --> p : |(S - ↑A + ↑w) * (((a + 2) * 2 ^ 60 - ↑o) * unit - ↑x)| ≤ (|S| + 2 ^ 16) * δ
  --> ⊢ |F s * 2 ^ 96 * unit - ↑Q * 2 ^ 45 - (S - ↑A + ↑w) * (((s + 2) * 2 ^ 60 - ↑o) * unit) - …| ≤ …
  fl [q.1, h, p, mul_abs (((D.const_mul (2 ^ 36)).sub (Der.id.const_mul (S - A + w))).abs_sub_le hs.1 fun u hu => hf u (Ioo_subset_Icc_self hu)) abs_unit,
    mul_le_mul_of_nonneg_left hs.2 ((abs_nonneg _).trans g)]

theorem Fine.small (C : Fine k) : fx_dp k / fx_grain < 2 ^ 16 ∧ (fx_dp k + 2 ^ 17) * (fx_dp k / fx_grain + 64) < 2 ^ 38 :=
  ⟨Nat.div_lt_of_lt_mul (by fl [C.long, Has.fxw.long.2.1]), by grw [C.long]; /-> ⊢ (fx_long + 2 ^ 17) * (fx_long / fx_grain + 64) < 2 ^ 38 -/ exact Has.fxw.long.2.2⟩

variable (ht : t < 2) (C : Cell t k y)
include ht C

theorem fits_own (hy : y < 2 ^ 43) (hs : y ≤ s * 2 ^ 42 ∧ s * 2 ^ 42 < y + fx_dp k) (hx : x < 2 ^ 43 ∧ |place o (y / 2 ^ 42) - x| ≤ 0) :
    Fits 6000 (bd_own_slope t k y) (bd_line 2 x (bd_value t 2 k y) (bd_own_slope t k y)) (place o s)
      ((1 - t) * phi s - tb_om t / 2 ^ 46 - (G t).g s) ((1 - t) * dphi s - (G t).dg s) := by
  obtain ⟨⟨w, p⟩, d⟩ := source_spec ht hy
  --> d : |↑(fx_dsource t y) - 2 ^ 48 - 2 ^ 36 - (1 - ↑t) * dphi (↑y / 2 ^ 42) * 2 ^ 44| ≤ 11000
  --> w : Wr (fx_source t y) x✝
  --> p : |((1 - ↑t) * phi (↑y / 2 ^ 42) - ↑(tb_om t) / 2 ^ 46) * 2 ^ 96 * unit - x✝| ≤ (1 - ↑t) * 8.4 * 2 ^ 32
  have t1 : |1 - t| ≤ 1 := by fl [ht]
  have : fx_dsource t y < 2 ^ 64 := by fl [d, mul_abs t1 (abs_dphi_le (y / 2 ^ 42))]
  have := up_spec k
  --> this : Wr (fx_up k) (↑(fx_dv k) - 2 ^ 31)
  simp only [bd_own_slope, bd_value, if_true]
  with_reducible apply fits_line (fx_jump k + fx_dp k + 2 ^ 17) (((fx_dp k / fx_grain : ℕ) + 1) * 2 ^ 18) (η := 2 ^ 36) (hx := hx)
  --> ⊢ Der (fun {s} => (1 - ↑t) * phi s - ↑(tb_om t) / 2 ^ 46 - (G t).g s) fun {s} => (1 - ↑t) * dphi s - (G t).dg s
  · exact ((der_phi.const_mul _).sub_const _).sub (ok ht).der_g
  --> ⊢ ↑y / 2 ^ 42 ≤ s ∧ (s - ↑y / 2 ^ 42) * 2 ^ 60 * unit ≤ (↑(fx_dp k / fx_grain) + 1) * 2 ^ 18
  · fl [hs, div_grain (fx_dp k), mul_lt_mul_of_pos_right hs.2 unit_pos]
  --> ⊢ Wr (op__wadd (op__wsub (fx_dsource t y / 2 ^ 8) (2 ^ 40 + 2 ^ 28)) (wr_mul (op__wneg (fx_up k)) (2 ^ 38 / fx_dp k))) ?m.263
  · wr_core
  --> ⊢ Ap (op__wsub (fx_source t y) (op__wshl1 (fx_half k))) (((1 - ↑t) * phi (↑y / 2 ^ 42) - ↑(tb_om t) / 2 ^ 46 - (G t).g (↑y / 2 ^ 42)) * 2 ^ 96 * unit) (2 ^ 36)
  · exact ⟨w.sub C.val.s1, by fl [p]⟩
  --> ⊢ ∀ u ∈ Icc (↑y / 2 ^ 42) s, |((1 - ↑t) * dphi u - (G t).dg u) * 2 ^ 36 - (↑(fx_dsource t y / 2 ^ 8) - ↑(2 ^ 40 + 2 ^ 28) + -(↑(fx_dv k) - 2 ^ 31) * ↑(2 ^ 38 / fx_dp k))| ≤ ↑(fx_jump k) + ↑(fx_dp k) + 2 ^ 17 - 2 ^ 16
  · intro u hu
    --> u : ℝ;  hu : u ∈ Icc (↑y / 2 ^ 42) s
    rw [(C.line (by fl [hu, hs])).1, (jump_spec k).1, ratio]
    --> ⊢ |((1 - ↑t) * dphi u - sig (fx_up k) * 4 * (↑(fx_jump k) / ↑(fx_dp k))) * 2 ^ 36 - (… + -(sig (fx_up k) * ↑(fx_jump k)) * ↑(2 ^ 38 / fx_dp k))| ≤ …
    fl [d, hu, hs, mul_abs t1 (dphi_lip (y / 2 ^ 42) u), mul_abs (mul_abs (abs_sig (fx_up k)) (abs_nat (fx_jump k))) (div_near (2 ^ 38) (fx_dp k))]
  · fl [C.small, C.area]

theorem fits_parent (b : Bool) (hs : s ∈ Ico (knot b.toNat y) (knot b.toNat (y + fx_dp k))) (hx : x < 2 ^ 43 ∧ |place o (knot b.toNat y) - x| ≤ 2) :
    Fits 28000 (bd_slope b.toNat k (y + 2 ^ 42)) (bd_line l x (fx_half k) (bd_slope b.toNat k (y + 2 ^ 42))) (place o s)
      ((G t).g (T b s) / 2) ((G t).dg (T b s) * dT b s / 2) := by
  have m {u} (hu : u ∈ Icc (knot b.toNat y) s) : y ≤ T b u * 2 ^ 42 ∧ T b u * 2 ^ 42 < y + fx_dp k := by
    fl [T_knot b y, T_knot b (y + fx_dp k), (T_mono b).monotone hu.1, T_mono b (hu.2.trans_lt hs.2)]
  simp only [bd_slope]
  generalize sq : bd_root .. / _ % _ = z
  --> z : ℕ;  sq : bd_root b.toNat ((y + 2 ^ 42) % 2 ^ 43) / 2 ^ 14 % 2 ^ 32 = z  ⊢ (long)
  replace sq := root_spec b sq
  --> sq : ∀ (s e : ℝ), |T b s * 2 ^ 60 - ↑y * 2 ^ 18| ≤ e → |dT b s * 2 ^ 60 - ↑(z * z)| ≤ 11 * 2 ^ 29 + 21 * e
  --> ⊢ (long)
  generalize z * z = q at sq
  --> q : ℕ
  --> sq : ∀ (s e : ℝ), |T b s * 2 ^ 60 - ↑y * 2 ^ 18| ≤ e → |dT b s * 2 ^ 60 - ↑q| ≤ 11 * 2 ^ 29 + 21 * e
  --> ⊢ (long)
  have l : |(q / 2 ^ 23 : ℕ) - 31 * 2 ^ 34| ≤ 30 * 2 ^ 34 := by
    fl [sq (knot b.toNat y) 0 (by fl [T_knot b y]), dT_le b (knot b.toNat y), le_dT b (knot b.toNat y)]
  have p := (abs_of_nonneg C.ratio.1).le
  --> p : |ratio k| ≤ ratio k  ⊢ (long)
  have r : |ratio k * (q / 2 ^ 23 : ℕ) - fx_jump k * (q / 2 ^ 23 / fx_dp k : ℕ)| ≤ fx_jump k := by
    rw [ratio]; /-> ⊢ |↑(fx_jump k) / ↑(fx_dp k) * ↑(q / 2 ^ 23) - ↑(fx_jump k) * ↑(q / 2 ^ 23 / fx_dp k)| ≤ ↑(fx_jump k) -/ fl [mul_abs (abs_nat (fx_jump k)) (div_near (q / 2 ^ 23) (fx_dp k))]
  have w := (up_spec k).mul (Wr.nat (u := q / 2 ^ 23) (by fl [l]) |>.div (b := fx_dp k))
  --> w : Wr (wr_mul (fx_up k) (q / 2 ^ 23 / fx_dp k)) ((↑(fx_dv k) - 2 ^ 31) * ↑(q / 2 ^ 23 / fx_dp k))
  --> ⊢ (long)
  generalize _ / fx_dp k = n at r w
  --> n : ℕ;  r : |ratio k * ↑(q / 2 ^ 23) - ↑(fx_jump k) * ↑n| ≤ ↑(fx_jump k)
  --> w : Wr (wr_mul (fx_up k) n) ((↑(fx_dv k) - 2 ^ 31) * ↑n)  ⊢ (long)
  rw [(jump_spec k).1] at w
  --> w : Wr (wr_mul (fx_up k) n) (sig (fx_up k) * ↑(fx_jump k) * ↑n)  ⊢ (long)
  with_reducible apply fits_line (705 * ratio k + 1.66 * fx_jump k + 2 ^ 16) (fx_dp k * unit * 2 ^ 21) (η := 0) (hx := hx) (W := w)
  --> ⊢ Der (fun {s} => (G t).g (T b s) / 2) fun {s} => (G t).dg (T b s) * dT b s / 2
  · exact ((ok ht).der_g.comp (der_T b) (T_mono b).injective).div_const 2
  --> ⊢ knot b.toNat y ≤ s ∧ (s - knot b.toNat y) * 2 ^ 60 * unit ≤ ↑(fx_dp k) * unit * 2 ^ 21
  · fl [hs, mul_le_mul_of_nonneg_right (show s - knot b.toNat y ≤ fx_dp k / 2 ^ 39 by
      fl [(der_T b).le_sub hs.1 fun u _ => le_dT b u, m ⟨hs.1, le_rfl⟩, T_knot b y]) unit_pos.le]
  --> ⊢ Ap (fx_half k) ((G t).g (T b (knot b.toNat y)) / 2 * 2 ^ 96 * unit) 0
  · exact ⟨C.val, by rw [T_knot]; /-> ⊢ |(G t).g (↑y / 2 ^ 42) / 2 * 2 ^ 96 * unit - (G t).g (↑y / 2 ^ 42) * 2 ^ 95 * unit| ≤ 0 -/ fl⟩
  --> ⊢ ∀ u ∈ Icc (knot b.toNat y) s, |(G t).dg (T b u) * dT b u / 2 * 2 ^ 36 - sig (fx_up k) * ↑(fx_jump k) * ↑n| ≤ 705 * ratio k + 1.66 * ↑(fx_jump k) + 2 ^ 16 - 2 ^ 16
  · intro u hu
    --> u : ℝ;  hu : u ∈ Icc (knot b.toNat y) s
    rw [(C.line (m hu)).1]
    --> ⊢ |sig (fx_up k) * 4 * ratio k * dT b u / 2 * 2 ^ 36 - sig (fx_up k) * ↑(fx_jump k) * ↑n| ≤ …
    fl [mul_abs (abs_sig (fx_up k)) (show |ratio k * dT b u * 2 ^ 37 - fx_jump k * n| ≤ 705 * ratio k + 1.66 * fx_jump k by
      fl [r, C.ratio, mul_abs p (div_near q (2 ^ 23)), mul_abs p (sq u (fx_dp k * 2 ^ 18) (by fl [m hu]))])]
  simp only [abs_mul, sig, abs_neg_one_pow, Nat.abs_cast]
  fl [C.small.1, C.area, C.ratio, r, mul_abs p l, congrArg (· * unit) C.ratio.2.2, unit_le (cast_fact (fx_jump k)), div_grain (fx_dp k),
    mul_le_mul_of_nonneg_left (div_grain (fx_dp k)).2.le (cast_fact (fx_jump k)), mul_abs (abs_nat (fx_jump k)) (div_near n (2 ^ 21))]

end Bd
end

section -- Bound.Energy
/-! From the sum of the three lines to a bound for the energy. -/

namespace Bd
open Geo Numerics Fx Set RealAbs

variable {t m w q x r u o H l : ℕ} {s z c : ℝ}

abbrev Peak (J : Jet) (o u w r : ℕ) : Prop := Ap u (J.a * 2 ^ 96 * unit) (2 ^ 44 * (bd_slack o w r - 1)) ∧
  |J.da * 2 ^ 20 - sig w * (wr_abs w / 2 ^ 16 : ℕ)| ≤ (w % 2 ^ 16 * 16 + 1 : ℕ)

theorem times_eq (o a b : ℕ) : bd_times o a b = a * b ∨ 2 ^ 64 = bd_times o a b + 1 := by rw [bd_times]; /-> ⊢ (if o = 1 then a * b else wr_sat a b) = a * b ∨ 2 ^ 64 = (if o = 1 then a * b else wr_sat a b) + 1 -/ fl [wr_sat_eq a b]

theorem steep_eq (w : ℕ) : bd_steep w = wr_abs w / 2 ^ 20 + w % 2 ^ 16 + 2 := by
  have : wr_abs w < 2 ^ 64 := by rw [wr_abs, op__wneg, op__wneg1]; /-> ⊢ min w (if w = 0 then 0 else 18446744073709551615 - (w - 1)) < 2 ^ 64 -/ fl
  rw [bd_steep]; /-> ⊢ op__wadd (op__wadd (wr_abs w / 2 ^ 20) (w % 2 ^ 16)) 2 = wr_abs w / 2 ^ 20 + w % 2 ^ 16 + 2 -/ wr Wr.nat_eq [this]

theorem slack_eq (o w r : ℕ) : bd_slack o w r = r * bd_steep w / 2 ^ 24 + w % 2 ^ 16 + 2 ∨ 2 ^ 20 < bd_slack o w r := by
  rw [bd_slack]; /-> ⊢ bd_times o r (bd_steep w) / 2 ^ 24 + op__wadd (w % 2 ^ 16) 2 = … ∨ 2 ^ 20 < bd_times o r (bd_steep w) / 2 ^ 24 + op__wadd (w % 2 ^ 16) 2 -/ fl [times_eq o r (bd_steep w), show op__wadd (w % 2 ^ 16) 2 = w % 2 ^ 16 + 2 by wr Wr.nat_eq []]

theorem square_le {d b p q e : ℝ} (hd : 0 ≤ d) (hb : 0 ≤ b) (hq : 0 < q) (h : q ≤ p) (k : p ≤ q + 2 * e) :
    (d * p + b) ^ 2 * q ≤ (d * (q + e) + b) ^ 2 * p := by
  have hp := hq.trans_le h
  --> hp : 0 < p
  have he : 0 ≤ e := by linarith
  have z : 0 ≤ (d * e + 2 * b) * d * e * p := by positivity
  linear_combination b ^ 2 * h + d ^ 2 * p * q * k + z

open Classical in
/-- The energy in the program's units. -/
noncomputable def load (t : ℕ) (s c : ℝ) : ℝ := if Near (U t s) then if Calm t ∧ c ∈ Icc 0 1 then 2 ^ 41 * energy (U t s) c * unit else 0 else 2 ^ 65

/-- Unless it is the poison, `b` is at least `l` times `E`. -/
abbrev Good (E : ℝ) (b l : ℕ) : Prop := 2 ^ 64 ≤ b + 1 ∨ E * l ≤ b

/-- `H` stands for a line with the value `u` and the slope `k`. -/
abbrev Scale (H : ℕ) (u k : ℝ) : Prop := H < 2 ^ 64 ∧ |(H / 2 ^ 16 : ℕ) - u| ≤ 2 ^ 16 ∧ |(H % 2 ^ 32 : ℕ) + 1 / 2 - 2 ^ 31 - k| ≤ 1 / 2

theorem level_spec {u k y m : ℝ} (h : Scale H u k) (W : Wr x z) (hz : |y - z| ≤ r) (hk : |k| ≤ m) (hy : 0 ≤ y ∧ y + (m + 3) * r ≤ 2 ^ 60) :
    (|k| ≤ bd_tilt H ∧ bd_tilt H < 2 ^ 32) ∧ ∃ v, Wr (bd_level H x) v ∧ |u + k * y - v| ≤ bd_spread H x r ∧
      bd_spread H x r ≤ y + (m + 3) * r + 2 ^ 17 ∧ (0 ≤ z → u + k * z ≤ v) := by
  obtain ⟨l, h⟩ := h
  --> l : H < 2 ^ 64;  h : |↑(H / 2 ^ 16) - u| ≤ 2 ^ 16 ∧ |↑(H % 2 ^ 32) + 1 / 2 - 2 ^ 31 - k| ≤ 1 / 2
  have D : Wr (bd_dh H) ((H % 2 ^ 32 : ℕ) + 1 - 2 ^ 31) := by rw [bd_dh]; /-> ⊢ Wr (op__wsub (H % 2 ^ 32) (2 ^ 31 - 1)) (↑(H % 2 ^ 32) + 1 - 2 ^ 31) -/ wr Wr.of []
  have e := (D.abs (by fl)).2
  --> e : ↑(wr_abs (bd_dh H)) = |↑(H % 2 ^ 32) + 1 - 2 ^ 31|
  have ⟨a, b⟩ : wr_abs (bd_dh H) ≤ m + 1 ∧ (wr_abs (bd_dh H) : ℝ) ≤ 2 ^ 31 := by rw [e]; /-> ⊢ |↑(H % 2 ^ 32) + 1 - 2 ^ 31| ≤ m + 1 ∧ |↑(H % 2 ^ 32) + 1 - 2 ^ 31| ≤ 2 ^ 31 -/ fl [h, hk]
  have T := (@Wr.nat (wr_abs (bd_dh H)) (by fl [b])).add (@Wr.nat 1 (by decide))
  --> T : Wr (op__wadd (wr_abs (bd_dh H)) 1) (↑(wr_abs (bd_dh H)) + ↑1)
  have f := T.eq ⟨rfl, by fl [b]⟩
  --> f : ↑(op__wadd (wr_abs (bd_dh H)) 1) = ↑(wr_abs (bd_dh H)) + ↑1
  have p := And.intro (mul_abs e.ge hz) (And.intro (mul_abs h.2 (abs_of_nonneg hy.1).le) (mul_le_mul_of_nonneg_right a (cast_fact r)))
  --> p : |(↑(H % 2 ^ 32) + 1 - 2 ^ 31) * (y - z)| ≤ ↑(wr_abs (bd_dh H)) * ↑r ∧ |(↑(H % 2 ^ 32) + 1 / 2 - 2 ^ 31 - k) * y| ≤ 1 / 2 * y ∧ ↑(wr_abs (bd_dh H)) * ↑r ≤ (m + 1) * ↑r
  have : r < 2 ^ 64 := by fl [p, hy]
  have g : bd_spread H x r = (wr_abs (bd_dh H) + 1) * r + z + 2 ^ 17 := by rw [bd_spread, bd_tilt]; /-> ⊢ ↑(op__wadd (op__wadd (wr_mul (op__wadd (wr_abs (bd_dh H)) 1) r) x) (2 ^ 17)) = … -/ wr Wr.eq [p, hy, hz]
  rw [bd_tilt, bd_level]
  --> ⊢ (|k| ≤ ↑(op__wadd (wr_abs (bd_dh H)) 1) ∧ op__wadd (wr_abs (bd_dh H)) 1 < 2 ^ 32) ∧ ∃ v, Wr (op__wadd (op__wadd (H / 2 ^ 16) (2 ^ 16)) (wr_mul (bd_dh H) x)) v ∧ …
  exact ⟨by fl [f, b, e.ge, h], _, ((Wr.nat l).div.add (.nat (by decide))).add (D.mul W), by fl [g, p, h, hz], by fl [g, p, hz],
    fun l => by fl [h, mul_abs h.2 (abs_of_nonneg l).le]⟩

variable [Has.bd]

theorem grain_le : 64 ≤ fx_grain ∧ fx_grain ≤ 2 ^ 18 := ⟨Has.fxw.grain.1, Nat.le_of_dvd (Nat.two_pow_pos _) grain_dvd⟩

theorem scale_spec {v k : ℕ} (h : u < 2 ^ 21 * fx_grain ∧ u < 2 ^ 22 * fx_dp k ∧ v < 2 ^ 22 * fx_dp k) (e : z * 64 * fx_dp k = v - u) :
    Scale (bd_scale u v (fx_dp k)) (u * 2 ^ 27 * unit) (z * 2 ^ 15) := by
  have l := dp_mem k
  --> l : 0 < fx_dp k ∧ fx_dp k ≤ 2 ^ 32
  simp only [bd_scale, Nat.mod_eq_of_lt h.1]
  --> ⊢ Scale (op__wadd (op__wshl32 (u * 2 ^ 11 / fx_grain)) (op__wadd (op__wshl1 (op__wshl8 (op__wsub v u))) (op__wshl1 (op__wshl2 (op__wshl4 (op__wshl8 (op__wshl16 (fx_dp k)))))) / fx_dp k)) (↑u * 2 ^ 27 * unit) (z * 2 ^ 15)
  generalize E : op__wadd (op__wshl1 _) _ = n
  --> n : ℕ
  --> E : op__wadd (op__wshl1 (op__wshl8 (op__wsub v u))) (op__wshl1 (op__wshl2 (op__wshl4 (op__wshl8 (op__wshl16 (fx_dp k)))))) = n
  --> ⊢ Scale (op__wadd (op__wshl32 (u * 2 ^ 11 / fx_grain)) (n / fx_dp k)) (↑u * 2 ^ 27 * unit) (z * 2 ^ 15)
  replace E : n = ((v - u + fx_dp k * 2 ^ 22) * 512 : ℝ) := by subst E; /-> ⊢ ↑(op__wadd (op__wshl1 (op__wshl8 (op__wsub v u))) (op__wshl1 (op__wshl2 (op__wshl4 (op__wshl8 (op__wshl16 (fx_dp k))))))) = … -/ wr Wr.eq [h.2, l]
  have d := And.intro (@div_dp k n (z * 2 ^ 15 + 2 ^ 31) (by fl [E, e])) (div_grain (u * 2 ^ 11))
  --> d : (↑(n / fx_dp k) ≤ z * 2 ^ 15 + 2 ^ 31 ∧ z * 2 ^ 15 + 2 ^ 31 < ↑(n / fx_dp k) + 1) ∧ ↑(u * 2 ^ 11 / fx_grain) ≤ ↑(u * 2 ^ 11) * unit ∧ ↑(u * 2 ^ 11) * unit < ↑(u * 2 ^ 11 / fx_grain) + 1
  have m : n / fx_dp k < 2 ^ 32 ∧ u * 2 ^ 11 / fx_grain < 2 ^ 32 := by constructor <;> exact Nat.div_lt_of_lt_mul (by fl [E, h])
  generalize n / _ = K, _ / fx_grain = a at d m
  --> K a : ℕ
  --> d : (↑K ≤ z * 2 ^ 15 + 2 ^ 31 ∧ z * 2 ^ 15 + 2 ^ 31 < ↑K + 1) ∧ ↑a ≤ ↑(u * 2 ^ 11) * unit ∧ ↑(u * 2 ^ 11) * unit < ↑a + 1
  --> m : K < 2 ^ 32 ∧ a < 2 ^ 32  ⊢ Scale (op__wadd (op__wshl32 a) K) (↑u * 2 ^ 27 * unit) (z * 2 ^ 15)
  rw [show op__wadd (op__wshl32 a) K = a * 2 ^ 32 + K by wr Wr.nat_eq [m], Scale, Nat.mul_add_mod_of_lt m.1]
  --> ⊢ a * 2 ^ 32 + K < 2 ^ 64 ∧ |↑((a * 2 ^ 32 + K) / 2 ^ 16) - ↑u * 2 ^ 27 * unit| ≤ 2 ^ 16 ∧ |↑K + 1 / 2 - 2 ^ 31 - z * 2 ^ 15| ≤ 1 / 2
  fl [d, m, show a * 2 ^ 16 ≤ (a * 2 ^ 32 + K) / 2 ^ 16 by rw [Nat.le_div_iff_mul_le] <;> fl]

theorem energy_big (h : 2 ^ 42 ≤ r) : 2 ^ 64 ≤ bd_energy o u w H x r l + 1 := by
  simp only [bd_energy, bd_test, bd_poison]
  rw [if_neg (by fl [slack_eq o w r, Nat.mul_le_mul h (show 2 ≤ bd_steep w by fl [steep_eq w]), Has.bd.params.2])]
  grw [← le_max_right, ← le_max_left]; /-> ⊢ 2 ^ 64 ≤ 18446744073709551615 + o + 1 -/ fl

variable (ht : t < 2)
include ht

theorem load_nonneg (s c : ℝ) (l : ℕ) : 0 ≤ load t s c * l :=
  mul_nonneg (by rw [load]; fl [unit_le (energy_nonneg c ((side ht).pos s))]) (cast_fact l)

theorem peak_spec (h : Fits m w q z (U t s).a (U t s).da) (hx : x < 2 ^ 64) (hz : |z - x| ≤ r) :
    Peak (U t s) o (op__wadd (op__wshl1 (op__wshl4 (op__wshl8 (op__wshl32 q)))) (wr_mul w x)) w r := by
  obtain @⟨S, -, l, W, d, m⟩ := h
  --> S : ℝ;  l : q < 2 ^ 64;  W : Wr w S;  d : |(U t s).da * 2 ^ 36 - S| ≤ 2 ^ 20 * ↑(w % 2 ^ 16)
  --> m : Fx.Mod ((U t s).a * 2 ^ 96 * unit - ↑q * 2 ^ 45 - S * z) (2 ^ 44 * ↑(w % 2 ^ 16))
  have e := (W.abs (by fl [d, dR_le ht s])).1
  --> e : S = sig w * ↑(wr_abs w)
  have u := (Wr.nat l).s32.s8.s4.s1.add (W.mul (.nat hx))
  --> u : Wr (op__wadd (op__wshl1 (op__wshl4 (op__wshl8 (op__wshl32 q)))) (wr_mul w x)) (↑q * 2 ^ 32 * 2 ^ 8 * 2 ^ 4 * 2 ^ 1 + S * ↑x)
  refine ⟨?_, by fl [d, e, mul_abs (abs_sig w) (div_near (wr_abs w) (2 ^ 16))]⟩
  --> ⊢ Ap … ((U t s).a * 2 ^ 96 * unit) (2 ^ 44 * (↑(bd_slack o w r) - 1))
  obtain c | c := slack_eq o w r
  --> c : bd_slack o w r = r * bd_steep w / 2 ^ 24 + w % 2 ^ 16 + 2
  · exact m.ap u (by fl [c, mul_abs hz (show |S| ≤ bd_steep w * 2 ^ 20 by fl [e, steep_eq w, mul_abs (abs_sig w) (abs_nat (wr_abs w))])])
  --> c : 2 ^ 20 < bd_slack o w r
  · exact .any u.lt (by fl [c])

theorem energy_spec (ha : Peak (U t s) o u w r) (hk : |(U t s).dp * 2 ^ 15| ≤ bd_tilt H ∧ bd_tilt H < 2 ^ 32)
    (hp : |(U t s).p * 2 ^ 75 * unit - bd_level H x| ≤ bd_spread H x r ∧ bd_spread H x r < 3 * 2 ^ 45) (hl : l + 1 < 2 ^ 64) :
    Good (load t s c) (bd_energy o u w H x r l) l := by
  unfold bd_energy load bd_test bd_poison
  have C (h : Calm t) := h s
  --> C : Calm t → |(U t s).a * 2 ^ 52 * unit| ≤ 2 ^ 19 - 1  ⊢ (long)
  obtain ⟨⟨W, v⟩, d⟩ := ha
  --> d : |(U t s).da * 2 ^ 20 - sig w * ↑(wr_abs w / 2 ^ 16)| ≤ ↑(w % 2 ^ 16 * 16 + 1);  W : Wr u x✝
  --> v : |(U t s).a * 2 ^ 96 * unit - x✝| ≤ 2 ^ 44 * (↑(bd_slack o w r) - 1)  ⊢ (long)
  replace d : |(U t s).da * 2 ^ 16| ≤ bd_steep w ∧ bd_steep w < 5 * 2 ^ 35 := by fl [unsign d, steep_eq w, mul_abs (abs_sig w) (dR_le ht s)]
  have g : (0 < 2 ^ 18 / fx_grain ∧ 2 ^ 30 / fx_grain = 2 ^ 18 / fx_grain * 2 ^ 12 ∧ 2 ^ 18 / fx_grain ≤ 2 ^ 12) ∧
      (2 ^ 30 / fx_grain : ℕ) ≤ (U t s).p * 2 ^ 75 * unit ∧ (U t s).p * unit ≤ 1 / 2 ^ 29 := by
    fl [pow_grain 30, pow_grain 18, unit_le zero_le_one, p_le ht s, mul_le_mul_of_nonneg_right (p_mem ht s).1 unit_pos.le, mul_unit grain_le.2, grain_unit 1]
  generalize U t s = J, bd_steep w = D, bd_tilt H = k, bd_spread H x r = E, 2 ^ 30 / fx_grain = i, 2 ^ 18 / fx_grain = j at v d hp hk C g
  --> J : Jet;  D k E i j : ℕ;  v : |J.a * 2 ^ 96 * unit - x✝| ≤ 2 ^ 44 * (↑(bd_slack o w r) - 1)
  --> d : |J.da * 2 ^ 16| ≤ ↑D ∧ D < 5 * 2 ^ 35
  --> hp : |J.p * 2 ^ 75 * unit - ↑(bd_level H x)| ≤ ↑E ∧ E < 3 * 2 ^ 45
  --> hk : |J.dp * 2 ^ 15| ≤ ↑k ∧ k < 2 ^ 32;  C : Calm t → |J.a * 2 ^ 52 * unit| ≤ 2 ^ 19 - 1
  --> g : (0 < j ∧ i = j * 2 ^ 12 ∧ j ≤ 2 ^ 12) ∧ ↑i ≤ J.p * 2 ^ 75 * unit ∧ J.p * unit ≤ 1 / 2 ^ 29
  --> ⊢ (long)
  obtain ⟨⟨⟨d, lD⟩, hk, lk⟩, ⟨hp, lE⟩, g, z⟩ := And.intro (And.intro d hk) (And.intro hp g)
  --> d : |J.da * 2 ^ 16| ≤ ↑D;  lD : D < 5 * 2 ^ 35;  hk : |J.dp * 2 ^ 15| ≤ ↑k;  lk : k < 2 ^ 32
  --> hp : |J.p * 2 ^ 75 * unit - ↑(bd_level H x)| ≤ ↑E;  lE : E < 3 * 2 ^ 45
  --> g : 0 < j ∧ i = j * 2 ^ 12 ∧ j ≤ 2 ^ 12;  z : ↑i ≤ J.p * 2 ^ 75 * unit ∧ J.p * unit ≤ 1 / 2 ^ 29
  --> ⊢ (long)
  rw [show op__wadd E i = E + i by wr Wr.nat_eq [lE, g]]
  extract_lets a e m b bad
  --> a e m b bad : ℕ
  --> ⊢ Good (if Near J then if Calm t ∧ c ∈ Icc 0 1 then 2 ^ 41 * energy J c * unit else 0 else 2 ^ 65) (max (bd_times o (op__wadd (wr_mul a a) (wr_mul b b)) (op__wadd (l / op__wadd (op__wsub m e / 2 ^ 12) j) 1)) bad) l
  replace hp : (E + i ≤ m ∧ m < 5 * 2 ^ 45) ∧ |J.p * 2 ^ 75 * unit - m| ≤ E := by unfold m e; /-> ⊢ (E + i ≤ max (bd_level H x) (E + i) ∧ max (bd_level H x) (E + i) < 5 * 2 ^ 45) ∧ |J.p * 2 ^ 75 * unit - ↑(max (bd_level H x) (E + i))| ≤ ↑E -/ fl [hp, lE, g, z]
  by_cases h : a < bd_amax + 1 ∧ b < 2 ^ 31 - 1
  swap; /-> h : ¬(a < bd_amax + 1 ∧ b < 2 ^ 31 - 1) -/ exact .inl (by grw [← le_max_right]; unfold bad; /-> ⊢ 2 ^ 64 ≤ max (if a < bd_amax + 1 then 0 else 18446744073709551615 + o) (if b < 2 ^ 31 - 1 then 0 else 18446744073709551615 + o) + 1 -/ fl [h])
  --> h : a < bd_amax + 1 ∧ b < 2 ^ 31 - 1
  obtain ⟨n, y⟩ := W.centre.2
  --> n : ℤ;  y : x✝ = sig u * ↑(wr_abs u) + ↑n * 2 ^ 64
  replace v : |J.a * 2 ^ 52 * unit - n * 2 ^ 20| ≤ a := by unfold a; /-> ⊢ |J.a * 2 ^ 52 * unit - ↑n * 2 ^ 20| ≤ ↑(wr_abs u / 2 ^ 44 + bd_slack o w r) -/ fl [v, y, mul_abs (abs_sig u) (abs_nat (wr_abs u))]
  have la : a < 2 ^ 19 := h.1.trans_le Has.bd.params.2
  clear_value bad m a
  obtain ⟨lm, hp⟩ := hp
  --> lm : E + i ≤ m ∧ m < 5 * 2 ^ 45;  hp : |J.p * 2 ^ 75 * unit - ↑m| ≤ ↑E
  have hb : (D / 2 ^ 39 * (m - E + E) + a * (k / 2 ^ 15) : ℝ) ≤ b := by
    unfold b
    --> ⊢ … ≤ ↑(op__wadd (op__wadd (wr_mul D (op__wadd (m / 2 ^ 21) 1)) (op__wshl1 (op__wshl2 (wr_mul a k))) / 2 ^ 18) 1)
    generalize f : op__wadd (wr_mul ..) _ = p
    --> p : ℕ;  f : op__wadd (wr_mul D (op__wadd (m / 2 ^ 21) 1)) (op__wshl1 (op__wshl2 (wr_mul a k))) = p
    --> ⊢ ↑D / 2 ^ 39 * (↑m - ↑E + ↑E) + ↑a * (↑k / 2 ^ 15) ≤ ↑(op__wadd (p / 2 ^ 18) 1)
    have l : D * (m / 2 ^ 21 + 1) + a * k * 8 < 2 ^ 64 := by fl [Nat.mul_le_mul_left D (show m / 2 ^ 21 ≤ 5 * 2 ^ 24 by fl [lm]), lD, Nat.mul_lt_mul'' la lk]
    replace f : p = D * (m / 2 ^ 21 + 1) + a * k * 8 := by subst f; /-> ⊢ op__wadd (wr_mul D (op__wadd (m / 2 ^ 21) 1)) (op__wshl1 (op__wshl2 (wr_mul a k))) = D * (m / 2 ^ 21 + 1) + a * k * 8 -/ wr Wr.nat_eq [l, Nat.zero_le (D * (m / 2 ^ 21) + a * k * 8)]
    rw [show op__wadd (p / 2 ^ 18) 1 = p / 2 ^ 18 + 1 by wr Wr.nat_eq [f, l]]
    --> ⊢ ↑D / 2 ^ 39 * (↑m - ↑E + ↑E) + ↑a * (↑k / 2 ^ 15) ≤ ↑(p / 2 ^ 18 + 1)
    fl [f, mul_abs (abs_nat D) (div_near m (2 ^ 21))]
  clear_value b
  rw [if_pos ⟨n, by fl [v, h]⟩]
  --> ⊢ Good (if Calm t ∧ c ∈ Icc 0 1 then 2 ^ 41 * energy J c * unit else 0) … l
  split_ifs with χ
  swap; /-> χ : ¬(Calm t ∧ c ∈ Icc 0 1)  ⊢ Good 0 … l -/ fl
  --> χ : Calm t ∧ c ∈ Icc 0 1  ⊢ Good (2 ^ 41 * energy J c * unit) … l
  obtain rfl : n = 0 := by fl [v, la, C χ.1]
  generalize hn : op__wadd (_ / 2 ^ 12) j = n
  --> n : ℕ;  hn : op__wadd (op__wsub m e / 2 ^ 12) j = n
  --> ⊢ Good (2 ^ 41 * energy J c * unit) (max (bd_times o … (op__wadd (l / n) 1)) bad) l
  replace hn : n = (m - (E + i)) / 2 ^ 12 + j := by rw [← hn, show op__wsub m (E + i) = m - (E + i) by wr Wr.nat_eq [lm]]; /-> ⊢ op__wadd ((m - (E + i)) / 2 ^ 12) j = (m - (E + i)) / 2 ^ 12 + j -/ wr Wr.nat_eq [lm, g]
  rw [show op__wadd (l / n) 1 = l / n + 1 by wr Wr.nat_eq [hl, l.div_le_self n], show op__wadd (wr_mul a a) (wr_mul b b) = a * a + b * b by
    wr Wr.nat_eq [Nat.mul_self_le_mul_self la.le, Nat.mul_self_le_mul_self h.2.le, Nat.zero_le (a * a + b * b)]]
  --> ⊢ Good (2 ^ 41 * energy J c * unit) (max (bd_times o (a * a + b * b) (l / n + 1)) bad) l
  refine (times_eq o (a * a + b * b) (l / n + 1)).symm.imp (fun e => by fl [e]) fun e => ?_
  --> e : bd_times o (a * a + b * b) (l / n + 1) = (a * a + b * b) * (l / n + 1)
  --> ⊢ 2 ^ 41 * energy J c * unit * ↑l ≤ ↑(max (bd_times o (a * a + b * b) (l / n + 1)) bad)
  have hm : (0 : ℝ) < m - E := by fl [lm, g]
  have h0 : m - E ≤ J.p * 2 ^ 75 * unit := by fl [hp]
  replace z := hm.trans_le h0
  --> z : 0 < J.p * 2 ^ 75 * unit
  replace v : |J.a * 2 ^ 52 * unit| ≤ a := by fl [v]
  have hA : |amp J c * 2 ^ 52 * unit| ≤ D / 2 ^ 39 * (J.p * 2 ^ 75 * unit) + a * (k / 2 ^ 15) := by
    rw [amp]; /-> ⊢ |(J.da * J.p + c * J.a * J.dp) * 2 ^ 52 * unit| ≤ ↑D / 2 ^ 39 * (J.p * 2 ^ 75 * unit) + ↑a * (↑k / 2 ^ 15) -/ fl [mul_abs d (abs_of_pos z).le, mul_abs (show |c| ≤ 1 by fl [χ.2]) (mul_abs v hk)]
  have : 2 ^ 41 * energy J c * unit * l = (|J.a * 2 ^ 52 * unit| ^ 2 + |amp J c * 2 ^ 52 * unit| ^ 2) / (J.p * 2 ^ 75 * unit) * (2 ^ 12 * l) := by
    rw [sq_abs, sq_abs, energy]; /-> ⊢ 2 ^ 41 * ((J.a ^ 2 + amp J c ^ 2) / J.p) * unit * ↑l = ((J.a * 2 ^ 52 * unit) ^ 2 + (amp J c * 2 ^ 52 * unit) ^ 2) / (J.p * 2 ^ 75 * unit) * (2 ^ 12 * ↑l) -/ field_simp
  have f : (2 ^ 12 * l / (m - E) : ℝ) ≤ (l / n + 1 : ℕ) := by
    rw [div_le_iff₀ hm]
    --> ⊢ 2 ^ 12 * ↑l ≤ ↑(l / n + 1) * (↑m - ↑E)
    fl [Nat.lt_mul_div_succ l (b := n) (by fl [hn, g]), Nat.mul_le_mul_left (l / n + 1) (show n * 2 ^ 12 + E ≤ m by fl [hn, g, lm])]
  grw [← le_max_left, e, this, v, hA, add_div, (div_le_div_iff₀ z hm).2 (square_le (e := E) (by fl) (by fl) hm h0 (by fl [hp])), hb, ← h0, ← add_div,
    div_mul_comm, f] <;> fl

end Bd
end

section -- Bound.Lists
/-! The three lists of knots. -/

namespace Bd.Stream
noncomputable section
open Geo Numerics Fx Set RealAbs

variable {t blk scale n i j0 j1 x r o l : ℕ} {s c : ℝ} (B : Stream t blk scale)

def I (k : ℕ) := B.i k (B.Z k)
def J0 (k : ℕ) := B.j0 (B.Z k)
def J1 (k : ℕ) := B.j1 (B.Z k)

theorem state_Z (k : ℕ) : B.state k = B.Z k := by rw [B.state_eq, Nat.mod_one, Nat.sub_zero]

theorem X_from (k : ℕ) : B.X k = B.from k (B.Z k) / 2 ^ 20 := by rw [B.X_eq, state_Z]

structure Ok : Prop where
  ht : t < 2
  m : 0 < B.m ∧ B.n2 < 16000
  T : B.T B.m < 2 ^ 30
  rate : B.rate < 2 ^ 29
  last : B.I (B.m - 1) + 1 < B.n0 ∧ B.J0 (B.m - 1) + 1 < B.n1 ∧ B.J1 (B.m - 1) + 1 < B.n2
  short : bd_short t 2 B.first B.n0 B.origin = 1 ∧ bd_short t 0 B.first0 (B.n1 - B.n0) B.origin = 1 ∧ bd_short t 1 B.first1 (B.n2 - B.n1) B.origin = 1
  X0 : B.X 0 = 2 ^ 40
  Xm : B.X B.m * fx_grain + B.origin = B.hi + 2 ^ 61

theorem ok_of (ht : t < 2) (h : B.bad = 0) : B.Ok := by
  rw [B.bad_eq, one_ne_zero.symm.ite_eq_left_iff, B.last_eq, ← I, ← J0, ← J1, ← X_from] at h
  --> h : 0 < B.m ∧ B.n2 < 16000 ∧ B.T B.m < 2 ^ 30 ∧ B.rate < 2 ^ 29 ∧ B.I (B.m - 1) + 1 < B.n0 ∧ B.J0 (B.m - 1) + 1 < B.n1 ∧ B.J1 (B.m - 1) + 1 < B.n2 ∧ bd_short t 2 B.first B.n0 B.origin = 1 ∧ bd_short t 0 B.first0 (B.n1 - B.n0) B.origin = 1 ∧ bd_short t 1 B.first1 (B.n2 - B.n1) B.origin = 1 ∧ B.X 0 = 2 ^ 40 ∧ B.X B.m * fx_grain + B.origin = B.hi + 2 ^ 61
  casesm* _ ∧ _
  --> left✝¹⁰ : 0 < B.m;  left✝⁹ : B.n2 < 16000;  left✝⁸ : B.T B.m < 2 ^ 30;  left✝⁷ : B.rate < 2 ^ 29
  --> left✝⁶ : B.I (B.m - 1) + 1 < B.n0;  left✝⁵ : B.J0 (B.m - 1) + 1 < B.n1
  --> left✝⁴ : B.J1 (B.m - 1) + 1 < B.n2;  left✝³ : bd_short t 2 B.first B.n0 B.origin = 1
  --> left✝² : bd_short t 0 B.first0 (B.n1 - B.n0) B.origin = 1
  --> left✝¹ : bd_short t 1 B.first1 (B.n2 - B.n1) B.origin = 1;  left✝ : B.X 0 = 2 ^ 40
  --> right✝ : B.X B.m * fx_grain + B.origin = B.hi + 2 ^ 61
  constructor <;> and_intros <;> with_reducible assumption

abbrev Triple (i j0 j1 : ℕ) : Prop := i + 1 < B.n0 ∧ B.n0 ≤ j0 ∧ j0 + 1 < B.n1 ∧ B.n1 ≤ j1 ∧ j1 + 1 < B.n2

abbrev Inner (n : ℕ) : Prop := n + 1 < B.n2 ∧ n + 1 ≠ B.n0 ∧ n + 1 ≠ B.n1

def lst (n : ℕ) : ℕ := if n < B.n0 then 2 else if n < B.n1 then 0 else 1

def index (n : ℕ) : ℕ := if n < B.n0 then B.first + n else if n < B.n1 then B.first0 + (n - B.n0) else B.first1 + (n - B.n1)

def K (n : ℕ) : ℝ := knot (B.lst n) (bd_pos t (B.index n))

abbrev In (n : ℕ) (s : ℝ) : Prop := s ∈ Ico (B.K n) (B.K (n + 1))

theorem n_le : B.n0 ≤ B.n1 ∧ B.n1 ≤ B.n2 := ⟨Nat.le.intro B.n1_eq.symm, Nat.le.intro B.n2_eq.symm⟩

theorem lst_lt (n : ℕ) : B.lst n < 3 := by rw [lst]; /-> ⊢ (if n < B.n0 then 2 else if n < B.n1 then 0 else 1) < 3 -/ fl

theorem W_lst (hn : n + 1 ≠ B.n0) : B.W n = B.w (B.lst n) n := by
  simp only [B.W_eq, lst, show n < B.own ↔ n < B.n0 by fl [hn, B.n0_eq]]; /-> ⊢ (if n < B.n0 then B.w 2 n else if n < B.n1 then B.w 0 n else B.w 1 n) = B.w (if n < B.n0 then 2 else if n < B.n1 then 0 else 1) n -/ split_ifs <;> rfl

theorem Q_lst (n : ℕ) : B.Q n = B.q (B.lst n) n := by rw [B.Q_eq, lst]; /-> ⊢ (if n < B.n0 then B.q 2 n else if n < B.n1 then B.q 0 n else B.q 1 n) = B.q (if n < B.n0 then 2 else if n < B.n1 then 0 else 1) n -/ split_ifs <;> rfl

variable {B} [Has.bd]

theorem place_mono (o : ℕ) : StrictMono (place o) := fun _ _ h => mul_lt_mul_of_pos_right (by fl [h]) unit_pos

theorem origin_add : B.origin + 2 ^ 40 * fx_grain = bd_start t blk + 2 ^ 61 := by fl [B.origin_eq, B.lo_eq, grain_le]

namespace Ok
variable (h : B.Ok)
include h

omit [Has.bd] in
theorem sizes : B.sum = B.n0 + B.n1 + 2 ∧ B.n0 ≤ B.n1 ∧ B.n1 ≤ B.n2 ∧ B.n2 = B.m + 7 ∧ B.m < 16000 := by fl [h.m, B.m_eq, B.n_le, B.sum_eq]

theorem own_pos (hn : n < B.n0) : B.first + n ≤ tb_size t ∧ B.lst n = 2 ∧ B.index n = B.first + n ∧ bd_pos t (B.first + n) = tb_pos t (B.first + n) := by
  have l : B.first + n ≤ tb_size t := by fl [B.first_eq, B.n0_eq, B.own_eq, B.N_eq, hn]
  refine ⟨l, if_pos hn, if_pos hn, ?_⟩
  --> ⊢ bd_pos t (B.first + n) = tb_pos t (B.first + n)
  rw [bd_pos, bd_cell]
  --> ⊢ (tb_pos t (if B.first + n < tb_size t then B.first + n else B.first + n - tb_size t) + if B.first + n < tb_size t then 0 else 2 ^ 43) = tb_pos t (B.first + n)
  split_ifs with c
  --> c : B.first + n < tb_size t  ⊢ tb_pos t (B.first + n) + 0 = tb_pos t (B.first + n)
  exacts [rfl, by rw [l.eq_of_not_lt c, Nat.sub_self, Sane.zero h.ht, Sane.last h.ht, Nat.zero_add]]

theorem list (hn : n < B.n2) : ∃ j c, bd_pick (B.lst n) B.base B.base0 B.base1 = bd_pos t j + (if B.lst n = 2 then 0 else 2 ^ 42) ∧ bd_short t (B.lst n) j c B.origin = 1 ∧
    (j ≤ B.index n ∧ B.index n ≤ j + c) ∧ (j < 2 ^ 64 →
      Wr (bd_pick (B.lst n) B.shift B.shift0 B.shift1) (tb_first t + (if B.lst n = 2 then j else bd_cell (tb_size t) j : ℕ) + B.index n - j - n)) := by
  have := And.intro (Has.fxw.ends t h.ht).1 h.sizes
  --> this : tb_first t + tb_size t < 2 ^ 32 ∧ B.sum = B.n0 + B.n1 + 2 ∧ B.n0 ≤ B.n1 ∧ B.n1 ≤ B.n2 ∧ B.n2 = B.m + 7 ∧ B.m < 16000
  have : B.first ≤ tb_size t := by fl [B.first_eq, B.N_eq]
  have f {j} (l : j < 2 ^ 64) : bd_cell (tb_size t) j < 2 ^ 64 := by rw [bd_cell]; /-> ⊢ (if j < tb_size t then j else j - tb_size t) < 2 ^ 64 -/ fl [l]
  unfold lst index
  by_cases a : n < B.n0 <;> [skip; by_cases b : n < B.n1] <;>
    simp only [*, -this, bd_pick, Nat.reduceEqDiff, one_ne_zero, if_true, if_false, B.shift_eq, B.shift0_eq, B.shift1_eq, B.zero_eq, B.N_eq]
  --> a : n < B.n0
  --> ⊢ ∃ j c, B.base = bd_pos t j + 0 ∧ bd_short t 2 j c B.origin = 1 ∧ (j ≤ B.first + n ∧ B.first + n ≤ j + c) ∧ (j < 2 ^ 64 → Wr (tb_first t + B.first) (↑(tb_first t) + ↑j + ↑(B.first + n) - ↑j - ↑n))
  · exact ⟨_, _, B.base_eq, h.short.1, by fl [a], fun _ => by wr Wr.of []⟩
  --> a : ¬n < B.n0;  b : n < B.n1
  --> ⊢ ∃ j c, B.base0 = bd_pos t j + 2 ^ 42 ∧ bd_short t 0 j c B.origin = 1 ∧ (j ≤ B.first0 + (n - B.n0) ∧ B.first0 + (n - B.n0) ≤ j + c) ∧ (j < 2 ^ 64 → Wr (op__wsub (op__wadd (tb_first t) (bd_cell (tb_size t) B.first0)) B.n0) (↑(tb_first t) + ↑(bd_cell (tb_size t) j) + ↑(B.first0 + (n - B.n0)) - ↑j - ↑n))
  · exact ⟨_, _, B.base0_eq, h.short.2.1, by fl [b], fun l => by have := f l; /-> l : B.first0 < 2 ^ 64;  this : bd_cell (tb_size t) B.first0 < 2 ^ 64  ⊢ Wr … (↑(tb_first t) + ↑(bd_cell (tb_size t) B.first0) + ↑(B.first0 + (n - B.n0)) - ↑B.first0 - ↑n) -/ wr Wr.of []⟩
  --> a : ¬n < B.n0;  b : ¬n < B.n1
  --> ⊢ ∃ j c, B.base1 = bd_pos t j + 2 ^ 42 ∧ bd_short t 1 j c B.origin = 1 ∧ (j ≤ B.first1 + (n - B.n1) ∧ B.first1 + (n - B.n1) ≤ j + c) ∧ (j < 2 ^ 64 → Wr (op__wsub (op__wadd (tb_first t) (bd_cell (tb_size t) B.first1)) B.n1) (↑(tb_first t) + ↑(bd_cell (tb_size t) j) + ↑(B.first1 + (n - B.n1)) - ↑j - ↑n))
  · exact ⟨_, _, B.base1_eq, h.short.2.2, by fl [hn], fun l => by have := f l; /-> l : B.first1 < 2 ^ 64;  this : bd_cell (tb_size t) B.first1 < 2 ^ 64  ⊢ Wr … (↑(tb_first t) + ↑(bd_cell (tb_size t) B.first1) + ↑(B.first1 + (n - B.n1)) - ↑B.first1 - ↑n) -/ wr Wr.of []⟩

theorem read (hn : n < B.n2) : B.index n < 2 * tb_size t ∧ ((n + 1 ≠ B.n0 → B.word (B.lst n) n = Bd.word t (B.index n)) ∧
    B.y (B.lst n) (B.word (B.lst n) n) = bd_pos t (B.index n) + if B.lst n = 2 then 0 else 2 ^ 42) ∧
    ∃ d < 2 ^ 43 * fx_grain, bd_knot (B.lst n) (bd_pos t (B.index n)) = B.origin + d := by
  obtain ⟨j, c, p, s, e, w⟩ := h.list hn
  --> j c : ℕ
  --> p : bd_pick (B.lst n) B.base B.base0 B.base1 = bd_pos t j + if B.lst n = 2 then 0 else 2 ^ 42
  --> s : bd_short t (B.lst n) j c B.origin = 1;  e : j ≤ B.index n ∧ B.index n ≤ j + c
  --> w : j < 2 ^ 64 → Wr (bd_pick (B.lst n) B.shift B.shift0 B.shift1) (↑(tb_first t) + ↑(if B.lst n = 2 then j else bd_cell (tb_size t) j) + ↑(B.index n) - ↑j - ↑n)
  obtain ⟨s, k, o⟩ := one_ne_zero.ite_eq_left_iff.1 s
  --> s : j + c < 2 * tb_size t;  k : bd_pos t (j + c) < bd_pos t j + if bd_near = 0 then 2 ^ 43 else 2 ^ 32
  --> o : B.origin ≤ bd_knot (B.lst n) (bd_pos t j) ∧ bd_knot (B.lst n) (bd_pos t (j + c)) < B.origin + 2 ^ 43 * fx_grain
  have l := e.2.trans_lt s
  --> l : B.index n < 2 * tb_size t
  have a := pos_le h.ht e.1 l.le
  --> a : bd_pos t j ≤ bd_pos t (B.index n)
  have b := pos_le h.ht e.2 s.le
  --> b : bd_pos t (B.index n) ≤ bd_pos t (j + c)
  have z := (cell h.ht l).lt
  --> z : bd_pos t (B.index n) < 2 ^ 44
  have N := (Has.fxw.ends t h.ht).1
  --> N : tb_first t + tb_size t < 2 ^ 32
  refine ⟨l, ?_, bd_knot (B.lst n) (bd_pos t (B.index n)) - B.origin, by fl [o, knot_le (B.lst_lt n) a z, knot_le (B.lst_lt n) b (cell h.ht s).lt]⟩
  --> ⊢ (n + 1 ≠ B.n0 → B.word (B.lst n) n = Bd.word t (B.index n)) ∧ B.y (B.lst n) (B.word (B.lst n) n) = bd_pos t (B.index n) + if B.lst n = 2 then 0 else 2 ^ 42
  replace o : B.lst n = 2 → B.index n < tb_size t ∨ B.index n = tb_size t ∧ n + 1 = B.n0 := by rw [lst, index]; /-> ⊢ (if n < B.n0 then 2 else if n < B.n1 then 0 else 1) = 2 → (if n < B.n0 then B.first + n else if n < B.n1 then B.first0 + (n - B.n0) else B.first1 + (n - B.n1)) < tb_size t ∨ (if n < B.n0 then B.first + n else if n < B.n1 then B.first0 + (n - B.n0) else B.first1 + (n - B.n1)) = tb_size t ∧ n + 1 = B.n0 -/ fl [B.first_eq, B.n0_eq, B.own_eq, B.N_eq]
  obtain ⟨i, f, g⟩ : ∃ i, B.word (B.lst n) n = tb_first t + i ∧ (i = bd_cell (tb_size t) (B.index n) ∨ i = tb_size t ∧ B.index n = i ∧ n + 1 = B.n0) := by
    refine ⟨if B.lst n = 2 then B.index n else bd_cell (tb_size t) (B.index n), ?_, by rw [bd_cell]; fl [o]⟩
    --> ⊢ B.word (B.lst n) n = tb_first t + if B.lst n = 2 then B.index n else bd_cell (tb_size t) (B.index n)
    simp only [B.word_eq, B.end_eq, B.zero_eq, B.N_eq, bd_cell] at w ⊢
    --> w : j < 2 ^ 64 → Wr … (↑(tb_first t) + ↑(if B.lst n = 2 then j else if j < tb_size t then j else j - tb_size t) + ↑(B.index n) - ↑j - ↑n)
    --> ⊢ (if B.lst n = 2 ∨ op__wadd n (bd_pick (B.lst n) B.shift B.shift0 B.shift1) < tb_first t + tb_size t then op__wadd n (bd_pick (B.lst n) B.shift B.shift0 B.shift1) else op__wsub (op__wadd n (bd_pick (B.lst n) B.shift B.shift0 B.shift1)) (tb_size t)) % 2 ^ 32 = tb_first t + if B.lst n = 2 then B.index n else if B.index n < tb_size t then B.index n else B.index n - tb_size t
    replace w := ((@Wr.nat n (by fl [hn, h.sizes])).add (w (by fl [s, N]))).eq ⟨rfl, by fl [l, N, e]⟩
    --> w : ↑(op__wadd n …) = ↑n + …
    generalize op__wadd n _ = v at w
    --> v : ℕ
    --> w : ↑v = ↑n + (↑(tb_first t) + ↑(if B.lst n = 2 then j else if j < tb_size t then j else j - tb_size t) + ↑(B.index n) - ↑j - ↑n)
    --> ⊢ (if B.lst n = 2 ∨ v < tb_first t + tb_size t then v else op__wsub v (tb_size t)) % 2 ^ 32 = …
    have : tb_size t ≤ v → op__wsub v (tb_size t) + tb_size t = v := fun m => by
      --> m : tb_size t ≤ v  ⊢ op__wsub v (tb_size t) + tb_size t = v
      have : v < 2 ^ 64 := by fl [w, l, N]
      clear * - this m; rw [wsub_eq] <;> omega
    rw [Nat.mod_eq_of_lt] <;> fl [w, this, l, N, e, o]
  refine ⟨fun m => by rw [Bd.word]; fl [f, g, m], ?_⟩
  --> ⊢ B.y (B.lst n) (B.word (B.lst n) n) = bd_pos t (B.index n) + if B.lst n = 2 then 0 else 2 ^ 42
  replace l : i ≤ tb_size t := by rw [bd_cell] at g; /-> g : (i = if B.index n < tb_size t then B.index n else B.index n - tb_size t) ∨ … -/ fl [g, l]
  have m := And.intro (bits_lt h.ht l) (Bd.word_eq h.ht l).1
  --> m : tb_bits (tb_first t + i) < 2 ^ 64 ∧ tb_bits (tb_first t + i) % 2 ^ 32 = tb_pos t i % 2 ^ 32
  have q : tb_pos t i < 2 ^ 64 ∧ tb_pos t i % 2 ^ 43 = bd_pos t (B.index n) % 2 ^ 43 := by
    obtain rfl | ⟨rfl, g, -⟩ := g
    --> f : B.word (B.lst n) n = tb_first t + bd_cell (tb_size t) (B.index n)
    --> l : bd_cell (tb_size t) (B.index n) ≤ tb_size t
    --> m : tb_bits (tb_first t + bd_cell (tb_size t) (B.index n)) < 2 ^ 64 ∧ tb_bits (tb_first t + bd_cell (tb_size t) (B.index n)) % 2 ^ 32 = tb_pos t (bd_cell (tb_size t) (B.index n)) % 2 ^ 32
    --> ⊢ tb_pos t (bd_cell (tb_size t) (B.index n)) < 2 ^ 64 ∧ tb_pos t (bd_cell (tb_size t) (B.index n)) % 2 ^ 43 = bd_pos t (B.index n) % 2 ^ 43
    · clear * - z; rw [bd_pos] at z ⊢; /-> z : (tb_pos t (bd_cell (tb_size t) (B.index n)) + if B.index n < tb_size t then 0 else 2 ^ 43) < 2 ^ 44  ⊢ … ∧ … = (tb_pos t (bd_cell (tb_size t) (B.index n)) + if B.index n < tb_size t then 0 else 2 ^ 43) % 2 ^ 43 -/ split_ifs at z ⊢ <;> omega
    --> f : B.word (B.lst n) n = tb_first t + tb_size t;  l : tb_size t ≤ tb_size t
    --> m : tb_bits (tb_first t + tb_size t) < 2 ^ 64 ∧ tb_bits (tb_first t + tb_size t) % 2 ^ 32 = tb_pos t (tb_size t) % 2 ^ 32
    --> g : B.index n = tb_size t
    --> ⊢ tb_pos t (tb_size t) < 2 ^ 64 ∧ tb_pos t (tb_size t) % 2 ^ 43 = bd_pos t (B.index n) % 2 ^ 43
    · simp only [g, bd_pos, bd_cell, lt_irrefl, if_false, Nat.sub_self, Sane.zero h.ht, Sane.last h.ht]; /-> ⊢ 2 ^ 43 < 2 ^ 64 ∧ 2 ^ 43 % 2 ^ 43 = (0 + 2 ^ 43) % 2 ^ 43 -/ decide
  rw [B.y_eq, p, f, B.zero_eq, Nat.add_sub_cancel_left]
  --> ⊢ (let b := bd_pos t j + if B.lst n = 2 then 0 else 2 ^ 42; op__wadd b (if bd_near = 0 then op__wsub (op__wadd (tb_pos t i) (if B.lst n = 2 then 0 else 2 ^ 42)) b % 2 ^ 43 else op__wsub (tb_bits (tb_first t + i)) b % 2 ^ 32)) = …
  clear * - m z q a b k
  generalize l : ite (B.lst n = 2) 0 _ = v
  --> v : ℕ;  l : (if B.lst n = 2 then 0 else 2 ^ 42) = v
  --> ⊢ (let b := bd_pos t j + v; op__wadd b (if bd_near = 0 then op__wsub (op__wadd (tb_pos t i) v) b % 2 ^ 43 else …)) = bd_pos t (B.index n) + v
  replace l : v ≤ 2 ^ 42 ∧ v % 2 ^ 32 = 0 := by subst l; /-> ⊢ (if B.lst n = 2 then 0 else 2 ^ 42) ≤ 2 ^ 42 ∧ (if B.lst n = 2 then 0 else 2 ^ 42) % 2 ^ 32 = 0 -/ split_ifs <;> decide
  have : bd_pos t j + v < 2 ^ 64 := by omega
  simp only [wadd_eq q.1 (b := v) (by omega), wsub_eq (Nat.mod_lt _ (Nat.two_pow_pos _)) this, wsub_eq m.1 this]
  --> ⊢ op__wadd (bd_pos t j + v) (if bd_near = 0 then (2 ^ 64 + (tb_pos t i + v) % 2 ^ 64 - (bd_pos t j + v)) % 2 ^ 64 % 2 ^ 43 else (2 ^ 64 + tb_bits (tb_first t + i) - (bd_pos t j + v)) % 2 ^ 64 % 2 ^ 32) = bd_pos t (B.index n) + v
  split_ifs at k ⊢ <;> rw [wadd_eq this] <;> omega

theorem entry (n : ℕ) : ∃ x V, (x < 2 ^ 43 ∧ V < 2 ^ 64 ∧ bd_line (B.lst n) x V (B.W n) = B.Q n) ∧
    V = bd_value t (B.lst n) (B.word (B.lst n) n) (B.y (B.lst n) (B.word (B.lst n) n)) ∧
    (n < B.n2 → ∃ d, bd_knot (B.lst n) (bd_pos t (B.index n)) = B.origin + d ∧ x = d / fx_grain ∧ (n < B.n0 → d = x * fx_grain)) := by
  rw [B.Q_lst, B.q_eq]
  --> ⊢ ∃ x V, (x < 2 ^ 43 ∧ V < 2 ^ 64 ∧ bd_line (B.lst n) x V (B.W n) = let k := B.word (B.lst n) n; let y_ := B.y (B.lst n) k; let x := if B.lst n = 2 then op__wadd (wr_mul (op__wsub y_ B.base) (2 ^ 18 / fx_grain)) (2 ^ 40) else op__wsub (bd_pre (B.lst n) (y_ % 2 ^ 43)) B.origin / fx_grain % 2 ^ 43; bd_line (B.lst n) x (bd_value t (B.lst n) k y_) (B.W n)) ∧ …
  extract_lets k y x
  --> k y x : ℕ
  --> ⊢ ∃ x_1 V, (x_1 < 2 ^ 43 ∧ V < 2 ^ 64 ∧ bd_line (B.lst n) x_1 V (B.W n) = bd_line (B.lst n) x (bd_value t (B.lst n) k y) (B.W n)) ∧ … ∧ (n < B.n2 → ∃ d, … ∧ x_1 = d / fx_grain ∧ (n < B.n0 → d = x_1 * fx_grain))
  suffices x < 2 ^ 43 ∧ _ from ⟨x, _, ⟨this.1, by
    --> this : x < 2 ^ 43 ∧ (n < B.n2 → ∃ d, bd_knot (B.lst n) (bd_pos t (B.index n)) = B.origin + d ∧ x = d / fx_grain ∧ (n < B.n0 → d = x * fx_grain))
    --> ⊢ bd_value t (B.lst n) k y < 2 ^ 64
    simp only [bd_value, fx_source, fx_om]; split_ifs
    --> h✝¹ : B.lst n = 2;  h✝ : t = 0
    --> ⊢ op__wsub (op__wadd (op__wadd (wr_mul (op__wsub (op__wshl2 (op__wshl8 (fx_horner (fx_coef y 1) (fx_horner (fx_coef y 2) (fx_horner (fx_coef y 3) (op__wadd (fx_coef y 4) 1) (2 ^ 12) 1 y) (2 ^ 24) 1 y) (2 ^ 36) 2 y)) / fx_grain) (2 ^ 58 / fx_grain)) (y % 2 ^ 28)) (fx_coef y 0 % (2 ^ 26 * fx_grain) * (2 ^ 38 / fx_grain))) (wr_mul (tb_om 0) (op__wneg (2 ^ 50 / fx_grain)))) (op__wshl1 (fx_half k)) < 2 ^ 64
    exacts [wsub_word (wsub_word (wsub_word (Wr.times ..).lt)), wsub_word (Wr.times ..).lt, (mask_spec _ 9 55).lt], rfl⟩, rfl, this.2⟩
  --> ⊢ x < 2 ^ 43 ∧ (n < B.n2 → ∃ d, … ∧ x = d / fx_grain ∧ (n < B.n0 → d = x * fx_grain))
  by_cases c : n < B.n0
  --> c : n < B.n0
  · obtain ⟨l, e, d, m, f⟩ := h.read (n := n) (by fl [c, B.n_le])
    --> l : B.index n < 2 * tb_size t
    --> e : (n + 1 ≠ B.n0 → B.word (B.lst n) n = Bd.word t (B.index n)) ∧ B.y (B.lst n) (B.word (B.lst n) n) = bd_pos t (B.index n) + if B.lst n = 2 then 0 else 2 ^ 42
    --> d : ℕ;  m : d < 2 ^ 43 * fx_grain;  f : bd_knot (B.lst n) (bd_pos t (B.index n)) = B.origin + d
    have ⟨a, p⟩ := h.own_pos c
    --> a : B.first + n ≤ tb_size t
    --> p : B.lst n = 2 ∧ B.index n = B.first + n ∧ bd_pos t (B.first + n) = tb_pos t (B.first + n)
    have o := B.origin_add
    --> o : B.origin + 2 ^ 40 * fx_grain = bd_start t blk + 2 ^ 61
    rw [bd_start, ← B.N_eq, ← B.first_eq] at o
    --> o : B.origin + 2 ^ 40 * fx_grain = tb_pos t B.first * 2 ^ 18 + 2 ^ 61
    have b : B.base = tb_pos t B.first := B.base_eq.trans (h.own_pos c.pos).2.2.2
    have ⟨v, g⟩ := Nat.exists_eq_add_of_le (pos_mono h.ht le_self_add a)
    --> v : ℕ;  g : tb_pos t (B.first + n) = tb_pos t B.first + v
    replace l := (cell h.ht l).lt
    --> l : bd_pos t (B.index n) < 2 ^ 44
    simp only [p, g, knot_two, if_true, Nat.add_zero] at f l e
    --> f : (tb_pos t B.first + v) * 2 ^ 18 + 2 ^ 61 = B.origin + d;  l : tb_pos t B.first + v < 2 ^ 44
    --> e : (n + 1 ≠ B.n0 → B.word 2 n = Bd.word t (B.first + n)) ∧ B.y 2 (B.word 2 n) = tb_pos t B.first + v
    have q : d = (v * (2 ^ 18 / fx_grain) + 2 ^ 40) * fx_grain := by rw [add_mul, mul_assoc, Nat.div_mul_cancel grain_dvd]; /-> ⊢ d = v * 2 ^ 18 + 2 ^ 40 * fx_grain -/ fl [o, f]
    replace m := Nat.lt_of_mul_lt_mul_right (q ▸ m)
    --> m : v * (2 ^ 18 / fx_grain) + 2 ^ 40 < 2 ^ 43
    rw [show x = v * (2 ^ 18 / fx_grain) + 2 ^ 40 by
      simp only [x, y, k, p, e.2, b, if_true]; clear * - l m; /-> ⊢ op__wadd (wr_mul (op__wsub (tb_pos t B.first + v) (tb_pos t B.first)) (2 ^ 18 / fx_grain)) (2 ^ 40) = v * (2 ^ 18 / fx_grain) + 2 ^ 40 -/ wr Wr.nat_eq [m, Nat.zero_le (v * (2 ^ 18 / fx_grain))]]
    --> ⊢ v * (2 ^ 18 / fx_grain) + 2 ^ 40 < 2 ^ 43 ∧ (n < B.n2 → ∃ d, … ∧ v * (2 ^ 18 / fx_grain) + 2 ^ 40 = d / fx_grain ∧ (n < B.n0 → d = (v * (2 ^ 18 / fx_grain) + 2 ^ 40) * fx_grain))
    exact ⟨m, fun _ => ⟨d, by simp only [p, g, knot_two, f], by rw [q, Nat.mul_div_cancel]; fl [grain_le], fun _ => q⟩⟩
  --> c : ¬n < B.n0
  have l : B.lst n ≠ 2 := by rw [lst]; /-> ⊢ (if n < B.n0 then 2 else if n < B.n1 then 0 else 1) ≠ 2 -/ fl [c]
  simp only [x, l, c, if_false, false_implies, and_true]
  --> ⊢ op__wsub (bd_pre (B.lst n) (y % 2 ^ 43)) B.origin / fx_grain % 2 ^ 43 < 2 ^ 43 ∧ (n < B.n2 → ∃ d, … ∧ op__wsub (bd_pre (B.lst n) (y % 2 ^ 43)) B.origin / fx_grain % 2 ^ 43 = d / fx_grain)
  refine ⟨by fl, fun hn => ?_⟩
  --> hn : n < B.n2
  --> ⊢ ∃ d, bd_knot (B.lst n) (bd_pos t (B.index n)) = B.origin + d ∧ op__wsub (bd_pre (B.lst n) (y % 2 ^ 43)) B.origin / fx_grain % 2 ^ 43 = d / fx_grain
  obtain ⟨-, e, d, m, f⟩ := h.read hn
  --> e : (n + 1 ≠ B.n0 → B.word (B.lst n) n = Bd.word t (B.index n)) ∧ B.y (B.lst n) (B.word (B.lst n) n) = bd_pos t (B.index n) + if B.lst n = 2 then 0 else 2 ^ 42
  --> d : ℕ;  m : d < 2 ^ 43 * fx_grain;  f : bd_knot (B.lst n) (bd_pos t (B.index n)) = B.origin + d
  obtain ⟨b, p⟩ := (list_cases (B.lst_lt n)).resolve_left l
  --> b : Bool;  p : B.lst n = b.toNat
  refine ⟨d, f, ?_⟩
  --> ⊢ op__wsub (bd_pre (B.lst n) (y % 2 ^ 43)) B.origin / fx_grain % 2 ^ 43 = d / fx_grain
  rw [← Nat.mod_mul_left_div_self, ← Nat.mod_mod_of_dvd _ (mul_dvd_mul_left _ grain_dvd), ← Nat.mod_eq_of_lt m]
  --> ⊢ … % (2 ^ 43 * 2 ^ 18) % (2 ^ 43 * fx_grain) / fx_grain = d % (2 ^ 43 * fx_grain) / fx_grain
  refine congrArg (· % _ / _) ?_
  --> ⊢ op__wsub (bd_pre (B.lst n) (y % 2 ^ 43)) B.origin % (2 ^ 43 * 2 ^ 18) = d
  simp only [y, k, e.2, l, if_false]
  --> ⊢ op__wsub (bd_pre (B.lst n) ((bd_pos t (B.index n) + 2 ^ 42) % 2 ^ 43)) B.origin % (2 ^ 43 * 2 ^ 18) = d
  have a := p ▸ (parent_spec b (bd_pos t (B.index n))).2.1
  --> a : bd_knot (B.lst n) (bd_pos t (B.index n)) + 2 ^ 61 = bd_pre (B.lst n) ((bd_pos t (B.index n) + 2 ^ 42) % 2 ^ 43) + (bd_pos t (B.index n) + 2 ^ 42) / 2 ^ 43 * 2 ^ 61 ∧ bd_pre (B.lst n) ((bd_pos t (B.index n) + 2 ^ 42) % 2 ^ 43) < 5 * 2 ^ 60
  replace m : d < 2 ^ 61 ∧ B.origin < 2 ^ 64 := by fl [m, grain_le, f, knot_spec (B.lst_lt n) (cell h.ht (h.read hn).1).lt]
  clear * - a m f; rw [wsub_eq] <;> omega

theorem line (n : ℕ) : (B.at n < 2 ^ 43 ∧ tag (B.Q n) = bd_pick (B.lst n) 0 1 (2 ^ 19)) ∧
    B.Q n = bd_line (B.lst n) (B.at n) (bd_value t (B.lst n) (B.word (B.lst n) n) (B.y (B.lst n) (B.word (B.lst n) n))) (B.W n) ∧
    (n < B.n2 → ∃ d, bd_knot (B.lst n) (bd_pos t (B.index n)) = B.origin + d ∧ B.at n = d / fx_grain ∧ (n < B.n0 → d = B.at n * fx_grain)) := by
  obtain ⟨x, _, ⟨a, b, c⟩, rfl, d⟩ := h.entry n
  --> x : ℕ;  a : x < 2 ^ 43
  --> d : n < B.n2 → ∃ d, bd_knot (B.lst n) (bd_pos t (B.index n)) = B.origin + d ∧ x = d / fx_grain ∧ (n < B.n0 → d = x * fx_grain)
  --> b : bd_value t (B.lst n) (B.word (B.lst n) n) (B.y (B.lst n) (B.word (B.lst n) n)) < 2 ^ 64
  --> c : bd_line (B.lst n) x (bd_value t (B.lst n) (B.word (B.lst n) n) (B.y (B.lst n) (B.word (B.lst n) n))) (B.W n) = B.Q n
  obtain ⟨-, e, f⟩ := line_eq a b c
  --> e : B.Q n / 2 ^ 20 = x;  f : tag (B.Q n) = bd_pick (B.lst n) 0 1 (2 ^ 19)
  rw [B.at_eq, e]
  --> ⊢ (x < 2 ^ 43 ∧ …) ∧ B.Q n = bd_line (B.lst n) x … (B.W n) ∧ (n < B.n2 → ∃ d, … ∧ x = d / fx_grain ∧ (n < B.n0 → d = x * fx_grain))
  exact ⟨⟨a, f⟩, c.symm, d⟩

theorem at_lt (n : ℕ) : B.at n < 2 ^ 43 := (h.line n).1.1

theorem own (hn : n < B.n0) : B.K n = tb_pos t (B.first + n) / 2 ^ 42 ∧ place B.origin (B.K n) = B.at n := by
  obtain ⟨d, k, -, e⟩ := (h.line n).2.2 (by fl [hn, B.n_le])
  --> d : ℕ;  k : bd_knot (B.lst n) (bd_pos t (B.index n)) = B.origin + d
  --> e : n < B.n0 → d = B.at n * fx_grain
  simp only [K, knot, h.own_pos hn, e hn, knot_two, place, if_true, true_and] at k ⊢
  --> k : tb_pos t (B.first + n) * 2 ^ 18 + 2 ^ 61 = B.origin + B.at n * fx_grain
  --> ⊢ ((↑(tb_pos t (B.first + n)) / 2 ^ 42 + 2) * 2 ^ 60 - ↑B.origin) * unit = ↑(B.at n)
  fl [congrArg (· * unit) (cast_eq k), grain_unit (B.at n)]

theorem near (hn : n < B.n2) : B.at n ≤ place B.origin (B.K n) ∧ place B.origin (B.K n) ≤ B.at n + 2 := by
  obtain ⟨d, k, e, -⟩ := (h.line n).2.2 hn
  --> d : ℕ;  k : bd_knot (B.lst n) (bd_pos t (B.index n)) = B.origin + d;  e : B.at n = d / fx_grain
  rw [place, K]
  --> ⊢ ↑(B.at n) ≤ ((knot (B.lst n) (bd_pos t (B.index n)) + 2) * 2 ^ 60 - ↑B.origin) * unit ∧ ((knot (B.lst n) (bd_pos t (B.index n)) + 2) * 2 ^ 60 - ↑B.origin) * unit ≤ ↑(B.at n) + 2
  fl [e, div_grain d, mul_abs (k ▸ knot_spec (B.lst_lt n) (cell h.ht (h.read hn).1).lt).1 abs_unit, unit_le zero_le_one]

theorem succ (hn : B.Inner n) : B.lst (n + 1) = B.lst n ∧ bd_pos t (B.index (n + 1)) = bd_pos t (B.index n) + fx_dp (Bd.word t (B.index n)) := by
  have e : (n + 1 < B.n0 ↔ n < B.n0) ∧ (n + 1 < B.n1 ↔ n < B.n1) := by fl [hn]
  rw [show B.index (n + 1) = B.index n + 1 by simp only [index, e]; /-> ⊢ (if n < B.n0 then B.first + (n + 1) else if n < B.n1 then B.first0 + (n + 1 - B.n0) else B.first1 + (n + 1 - B.n1)) = (if n < B.n0 then B.first + n else if n < B.n1 then B.first0 + (n - B.n0) else B.first1 + (n - B.n1)) + 1 -/ split_ifs <;> omega]
  --> ⊢ B.lst (n + 1) = B.lst n ∧ bd_pos t (B.index n + 1) = bd_pos t (B.index n) + fx_dp (Bd.word t (B.index n))
  exact ⟨by simp only [lst, e], pos_succ h.ht (h.read (by fl [hn.1])).1⟩

theorem parent (b : Bool) (hn : B.Inner n) (p : B.lst n = b.toNat) (hs : B.In n s) :
    Fits 28000 (B.W n) (B.Q n) (place B.origin s) ((G t).g (Geo.T b s) / 2) ((G t).dg (Geo.T b s) * dT b s / 2) := by
  have m := Nat.lt_of_succ_lt hn.1
  --> m : n < B.n2
  obtain ⟨l, e, -⟩ := h.read m
  --> l : B.index n < 2 * tb_size t
  --> e : (n + 1 ≠ B.n0 → B.word (B.lst n) n = Bd.word t (B.index n)) ∧ B.y (B.lst n) (B.word (B.lst n) n) = bd_pos t (B.index n) + if B.lst n = 2 then 0 else 2 ^ 42
  have k := h.near m
  --> k : ↑(B.at n) ≤ place B.origin (B.K n) ∧ place B.origin (B.K n) ≤ ↑(B.at n) + 2
  simp only [In, K, h.succ hn, p] at hs k
  --> hs : s ∈ Ico (knot b.toNat (bd_pos t (B.index n))) (knot b.toNat (bd_pos t (B.index n) + fx_dp (Bd.word t (B.index n))))
  --> k : ↑(B.at n) ≤ place B.origin (knot b.toNat (bd_pos t (B.index n))) ∧ place B.origin (knot b.toNat (bd_pos t (B.index n))) ≤ ↑(B.at n) + 2
  simp only [(h.line n).2.1, B.W_lst hn.2.1, B.w_eq, Nat.mod_one, Nat.add_zero, e.2]
  rw [e.1 hn.2.1]
  rw [p]
  simp only [bd_value, b.toNat_lt.ne, if_false]
  --> ⊢ Fits 28000 (bd_slope b.toNat (Bd.word t (B.index n)) (bd_pos t (B.index n) + 2 ^ 42)) (bd_line b.toNat (B.at n) (fx_half (Bd.word t (B.index n))) (bd_slope b.toNat (Bd.word t (B.index n)) (bd_pos t (B.index n) + 2 ^ 42))) (place B.origin s) ((G t).g (Geo.T b s) / 2) ((G t).dg (Geo.T b s) * dT b s / 2)
  exact fits_parent h.ht (cell h.ht l) b hs (by fl [k, h.at_lt n])

theorem peak (T : B.Triple i j0 j1) (hs : B.In i s ∧ B.In j0 s ∧ B.In j1 s) (lx : x < 2 ^ 64) (hx : |place B.origin s - x| ≤ r) :
    Peak (U t s) o (B.R i j0 j1 x) (B.dR i j0 j1) r := by
  rw [B.R_eq]
  --> ⊢ Peak (U t s) o (op__wadd (op__wshl1 (op__wshl4 (op__wshl8 (op__wshl32 (op__wadd (op__wadd (B.Q i) (B.Q j0)) (B.Q j1)))))) (wr_mul (B.dR i j0 j1) x)) (B.dR i j0 j1) r
  refine peak_spec (m := 6000 + 28000 + 28000) h.ht ?_ lx hx
  --> ⊢ Fits (6000 + 28000 + 28000) (B.dR i j0 j1) … (place B.origin s) (U t s).a (U t s).da
  simp only [B.dR_eq, Bd.R_eq]
  --> ⊢ Fits (6000 + 28000 + 28000) (op__wadd (op__wadd (B.W i) (B.W j0)) (B.W j1)) … (place B.origin s) ((1 - ↑t) * phi s - ↑(tb_om t) / 2 ^ 46 - (G t).g s + (G t).g (Geo.T false s) / 2 + (G t).g (Geo.T true s) / 2) ((1 - ↑t) * dphi s - (G t).dg s + (G t).dg (Geo.T false s) * dT false s / 2 + (G t).dg (Geo.T true s) * dT true s / 2)
  refine .add (by decide) (.add (by decide) ?_ (h.parent false (by fl [T]) (by rw [lst, Bool.toNat_false]; fl [T]) hs.2.1))
    (h.parent true (by fl [T]) (by rw [lst, Bool.toNat_true]; fl [T]) hs.2.2)
  --> ⊢ Fits 6000 (B.W i) (B.Q i) (place B.origin s) (… - (G t).g s) ((1 - ↑t) * dphi s - (G t).dg s)
  obtain ⟨l, e, -⟩ := h.read (n := i) (by fl [T])
  --> l : B.index i < 2 * tb_size t
  --> e : (i + 1 ≠ B.n0 → B.word (B.lst i) i = Bd.word t (B.index i)) ∧ B.y (B.lst i) (B.word (B.lst i) i) = bd_pos t (B.index i) + if B.lst i = 2 then 0 else 2 ^ 42
  obtain ⟨⟨-, p⟩, -, k⟩ := And.intro (h.own_pos (Nat.lt_of_succ_lt T.1)) (h.own (Nat.lt_of_succ_lt T.1))
  --> p : B.lst i = 2 ∧ B.index i = B.first + i ∧ bd_pos t (B.first + i) = tb_pos t (B.first + i)
  --> k : place B.origin (B.K i) = ↑(B.at i)
  simp only [In, K, h.succ (n := i) (by fl [T]), p.1, knot, if_true] at hs k
  --> k : place B.origin (↑(bd_pos t (B.index i)) / 2 ^ 42) = ↑(B.at i)
  simp only [(h.line i).2.1, B.W_lst T.1.ne, B.w_eq, Nat.mod_one, Nat.add_zero, e.2]
  rw [e.1 T.1.ne]
  simp only [p.1, if_true, Nat.add_zero]
  --> ⊢ Fits 6000 (bd_own_slope t (Bd.word t (B.index i)) (bd_pos t (B.index i))) (bd_line 2 (B.at i) (bd_value t 2 (Bd.word t (B.index i)) (bd_pos t (B.index i))) (bd_own_slope t (Bd.word t (B.index i)) (bd_pos t (B.index i)))) (place B.origin s) … ((1 - ↑t) * dphi s - (G t).dg s)
  exact fits_own h.ht (cell h.ht l) (by simpa only [p] using pos_lt (i := B.first + i) h.ht (h.own_pos T.1).1) (by fl [hs.1]) (by fl [k, h.at_lt i])

theorem own_len (hi : i + 1 < B.n0) : B.at (i + 1) - B.at i = fx_dp (tb_first t + (B.first + i)) * 2 ^ 18 * unit ∧ B.at (i + 1) < B.at i + 2 ^ 34 := by
  obtain ⟨⟨a, b⟩, c, d⟩ := And.intro (h.own hi) (h.own (Nat.lt_of_succ_lt hi))
  --> a : B.K (i + 1) = ↑(tb_pos t (B.first + (i + 1))) / 2 ^ 42
  --> b : place B.origin (B.K (i + 1)) = ↑(B.at (i + 1));  c : B.K i = ↑(tb_pos t (B.first + i)) / 2 ^ 42
  --> d : place B.origin (B.K i) = ↑(B.at i)
  have l := (h.own_pos hi).1
  --> l : B.first + (i + 1) ≤ tb_size t
  simp only [place, a, c, ← Nat.add_assoc] at b d l
  --> b : ((↑(tb_pos t (B.first + i + 1)) / 2 ^ 42 + 2) * 2 ^ 60 - ↑B.origin) * unit = ↑(B.at (i + 1))
  --> d : ((↑(tb_pos t (B.first + i)) / 2 ^ 42 + 2) * 2 ^ 60 - ↑B.origin) * unit = ↑(B.at i)
  --> l : B.first + i + 1 ≤ tb_size t
  rw [(word_step h.ht l).1] at b
  --> b : ((↑(tb_pos t (B.first + i) + fx_dp (tb_first t + (B.first + i))) / 2 ^ 42 + 2) * 2 ^ 60 - ↑B.origin) * unit = ↑(B.at (i + 1))
  fl [b, d, mul_unit (Nat.add_one_le_of_lt ((dp_le h.ht l).trans_lt Has.fxw.long.2.1)), grain_unit 1, unit_pos]

theorem H_eq (l : B.first + i < tb_size t) : B.H i = bd_end_scale t (B.first + i) := by
  have N := And.intro (Has.fxw.ends t h.ht).1 (show tb_first t + tb_size t ≤ bd_words by have := h.ht; rw [bd_words]; /-> this : t < 2  ⊢ tb_first t + tb_size t ≤ max (tb_first 0 + tb_size 0) (tb_first 1 + tb_size 1) -/ interval_cases t <;> fl)
  --> N : tb_first t + tb_size t < 2 ^ 32 ∧ tb_first t + tb_size t ≤ bd_words
  simp only [B.H_eq, B.shift_eq, B.end_eq, B.zero_eq, B.H0_eq, B.H1_eq, B.N_eq, Nat.mod_one, Nat.add_zero,
    show op__wadd (tb_first t + B.first) i = tb_first t + (B.first + i) by wr Wr.nat_eq [N, l]]
  --> ⊢ (if tb_first t + (B.first + i) ≤ tb_first t then bd_end_scale t 0 else if tb_first t + tb_size t ≤ op__wadd (tb_first t + (B.first + i)) 1 then bd_end_scale t (tb_size t - 1) else bd_inner (min (tb_first t + (B.first + i)) (bd_words - 2))) = bd_end_scale t (B.first + i)
  generalize B.first + i = j at l
  --> j : ℕ;  l : j < tb_size t
  --> ⊢ (if tb_first t + j ≤ tb_first t then bd_end_scale t 0 else if tb_first t + tb_size t ≤ op__wadd (tb_first t + j) 1 then bd_end_scale t (tb_size t - 1) else bd_inner (min (tb_first t + j) (bd_words - 2))) = bd_end_scale t j
  rw [show op__wadd (tb_first t + j) 1 = tb_first t + j + 1 by wr Wr.nat_eq [N, l]]
  --> ⊢ (if tb_first t + j ≤ tb_first t then bd_end_scale t 0 else if tb_first t + tb_size t ≤ tb_first t + j + 1 then bd_end_scale t (tb_size t - 1) else …) = bd_end_scale t j
  split_ifs with a b
  --> a : tb_first t + j ≤ tb_first t  ⊢ bd_end_scale t 0 = bd_end_scale t j
  · exact congrArg _ (by fl [a])
  --> a : ¬tb_first t + j ≤ tb_first t;  b : tb_first t + tb_size t ≤ tb_first t + j + 1
  --> ⊢ bd_end_scale t (tb_size t - 1) = bd_end_scale t j
  · exact congrArg _ (by fl [b, l])
  --> a : ¬tb_first t + j ≤ tb_first t;  b : ¬tb_first t + tb_size t ≤ tb_first t + j + 1
  --> ⊢ bd_inner (min (tb_first t + j) (bd_words - 2)) = bd_end_scale t j
  rw [min_eq_left (by fl [N, b])]
  --> ⊢ bd_inner (tb_first t + j) = bd_end_scale t j
  simp only [bd_inner, ends_eq (t := t) (i := j) (by fl [a]) (by fl [b]), bd_end_scale]

/-- `x` is in the own cell `i`, and `r` is hardly more than its length. -/
abbrev _root_.Bd.Stream.Within (B : Stream t blk scale) (i x r : ℕ) : Prop := B.at i ≤ x ∧ x ≤ B.at (i + 1) ∧ r + B.at i ≤ B.at (i + 1) + 9

theorem between (hi : i + 1 < B.n0) (hs : B.In i s) (hr : r < 2 ^ 20 ∨ B.Within i x r) (hx : |place B.origin s - x| ≤ r) :
    let X := op__wsub x (B.at i)
    x < 2 ^ 45 ∧ (|(U t s).dp * 2 ^ 15| ≤ bd_tilt (B.H i) ∧ bd_tilt (B.H i) < 2 ^ 32) ∧ ∃ v, Wr (bd_level (B.H i) X) v ∧
      |(U t s).p * 2 ^ 75 * unit - v| ≤ bd_spread (B.H i) X r ∧ bd_spread (B.H i) X r < 2 ^ 60 ∧ (B.Within i x r → 0 ≤ v ∧ bd_spread (B.H i) X r < 3 * 2 ^ 45) := by
  obtain ⟨⟨a, b⟩, c, d⟩ := And.intro (h.own hi) (h.own (Nat.lt_of_succ_lt hi))
  --> a : B.K (i + 1) = ↑(tb_pos t (B.first + (i + 1))) / 2 ^ 42
  --> b : place B.origin (B.K (i + 1)) = ↑(B.at (i + 1));  c : B.K i = ↑(tb_pos t (B.first + i)) / 2 ^ 42
  --> d : place B.origin (B.K i) = ↑(B.at i)
  have l : B.first + i < tb_size t := (h.own_pos hi).1
  have L := h.own_len hi
  --> L : ↑(B.at (i + 1)) - ↑(B.at i) = ↑(fx_dp (tb_first t + (B.first + i))) * 2 ^ 18 * unit ∧ B.at (i + 1) < B.at i + 2 ^ 34
  have z : B.at i ≤ place B.origin s ∧ place B.origin s < B.at (i + 1) ∧ x < 2 ^ 45 := by
    fl [b, d, place_mono B.origin hs.2, (place_mono B.origin).monotone hs.1, h.at_lt (i + 1), hx, hr]
  rw [← Nat.add_assoc] at a
  --> a : B.K (i + 1) = ↑(tb_pos t (B.first + i + 1)) / 2 ^ 42
  have ⟨p, e⟩ := p_line (s := s) h.ht l (by fl [hs, a, c, (word_step h.ht l).1])
  --> p : (U t s).p = ↑(fx_knot t (B.first + i)) / 2 ^ 48 + (U t s).dp * (s - ↑(tb_pos t (B.first + i)) / 2 ^ 42)
  --> e : (U t s).dp * 64 * ↑(fx_dp (tb_first t + (B.first + i))) = ↑(fx_knot t (B.first + i + 1)) - ↑(fx_knot t (B.first + i))
  replace p : (U t s).p * 2 ^ 75 * unit = fx_knot t (B.first + i) * 2 ^ 27 * unit + (U t s).dp * 2 ^ 15 * (place B.origin s - B.at i) := by
    rw [← d, c, place, place, p]; /-> ⊢ (↑(fx_knot t (B.first + i)) / 2 ^ 48 + (U t s).dp * (s - ↑(tb_pos t (B.first + i)) / 2 ^ 42)) * 2 ^ 75 * unit = … + (U t s).dp * 2 ^ 15 * (((s + 2) * 2 ^ 60 - ↑B.origin) * unit - ((↑(tb_pos t (B.first + i)) / 2 ^ 42 + 2) * 2 ^ 60 - ↑B.origin) * unit) -/ fl
  have u := And.intro (knot_mem h.ht l (.inl rfl)) (knot_mem h.ht l (.inr rfl))
  --> u : (8 ≤ fx_knot t (B.first + i) ∧ fx_knot t (B.first + i) ≤ fx_hmax ∧ fx_knot t (B.first + i) < 2 ^ 22 * fx_dp (tb_first t + (B.first + i))) ∧ 8 ≤ fx_knot t (B.first + i + 1) ∧ fx_knot t (B.first + i + 1) ≤ fx_hmax ∧ fx_knot t (B.first + i + 1) < 2 ^ 22 * fx_dp (tb_first t + (B.first + i))
  have S := scale_spec (by fl [u, Has.fxw.grain.2.2.2]) e
  --> S : Scale (bd_scale (fx_knot t (B.first + i)) (fx_knot t (B.first + i + 1)) (fx_dp (tb_first t + (B.first + i)))) (↑(fx_knot t (B.first + i)) * 2 ^ 27 * unit) ((U t s).dp * 2 ^ 15)
  rw [← bd_end_scale, ← h.H_eq l] at S
  --> S : Scale (B.H i) (↑(fx_knot t (B.first + i)) * 2 ^ 27 * unit) ((U t s).dp * 2 ^ 15)
  have f {n} (l : n ≤ fx_hmax) := And.intro (mul_unit (l.trans Has.fxw.grain.2.2.2.le)) (mul_unit n.zero_le)
  --> f : ∀ {n : ℕ}, n ≤ fx_hmax → ↑n * unit ≤ ↑(2 ^ 19 * fx_grain) * unit ∧ ↑0 * unit ≤ ↑n * unit
  replace e : |fx_knot t (B.first + i) * 2 ^ 27 * unit - 2 ^ 45| ≤ 2 ^ 45 ∧
      |fx_knot t (B.first + i) * 2 ^ 27 * unit + (U t s).dp * 2 ^ 15 * (B.at (i + 1) - B.at i) - 2 ^ 45| ≤ 2 ^ 45 := by
    rw [L.1]; /-> ⊢ … ∧ |… + (U t s).dp * 2 ^ 15 * (↑(fx_dp (tb_first t + (B.first + i))) * 2 ^ 18 * unit) - 2 ^ 45| ≤ 2 ^ 45 -/ fl [f u.1.2.1, f u.2.2.1, grain_unit 1, congrArg (· * unit) e]
  rw [p]
  --> ⊢ let X := op__wsub x (B.at i); x < 2 ^ 45 ∧ … ∧ ∃ v, Wr (bd_level (B.H i) X) v ∧ |↑(fx_knot t (B.first + i)) * 2 ^ 27 * unit + (U t s).dp * 2 ^ 15 * (place B.origin s - ↑(B.at i)) - v| ≤ ↑(bd_spread (B.H i) X r) ∧ …
  generalize (U t s).dp * 2 ^ 15 = k, place B.origin s = y, fx_knot t (B.first + i) * 2 ^ 27 * unit = v at z S e hx
  --> k y v : ℝ;  z : ↑(B.at i) ≤ y ∧ y < ↑(B.at (i + 1)) ∧ x < 2 ^ 45;  S : Scale (B.H i) v k
  --> e : |v - 2 ^ 45| ≤ 2 ^ 45 ∧ |v + k * (↑(B.at (i + 1)) - ↑(B.at i)) - 2 ^ 45| ≤ 2 ^ 45
  --> hx : |y - ↑x| ≤ ↑r
  --> ⊢ let X := op__wsub x (B.at i); x < 2 ^ 45 ∧ (|k| ≤ ↑(bd_tilt (B.H i)) ∧ bd_tilt (B.H i) < 2 ^ 32) ∧ ∃ v_1, Wr (bd_level (B.H i) X) v_1 ∧ |v + k * (y - ↑(B.at i)) - v_1| ≤ ↑(bd_spread (B.H i) X r) ∧ bd_spread (B.H i) X r < 2 ^ 60 ∧ (B.Within i x r → 0 ≤ v_1 ∧ bd_spread (B.H i) X r < 3 * 2 ^ 45)
  obtain ⟨m, g, f⟩ : ∃ m, |k| ≤ m ∧ (m = k ∨ m = -k) := ⟨_, le_rfl, abs_choice k⟩
  have M {a b : ℕ} (l : a ≤ b) := mul_le_mul_of_nonneg_left (cast_le l) ((abs_nonneg _).trans g)
  --> M : ∀ {a b : ℕ}, a ≤ b → m * ↑a ≤ m * ↑b
  have n : m ≤ 2 ^ 32 ∧ m * (B.at (i + 1) - B.at i) ≤ 2 ^ 46 := by obtain rfl | rfl := f <;> fl [e, S.2.2]
  replace hr : r + B.at i ≤ B.at (i + 1) + 2 ^ 20 := by fl [hr, z]
  obtain ⟨T, v, W, q⟩ := level_spec (y := y - B.at i) (r := r) S ((@Wr.nat x (by fl [z])).sub (@Wr.nat (B.at i) (by fl [h.at_lt i])))
    (by fl [hx]) g (by fl [z, L.2, hr, M hr, n])
  --> S : Scale (B.H i) v✝ k
  --> e : |v✝ - 2 ^ 45| ≤ 2 ^ 45 ∧ |v✝ + k * (↑(B.at (i + 1)) - ↑(B.at i)) - 2 ^ 45| ≤ 2 ^ 45
  --> T : |k| ≤ ↑(bd_tilt (B.H i)) ∧ bd_tilt (B.H i) < 2 ^ 32
  --> W : Wr (bd_level (B.H i) (op__wsub x (B.at i))) v
  --> q : |v✝ + k * (y - ↑(B.at i)) - v| ≤ ↑(bd_spread (B.H i) (op__wsub x (B.at i)) r) ∧ ↑(bd_spread (B.H i) (op__wsub x (B.at i)) r) ≤ y - ↑(B.at i) + (m + 3) * ↑r + 2 ^ 17 ∧ (0 ≤ ↑x - ↑(B.at i) → v✝ + k * (↑x - ↑(B.at i)) ≤ v)
  --> ⊢ let X := op__wsub x (B.at i); x < 2 ^ 45 ∧ … ∧ ∃ v, Wr (bd_level (B.H i) X) v ∧ |v✝ + k * (y - ↑(B.at i)) - v| ≤ ↑(bd_spread (B.H i) X r) ∧ bd_spread (B.H i) X r < 2 ^ 60 ∧ (B.Within i x r → 0 ≤ v ∧ bd_spread (B.H i) X r < 3 * 2 ^ 45)
  refine ⟨z.2.2, T, v, W, q.1, by fl [q.2.1, z, L.2, hr, M hr, n], fun w => ⟨?_, by fl [q.2.1, z, L.2, w, M w.2.2, n]⟩⟩
  --> w : B.Within i x r  ⊢ 0 ≤ v
  obtain rfl | rfl := f <;> fl [q.2.2, w, e, M w.1, M w.2.1]

theorem good (T : B.Triple i j0 j1) (hs : B.In i s ∧ B.In j0 s ∧ B.In j1 s) (hx : B.Within i x r ∧ |place B.origin s - x| ≤ r ∧ l + 1 < 2 ^ 64) :
    Good (load t s c) (B.bound o i j0 j1 x r l) l := by
  obtain ⟨b, k, v, W, e, -, f⟩ := h.between T.1 hs.1 (.inr hx.1) hx.2.1
  --> b : x < 2 ^ 45;  k : |(U t s).dp * 2 ^ 15| ≤ ↑(bd_tilt (B.H i)) ∧ bd_tilt (B.H i) < 2 ^ 32;  v : ℝ
  --> W : Wr (bd_level (B.H i) (op__wsub x (B.at i))) v
  --> e : |(U t s).p * 2 ^ 75 * unit - v| ≤ ↑(bd_spread (B.H i) (op__wsub x (B.at i)) r)
  --> f : B.Within i x r → 0 ≤ v ∧ bd_spread (B.H i) (op__wsub x (B.at i)) r < 3 * 2 ^ 45
  rw [B.bound_eq]
  --> ⊢ Good (load t s c) (bd_energy o (B.R i j0 j1 x) (B.dR i j0 j1) (B.H i) (op__wsub x (B.at i)) r l) l
  exact energy_spec h.ht (h.peak T hs (by fl [b]) hx.2.1) k (by fl [e, f hx.1, W.eq ⟨rfl, by fl [e, f hx.1, p_le h.ht s]⟩]) hx.2.2

end Ok
end
end Bd.Stream
end

section -- Bound.Merge
/-! The merge, and which cells a point of a merged piece is really in. -/

namespace Bd.Stream
noncomputable section
open Geo Numerics Fx Set RealAbs

variable {t blk scale n k j i j0 j1 z o l : ℕ} {s c : ℝ} (B : Stream t blk scale)

def Y (k : ℕ) : ℕ := min (min (B.at (B.I k + 1)) (B.at (B.J0 k + 1))) (B.at (B.J1 k + 1))

def radius (k : ℕ) : ℕ := B.half k (B.Z k)

def mid (k : ℕ) : ℕ := B.part 1 k (B.Z k) (B.radius k) (op__wadd (B.radius k) 4) (wr_mul (op__wadd (B.radius k) 512) B.twice)

def At (k : ℕ) (s : ℝ) : Prop := B.In (B.I k) s ∧ B.In (B.J0 k) s ∧ B.In (B.J1 k) s

abbrev On (k : ℕ) (s : ℝ) : Prop := B.X k ≤ place B.origin s ∧ place B.origin s < B.Y k

def State (k i j0 j1 : ℕ) : Prop := B.Z k % 2 ^ 34 = j1 * 2 ^ 19 + j0 ∧ B.n0 < j0 ∧ B.n1 < j1 ∧ i + j0 + j1 = k + B.sum

/-- The counter `f` moves, and `g` and `h` don't. -/
@[reducible]
def Moves (k : ℕ) (f g h : ℕ → ℕ) : Prop := f (k + 1) = f k + 1 ∧ g (k + 1) = g k ∧ h (k + 1) = h k ∧ B.at (f k + 1) = B.Y k

theorem div_mono : Monotone (· / 2 ^ 20 : ℕ → ℕ) := fun _ _ => Nat.div_le_div_right

theorem X_max (k : ℕ) : B.X k = max (max (B.at (B.J1 k)) (B.at (B.J0 k))) (B.at (B.I k)) := by
  simp only [B.X_eq, B.state_Z, B.from_eq, B.at_eq, div_mono.map_max, I, J0, J1]

theorem Y_to (k : ℕ) : B.Y k = B.to k (B.Z k) / 2 ^ 20 := by simp only [Y, B.to_eq, B.at_eq, div_mono.map_min, I, J0, J1, min_assoc]

theorem le_X (k : ℕ) : (B.at (B.J1 k) ≤ B.X k ∧ B.at (B.J0 k) ≤ B.X k) ∧ B.at (B.I k) ≤ B.X k := by simpa only [max_le_iff] using (B.X_max k).ge

theorem Y_le (k : ℕ) : (B.Y k ≤ B.at (B.I k + 1) ∧ B.Y k ≤ B.at (B.J0 k + 1)) ∧ B.Y k ≤ B.at (B.J1 k + 1) := by rw [Y]; /-> ⊢ (min (min (B.at (B.I k + 1)) (B.at (B.J0 k + 1))) (B.at (B.J1 k + 1)) ≤ B.at (B.I k + 1) ∧ min (min (B.at (B.I k + 1)) (B.at (B.J0 k + 1))) (B.at (B.J1 k + 1)) ≤ B.at (B.J0 k + 1)) ∧ min (min (B.at (B.I k + 1)) (B.at (B.J0 k + 1))) (B.at (B.J1 k + 1)) ≤ B.at (B.J1 k + 1) -/ fl

theorem next_Z (k : ℕ) : B.next k (B.Z k) = (B.mid k / 2 ^ 34 + 4) * 2 ^ 34 + B.Z k + tag (B.to k (B.Z k)) := by
  simp only [B.next_eq, B.move_eq, mid, radius, tag]
  generalize B.to k _ = q
  --> q : ℕ  ⊢ (long)
  generalize e : op__wadd _ (2 ^ 36) = a
  --> a : ℕ
  --> e : op__wadd (op__wadd (q % 2) (op__wshl1 (op__wshl2 (op__wshl16 (q / 2 ^ 19 % 2))))) (2 ^ 36) = a
  --> ⊢ B.part 1 k (B.Z k) (B.half k (B.Z k)) (op__wadd (B.half k (B.Z k)) 4) (wr_mul (op__wadd (B.half k (B.Z k)) 512) B.twice) / 2 ^ 34 * 2 ^ 34 + (B.Z k + a) = (B.part 1 k (B.Z k) (B.half k (B.Z k)) (op__wadd (B.half k (B.Z k)) 4) (wr_mul (op__wadd (B.half k (B.Z k)) 512) B.twice) / 2 ^ 34 + 4) * 2 ^ 34 + B.Z k + (q % 2 + q / 2 ^ 19 % 2 * 2 ^ 19)
  have : q / 2 ^ 19 % 2 < 2 ∧ q % 2 < 2 := by fl
  fl [show a = q % 2 + q / 2 ^ 19 % 2 * 2 ^ 19 + 2 ^ 36 by subst e; /-> ⊢ op__wadd (op__wadd (q % 2) (op__wshl1 (op__wshl2 (op__wshl16 (q / 2 ^ 19 % 2))))) (2 ^ 36) = … -/ wr Wr.nat_eq [this]]

theorem Z_succ (k : ℕ) : B.Z (k + 1) = (if 0 < B.radius k then 0 else B.edge (k + 1) (B.next k (B.Z k)) / 2 ^ 25) * 2 ^ 34 + B.next k (B.Z k) := by
  rw [B.Z_eq, if_neg k.succ_ne_zero]
  --> ⊢ B.step (k + 1 - 1) (B.Z (k + 1 - 1)) = …
  simp only [Nat.add_sub_cancel, B.step_eq, B.slow_eq, ← radius.eq_1]
  --> ⊢ (if 0 < B.radius k then B.next k (B.Z k) else … * 2 ^ 34 + B.next k (B.Z k)) = (if 0 < B.radius k then 0 else B.edge (k + 1) (B.next k (B.Z k)) / 2 ^ 25) * 2 ^ 34 + B.next k (B.Z k)
  split_ifs <;> fl

namespace Ok
variable {B} (h : B.Ok)
include h

theorem T_lt (hk : k ≤ B.m) : B.T k < 2 ^ 30 := h.T.trans_le' <| by
  --> ⊢ B.T k ≤ B.T B.m
  rw [B.T_eq, B.T_eq]
  --> ⊢ B.Z k / 2 ^ 34 ≤ B.Z B.m / 2 ^ 34
  exact Nat.div_le_div_right (monotone_nat_of_le_succ (f := B.Z) (fun k => by fl [B.Z_succ k, B.next_Z k]) hk)

theorem fields (hk : k ≤ B.m) (S : B.State k i j0 j1) (e : B.Z k = n * 2 ^ 34 + z) : B.i k z = i ∧ B.j0 z = j0 ∧ B.j1 z = j1 := by
  have l : i < 2 ^ 15 ∧ j0 < 2 ^ 15 ∧ j1 < 2 ^ 15 ∧ z < 2 ^ 64 := by fl [S.2, h.sizes, h.m, hk, h.T_lt hk, B.T_eq k, e]
  obtain ⟨f, -, -, g⟩ := S
  --> f : B.Z k % 2 ^ 34 = j1 * 2 ^ 19 + j0;  g : i + j0 + j1 = k + B.sum
  obtain ⟨x, f⟩ : ∃ x, z = (x * 2 ^ 15 + j1) * 2 ^ 19 + j0 := ⟨z / 2 ^ 34, by omega⟩
  have d : z / 2 ^ 19 = x * 2 ^ 15 + j1 := by omega
  have w := Wr.nat l.2.2.2
  --> w : Wr z ↑z
  obtain ⟨y, a, b⟩ := (((@Wr.nat k (by omega)).add (@Wr.nat B.sum (by omega))).sub w).sub (w.div (b := 2 ^ 19))
  --> y : ℤ;  a : ↑y = ↑k + ↑B.sum - ↑z - ↑(z / 2 ^ 19)
  --> b : ↑(op__wsub (op__wsub (op__wadd k B.sum) z) (z / 2 ^ 19)) = y % 2 ^ 64
  replace a : y = k + B.sum - z - (z / 2 ^ 19 : ℕ) := by rw [d] at a ⊢; /-> a : ↑y = ↑k + ↑B.sum - ↑z - ↑(x * 2 ^ 15 + j1)  ⊢ y = ↑k + ↑B.sum - ↑z - ↑(x * 2 ^ 15 + j1) -/ fl [a]
  rw [B.i_eq, B.j0_eq, B.j1_eq]; /-> ⊢ op__wsub (op__wsub (op__wadd k B.sum) z) (z / 2 ^ 19) % 2 ^ 15 = i ∧ z % 2 ^ 16 = j0 ∧ z / 2 ^ 19 % 2 ^ 15 = j1 -/ omega

theorem own_state (hk : k ≤ B.m) (S : B.State k i j0 j1) : (B.I k = i ∧ B.J0 k = j0 ∧ B.J1 k = j1) ∧ B.State k (B.I k) (B.J0 k) (B.J1 k) := by
  simp only [I, J0, J1, h.fields (n := 0) (z := B.Z k) hk S (by fl), S, and_self]

variable [Has.bd]

theorem step (hk : k < B.m) (S : B.State k (B.I k) (B.J0 k) (B.J1 k)) : ((B.I k ≤ B.I (k + 1) ∧ B.J0 k ≤ B.J0 (k + 1) ∧ B.J1 k ≤ B.J1 (k + 1)) ∧
    (B.Triple (B.I k) (B.J0 k) (B.J1 k) → B.Moves k B.I B.J0 B.J1 ∨ B.Moves k B.J0 B.I B.J1 ∨ B.Moves k B.J1 B.I B.J0)) ∧
    B.State (k + 1) (B.I (k + 1)) (B.J0 (k + 1)) (B.J1 (k + 1)) := by
  obtain ⟨n, e, c⟩ : ∃ n, B.to k (B.Z k) = B.Q n ∧ (n = B.I k + 1 ∨ n = B.J0 k + 1 ∨ n = B.J1 k + 1) := by
    rw [B.to_eq, min_def, min_def]; /-> ⊢ ∃ n, (if B.Q (B.i k (B.Z k) + 1) ≤ if B.Q (B.j0 (B.Z k) + 1) ≤ B.Q (B.j1 (B.Z k) + 1) then B.Q (B.j0 (B.Z k) + 1) else B.Q (B.j1 (B.Z k) + 1) then B.Q (B.i k (B.Z k) + 1) else if B.Q (B.j0 (B.Z k) + 1) ≤ B.Q (B.j1 (B.Z k) + 1) then B.Q (B.j0 (B.Z k) + 1) else B.Q (B.j1 (B.Z k) + 1)) = B.Q n ∧ … -/ split_ifs <;> exact ⟨_, rfl, by simp only [I, J0, J1, true_or, or_true]⟩
  obtain ⟨i, p, q, l, f, g⟩ : ∃ i p q, i + p + q = 1 ∧ tag (B.Q n) = q * 2 ^ 19 + p ∧ (if n < B.n0 then i else if n < B.n1 then p else q) = 1 := by
    rw [(h.line n).1.2, lst]; /-> ⊢ ∃ i p q, i + p + q = 1 ∧ bd_pick (if n < B.n0 then 2 else if n < B.n1 then 0 else 1) 0 1 (2 ^ 19) = q * 2 ^ 19 + p ∧ … -/ split_ifs with a b <;> [refine ⟨1, 0, 0, ?_⟩; refine ⟨0, 1, 0, ?_⟩; refine ⟨0, 0, 1, ?_⟩] <;> exact ⟨rfl, rfl, by fl [a]⟩
  have y := B.Y_to k
  --> y : B.Y k = B.to k (B.Z k) / 2 ^ 20
  rw [e, ← B.at_eq] at y
  --> y : B.Y k = B.at n
  refine (h.own_state (k := k + 1) (i := B.I k + i) (j0 := B.J0 k + p) (j1 := B.J1 k + q) hk ⟨?_, by fl [S.2, l]⟩).imp_left fun m => ⟨by fl [m], fun T => ?_⟩
  --> ⊢ B.Z (k + 1) % 2 ^ 34 = (B.J1 k + q) * 2 ^ 19 + (B.J0 k + p)
  · rw [B.Z_succ, Nat.mul_add_mod_self_right, B.next_Z, e, f, Nat.add_assoc, Nat.mul_add_mod_self_right, ← Nat.mod_add_mod, S.1, Nat.mod_eq_of_lt] <;>
      fl [S.2, h.sizes, h.m, hk, l]
  --> m : B.I (k + 1) = B.I k + i ∧ B.J0 (k + 1) = B.J0 k + p ∧ B.J1 (k + 1) = B.J1 k + q
  --> T : B.Triple (B.I k) (B.J0 k) (B.J1 k)
  --> ⊢ B.Moves k B.I B.J0 B.J1 ∨ B.Moves k B.J0 B.I B.J1 ∨ B.Moves k B.J1 B.I B.J0
  · refine c.imp ?_ (.imp ?_ ?_) <;> rintro rfl <;> fl [m, g, l, T, y]

theorem state (hk : k ≤ B.m) : B.State k (B.I k) (B.J0 k) (B.J1 k) := by
  induction k with
  | zero =>
    --> hk : 0 ≤ B.m  ⊢ B.State 0 (B.I 0) (B.J0 0) (B.J1 0)
    refine (h.own_state (i := 0) (j0 := B.n0 + 1) (j1 := B.n1 + 1) hk ⟨?_, by fl [h.sizes]⟩).2
    --> ⊢ B.Z 0 % 2 ^ 34 = (B.n1 + 1) * 2 ^ 19 + (B.n0 + 1)
    rw [B.Z_eq, if_pos rfl, B.head_eq, B.init_eq, Nat.mul_add_mod_of_lt]; /-> ⊢ (B.n1 + 1) * 2 ^ 19 + (B.n0 + 1) < 2 ^ 34 -/ fl [h.sizes]
  --> ih : k ≤ B.m → B.State k (B.I k) (B.J0 k) (B.J1 k);  hk : k + 1 ≤ B.m
  --> ⊢ B.State (k + 1) (B.I (k + 1)) (B.J0 (k + 1)) (B.J1 (k + 1))
  | succ k ih => exact (h.step hk (ih (Nat.le_of_lt hk))).2

theorem edge_Z (hk : k ≤ B.m) (e : B.Z k = n * 2 ^ 34 + z) : B.edge k z = B.edge k (B.Z k) := by
  simp only [B.edge_eq, B.from_eq, h.fields hk (h.state hk) e, I, J0, J1]

theorem T_zero : B.edge 0 (B.Z 0) / 2 ^ 34 + 1 ≤ B.T 0 := by
  have e := (B.Z_eq 0).trans B.head_eq
  --> e : B.Z 0 = (B.edge 0 B.init / 2 ^ 34 + 1) * 2 ^ 34 + B.init
  rw [B.T_eq, Nat.le_div_iff_mul_le] <;> fl [e, congrArg (· / 2 ^ 34) (h.edge_Z (Nat.zero_le _) e)]

theorem T_succ (hk : k < B.m) : B.mid k / 2 ^ 34 + 4 + (if 0 < B.radius k then 0 else B.edge (k + 1) (B.Z (k + 1)) / 2 ^ 25) + B.T k ≤ B.T (k + 1) := by
  rw [B.T_eq, B.T_eq, ← h.edge_Z (k := k + 1) hk (B.Z_succ k), Nat.le_div_iff_mul_le] <;> fl [B.Z_succ k, B.next_Z k]

theorem mono (l : k ≤ j) (hj : j ≤ B.m) : B.I k ≤ B.I j ∧ B.J0 k ≤ B.J0 j ∧ B.J1 k ≤ B.J1 j := by
  induction j, l using Nat.le_induction with
  --> hj : k ≤ B.m  ⊢ B.I k ≤ B.I k ∧ B.J0 k ≤ B.J0 k ∧ B.J1 k ≤ B.J1 k
  | base => fl
  --> ih : j ≤ B.m → B.I k ≤ B.I j ∧ B.J0 k ≤ B.J0 j ∧ B.J1 k ≤ B.J1 j;  hj : j + 1 ≤ B.m
  --> ⊢ B.I k ≤ B.I (j + 1) ∧ B.J0 k ≤ B.J0 (j + 1) ∧ B.J1 k ≤ B.J1 (j + 1)
  | succ j _ ih => fl [ih (Nat.le_of_lt hj), (h.step hj (h.state (Nat.le_of_lt hj))).1.1]

theorem triple (hk : k < B.m) : B.Triple (B.I k) (B.J0 k) (B.J1 k) := by fl [(h.state hk.le).2, h.mono (Nat.le_sub_one_of_lt hk) (Nat.sub_le ..), h.last]

theorem moves (hk : k < B.m) : B.Moves k B.I B.J0 B.J1 ∨ B.Moves k B.J0 B.I B.J1 ∨ B.Moves k B.J1 B.I B.J0 := (h.step hk (h.state hk.le)).1.2 (h.triple hk)

theorem inner (hk : k < B.m) : B.Inner (B.I k) ∧ B.Inner (B.J0 k) ∧ B.Inner (B.J1 k) := by fl [h.triple hk]

theorem Y_eq (hk : k < B.m) : B.Y k = B.X k + B.len k ∧ B.len k < 2 ^ 34 ∧ 2 * B.radius k < B.len k + 1 ∧ B.len k < 2 * B.radius k + 3 := by
  have e := And.intro (B.X_eq k) (And.intro (B.Y_to k) (And.intro (B.len_eq k) (B.half_eq k (B.Z k))))
  --> e : B.X k = B.from k (B.state k) / 2 ^ 20 ∧ B.Y k = B.to k (B.Z k) / 2 ^ 20 ∧ (B.len k = let x := B.X k; B.to k (B.state k) / 2 ^ 20 - x) ∧ B.half k (B.Z k) = let x := B.from k (B.Z k); op__wsub (B.to k (B.Z k)) x / 2 ^ 21
  simp only [B.state_Z, ← radius.eq_1] at e
  --> e : B.X k = B.from k (B.Z k) / 2 ^ 20 ∧ B.Y k = B.to k (B.Z k) / 2 ^ 20 ∧ B.len k = B.to k (B.Z k) / 2 ^ 20 - B.X k ∧ B.radius k = op__wsub (B.to k (B.Z k)) (B.from k (B.Z k)) / 2 ^ 21
  generalize B.from k _ = a, B.to k _ = b at e
  --> a b : ℕ
  --> e : B.X k = a / 2 ^ 20 ∧ B.Y k = b / 2 ^ 20 ∧ B.len k = b / 2 ^ 20 - B.X k ∧ B.radius k = op__wsub b a / 2 ^ 21
  have l : a < 2 ^ 63 ∧ b < 2 ^ 63 := by fl [e.1, e.2.1, B.X_max k, B.Y_le k, h.at_lt (B.I k + 1), h.at_lt (B.I k), h.at_lt (B.J0 k), h.at_lt (B.J1 k)]
  have w : op__wsub b a = if a ≤ b then b - a else 2 ^ 64 + b - a := by rw [op__wsub, op__wsub1, op__wsub2]; /-> ⊢ (if a ≤ b then b - a else 18446744073709551615 - (a - b - 1)) = if a ≤ b then b - a else 2 ^ 64 + b - a -/ fl [l]
  have : ¬2 ^ 42 ≤ B.radius k := fun c => by
    --> c : 2 ^ 42 ≤ B.radius k  ⊢ False
    have : B.radius k < 2 ^ 43 := by fl [e, l, w]
    fl [h.T_succ hk, h.T_lt (k := k + 1) hk, show 2 ^ 64 ≤ B.mid k + 1 by
      rw [mid, B.part_eq, B.bound_eq]; /-> ⊢ 2 ^ 64 ≤ bd_energy 1 (B.R (B.i k (B.Z k)) (B.j0 (B.Z k)) (B.j1 (B.Z k)) (op__wadd (B.from k (B.Z k) / 2 ^ 20) (B.radius k))) (B.dR (B.i k (B.Z k)) (B.j0 (B.Z k)) (B.j1 (B.Z k))) (B.H (B.i k (B.Z k))) (op__wsub (op__wadd (B.from k (B.Z k) / 2 ^ 20) (B.radius k)) (B.at (B.i k (B.Z k)))) (op__wadd (B.radius k) 4) (wr_mul (op__wadd (B.radius k) 512) B.twice) + 1 -/ exact energy_big (by clear * - c this; /-> ⊢ 2 ^ 42 ≤ op__wadd (B.radius k) 4 -/ rw [wadd_eq] <;> omega)]
  have c : a ≤ b := by fl [e, l, w, this]
  fl [e, w, c, Nat.div_le_div_right (c := 2 ^ 20) c, B.le_X k, B.Y_le k, (h.own_len (h.triple hk).1).2]

theorem X_succ (hk : k < B.m) : B.X (k + 1) = B.Y k := by
  have e := B.X_max (k + 1)
  --> e : B.X (k + 1) = max (max (B.at (B.J1 (k + 1))) (B.at (B.J0 (k + 1)))) (B.at (B.I (k + 1)))
  obtain m | m | m := h.moves hk <;> simp only [m.1, m.2] at e <;> fl [e, h.Y_eq hk, B.le_X k]

theorem X_le (hk : k < B.m) : 2 ^ 40 ≤ B.X k := by
  induction k with
  --> hk : 0 < B.m  ⊢ 2 ^ 40 ≤ B.X 0
  | zero => exact h.X0.ge
  --> ih : k < B.m → 2 ^ 40 ≤ B.X k;  hk : k + 1 < B.m  ⊢ 2 ^ 40 ≤ B.X (k + 1)
  | succ k ih => replace hk := Nat.lt_of_succ_lt hk; /-> hk : k < B.m -/ fl [ih hk, h.X_succ hk, h.Y_eq hk]

theorem K_le (hn : B.Inner n) (l : B.at n + 2 ≤ place B.origin s) : B.K n ≤ s :=
  (place_mono _).le_iff_le.1 ((h.near (Nat.lt_of_succ_lt hn.1)).2.trans l)

theorem lt_K (hk : k < B.m) (l : place B.origin s < B.Y k) : s < B.K (B.I k + 1) ∧ s < B.K (B.J0 k + 1) ∧ s < B.K (B.J1 k + 1) := by
  have f {n} (hn : B.Inner n) (m : B.Y k ≤ B.at (n + 1)) := (place_mono _).lt_iff_lt.1 (l.trans_le ((cast_le m).trans (h.near hn.1).1))
  --> f : ∀ {n : ℕ}, B.Inner n → B.Y k ≤ B.at (n + 1) → s < B.K (n + 1)
  have ⟨p, q, r⟩ := h.inner hk
  --> p : B.Inner (B.I k);  q : B.Inner (B.J0 k);  r : B.Inner (B.J1 k)
  have ⟨⟨a, b⟩, c⟩ := B.Y_le k
  --> a : B.Y k ≤ B.at (B.I k + 1);  b : B.Y k ≤ B.at (B.J0 k + 1);  c : B.Y k ≤ B.at (B.J1 k + 1)
  exact ⟨f p a, f q b, f r c⟩

theorem in_own (hk : k < B.m) (hs : B.On k s) : B.In (B.I k) s :=
  ⟨(place_mono B.origin).le_iff_le.1 (by fl [(h.own (Nat.lt_of_succ_lt (h.triple hk).1)).2, B.le_X k, hs.1]), (h.lt_K hk hs.2).1⟩

theorem past (hk : k < B.m) (l : B.X k + 2 ≤ place B.origin s) : B.K (B.I k) ≤ s ∧ B.K (B.J0 k) ≤ s ∧ B.K (B.J1 k) ≤ s := by
  have ⟨p, q, r⟩ := h.inner hk
  --> p : B.Inner (B.I k);  q : B.Inner (B.J0 k);  r : B.Inner (B.J1 k)
  refine ⟨h.K_le p ?_, h.K_le q ?_, h.K_le r ?_⟩ <;> fl [l, B.le_X k]

theorem at_rest (hk : k < B.m) (hs : B.On k s) (l : B.X k + 2 ≤ place B.origin s) : B.At k s := by
  simp only [At, In, mem_Ico, h.past hk l, h.lt_K hk hs.2, and_self]

theorem at_edge (hk : k + 1 < B.m) (hs : B.On (k + 1) s) (l : B.X k + 2 ≤ B.Y k) : B.At k s ∨ B.At (k + 1) s := by
  have a := Nat.lt_of_succ_lt hk
  --> a : k < B.m
  have p := h.past (s := s) a (by fl [l, hs.1, h.X_succ a])
  --> p : B.K (B.I k) ≤ s ∧ B.K (B.J0 k) ≤ s ∧ B.K (B.J1 k) ≤ s
  have q := h.lt_K hk hs.2
  --> q : s < B.K (B.I (k + 1) + 1) ∧ s < B.K (B.J0 (k + 1) + 1) ∧ s < B.K (B.J1 (k + 1) + 1)
  obtain m | m | m := h.moves a <;> unfold Moves at m <;> simp only [m] at q <;> simp only [At, In, mem_Ico, m, p, q, and_true, true_and, lt_or_ge]

theorem good_part {x r : ℕ} (hk : k < B.m) (hs : B.At k s) (hx : r ≤ B.len k + 9 ∧ x ≤ B.len k ∧ |place B.origin s - B.X k - x| ≤ r) (hl : l + 1 < 2 ^ 64) :
    Good (load t s c) (B.part o k (B.Z k) x r l) l := by
  have : B.X k + x < 2 ^ 64 := by fl [h.Y_eq hk, hx, B.Y_le k, h.at_lt (B.I k + 1)]
  rw [B.part_eq, ← X_from, ← I, ← J0, ← J1, wadd_eq (by fl [this]) (by fl [this]), Nat.mod_eq_of_lt this]
  --> ⊢ Good (load t s c) (B.bound o (B.I k) (B.J0 k) (B.J1 k) (B.X k + x) r l) l
  exact h.good (h.triple hk) hs (by fl [hx, hl, h.Y_eq hk, B.le_X k, B.Y_le k])

theorem good_mid (hk : k < B.m) (hs : B.At k s) (hx : B.X k ≤ place B.origin s ∧ place B.origin s ≤ B.Y k + 2) :
    Good (load t s c) (B.mid k) ((B.radius k + 512) * (2 * B.more)) := by
  have e := h.Y_eq hk
  --> e : B.Y k = B.X k + B.len k ∧ B.len k < 2 ^ 34 ∧ 2 * B.radius k < B.len k + 1 ∧ B.len k < 2 * B.radius k + 3
  have l : B.radius k + 512 < 3 * 2 ^ 32 ∧ 2 * B.more < 5 * 2 ^ 28 := by fl [e, h.rate, B.more_eq]
  have m := Nat.mul_lt_mul'' l.1 l.2
  --> m : (B.radius k + 512) * (2 * B.more) < 3 * 2 ^ 32 * (5 * 2 ^ 28)
  rw [mid, B.twice_eq, show op__wadd (B.radius k) 4 = B.radius k + 4 by wr Wr.nat_eq [l],
    show wr_mul (op__wadd (B.radius k) 512) (2 * B.more) = (B.radius k + 512) * (2 * B.more) by wr Wr.nat_eq [m, Nat.zero_le (B.radius k * B.more)]]
  --> ⊢ Good (load t s c) (B.part 1 k (B.Z k) (B.radius k) (B.radius k + 4) ((B.radius k + 512) * (2 * B.more))) ((B.radius k + 512) * (2 * B.more))
  exact h.good_part hk hs (by fl [hx, e]) (by fl [m])

theorem good_peak {r : ℕ} (hk : k < B.m) (hs : B.At k s) (hr : r < 512) (hl : l + 2 = B.len k) (hx : |(place B.origin s - B.X k - 2) * 1024 - l * (2 * r + 1)| ≤ l) :
    ∃ b, B.peak k r = b / 2 ^ 12 + 1 ∧ Good (load t s c) b ((B.radius k + 1) * B.rate * 2) := by
  have e := And.intro (h.Y_eq hk) h.rate
  --> e : (B.Y k = B.X k + B.len k ∧ B.len k < 2 ^ 34 ∧ 2 * B.radius k < B.len k + 1 ∧ B.len k < 2 * B.radius k + 3) ∧ B.rate < 2 ^ 29
  have m := Nat.mul_lt_mul'' (show B.radius k + 1 < 3 * 2 ^ 32 by fl [e]) h.rate
  --> m : (B.radius k + 1) * B.rate < 3 * 2 ^ 32 * 2 ^ 29
  have f := @mul_abs (l + 1 - 2 * B.radius k) (2 * r + 1) 1 (2 * r + 1) (by fl [e, hl]) (by fl)
  --> f : |(↑l + 1 - 2 * ↑(B.radius k)) * (2 * ↑r + 1)| ≤ 1 * (2 * ↑r + 1)
  simp only [B.peak_eq, B.state_Z, ← radius.eq_1]
  --> ⊢ ∃ b, B.part 0 k (B.Z k) (B.radius k * (r * 2 + 1) / 512) (B.radius k / 512 + 4) (op__wshl1 (wr_mul (op__wadd (B.radius k) 1) B.rate)) / 2 ^ 12 + 1 = b / 2 ^ 12 + 1 ∧ …
  rw [show op__wshl1 (wr_mul (op__wadd (B.radius k) 1) B.rate) = (B.radius k + 1) * B.rate * 2 by wr Wr.nat_eq [m, Nat.zero_le (B.radius k * B.rate)]]
  --> ⊢ ∃ b, B.part 0 k (B.Z k) (B.radius k * (r * 2 + 1) / 512) (B.radius k / 512 + 4) ((B.radius k + 1) * B.rate * 2) / 2 ^ 12 + 1 = b / 2 ^ 12 + 1 ∧ …
  exact ⟨_, rfl, h.good_part hk hs (by fl [hx, e, hl, f, hr, Nat.mul_le_mul_left (B.radius k) (Nat.add_one_le_of_lt hr)]) (by fl [m])⟩

theorem either {x l : ℕ} (f : ℕ → ℕ) (hn : B.Inner (n - 1) ∧ B.Inner n ∧ 0 < n) (hx : x ≤ place B.origin s) (hs : s < B.K (n + 1))
    (g : ∀ j, j ≤ n ∧ n ≤ j + 1 → B.In j s → Good c (f j) l) :
    Good c (max (f n) (if B.at n + 2 ≤ x then 0 else if B.at (n - 1) + 2 ≤ x then f (n - 1) else bd_poison)) l := by
  rcases le_or_gt (B.K n) s with a | a
  --> a : B.K n ≤ s
  · fl [g n (by fl) ⟨a, hs⟩]
  --> a : s < B.K n
  split_ifs with b d
  --> b : B.at n + 2 ≤ x  ⊢ Good c (max (f n) 0) l
  · exact absurd (h.K_le hn.2.1 (by fl [b, hx])) a.not_ge
  --> b : ¬B.at n + 2 ≤ x;  d : B.at (n - 1) + 2 ≤ x  ⊢ Good c (max (f n) (f (n - 1))) l
  · fl [g (n - 1) (by fl) ⟨h.K_le hn.1 (by fl [d, hx]), by rwa [Nat.sub_add_cancel hn.2.2]⟩]
  --> b : ¬B.at n + 2 ≤ x;  d : ¬B.at (n - 1) + 2 ≤ x  ⊢ Good c (max (f n) bd_poison) l
  · exact .inl (by rw [bd_poison]; /-> ⊢ 2 ^ 64 ≤ max (f n) 18446744073709551615 + 1 -/ fl)

theorem good_edge (hk : k < B.m) (hs : B.On k s) (l : place B.origin s < B.X k + 2) : Good (load t s c) (B.edge k (B.Z k)) (2 * B.rate) := by
  have T := And.intro (h.state hk.le).2 (h.triple hk)
  --> T : (B.n0 < B.J0 k ∧ B.n1 < B.J1 k ∧ B.I k + B.J0 k + B.J1 k = k + B.sum) ∧ B.Triple (B.I k) (B.J0 k) (B.J1 k)
  have r := (h.lt_K hk hs.2).2
  --> r : s < B.K (B.J0 k + 1) ∧ s < B.K (B.J1 k + 1)
  rw [B.edge_eq, if_pos hk, ← X_from, ← I, ← J0, ← J1, B.crude_eq]
  --> ⊢ Good (load t s c) (max (B.both (B.I k) (B.J0 k) (B.J1 k) (B.X k)) (if B.at (B.J0 k) + 2 ≤ B.X k then 0 else if B.at (B.J0 k - 1) + 2 ≤ B.X k then B.both (B.I k) (B.J0 k - 1) (B.J1 k) (B.X k) else bd_poison)) (2 * B.rate)
  refine h.either (B.both _ · _ _) (by fl [T]) hs.1 r.1 fun i hi u => ?_
  --> i : ℕ;  hi : i ≤ B.J0 k ∧ B.J0 k ≤ i + 1;  u : B.In i s
  --> ⊢ Good (load t s c) (B.both (B.I k) i (B.J1 k) (B.X k)) (2 * B.rate)
  rw [B.both_eq]
  --> ⊢ Good (load t s c) (max (B.tiny (B.I k) i (B.J1 k) (B.X k)) (if B.at (B.J1 k) + 2 ≤ B.X k then 0 else if B.at (B.J1 k - 1) + 2 ≤ B.X k then B.tiny (B.I k) i (B.J1 k - 1) (B.X k) else bd_poison)) (2 * B.rate)
  refine h.either (B.tiny _ _ · _) (by fl [T]) hs.1 r.2 fun j hj v => ?_
  --> j : ℕ;  hj : j ≤ B.J1 k ∧ B.J1 k ≤ j + 1;  v : B.In j s
  --> ⊢ Good (load t s c) (B.tiny (B.I k) i j (B.X k)) (2 * B.rate)
  rw [B.tiny_eq]
  --> ⊢ Good (load t s c) (B.bound 0 (B.I k) i j (B.X k) 2 (2 * B.rate)) (2 * B.rate)
  exact h.good (by fl [T, hi, hj]) ⟨h.in_own hk hs, u, v⟩ (by fl [hs, l, h.rate, B.le_X k, B.Y_le k])

end Ok
end
end Bd.Stream
end

section -- Bound.Main
namespace Bd.Stream
open Geo Numerics Fx RealAbs

variable [Has.bd] {t blk scale k j l b : ℕ} {s c : ℝ} {B : Stream t blk scale}

theorem le_place {p x : ℕ} (e : p + 2 ^ 61 = x * fx_grain + B.origin) : p ≤ s * 2 ^ 60 ↔ x ≤ place B.origin s := by
  rw [place, unit, le_mul_inv_iff₀ (inv_pos.1 unit_pos)]
  --> ⊢ ↑p ≤ s * 2 ^ 60 ↔ ↑x * ↑fx_grain ≤ (s + 2) * 2 ^ 60 - ↑B.origin
  constructor <;> intro h <;> fl [h, e]

namespace Ok
variable (h : B.Ok)
include h

theorem rate_le (g : load t s c * (l * B.rate : ℕ) ≤ b) (n : Near (U t s)) (C : Calm t) (hc : c ∈ Set.Icc 0 1) :
    scale * energy (U t s) c * (l * fx_grain : ℕ) ≤ 4 * b := by
  rw [load, if_pos n, if_pos ⟨C, hc⟩] at g
  --> g : 2 ^ 41 * energy (U t s) c * unit * ↑(l * B.rate) ≤ ↑b
  have a := Nat.lt_mul_div_succ scale (Nat.div_pos ((Nat.mul_self_le_mul_self grain_le.2).trans (by decide : _ ≤ 2 ^ 43)) (by fl [Nat.mul_self_le_mul_self grain_le.1]))
  --> a : scale < 2 ^ 43 / (fx_grain * fx_grain) * (scale / (2 ^ 43 / (fx_grain * fx_grain)) + 1)
  have e : scale * (fx_grain * fx_grain) ≤ 2 ^ 43 * B.rate := by grw [a, mul_right_comm, Nat.div_mul_le_self]; /-> ⊢ 2 ^ 43 * (scale / (2 ^ 43 / (fx_grain * fx_grain)) + 1) ≤ 2 ^ 43 * B.rate -/ fl [B.rate_eq, h.rate]
  fl [g, mul_le_mul_of_nonneg_left (mul_unit e) (mul_nonneg (energy_nonneg c ((side h.ht).pos s)) (cast_fact l)), grain_unit (scale * energy (U t s) c * l * fx_grain)]

theorem share_le (hk : k < B.m) : B.T k + 2 * B.share k ≤ B.T (k + 1) := by fl [h.T_succ hk, B.share_eq k]

theorem S_succ (hj : j < B.n) : B.S (j + 1) = B.S j + B.weight j ∧ B.weight j ≤ B.T (j / 2 + 1) := by
  have a := h.share_le (Nat.div_lt_of_lt_mul (B.n_eq ▸ hj))
  --> a : B.T (j / 2) + 2 * B.share (j / 2) ≤ B.T (j / 2 + 1)
  rw [B.weight_eq, B.S_eq, B.S_eq, if_neg j.succ_ne_zero]
  by_cases c : j % 2 = 1
  --> c : j % 2 = 1  ⊢ (long)
  · rw [if_pos c, if_pos c, if_neg (by omega), show (j + 1) / 2 = j / 2 + 1 by omega, Nat.add_sub_cancel]; /-> ⊢ B.T (j / 2 + 1) - B.share (j / 2) = B.T (j / 2) + B.share (j / 2) + (B.T (j / 2 + 1) - B.share (j / 2) - (B.T (j / 2) + B.share (j / 2))) ∧ B.T (j / 2 + 1) - B.share (j / 2) - (B.T (j / 2) + B.share (j / 2)) ≤ B.T (j / 2 + 1) -/ omega
  --> c : ¬j % 2 = 1  ⊢ (long)
  · rw [if_neg c, if_neg c, if_pos (by omega), show (j + 1) / 2 = j / 2 by omega]; /-> ⊢ B.T (j / 2) + B.share (j / 2) = (if j = 0 then 0 else B.T (j / 2) - B.share (j / 2 - 1)) + (B.T (j / 2) + B.share (j / 2) - if j = 0 then 0 else B.T (j / 2) - B.share (j / 2 - 1)) ∧ (B.T (j / 2) + B.share (j / 2) - if j = 0 then 0 else B.T (j / 2) - B.share (j / 2 - 1)) ≤ B.T (j / 2 + 1) -/ split_ifs <;> omega

theorem P_add (hj : j < B.n) : B.P j + 2 ^ 61 = (B.X (j / 2) + min (B.len (j / 2)) (j % 2 * 2)) * fx_grain + B.origin ∧
    B.P (j + 1) = B.P j + B.size j := by
  have hk := Nat.div_lt_of_lt_mul (B.n_eq ▸ hj)
  --> hk : j / 2 < B.m
  have y := (h.Y_eq hk).1
  --> y : B.Y (j / 2) = B.X (j / 2) + B.len (j / 2)
  have e : B.X ((j + 1) / 2) + min (B.len ((j + 1) / 2)) ((j + 1) % 2 * 2) =
      B.X (j / 2) + min (B.len (j / 2)) (j % 2 * 2) + if j % 2 = 1 then B.len (j / 2) - 2 else min (B.len (j / 2)) 2 := by
    split_ifs
    --> h✝ : j % 2 = 1  ⊢ … = … + (B.len (j / 2) - 2)
    · rw [show (j + 1) / 2 = j / 2 + 1 by omega, h.X_succ hk]; /-> ⊢ B.Y (j / 2) + min (B.len (j / 2 + 1)) ((j + 1) % 2 * 2) = … -/ omega
    --> h✝ : ¬j % 2 = 1  ⊢ … = … + min (B.len (j / 2)) 2
    · rw [show (j + 1) / 2 = j / 2 by omega]; /-> ⊢ B.X (j / 2) + min (B.len (j / 2)) ((j + 1) % 2 * 2) = … -/ omega
  rw [B.P_eq, B.P_eq, e, B.size_eq]; simp only [add_mul]
  have a := Nat.mul_le_mul_right fx_grain (h.X_le hk)
  --> a : 2 ^ 40 * fx_grain ≤ B.X (j / 2) * fx_grain  ⊢ (long)
  have b := B.origin_add
  --> b : B.origin + 2 ^ 40 * fx_grain = bd_start t blk + 2 ^ 61  ⊢ (long)
  clear * - a b; omega

theorem search_spec (hv : v < B.S B.n) : B.search v < B.n ∧ B.S (B.search v) ≤ v ∧ v < B.S (B.search v + 1) := by
  let R (s k : ℕ) := k < B.n ∧ B.S k ≤ v ∧ v < B.S (min B.n (k + s))
  have f {s k u} (h : R u k) (e : u = s + s) : R s (B.seek v s k) := by
    rw [B.seek_eq]; split_ifs with c
    --> c : k + s < B.n ∧ B.S (k + s) ≤ v  ⊢ R s (k + s)
    exacts [⟨c.1, c.2, by rw [Nat.add_assoc, ← e]; exact h.2.2⟩, ⟨h.1, h.2.1, by rw [Nat.min_def]; /-> c : ¬(k + s < B.n ∧ B.S (k + s) ≤ v)  ⊢ v < B.S (if B.n ≤ k + s then B.n else k + s) -/ split_ifs <;> omega⟩]
  have g (s) {k} (h : R (16 * s) k) : R s (B.seek4 v s k) := by rw [B.seek4_eq]; /-> ⊢ R s (B.seek v s (B.seek v (2 * s) (B.seek v (4 * s) (B.seek v (8 * s) k)))) -/ refine f (f (f (f h ?_) ?_) ?_) ?_ <;> fl
  have n : 0 < B.n ∧ B.n ≤ 0 + 16 * 4096 := by fl [B.n_eq, h.m, h.sizes]
  have ⟨a, b⟩ := B.search_eq v ▸ g 1 (g 16 (g 256 (g 4096 ⟨n.1, (B.S_eq 0).trans_le v.zero_le, by rwa [min_eq_left n.2]⟩)))
  --> a : B.search v < B.n;  b : B.S (B.search v) ≤ v ∧ v < B.S (min B.n (B.search v + 1))
  exact ⟨a, by rwa [min_eq_right (Nat.add_one_le_of_lt a)] at b⟩

theorem found (k : ℕ) (hv : v < B.total) : B.find v k < B.n ∧ B.S (B.find v k) ≤ v ∧ v < B.S (B.find v k + 1) := by
  rw [B.find_eq]
  --> ⊢ (let k := B.seek v 1 (B.seek v 1 k); if k < B.n ∧ B.S k ≤ v ∧ (v < B.S (k + 1) ∨ B.total ≤ v) then k else B.search v) < B.n ∧ B.S (let k := B.seek v 1 (B.seek v 1 k); if k < B.n ∧ B.S k ≤ v ∧ (v < B.S (k + 1) ∨ B.total ≤ v) then k else B.search v) ≤ v ∧ v < B.S ((let k := B.seek v 1 (B.seek v 1 k); if k < B.n ∧ B.S k ≤ v ∧ (v < B.S (k + 1) ∨ B.total ≤ v) then k else B.search v) + 1)
  dsimp only; split_ifs with c
  --> c : B.seek v 1 (B.seek v 1 k) < B.n ∧ B.S (B.seek v 1 (B.seek v 1 k)) ≤ v ∧ (v < B.S (B.seek v 1 (B.seek v 1 k) + 1) ∨ B.total ≤ v)
  --> ⊢ B.seek v 1 (B.seek v 1 k) < B.n ∧ B.S (B.seek v 1 (B.seek v 1 k)) ≤ v ∧ v < B.S (B.seek v 1 (B.seek v 1 k) + 1)
  exacts [by omega, h.search_spec (B.total_eq ▸ hv)]

theorem good_share (hk : k < B.m) (hs : B.At k s) (l : B.X k ≤ place B.origin s ∧ place B.origin s ≤ B.Y k + 2) :
    load t s c * 2 * B.rate ≤ 2 ^ 34 * B.share k ∧ load t s c * 2 * B.radius k * B.rate ≤ 2 ^ 34 * (B.T (k + 1) - B.T k - 2 * B.share k) := by
  have m (n) := mul_le_mul_of_nonneg_left (show (256 * B.rate : ℝ) ≤ 255 * B.more by fl [B.more_eq]) (load_nonneg h.ht s c n)
  --> m : ∀ (n : ℕ), load t s c * ↑n * (256 * ↑B.rate) ≤ load t s c * ↑n * (255 * ↑B.more)
  fl [h.good_mid (c := c) hk hs l, h.T_succ hk, B.share_eq k, h.T_lt (k := k + 1) hk, m 1, m (B.radius k), load_nonneg h.ht s c B.rate, load_nonneg h.ht s c (B.radius k * B.rate)]

theorem good_even (hk : k < B.m) (hs : B.On k s) (l : place B.origin s < B.X k + 2) :
    load t s c * 2 * B.rate ≤ 2 ^ 34 * (B.T k + B.share k - (if k = 0 then 0 else B.T k - B.share (k - 1) : ℕ)) := by
  have g := And.intro (h.good_edge (c := c) hk hs l) (h.T_lt hk.le)
  --> g : Good (load t s c) (B.edge k (B.Z k)) (2 * B.rate) ∧ B.T k < 2 ^ 30
  obtain _ | k := k
  --> hk : 0 < B.m;  hs : B.On 0 s;  l : place B.origin s < ↑(B.X 0) + 2
  --> g : Good (load t s c) (B.edge 0 (B.Z 0)) (2 * B.rate) ∧ B.T 0 < 2 ^ 30
  --> ⊢ load t s c * 2 * ↑B.rate ≤ 2 ^ 34 * (↑(B.T 0) + ↑(B.share 0) - ↑(if 0 = 0 then 0 else B.T 0 - B.share (0 - 1)))
  · fl [g, h.T_zero]
  --> hk : k + 1 < B.m;  hs : B.On (k + 1) s;  l : place B.origin s < ↑(B.X (k + 1)) + 2
  --> g : Good (load t s c) (B.edge (k + 1) (B.Z (k + 1))) (2 * B.rate) ∧ B.T (k + 1) < 2 ^ 30
  --> ⊢ load t s c * 2 * ↑B.rate ≤ 2 ^ 34 * (↑(B.T (k + 1)) + ↑(B.share (k + 1)) - ↑(if k + 1 = 0 then 0 else B.T (k + 1) - B.share (k + 1 - 1)))
  have a := Nat.lt_of_succ_lt hk
  --> a : k < B.m
  have := h.share_le a
  --> this : B.T k + 2 * B.share k ≤ B.T (k + 1)
  rw [if_neg k.succ_ne_zero, Nat.add_sub_cancel]
  --> ⊢ load t s c * 2 * ↑B.rate ≤ 2 ^ 34 * (↑(B.T (k + 1)) + ↑(B.share (k + 1)) - ↑(B.T (k + 1) - B.share k))
  by_cases d : 0 < B.radius k
  swap; /-> d : ¬0 < B.radius k -/ fl [g, d, h.T_succ a, B.share_eq k]
  --> d : 0 < B.radius k
  obtain d | d := h.at_edge hk hs (by fl [d, h.Y_eq a])
  --> d : B.At k s
  · fl [h.good_share (c := c) a d (by fl [hs.1, l, h.X_succ a, h.Y_eq a])]
  --> d : B.At (k + 1) s
  · fl [h.good_share (c := c) hk d (by fl [hs])]

theorem piece (c : ℝ) (hj : j < B.n) (h0 : B.P j ≤ s * 2 ^ 60) (h1 : s * 2 ^ 60 < B.P j + B.size j) : (B.On (j / 2) s ∧ (j % 2 = 1 → B.At (j / 2) s)) ∧
    ∃ l, B.size j = l * fx_grain ∧ 0 < l ∧ load t s c * (l * B.rate : ℕ) ≤ (2 ^ 34 * B.weight j : ℕ) ∧ ∀ r : ℕ, r < 512 →
      |(s * 2 ^ 60 - B.P j) * unit * 1024 - l * (2 * r + 1)| ≤ l → ∃ b, B.cap j r = b / 2 ^ 12 + 1 ∧ Good (load t s c) b (l * B.rate) := by
  have hk := Nat.div_lt_of_lt_mul (B.n_eq ▸ hj)
  --> hk : j / 2 < B.m
  have p := (h.P_add hj).1
  --> p : B.P j + 2 ^ 61 = (B.X (j / 2) + min (B.len (j / 2)) (j % 2 * 2)) * fx_grain + B.origin
  rw [le_place p] at h0
  --> h0 : ↑(B.X (j / 2) + min (B.len (j / 2)) (j % 2 * 2)) ≤ place B.origin s
  rw [← Nat.cast_add, ← not_le, le_place (B := B) (by rw [Nat.add_right_comm, p, Nat.add_right_comm, B.size_eq, ← add_mul]), not_le] at h1
  --> h1 : place B.origin s < ↑(B.X (j / 2) + min (B.len (j / 2)) (j % 2 * 2) + if j % 2 = 1 then B.len (j / 2) - 2 else min (B.len (j / 2)) 2)
  have hs : B.On (j / 2) s := by fl [h0, h1, h.Y_eq hk]
  have m {l l' : ℕ} (e : l ≤ l') := mul_le_mul_of_nonneg_left (cast_le e) (load_nonneg h.ht s c B.rate)
  --> m : ∀ {l l' : ℕ}, l ≤ l' → load t s c * ↑B.rate * ↑l ≤ load t s c * ↑B.rate * ↑l'
  have a (e : j % 2 = 1) := h.at_rest hk hs (by fl [e, h0, h1])
  --> a : j % 2 = 1 → B.At (j / 2) s
  refine ⟨⟨hs, a⟩, _, B.size_eq j, by fl [h0, h1], ?_⟩
  --> ⊢ load t s c * ↑((if j % 2 = 1 then B.len (j / 2) - 2 else min (B.len (j / 2)) 2) * B.rate) ≤ ↑(2 ^ 34 * B.weight j) ∧ ∀ r < 512, |… - ↑(if j % 2 = 1 then B.len (j / 2) - 2 else min (B.len (j / 2)) 2) * (2 * ↑r + 1)| ≤ ↑(if j % 2 = 1 then B.len (j / 2) - 2 else min (B.len (j / 2)) 2) → ∃ b, B.cap j r = b / 2 ^ 12 + 1 ∧ Good (load t s c) b ((if j % 2 = 1 then B.len (j / 2) - 2 else min (B.len (j / 2)) 2) * B.rate)
  rcases j.mod_two_eq_zero_or_one with e | e <;> simp only [B.weight_eq, B.S_eq, B.cap_eq, e, zero_ne_one, if_true, if_false] at h0 h1 p ⊢
  --> e : j % 2 = 0;  h0 : ↑(B.X (j / 2) + min (B.len (j / 2)) (0 * 2)) ≤ place B.origin s
  --> h1 : place B.origin s < ↑(B.X (j / 2) + min (B.len (j / 2)) (0 * 2) + min (B.len (j / 2)) 2)
  --> p : B.P j + 2 ^ 61 = (B.X (j / 2) + min (B.len (j / 2)) (0 * 2)) * fx_grain + B.origin
  --> ⊢ load t s c * ↑(min (B.len (j / 2)) 2 * B.rate) ≤ ↑(2 ^ 34 * (B.T (j / 2) + B.share (j / 2) - if j = 0 then 0 else B.T (j / 2) - B.share (j / 2 - 1))) ∧ ∀ r < 512, |… - ↑(min (B.len (j / 2)) 2) * (2 * ↑r + 1)| ≤ ↑(min (B.len (j / 2)) 2) → ∃ b, B.edge (j / 2) (B.Z (j / 2)) / 2 ^ 12 + 1 = b / 2 ^ 12 + 1 ∧ Good (load t s c) b (min (B.len (j / 2)) 2 * B.rate)
  · have l : place B.origin s < B.X (j / 2) + 2 := by fl [h1]
    simp only [show j = 0 ↔ j / 2 = 0 by fl [e]]
    --> ⊢ … ≤ ↑(2 ^ 34 * (B.T (j / 2) + B.share (j / 2) - if j / 2 = 0 then 0 else B.T (j / 2) - B.share (j / 2 - 1))) ∧ …
    specialize m (min_le_right (B.len (j / 2)) 2)
    --> m : load t s c * ↑B.rate * ↑(min (B.len (j / 2)) 2) ≤ load t s c * ↑B.rate * ↑2
    exact ⟨by fl [m, h.good_even (c := c) hk hs l], fun _ _ _ => ⟨_, rfl, by fl [m, h.good_edge (c := c) hk hs l]⟩⟩
  --> e : j % 2 = 1;  h0 : ↑(B.X (j / 2) + min (B.len (j / 2)) (1 * 2)) ≤ place B.origin s
  --> h1 : place B.origin s < ↑(B.X (j / 2) + min (B.len (j / 2)) (1 * 2) + (B.len (j / 2) - 2))
  --> p : B.P j + 2 ^ 61 = (B.X (j / 2) + min (B.len (j / 2)) (1 * 2)) * fx_grain + B.origin
  --> ⊢ load t s c * ↑((B.len (j / 2) - 2) * B.rate) ≤ ↑(2 ^ 34 * (B.T (j / 2 + 1) - B.share (j / 2) - (B.T (j / 2) + B.share (j / 2)))) ∧ ∀ r < 512, |… - ↑(B.len (j / 2) - 2) * (2 * ↑r + 1)| ≤ ↑(B.len (j / 2) - 2) → ∃ b, B.peak (j / 2) r = b / 2 ^ 12 + 1 ∧ Good (load t s c) b ((B.len (j / 2) - 2) * B.rate)
  have l : 2 ≤ B.len (j / 2) := by fl [h0, h1]
  specialize m (show B.len (j / 2) - 2 ≤ 2 * B.radius (j / 2) by fl [h.Y_eq hk])
  --> m : load t s c * ↑B.rate * ↑(B.len (j / 2) - 2) ≤ load t s c * ↑B.rate * ↑(2 * B.radius (j / 2))
  rw [min_eq_right l] at p
  --> p : B.P j + 2 ^ 61 = (B.X (j / 2) + 2) * fx_grain + B.origin
  refine ⟨by fl [m, h.good_share (c := c) hk (a e) (by fl [hs])], fun r lr z => (h.good_peak (c := c) hk (a e) lr (Nat.sub_add_cancel l) ?_).imp
    fun _ g => ⟨g.1, by fl [g.2, m, load_nonneg h.ht s c B.rate]⟩⟩
  --> r : ℕ;  lr : r < 512
  --> z : |(s * 2 ^ 60 - ↑(B.P j)) * unit * 1024 - ↑(B.len (j / 2) - 2) * (2 * ↑r + 1)| ≤ ↑(B.len (j / 2) - 2)
  --> ⊢ |(place B.origin s - ↑(B.X (j / 2)) - 2) * 1024 - ↑(B.len (j / 2) - 2) * (2 * ↑r + 1)| ≤ ↑(B.len (j / 2) - 2)
  rw [place]; /-> ⊢ |(((s + 2) * 2 ^ 60 - ↑B.origin) * unit - ↑(B.X (j / 2)) - 2) * 1024 - ↑(B.len (j / 2) - 2) * (2 * ↑r + 1)| ≤ ↑(B.len (j / 2) - 2) -/ fl [z, congrArg (· * unit) (cast_eq p), grain_unit (B.X (j / 2) + 2)]

theorem piece_near (hj : j < B.n) (h0 : B.P j ≤ s * 2 ^ 60) (h1 : s * 2 ^ 60 < B.P j + B.size j) : Near (U t s) := by_contra fun n => by
  --> ⊢ False
  obtain ⟨-, l, -, p, g, -⟩ := h.piece 0 hj h0 h1
  --> l : ℕ;  p : 0 < l;  g : load t s 0 * ↑(l * B.rate) ≤ ↑(2 ^ 34 * B.weight j)
  rw [load, if_neg n] at g
  --> g : 2 ^ 65 * ↑(l * B.rate) ≤ ↑(2 ^ 34 * B.weight j)
  fl [g, Nat.mul_pos p (show 0 < B.rate by fl [B.rate_eq]), h.S_succ hj, h.T_lt (k := j / 2 + 1) (by fl [hj, B.n_eq])]

theorem rough {x r : ℕ} (C : Calm t) (hk : j / 2 < B.m) (hs : B.On (j / 2) s ∧ (j % 2 = 1 → B.At (j / 2) s)) (e : |s * 2 ^ 60 - x| ≤ r) :
    Rough (U t s) (B.rough · j x r) := by
  simp only [B.rough_eq, B.around_eq, B.state_Z, ← I.eq_1, ← J0.eq_1, ← J1.eq_1]
  generalize hr : r / fx_grain + 2 = R, hx : op__wsub _ B.origin = X
  --> R X : ℕ;  hr : r / fx_grain + 2 = R;  hx : op__wsub (op__wadd x (2 ^ 61)) B.origin = X  ⊢ (long)
  by_cases l : R < 2 ^ 20
  swap; /-> l : ¬R < 2 ^ 20  ⊢ (long) -/ exact rough_spec h.ht (fun _ => by omega) (fun _ => by omega) C
  --> l : R < 2 ^ 20  ⊢ (long)
  replace e : |place B.origin s - (x + 2 ^ 61 - B.origin) * unit| ≤ R - 1 := by rw [place]; /-> ⊢ |((s + 2) * 2 ^ 60 - ↑B.origin) * unit - (↑x + 2 ^ 61 - ↑B.origin) * unit| ≤ ↑R - 1 -/ fl [mul_abs e abs_unit, div_grain r, hr]
  have b : |(x + 2 ^ 61 - B.origin) * unit - 2 ^ 44| ≤ 2 ^ 44 := by fl [e, l, hs.1, h.X_le hk, B.Y_le (j / 2), h.at_lt (B.I (j / 2) + 1)]
  obtain ⟨_, o, -⟩ := (h.line 0).2.2 (by fl [h.sizes])
  --> o : bd_knot (B.lst 0) (bd_pos t (B.index 0)) = B.origin + w✝  ⊢ (long)
  replace b : B.origin ≤ x + 2 ^ 61 ∧ x + 2 ^ 61 ≤ B.origin + 2 ^ 63 ∧ B.origin < 2 ^ 63 := by
    fl [mul_abs b (abs_nat fx_grain), grain_unit (x + 2 ^ 61 - B.origin), grain_le, o, knot_spec (B.lst_lt 0) (cell h.ht (h.read (n := 0) (by fl [h.sizes])).1).lt]
  replace hx : X = (x + 2 ^ 61 - B.origin : ℝ) := by subst hx; clear * - b; /-> ⊢ ↑(op__wsub (op__wadd x (2 ^ 61)) B.origin) = ↑x + 2 ^ 61 - ↑B.origin -/ wr Wr.eq [b]
  replace e : |place B.origin s - (X / fx_grain : ℕ)| ≤ R := by fl [hx ▸ e, div_grain X]
  obtain ⟨m, k, v, W, p, q, -⟩ := h.between (h.triple hk).1 (h.in_own hk hs.1) (.inl l) e
  --> m : X / fx_grain < 2 ^ 45
  --> k : |(U t s).dp * 2 ^ 15| ≤ ↑(bd_tilt (B.H (B.I (j / 2)))) ∧ bd_tilt (B.H (B.I (j / 2))) < 2 ^ 32
  --> v : ℝ;  W : Wr (bd_level (B.H (B.I (j / 2))) (op__wsub (X / fx_grain) (B.at (B.I (j / 2))))) v
  --> p : |(U t s).p * 2 ^ 75 * unit - v| ≤ ↑(bd_spread (B.H (B.I (j / 2))) (op__wsub (X / fx_grain) (B.at (B.I (j / 2)))) R)
  --> q : bd_spread (B.H (B.I (j / 2))) (op__wsub (X / fx_grain) (B.at (B.I (j / 2)))) R < 2 ^ 60  ⊢ (long)
  rw [Nat.mod_eq_of_lt l, Nat.mod_eq_of_lt (b := 2 ^ 29) (by fl [k])]
  refine rough_spec h.ht (fun _ => ?_) (fun _ z => and_assoc.1 ⟨h.peak (h.triple hk) (hs.2 (by fl [z])) (by fl [m]) e, by fl [k]⟩) C
  --> x✝ : R / 2 ^ 20 = 0  ⊢ (long)
  generalize bd_spread .. = E, bd_level .. = L at p q W
  --> E L : ℕ;  p : |(U t s).p * 2 ^ 75 * unit - v| ≤ ↑E;  q : E < 2 ^ 60;  W : Wr L v
  --> ⊢ ↑((if op__wsub L E < 2 ^ 63 then op__wsub L E else 0) / (2 ^ 27 / fx_grain)) ≤ 2 ^ 48 * (U t s).p ∧ 2 ^ 48 * (U t s).p ≤ ↑(op__wadd L E / (2 ^ 27 / fx_grain) + 1)
  have z : 0 < 2 ^ 27 * unit := by fl [unit_pos]
  have w := @Wr.nat E (by fl [q])
  --> w : Wr E ↑E
  replace p := And.intro p (And.intro q (p_le h.ht s))
  --> p : |(U t s).p * 2 ^ 75 * unit - v| ≤ ↑E ∧ E < 2 ^ 60 ∧ 0 < (U t s).p * unit ∧ (U t s).p * unit ≤ 1 / 2 ^ 29
  have ⟨i, lo⟩ := (W.sub w).mod
  --> i : ℤ;  lo : |v - ↑E - ↑(op__wsub L E) - ↑i * 2 ^ 64| ≤ 0
  refine ⟨(div_fact ..).1.trans ?_, le_trans ?_ ((div_fact ..).2.le.trans (Nat.cast_succ _).ge)⟩ <;> simp only [pow_grain 27, div_le_iff₀ z, le_div_iff₀ z]
  --> ⊢ ↑(if op__wsub L E < 2 ^ 63 then op__wsub L E else 0) ≤ 2 ^ 48 * (U t s).p * (2 ^ 27 * unit)
  · fl [p, lo, le_or_gt 0 i]
  --> ⊢ 2 ^ 48 * (U t s).p * (2 ^ 27 * unit) ≤ ↑(op__wadd L E)
  · fl [p, (W.add w).eq ⟨rfl, by fl [p]⟩]

theorem spec : Spec t blk scale B.n B.total B.P B.size B.S B.weight B.find B.cap B.rough := by
  have n := B.n_eq
  --> n : B.n = 2 * B.m
  have z := h.m.1
  --> z : 0 < B.m
  have a : B.P 0 = bd_start t blk := by have := B.origin_add; rw [B.P_eq, Nat.zero_div, h.X0, Nat.zero_mod, Nat.zero_mul, Nat.min_zero, Nat.add_zero]; /-> this : B.origin + 2 ^ 40 * fx_grain = bd_start t blk + 2 ^ 61  ⊢ 2 ^ 40 * fx_grain + B.origin - 2 ^ 61 = bd_start t blk -/ omega
  have b : B.P B.n = bd_start t (blk + 1) := by
    rw [B.P_eq, n, Nat.mul_mod_right, Nat.mul_div_right _ two_pos, Nat.zero_mul, Nat.min_zero, Nat.add_zero, h.Xm, Nat.add_sub_cancel, B.hi_eq]
  refine ⟨a, b, fun _ l => (h.P_add l).2, B.S_eq 0, B.total_eq.symm, fun _ l => (h.S_succ l).1, by fl [n, h.sizes], h.found, fun s h0 h1 => ?_, fun {k s c} T l hc h0 h1 => ?_⟩
  --> s : ℝ;  h0 : ↑(bd_start t blk) ≤ s * 2 ^ 60;  h1 : s * 2 ^ 60 < ↑(bd_start t (blk + 1))
  --> ⊢ Near (U t s)
  · obtain ⟨j, l, h0, h1⟩ := Set.mem_iUnion₂.1 (Ico_subset_biUnion_Ico B.n (fun i => (B.P i : ℝ)) ⟨a ▸ h0, b ▸ h1⟩)
    --> j : ℕ;  l : j ∈ Finset.range B.n;  h0 : ↑(B.P j) ≤ s * 2 ^ 60;  h1 : s * 2 ^ 60 < ↑(B.P (j + 1))
    rw [Finset.mem_range] at l
    --> l : j < B.n
    rw [(h.P_add l).2, Nat.cast_add] at h1
    --> h1 : s * 2 ^ 60 < ↑(B.P j) + ↑(B.size j)
    exact h.piece_near l h0 h1
  --> k : ℕ;  s c : ℝ;  T : Tame t;  l : k < B.n;  hc : c ∈ Set.Icc 0 1;  h0 : ↑(B.P k) ≤ s * 2 ^ 60
  --> h1 : s * 2 ^ 60 < ↑(B.P k) + ↑(B.size k)
  --> ⊢ ↑scale * energy (U t s) c * ↑(B.size k) ≤ 2 ^ 36 * ↑(B.weight k) ∧ (∀ r < 512, |(s * 2 ^ 60 - ↑(B.P k)) * 1024 - ↑(B.size k) * (2 * ↑r + 1)| ≤ ↑(B.size k) → ↑scale * energy (U t s) c * ↑(B.size k) ≤ 2 ^ 14 * ↑(B.cap k r)) ∧ ∀ (x r : ℕ), |s * 2 ^ 60 - ↑x| ≤ ↑r → Rough (U t s) fun x_1 => B.rough x_1 k x r
  obtain ⟨hs, m, e, -, g, f⟩ := h.piece c l h0 h1
  --> hs : B.On (k / 2) s ∧ (k % 2 = 1 → B.At (k / 2) s);  m : ℕ;  e : B.size k = m * fx_grain
  --> g : load t s c * ↑(m * B.rate) ≤ ↑(2 ^ 34 * B.weight k)
  --> f : ∀ r < 512, |(s * 2 ^ 60 - ↑(B.P k)) * unit * 1024 - ↑m * (2 * ↑r + 1)| ≤ ↑m → ∃ b, B.cap k r = b / 2 ^ 12 + 1 ∧ Good (load t s c) b (m * B.rate)
  have R {b} (g) := h.rate_le (l := m) (b := b) g (h.piece_near l h0 h1) (T.calm h.ht) hc
  --> R : ∀ {b : ℕ}, load t s c * ↑(m * B.rate) ≤ ↑b → ↑scale * energy (U t s) c * ↑(m * fx_grain) ≤ 4 * ↑b
  rw [e]
  --> ⊢ ↑scale * energy (U t s) c * ↑(m * fx_grain) ≤ 2 ^ 36 * ↑(B.weight k) ∧ (∀ r < 512, |(s * 2 ^ 60 - ↑(B.P k)) * 1024 - ↑(m * fx_grain) * (2 * ↑r + 1)| ≤ ↑(m * fx_grain) → ↑scale * energy (U t s) c * ↑(m * fx_grain) ≤ 2 ^ 14 * ↑(B.cap k r)) ∧ …
  refine ⟨by fl [R g], fun r lr z => ?_, fun _ _ => h.rough (T.calm h.ht) (by fl [l, n]) hs⟩
  --> r : ℕ;  lr : r < 512
  --> z : |(s * 2 ^ 60 - ↑(B.P k)) * 1024 - ↑(m * fx_grain) * (2 * ↑r + 1)| ≤ ↑(m * fx_grain)
  --> ⊢ ↑scale * energy (U t s) c * ↑(m * fx_grain) ≤ 2 ^ 14 * ↑(B.cap k r)
  have ⟨b, e, f⟩ := f r lr (by fl [mul_abs z abs_unit, grain_unit m, grain_unit (m * r)])
  --> b : ℕ;  e : B.cap k r = b / 2 ^ 12 + 1;  f : Good (load t s c) b (m * B.rate)
  fl [e, @R b (by fl [f, g, h.S_succ l, h.T_lt (k := k / 2 + 1) (by fl [l, n])])]

end Ok
end Bd.Stream
end

section -- Core.Catch
/-! A calculus of upper bounds on the probability that a randomised test passes.
It uses outer measure, so no test needs to be proved measurable. -/

namespace Lyap
noncomputable section
open MeasureTheory ProbabilityTheory Chance Finset

/-- The probability that the test passes. -/
def pass (q : Draw → Prop) : ℝ := law.real {d | q d}

/-- The probability that the test raises an alarm. -/
def alarm (q : Draw → Prop) : ℝ := 1 - pass q

theorem pass_nonneg (q : Draw → Prop) : 0 ≤ pass q := measureReal_nonneg

theorem pass_le_one (q : Draw → Prop) : pass q ≤ 1 := measureReal_le_one

theorem pass_mono {q q' : Draw → Prop} (h : ∀ d, q d → q' d) : pass q ≤ pass q' := measureReal_mono h

theorem alarm_nonneg (q : Draw → Prop) : 0 ≤ alarm q := sub_nonneg.2 (pass_le_one q)

theorem alarm_le_one (q : Draw → Prop) : alarm q ≤ 1 := sub_le_self _ (pass_nonneg q)

theorem alarm_mono {q q' : Draw → Prop} (h : ∀ d, q d → q' d) : alarm q' ≤ alarm q :=
  sub_le_sub_left (pass_mono h) 1

theorem alarm_eq_one {q : Draw → Prop} (h : ∀ d, ¬q d) : alarm q = 1 := by simp [alarm, pass, h]

theorem indep_reindex {ι κ : Type} (f : ι × κ → List ℕ × ℕ) (hf : f.Injective) :
    iIndepFun (fun i (d : Draw) k => d (f (i, k))) law := by
  … (left out)
  --> ⊢ Measure.map (fun ω i k => ω (f (i, k))) law = Measure.infinitePi fun i => Measure.map (fun d k => d (f (i, k))) law
  have h (i : ι) : law.map (fun d k => d (f (i, k))) = .infinitePi fun _ => volume :=
    Measure.map_infinitePi_infinitePi_of_inj (f := fun k => f (i, k)) (hf.comp (Prod.mk_right_injective i))
  simp only [h]
  … (left out)
  rfl

theorem indep_randint_part (j n i : ℕ) : IndepFun (randint · j n) (part · i) law := by
  have h := (indep_reindex (fun k : Bool × List ℕ × ℕ =>
    if k.1 then (i :: k.2.1, k.2.2) else (k.2.1.map (· + (i + 1)), k.2.2)) (by
      have inj := (add_left_injective (i + 1)).list_map
      --> inj : Function.Injective (List.map fun x => x + (i + 1))
      rintro ⟨_ | _, l, a⟩ ⟨_ | _, m, b⟩ h
      --> l : List ℕ;  a : ℕ;  m : List ℕ;  b : ℕ
      --> ⊢ (false, l, a) = (false, m, b)
      · simpa [inj.eq_iff] using h
      --> l : List ℕ;  a : ℕ;  m : List ℕ;  b : ℕ
      --> ⊢ (false, l, a) = (true, m, b)
      · cases l <;> simp at h; /-> h : (head✝ + (i + 1) = i ∧ List.map (fun x => x + (i + 1)) tail✝ = m) ∧ a = b  ⊢ (false, head✝ :: tail✝, a) = (true, m, b) -/ omega
      --> l : List ℕ;  a : ℕ;  m : List ℕ;  b : ℕ
      --> ⊢ (true, l, a) = (false, m, b)
      · cases m <;> simp at h; /-> h : (i = head✝ + (i + 1) ∧ l = List.map (fun x => x + (i + 1)) tail✝) ∧ a = b  ⊢ (true, l, a) = (false, head✝ :: tail✝, b) -/ omega
      --> l : List ℕ;  a : ℕ;  m : List ℕ;  b : ℕ
      --> ⊢ (true, l, a) = (true, m, b)
      · simpa using h)).indepFun Bool.false_ne_true
  --> h : (fun d k => d (if (false, k).1 = true then (i :: (false, k).2.1, (false, k).2.2) else (List.map (fun x => x + (i + 1)) (false, k).2.1, (false, k).2.2))) ⟂ᵢ[law] fun d k => d (if (true, k).1 = true then (i :: (true, k).2.1, (true, k).2.2) else (List.map (fun x => x + (i + 1)) (true, k).2.1, (true, k).2.2))
  exact h.comp (measurable_randint j n) measurable_id

theorem pass_hull (j i : ℕ) {n : ℕ} (hn : 0 < n) (q : ℕ → Draw → Prop) :
    pass (fun d => part d i ∈ toMeasurable law {e | q (randint d j n) e}) ≤ (∑ r ∈ range n, pass (q r)) / n := by
  refine (measureReal_mono (s₂ := ⋃ r ∈ range n,
    (randint · j n) ⁻¹' {r} ∩ (part · i) ⁻¹' toMeasurable law {e | q r e}) (fun d hd => ?_) (measure_ne_top _ _)).trans
    ((measureReal_biUnion_finset_le _ _).trans_eq ?_)
  --> d : Draw;  hd : d ∈ {d | (fun d => part d i ∈ toMeasurable law {e | q (randint d j n) e}) d}
  --> ⊢ d ∈ ⋃ r ∈ range n, (fun x => randint x j n) ⁻¹' {r} ∩ (fun x => part x i) ⁻¹' toMeasurable law {e | q r e}
  · exact Set.mem_iUnion₂.2 ⟨_, mem_range.2 (randint_lt d j hn), rfl, hd⟩
  --> ⊢ ∑ p ∈ range n, law.real ((fun x => randint x j n) ⁻¹' {p} ∩ (fun x => part x i) ⁻¹' toMeasurable law {e | q p e}) = (∑ r ∈ range n, pass (q r)) / ↑n
  rw [sum_div]
  --> ⊢ … = ∑ i ∈ range n, pass (q i) / ↑n
  refine sum_congr rfl fun r hr => ?_
  --> r : ℕ;  hr : r ∈ range n
  --> ⊢ law.real ((fun x => randint x j n) ⁻¹' {r} ∩ (fun x => part x i) ⁻¹' toMeasurable law {e | q r e}) = pass (q r) / ↑n
  rw [Measure.real, (indep_randint_part j n i).measure_inter_preimage_eq_mul _ _ (.singleton r)
    (measurableSet_toMeasurable _ _), (law_part i).measure_preimage (measurableSet_toMeasurable _ _).nullMeasurableSet,
    measure_toMeasurable, ENNReal.toReal_mul, ← one_div_mul_eq_div, ← law_randint j (mem_range.1 hr)]
  --> ⊢ (law ((fun x => randint x j n) ⁻¹' {r})).toReal * (law {e | q r e}).toReal = law.real {d | randint d j n = r} * pass (q r)
  rfl

/-- Draw a number, and continue with a part. -/
theorem pass_bind (j i : ℕ) {n : ℕ} (hn : 0 < n) (q : ℕ → Draw → Prop) :
    pass (fun d => q (randint d j n) (part d i)) ≤ (∑ r ∈ range n, pass (q r)) / n :=
  (pass_mono fun _ h => subset_toMeasurable _ _ h).trans (pass_hull j i hn q)

theorem mean_alarm {n : ℕ} (hn : 0 < n) (q : ℕ → Draw → Prop) :
    (∑ r ∈ range n, alarm (q r)) / n = 1 - (∑ r ∈ range n, pass (q r)) / n := by
  simp [alarm, sub_div, hn.ne']

theorem alarm_bind (j i : ℕ) {n : ℕ} (hn : 0 < n) (q : ℕ → Draw → Prop) :
    (∑ r ∈ range n, alarm (q r)) / n ≤ alarm fun d => q (randint d j n) (part d i) :=
  (mean_alarm hn q).trans_le (sub_le_sub_left (pass_bind j i hn q) 1)

theorem pass_part (i : ℕ) (q : Draw → Prop) : pass (fun d => q (part d i)) ≤ pass q := by
  simpa using pass_bind 0 i one_pos fun _ => q

theorem alarm_part (i : ℕ) (q : Draw → Prop) : alarm q ≤ alarm fun d => q (part d i) :=
  sub_le_sub_left (pass_part i q) 1

/-- Independent trials: trial `i` uses the draw's `i`-th number and its `i`-th part. -/
theorem pass_all_bind (s : Finset ℕ) {m : ℕ → ℕ} (hm : ∀ i ∈ s, 0 < m i) (q : ℕ → ℕ → Draw → Prop) :
    pass (fun d => ∀ i ∈ s, q i (randint d i (m i)) (part d i)) ≤ ∏ i ∈ s, (∑ r ∈ range (m i), pass (q i r)) / m i := by
  have h := (indep_reindex (fun k : ℕ × Option (List ℕ × ℕ) => k.2.elim ([], k.1) fun l => (k.1 :: l.1, l.2))
    (by rintro ⟨i, _ | l⟩ ⟨j, _ | m⟩ <;> simp +contextual [Prod.ext_iff])).comp
    (fun i e => (randint (fun _ => e none) 0 (m i), fun k => e (some k)))
    fun i => ((measurable_randint 0 _).comp (by fun_prop)).prodMk (by fun_prop)
  --> h : iIndepFun (fun i => (fun e => (randint (fun x => e none) 0 (m i), fun k => e (some k))) ∘ fun d k => d ((i, k).2.elim ([], (i, k).1) fun l => ((i, k).1 :: l.1, l.2))) law
  replace h := h.measure_inter_preimage_eq_mul s (sets := fun i => {p | p.2 ∈ toMeasurable law {e | q i p.1 e}})
    fun i _ => Measurable.setOf (measurable_from_prod_countable_right fun r => (measurableSet_toMeasurable law {e | q i r e}).mem)
  --> h : law (⋂ i ∈ s, (… ∘ …) ⁻¹' {p | p.2 ∈ toMeasurable law {e | q i p.1 e}}) = ∏ i ∈ s, law (((fun e => (randint (fun x => e none) 0 (m i), fun k => e (some k))) ∘ fun d k => d ((i, k).2.elim ([], (i, k).1) fun l => ((i, k).1 :: l.1, l.2))) ⁻¹' {p | p.2 ∈ toMeasurable law {e | q i p.1 e}})
  replace h := congrArg ENNReal.toReal h
  --> h : (law …).toReal = (∏ i ∈ s, …).toReal
  rw [ENNReal.toReal_prod] at h
  --> h : … = ∏ i ∈ s, (law …).toReal
  … (left out)
    fun i hi => pass_hull i i (hm i hi) (q i)))
  --> d : Draw;  hd : d ∈ {d | (fun d => ∀ i ∈ s, q i (randint d i (m i)) (part d i)) d}
  --> ⊢ d ∈ ⋂ i ∈ s, ((fun e => (randint (fun x => e none) 0 (m i), fun k => e (some k))) ∘ fun d k => d ((i, k).2.elim ([], (i, k).1) fun l => ((i, k).1 :: l.1, l.2))) ⁻¹' {p | p.2 ∈ toMeasurable law {e | q i p.1 e}}
  exact Set.mem_iInter₂.2 fun i hi => subset_toMeasurable _ _ (hd i hi)

theorem pass_all (s : Finset ℕ) (q : ℕ → Draw → Prop) :
    pass (fun d => ∀ i ∈ s, q i (part d i)) ≤ ∏ i ∈ s, pass (q i) := by
  simpa using pass_all_bind s (m := fun _ => 1) (by simp) fun i _ => q i

/-- The test passes with probability at most `exp (-H)`. -/
def Hazard (H : ℝ) (q : Draw → Prop) : Prop := pass q ≤ Real.exp (-H)

theorem hazard_alarm (q : Draw → Prop) : Hazard (alarm q) q := by
  simpa [Hazard, alarm] using Real.one_sub_le_exp_neg (alarm q)

theorem Hazard.mono {H H' : ℝ} {q q' : Draw → Prop} (h : Hazard H q) (hH : H' ≤ H) (hq : ∀ d, q' d → q d) :
    Hazard H' q' := (pass_mono hq).trans (le_trans h (by gcongr))

theorem hazard_all {n : ℕ} {H : ℕ → ℝ} {q : ℕ → Draw → Prop} (h : ∀ i < n, Hazard (H i) (q i)) :
    Hazard (∑ i ∈ range n, H i) fun d => ∀ i < n, q i (part d i) := by
  simp only [Hazard, ← mem_range, ← sum_neg_distrib, Real.exp_sum] at h ⊢
  --> h : ∀ i ∈ range n, pass (q i) ≤ Real.exp (-H i)
  --> ⊢ (pass fun d => ∀ i ∈ range n, q i (part d i)) ≤ ∏ x ∈ range n, Real.exp (-H x)
  exact (pass_all _ q).trans (prod_le_prod (fun _ _ => pass_nonneg _) h)

theorem hazard_all_bind {n : ℕ} {m : ℕ → ℕ} (hm : ∀ i < n, 0 < m i) (q : ℕ → ℕ → Draw → Prop) :
    Hazard (∑ i ∈ range n, (∑ r ∈ range (m i), alarm (q i r)) / m i)
      fun d => ∀ i < n, q i (randint d i (m i)) (part d i) := by
  simp only [Hazard, ← mem_range, ← sum_neg_distrib, Real.exp_sum]
  --> ⊢ (pass fun d => ∀ i ∈ range n, q i (randint d i (m i)) (part d i)) ≤ ∏ x ∈ range n, Real.exp (-((∑ r ∈ range (m x), alarm (q x r)) / ↑(m x)))
  refine (pass_all_bind _ (by simpa) q).trans (prod_le_prod
    (fun _ _ => div_nonneg (sum_nonneg fun _ _ => pass_nonneg _) (Nat.cast_nonneg _)) fun i hi => ?_)
  --> i : ℕ;  hi : i ∈ range n
  --> ⊢ (∑ r ∈ range (m i), pass (q i r)) / ↑(m i) ≤ Real.exp (-((∑ r ∈ range (m i), alarm (q i r)) / ↑(m i)))
  refine le_trans ?_ (Real.one_sub_le_exp_neg _)
  --> ⊢ (∑ r ∈ range (m i), pass (q i r)) / ↑(m i) ≤ 1 - (∑ r ∈ range (m i), alarm (q i r)) / ↑(m i)
  rw [mean_alarm (hm i (mem_range.1 hi)), sub_sub_cancel]

theorem Hazard.and {H H' : ℝ} {q q' : Draw → Prop} (h : Hazard H q) (h' : Hazard H' q') :
    Hazard (H + H') fun d => q (part d 0) ∧ q' (part d 1) := by
  refine (hazard_all (n := 2) (H := fun i => if i = 0 then H else H') (q := fun i => if i = 0 then q else q')
    fun i _ => by split_ifs <;> assumption).mono (by simp [sum_range_succ]) fun d hd i hi => ?_
  --> d : Draw;  hd : q (part d 0) ∧ q' (part d 1);  i : ℕ;  hi : i < 2
  --> ⊢ (if i = 0 then q else q') (part d i)
  interval_cases i
  --> hi : 0 < 2  ⊢ (if 0 = 0 then q else q') (part d 0)
  exacts [hd.1, hd.2]

/-- How `Facts` is used. -/
theorem Hazard.lt {H : ℝ} {q : Draw → Prop} (h : Hazard H q) (hq : (1 : ℝ) / 10 ^ 9 < law.real {d | q d}) :
    H < 20.7233 := by
  have k := (Real.log_lt_iff_lt_exp (by norm_num)).2 (hq.trans_le h)
  --> k : Real.log (1 / 10 ^ 9) < -H
  rw [show (1 : ℝ) / 10 ^ 9 = 1.073741824 / 2 ^ 30 by norm_num, Real.log_div (by norm_num) (by norm_num),
    Real.log_pow] at k
  --> k : Real.log 1.073741824 - ↑30 * Real.log 2 < -H
  have : (0.07112 : ℝ) ≤ Real.log 1.073741824 := (Real.le_log_iff_exp_le (by norm_num)).2
    ((Real.exp_bound' (n := 3) (by norm_num) (by norm_num) (by norm_num)).trans (by norm_num [sum_range_succ, Nat.factorial]))
  push_cast at k
  --> k : Real.log 1.073741824 - 30 * Real.log 2 < -H
  linarith [Real.log_two_lt_d9]

/-! ### Annihilation -/

/-- The share of the positive mass `a` that survives when `b` is added. -/
def survive (a b : ℝ) : ℝ := if 0 < a then min 1 (max 0 (1 + b / a)) else 0

theorem survive_nonneg (a b : ℝ) : 0 ≤ survive a b := by unfold survive; /-> ⊢ 0 ≤ if 0 < a then min 1 (max 0 (1 + b / a)) else 0 -/ split_ifs <;> simp

theorem survive_le_one (a b : ℝ) : survive a b ≤ 1 := by unfold survive; /-> ⊢ (if 0 < a then min 1 (max 0 (1 + b / a)) else 0) ≤ 1 -/ split_ifs <;> simp

theorem mul_survive (a b : ℝ) : a⁺ * survive a b = min a⁺ (a + b)⁺ := by
  unfold survive
  --> ⊢ (a⁺ * if 0 < a then min 1 (max 0 (1 + b / a)) else 0) = min a⁺ (a + b)⁺
  split_ifs with h
  --> h : 0 < a  ⊢ a⁺ * min 1 (max 0 (1 + b / a)) = min a⁺ (a + b)⁺
  · rw [posPart_of_nonneg h.le, mul_min_of_nonneg _ _ h.le, mul_max_of_nonneg _ _ h.le, mul_add,
      mul_div_cancel₀ _ h.ne', mul_one, mul_zero, max_comm, posPart_def]
  --> h : ¬0 < a  ⊢ a⁺ * 0 = min a⁺ (a + b)⁺
  · simp [posPart_of_nonpos (not_lt.1 h), posPart_nonneg]

theorem survive_merge (a b : ℝ) : (a + b)⁺ ≤ a⁺ * survive a b + b⁺ * survive b a := by
  simp only [mul_survive, add_comm b]
  --> ⊢ (a + b)⁺ ≤ min a⁺ (a + b)⁺ + min b⁺ (a + b)⁺
  simp only [posPart_def]
  --> ⊢ max (a + b) 0 ≤ min (max a 0) (max (a + b) 0) + min (max b 0) (max (a + b) 0)
  grind

/-- One step of a climb. `a'` and `b'` are upper bounds for the current node and its sibling. The program may stop
only if `(r + 1) * a' + n * b' ≤ 0`, where `r` is the random number. Otherwise it must continue with `k r`. -/
theorem alarm_step {q : Draw → Prop} (k : ℕ → Draw → Prop) {a b a' b' c : ℝ} (j i : ℕ) {n : ℕ} (hn : 0 < n)
    (ha : a ≤ a') (hb : b ≤ b') (hc : 0 ≤ c) (hk : ∀ r, c ≤ alarm (k r))
    (h : ∀ d, q d → 0 < (randint d j n + 1) * a' + n * b' → k (randint d j n) (part d i)) :
    survive a b * c ≤ alarm q := by
  have hn' : (0 : ℝ) < n := by positivity
  refine le_trans ?_ ((alarm_bind j i hn fun r e => 0 < (r + 1) * a' + n * b' → k r e).trans (alarm_mono h))
  --> ⊢ survive a b * c ≤ (∑ r ∈ range n, alarm fun e => 0 < (↑r + 1) * a' + ↑n * b' → k r e) / ↑n
  have key (m : ℕ) (hm : m ≤ n) : (m - n * (1 - survive a b)) * c ≤
      ∑ r ∈ range m, alarm fun e => 0 < (r + 1) * a' + n * b' → k r e := by
    induction m with
    --> hm : 0 ≤ n
    --> ⊢ (↑0 - ↑n * (1 - survive a b)) * c ≤ ∑ r ∈ range 0, alarm fun e => 0 < (↑r + 1) * a' + ↑n * b' → k r e
    | zero => simpa using mul_nonneg (mul_nonneg hn'.le (sub_nonneg.2 (survive_le_one a b))) hc
    | succ m ih =>
      --> ih : m ≤ n → (↑m - ↑n * (1 - survive a b)) * c ≤ ∑ r ∈ range m, alarm fun e => 0 < (↑r + 1) * a' + ↑n * b' → k r e
      --> hm : m + 1 ≤ n  ⊢ (↑(m + 1) - ↑n * (1 - survive a b)) * c ≤ ∑ r ∈ range (m + 1), …
      rcases le_or_gt ((m + 1 : ℕ) - n * (1 - survive a b)) 0 with e | e
      --> e : ↑(m + 1) - ↑n * (1 - survive a b) ≤ 0
      · exact (mul_nonpos_of_nonpos_of_nonneg e hc).trans (sum_nonneg fun _ _ => alarm_nonneg _)
      --> e : 0 < ↑(m + 1) - ↑n * (1 - survive a b)
      have hm' : ((m + 1 : ℕ) : ℝ) ≤ n := by gcongr
      have s0 : 0 < survive a b := by nlinarith
      have a0 : 0 < a := by by_contra a0; /-> a0 : ¬0 < a  ⊢ False -/ simp [survive, a0] at s0
      have s1 : a * survive a b ≤ a + b := by
        have := mul_survive a b
        --> this : a⁺ * survive a b = min a⁺ (a + b)⁺
        have := mul_pos a0 s0
        --> this : 0 < a * survive a b
        rw [posPart_of_nonneg a0.le, posPart_def] at *
        --> this✝ : a * survive a b = min a (max (a + b) 0)
        grind
      push_cast at e ⊢
      --> e : 0 < ↑m + 1 - ↑n * (1 - survive a b)  ⊢ (↑m + 1 - ↑n * (1 - survive a b)) * c ≤ …
      have : 0 < (m + 1) * a' + n * b' := by
        linear_combination (m + 1 : ℝ) * ha + (n : ℝ) * hb + (n : ℝ) * s1 + a * e
      simp only [sum_range_succ, this, true_imp_iff]
      --> ⊢ … ≤ (∑ r ∈ range m, …) + alarm fun e => k m e
      linarith [ih (by omega), hk m]
  rw [le_div_iff₀ hn']
  --> ⊢ survive a b * c * ↑n ≤ ∑ r ∈ range n, alarm fun e => 0 < (↑r + 1) * a' + ↑n * b' → k r e
  linarith [key n le_rfl]

/-- The other child of node `i / 2`. -/
def sib (i : ℕ) : ℕ := i + 1 - 2 * (i % 2)

/-- The share of node `i` of level `j` that survives the next `m` merges of a binary tree. -/
def share (X : ℕ → ℕ → ℝ) : ℕ → ℕ → ℕ → ℝ
  | 0, _, _ => 1
  | m + 1, j, i => survive (X j i) (X j (sib i)) * share X m (j + 1) (i / 2)

theorem share_nonneg (X : ℕ → ℕ → ℝ) (m j i : ℕ) : 0 ≤ share X m j i := by
  induction m generalizing j i with
  --> ⊢ 0 ≤ share X 0 j i
  | zero => exact zero_le_one
  --> ih : ∀ (j i : ℕ), 0 ≤ share X m j i  ⊢ 0 ≤ share X (m + 1) j i
  | succ m ih => exact mul_nonneg (survive_nonneg _ _) (ih _ _)

theorem le_sum_share {X : ℕ → ℕ → ℝ} (h : ∀ j i, X (j + 1) i ≤ X j (2 * i) + X j (2 * i + 1)) (m j : ℕ) :
    (X (j + m) 0)⁺ ≤ ∑ i ∈ range (2 ^ m), (X j i)⁺ * share X m j i := by
  induction m generalizing j with
  --> ⊢ (X (j + 0) 0)⁺ ≤ ∑ i ∈ range (2 ^ 0), (X j i)⁺ * share X 0 j i
  | zero => simp [share]
  | succ m ih =>
    --> ih : ∀ (j : ℕ), (X (j + m) 0)⁺ ≤ ∑ i ∈ range (2 ^ m), (X j i)⁺ * share X m j i
    --> ⊢ (X (j + (m + 1)) 0)⁺ ≤ ∑ i ∈ range (2 ^ (m + 1)), (X j i)⁺ * share X (m + 1) j i
    rw [pow_succ', show j + (m + 1) = j + 1 + m by omega]
    --> ⊢ (X (j + 1 + m) 0)⁺ ≤ ∑ i ∈ range (2 * 2 ^ m), (X j i)⁺ * share X (m + 1) j i
    refine (ih (j + 1)).trans ?_
    --> ⊢ ∑ i ∈ range (2 ^ m), (X (j + 1) i)⁺ * share X m (j + 1) i ≤ …
    induction 2 ^ m with
    --> ⊢ ∑ i ∈ range 0, (X (j + 1) i)⁺ * share X m (j + 1) i ≤ ∑ i ∈ range (2 * 0), (X j i)⁺ * share X (m + 1) j i
    | zero => simp
    | succ n ih =>
      --> n : ℕ
      --> ih : ∑ i ∈ range n, (X (j + 1) i)⁺ * share X m (j + 1) i ≤ ∑ i ∈ range (2 * n), (X j i)⁺ * share X (m + 1) j i
      --> ⊢ ∑ i ∈ range (n + 1), … ≤ ∑ i ∈ range (2 * (n + 1)), (X j i)⁺ * share X (m + 1) j i
      rw [mul_add, mul_one, sum_range_succ, sum_range_succ, sum_range_succ]
      --> ⊢ ∑ x ∈ range n, (X (j + 1) x)⁺ * share X m (j + 1) x + (X (j + 1) n)⁺ * share X m (j + 1) n ≤ ∑ x ∈ range (2 * n), (X j x)⁺ * share X (m + 1) j x + (X j (2 * n))⁺ * share X (m + 1) j (2 * n) + (X j (2 * n + 1))⁺ * share X (m + 1) j (2 * n + 1)
      rw [share, share, show sib (2 * n) = 2 * n + 1 by unfold sib; omega, show sib (2 * n + 1) = 2 * n by unfold sib; /-> ⊢ 2 * n + 1 + 1 - 2 * ((2 * n + 1) % 2) = 2 * n -/ omega,
        show 2 * n / 2 = n by omega, show (2 * n + 1) / 2 = n by omega]
      --> ⊢ … ≤ … + (X j (2 * n))⁺ * (survive (X j (2 * n)) (X j (2 * n + 1)) * share X m (j + 1) n) + (X j (2 * n + 1))⁺ * (survive (X j (2 * n + 1)) (X j (2 * n)) * share X m (j + 1) n)
      have := share_nonneg X m (j + 1) n
      --> this : 0 ≤ share X m (j + 1) n
      linear_combination ih + share X m (j + 1) n * (posPart_mono (h j n)).trans (survive_merge _ _)

end
end Lyap
end

section -- Core.Coins
/-! Stationary measures of a pair of maps, and infinite sequences of fair coins. -/

namespace Lyap
noncomputable section
open MeasureTheory
open scoped ENNReal

structure Stationary {α : Type*} [MeasurableSpace α] (T : Bool → α → α) (μ : Measure α) : Prop where
  measurable : ∀ b, Measurable (T b)
  eq : (2⁻¹ : ℝ≥0∞) • (μ.map (T true) + μ.map (T false)) = μ

section
variable {α : Type*} [MeasurableSpace α] {T : Bool → α → α} {μ : Measure α} (h : Stationary T μ)
include h

theorem Stationary.measure_eq {s : Set α} (hs : MeasurableSet s) :
    (μ (T true ⁻¹' s) + μ (T false ⁻¹' s)) / 2 = μ s := by
  conv_rhs => rw [← h.eq]
  --> ⊢ (μ (T true ⁻¹' s) + μ (T false ⁻¹' s)) / 2 = (2⁻¹ • (Measure.map (T true) μ + Measure.map (T false) μ)) s
  simp only [Measure.smul_apply, Measure.add_apply, Measure.map_apply (h.measurable _) hs, smul_eq_mul,
    ENNReal.div_eq_inv_mul]

theorem Stationary.map_le (b : Bool) : μ.map (T b) ≤ (2 : ℝ≥0∞) • μ := by
  conv_rhs => rw [← h.eq, smul_smul, ENNReal.mul_inv_cancel (by simp) (by simp), one_smul]
  --> ⊢ Measure.map (T b) μ ≤ Measure.map (T true) μ + Measure.map (T false) μ
  cases b
  --> ⊢ Measure.map (T false) μ ≤ Measure.map (T true) μ + Measure.map (T false) μ
  exacts [Measure.le_add_left le_rfl, Measure.le_add_right le_rfl]

theorem Stationary.ae_comp (b : Bool) {p : α → Prop} (hp : ∀ᵐ x ∂μ, p x) : ∀ᵐ x ∂μ, p (T b x) :=
  ae_of_ae_map (h.measurable b).aemeasurable ((Measure.absolutelyContinuous_of_le_smul (h.map_le b)).ae_le hp)

theorem Stationary.integrable_map (b : Bool) {g : α → ℝ} (hg : Integrable g μ) : Integrable g (μ.map (T b)) :=
  hg.of_measure_le_smul (by simp) (h.map_le b)

theorem Stationary.integrable_comp (b : Bool) {g : α → ℝ} (hg : Integrable g μ) :
    Integrable (fun x => g (T b x)) μ := (h.integrable_map b hg).comp_measurable (h.measurable b)

theorem Stationary.integrable {g : α → ℝ} (hg : Integrable g μ) :
    Integrable (fun x => (g (T true x) + g (T false x)) / 2) μ :=
  ((h.integrable_comp true hg).add (h.integrable_comp false hg)).div_const 2

theorem Stationary.integral_eq {g : α → ℝ} (hg : Integrable g μ) :
    ∫ x, (g (T true x) + g (T false x)) / 2 ∂μ = ∫ x, g x ∂μ := by
  conv_rhs => rw [← h.eq]
  --> ⊢ … = ∫ (x : α), g x ∂2⁻¹ • (Measure.map (T true) μ + Measure.map (T false) μ)
  rw [integral_smul_measure, integral_add_measure (h.integrable_map _ hg) (h.integrable_map _ hg),
    integral_map (h.measurable _).aemeasurable (h.integrable_map _ hg).1,
    integral_map (h.measurable _).aemeasurable (h.integrable_map _ hg).1, integral_div,
    integral_add (h.integrable_comp _ hg) (h.integrable_comp _ hg)]
  --> ⊢ (∫ (a : α), g (T true a) ∂μ + ∫ (a : α), g (T false a) ∂μ) / 2 = 2⁻¹.toReal • (∫ (x : α), g (T true x) ∂μ + ∫ (x : α), g (T false x) ∂μ)
  simp [div_eq_inv_mul]

theorem Stationary.lintegral_eq {g : α → ℝ≥0∞} (hg : Measurable g) :
    (∫⁻ x, g (T true x) ∂μ + ∫⁻ x, g (T false x) ∂μ) / 2 = ∫⁻ x, g x ∂μ := by
  conv_rhs => rw [← h.eq]
  --> ⊢ … = ∫⁻ (x : α), g x ∂2⁻¹ • (Measure.map (T true) μ + Measure.map (T false) μ)
  simp only [lintegral_smul_measure, lintegral_add_measure, lintegral_map hg (h.measurable _), smul_eq_mul,
    ENNReal.div_eq_inv_mul]

end

def coin : Measure Bool := (2⁻¹ : ℝ≥0∞) • (Measure.dirac true + Measure.dirac false)

instance isProbabilityMeasure_coin : IsProbabilityMeasure coin := ⟨by simp [coin, ENNReal.inv_two_add_inv_two]⟩

def coins : Measure (ℕ → Bool) := Measure.infinitePi fun _ => coin

instance isProbabilityMeasure_coins : IsProbabilityMeasure coins := by unfold coins; /-> ⊢ IsProbabilityMeasure (Measure.infinitePi fun x => coin) -/ infer_instance

def push (b : Bool) (ω : ℕ → Bool) : ℕ → Bool
  | 0 => b
  | n + 1 => ω n

/-- The first `n` coins, ordered so that `ω 0` acts first. -/
def word : ℕ → (ℕ → Bool) → List Bool
  | 0, _ => []
  | n + 1, ω => ω n :: word n ω

theorem word_push (n : ℕ) (b : Bool) (ω : ℕ → Bool) : word (n + 1) (push b ω) = word n ω ++ [b] := by
  induction n with
  --> ⊢ word (0 + 1) (push b ω) = word 0 ω ++ [b]
  | zero => rfl
  --> ih : word (n + 1) (push b ω) = word n ω ++ [b]  ⊢ word (n + 1 + 1) (push b ω) = word (n + 1) ω ++ [b]
  | succ n ih => rw [word, ih]; /-> ⊢ push b ω (n + 1) :: (word n ω ++ [b]) = word (n + 1) ω ++ [b] -/ rfl

theorem measurable_push (b : Bool) : Measurable (push b) :=
  measurable_pi_lambda _ fun n => by cases n; /-> ⊢ Measurable fun c => push b c 0 -/ exacts [measurable_const, measurable_pi_apply _]

theorem stationary_coins : Stationary push coins := by
  classical
  refine ⟨measurable_push, Measure.eq_infinitePi _ fun s t ht => ?_⟩
  --> s : Finset ℕ;  t : ℕ → Set Bool;  ht : ∀ (i : ℕ), MeasurableSet (t i)
  --> ⊢ (2⁻¹ • (Measure.map (push true) coins + Measure.map (push false) coins)) ((↑s).pi t) = ∏ i ∈ s, coin (t i)
  have h (b : Bool) : coins.map (push b) (Set.pi s t) =
      (if 0 ∈ s → b ∈ t 0 then 1 else 0) * ∏ i ∈ s.erase 0, coin (t i) := by
    rw [Measure.map_apply (measurable_push b) (.pi s.countable_toSet fun i _ => ht i)]
    --> ⊢ coins (push b ⁻¹' (↑s).pi t) = (if 0 ∈ s → b ∈ t 0 then 1 else 0) * ∏ i ∈ s.erase 0, coin (t i)
    split_ifs with h
    --> h : 0 ∈ s → b ∈ t 0  ⊢ coins (push b ⁻¹' (↑s).pi t) = 1 * ∏ i ∈ s.erase 0, coin (t i)
    · rw [one_mul, ← Finset.prod_preimage Nat.succ _ Nat.succ_injective.injOn _ (by simp; /-> ⊢ ∀ (x : ℕ), ¬x = 0 → x ∈ s → x = 0 → coin (t x) = 1 -/ tauto),
        ← Measure.infinitePi_pi (fun _ => coin) fun i _ => ht _, coins]
      --> ⊢ (Measure.infinitePi fun x => coin) (push b ⁻¹' (↑s).pi t) = (Measure.infinitePi fun x => coin) ((↑((s.erase 0).preimage Nat.succ ⋯)).pi fun i => t i.succ)
      congr 1 with ω
      --> ω : ℕ → Bool
      --> ⊢ ω ∈ push b ⁻¹' (↑s).pi t ↔ ω ∈ (↑((s.erase 0).preimage Nat.succ ⋯)).pi fun i => t i.succ
      simp only [Set.mem_preimage, Set.mem_pi, Finset.mem_coe]
      --> ⊢ (∀ i ∈ s, push b ω i ∈ t i) ↔ ∀ i ∈ (s.erase 0).preimage Nat.succ ⋯, ω i ∈ t i.succ
      rw [← Nat.and_forall_add_one]
      --> ⊢ ((0 ∈ s → push b ω 0 ∈ t 0) ∧ ∀ (n : ℕ), n + 1 ∈ s → push b ω (n + 1) ∈ t (n + 1)) ↔ …
      simpa [push] using fun _ => h
    --> h : ¬(0 ∈ s → b ∈ t 0)  ⊢ coins (push b ⁻¹' (↑s).pi t) = 0 * ∏ i ∈ s.erase 0, coin (t i)
    · rw [zero_mul]
      --> ⊢ coins (push b ⁻¹' (↑s).pi t) = 0
      exact measure_mono_null (t := ∅) (fun ω hω => h (hω 0)) measure_empty
  rw [Measure.smul_apply, Measure.add_apply, h, h, ← add_mul, smul_eq_mul, ← mul_assoc]
  --> ⊢ 2⁻¹ * ((if 0 ∈ s → true ∈ t 0 then 1 else 0) + if 0 ∈ s → false ∈ t 0 then 1 else 0) * ∏ i ∈ s.erase 0, coin (t i) = ∏ i ∈ s, coin (t i)
  by_cases h0 : 0 ∈ s
  --> h0 : 0 ∈ s
  · rw [← Finset.mul_prod_erase _ _ h0]
    --> ⊢ … = coin (t 0) * ∏ x ∈ s.erase 0, coin (t x)
    congr 1
    --> ⊢ 2⁻¹ * ((if 0 ∈ s → true ∈ t 0 then 1 else 0) + if 0 ∈ s → false ∈ t 0 then 1 else 0) = coin (t 0)
    simp [h0, coin, Set.indicator, mul_add]
  --> h0 : 0 ∉ s
  · simp [h0, mul_add, ENNReal.inv_two_add_inv_two]

theorem measurable_word {β : Type*} [MeasurableSpace β] (n : ℕ) (φ : List Bool → β) :
    Measurable fun ω => φ (word n ω) := by
  induction n generalizing φ with
  --> ⊢ Measurable fun ω => φ (word 0 ω)
  | zero => exact measurable_const (a := φ [])
  | succ n ih =>
    --> ih : ∀ (φ : List Bool → β), Measurable fun ω => φ (word n ω)
    --> ⊢ Measurable fun ω => φ (word (n + 1) ω)
    convert Measurable.ite (p := fun ω : ℕ → Bool => ω n = true) (by measurability)
      (ih fun w => φ (true :: w)) (ih fun w => φ (false :: w)) with ω
    swap
    --> ⊢ DecidablePred fun ω => ω n = true
    · infer_instance
    --> ω : ℕ → Bool
    --> ⊢ φ (word (n + 1) ω) = if ω n = true then φ (true :: word n ω) else φ (false :: word n ω)
    split_ifs with h <;> simp [word, h]

theorem integrable_word (n : ℕ) (φ : List Bool → ℝ) : Integrable (fun ω => φ (word n ω)) coins := by
  obtain ⟨C, hC⟩ := ((List.finite_length_eq Bool n).image fun w => ‖φ w‖).bddAbove
  --> C : ℝ;  hC : C ∈ upperBounds ((fun w => ‖φ w‖) '' {l | l.length = n})
  refine .of_bound (measurable_word n φ).aestronglyMeasurable C (.of_forall fun ω => hC ⟨_, ?_, rfl⟩)
  --> ω : ℕ → Bool  ⊢ word n ω ∈ {l | l.length = n}
  clear hC
  induction n <;> simp_all [word]

theorem integral_word (n : ℕ) (φ : List Bool → ℝ) : ∫ ω, φ (word n ω) ∂coins = avg n φ := by
  induction n generalizing φ with
  --> ⊢ ∫ (ω : ℕ → Bool), φ (word 0 ω) ∂coins = avg 0 φ
  | zero => simp [word]
  | succ n ih =>
    --> ih : ∀ (φ : List Bool → ℝ), ∫ (ω : ℕ → Bool), φ (word n ω) ∂coins = avg n φ
    --> ⊢ ∫ (ω : ℕ → Bool), φ (word (n + 1) ω) ∂coins = avg (n + 1) φ
    rw [← stationary_coins.integral_eq (integrable_word _ _)]
    --> ⊢ ∫ (x : ℕ → Bool), (φ (word (n + 1) (push true x)) + φ (word (n + 1) (push false x))) / 2 ∂coins = avg (n + 1) φ
    simp only [word_push]
    --> ⊢ ∫ (x : ℕ → Bool), (φ (word n x ++ [true]) + φ (word n x ++ [false])) / 2 ∂coins = avg (n + 1) φ
    rw [ih fun w => (φ (w ++ [true]) + φ (w ++ [false])) / 2, add_comm, avg_append, avg_succ, avg_zero,
      avg_div_const, avg_add]

theorem lintegral_word (n : ℕ) {φ : List Bool → ℝ} (h : ∀ w, 0 ≤ φ w) :
    ∫⁻ ω, .ofReal (φ (word n ω)) ∂coins = .ofReal (avg n φ) := by
  rw [← integral_word, ofReal_integral_eq_lintegral_ofReal (integrable_word n φ) (.of_forall fun _ => h _)]

theorem ae_summable_word {φ : List Bool → ℝ} (h0 : ∀ w, 0 ≤ φ w) (h : Summable fun n => avg n φ) :
    ∀ᵐ ω ∂coins, Summable fun n => φ (word n ω) := by
  have m (n : ℕ) := measurable_word n fun w => ENNReal.ofReal (φ w)
  --> m : ∀ (n : ℕ), Measurable fun ω => ENNReal.ofReal (φ (word n ω))
  have : ∫⁻ ω, ∑' n, .ofReal (φ (word n ω)) ∂coins ≠ ∞ := by
    rw [lintegral_tsum fun n => (m n).aemeasurable]
    --> ⊢ ∑' (i : ℕ), ∫⁻ (a : ℕ → Bool), ENNReal.ofReal (φ (word i a)) ∂coins ≠ ∞
    simpa only [lintegral_word _ h0] using h.tsum_ofReal_ne_top
  filter_upwards [ae_lt_top (by fun_prop) this] with ω hω
  --> ω : ℕ → Bool;  hω : ∑' (n : ℕ), ENNReal.ofReal (φ (word n ω)) < ∞
  simpa [h0] using ENNReal.summable_toReal hω.ne

end
end Lyap
end

section -- Core.Contract
/-! `E |M_n v|⁻¹ ≤ 5 * 0.94 ^ n * |v|⁻¹`, by a Lyapunov function that is the reciprocal of a polygonal gauge. -/

namespace Lyap
noncomputable section

/-- `E |M_n v|⁻¹`. -/
def invMoment (n : ℕ) (v : V) : ℝ := avg n fun w => (nrm (act w v))⁻¹

theorem invMoment_nonneg (n : ℕ) (v : V) : 0 ≤ invMoment n v := le_avg n fun _ => inv_nonneg.2 (nrm_nonneg _)

theorem invMoment_succ (n : ℕ) (v : V) : invMoment (n + 1) v = P (invMoment n) v :=
  avg_succ_act' n (fun u => (nrm u)⁻¹) v

theorem invMoment_smul (n : ℕ) (t : ℝ) (v : V) : invMoment n (t • v) = |t|⁻¹ * invMoment n v := by
  simp only [invMoment, act_smul, nrm_smul, mul_inv, avg_const_mul]

theorem wedge_comb_right (l p q : V) (s t : ℝ) : wedge l (s • p + t • q) = s * wedge l p + t * wedge l q := by
  simp [wedge]; /-> ⊢ l.1 * (s * p.2 + t * q.2) - l.2 * (s * p.1 + t * q.1) = s * (l.1 * p.2 - l.2 * p.1) + t * (l.1 * q.2 - l.2 * q.1) -/ ring

theorem wedge_comb_left (l p q : V) (s t : ℝ) : wedge (s • p + t • q) l = s * wedge p l + t * wedge q l := by
  simp [wedge]; /-> ⊢ (s * p.1 + t * q.1) * l.2 - (s * p.2 + t * q.2) * l.1 = s * (p.1 * l.2 - p.2 * l.1) + t * (q.1 * l.2 - q.2 * l.1) -/ ring

namespace Polygon

def up (p : Z) : V := (p.1, p.2)

theorem wedge_up (p q : Z) : wedge (up p) (up q) = wd p q := by simp [wedge, wd, up]

theorem nrm_up (p : Z) : nrm (up p) ^ 2 = dt p p := by rw [nrm_sq]; /-> ⊢ (up p).1 ^ 2 + (up p).2 ^ 2 = ↑(dt p p) -/ simp [dt, up, sq]

def Cone (Q : V → Prop) (p q : Z) : Prop := ∀ v, 0 ≤ wedge (up p) v → 0 ≤ wedge v (up q) → Q v

theorem chain {Q : V → Prop} (p : ℕ → Z) {a b : ℕ} (hab : a + 1 ≤ b)
    (h : ∀ m, a ≤ m → m < b → Cone Q (p m) (p (m + 1))) : Cone Q (p a) (p b) := by
  induction b, hab using Nat.le_induction with
  --> h : ∀ (m : ℕ), a ≤ m → m < a + 1 → Cone Q (p m) (p (m + 1))  ⊢ Cone Q (p a) (p (a + 1))
  | base => exact h a le_rfl (by omega)
  | succ b hb ih =>
    --> hb : a + 1 ≤ b;  ih : (∀ (m : ℕ), a ≤ m → m < b → Cone Q (p m) (p (m + 1))) → Cone Q (p a) (p b)
    --> h : ∀ (m : ℕ), a ≤ m → m < b + 1 → Cone Q (p m) (p (m + 1))  ⊢ Cone Q (p a) (p (b + 1))
    intro v h1 h2
    --> v : V;  h1 : 0 ≤ wedge (up (p a)) v;  h2 : 0 ≤ wedge v (up (p (b + 1)))  ⊢ Q v
    rcases le_total 0 (wedge v (up (p b))) with k | k
    --> k : 0 ≤ wedge v (up (p b))
    · exact ih (fun m k1 k2 => h m k1 (by omega)) v h1 k
    --> k : wedge v (up (p b)) ≤ 0
    · exact h b (by omega) (by omega) v (by unfold wedge at k ⊢; linarith) h2

theorem cone_of_comb {Q : V → Prop} {p q : Z} (hpq : 0 < wd p q)
    (h : ∀ s t : ℝ, 0 ≤ s → 0 ≤ t → Q (s • up p + t • up q)) : Cone Q p q := by
  intro v h1 h2
  --> v : V;  h1 : 0 ≤ wedge (up p) v;  h2 : 0 ≤ wedge v (up q)  ⊢ Q v
  have hd : 0 < wedge (up p) (up q) := by rw [wedge_up]; /-> ⊢ 0 < ↑(wd p q) -/ positivity
  convert h _ _ (div_nonneg h2 hd.le) (div_nonneg h1 hd.le)
  --> ⊢ v = (wedge v (up q) / wedge (up p) (up q)) • up p + (wedge (up p) v / wedge (up p) (up q)) • up q
  ext <;> simp only [Prod.fst_add, Prod.snd_add, Prod.smul_fst, Prod.smul_snd, smul_eq_mul] <;>
    field_simp <;> unfold wedge <;> ring

def Claim (n i : ℕ) : Prop :=
  Cone (fun v => invMoment n v * wedge (up (form i)) v ≤ 1000000 * 0.94 ^ n) (pt (start i)) (pt (start (i + 1)))

theorem side_le {l p q : Z} (h : Side l p q) : Cone (fun v => wedge (up l) v ≤ 1000000 * nrm v) p q := by
  obtain ⟨h0, ⟨-, h1, -⟩, ⟨-, h2, -⟩, h3⟩ := h
  --> h0 : 0 < wd p q;  h1 : wd l p * wd l p ≤ 1000000000000 * dt p p
  --> h3 : wd l p * wd l q ≤ 1000000000000 * dt p q;  h2 : wd l q * wd l q ≤ 1000000000000 * dt q q
  refine cone_of_comb h0 fun s t hs ht => le_of_sq_le_sq ?_ (mul_nonneg (by norm_num) (nrm_nonneg _))
  --> s t : ℝ;  hs : 0 ≤ s;  ht : 0 ≤ t
  --> ⊢ wedge (up l) (s • up p + t • up q) ^ 2 ≤ (1000000 * nrm (s • up p + t • up q)) ^ 2
  rw [mul_pow, nrm_sq, wedge_comb_right, wedge_up, wedge_up]
  --> ⊢ (s * ↑(wd l p) + t * ↑(wd l q)) ^ 2 ≤ 1000000 ^ 2 * ((s • up p + t • up q).1 ^ 2 + (s • up p + t • up q).2 ^ 2)
  unfold dt at h1 h2 h3
  --> h1 : wd l p * wd l p ≤ 1000000000000 * (p.1 * p.1 + p.2 * p.2)
  --> h3 : wd l p * wd l q ≤ 1000000000000 * (p.1 * q.1 + p.2 * q.2)
  --> h2 : wd l q * wd l q ≤ 1000000000000 * (q.1 * q.1 + q.2 * q.2)
  rify at h1 h2 h3
  --> h1 : ↑(wd l p) * ↑(wd l p) ≤ 1000000000000 * (↑p.1 * ↑p.1 + ↑p.2 * ↑p.2)
  --> h2 : ↑(wd l q) * ↑(wd l q) ≤ 1000000000000 * (↑q.1 * ↑q.1 + ↑q.2 * ↑q.2)
  --> h3 : ↑(wd l p) * ↑(wd l q) ≤ 1000000000000 * (↑p.1 * ↑q.1 + ↑p.2 * ↑q.2)
  simp only [up, Prod.smul_mk, smul_eq_mul, Prod.mk_add_mk]
  --> ⊢ (s * ↑(wd l p) + t * ↑(wd l q)) ^ 2 ≤ 1000000 ^ 2 * ((s * ↑p.1 + t * ↑q.1) ^ 2 + (s * ↑p.2 + t * ↑q.2) ^ 2)
  linear_combination s ^ 2 * h1 + t ^ 2 * h2 + 2 * s * t * h3

theorem size_le {l p : Z} (h : Size l p) : 200000 * nrm (up p) ≤ wedge (up l) (up p) := by
  obtain ⟨h0, -, h1⟩ := h
  --> h0 : 0 ≤ wd l p;  h1 : 40000000000 * dt p p ≤ wd l p * wd l p
  rify at h0 h1
  --> h0 : 0 ≤ ↑(wd l p);  h1 : 40000000000 * ↑(dt p p) ≤ ↑(wd l p) * ↑(wd l p)
  rw [wedge_up]
  --> ⊢ 200000 * nrm (up p) ≤ ↑(wd l p)
  exact le_of_sq_le_sq (by rw [mul_pow, nrm_up]; linarith) h0

theorem le_side {l p q : Z} (h : Side l p q) : Cone (fun v => 200000 * nrm v ≤ wedge (up l) v) p q := by
  refine cone_of_comb h.1 fun s t hs ht => ?_
  --> s t : ℝ;  hs : 0 ≤ s;  ht : 0 ≤ t
  --> ⊢ 200000 * nrm (s • up p + t • up q) ≤ wedge (up l) (s • up p + t • up q)
  have k := nrm_add_le (s • up p) (t • up q)
  --> k : nrm (s • up p + t • up q) ≤ nrm (s • up p) + nrm (t • up q)
  rw [nrm_smul, nrm_smul, abs_of_nonneg hs, abs_of_nonneg ht] at k
  --> k : nrm (s • up p + t • up q) ≤ s * nrm (up p) + t * nrm (up q)
  rw [wedge_comb_right]
  --> ⊢ 200000 * nrm (s • up p + t • up q) ≤ s * wedge (up l) (up p) + t * wedge (up l) (up q)
  linear_combination 200000 * k + s * size_le h.2.1 + t * size_le h.2.2.1

theorem parallel {l a b : ℤ} (ha : 0 < a) (hb : 0 < b) (h : 100 * l * (a + b) ≤ 47 * a * b) (X Y : ℝ) :
    100 * (X + Y) ^ 2 * l ≤ 47 * (X ^ 2 * a + Y ^ 2 * b) := by
  rify at h
  --> h : 100 * ↑l * (↑a + ↑b) ≤ 47 * ↑a * ↑b
  refine le_of_mul_le_mul_right ?_ (show (0 : ℝ) < a + b by positivity)
  --> ⊢ 100 * (X + Y) ^ 2 * ↑l * (↑a + ↑b) ≤ 47 * (X ^ 2 * ↑a + Y ^ 2 * ↑b) * (↑a + ↑b)
  linear_combination (X + Y) ^ 2 * h + 47 * sq_nonneg (X * a - Y * b)

theorem claim_step {n j m : ℕ} {a : ℤ} {p q : Z} {s t : ℝ} (b : Bool) (hab : coef b = a / 4) (h : Claim n j)
    (hp : Inside j (st a (sg m) p)) (hq : Inside j (st a (sg m) q)) (hs : 0 ≤ s) (ht : 0 ≤ t) :
    invMoment n (step b (s • up p + t • up q)) *
      (s * wd (form j) (st a (sg m) p) + t * wd (form j) (st a (sg m) q)) ≤ 4000000 * 0.94 ^ n := by
  obtain ⟨p1, p2, -⟩ := hp
  --> p1 : 0 ≤ wd (pt (start j)) (st a (sg m) p);  p2 : 0 ≤ wd (st a (sg m) p) (pt (start (j + 1)))
  obtain ⟨q1, q2, -⟩ := hq
  --> q1 : 0 ≤ wd (pt (start j)) (st a (sg m) q);  q2 : 0 ≤ wd (st a (sg m) q) (pt (start (j + 1)))
  have k := h (s • up (st a (sg m) p) + t • up (st a (sg m) q))
  --> k : 0 ≤ wedge (up (pt (start j))) (s • up (st a (sg m) p) + t • up (st a (sg m) q)) → 0 ≤ wedge (s • up (st a (sg m) p) + t • up (st a (sg m) q)) (up (pt (start (j + 1)))) → (fun v => invMoment n v * wedge (up (form j)) v ≤ 1000000 * 0.94 ^ n) (s • up (st a (sg m) p) + t • up (st a (sg m) q))
  simp only [wedge_comb_right, wedge_comb_left, wedge_up] at k
  --> k : 0 ≤ s * ↑(wd (pt (start j)) (st a (sg m) p)) + t * ↑(wd (pt (start j)) (st a (sg m) q)) → 0 ≤ s * ↑(wd (st a (sg m) p) (pt (start (j + 1)))) + t * ↑(wd (st a (sg m) q) (pt (start (j + 1)))) → invMoment n … * (s * ↑(wd (form j) (st a (sg m) p)) + t * ↑(wd (form j) (st a (sg m) q))) ≤ 1000000 * 0.94 ^ n
  specialize k (by positivity) (by positivity)
  --> k : invMoment n (s • up (st a (sg m) p) + t • up (st a (sg m) q)) * (s * ↑(wd (form j) (st a (sg m) p)) + t * ↑(wd (form j) (st a (sg m) q))) ≤ 1000000 * 0.94 ^ n
  have e : s • up (st a (sg m) p) + t • up (st a (sg m) q) = (4 * sg m : ℝ) • step b (s • up p + t • up q) := by
    ext <;> simp [up, st, step, hab] <;> ring
  rw [e, invMoment_smul, show |(4 * sg m : ℝ)| = 4 by unfold sg; split_ifs <;> simp] at k
  --> k : 4⁻¹ * invMoment n (step b (s • up p + t • up q)) * … ≤ 1000000 * 0.94 ^ n
  linarith

theorem claim (n : ℕ) : ∀ i < M, Claim n i := by
  induction n with
  | zero =>
    --> ⊢ ∀ i < M, Claim 0 i
    intro i hi v h1 h2
    --> i : ℕ;  hi : i < M;  v : V;  h1 : 0 ≤ wedge (up (pt (start i))) v
    --> h2 : 0 ≤ wedge v (up (pt (start (i + 1))))
    --> ⊢ invMoment 0 v * wedge (up (form i)) v ≤ 1000000 * 0.94 ^ 0
    simp only [invMoment, avg_zero, act_nil, pow_zero, mul_one, inv_mul_eq_div]
    --> ⊢ wedge (up (form i)) v / nrm v ≤ 1000000
    exact div_le_of_le_mul₀ (nrm_nonneg v) (by norm_num) (side_le (sides i (List.mem_range.2 hi)).2 v h1 h2)
  | succ n ih =>
    --> ih : ∀ i < M, Claim n i  ⊢ ∀ i < M, Claim (n + 1) i
    intro i hi
    --> i : ℕ;  hi : i < M
    refine chain pt (sides i (List.mem_range.2 hi)).1 fun m m1 m2 => ?_
    --> m : ℕ;  m1 : start i ≤ m;  m2 : m < start (i + 1)
    --> ⊢ Cone (fun v => invMoment (n + 1) v * wedge (up (form i)) v ≤ 1000000 * 0.94 ^ (n + 1)) (pt m) (pt (m + 1))
    obtain ⟨hA, hB, h0, ⟨a1, b1, c1⟩, a2, b2, c2⟩ := pieces i (List.mem_range.2 hi) m (List.Ico.mem.2 ⟨m1, m2⟩)
    --> hA : coneA m < M;  hB : coneB m < M;  h0 : 0 < wd (pt m) (pt (m + 1))
    --> a1 : Inside (coneA m) (st 7 (sg m) (pt m));  b1 : Inside (coneB m) (st (-3) (sg m) (pt m))
    --> c1 : 100 * wd (form i) (pt m) * (wd (form (coneA m)) (st 7 (sg m) (pt m)) + wd (form (coneB m)) (st (-3) (sg m) (pt m))) ≤ 47 * wd (form (coneA m)) (st 7 (sg m) (pt m)) * wd (form (coneB m)) (st (-3) (sg m) (pt m))
    --> a2 : Inside (coneA m) (st 7 (sg m) (pt (m + 1)));  b2 : Inside (coneB m) (st (-3) (sg m) (pt (m + 1)))
    --> c2 : 100 * wd (form i) (pt (m + 1)) * (wd (form (coneA m)) (st 7 (sg m) (pt (m + 1))) + wd (form (coneB m)) (st (-3) (sg m) (pt (m + 1)))) ≤ 47 * wd (form (coneA m)) (st 7 (sg m) (pt (m + 1))) * wd (form (coneB m)) (st (-3) (sg m) (pt (m + 1)))
    generalize pt m = p, pt (m + 1) = q at h0 a1 b1 c1 a2 b2 c2
    --> p q : Z;  h0 : 0 < wd p q;  a1 : Inside (coneA m) (st 7 (sg m) p)
    --> b1 : Inside (coneB m) (st (-3) (sg m) p)
    --> c1 : 100 * wd (form i) p * (wd (form (coneA m)) (st 7 (sg m) p) + wd (form (coneB m)) (st (-3) (sg m) p)) ≤ 47 * wd (form (coneA m)) (st 7 (sg m) p) * wd (form (coneB m)) (st (-3) (sg m) p)
    --> a2 : Inside (coneA m) (st 7 (sg m) q);  b2 : Inside (coneB m) (st (-3) (sg m) q)
    --> c2 : 100 * wd (form i) q * (wd (form (coneA m)) (st 7 (sg m) q) + wd (form (coneB m)) (st (-3) (sg m) q)) ≤ 47 * wd (form (coneA m)) (st 7 (sg m) q) * wd (form (coneB m)) (st (-3) (sg m) q)
    --> ⊢ Cone (fun v => invMoment (n + 1) v * wedge (up (form i)) v ≤ 1000000 * 0.94 ^ (n + 1)) p q
    refine cone_of_comb h0 fun s t hs ht => ?_
    --> s t : ℝ;  hs : 0 ≤ s;  ht : 0 ≤ t
    --> ⊢ invMoment (n + 1) (s • up p + t • up q) * wedge (up (form i)) (s • up p + t • up q) ≤ 1000000 * 0.94 ^ (n + 1)
    have kA := claim_step true (by norm_num) (ih _ hA) a1 a2 hs ht
    --> kA : invMoment n (step true (s • up p + t • up q)) * (s * ↑(wd (form (coneA m)) (st 7 (sg m) p)) + t * ↑(wd (form (coneA m)) (st 7 (sg m) q))) ≤ 4000000 * 0.94 ^ n
    have kB := claim_step false (by norm_num) (ih _ hB) b1 b2 hs ht
    --> kB : invMoment n (step false (s • up p + t • up q)) * (s * ↑(wd (form (coneB m)) (st (-3) (sg m) p)) + t * ↑(wd (form (coneB m)) (st (-3) (sg m) q))) ≤ 4000000 * 0.94 ^ n
    have hX := invMoment_nonneg n (step true (s • up p + t • up q))
    --> hX : 0 ≤ invMoment n (step true (s • up p + t • up q))
    have hY := invMoment_nonneg n (step false (s • up p + t • up q))
    --> hY : 0 ≤ invMoment n (step false (s • up p + t • up q))
    rw [invMoment_succ, P, wedge_comb_right, wedge_up, wedge_up, pow_succ]
    --> ⊢ (invMoment n (step true (s • up p + t • up q)) + invMoment n (step false (s • up p + t • up q))) / 2 * (s * ↑(wd (form i) p) + t * ↑(wd (form i) q)) ≤ 1000000 * (0.94 ^ n * 0.94)
    generalize invMoment n (step true _) = X, invMoment n (step false _) = Y at kA kB hX hY
    --> X Y : ℝ;  kA : X * … ≤ 4000000 * 0.94 ^ n;  kB : Y * … ≤ 4000000 * 0.94 ^ n;  hX : 0 ≤ X;  hY : 0 ≤ Y
    --> ⊢ (X + Y) / 2 * (s * ↑(wd (form i) p) + t * ↑(wd (form i) q)) ≤ 1000000 * (0.94 ^ n * 0.94)
    rcases (add_nonneg hX hY).eq_or_lt with e | e
    --> e : 0 = X + Y
    · rw [← e, zero_div, zero_mul]; /-> ⊢ 0 ≤ 1000000 * (0.94 ^ n * 0.94) -/ positivity
    --> e : 0 < X + Y
    refine le_of_mul_le_mul_right ?_ e
    --> ⊢ (X + Y) / 2 * (s * ↑(wd (form i) p) + t * ↑(wd (form i) q)) * (X + Y) ≤ 1000000 * (0.94 ^ n * 0.94) * (X + Y)
    linear_combination (s * parallel a1.2.2 b1.2.2 c1 X Y + t * parallel a2.2.2 b2.2.2 c2 X Y +
      47 * X * kA + 47 * Y * kB) / 200

end Polygon

open Lyap.Polygon in
theorem invMoment_mul_le (n : ℕ) (v : V) : invMoment n v * nrm v ≤ 5 * 0.94 ^ n := by
  have h : Cone (fun v => invMoment n v * nrm v ≤ 5 * 0.94 ^ n) (pt (start 0)) (pt (start M)) := by
    refine chain (fun i => pt (start i)) (by decide) fun i _ hi v h1 h2 => ?_
    --> i : ℕ;  x✝ : 0 ≤ i;  hi : i < M;  h1 : 0 ≤ wedge (up (pt (start i))) v
    --> h2 : 0 ≤ wedge v (up (pt (start (i + 1))))  ⊢ invMoment n v * nrm v ≤ 5 * 0.94 ^ n
    have := invMoment_nonneg n v
    --> this : 0 ≤ invMoment n v
    linear_combination (claim n i hi v h1 h2 +
      invMoment n v * le_side (sides i (List.mem_range.2 hi)).2 v h1 h2) / 200000
  rw [ends.1, ends.2] at h
  --> h : Cone (fun v => invMoment n v * nrm v ≤ 5 * 0.94 ^ n) (10000000000, 0) (-10000000000, 0)
  have k (v : V) (hv : 0 ≤ v.2) := h v (by simpa [wedge, up]) (by simpa [wedge, up])
  --> k : ∀ (v : V), 0 ≤ v.2 → (fun v => invMoment n v * nrm v ≤ 5 * 0.94 ^ n) v
  rcases le_total 0 v.2 with hv | hv
  --> hv : 0 ≤ v.2
  · exact k v hv
  --> hv : v.2 ≤ 0
  · simpa only [invMoment_smul, nrm_smul, abs_neg, abs_one, inv_one, one_mul] using k ((-1 : ℝ) • v) (by simpa)

theorem invMoment_le (n : ℕ) {v : V} (hv : v ≠ 0) : invMoment n v ≤ 5 * 0.94 ^ n / nrm v :=
  (le_div_iff₀ (nrm_pos hv)).2 (invMoment_mul_le n v)

end
end Lyap
end

section -- Core.Holder
/-! Contraction of the projective distance, mixing of Hölder functions, and the Poisson equation. -/

namespace Lyap
noncomputable section
open Filter Topology

/-- The projective distance: the sine of the angle. -/
def pd (u v : V) : ℝ := |wedge u v| / (nrm u * nrm v)

/-- `g` depends only on the direction, and is Hölder with exponent 1/2 and constant `K`. -/
def Hol (K : ℝ) (g : V → ℝ) : Prop := ∀ u ≠ 0, ∀ v ≠ 0, |g u - g v| ≤ K * √(pd u v)

/-- `E g (M_n v)`, which is `P^[n] g v` by `iterate_P`. -/
def Pn (n : ℕ) (g : V → ℝ) (v : V) : ℝ := avg n fun w => g (act w v)

/-- The stationary mean of a Hölder function. -/
def mean (g : V → ℝ) : ℝ := limUnder atTop fun n => Pn n g (0, 1)

/-- The solution `h` of `h - P h = g - mean g`. -/
def solve (g : V → ℝ) (v : V) : ℝ := ∑' n, (Pn n g v - mean g)

def drift (v : V) : ℝ := P (fun u => Real.log (nrm u)) v - Real.log (nrm v)

/-- The exact solution of `P f = f + value`. -/
def poisson (v : V) : ℝ := Real.log (nrm v) + solve drift v

theorem pd_nonneg (u v : V) : 0 ≤ pd u v :=
  div_nonneg (abs_nonneg _) (mul_nonneg (nrm_nonneg u) (nrm_nonneg v))

theorem pd_le_one (u v : V) : pd u v ≤ 1 :=
  div_le_one_of_le₀ (abs_wedge_le u v) (mul_nonneg (nrm_nonneg u) (nrm_nonneg v))

theorem pd_comm (u v : V) : pd u v = pd v u := by
  rw [pd, pd, mul_comm, ← abs_neg]
  --> ⊢ |(-wedge u v)| / (nrm v * nrm u) = |wedge v u| / (nrm v * nrm u)
  congr 2
  --> ⊢ -wedge u v = wedge v u
  unfold wedge; /-> ⊢ -(u.1 * v.2 - u.2 * v.1) = v.1 * u.2 - v.2 * u.1 -/ ring

@[simp] theorem pd_self (v : V) : pd v v = 0 := by simp [pd, wedge, mul_comm]

theorem pd_smul_left {t : ℝ} (ht : t ≠ 0) (u v : V) : pd (t • u) v = pd u v := by
  rw [pd, nrm_smul, show wedge (t • u) v = t * wedge u v by simp [wedge]; ring, abs_mul, mul_assoc,
    mul_div_mul_left _ _ (abs_ne_zero.2 ht), pd]

theorem pd_smul_right {t : ℝ} (ht : t ≠ 0) (u v : V) : pd u (t • v) = pd u v := by
  rw [pd_comm, pd_smul_left ht, pd_comm]

/-- Ptolemy's inequality for directions. -/
theorem wedge_triangle (u v w : V) : |wedge u w| * nrm v ≤ |wedge u v| * nrm w + |wedge v w| * nrm u := by
  simp only [← nrm_smul]
  --> ⊢ nrm (wedge u w • v) ≤ nrm (wedge u v • w) + nrm (wedge v w • u)
  refine le_of_eq_of_le (congrArg nrm ?_) (nrm_add_le _ _)
  --> ⊢ wedge u w • v = wedge u v • w + wedge v w • u
  ext <;> simp [wedge] <;> ring

theorem pd_triangle {u v w : V} (hu : u ≠ 0) (hv : v ≠ 0) (hw : w ≠ 0) : pd u w ≤ pd u v + pd v w := by
  have := nrm_pos hu; have := nrm_pos hv; have := nrm_pos hw
  --> this✝¹ : 0 < nrm u;  this✝ : 0 < nrm v;  this : 0 < nrm w
  unfold pd
  --> ⊢ |wedge u w| / (nrm u * nrm w) ≤ |wedge u v| / (nrm u * nrm v) + |wedge v w| / (nrm v * nrm w)
  field_simp
  --> ⊢ |wedge u w| * nrm v ≤ nrm w * |wedge u v| + nrm u * |wedge v w|
  linarith [wedge_triangle u v w]

theorem one_le_nrm_mk_one (x : ℝ) : 1 ≤ nrm (x, 1) := by simpa using abs_snd_le_nrm (x, 1)

theorem one_le_nrm_one_mk (x : ℝ) : 1 ≤ nrm (1, x) := by simpa using abs_fst_le_nrm (1, x)

theorem pd_mk_one_le (x y : ℝ) : pd (x, 1) (y, 1) ≤ |x - y| :=
  (div_le_self (abs_nonneg _) (one_le_mul_of_one_le_of_one_le (one_le_nrm_mk_one x)
    (one_le_nrm_mk_one y))).trans_eq (by simp [wedge])

theorem pd_one_mk_le (x y : ℝ) : pd (1, x) (1, y) ≤ |x - y| :=
  (div_le_self (abs_nonneg _) (one_le_mul_of_one_le_of_one_le (one_le_nrm_one_mk x)
    (one_le_nrm_one_mk y))).trans_eq (by simp [wedge, abs_sub_comm])

theorem pd_act (w : List Bool) {u v : V} (hu : u ≠ 0) (hv : v ≠ 0) :
    pd (act w u) (act w v) = (nrm (act w u))⁻¹ * nrm u * ((nrm (act w v))⁻¹ * nrm v) * pd u v := by
  have := nrm_pos hu; have := nrm_pos hv
  --> this✝ : 0 < nrm u;  this : 0 < nrm v
  rw [pd, pd, wedge_act]
  --> ⊢ |wedge u v| / (nrm (act w u) * nrm (act w v)) = … * (|wedge u v| / (nrm u * nrm v))
  field_simp

theorem avg_sqrt_pd_le (n : ℕ) {u v : V} (hu : u ≠ 0) (hv : v ≠ 0) :
    avg n (fun w => √(pd (act w u) (act w v))) ≤ 5 * 0.94 ^ n * √(pd u v) := by
  have h (w : List Bool) : √(pd (act w u) (act w v)) ≤
      ((nrm (act w u))⁻¹ * nrm u + (nrm (act w v))⁻¹ * nrm v) / 2 * √(pd u v) := by
    have p (v : V) : 0 ≤ (nrm (act w v))⁻¹ * nrm v := mul_nonneg (inv_nonneg.2 (nrm_nonneg _)) (nrm_nonneg _)
    rw [pd_act w hu hv, Real.sqrt_mul' _ (pd_nonneg u v)]
    --> ⊢ √((nrm (act w u))⁻¹ * nrm u * ((nrm (act w v))⁻¹ * nrm v)) * √(pd u v) ≤ …
    gcongr
    --> ⊢ √((nrm (act w u))⁻¹ * nrm u * ((nrm (act w v))⁻¹ * nrm v)) ≤ ((nrm (act w u))⁻¹ * nrm u + (nrm (act w v))⁻¹ * nrm v) / 2
    exact Real.sqrt_le_iff.2 ⟨by linarith [p u, p v],
      by linarith [sq_nonneg ((nrm (act w u))⁻¹ * nrm u - (nrm (act w v))⁻¹ * nrm v)]⟩
  refine (avg_mono n h).trans ?_
  --> ⊢ (avg n fun w => ((nrm (act w u))⁻¹ * nrm u + (nrm (act w v))⁻¹ * nrm v) / 2 * √(pd u v)) ≤ 5 * 0.94 ^ n * √(pd u v)
  simp only [avg_mul_const, avg_div_const, avg_add]
  --> ⊢ ((avg n fun w => (nrm (act w u))⁻¹) * nrm u + (avg n fun w => (nrm (act w v))⁻¹) * nrm v) / 2 * √(pd u v) ≤ 5 * 0.94 ^ n * √(pd u v)
  gcongr
  --> ⊢ ((avg n fun w => (nrm (act w u))⁻¹) * nrm u + (avg n fun w => (nrm (act w v))⁻¹) * nrm v) / 2 ≤ 5 * 0.94 ^ n
  have := add_le_add (invMoment_mul_le n u) (invMoment_mul_le n v)
  --> this : invMoment n u * nrm u + invMoment n v * nrm v ≤ 5 * 0.94 ^ n + 5 * 0.94 ^ n
  unfold invMoment at this
  --> this : (avg n fun w => (nrm (act w u))⁻¹) * nrm u + (avg n fun w => (nrm (act w v))⁻¹) * nrm v ≤ 5 * 0.94 ^ n + 5 * 0.94 ^ n
  linarith

/-! ### Iterates -/

@[simp] theorem Pn_zero (g : V → ℝ) (v : V) : Pn 0 g v = g v := avg_zero _

theorem Pn_succ (n : ℕ) (g : V → ℝ) (v : V) : Pn (n + 1) g v = Pn n (P g) v := avg_succ_act n g v

theorem Pn_succ' (n : ℕ) (g : V → ℝ) (v : V) : Pn (n + 1) g v = P (Pn n g) v := avg_succ_act' n g v

theorem Pn_add (m n : ℕ) (g : V → ℝ) (v : V) : Pn (m + n) g v = Pn m (Pn n g) v := by
  simp only [Pn, avg_append, act_append]

theorem sum_Pn_sub (n : ℕ) (F : V → ℝ) (v : V) :
    ∑ k ∈ Finset.range n, Pn k (fun u => P F u - F u) v = Pn n F v - F v := by
  rw [← Pn_zero F v, ← Finset.sum_range_sub (Pn · F v)]
  --> ⊢ ∑ k ∈ Finset.range n, Pn k (fun u => P F u - F u) v = ∑ i ∈ Finset.range n, (Pn (i + 1) F v - Pn i F v)
  refine Finset.sum_congr rfl fun k _ => ?_
  --> k : ℕ;  x✝ : k ∈ Finset.range n  ⊢ Pn k (fun u => P F u - F u) v = Pn (k + 1) F v - Pn k F v
  rw [Pn_succ]
  --> ⊢ Pn k (fun u => P F u - F u) v = Pn k (P F) v - Pn k F v
  exact avg_sub _ _ _

/-! ### Hölder functions -/

theorem hasSum_rate (K : ℝ) : HasSum (fun n : ℕ => 5 * 0.94 ^ n * K) (250 / 3 * K) := by
  rw [show (250 / 3 : ℝ) = 5 * (1 - 0.94)⁻¹ by norm_num]
  --> ⊢ HasSum (fun n => 5 * 0.94 ^ n * K) (5 * (1 - 0.94)⁻¹ * K)
  exact ((hasSum_geometric_of_lt_one (by norm_num) (by norm_num)).mul_left 5).mul_right K

section
variable {K K' : ℝ} {g h : V → ℝ} {u v : V}

theorem Hol.nonneg (hg : Hol K g) : 0 ≤ K := by
  simpa [pd, wedge, nrm] using (abs_nonneg _).trans (hg _ (one_mk_ne_zero 0) _ (mk_one_ne_zero 0))

theorem Hol.mono (hg : Hol K g) (hK : K ≤ K') : Hol K' g := fun u hu v hv => (hg u hu v hv).trans (by gcongr)

theorem Hol.congr (hg : Hol K g) (e : ∀ v ≠ 0, h v = g v) : Hol K h := fun u hu v hv => by
  --> ⊢ |h u - h v| ≤ K * √(pd u v)
  rw [e u hu, e v hv]; /-> ⊢ |g u - g v| ≤ K * √(pd u v) -/ exact hg u hu v hv

theorem hol_const (c : ℝ) : Hol 0 fun _ => c := fun _ _ _ _ => by simp

theorem Hol.add (hg : Hol K g) (hh : Hol K' h) : Hol (K + K') fun v => g v + h v := fun u hu v hv => by
  --> ⊢ |(fun v => g v + h v) u - (fun v => g v + h v) v| ≤ (K + K') * √(pd u v)
  rw [add_sub_add_comm, add_mul]
  --> ⊢ |g u - g v + (h u - h v)| ≤ K * √(pd u v) + K' * √(pd u v)
  exact (abs_add_le _ _).trans (add_le_add (hg u hu v hv) (hh u hu v hv))

theorem Hol.comp (hg : Hol K g) {φ : ℝ → ℝ} {L : ℝ} (hL : 0 ≤ L) (hφ : ∀ x y, |φ x - φ y| ≤ L * |x - y|) :
    Hol (L * K) fun v => φ (g v) := fun u hu v hv =>
  (hφ _ _).trans (by rw [mul_assoc]; gcongr; exact hg u hu v hv)

theorem Hol.const_mul (hg : Hol K g) (c : ℝ) : Hol (|c| * K) fun v => c * g v :=
  hg.comp (abs_nonneg c) fun x y => by rw [← mul_sub, abs_mul]

theorem Hol.neg (hg : Hol K g) : Hol K fun v => -g v := by simpa using hg.const_mul (-1)

theorem Hol.sub (hg : Hol K g) (hh : Hol K' h) : Hol (K + K') fun v => g v - h v := hg.add hh.neg

theorem Hol.osc (hg : Hol K g) (hu : u ≠ 0) (hv : v ≠ 0) : |g u - g v| ≤ K :=
  (hg u hu v hv).trans (mul_le_of_le_one_right hg.nonneg (Real.sqrt_le_one.2 (pd_le_one u v)))

theorem Hol.smul (hg : Hol K g) {t : ℝ} (ht : t ≠ 0) (hv : v ≠ 0) : g (t • v) = g v := by
  simpa [pd_smul_left ht, sub_eq_zero] using hg (t • v) (smul_ne_zero ht hv) v hv

theorem Hol.iterate (hg : Hol K g) (n : ℕ) : Hol (5 * 0.94 ^ n * K) (Pn n g) := fun u hu v hv => by
  --> ⊢ |Pn n g u - Pn n g v| ≤ 5 * 0.94 ^ n * K * √(pd u v)
  rw [Pn, Pn, ← avg_sub]
  --> ⊢ |avg n fun w => g (act w u) - g (act w v)| ≤ 5 * 0.94 ^ n * K * √(pd u v)
  refine (abs_avg_le_avg n fun w => hg _ (act_ne_zero w hu) _ (act_ne_zero w hv)).trans ?_
  --> ⊢ (avg n fun w => K * √(pd (act w u) (act w v))) ≤ 5 * 0.94 ^ n * K * √(pd u v)
  rw [avg_const_mul]
  --> ⊢ (K * avg n fun w => √(pd (act w u) (act w v))) ≤ 5 * 0.94 ^ n * K * √(pd u v)
  linarith [mul_le_mul_of_nonneg_left (avg_sqrt_pd_le n hu hv) hg.nonneg]

theorem Hol.abs_Pn_sub_Pn (hg : Hol K g) {m n : ℕ} (hmn : n ≤ m) (hu : u ≠ 0) (hv : v ≠ 0) :
    |Pn n g v - Pn m g u| ≤ 5 * 0.94 ^ n * K := by
  obtain ⟨k, rfl⟩ := Nat.exists_eq_add_of_le' hmn
  --> k : ℕ;  hmn : n ≤ k + n  ⊢ |Pn n g v - Pn (k + n) g u| ≤ 5 * 0.94 ^ n * K
  have := abs_avg_le k fun w => (hg.iterate n).osc hv (act_ne_zero w hu)
  --> this : |avg k fun w => Pn n g v - Pn n g (act w u)| ≤ 5 * 0.94 ^ n * K
  rw [avg_sub, avg_const] at this
  --> this : |Pn n g v - avg k fun w => Pn n g (act w u)| ≤ 5 * 0.94 ^ n * K
  rwa [Pn_add]

/-- Exponential mixing. -/
theorem Hol.abs_Pn_sub_mean (hg : Hol K g) (n : ℕ) (hv : v ≠ 0) : |Pn n g v - mean g| ≤ 5 * 0.94 ^ n * K := by
  have h : CauchySeq fun n => Pn n g (0, 1) := cauchySeq_of_le_tendsto_0' _
    (fun n m h => hg.abs_Pn_sub_Pn h (mk_one_ne_zero 0) (mk_one_ne_zero 0))
    (hasSum_rate K).summable.tendsto_atTop_zero
  exact le_of_tendsto (h.tendsto_limUnder.const_sub _).abs
    ((eventually_ge_atTop n).mono fun m h => hg.abs_Pn_sub_Pn h (mk_one_ne_zero 0) hv)

theorem Hol.hasSum_solve (hg : Hol K g) (hv : v ≠ 0) : HasSum (fun n => Pn n g v - mean g) (solve g v) :=
  ((hasSum_rate K).summable.of_norm_bounded fun n => hg.abs_Pn_sub_mean n hv).hasSum

theorem Hol.tendsto_mean (hg : Hol K g) (hv : v ≠ 0) : Tendsto (fun n => Pn n g v) atTop (𝓝 (mean g)) :=
  tendsto_sub_nhds_zero_iff.1 (hg.hasSum_solve hv).summable.tendsto_atTop_zero

theorem Hol.abs_solve_sub_sum (hg : Hol K g) (n : ℕ) (hv : v ≠ 0) :
    |solve g v - ∑ k ∈ Finset.range n, (Pn k g v - mean g)| ≤ 250 / 3 * (0.94 ^ n * K) :=
  ((hasSum_nat_add_iff' n).2 (hg.hasSum_solve hv)).norm_le_of_bounded (hasSum_rate _) fun k =>
    (hg.abs_Pn_sub_mean (k + n) hv).trans_eq (by ring)

theorem Hol.abs_solve_le (hg : Hol K g) (hv : v ≠ 0) : |solve g v| ≤ 250 / 3 * K := by
  simpa using hg.abs_solve_sub_sum 0 hv

theorem Hol.hol_solve (hg : Hol K g) : Hol (250 / 3 * K) (solve g) := fun u hu v hv =>
  ((hg.hasSum_solve hu).sub (hg.hasSum_solve hv)).norm_le_of_bounded ((hasSum_rate K).mul_right _) fun n => by
    --> ⊢ ‖Pn n g u - mean g - (Pn n g v - mean g)‖ ≤ 5 * 0.94 ^ n * K * √(pd u v)
    simpa using hg.iterate n u hu v hv

theorem Hol.P_solve (hg : Hol K g) (hv : v ≠ 0) : P (solve g) v = solve g v - (g v - mean g) := by
  refine (((hg.hasSum_solve (step_ne_zero true hv)).add
    (hg.hasSum_solve (step_ne_zero false hv))).div_const 2).unique ?_
  --> ⊢ HasSum (fun i => (Pn i g (step true v) - mean g + (Pn i g (step false v) - mean g)) / 2) (solve g v - (g v - mean g))
  have := (hasSum_nat_add_iff' 1).2 (hg.hasSum_solve hv)
  --> this : HasSum (fun n => Pn (n + 1) g v - mean g) (solve g v - ∑ i ∈ Finset.range 1, (Pn i g v - mean g))
  simp only [Finset.sum_range_one, Pn_zero, Pn_succ', P] at this
  --> this : HasSum (fun n => (Pn n g (step true v) + Pn n g (step false v)) / 2 - mean g) (solve g v - (g v - mean g))
  exact this.congr_fun fun n => by ring

end

/-! ### The Poisson solution -/

theorem log_gain_le (b : Bool) {u v : V} (hu : u ≠ 0) (hv : v ≠ 0) :
    Real.log (nrm (step b u)) - Real.log (nrm u) ≤
      Real.log (nrm (step b v)) - Real.log (nrm v) + Real.log (1 + 81 / 16 * pd u v) := by
  have := nrm_pos hu; have pv := nrm_pos hv; have := pd_nonneg u v
  --> this✝ : 0 < nrm u;  pv : 0 < nrm v;  this : 0 ≤ pd u v
  have := nrm_pos (step_ne_zero b hu); have := nrm_pos (step_ne_zero b hv)
  --> this✝ : 0 < nrm (step b u);  this : 0 < nrm (step b v)
  obtain ⟨w, h1, h2⟩ : ∃ w, nrm w = nrm v ∧ wedge w v = nrm v ^ 2 :=
    ⟨(v.2, -v.1), by simp [nrm, add_comm], by rw [nrm_sq, wedge]; /-> ⊢ (v.2, -v.1).1 * v.2 - (v.2, -v.1).2 * v.1 = v.1 ^ 2 + v.2 ^ 2 -/ ring⟩
  have h := wedge_triangle (step b w) (step b u) (step b v)
  --> h : |wedge (step b w) (step b v)| * nrm (step b u) ≤ |wedge (step b w) (step b u)| * nrm (step b v) + |wedge (step b u) (step b v)| * nrm (step b w)
  have h3 := abs_wedge_le w u
  --> h3 : |wedge w u| ≤ nrm w * nrm u
  have h4 : nrm (step b w) ≤ 81 / 16 * nrm (step b v) := by linarith [nrm_step_le b w, nrm_le_step b v]
  have h5 : |wedge u v| = pd u v * (nrm u * nrm v) := by unfold pd; /-> ⊢ |wedge u v| = |wedge u v| / (nrm u * nrm v) * (nrm u * nrm v) -/ field_simp
  simp only [wedge_step, h2, abs_sq, h5] at h
  --> h : nrm v ^ 2 * nrm (step b u) ≤ |wedge w u| * nrm (step b v) + pd u v * (nrm u * nrm v) * nrm (step b w)
  rw [h1] at h3
  --> h3 : |wedge w u| ≤ nrm v * nrm u
  have k : nrm (step b u) * nrm v ≤ nrm (step b v) * nrm u * (1 + 81 / 16 * pd u v) := by
    refine le_of_mul_le_mul_right ?_ pv
    --> ⊢ nrm (step b u) * nrm v * nrm v ≤ nrm (step b v) * nrm u * (1 + 81 / 16 * pd u v) * nrm v
    linear_combination h + nrm (step b v) * h3 + pd u v * (nrm u * nrm v) * h4
  replace k := Real.log_le_log (by positivity) k
  --> k : Real.log (nrm (step b u) * nrm v) ≤ Real.log (nrm (step b v) * nrm u * (1 + 81 / 16 * pd u v))
  simp (disch := positivity) only [Real.log_mul] at k
  --> k : Real.log (nrm (step b u)) + Real.log (nrm v) ≤ Real.log (nrm (step b v)) + Real.log (nrm u) + Real.log (1 + 81 / 16 * pd u v)
  linarith

theorem abs_drift_sub_le {u v : V} (hu : u ≠ 0) (hv : v ≠ 0) :
    |drift u - drift v| ≤ Real.log (1 + 81 / 16 * pd u v) := by
  have h (b) := log_gain_le b hu hv
  --> h : ∀ (b : Bool), Real.log (nrm (step b u)) - Real.log (nrm u) ≤ Real.log (nrm (step b v)) - Real.log (nrm v) + Real.log (1 + 81 / 16 * pd u v)
  have k (b) := pd_comm v u ▸ log_gain_le b hv hu
  --> k : ∀ (b : Bool), Real.log (nrm (step b v)) - Real.log (nrm v) ≤ Real.log (nrm (step b u)) - Real.log (nrm u) + Real.log (1 + 81 / 16 * pd u v)
  simp only [drift, P, abs_le]
  constructor <;> linarith [h true, h false, k true, k false]

theorem hol_drift : Hol (9 / 4) drift := fun u hu v hv => by
  --> ⊢ |drift u - drift v| ≤ 9 / 4 * √(pd u v)
  have h0 := pd_nonneg u v
  --> h0 : 0 ≤ pd u v
  refine (abs_drift_sub_le hu hv).trans ((Real.log_le_iff_le_exp (by positivity)).2 ?_)
  --> ⊢ 1 + 81 / 16 * pd u v ≤ Real.exp (9 / 4 * √(pd u v))
  have h (x : ℝ) (hx : 0 ≤ x) : 1 + x ^ 2 ≤ Real.exp x := by
    have := Real.sum_le_exp_of_nonneg hx 4
    --> this : ∑ i ∈ Finset.range 4, x ^ i / ↑i.factorial ≤ Real.exp x
    norm_num [Finset.sum_range_succ, Nat.factorial] at this
    --> this : 1 + x + x ^ 2 / 2 + x ^ 3 / 6 ≤ Real.exp x
    nlinarith [mul_nonneg hx (sq_nonneg (x - 3 / 2))]
  exact le_of_eq_of_le (by rw [mul_pow, Real.sq_sqrt h0]; norm_num) (h _ (by positivity))

theorem abs_poisson_sub_log {v : V} (hv : v ≠ 0) : |poisson v - Real.log (nrm v)| ≤ 188 := by
  rw [poisson, add_sub_cancel_left]
  --> ⊢ |solve drift v| ≤ 188
  exact (hol_drift.abs_solve_le hv).trans (by norm_num)

theorem hol_poisson : Hol 188 fun v => poisson v - Real.log (nrm v) :=
  (hol_drift.hol_solve.mono (by norm_num)).congr fun _ _ => add_sub_cancel_left _ _

theorem poisson_smul {t : ℝ} (ht : t ≠ 0) {v : V} (hv : v ≠ 0) : poisson (t • v) = Real.log t + poisson v := by
  rw [poisson, log_nrm_smul ht hv, hol_drift.hol_solve.smul ht hv, add_assoc, poisson]

theorem P_poisson_aux {v : V} (hv : v ≠ 0) : P poisson v = poisson v + mean drift := by
  have := hol_drift.P_solve hv
  --> this : P (solve drift) v = solve drift v - (drift v - mean drift)
  simp only [P, poisson, drift] at this ⊢
  --> this : (solve drift (step true v) + solve drift (step false v)) / 2 = solve drift v - ((Real.log (nrm (step true v)) + Real.log (nrm (step false v))) / 2 - Real.log (nrm v) - mean drift)
  --> ⊢ (Real.log (nrm (step true v)) + solve drift (step true v) + (Real.log (nrm (step false v)) + solve drift (step false v))) / 2 = Real.log (nrm v) + solve drift v + mean drift
  linarith

theorem mean_drift : mean drift = value :=
  le_antisymm
    (le_value_of_subsolution (C := 188) (fun v hv => by linarith [(abs_le.1 (abs_poisson_sub_log hv)).2])
      fun _ hv => (P_poisson_aux hv).ge)
    (value_le_of_supersolution (C := 188) (fun v hv => by linarith [(abs_le.1 (abs_poisson_sub_log hv)).1])
      fun _ hv => (P_poisson_aux hv).le)

theorem P_poisson {v : V} (hv : v ≠ 0) : P poisson v = poisson v + value := mean_drift ▸ P_poisson_aux hv

theorem Pn_poisson (n : ℕ) {v : V} (hv : v ≠ 0) : Pn n poisson v = poisson v + n * value :=
  le_antisymm (avg_le_of_drift (fun _ h => (P_poisson h).le) n hv) (le_avg_of_drift (fun _ h => (P_poisson h).ge) n hv)

theorem abs_growth_sub_poisson (n : ℕ) {v : V} (hv : v ≠ 0) :
    |growth n v - n * value - poisson v| ≤ 188 * 0.94 ^ n := by
  have h := hol_drift.abs_solve_sub_sum n hv
  --> h : |solve drift v - ∑ k ∈ Finset.range n, (Pn k drift v - mean drift)| ≤ 250 / 3 * (0.94 ^ n * (9 / 4))
  have e : ∑ k ∈ Finset.range n, Pn k drift v = growth n v - Real.log (nrm v) :=
    sum_Pn_sub n (fun u => Real.log (nrm u)) v
  simp only [Finset.sum_sub_distrib, e, mean_drift, Finset.sum_const, Finset.card_range, nsmul_eq_mul] at h
  --> h : |solve drift v - (growth n v - Real.log (nrm v) - ↑n * value)| ≤ 250 / 3 * (0.94 ^ n * (9 / 4))
  have : (0 : ℝ) < 0.94 ^ n := by positivity
  rw [abs_le] at h ⊢
  --> h : -(250 / 3 * (0.94 ^ n * (9 / 4))) ≤ … ∧ solve drift v - (growth n v - Real.log (nrm v) - ↑n * value) ≤ 250 / 3 * (0.94 ^ n * (9 / 4))
  --> ⊢ -(188 * 0.94 ^ n) ≤ growth n v - ↑n * value - poisson v ∧ growth n v - ↑n * value - poisson v ≤ 188 * 0.94 ^ n
  unfold poisson
  --> ⊢ -(188 * 0.94 ^ n) ≤ growth n v - ↑n * value - (Real.log (nrm v) + solve drift v) ∧ growth n v - ↑n * value - (Real.log (nrm v) + solve drift v) ≤ 188 * 0.94 ^ n
  constructor <;> linarith [h.1, h.2]

theorem tendsto_poisson {v : V} (hv : v ≠ 0) : Tendsto (fun n => growth n v - n * value) atTop (𝓝 (poisson v)) :=
  tendsto_sub_nhds_zero_iff.1 (squeeze_zero_norm (abs_growth_sub_poisson · hv) (by
    --> ⊢ Tendsto (fun x => 188 * 0.94 ^ x) atTop (𝓝 0)
    simpa using (tendsto_pow_atTop_nhds_zero_of_lt_one (r := (0.94 : ℝ)) (by norm_num) (by norm_num)).const_mul 188))

theorem abs_growth_succ_sub (n : ℕ) {v : V} (hv : v ≠ 0) :
    |growth (n + 1) v - growth n v - value| ≤ 45 / 4 * 0.94 ^ n := by
  have e : growth (n + 1) v - growth n v = Pn n drift v := by
    rw [growth, avg_succ_act n fun u => Real.log (nrm u)]
    --> ⊢ (avg n fun w => P (fun u => Real.log (nrm u)) (act w v)) - growth n v = Pn n drift v
    exact (avg_sub _ _ _).symm
  rw [e, ← mean_drift]
  --> ⊢ |Pn n drift v - mean drift| ≤ 45 / 4 * 0.94 ^ n
  linarith [hol_drift.abs_Pn_sub_mean n hv]

theorem abs_poisson_sub_le {u v : V} (hu : u ≠ 0) (hv : v ≠ 0) :
    |poisson u - poisson v| ≤ |Real.log (nrm u) - Real.log (nrm v)| + 188 * √(pd u v) := by
  refine le_trans (le_of_eq_of_le ?_ (abs_add_le _ _)) (add_le_add le_rfl (hol_poisson u hu v hv))
  --> ⊢ |poisson u - poisson v| = |Real.log (nrm u) - Real.log (nrm v) + ((fun v => poisson v - Real.log (nrm v)) u - (fun v => poisson v - Real.log (nrm v)) v)|
  congr 1; /-> ⊢ poisson u - poisson v = … -/ ring

theorem hol_growth (n : ℕ) : Hol 188 fun v => growth n v - Real.log (nrm v) := fun u hu v hv => by
  --> ⊢ |(fun v => growth n v - Real.log (nrm v)) u - (fun v => growth n v - Real.log (nrm v)) v| ≤ 188 * √(pd u v)
  have e (v : V) : growth n v - Real.log (nrm v) = ∑ k ∈ Finset.range n, Pn k drift v :=
    (sum_Pn_sub n (fun u => Real.log (nrm u)) v).symm
  simp only [e, ← Finset.sum_sub_distrib]
  --> ⊢ |∑ x ∈ Finset.range n, (Pn x drift u - Pn x drift v)| ≤ 188 * √(pd u v)
  refine (Finset.abs_sum_le_sum_abs _ _).trans ((Finset.sum_le_sum fun k _ => hol_drift.iterate k u hu v hv).trans ?_)
  --> ⊢ ∑ i ∈ Finset.range n, 5 * 0.94 ^ i * (9 / 4) * √(pd u v) ≤ 188 * √(pd u v)
  rw [← Finset.sum_mul]
  --> ⊢ (∑ i ∈ Finset.range n, 5 * 0.94 ^ i * (9 / 4)) * √(pd u v) ≤ 188 * √(pd u v)
  gcongr
  --> ⊢ ∑ i ∈ Finset.range n, 5 * 0.94 ^ i * (9 / 4) ≤ 188
  exact (sum_le_hasSum _ (fun _ _ => by positivity) (hasSum_rate (9 / 4))).trans (by norm_num)

end
end Lyap
end

section -- Core.Nu
/-! The stationary measure of `x ↦ a - 1 / x`, its regularity, and Furstenberg's formula. -/

namespace Lyap
noncomputable section
open Filter Topology MeasureTheory
open scoped ENNReal

/-- The action on slopes `v.1 / v.2`. -/
def mob (b : Bool) (x : ℝ) : ℝ := coef b - x⁻¹

/-- The Markov operator on functions of slopes. -/
def Q (g : ℝ → ℝ) (x : ℝ) : ℝ := (g (mob true x) + g (mob false x)) / 2

def cx (v : V) : ℂ := ⟨v.1, v.2⟩

def ratio (u v : V) (w : List Bool) : ℂ := cx (act w u) / cx (act w v)

/-- The continued fraction of a word, closed with `i`. -/
def zeta (w : List Bool) : ℂ := -ratio (1, 0) (0, 1) w

/-- The infinite continued fraction `a₀ - 1 / (a₁ - 1 / …)`. -/
def cfrac (ω : ℕ → Bool) : ℝ := limUnder atTop fun n => (zeta (word n ω)).re

/-- The stationary measure. -/
def nu : Measure ℝ := coins.map cfrac

@[fun_prop] theorem measurable_mob (b : Bool) : Measurable (mob b) := by unfold mob; /-> ⊢ Measurable fun x => coef b - x⁻¹ -/ fun_prop

@[fun_prop] theorem continuous_nrm : Continuous nrm := by unfold nrm; /-> ⊢ Continuous fun v => √(v.1 ^ 2 + v.2 ^ 2) -/ fun_prop

@[fun_prop] theorem continuous_step (b : Bool) : Continuous (step b) := by unfold step; /-> ⊢ Continuous fun v => (coef b * v.1 - v.2, v.1) -/ fun_prop

theorem step_mk_one (b : Bool) {x : ℝ} (hx : x ≠ 0) : step b (x, 1) = x • (mob b x, 1) := by
  simp [step, mob, mul_sub, hx, mul_comm]

theorem norm_cx (v : V) : ‖cx v‖ = nrm v := (nrm_eq_norm v).symm

theorem cx_ne_zero {v : V} (hv : v ≠ 0) : cx v ≠ 0 := norm_pos_iff.1 (norm_cx v ▸ nrm_pos hv)

theorem norm_ratio (u v : V) (w : List Bool) : ‖ratio u v w‖ = nrm (act w u) / nrm (act w v) := by
  rw [ratio, norm_div, norm_cx, norm_cx]

theorem ratio_cons_sub (b : Bool) (w : List Bool) (u : V) {v : V} (hv : v ≠ 0) :
    ‖ratio u v (b :: w) - ratio u v w‖ ≤ 4 * |wedge u v| * (nrm (act w v))⁻¹ ^ 2 := by
  rw [← wedge_act w, ratio, ratio, act_cons, act_cons]
  --> ⊢ ‖cx (step b (act w u)) / cx (step b (act w v)) - cx (act w u) / cx (act w v)‖ ≤ 4 * |wedge (act w u) (act w v)| * (nrm (act w v))⁻¹ ^ 2
  have hq := act_ne_zero w hv
  --> hq : act w v ≠ 0
  generalize act w u = p, act w v = q at hq
  --> p q : V;  hq : q ≠ 0
  --> ⊢ ‖cx (step b p) / cx (step b q) - cx p / cx q‖ ≤ 4 * |wedge p q| * (nrm q)⁻¹ ^ 2
  have hr := step_ne_zero b hq
  --> hr : step b q ≠ 0
  have e : cx (step b p) * cx q - cx (step b q) * cx p = (coef b * wedge p q : ℝ) * Complex.I := by
    apply Complex.ext <;> simp [cx, step, wedge] <;> ring
  have ha : |coef b| ≤ 7 / 4 := by cases b <;> norm_num
  have p1 := nrm_pos hq; have := nrm_pos hr
  --> p1 : 0 < nrm q;  this : 0 < nrm (step b q)
  rw [div_sub_div _ _ (cx_ne_zero hr) (cx_ne_zero hq), e]
  --> ⊢ ‖↑(coef b * wedge p q) * Complex.I / (cx (step b q) * cx q)‖ ≤ 4 * |wedge p q| * (nrm q)⁻¹ ^ 2
  simp only [norm_div, norm_mul, norm_cx, Complex.norm_real, Complex.norm_I, Real.norm_eq_abs]
  --> ⊢ |coef b| * |wedge p q| * 1 / (nrm (step b q) * nrm q) ≤ 4 * |wedge p q| * (nrm q)⁻¹ ^ 2
  have k : |coef b| * nrm q ≤ 4 * nrm (step b q) := by nlinarith [nrm_le_step b q]
  field_simp
  --> ⊢ |coef b| * |wedge p q| * nrm q ≤ |wedge p q| * nrm (step b q) * 4
  linear_combination |wedge p q| * k

theorem avg_sqrt_ratio_le (n : ℕ) (u : V) {v : V} (hv : v ≠ 0) :
    avg n (fun w => √‖ratio u v w‖) ≤ √(nrm u / nrm v) + 167 * √|wedge u v| / nrm v * (1 - 0.94 ^ n) := by
  induction n with
  --> ⊢ (avg 0 fun w => √‖ratio u v w‖) ≤ √(nrm u / nrm v) + 167 * √|wedge u v| / nrm v * (1 - 0.94 ^ 0)
  | zero => simp [norm_ratio]
  | succ n ih =>
    --> ih : (avg n fun w => √‖ratio u v w‖) ≤ √(nrm u / nrm v) + 167 * √|wedge u v| / nrm v * (1 - 0.94 ^ n)
    --> ⊢ (avg (n + 1) fun w => √‖ratio u v w‖) ≤ √(nrm u / nrm v) + 167 * √|wedge u v| / nrm v * (1 - 0.94 ^ (n + 1))
    have h (b w) : √‖ratio u v (b :: w)‖ ≤ √‖ratio u v w‖ + 2 * √|wedge u v| * (nrm (act w v))⁻¹ := by
      have := nrm_nonneg (act w v)
      --> this : 0 ≤ nrm (act w v)
      refine Real.sqrt_le_iff.2 ⟨by positivity, ?_⟩
      --> ⊢ ‖ratio u v (b :: w)‖ ≤ (√‖ratio u v w‖ + 2 * √|wedge u v| * (nrm (act w v))⁻¹) ^ 2
      rw [add_sq, mul_pow, mul_pow, Real.sq_sqrt (norm_nonneg _), Real.sq_sqrt (abs_nonneg _)]
      --> ⊢ ‖ratio u v (b :: w)‖ ≤ ‖ratio u v w‖ + 2 * √‖ratio u v w‖ * (2 * √|wedge u v| * (nrm (act w v))⁻¹) + 2 ^ 2 * |wedge u v| * (nrm (act w v))⁻¹ ^ 2
      have : 0 ≤ √‖ratio u v w‖ * (2 * √|wedge u v| * (nrm (act w v))⁻¹) := by positivity
      linarith [(norm_sub_norm_le _ _).trans (ratio_cons_sub b w u hv)]
    rw [avg_succ]
    --> ⊢ (avg n fun w => (√‖ratio u v (true :: w)‖ + √‖ratio u v (false :: w)‖) / 2) ≤ …
    refine (avg_mono n (ψ := fun w => √‖ratio u v w‖ + 2 * √|wedge u v| * (nrm (act w v))⁻¹)
      fun w => by linarith [h true w, h false w]).trans ?_
    --> ⊢ (avg n fun w => √‖ratio u v w‖ + 2 * √|wedge u v| * (nrm (act w v))⁻¹) ≤ …
    rw [avg_add, avg_const_mul, ← invMoment]
    --> ⊢ (avg n fun w => √‖ratio u v w‖) + 2 * √|wedge u v| * invMoment n v ≤ …
    have := nrm_pos hv
    --> this : 0 < nrm v
    have k : 0 ≤ √|wedge u v| / nrm v * 0.94 ^ n := by positivity
    linear_combination ih + 2 * √|wedge u v| * invMoment_le n hv + k / 50

/-- `E √(|M_n u| / |M_n v|)` stays bounded. -/
theorem avg_sqrt_div_le (n : ℕ) (u : V) {v : V} (hv : v ≠ 0) :
    avg n (fun w => √(nrm (act w u) / nrm (act w v))) ≤ √(nrm u / nrm v) + 167 * √|wedge u v| / nrm v := by
  have := nrm_pos hv
  --> this : 0 < nrm v
  simp only [← norm_ratio]
  --> ⊢ (avg n fun w => √‖ratio u v w‖) ≤ √(nrm u / nrm v) + 167 * √|wedge u v| / nrm v
  exact (avg_sqrt_ratio_le n u hv).trans
    (add_le_add le_rfl (mul_le_of_le_one_right (by positivity) (sub_le_self _ (by positivity))))

theorem zeta_sub (w : List Bool) (t : ℝ) : zeta w - t = -ratio (1, t) (0, 1) w := by
  have := cx_ne_zero (act_ne_zero w (mk_one_ne_zero 0))
  --> this : cx (act w (0, 1)) ≠ 0
  have e : cx (act w (1, t)) = cx (act w (1, 0)) + t * cx (act w (0, 1)) := by
    rw [act_eq w (1, t)]; /-> ⊢ cx ((1, t).1 • act w (1, 0) + (1, t).2 • act w (0, 1)) = cx (act w (1, 0)) + ↑t * cx (act w (0, 1)) -/ apply Complex.ext <;> simp [cx]
  rw [zeta, ratio, ratio, e]
  --> ⊢ -(cx (act w (1, 0)) / cx (act w (0, 1))) - ↑t = -((cx (act w (1, 0)) + ↑t * cx (act w (0, 1))) / cx (act w (0, 1)))
  field_simp
  --> ⊢ -cx (act w (1, 0)) - cx (act w (0, 1)) * ↑t = -(cx (act w (1, 0)) + cx (act w (0, 1)) * ↑t)
  ring

theorem norm_zeta_sub (w : List Bool) (t : ℝ) : ‖zeta w - t‖ = nrm (act w (1, t)) / nrm (act w (0, 1)) := by
  rw [zeta_sub, norm_neg, norm_ratio]

theorem norm_zeta_sub_pos (w : List Bool) (t : ℝ) : 0 < ‖zeta w - t‖ := norm_zeta_sub w t ▸
  div_pos (nrm_pos (act_ne_zero w (one_mk_ne_zero t))) (nrm_pos (act_ne_zero w (mk_one_ne_zero 0)))

theorem zeta_concat (w : List Bool) (b : Bool) : zeta (w ++ [b]) = coef b - (zeta w)⁻¹ := by
  have := cx_ne_zero (act_ne_zero w (mk_one_ne_zero 0))
  --> this : cx (act w (0, 1)) ≠ 0
  have := cx_ne_zero (act_ne_zero w (one_mk_ne_zero 0))
  --> this : cx (act w (1, 0)) ≠ 0
  have e1 : cx (act (w ++ [b]) (1, 0)) = coef b * cx (act w (1, 0)) + cx (act w (0, 1)) := by
    rw [act_append, act_eq w]; /-> ⊢ cx ((act [b] (1, 0)).1 • act w (1, 0) + (act [b] (1, 0)).2 • act w (0, 1)) = … -/ apply Complex.ext <;> simp [cx, step]
  have e2 : cx (act (w ++ [b]) (0, 1)) = -cx (act w (1, 0)) := by
    rw [act_append, act_eq w]; /-> ⊢ cx ((act [b] (0, 1)).1 • act w (1, 0) + (act [b] (0, 1)).2 • act w (0, 1)) = -cx (act w (1, 0)) -/ apply Complex.ext <;> simp [cx, step]
  simp only [zeta, ratio, e1, e2]
  --> ⊢ -((↑(coef b) * cx (act w (1, 0)) + cx (act w (0, 1))) / -cx (act w (1, 0))) = ↑(coef b) - (-(cx (act w (1, 0)) / cx (act w (0, 1))))⁻¹
  field_simp
  --> ⊢ ↑(coef b) * cx (act w (1, 0)) + cx (act w (0, 1)) = ↑(coef b) * cx (act w (1, 0)) - -cx (act w (0, 1))
  ring

theorem zeta_im (w : List Bool) : (zeta w).im = (nrm (act w (0, 1)))⁻¹ ^ 2 := by
  have h := wedge_act w (1, 0) (0, 1)
  --> h : wedge (act w (1, 0)) (act w (0, 1)) = wedge (1, 0) (0, 1)
  rw [zeta, ratio, Complex.neg_im, Complex.div_im, Complex.normSq_eq_norm_sq, norm_cx]
  --> ⊢ -((cx (act w (1, 0))).im * (cx (act w (0, 1))).re / nrm (act w (0, 1)) ^ 2 - (cx (act w (1, 0))).re * (cx (act w (0, 1))).im / nrm (act w (0, 1)) ^ 2) = (nrm (act w (0, 1)))⁻¹ ^ 2
  simp only [wedge, cx] at h ⊢
  --> h : (act w (1, 0)).1 * (act w (0, 1)).2 - (act w (1, 0)).2 * (act w (0, 1)).1 = 1 * 1 - 0 * 0
  --> ⊢ -((act w (1, 0)).2 * (act w (0, 1)).1 / nrm (act w (0, 1)) ^ 2 - (act w (1, 0)).1 * (act w (0, 1)).2 / nrm (act w (0, 1)) ^ 2) = (nrm (act w (0, 1)))⁻¹ ^ 2
  linear_combination (nrm (act w (0, 1)))⁻¹ ^ 2 * h

theorem ae_tendsto_zeta : ∀ᵐ ω ∂coins, Tendsto (fun n => zeta (word n ω)) atTop (𝓝 (cfrac ω)) := by
  have p (w) : 0 ≤ (nrm (act w (0, 1)))⁻¹ := inv_nonneg.2 (nrm_nonneg _)
  filter_upwards [ae_summable_word p ((hasSum_rate _).summable.of_nonneg_of_le (invMoment_nonneg · _)
    (invMoment_le · (mk_one_ne_zero 0)))] with ω h
  --> ω : ℕ → Bool;  h : Summable fun n => (nrm (act (word n ω) (0, 1)))⁻¹
  have h2 : Summable fun n => (nrm (act (word n ω) (0, 1)))⁻¹ ^ 2 :=
    (h.mul_left _).of_nonneg_of_le (fun _ => sq_nonneg _) fun n =>
      (sq _).trans_le (mul_le_mul_of_nonneg_right (h.le_tsum n fun _ _ => p _) (p _))
  obtain ⟨z, hz⟩ := cauchySeq_tendsto_of_complete (u := fun n => zeta (word n ω))
    (cauchySeq_of_dist_le_of_summable _ (fun n => by
      --> n : ℕ  ⊢ dist (zeta (word n ω)) (zeta (word n.succ ω)) ≤ 4 * (nrm (act (word n ω) (0, 1)))⁻¹ ^ 2
      rw [zeta, zeta, dist_neg_neg, dist_eq_norm']
      --> ⊢ ‖ratio (1, 0) (0, 1) (word n.succ ω) - ratio (1, 0) (0, 1) (word n ω)‖ ≤ …
      exact (ratio_cons_sub _ _ _ (mk_one_ne_zero 0)).trans_eq (by simp [wedge])) (h2.mul_left 4))
  --> z : ℂ;  hz : Tendsto (fun n => zeta (word n ω)) atTop (𝓝 z)
  have e1 : cfrac ω = z.re := ((Complex.continuous_re.tendsto z).comp hz).limUnder_eq
  have e2 : 0 = z.im := tendsto_nhds_unique (h2.tendsto_atTop_zero.congr fun n => (zeta_im _).symm)
    ((Complex.continuous_im.tendsto z).comp hz)
  rwa [show (cfrac ω : ℂ) = z from Complex.ext e1 e2]

@[fun_prop] theorem measurable_cfrac : Measurable cfrac :=
  (StronglyMeasurable.limUnder fun n => (measurable_word n fun w => (zeta w).re).stronglyMeasurable).measurable

instance isProbabilityMeasure_nu : IsProbabilityMeasure nu :=
  Measure.isProbabilityMeasure_map measurable_cfrac.aemeasurable

/-- Fatou's lemma. -/
theorem lintegral_nu_le {G : ℂ → ℝ≥0∞} (hG : ∀ᵐ x : ℝ ∂nu, ContinuousAt G x) {g : List Bool → ℝ}
    (h0 : ∀ w, 0 ≤ g w) (hg : ∀ w, G (zeta w) = .ofReal (g w)) {c : ℕ → ℝ} {C : ℝ} (hc : ∀ n, avg n g ≤ c n)
    (hC : Tendsto c atTop (𝓝 C)) : ∫⁻ x, G x ∂nu ≤ .ofReal C := by
  refine (lintegral_map_le _ _).trans (le_trans (lintegral_mono_ae ?_)
    ((lintegral_liminf_le (u := atTop) fun n => measurable_word n fun w => G (zeta w)).trans ?_))
  --> ⊢ ∀ᵐ (a : ℕ → Bool) ∂coins, G ↑(cfrac a) ≤ liminf (fun i => G (zeta (word i a))) atTop
  · filter_upwards [ae_tendsto_zeta, ae_of_ae_map measurable_cfrac.aemeasurable hG] with ω h1 h2
    --> ω : ℕ → Bool;  h1 : Tendsto (fun n => zeta (word n ω)) atTop (𝓝 ↑(cfrac ω))
    --> h2 : ContinuousAt G ↑(cfrac ω)  ⊢ G ↑(cfrac ω) ≤ liminf (fun i => G (zeta (word i ω))) atTop
    exact (h2.tendsto.comp h1).liminf_eq.ge
  --> ⊢ liminf (fun i => ∫⁻ (a : ℕ → Bool), G (zeta (word i a)) ∂coins) atTop ≤ ENNReal.ofReal C
  · simp only [hg, lintegral_word _ h0]
    --> ⊢ liminf (fun i => ENNReal.ofReal (avg i g)) atTop ≤ ENNReal.ofReal C
    rw [← (ENNReal.tendsto_ofReal hC).liminf_eq]
    --> ⊢ liminf (fun i => ENNReal.ofReal (avg i g)) atTop ≤ liminf (fun a => ENNReal.ofReal (c a)) atTop
    exact liminf_le_liminf (.of_forall fun n => ENNReal.ofReal_le_ofReal (hc n))

theorem integral_nu_le {G : ℂ → ℝ} (hm : Measurable G) (hG : ∀ᵐ x : ℝ ∂nu, ContinuousAt G x)
    (h0 : ∀ z, 0 ≤ G z) {c : ℕ → ℝ} {C : ℝ} (hc : ∀ n, avg n (fun w => G (zeta w)) ≤ c n)
    (hC : Tendsto c atTop (𝓝 C)) : Integrable (fun x : ℝ => G x) nu ∧ ∫ x, G x ∂nu ≤ C := by
  have h := lintegral_nu_le (G := fun z => .ofReal (G z))
    (hG.mono fun x h => ENNReal.tendsto_ofReal h) (fun w => h0 (zeta w)) (fun _ => rfl) hc hC
  --> h : ∫⁻ (x : ℝ), ENNReal.ofReal (G ↑x) ∂nu ≤ ENNReal.ofReal C
  have hi : Integrable (fun x : ℝ => G x) nu := ⟨(hm.comp Complex.measurable_ofReal).aestronglyMeasurable,
    (hasFiniteIntegral_iff_ofReal (.of_forall fun _ => h0 _)).2 (h.trans_lt ENNReal.ofReal_lt_top)⟩
  rw [← ofReal_integral_eq_lintegral_ofReal hi (.of_forall fun _ => h0 _)] at h
  --> h : ENNReal.ofReal (∫ (x : ℝ), G ↑x ∂nu) ≤ ENNReal.ofReal C
  exact ⟨hi, (ENNReal.ofReal_le_ofReal_iff (ge_of_tendsto' hC fun n => (le_avg n fun _ => h0 _).trans (hc n))).1 h⟩

theorem avg_inv_sqrt_zeta (t : ℝ) (n : ℕ) : avg n (fun w => (√‖zeta w - t‖)⁻¹) ≤ 168 := by
  simp only [norm_zeta_sub, ← Real.sqrt_inv, inv_div]
  --> ⊢ (avg n fun w => √(nrm (act w (0, 1)) / nrm (act w (1, t)))) ≤ 168
  refine (avg_sqrt_div_le n _ (one_mk_ne_zero t)).trans ?_
  --> ⊢ √(nrm (0, 1) / nrm (1, t)) + 167 * √|wedge (0, 1) (1, t)| / nrm (1, t) ≤ 168
  rw [show nrm (0, 1) = 1 by simp [nrm]]
  --> ⊢ √(1 / nrm (1, t)) + 167 * √|wedge (0, 1) (1, t)| / nrm (1, t) ≤ 168
  grw [← one_le_nrm_one_mk t]
  --> ⊢ √(1 / 1) + 167 * √|wedge (0, 1) (1, t)| / 1 ≤ 168
  norm_num [wedge]

theorem avg_sqrt_zeta (t : ℝ) (n : ℕ) : avg n (fun w => √‖zeta w - t‖) ≤ √(nrm (1, t)) + 167 := by
  simp only [norm_zeta_sub]
  --> ⊢ (avg n fun w => √(nrm (act w (1, t)) / nrm (act w (0, 1)))) ≤ √(nrm (1, t)) + 167
  exact (avg_sqrt_div_le n _ (mk_one_ne_zero 0)).trans_eq (by simp [wedge, nrm])

theorem ae_ne_nu (t : ℝ) : ∀ᵐ x ∂nu, x ≠ t := by
  have c : Continuous fun z : ℂ => (ENNReal.ofReal √‖z - t‖)⁻¹ :=
    (ENNReal.continuous_ofReal.comp (by fun_prop)).inv
  have h := lintegral_nu_le (.of_forall fun _ => c.continuousAt) (fun _ => by positivity)
    (fun w => (ENNReal.ofReal_inv_of_pos (Real.sqrt_pos.2 (norm_zeta_sub_pos w t))).symm)
    (avg_inv_sqrt_zeta t) tendsto_const_nhds
  --> h : ∫⁻ (x : ℝ), (ENNReal.ofReal √‖↑x - ↑t‖)⁻¹ ∂nu ≤ ENNReal.ofReal 168
  filter_upwards [ae_lt_top (c.comp Complex.continuous_ofReal).measurable (h.trans_lt ENNReal.ofReal_lt_top).ne]
  --> ⊢ ∀ (a : ℝ), ((fun z => (ENNReal.ofReal √‖z - ↑t‖)⁻¹) ∘ Complex.ofReal) a < ∞ → a ≠ t
  rintro x hx rfl
  --> x : ℝ;  c : Continuous fun z => (ENNReal.ofReal √‖z - ↑x‖)⁻¹
  --> h : ∫⁻ (x_1 : ℝ), (ENNReal.ofReal √‖↑x_1 - ↑x‖)⁻¹ ∂nu ≤ ENNReal.ofReal 168
  --> hx : ((fun z => (ENNReal.ofReal √‖z - ↑x‖)⁻¹) ∘ Complex.ofReal) x < ∞  ⊢ False
  simp at hx

instance nullSingletonClass_nu : NullSingletonClass nu := ⟨fun t => by simpa using ae_iff.1 (ae_ne_nu t)⟩

theorem nu_inv_sqrt (t : ℝ) : Integrable (fun x => (√|x - t|)⁻¹) nu ∧ ∫ x, (√|x - t|)⁻¹ ∂nu ≤ 168 := by
  have := integral_nu_le (G := fun z => (√‖z - t‖)⁻¹) (by fun_prop) ((ae_ne_nu t).mono fun x hx =>
    ContinuousAt.inv₀ (by fun_prop) (by simpa [sub_eq_zero])) (fun _ => by positivity)
    (avg_inv_sqrt_zeta t) tendsto_const_nhds
  --> this : Integrable (fun x => (√‖↑x - ↑t‖)⁻¹) nu ∧ ∫ (x : ℝ), (√‖↑x - ↑t‖)⁻¹ ∂nu ≤ 168
  simpa only [← Complex.ofReal_sub, Complex.norm_real, Real.norm_eq_abs] using this

theorem nu_sqrt_sub (t : ℝ) : Integrable (fun x => √|x - t|) nu ∧ ∫ x, √|x - t| ∂nu ≤ √(nrm (1, t)) + 167 := by
  have := integral_nu_le (G := fun z => √‖z - t‖) (by fun_prop) (.of_forall fun x => by fun_prop)
    (fun _ => by positivity) (avg_sqrt_zeta t) tendsto_const_nhds
  --> this : Integrable (fun x => √‖↑x - ↑t‖) nu ∧ ∫ (x : ℝ), √‖↑x - ↑t‖ ∂nu ≤ √(nrm (1, t)) + 167
  simpa only [← Complex.ofReal_sub, Complex.norm_real, Real.norm_eq_abs] using this

theorem nu_sqrt : Integrable (fun x => √|x|) nu ∧ ∫ x, √|x| ∂nu ≤ 168 := by
  have := nu_sqrt_sub 0
  --> this : Integrable (fun x => √|x - 0|) nu ∧ ∫ (x : ℝ), √|x - 0| ∂nu ≤ √(nrm (1, 0)) + 167
  norm_num [nrm] at this
  --> this : Integrable (fun x => √|x|) nu ∧ ∫ (x : ℝ), √|x| ∂nu ≤ 168
  exact this

theorem nu_tail_le {R : ℝ} (hR : 0 < R) : nu.real {x | R ≤ |x|} ≤ 168 / √R := by
  rw [le_div_iff₀' (by positivity)]
  --> ⊢ √R * nu.real {x | R ≤ |x|} ≤ 168
  simpa only [Real.sqrt_le_sqrt_iff (abs_nonneg _)] using
    (mul_meas_ge_le_integral_of_nonneg (.of_forall fun _ => Real.sqrt_nonneg _) nu_sqrt.1 √R).trans nu_sqrt.2

theorem nu_ball_le (t : ℝ) {ε : ℝ} (hε : 0 < ε) : nu.real {x | |x - t| ≤ ε} ≤ 168 * √ε := by
  rw [← inv_mul_le_iff₀' (by positivity)]
  --> ⊢ (√ε)⁻¹ * nu.real {x | |x - t| ≤ ε} ≤ 168
  refine le_trans ?_ ((mul_meas_ge_le_integral_of_nonneg (.of_forall fun _ => inv_nonneg.2 (Real.sqrt_nonneg _))
    (nu_inv_sqrt t).1 (√ε)⁻¹).trans (nu_inv_sqrt t).2)
  --> ⊢ (√ε)⁻¹ * nu.real {x | |x - t| ≤ ε} ≤ (√ε)⁻¹ * nu.real {x | (√ε)⁻¹ ≤ (√|x - t|)⁻¹}
  refine mul_le_mul_of_nonneg_left (ENNReal.toReal_mono (by finiteness) (measure_mono_ae ?_)) (by positivity)
  --> ⊢ {x | |x - t| ≤ ε} ≤ᵐ[nu] {x | (√ε)⁻¹ ≤ (√|x - t|)⁻¹}
  filter_upwards [ae_ne_nu t] with x hx h
  --> x : ℝ;  hx : x ≠ t;  h : {x | |x - t| ≤ ε} x  ⊢ {x | (√ε)⁻¹ ≤ (√|x - t|)⁻¹} x
  exact inv_anti₀ (Real.sqrt_pos.2 (abs_sub_pos.2 hx)) (Real.sqrt_le_sqrt h)

theorem cfrac_push (b : Bool) : ∀ᵐ ω ∂coins, cfrac (push b ω) = mob b (cfrac ω) := by
  filter_upwards [ae_tendsto_zeta, stationary_coins.ae_comp b ae_tendsto_zeta,
    ae_of_ae_map measurable_cfrac.aemeasurable (ae_ne_nu 0)] with ω h1 h2 h3
  --> ω : ℕ → Bool;  h1 : Tendsto (fun n => zeta (word n ω)) atTop (𝓝 ↑(cfrac ω))
  --> h2 : Tendsto (fun n => zeta (word n (push b ω))) atTop (𝓝 ↑(cfrac (push b ω)));  h3 : cfrac ω ≠ 0
  rw [← tendsto_add_atTop_iff_nat 1] at h2
  --> h2 : Tendsto (fun n => zeta (word (n + 1) (push b ω))) atTop (𝓝 ↑(cfrac (push b ω)))
  simp only [word_push, zeta_concat] at h2
  --> h2 : Tendsto (fun n => ↑(coef b) - (zeta (word n ω))⁻¹) atTop (𝓝 ↑(cfrac (push b ω)))
  unfold mob
  --> ⊢ cfrac (push b ω) = coef b - (cfrac ω)⁻¹
  exact_mod_cast tendsto_nhds_unique h2 ((h1.inv₀ (by simpa)).const_sub _)

theorem stationary_nu : Stationary mob nu := by
  refine ⟨measurable_mob, ?_⟩
  --> ⊢ 2⁻¹ • (Measure.map (mob true) nu + Measure.map (mob false) nu) = nu
  have h (b : Bool) : nu.map (mob b) = (coins.map (push b)).map cfrac := by
    rw [nu, Measure.map_map (measurable_mob b) measurable_cfrac, Measure.map_map measurable_cfrac (measurable_push b)]
    --> ⊢ Measure.map (mob b ∘ cfrac) coins = Measure.map (cfrac ∘ push b) coins
    exact (Measure.map_congr (cfrac_push b)).symm
  rw [h, h, ← Measure.map_add _ _ measurable_cfrac, ← Measure.map_smul, stationary_coins.eq, nu]

theorem integrable_Q {g : ℝ → ℝ} (hg : Integrable g nu) : Integrable (Q g) nu := stationary_nu.integrable hg

theorem integral_Q {g : ℝ → ℝ} (hg : Integrable g nu) : ∫ x, Q g x ∂nu = ∫ x, g x ∂nu :=
  stationary_nu.integral_eq hg

/-! ### Furstenberg's formula -/

theorem log_sq_le {s : ℝ} (hs : 0 ≤ s) : Real.log s ^ 2 ≤ 8 * (√s + (√s)⁻¹) := by
  have h {s : ℝ} (hs : 1 ≤ s) : Real.log s ^ 2 ≤ 8 * (√s + (√s)⁻¹) := by
    have := Real.quadratic_le_exp_of_nonneg (Real.log_nonneg (Real.one_le_sqrt.2 hs))
    --> this : 1 + Real.log √s + Real.log √s ^ 2 / 2 ≤ Real.exp (Real.log √s)
    rw [Real.exp_log (by positivity), Real.log_sqrt (by positivity)] at this
    --> this : 1 + Real.log s / 2 + (Real.log s / 2) ^ 2 / 2 ≤ √s
    linarith [Real.log_nonneg hs, inv_nonneg.2 (Real.sqrt_nonneg s)]
  rcases hs.eq_or_lt with rfl | hs
  --> hs : 0 ≤ 0  ⊢ Real.log 0 ^ 2 ≤ 8 * (√0 + (√0)⁻¹)
  · simp
  --> hs : 0 < s
  rcases le_total 1 s with k | k
  --> k : 1 ≤ s
  · exact h k
  --> k : s ≤ 1
  · simpa [add_comm] using h ((one_le_inv₀ hs).2 k)

theorem integrable_log_sub_sq (t : ℝ) : Integrable (fun x => Real.log (x - t) ^ 2) nu :=
  (((nu_sqrt_sub t).1.add (nu_inv_sqrt t).1).const_mul 8).mono' (Measurable.aestronglyMeasurable (by fun_prop))
    (.of_forall fun x => by simpa using log_sq_le (abs_nonneg (x - t)))

theorem integrable_log_sub (t : ℝ) : Integrable (fun x => Real.log (x - t)) nu :=
  ((memLp_two_iff_integrable_sq (Measurable.aestronglyMeasurable (by fun_prop))).2
    (integrable_log_sub_sq t)).integrable one_le_two

theorem integrable_log : Integrable Real.log nu := by simpa using integrable_log_sub 0

theorem integrable_log_nrm : Integrable (fun x => Real.log (nrm (x, 1))) nu := by
  refine (nu_sqrt.1.const_mul 2).mono' (Measurable.aestronglyMeasurable (by fun_prop)) (.of_forall fun x => ?_)
  --> x : ℝ  ⊢ ‖Real.log (nrm (x, 1))‖ ≤ 2 * √|x|
  rw [Real.norm_of_nonneg (Real.log_nonneg (one_le_nrm_mk_one x)),
    Real.log_le_iff_le_exp (nrm_pos (mk_one_ne_zero x))]
  --> ⊢ nrm (x, 1) ≤ Real.exp (2 * √|x|)
  have h : nrm (x, 1) ≤ |x| + 1 := Real.sqrt_le_iff.2 ⟨by positivity, by linarith [sq_abs x, abs_nonneg x]⟩
  linarith [Real.quadratic_le_exp_of_nonneg (x := 2 * √|x|) (by positivity), Real.sq_sqrt (abs_nonneg x),
    abs_nonneg x, Real.sqrt_nonneg |x|]

/-- `F (t • v) = log |t| + F v`. -/
def LogHom (F : V → ℝ) : Prop := ∀ ⦃t : ℝ⦄, t ≠ 0 → ∀ ⦃v : V⦄, v ≠ 0 → F (t • v) = Real.log t + F v

theorem logHom_poisson : LogHom poisson := @poisson_smul

theorem LogHom.P_eq {F : V → ℝ} (hF : LogHom F) {x : ℝ} (hx : x ≠ 0) :
    P F (x, 1) = Real.log x + Q (fun y => F (y, 1)) x := by
  simp only [P, Q, step_mk_one _ hx, hF hx (mk_one_ne_zero _)]
  --> ⊢ (Real.log x + F (mob true x, 1) + (Real.log x + F (mob false x, 1))) / 2 = Real.log x + (F (mob true x, 1) + F (mob false x, 1)) / 2
  ring

section
variable {K : ℝ} {g : V → ℝ} (hg : Hol K g)
include hg

theorem Hol.chart (x y : ℝ) : |g (x, 1) - g (y, 1)| ≤ K * √|x - y| :=
  (hg _ (mk_one_ne_zero x) _ (mk_one_ne_zero y)).trans
    (mul_le_mul_of_nonneg_left (Real.sqrt_le_sqrt (pd_mk_one_le x y)) hg.nonneg)

theorem Hol.continuous_chart : Continuous fun x => g (x, 1) := continuous_iff_continuousAt.2 fun y =>
  tendsto_sub_nhds_zero_iff.1 (squeeze_zero_norm (hg.chart · y) (Continuous.tendsto' (by fun_prop) _ _ (by simp)))

theorem Hol.integrable : Integrable (fun x => g (x, 1)) nu :=
  .of_bound hg.continuous_chart.aestronglyMeasurable (K + |g (0, 1)|) (.of_forall fun x =>
    sub_le_iff_le_add.1 ((abs_sub_abs_le_abs_sub _ _).trans (hg.osc (mk_one_ne_zero x) (mk_one_ne_zero 0))))

theorem Hol.P_eq {x : ℝ} (hx : x ≠ 0) : P g (x, 1) = Q (fun y => g (y, 1)) x := by
  simp only [P, Q, step_mk_one _ hx, hg.smul hx (mk_one_ne_zero _)]

theorem Hol.integral_P : ∫ x, P g (x, 1) - g (x, 1) ∂nu = 0 := by
  rw [← sub_eq_zero.2 (integral_Q hg.integrable), ← integral_sub (integrable_Q hg.integrable) hg.integrable]
  --> ⊢ ∫ (x : ℝ), P g (x, 1) - g (x, 1) ∂nu = ∫ (a : ℝ), Q (fun x => g (x, 1)) a - g (a, 1) ∂nu
  exact integral_congr_ae ((ae_ne_nu 0).mono fun x hx => by simp only [hg.P_eq hx])

theorem Hol.mean_eq : mean g = ∫ x, g (x, 1) ∂nu := by
  have h := hg.hol_solve.integral_P
  --> h : ∫ (x : ℝ), P (solve g) (x, 1) - solve g (x, 1) ∂nu = 0
  simp only [hg.P_solve (mk_one_ne_zero _), sub_sub_cancel_left, neg_sub] at h
  --> h : ∫ (x : ℝ), mean g - g (x, 1) ∂nu = 0
  simpa [integral_sub (integrable_const _) hg.integrable, sub_eq_zero] using h

theorem Hol.abs_Pn_sub_integral (n : ℕ) {v : V} (hv : v ≠ 0) :
    |Pn n g v - ∫ x, g (x, 1) ∂nu| ≤ 5 * 0.94 ^ n * K := hg.mean_eq ▸ hg.abs_Pn_sub_mean n hv

end

theorem integrable_poisson : Integrable (fun x => poisson (x, 1)) nu :=
  integrable_log_nrm.add hol_drift.hol_solve.integrable

theorem integral_coboundary {g : ℝ → ℝ} (hg : Integrable g nu) :
    ∫ x, Real.log x + Q g x - g x ∂nu = ∫ x, Real.log x ∂nu := by
  rw [integral_sub (integrable_log.fun_add (integrable_Q hg)) hg, integral_add integrable_log (integrable_Q hg),
    integral_Q hg, add_sub_cancel_right]

/-- Furstenberg's formula. Lean's `Real.log x` is `log |x|`. -/
theorem integral_log_nu : ∫ x, Real.log x ∂nu = value := by
  rw [← integral_coboundary integrable_poisson]
  --> ⊢ ∫ (x : ℝ), Real.log x + Q (fun x => poisson (x, 1)) x - poisson (x, 1) ∂nu = value
  refine integral_eq_const ((ae_ne_nu 0).mono fun x hx => ?_)
  --> x : ℝ;  hx : x ≠ 0  ⊢ Real.log x + Q (fun x => poisson (x, 1)) x - poisson (x, 1) = value
  rw [← logHom_poisson.P_eq hx, P_poisson (mk_one_ne_zero x), add_sub_cancel_left]

theorem integral_residual {g : ℝ → ℝ} (hg : Integrable g nu) : ∫ x, Real.log x + Q g x - g x ∂nu = value :=
  (integral_coboundary hg).trans integral_log_nu

theorem integrable_of_near_log {g : ℝ → ℝ} {C : ℝ} (hm : Measurable g)
    (h : ∀ x, |g x - Real.log (nrm (x, 1))| ≤ C) : Integrable g nu :=
  integrable_of_norm_sub_le hm.aestronglyMeasurable integrable_log_nrm (integrable_const C)
    (.of_forall fun x => (abs_sub_comm _ _).trans_le (h x))

theorem LogHom.integral_residual {F : V → ℝ} (hF : LogHom F) (hi : Integrable (fun x => F (x, 1)) nu) :
    ∫ x, P F (x, 1) - F (x, 1) ∂nu = value :=
  (integral_congr_ae ((ae_ne_nu 0).mono fun x hx => by simp only [hF.P_eq hx])).trans (Lyap.integral_residual hi)

/-! ### The Poisson solution is the logarithmic potential of `nu` -/

theorem integral_log_sub (t : ℝ) : ∫ x, Real.log (x - t) ∂nu = poisson (1, t) - poisson (0, 1) := by
  obtain ⟨C, C0, hC⟩ : ∃ C > 0, ∀ n, avg n (fun w => Real.log ‖zeta w - t‖ ^ 2) ≤ C := by
    refine ⟨8 * (√(nrm (1, t)) + 167 + 168), by positivity, fun n =>
      (avg_mono n fun w => log_sq_le (norm_nonneg _)).trans ?_⟩
    --> n : ℕ  ⊢ (avg n fun w => 8 * (√‖zeta w - ↑t‖ + (√‖zeta w - ↑t‖)⁻¹)) ≤ 8 * (√(nrm (1, t)) + 167 + 168)
    rw [avg_const_mul, avg_add]
    --> ⊢ 8 * ((avg n fun w => √‖zeta w - ↑t‖) + avg n fun w => (√‖zeta w - ↑t‖)⁻¹) ≤ 8 * (√(nrm (1, t)) + 167 + 168)
    linarith [avg_sqrt_zeta t n, avg_inv_sqrt_zeta t n]
  have hm : Tendsto (fun n => avg n fun w => Real.log ‖zeta w - t‖) atTop (𝓝 (poisson (1, t) - poisson (0, 1))) := by
    refine ((tendsto_poisson (one_mk_ne_zero t)).sub (tendsto_poisson (mk_one_ne_zero 0))).congr fun n => ?_
    --> n : ℕ
    --> ⊢ growth n (1, t) - ↑n * value - (growth n (0, 1) - ↑n * value) = avg n fun w => Real.log ‖zeta w - ↑t‖
    simp only [norm_zeta_sub, Real.log_div (nrm_pos (act_ne_zero _ (one_mk_ne_zero t))).ne'
      (nrm_pos (act_ne_zero _ (mk_one_ne_zero 0))).ne', avg_sub, growth, sub_sub_sub_cancel_right]
  generalize poisson (1, t) - poisson (0, 1) = m at hm
  --> m : ℝ;  hm : Tendsto (fun n => avg n fun w => Real.log ‖zeta w - ↑t‖) atTop (𝓝 m)
  --> ⊢ ∫ (x : ℝ), Real.log (x - t) ∂nu = m
  obtain ⟨ε, hε⟩ : ∃ ε, ∫ x, Real.log (x - t) ∂nu - m = ε * C := ⟨_, (div_mul_cancel₀ _ C0.ne').symm⟩
  have h := (integral_nu_le (G := fun z => (ε * Real.log ‖z - t‖ + 1) ^ 2) (by fun_prop)
    ((ae_ne_nu t).mono fun x hx => by fun_prop (disch := simpa [sub_eq_zero])) (fun _ => sq_nonneg _) (fun n => by
      --> n : ℕ
      --> ⊢ (avg n fun w => (ε * Real.log ‖zeta w - ↑t‖ + 1) ^ 2) ≤ (2 * ε * avg n fun w => Real.log ‖zeta w - ↑t‖) + (ε ^ 2 * C + 1)
      simp only [add_sq, mul_pow, avg_add, avg_const_mul, avg_const, mul_one]
      --> ⊢ (ε ^ 2 * avg n fun w => Real.log ‖zeta w - ↑t‖ ^ 2) + 2 * (ε * …) + 1 ^ 2 ≤ (2 * ε * avg n fun w => Real.log ‖zeta w - ↑t‖) + (ε ^ 2 * C + 1)
      linear_combination ε ^ 2 * hC n) ((hm.const_mul (2 * ε)).add_const (ε ^ 2 * C + 1)))
  --> h : Integrable (fun x => (ε * Real.log ‖↑x - ↑t‖ + 1) ^ 2) nu ∧ ∫ (x : ℝ), (ε * Real.log ‖↑x - ↑t‖ + 1) ^ 2 ∂nu ≤ 2 * ε * m + (ε ^ 2 * C + 1)
  simp only [← Complex.ofReal_sub, Complex.norm_real, Real.norm_eq_abs, Real.log_abs] at h
  --> h : Integrable (fun x => (ε * Real.log (x - t) + 1) ^ 2) nu ∧ ∫ (x : ℝ), (ε * Real.log (x - t) + 1) ^ 2 ∂nu ≤ 2 * ε * m + (ε ^ 2 * C + 1)
  have i := (integrable_log_sub t).const_mul (2 * ε)
  --> i : Integrable (fun x => 2 * ε * Real.log (x - t)) nu
  have k := (integral_mono (i.fun_add (integrable_const 1)) h.1 fun x => by
    --> x : ℝ  ⊢ 2 * ε * Real.log (x - t) + 1 ≤ (ε * Real.log (x - t) + 1) ^ 2
    linarith [sq_nonneg (ε * Real.log (x - t))]).trans h.2
  --> k : ∫ (x : ℝ), 2 * ε * Real.log (x - t) + 1 ∂nu ≤ 2 * ε * m + (ε ^ 2 * C + 1)
  rw [integral_add i (integrable_const 1), integral_const_mul, integral_const, probReal_univ, one_smul] at k
  --> k : 2 * ε * ∫ (a : ℝ), Real.log (a - t) ∂nu + 1 ≤ 2 * ε * m + (ε ^ 2 * C + 1)
  obtain rfl : ε = 0 := (sq_nonpos_iff ε).1 (le_of_mul_le_mul_right (by linear_combination k - 2 * ε * hε) C0)
  linarith

theorem poisson_one_zero : poisson (1, 0) = poisson (0, 1) + value := by
  have := integral_log_sub 0
  --> this : ∫ (x : ℝ), Real.log (x - 0) ∂nu = poisson (1, 0) - poisson (0, 1)
  simp only [sub_zero, integral_log_nu] at this
  --> this : value = poisson (1, 0) - poisson (0, 1)
  linarith

end
end Lyap
end

section -- Core.Stable
/-! Stability: approximate Poisson solutions, and functions that are Hölder only above some scale. -/

namespace Lyap

/-- Hölder up to jumps of size `δ`, as a rounded or piecewise table is. -/
def HolUpTo (K δ : ℝ) (g : V → ℝ) : Prop := ∀ u ≠ 0, ∀ v ≠ 0, |g u - g v| ≤ K * √(pd u v) + δ

section
variable {K δ ε : ℝ} {g F : V → ℝ} {u v : V}

theorem Hol.upTo (hg : Hol K g) : HolUpTo K 0 g := fun u hu v hv => by simpa using hg u hu v hv

theorem HolUpTo.iterate (hg : HolUpTo K δ g) (hK : 0 ≤ K) (n : ℕ) :
    HolUpTo (5 * 0.94 ^ n * K) δ (Pn n g) := fun u hu v hv => by
  --> ⊢ |Pn n g u - Pn n g v| ≤ 5 * 0.94 ^ n * K * √(pd u v) + δ
  rw [Pn, Pn, ← avg_sub]
  --> ⊢ |avg n fun w => g (act w u) - g (act w v)| ≤ 5 * 0.94 ^ n * K * √(pd u v) + δ
  refine (abs_avg_le_avg n fun w => hg _ (act_ne_zero w hu) _ (act_ne_zero w hv)).trans ?_
  --> ⊢ (avg n fun w => K * √(pd (act w u) (act w v)) + δ) ≤ 5 * 0.94 ^ n * K * √(pd u v) + δ
  rw [avg_add, avg_const, avg_const_mul]
  --> ⊢ (K * avg n fun w => √(pd (act w u) (act w v))) + δ ≤ 5 * 0.94 ^ n * K * √(pd u v) + δ
  linear_combination K * avg_sqrt_pd_le n hu hv

theorem HolUpTo.abs_Pn_sub_Pn (hg : HolUpTo K δ g) (hK : 0 ≤ K) {m n : ℕ} (hmn : n ≤ m) (hu : u ≠ 0) (hv : v ≠ 0) :
    |Pn n g v - Pn m g u| ≤ 5 * 0.94 ^ n * K + δ := by
  obtain ⟨k, rfl⟩ := Nat.exists_eq_add_of_le' hmn
  --> k : ℕ;  hmn : n ≤ k + n  ⊢ |Pn n g v - Pn (k + n) g u| ≤ 5 * 0.94 ^ n * K + δ
  have := abs_avg_le k fun w => (hg.iterate hK n v hv _ (act_ne_zero w hu)).trans
    (add_le_add (mul_le_of_le_one_right (by positivity) (Real.sqrt_le_one.2 (pd_le_one _ _))) le_rfl)
  --> this : |avg k fun w => Pn n g v - Pn n g (act w u)| ≤ 5 * 0.94 ^ n * K + δ
  rw [avg_sub, avg_const] at this
  --> this : |Pn n g v - avg k fun w => Pn n g (act w u)| ≤ 5 * 0.94 ^ n * K + δ
  rwa [Pn_add]

/-- If `P g - g` is nearly constant, then so is `g`. -/
theorem HolUpTo.osc_le (hg : HolUpTo K δ g) (hK : 0 ≤ K) {m : ℝ} (h : ∀ v ≠ 0, |P g v - g v - m| ≤ ε) (n : ℕ)
    (hu : u ≠ 0) (hv : v ≠ 0) : |g u - g v| ≤ 2 * n * ε + 5 * 0.94 ^ n * K + δ := by
  have k1 := @avg_le_of_drift g (m + ε) (fun v hv => by linarith [(abs_le.1 (h v hv)).2]) n
  --> k1 : ∀ {v : V}, v ≠ 0 → (avg n fun w => g (act w v)) ≤ g v + ↑n * (m + ε)
  have k2 := @le_avg_of_drift g (m - ε) (fun v hv => by linarith [(abs_le.1 (h v hv)).1]) n
  --> k2 : ∀ {v : V}, v ≠ 0 → g v + ↑n * (m - ε) ≤ avg n fun w => g (act w v)
  obtain ⟨k3, k4⟩ := abs_le.1 (hg.abs_Pn_sub_Pn hK (le_refl n) hu hv)
  --> k3 : -(5 * 0.94 ^ n * K + δ) ≤ Pn n g v - Pn n g u;  k4 : Pn n g v - Pn n g u ≤ 5 * 0.94 ^ n * K + δ
  unfold Pn at k3 k4
  --> k3 : -(5 * 0.94 ^ n * K + δ) ≤ (avg n fun w => g (act w v)) - avg n fun w => g (act w u)
  --> k4 : ((avg n fun w => g (act w v)) - avg n fun w => g (act w u)) ≤ 5 * 0.94 ^ n * K + δ
  exact abs_le.2 ⟨by linarith [k1 hu, k2 hv], by linarith [k1 hv, k2 hu]⟩

theorem HolUpTo.sub_poisson (hF : HolUpTo K δ fun v => F v - Real.log (nrm v)) :
    HolUpTo (K + 188) δ fun v => F v - poisson v := fun u hu v hv => by
  --> ⊢ |(fun v => F v - poisson v) u - (fun v => F v - poisson v) v| ≤ (K + 188) * √(pd u v) + δ
  obtain ⟨h1, h2⟩ := abs_le.1 (hF u hu v hv)
  --> h1 : -(K * √(pd u v) + δ) ≤ (fun v => F v - Real.log (nrm v)) u - (fun v => F v - Real.log (nrm v)) v
  --> h2 : (fun v => F v - Real.log (nrm v)) u - (fun v => F v - Real.log (nrm v)) v ≤ K * √(pd u v) + δ
  obtain ⟨h3, h4⟩ := abs_le.1 (hol_poisson u hu v hv)
  --> h3 : -(188 * √(pd u v)) ≤ (fun v => poisson v - Real.log (nrm v)) u - (fun v => poisson v - Real.log (nrm v)) v
  --> h4 : (fun v => poisson v - Real.log (nrm v)) u - (fun v => poisson v - Real.log (nrm v)) v ≤ 188 * √(pd u v)
  exact abs_le.2 ⟨by linarith, by linarith⟩

/-- A function with a uniformly small residual is uniformly close to `poisson` plus a constant. -/
theorem HolUpTo.near_poisson (hF : HolUpTo K δ fun v => F v - Real.log (nrm v)) (hK : 0 ≤ K) {m : ℝ}
    (h : ∀ v ≠ 0, |P F v - F v - m| ≤ ε) (n : ℕ) (hu : u ≠ 0) (hv : v ≠ 0) :
    |F u - poisson u - (F v - poisson v)| ≤ 2 * n * ε + 5 * 0.94 ^ n * (K + 188) + δ :=
  hF.sub_poisson.osc_le (by positivity) (m := m - value) (fun v hv => by
    --> ⊢ |P (fun v => F v - poisson v) v - (F v - poisson v) - (m - value)| ≤ ε
    refine le_of_eq_of_le (congrArg _ ?_) (h v hv)
    --> ⊢ P (fun v => F v - poisson v) v - (F v - poisson v) - (m - value) = P F v - F v - m
    have := P_poisson hv
    --> this : P poisson v = poisson v + value
    unfold P at this ⊢
    --> this : (poisson (step true v) + poisson (step false v)) / 2 = poisson v + value
    --> ⊢ ((fun v => F v - poisson v) (step true v) + (fun v => F v - poisson v) (step false v)) / 2 - (F v - poisson v) - (m - value) = (F (step true v) + F (step false v)) / 2 - F v - m
    linarith) n hu hv

end
end Lyap
end

section -- Fix.Jet
namespace Fx
open Geo Numerics Set RealAbs

variable {t k j x y e i j0 j1 : ℕ} {s u : ℝ}

theorem T_lip (b : Bool) (s u : ℝ) : |T b u - T b s| ≤ 8 * |u - s| :=
  (der_T b).lip_all (fun x => by fl [dT_le b x, dT_pos b x]) s u

theorem pos_near (hs : |s * 2 ^ 60 - x| ≤ e) : |s - x / 2 ^ 60| ≤ e / 2 ^ 60 := by fl [hs]

theorem y_near (b : Bool) (hx : x ≤ 2 ^ 61) (hs : |s * 2 ^ 60 - x| ≤ e) :
    |(T b s - 2 * (fx_T b.toNat x / 2 ^ 61 : ℕ)) * 2 ^ 60 - fx_y b.toNat x| ≤ (8 * e + 4 : ℕ) := by
  rw [fx_y]; /-> ⊢ |(T b s - 2 * ↑(fx_T b.toNat x / 2 ^ 61)) * 2 ^ 60 - ↑(fx_T b.toNat x % 2 ^ 61)| ≤ ↑(8 * e + 4) -/ fl [T_spec b hx, T_lip b (x / 2 ^ 60) s |>.trans (mul_le_mul_of_nonneg_left (pos_near hs) (by simp))]

theorem out_zero (h : fx_out t k j y e = 0) : j < tb_size t ∧ tb_pos t j * 2 ^ 18 + e ≤ y ∧ y + e < tb_pos t (j + 1) * 2 ^ 18 ∧
    y < tb_pos t j * 2 ^ 18 + 2 ^ 46 ∧ fx_rise t k j < 2 ^ 38 ∧ fx_steep t k j < 2 ^ 46 :=
  one_ne_zero.symm.ite_eq_left_iff.1 h

theorem out_mem (h : fx_out t k j y e = 0) (hs : |s * 2 ^ 60 - y| ≤ e) : s ∈ Ico ((G t).x j) ((G t).x (j + 1)) := by
  simp only [knot_eq, mem_Ico]; /-> ⊢ ↑(tb_pos t j) / 2 ^ 42 ≤ s ∧ s < ↑(tb_pos t (j + 1)) / 2 ^ 42 -/ fl [out_zero h, hs]

theorem self_near (x e : ℕ) : |(x / 2 ^ 60 : ℝ) * 2 ^ 60 - x| ≤ e := by simp

theorem tilt_le (t i : ℕ) : fx_steep t 1 i < fx_tilt t i * 2 ^ 22 := by unfold fx_tilt; /-> ⊢ fx_steep t 1 i < (fx_steep t 1 i / 2 ^ 22 + 1) * 2 ^ 22 -/ omega

theorem abs_le_dist (a b : ℕ) : |(a - b : ℝ)| ≤ fx_dist a b := (cast_dist a b).ge

theorem v_spec (t x i j0 j1 : ℕ) :
    |fx_v t x i j0 j1 - 2 ^ 61 - (fx_R t x i j0 j1 - 2 ^ 46) * (fx_dg t 1 i - 2 ^ 46) / 2 ^ 32| ≤ 1 := by
  unfold fx_v
  --> ⊢ |↑(have a := fx_R t x i j0 j1; have k := fx_dg t 1 i; fx_hi a k + (2 ^ 48 - a - k) * 2 ^ 14 - 2 ^ 60) - 2 ^ 61 - …| ≤ 1
  have ha : fx_R t x i j0 j1 ≤ 2 ^ 47 := min_le_right ..
  have hs : fx_steep t 1 i ≤ 2 ^ 46 := min_le_right ..
  have hk : fx_dg t 1 i ≤ 2 ^ 47 := by simp only [fx_dg]; /-> ⊢ (if fx_val t 1 i ≤ fx_val t 1 (i + 1) then 2 ^ 46 + fx_steep t 1 i else 2 ^ 46 - fx_steep t 1 i) ≤ 2 ^ 47 -/ split_ifs <;> omega
  generalize fx_R t x i j0 j1 = a, fx_dg t 1 i = k at *
  --> a k : ℕ;  ha : a ≤ 2 ^ 47;  hk : k ≤ 2 ^ 47
  --> ⊢ |↑(have a := a; have k := k; …) - 2 ^ 61 - (↑a - 2 ^ 46) * (↑k - 2 ^ 46) / 2 ^ 32| ≤ 1
  simp only [hi_eq]
  --> ⊢ |↑(a * k / 2 ^ 32 + (2 ^ 48 - a - k) * 2 ^ 14 - 2 ^ 60) - 2 ^ 61 - (↑a - 2 ^ 46) * (↑k - 2 ^ 46) / 2 ^ 32| ≤ 1
  rw [Nat.cast_sub (Nat.cast_le (α := ℝ) |>.1 ?_)] <;> fl [Nat.zero_le (a * k), Nat.zero_le ((2 ^ 47 - a) * (2 ^ 47 - k))]

variable [Sane] (ht : t < 2)
include ht

theorem dg_spec (h : fx_out t k j y e = 0) : |fx_dg t k j - 2 ^ 46 - (G t).slope (vals t k) j * 2 ^ 30| ≤ 1 ∧
    |(G t).slope (vals t k) j| ≤ (fx_steep t k j + 1) / 2 ^ 30 := by
  obtain ⟨hj, -, -, -, r, s⟩ := out_zero h
  --> hj : j < tb_size t;  r : fx_rise t k j < 2 ^ 38;  s : fx_steep t k j < 2 ^ 46
  have e : fx_steep t k j = fx_rise t k j * 2 ^ 26 / (tb_pos t (j + 1) - tb_pos t j) := by
    rw [fx_steep, Nat.mod_eq_of_lt r] at s ⊢; /-> s : min (fx_rise t k j * 2 ^ 26 / (tb_pos t (j + 1) - tb_pos t j)) (2 ^ 46) < 2 ^ 46  ⊢ min (fx_rise t k j * 2 ^ 26 / (tb_pos t (j + 1) - tb_pos t j)) (2 ^ 46) = … -/ omega
  have f := div_fact (fx_rise t k j * 2 ^ 26) (tb_pos t (j + 1) - tb_pos t j)
  --> f : ↑(fx_rise t k j * 2 ^ 26 / (tb_pos t (j + 1) - tb_pos t j)) ≤ ↑(fx_rise t k j * 2 ^ 26) / ↑(tb_pos t (j + 1) - tb_pos t j) ∧ ↑(fx_rise t k j * 2 ^ 26) / ↑(tb_pos t (j + 1) - tb_pos t j) < ↑(fx_rise t k j * 2 ^ 26 / (tb_pos t (j + 1) - tb_pos t j)) + 1
  rw [← e, Nat.cast_mul, fx_rise, cast_dist, div_eq_mul_inv] at f
  --> f : ↑(fx_steep t k j) ≤ |↑(fx_val t k (j + 1)) - ↑(fx_val t k j)| * ↑(2 ^ 26) * (↑(tb_pos t (j + 1) - tb_pos t j))⁻¹ ∧ |↑(fx_val t k (j + 1)) - ↑(fx_val t k j)| * ↑(2 ^ 26) * (↑(tb_pos t (j + 1) - tb_pos t j))⁻¹ < ↑(fx_steep t k j) + 1
  simp only [slope_eq ht k hj, fx_dg, div_eq_mul_inv _ (Nat.cast _ : ℝ)]
  --> ⊢ |↑(if fx_val t k j ≤ fx_val t k (j + 1) then 2 ^ 46 + fx_steep t k j else 2 ^ 46 - fx_steep t k j) - 2 ^ 46 - (↑(fx_val t k (j + 1)) - ↑(fx_val t k j)) / 16 * (↑(tb_pos t (j + 1) - tb_pos t j))⁻¹ * 2 ^ 30| ≤ 1 ∧ |(↑(fx_val t k (j + 1)) - ↑(fx_val t k j)) / 16 * (↑(tb_pos t (j + 1) - tb_pos t j))⁻¹| ≤ (↑(fx_steep t k j) + 1) / 2 ^ 30
  split_ifs with c
  --> c : fx_val t k j ≤ fx_val t k (j + 1)  ⊢ |↑(2 ^ 46 + fx_steep t k j) - 2 ^ 46 - …| ≤ 1 ∧ …
  · rw [abs_of_nonneg (by fl [c])] at f; /-> f : ↑(fx_steep t k j) ≤ (↑(fx_val t k (j + 1)) - ↑(fx_val t k j)) * ↑(2 ^ 26) * … ∧ (↑(fx_val t k (j + 1)) - ↑(fx_val t k j)) * ↑(2 ^ 26) * … < ↑(fx_steep t k j) + 1 -/ fl [f]
  --> c : ¬fx_val t k j ≤ fx_val t k (j + 1)  ⊢ |↑(2 ^ 46 - fx_steep t k j) - 2 ^ 46 - …| ≤ 1 ∧ …
  · rw [abs_of_nonpos (by fl [not_le.1 c])] at f; /-> f : ↑(fx_steep t k j) ≤ -(↑(fx_val t k (j + 1)) - ↑(fx_val t k j)) * ↑(2 ^ 26) * … ∧ -(↑(fx_val t k (j + 1)) - ↑(fx_val t k j)) * ↑(2 ^ 26) * … < ↑(fx_steep t k j) + 1 -/ fl [f]

theorem g_spec (h : fx_out t k j y e = 0) (hs : |s * 2 ^ 60 - y| ≤ u) :
    |fx_g t k j y - 2 ^ 60 - (G t).line (vals t k) j s * 2 ^ 58| ≤ 1 + (fx_off t j y + (fx_steep t k j + 1) * u) / 2 ^ 32 := by
  have ⟨a, b⟩ := dg_spec ht h
  --> a : |↑(fx_dg t k j) - 2 ^ 46 - (G t).slope (vals t k) j * 2 ^ 30| ≤ 1
  --> b : |(G t).slope (vals t k) j| ≤ (↑(fx_steep t k j) + 1) / 2 ^ 30
  have ⟨z, e⟩ : fx_off t j y ≤ 2 ^ 46 ∧ y = tb_pos t j * 2 ^ 18 + fx_off t j y := by have := out_zero h; unfold fx_off; /-> this : j < tb_size t ∧ tb_pos t j * 2 ^ 18 + e ≤ y ∧ y + e < tb_pos t (j + 1) * 2 ^ 18 ∧ y < tb_pos t j * 2 ^ 18 + 2 ^ 46 ∧ fx_rise t k j < 2 ^ 38 ∧ fx_steep t k j < 2 ^ 46  ⊢ (y + 2 ^ 61 - tb_pos t j * 2 ^ 18) % 2 ^ 46 ≤ 2 ^ 46 ∧ y = tb_pos t j * 2 ^ 18 + (y + 2 ^ 61 - tb_pos t j * 2 ^ 18) % 2 ^ 46 -/ omega
  rw [e] at hs
  --> hs : |s * 2 ^ 60 - ↑(tb_pos t j * 2 ^ 18 + fx_off t j y)| ≤ u
  rw [fx_g, Table.line, vals, knot_eq]
  --> ⊢ |↑(fx_val t k j * 2 ^ 12 + fx_mul (fx_dg t k j) (fx_off t j y)) - 2 ^ 60 - (↑(fx_val t k j) / 2 ^ 46 + (G t).slope (vals t k) j * (s - ↑(tb_pos t j) / 2 ^ 42)) * 2 ^ 58| ≤ …
  fl [mul_spec (fx_dg t k j) z, mul_abs a (abs_nat (fx_off t j y)), mul_abs b hs]

theorem h_spec (hs : |s * 2 ^ 60 - x| ≤ e) (h : fx_out t 1 i x e = 0) : |fx_h t x i - (U t s).p * 2 ^ 60| ≤ fx_herr t x e i := by
  have k : |fx_g t 1 i x - 2 ^ 60 - (U t s).p * 2 ^ 60| ≤ fx_herr t x e i := by
    rw [fx_herr]; /-> ⊢ |↑(fx_g t 1 i x) - 2 ^ 60 - (U t s).p * 2 ^ 60| ≤ ↑(fx_off t i x / 2 ^ 32 + fx_tilt t i * e / 2 ^ 10 + 3) -/ fl [g_spec ht h hs, p_eq ht (out_zero h).1 (out_mem h hs), Nat.mul_le_mul_right e (tilt_le t i)]
  unfold fx_h
  --> ⊢ |↑(fx_g t 1 i x - 2 ^ 60) - (U t s).p * 2 ^ 60| ≤ ↑(fx_herr t x e i)
  rcases le_total (fx_g t 1 i x) (2 ^ 60) with c | c
  --> c : fx_g t 1 i x ≤ 2 ^ 60
  · rw [Nat.sub_eq_zero_of_le c]; /-> ⊢ |↑0 - (U t s).p * 2 ^ 60| ≤ ↑(fx_herr t x e i) -/ fl [k, c, le_p ht s]
  --> c : 2 ^ 60 ≤ fx_g t 1 i x
  · fl [k]

theorem out_lt (h : fx_out t k j y e = 0) : y < 2 ^ 61 := by
  rify; /-> ⊢ ↑y < 2 ^ 61 -/ fl [(out_mem h (self_near y e)).2, (ok ht).x_le_two (out_zero h).1]

theorem par_spec (b : Bool) (hx : x ≤ 2 ^ 61) (h : fx_out t 0 j (fx_y b.toNat x) (8 * e + 4) = 0) :
    |fx_g t 0 j (fx_y b.toNat x) + (fx_T b.toNat x / 2 ^ 61 : ℕ) * t * 3 * 2 ^ 58 - 2 ^ 60 - (G t).g (T b (x / 2 ^ 60)) * 2 ^ 58| ≤
      1.1 + (fx_off t j (fx_y b.toNat x) + 4 * fx_steep t 0 j) / 2 ^ 32 := by
  rw [(ok ht).g_shift (fx_T b.toNat x / 2 ^ 61 : ℕ) (out_zero h).1
    (by rw [Int.cast_natCast]; exact Ico_subset_Icc_self (out_mem h (y_near b hx (self_near x e)))), per ht, Int.cast_natCast, ← vals_zero]
  --> ⊢ |… - ((G t).line (vals t 0) j (T b (↑x / 2 ^ 60) - 2 * ↑(fx_T b.toNat x / 2 ^ 61)) + 3 * ↑t * ↑(fx_T b.toNat x / 2 ^ 61)) * 2 ^ 58| ≤ …
  fl [g_spec ht h (y_near b hx (self_near x 0))]

theorem dpar_spec (b : Bool) (hx : x ≤ 2 ^ 61) (hs : |s * 2 ^ 60 - x| ≤ e) (he : e < 2 ^ 23)
    (h : fx_out t 0 j (fx_y b.toNat x) (8 * e + 4) = 0) :
    |fx_mul (fx_dg t 0 j) (fx_dT b.toNat x) - 2 ^ 60 - (G t).dg (T b s) * dT b s * 2 ^ 30| ≤ 8.6 + 18 * fx_steep t 0 j / 2 ^ 32 := by
  rw [(ok ht).dg_shift (fx_T b.toNat x / 2 ^ 61 : ℕ) (out_zero h).1 (by rw [Int.cast_natCast]; exact out_mem h (y_near b hx hs)), ← vals_zero]
  --> ⊢ |… - (G t).slope (vals t 0) j * dT b s * 2 ^ 30| ≤ …
  have w : |fx_dT b.toNat x - dT b s * 2 ^ 32| ≤ 18 := by
    fl [dT_spec b hx, (dT_lip b _ s).trans (mul_le_mul_of_nonneg_left (pos_near hs) (by simp)), he]
  have z : fx_dT b.toNat x ≤ 2 ^ 46 := by rify; /-> ⊢ ↑(fx_dT b.toNat x) ≤ 2 ^ 46 -/ fl [w, dT_le b s]
  fl [mul_spec (fx_dg t 0 j) z, mul_abs (dg_spec ht h).1 (abs_nat (fx_dT b.toNat x)), mul_abs (dg_spec ht h).2 w, w, dT_le b s]

variable [Has.fxm]

theorem R_spec (hs : |s * 2 ^ 60 - x| ≤ e) (h : fx_bad t x e i j0 j1 = 0) :
    |fx_R t x i j0 j1 - 2 ^ 46 - (U t (x / 2 ^ 60)).a * 2 ^ 58| ≤ fx_Rerr t x i j0 j1 ∧
      |fx_dR t x i j0 j1 - 2 ^ 46 - (U t s).da * 2 ^ 30| ≤ fx_dRerr t j0 j1 := by
  simp only [fx_bad, Nat.add_eq_zero_iff, one_ne_zero.symm.ite_eq_left_iff] at h
  --> h : (((fx_out t 0 i x e = 0 ∧ fx_out t 1 i x e = 0) ∧ fx_out t 0 j0 (fx_y 0 x) (8 * e + 4) = 0) ∧ fx_out t 0 j1 (fx_y 1 x) (8 * e + 4) = 0) ∧ e < 2 ^ 23 ∧ fx_h t x i < 2 ^ 46 ∧ 0 < fx_R t x i j0 j1 % 2 ^ 47 ∧ 0 < fx_dR t x i j0 j1 % 2 ^ 47
  obtain ⟨⟨⟨⟨o, -⟩, o0⟩, o1⟩, he, -, a, d⟩ := h
  --> o1 : fx_out t 0 j1 (fx_y 1 x) (8 * e + 4) = 0;  o0 : fx_out t 0 j0 (fx_y 0 x) (8 * e + 4) = 0
  --> o : fx_out t 0 i x e = 0;  he : e < 2 ^ 23;  a : 0 < fx_R t x i j0 j1 % 2 ^ 47
  --> d : 0 < fx_dR t x i j0 j1 % 2 ^ 47
  have hx := out_lt ht o
  --> hx : x < 2 ^ 61
  have un {a b : ℕ} (h : 0 < min (a - b) (2 ^ 47) % 2 ^ 47) : ((min (a - b) (2 ^ 47) : ℕ) : ℝ) = a - b := by
    rw [min_eq_left, Nat.cast_sub] <;> omega
  have p := And.intro (par_spec ht false hx.le o0) (par_spec ht true hx.le o1)
  have q := And.intro (dpar_spec ht false hx.le hs he o0) (dpar_spec ht true hx.le hs he o1)
  --> q : |↑(fx_mul (fx_dg t 0 j0) (fx_dT false.toNat x)) - 2 ^ 60 - (G t).dg (T false s) * dT false s * 2 ^ 30| ≤ 8.6 + 18 * ↑(fx_steep t 0 j0) / 2 ^ 32 ∧ |↑(fx_mul (fx_dg t 0 j1) (fx_dT true.toNat x)) - 2 ^ 60 - (G t).dg (T true s) * dT true s * 2 ^ 30| ≤ 8.6 + 18 * ↑(fx_steep t 0 j1) / 2 ^ 32
  simp only [fx_R, fx_dR, Bool.toNat_true, Bool.toNat_false] at a d p q ⊢
  --> a : 0 < min (((fx_g t 0 j0 (fx_y 0 x) + fx_g t 0 j1 (fx_y 1 x)) / 2 + if t = 0 then fx_phi x else 2 ^ 60 + (fx_T 0 x / 2 ^ 61 + fx_T 1 x / 2 ^ 61) * (3 * 2 ^ 57)) + 2 ^ 46 - (fx_g t 0 i x + tb_om t * 2 ^ 12 + 2 ^ 60)) (2 ^ 47) % 2 ^ 47
  --> d : 0 < min (((fx_mul (fx_dg t 0 j0) (fx_dT 0 x) + fx_mul (fx_dg t 0 j1) (fx_dT 1 x)) / 2 + if t = 0 then fx_dphi x else 2 ^ 34) - (fx_dg t 0 i + (2 ^ 60 + 2 ^ 34 - 2 ^ 47))) (2 ^ 47) % 2 ^ 47
  --> p : |↑(fx_g t 0 j0 (fx_y 0 x)) + ↑(fx_T 0 x / 2 ^ 61) * ↑t * 3 * 2 ^ 58 - 2 ^ 60 - (G t).g (T false (↑x / 2 ^ 60)) * 2 ^ 58| ≤ 1.1 + (↑(fx_off t j0 (fx_y 0 x)) + 4 * ↑(fx_steep t 0 j0)) / 2 ^ 32 ∧ |↑(fx_g t 0 j1 (fx_y 1 x)) + ↑(fx_T 1 x / 2 ^ 61) * ↑t * 3 * 2 ^ 58 - 2 ^ 60 - (G t).g (T true (↑x / 2 ^ 60)) * 2 ^ 58| ≤ 1.1 + (↑(fx_off t j1 (fx_y 1 x)) + 4 * ↑(fx_steep t 0 j1)) / 2 ^ 32
  --> q : |↑(fx_mul (fx_dg t 0 j0) (fx_dT 0 x)) - 2 ^ 60 - …| ≤ … ∧ |↑(fx_mul (fx_dg t 0 j1) (fx_dT 1 x)) - 2 ^ 60 - …| ≤ …
  --> ⊢ (long)
  simp only [un a, un d, fx_Rerr, fx_dRerr, U, jet, Table.R, Table.dR, Table.par, Table.dpar, ← vals_zero,
    (ok ht).g_eq (out_zero o).1 (Ico_subset_Icc_self (out_mem o (self_near x e))), (ok ht).dg_eq (out_zero o).1 (out_mem o hs),
    show (G t).src = 1 - t from rfl, show (G t).om = tb_om t / 2 ^ 46 from rfl]
  obtain rfl | rfl : t = 0 ∨ t = 1 := by omega
  all_goals
    simp only [one_ne_zero, if_true, if_false]
    constructor
    · fl [p, g_spec ht o (self_near x 0), phi_spec hx]
    · fl [q, (dg_spec ht o).1, dphi_spec hx, (dphi_lip _ s).trans (mul_le_mul_of_nonneg_left (pos_near hs) (by simp)), he]

theorem jet_spec (hs : |s * 2 ^ 60 - x| ≤ e) (h : fx_bad t x e i j0 j1 = 0) :
    |fx_a t x i j0 j1 - 2 ^ 61 - (U t s).a * 2 ^ 58| ≤ fx_err t x e i j0 j1 ∧
    |fx_u t x i j0 j1 - 2 ^ 61 - (U t s).da * (U t s).p * 2 ^ 58| ≤ fx_err t x e i j0 j1 ∧
    |fx_v t x i j0 j1 - 2 ^ 61 - (U t s).a * (U t s).dp * 2 ^ 58| ≤ fx_err t x e i j0 j1 ∧
    |fx_h t x i - (U t s).p * 2 ^ 60| ≤ fx_herr t x e i := by
  have ⟨o, hp⟩ : fx_out t 1 i x e = 0 ∧ fx_h t x i < 2 ^ 46 := by
    simp only [fx_bad, Nat.add_eq_zero_iff, one_ne_zero.symm.ite_eq_left_iff] at h; /-> h : (((fx_out t 0 i x e = 0 ∧ fx_out t 1 i x e = 0) ∧ fx_out t 0 j0 (fx_y 0 x) (8 * e + 4) = 0) ∧ fx_out t 0 j1 (fx_y 1 x) (8 * e + 4) = 0) ∧ e < 2 ^ 23 ∧ fx_h t x i < 2 ^ 46 ∧ 0 < fx_R t x i j0 j1 % 2 ^ 47 ∧ 0 < fx_dR t x i j0 j1 % 2 ^ 47 -/ omega
  have ⟨a0, hd⟩ := R_spec ht hs h
  --> a0 : |↑(fx_R t x i j0 j1) - 2 ^ 46 - (U t (↑x / 2 ^ 60)).a * 2 ^ 58| ≤ ↑(fx_Rerr t x i j0 j1)
  --> hd : |↑(fx_dR t x i j0 j1) - 2 ^ 46 - (U t s).da * 2 ^ 30| ≤ ↑(fx_dRerr t j0 j1)
  have p := h_spec ht hs o
  --> p : |↑(fx_h t x i) - (U t s).p * 2 ^ 60| ≤ ↑(fx_herr t x e i)
  have ⟨k, kb⟩ : |fx_dg t 1 i - 2 ^ 46 - (U t s).dp * 2 ^ 32| ≤ 1 ∧ |(U t s).dp| ≤ fx_tilt t i / 2 ^ 10 := by
    fl [dg_spec ht o, p_eq ht (out_zero o).1 (out_mem o hs), tilt_le t i]
  unfold fx_a fx_u fx_err
  rw [Nat.mod_eq_of_lt hp]
  extract_lets ed d ea eu ev
  --> ed d ea eu ev : ℕ
  --> ⊢ |↑(fx_R t x i j0 j1 + (2 ^ 61 - 2 ^ 46)) - 2 ^ 61 - (U t s).a * 2 ^ 58| ≤ ↑(max ea (max eu ev / 2 ^ 10 + 3)) ∧ |↑(fx_mul (fx_dR t x i j0 j1) (fx_h t x i) + 2 ^ 60) - 2 ^ 61 - (U t s).da * (U t s).p * 2 ^ 58| ≤ ↑(max ea (max eu ev / 2 ^ 10 + 3)) ∧ … ≤ ↑(max ea (max eu ev / 2 ^ 10 + 3)) ∧ …
  have db (u) (hu : u ∈ Icc ((x - e) / 2 ^ 60 : ℝ) ((x + e) / 2 ^ 60)) : |(U t u).da| ≤ d / 2 ^ 8 := by
    unfold d ed; /-> ⊢ |(U t u).da| ≤ ↑((fx_dist (fx_dR t x i j0 j1) (2 ^ 46) + fx_dRerr t j0 j1) / 2 ^ 22 + 1) / 2 ^ 8 -/ fl [(R_spec ht (s := u) (by fl [hu.1, hu.2]) h).2, abs_le_dist (fx_dR t x i j0 j1) (2 ^ 46)]
  have m {u} (hu : |u * 2 ^ 60 - x| ≤ (e : ℝ)) : u ∈ Icc ((x - e) / 2 ^ 60 : ℝ) ((x + e) / 2 ^ 60) := by constructor <;> fl [hu]
  have ha : |fx_R t x i j0 j1 - 2 ^ 46 - (U t s).a * 2 ^ 58| ≤ ea := by
    unfold ea
    --> ⊢ |↑(fx_R t x i j0 j1) - 2 ^ 46 - (U t s).a * 2 ^ 58| ≤ ↑(fx_Rerr t x i j0 j1 + d * e / 2 ^ 10 + 1)
    fl [a0, ((side ht).da.lip (fun u hu => db u (Ioo_subset_Icc_self hu)) (m (self_near x e)) (m hs)).trans
      (mul_le_mul_of_nonneg_left (pos_near hs) (by positivity))]
  generalize hE : max ea _ = E
  --> E : ℕ;  hE : max ea (max eu ev / 2 ^ 10 + 3) = E  ⊢ … ≤ ↑E ∧ … ≤ ↑E ∧ … ≤ ↑E ∧ …
  have ⟨e1, e2, e3⟩ : ea ≤ E ∧ eu + 2 ^ 11 ≤ E * 2 ^ 10 ∧ ev + 2 ^ 11 ≤ E * 2 ^ 10 := by clear_value ev eu ea; clear * - hE; omega
  unfold eu ed at e2; unfold ev at e3
  --> e2 : d * fx_herr t x e i + fx_dRerr t j0 j1 * (fx_h t x i / 2 ^ 22 + 1) + 2 ^ 11 ≤ E * 2 ^ 10
  --> e3 : fx_dist (fx_R t x i j0 j1) (2 ^ 46) / 2 ^ 22 + ea * fx_tilt t i + 2 ^ 11 ≤ E * 2 ^ 10
  exact ⟨by fl [ha, e1], by fl [e2, mul_spec (fx_dR t x i j0 j1) hp.le, mul_abs (db s (m hs)) p,
      mul_abs hd (show |fx_h t x i| ≤ (fx_h t x i / 2 ^ 22 + 1 : ℕ) * 2 ^ 22 by fl)],
    by fl [e3, v_spec t x i j0 j1, mul_abs k (abs_le_dist (fx_R t x i j0 j1) (2 ^ 46)), mul_abs ha kb], p⟩

end Fx
end

section -- Flow.Ex
/-! Upper bounds on the expectation of a nonnegative randomised program. Nothing has to be proved measurable. -/

namespace Fl
noncomputable section
open MeasureTheory Chance Finset
attribute [-instance] UniformSpace.toCompletelyRegularSpace T4Space.instT35Space NormalSpace.instCompletelyRegularSpace  -- Slow to replay.
open scoped ENNReal

abbrev Key := List ℕ × ℕ

/-- `0 ≤ W`, and the upper expectation of `W` is at most `c`. -/
structure Ex (W : Draw → ℝ) (c : ℝ) : Prop where
  nonneg : ∀ d, 0 ≤ W d
  bound_nonneg : 0 ≤ c
  hull : ∃ V : Draw → ℝ≥0∞, Measurable V ∧ (∀ d, .ofReal (W d) ≤ V d) ∧ ∫⁻ d, V d ∂law ≤ .ofReal c

theorem lintegral_mul_of_dependsOn {V V' : Draw → ℝ≥0∞} (m : Measurable V) (m' : Measurable V') (S : Set Key)
    (h : DependsOn V S) (h' : DependsOn V' Sᶜ) : ∫⁻ d, V d * V' d ∂law = (∫⁻ d, V d ∂law) * ∫⁻ d, V' d ∂law := by
  classical
  have mm : Measurable fun (p : Draw × Draw) k => if k ∈ S then p.1 k else p.2 k :=
    measurable_pi_lambda _ fun k => by split_ifs <;> fun_prop
  have e : (law.prod law).map (fun p k => if k ∈ S then p.1 k else p.2 k) = law := by
    refine Measure.eq_infinitePi _ fun s t ht => ?_
    --> s : Finset Key;  t : Key → Set ↑unitInterval;  ht : ∀ (i : Key), MeasurableSet (t i)
    --> ⊢ (Measure.map (fun p k => if k ∈ S then p.1 k else p.2 k) (law.prod law)) ((↑s).pi t) = ∏ i ∈ s, volume (t i)
    rw [Measure.map_apply mm (.pi s.countable_toSet fun i _ => ht i), ← prod_filter_mul_prod_filter_not s (· ∈ S),
      ← Measure.infinitePi_pi (fun _ => volume) fun i _ => ht i,
      ← Measure.infinitePi_pi (fun _ => volume) fun i _ => ht i, ← Measure.prod_prod]
    congr 1 with p
    --> p : Draw × Draw  ⊢ p ∈ … ⁻¹' (↑s).pi t ↔ p ∈ (↑({x ∈ s | x ∈ S})).pi t ×ˢ (↑({x ∈ s | x ∉ S})).pi t
    simp only [Set.mem_preimage, Set.mem_pi, Set.mem_prod, mem_coe, mem_filter, ← forall_and]
    --> ⊢ (∀ i ∈ s, (if i ∈ S then p.1 i else p.2 i) ∈ t i) ↔ ∀ (x : Key), (x ∈ s ∧ x ∈ S → p.1 x ∈ t x) ∧ (x ∈ s ∧ x ∉ S → p.2 x ∈ t x)
    exact forall_congr' fun k => by split_ifs with h <;> simp [h]
  rw [← lintegral_prod_mul m.aemeasurable m'.aemeasurable]
  --> ⊢ ∫⁻ (d : Draw), V d * V' d ∂law = ∫⁻ (z : Draw × Draw), V z.1 * V' z.2 ∂law.prod law
  conv_lhs => rw [← e, lintegral_map (by fun_prop) mm]
  --> ⊢ ∫⁻ (a : Draw × Draw), (V fun k => if k ∈ S then a.1 k else a.2 k) * V' fun k => if k ∈ S then a.1 k else a.2 k ∂law.prod law = …
  exact lintegral_congr fun p => congrArg₂ _ (h fun k hk => if_pos hk) (h' fun k hk => if_neg hk)

theorem lintegral_reindex {V : Draw → ℝ≥0∞} (m : Measurable V) {f : Key → Key} (hf : f.Injective) :
    ∫⁻ d, V (fun k => d (f k)) ∂law = ∫⁻ d, V d ∂law :=
  MeasurePreserving.lintegral_comp ⟨by fun_prop, Measure.map_infinitePi_infinitePi_of_inj hf⟩ m

theorem dependsOn_reindex (V : Draw → ℝ≥0∞) {f : Key → Key} {S : Set Key} (h : ∀ k, f k ∈ S) :
    DependsOn (fun d : Draw => V fun k => d (f k)) S := fun _ _ e => congrArg V (funext fun k => e _ (h k))

theorem injective_part … (left out)

section
variable {W W' : Draw → ℝ} {c c' : ℝ}

theorem Ex.const (h : 0 ≤ c) : Ex (fun _ => c) c :=
  ⟨fun _ => h, h, _, measurable_const, fun _ => le_rfl, by simp⟩

theorem Ex.mono (h : Ex W c) (hc : c ≤ c') : Ex W c' :=
  ⟨h.1, h.2.trans hc, h.3.imp fun _ k => ⟨k.1, k.2.1, k.2.2.trans (ENNReal.ofReal_le_ofReal hc)⟩⟩

theorem Ex.of_le (h : Ex W c) (h0 : ∀ d, 0 ≤ W' d) (hW : ∀ d, W' d ≤ W d) : Ex W' c :=
  ⟨h0, h.2, h.3.imp fun _ k => ⟨k.1, fun d => (ENNReal.ofReal_le_ofReal (hW d)).trans (k.2.1 d), k.2.2⟩⟩

theorem Ex.congr (h : Ex W c) (hW : ∀ d, W' d = W d) (hc : c ≤ c') : Ex W' c' := funext hW ▸ h.mono hc

theorem Ex.add (h : Ex W c) (h' : Ex W' c') : Ex (fun d => W d + W' d) (c + c') := by
  obtain ⟨p, q, V, m, l, i⟩ := h
  --> p : ∀ (d : Draw), 0 ≤ W d;  q : 0 ≤ c;  V : Draw → ℝ≥0∞;  m : Measurable V
  --> l : ∀ (d : Draw), ENNReal.ofReal (W d) ≤ V d;  i : ∫⁻ (d : Draw), V d ∂law ≤ ENNReal.ofReal c
  obtain ⟨p', q', V', m', l', i'⟩ := h'
  --> p' : ∀ (d : Draw), 0 ≤ W' d;  q' : 0 ≤ c';  V' : Draw → ℝ≥0∞;  m' : Measurable V'
  --> l' : ∀ (d : Draw), ENNReal.ofReal (W' d) ≤ V' d;  i' : ∫⁻ (d : Draw), V' d ∂law ≤ ENNReal.ofReal c'
  refine ⟨fun d => add_nonneg (p d) (p' d), add_nonneg q q', fun d => V d + V' d, m.add m',
    fun d => ENNReal.ofReal_add_le.trans (add_le_add (l d) (l' d)), ?_⟩
  --> ⊢ ∫⁻ (d : Draw), (fun d => V d + V' d) d ∂law ≤ ENNReal.ofReal (c + c')
  rw [lintegral_add_left m, ENNReal.ofReal_add q q']
  --> ⊢ ∫⁻ (a : Draw), V a ∂law + ∫⁻ (a : Draw), V' a ∂law ≤ ENNReal.ofReal c + ENNReal.ofReal c'
  exact add_le_add i i'

theorem Ex.const_mul (h : Ex W c) {a : ℝ} (ha : 0 ≤ a) : Ex (fun d => a * W d) (a * c) := by
  obtain ⟨p, q, V, m, l, i⟩ := h
  --> p : ∀ (d : Draw), 0 ≤ W d;  q : 0 ≤ c;  V : Draw → ℝ≥0∞;  m : Measurable V
  --> l : ∀ (d : Draw), ENNReal.ofReal (W d) ≤ V d;  i : ∫⁻ (d : Draw), V d ∂law ≤ ENNReal.ofReal c
  refine ⟨fun d => mul_nonneg ha (p d), mul_nonneg ha q, fun d => .ofReal a * V d, m.const_mul _, fun d => ?_, ?_⟩
  --> d : Draw  ⊢ ENNReal.ofReal (a * W d) ≤ (fun d => ENNReal.ofReal a * V d) d
  · rw [ENNReal.ofReal_mul ha]; /-> ⊢ ENNReal.ofReal a * ENNReal.ofReal (W d) ≤ (fun d => ENNReal.ofReal a * V d) d -/ exact mul_le_mul' le_rfl (l d)
  --> ⊢ ∫⁻ (d : Draw), (fun d => ENNReal.ofReal a * V d) d ∂law ≤ ENNReal.ofReal (a * c)
  · rw [ENNReal.ofReal_mul ha, lintegral_const_mul _ m]; /-> ⊢ ENNReal.ofReal a * ∫⁻ (a : Draw), V a ∂law ≤ ENNReal.ofReal a * ENNReal.ofReal c -/ exact mul_le_mul' le_rfl i

theorem Ex.ite {p : Prop} [Decidable p] (h : p → Ex W c) (h' : ¬p → Ex W' c') :
    Ex (fun d => if p then W d else W' d) (if p then c else c') := by
  split_ifs with k
  --> k : p  ⊢ Ex (fun d => W d) c
  exacts [h k, h' k]

theorem Ex.reindex (h : Ex W c) {f : Key → Key} (hf : f.Injective) : Ex (fun d => W fun k => d (f k)) c := by
  obtain ⟨p, q, V, m, l, i⟩ := h
  --> p : ∀ (d : Draw), 0 ≤ W d;  q : 0 ≤ c;  V : Draw → ℝ≥0∞;  m : Measurable V
  --> l : ∀ (d : Draw), ENNReal.ofReal (W d) ≤ V d;  i : ∫⁻ (d : Draw), V d ∂law ≤ ENNReal.ofReal c
  exact ⟨fun _ => p _, q, fun d => V fun k => d (f k), by fun_prop, fun _ => l _, (lintegral_reindex m hf).trans_le i⟩

theorem Ex.part (h : Ex W c) (i : ℕ) : Ex (fun d => W (Chance.part d i)) c := h.reindex (injective_part i)

end

/-! ### Drawing a number -/

section
variable {W : ℕ → Draw → ℝ} {c : ℕ → ℝ} {n : ℕ}

theorem Ex.bind_reindex (j : ℕ) {f : Key → Key} (hf : f.Injective) (hj : ∀ k, f k ≠ ([], j)) (hn : 0 < n)
    (h : ∀ r < n, Ex (W r) (c r)) :
    Ex (fun d => W (randint d j n) fun k => d (f k)) ((∑ r ∈ range n, c r) / n) := by
  simp only [← mem_range] at h
  --> h : ∀ r ∈ range n, Ex (W r) (c r)
  choose! V m l i using fun r hr => (h r hr).hull
  --> V : ℕ → Draw → ℝ≥0∞;  m : ∀ r ∈ range n, Measurable (V r)
  --> l : ∀ r ∈ range n, ∀ (d : Draw), ENNReal.ofReal (W r d) ≤ V r d
  --> i : ∀ r ∈ range n, ∫⁻ (d : Draw), V r d ∂law ≤ ENNReal.ofReal (c r)
  have lt (d) := mem_range.2 (randint_lt d j hn)
  --> lt : ∀ (d : Draw), randint d j n ∈ range n
  have ms (r : ℕ) : MeasurableSet {d | randint d j n = r} := measurable_randint j n (.singleton r)
  have m1 (r : ℕ) : Measurable ({d | randint d j n = r}.indicator (1 : Draw → ℝ≥0∞)) := measurable_one.indicator (ms r)
  have m2 (r) (hr : r ∈ range n) : Measurable fun d : Draw => V r fun k => d (f k) := (m r hr).comp (by fun_prop)
  refine ⟨fun d => (h _ (lt d)).1 _, div_nonneg (sum_nonneg fun r hr => (h r hr).2) n.cast_nonneg,
    _, Finset.measurable_sum (range n) fun r hr => (m1 r).fun_mul (m2 r hr), fun d => ?_, ?_⟩
  --> d : Draw
  --> ⊢ ENNReal.ofReal (W (randint d j n) fun k => d (f k)) ≤ ∑ i ∈ range n, {d | randint d j n = i}.indicator 1 d * V i fun k => d (f k)
  · exact le_trans (by simpa using l _ (lt d) _) (single_le_sum (fun _ _ => bot_le) (lt d))
  --> ⊢ ∫⁻ (d : Draw), ∑ i ∈ range n, {d | randint d j n = i}.indicator 1 d * V i fun k => d (f k) ∂law ≤ ENNReal.ofReal ((∑ r ∈ range n, c r) / ↑n)
  rw [lintegral_finsetSum _ fun r hr => (m1 r).fun_mul (m2 r hr), sum_div,
    ENNReal.ofReal_sum_of_nonneg fun r hr => div_nonneg (h r hr).2 n.cast_nonneg]
  --> ⊢ ∑ b ∈ range n, ∫⁻ (a : Draw), {d | randint d j n = b}.indicator 1 a * V b fun k => a (f k) ∂law ≤ ∑ i ∈ range n, ENNReal.ofReal (c i / ↑n)
  refine sum_le_sum fun r hr => ?_
  --> r : ℕ;  hr : r ∈ range n
  --> ⊢ ∫⁻ (a : Draw), {d | randint d j n = r}.indicator 1 a * V r fun k => a (f k) ∂law ≤ ENNReal.ofReal (c r / ↑n)
  rw [lintegral_mul_of_dependsOn (m1 r) (m2 r hr) {([], j)} _ (dependsOn_reindex _ hj), lintegral_reindex (m r hr) hf,
    lintegral_indicator_one (ms r), ← one_div_mul_eq_div, ENNReal.ofReal_mul (by positivity),
    ← law_randint j (mem_range.1 hr), ofReal_measureReal]
  --> ⊢ law {d | randint d j n = r} * ∫⁻ (d : Draw), V r d ∂law ≤ law {d | randint d j n = r} * ENNReal.ofReal (c r)
  · exact mul_le_mul' le_rfl (i r hr)
  --> ⊢ DependsOn ({d | randint d j n = r}.indicator 1) {([], j)}
  · intro d e k
    --> d e : (i : List ℕ × ℕ) → (fun i => ↑unitInterval) i;  k : ∀ i ∈ {([], j)}, d i = e i
    --> ⊢ {d | randint d j n = r}.indicator 1 d = {d | randint d j n = r}.indicator 1 e
    simp only [Set.indicator_apply, Set.mem_ofPred_eq, randint, uniform, k _ rfl, Pi.one_apply]

/-- Draw a number, and continue with a part. -/
theorem Ex.bind (j i : ℕ) (hn : 0 < n) (h : ∀ r < n, Ex (W r) (c r)) :
    Ex (fun d => W (randint d j n) (Chance.part d i)) ((∑ r ∈ range n, c r) / n) :=
  .bind_reindex j (injective_part i) (by simp) hn h

def relabel (σ τ : ℕ → ℕ) : Key → Key
  | ([], j) => ([], σ j)
  | (i :: l, j) => (τ i :: l, j)

theorem injective_relabel {σ τ : ℕ → ℕ} (hσ : σ.Injective) (hτ : τ.Injective) : (relabel σ τ).Injective := by
  rintro ⟨_ | _, _⟩ ⟨_ | _, _⟩ <;> simp [relabel, hσ.eq_iff, hτ.eq_iff]

/-- The draw without its first number. -/
def tail (d : Draw) : Draw := fun k => d (relabel (· + 1) id k)

/-- The numbers and parts whose index is `i` modulo `n`. -/
def lane (d : Draw) (n i : ℕ) : Draw := fun k => d (relabel (i + n * ·) (i + n * ·) k)

@[simp] theorem randint_tail (d : Draw) (j m : ℕ) : randint (tail d) j m = randint d (j + 1) m := rfl
@[simp] theorem uniform_tail (d : Draw) (j : ℕ) : uniform (tail d) j = uniform d (j + 1) := rfl
@[simp] theorem part_tail (d : Draw) (j : ℕ) : part (tail d) j = part d j := rfl
@[simp] theorem randint_lane (d : Draw) (n i j m : ℕ) : randint (lane d n i) j m = randint d (i + n * j) m := rfl
@[simp] theorem uniform_lane (d : Draw) (n i j : ℕ) : uniform (lane d n i) j = uniform d (i + n * j) := rfl
@[simp] theorem part_lane (d : Draw) (n i j : ℕ) : part (lane d n i) j = part d (i + n * j) := rfl

/-- Draw number 0, and continue with the other numbers and all parts. -/
theorem Ex.bind_tail (hn : 0 < n) (h : ∀ r < n, Ex (W r) (c r)) :
    Ex (fun d => W (randint d 0 n) (tail d)) ((∑ r ∈ range n, c r) / n) :=
  .bind_reindex 0 (injective_relabel (add_left_injective 1) Function.injective_id)
    (by rintro ⟨_ | _, _⟩ <;> simp [relabel]) hn h

/-- One number is two independent digits. -/
theorem sum_digits (a b : ℕ) (g : ℕ → ℕ → ℝ) :
    ∑ r ∈ range (a * b), g (r / b) (r % b) = ∑ x ∈ range a, ∑ y ∈ range b, g x y := by
  induction a with
  --> ⊢ ∑ r ∈ range (0 * b), g (r / b) (r % b) = ∑ x ∈ range 0, ∑ y ∈ range b, g x y
  | zero => simp
  | succ a ih =>
    --> ih : ∑ r ∈ range (a * b), g (r / b) (r % b) = ∑ x ∈ range a, ∑ y ∈ range b, g x y
    --> ⊢ ∑ r ∈ range ((a + 1) * b), g (r / b) (r % b) = ∑ x ∈ range (a + 1), ∑ y ∈ range b, g x y
    rw [add_one_mul, sum_range_add, ih, sum_range_succ, mul_comm]
    --> ⊢ ∑ x ∈ range a, ∑ y ∈ range b, g x y + ∑ x ∈ range b, g ((b * a + x) / b) ((b * a + x) % b) = ∑ x ∈ range a, ∑ y ∈ range b, g x y + ∑ y ∈ range b, g a y
    refine congrArg _ (sum_congr rfl fun y hy => ?_)
    --> y : ℕ;  hy : y ∈ range b  ⊢ g ((b * a + y) / b) ((b * a + y) % b) = g a y
    have hy := mem_range.1 hy
    --> hy : y < b
    rw [Nat.mul_add_div (by omega), Nat.mul_add_mod, Nat.div_eq_of_lt hy, Nat.mod_eq_of_lt hy, add_zero]

theorem sum_threshold {m : ℕ} (h : m ≤ n) (x y : ℝ) : ∑ r ∈ range n, (if r < m then x else y) = n * y + m * (x - y) := by
  obtain ⟨k, rfl⟩ := Nat.exists_eq_add_of_le h
  --> k : ℕ;  h : m ≤ m + k  ⊢ (∑ r ∈ range (m + k), if r < m then x else y) = ↑(m + k) * y + ↑m * (x - y)
  rw [sum_range_add, sum_congr rfl fun r hr => if_pos (mem_range.1 hr)]
  --> ⊢ (∑ x_1 ∈ range m, x + ∑ x_1 ∈ range k, if m + x_1 < m then x else y) = ↑(m + k) * y + ↑m * (x - y)
  simp
  --> ⊢ ↑m * x + ↑k * y = (↑m + ↑k) * y + ↑m * (x - y)
  ring

/-! ### Independent trials -/

theorem Ex.prod_reindex {f : ℕ → Key → Key} (hf : ∀ i < n, (f i).Injective) (owner : Key → ℕ)
    (ho : ∀ i < n, ∀ k, owner (f i k) = i) (h : ∀ i < n, Ex (W i) (c i)) :
    Ex (fun d => ∏ i ∈ range n, W i fun k => d (f i k)) (∏ i ∈ range n, c i) := by
  simp only [← mem_range] at h hf ho
  --> h : ∀ i ∈ range n, Ex (W i) (c i);  hf : ∀ i ∈ range n, Function.Injective (f i)
  --> ho : ∀ i ∈ range n, ∀ (k : Key), owner (f i k) = i
  generalize range n = s at *
  --> s : Finset ℕ;  h : ∀ i ∈ s, Ex (W i) (c i);  hf : ∀ i ∈ s, Function.Injective (f i)
  --> ho : ∀ i ∈ s, ∀ (k : Key), owner (f i k) = i
  --> ⊢ Ex (fun d => ∏ i ∈ s, W i fun k => d (f i k)) (∏ i ∈ s, c i)
  choose! V m l b using fun r hr => (h r hr).hull
  --> V : ℕ → Draw → ℝ≥0∞;  m : ∀ r ∈ s, Measurable (V r)
  --> l : ∀ r ∈ s, ∀ (d : Draw), ENNReal.ofReal (W r d) ≤ V r d
  --> b : ∀ r ∈ s, ∫⁻ (d : Draw), V r d ∂law ≤ ENNReal.ofReal (c r)
  have m2 (i) (hi : i ∈ s) : Measurable fun d : Draw => V i fun k => d (f i k) := (m i hi).comp (by fun_prop)
  refine ⟨fun _ => prod_nonneg fun i hi => (h i hi).1 _, prod_nonneg fun i hi => (h i hi).2,
    _, Finset.measurable_prod s m2, fun d => ?_, ?_⟩
  --> d : Draw  ⊢ ENNReal.ofReal (∏ i ∈ s, W i fun k => d (f i k)) ≤ ∏ i ∈ s, V i fun k => d (f i k)
  · rw [ENNReal.ofReal_prod_of_nonneg fun i hi => (h i hi).1 _]
    --> ⊢ ∏ i ∈ s, ENNReal.ofReal (W i fun k => d (f i k)) ≤ ∏ i ∈ s, V i fun k => d (f i k)
    exact prod_le_prod' fun i hi => l i hi _
  --> ⊢ ∫⁻ (d : Draw), ∏ i ∈ s, V i fun k => d (f i k) ∂law ≤ ENNReal.ofReal (∏ i ∈ s, c i)
  rw [ENNReal.ofReal_prod_of_nonneg fun i hi => (h i hi).2]
  --> ⊢ ∫⁻ (d : Draw), ∏ i ∈ s, V i fun k => d (f i k) ∂law ≤ ∏ i ∈ s, ENNReal.ofReal (c i)
  refine s.induction_on' (by simp) fun i t hi ht hit ih => ?_
  --> i : ℕ;  t : Finset ℕ;  hi : i ∈ s;  ht : t ⊆ s;  hit : i ∉ t
  --> ih : ∫⁻ (d : Draw), ∏ i ∈ t, V i fun k => d (f i k) ∂law ≤ ∏ i ∈ t, ENNReal.ofReal (c i)
  --> ⊢ ∫⁻ (d : Draw), ∏ i ∈ insert i t, V i fun k => d (f i k) ∂law ≤ ∏ i ∈ insert i t, ENNReal.ofReal (c i)
  simp only [prod_insert hit]
  --> ⊢ ∫⁻ (d : Draw), (V i fun k => d (f i k)) * ∏ i ∈ t, V i fun k => d (f i k) ∂law ≤ ENNReal.ofReal (c i) * ∏ i ∈ t, ENNReal.ofReal (c i)
  rw [lintegral_mul_of_dependsOn (m2 i hi) (Finset.measurable_prod t fun j hj => m2 j (ht hj)) {k | owner k = i}
    (dependsOn_reindex _ (ho i hi)), lintegral_reindex (m i hi) (hf i hi)]
  --> ⊢ (∫⁻ (d : Draw), V i d ∂law) * ∫⁻ (d : Draw), ∏ i ∈ t, V i fun k => d (f i k) ∂law ≤ …
  · exact mul_le_mul' (b i hi) ih
  --> ⊢ DependsOn (fun a => ∏ i ∈ t, V i fun k => a (f i k)) {k | owner k = i}ᶜ
  · exact fun d e k => prod_congr rfl fun j hj =>
      dependsOn_reindex (S := {k | owner k = i}ᶜ) (V j) (fun k e => hit (((ho j (ht hj) k).symm.trans e) ▸ hj)) k

theorem Ex.prod_part (h : ∀ i < n, Ex (W i) (c i)) :
    Ex (fun d => ∏ i ∈ range n, W i (Chance.part d i)) (∏ i ∈ range n, c i) :=
  .prod_reindex (fun i _ => injective_part i) (·.1.headD 0) (fun _ _ _ => rfl) h

/-- Trial `i` uses the numbers and parts `i`, `i + n`, `i + 2 n`, …. -/
theorem Ex.prod_lane (h : ∀ i < n, Ex (W i) (c i)) :
    Ex (fun d => ∏ i ∈ range n, W i (lane d n i)) (∏ i ∈ range n, c i) := by
  refine .prod_reindex (fun i hi => ?_) (fun k => k.1.headD k.2 % n) ?_ h
  --> i : ℕ;  hi : i < n  ⊢ Function.Injective (relabel (fun x => i + n * x) fun x => i + n * x)
  · have : Function.Injective (i + n * ·) := (add_right_injective i).comp (mul_right_injective₀ (by omega))
    exact injective_relabel this this
  --> ⊢ ∀ i < n, ∀ (k : Key), (relabel (fun x => i + n * x) (fun x => i + n * x) k).1.headD (relabel (fun x => i + n * x) (fun x => i + n * x) k).2 % n = i
  · rintro i hi ⟨_ | _, _⟩ <;> simp [relabel, Nat.mod_eq_of_lt hi]

theorem Ex.exp {W : Draw → ℝ} {x : ℝ} (h : Ex W (1 + x)) : Ex W (Real.exp x) :=
  h.mono (by linarith [Real.add_one_le_exp x])

theorem Ex.exp_part (h : ∀ i < n, Ex (W i) (Real.exp (c i))) :
    Ex (fun d => ∏ i ∈ range n, W i (Chance.part d i)) (Real.exp (∑ i ∈ range n, c i)) :=
  Real.exp_sum _ c ▸ .prod_part h

theorem Ex.exp_lane (h : ∀ i < n, Ex (W i) (Real.exp (c i))) :
    Ex (fun d => ∏ i ∈ range n, W i (lane d n i)) (Real.exp (∑ i ∈ range n, c i)) :=
  Real.exp_sum _ c ▸ .prod_lane h

/-- A batch: trial `i` draws number `i`, and uses part `i` if it needs more. -/
theorem Ex.batch {W : ℕ → ℕ → Draw → ℝ} {x : ℕ → ℕ → ℝ} {R : ℕ → ℕ} (hR : ∀ i < n, 0 < R i)
    (h : ∀ i < n, ∀ r < R i, Ex (W i r) (1 + x i r)) :
    Ex (fun d => ∏ i ∈ range n, W i (randint d i (R i)) (Chance.part d i))
      (Real.exp (∑ i ∈ range n, (∑ r ∈ range (R i), x i r) / R i)) :=
  Ex.exp_lane fun i hi => ((Ex.bind 0 0 (hR i hi) (h i hi)).mono
    (by simp [sum_add_distrib, add_div, (hR i hi).ne'])).exp

/-- Skipping the groups that have no hit, to save ball arithmetic. -/
theorem prod_groups (a b : ℕ) (hit : ℕ → ℕ) (g : ℕ → ℝ) :
    ∏ x ∈ range a, (if ∑ y ∈ range b, hit (x * b + y) = 0 then 1
      else ∏ y ∈ range b, if hit (x * b + y) = 0 then 1 else g (x * b + y)) =
    ∏ i ∈ range (a * b), if hit i = 0 then 1 else g i := by
  induction a with
  --> ⊢ (∏ x ∈ range 0, …) = ∏ i ∈ range (0 * b), if hit i = 0 then 1 else g i
  | zero => simp
  | succ a ih =>
    --> ih : (∏ x ∈ range a, if ∑ y ∈ range b, hit (x * b + y) = 0 then 1 else ∏ y ∈ range b, if hit (x * b + y) = 0 then 1 else g (x * b + y)) = ∏ i ∈ range (a * b), if hit i = 0 then 1 else g i
    --> ⊢ (∏ x ∈ range (a + 1), …) = ∏ i ∈ range ((a + 1) * b), if hit i = 0 then 1 else g i
    rw [add_one_mul, prod_range_succ, prod_range_add, ih]
    --> ⊢ ((∏ i ∈ range (a * b), if hit i = 0 then 1 else g i) * if ∑ y ∈ range b, hit (a * b + y) = 0 then 1 else ∏ y ∈ range b, if hit (a * b + y) = 0 then 1 else g (a * b + y)) = (∏ x ∈ range (a * b), if hit x = 0 then 1 else g x) * ∏ x ∈ range b, if hit (a * b + x) = 0 then 1 else g (a * b + x)
    exact congrArg _ (ite_eq_right_iff.2 fun h => (prod_eq_one fun y hy => if_pos (sum_eq_zero_iff.1 h y hy)).symm)

/-! ### The sequential test -/

/-- Ville's inequality: a product of independent fair bets seldom ever reaches `t`. -/
theorem ville (h : ∀ i < n, Ex (W i) 1) {t : ℝ} (ht : 0 < t) :
    law.real {d | ∃ m ≤ n, t ≤ ∏ i ∈ range m, W i (part d i)} ≤ 1 / t := by
  have key : ∃ M : Draw → ℝ≥0∞, Measurable M ∧ DependsOn M {k | k.1.headD 0 < n} ∧ ∫⁻ d, M d ∂law ≤ 1 ∧
      ∀ d, M d < .ofReal t → .ofReal (∏ i ∈ range n, W i (part d i)) ≤ M d ∧
        ∀ m < n, ∏ i ∈ range m, W i (part d i) < t := by
    induction n with
    --> h : ∀ i < 0, Ex (W i) 1
    --> ⊢ ∃ M, Measurable M ∧ DependsOn M {k | k.1.headD 0 < 0} ∧ ∫⁻ (d : Draw), M d ∂law ≤ 1 ∧ ∀ (d : Draw), M d < ENNReal.ofReal t → ENNReal.ofReal (∏ i ∈ range 0, W i (part d i)) ≤ M d ∧ ∀ m < 0, ∏ i ∈ range m, W i (part d i) < t
    | zero => exact ⟨1, measurable_one, fun _ _ _ => rfl, by simp, by simp⟩
    | succ n ih =>
      --> ih : (∀ i < n, Ex (W i) 1) → ∃ M, Measurable M ∧ DependsOn M {k | k.1.headD 0 < n} ∧ ∫⁻ (d : Draw), M d ∂law ≤ 1 ∧ ∀ (d : Draw), M d < ENNReal.ofReal t → ENNReal.ofReal (∏ i ∈ range n, W i (part d i)) ≤ M d ∧ ∀ m < n, ∏ i ∈ range m, W i (part d i) < t
      --> h : ∀ i < n + 1, Ex (W i) 1
      --> ⊢ ∃ M, Measurable M ∧ DependsOn M {k | k.1.headD 0 < n + 1} ∧ ∫⁻ (d : Draw), M d ∂law ≤ 1 ∧ ∀ (d : Draw), M d < ENNReal.ofReal t → ENNReal.ofReal (∏ i ∈ range (n + 1), W i (part d i)) ≤ M d ∧ ∀ m < n + 1, ∏ i ∈ range m, W i (part d i) < t
      obtain ⟨M, mM, dM, iM, hM⟩ := ih fun i hi => h i (by omega)
      --> M : Draw → ℝ≥0∞;  mM : Measurable M;  dM : DependsOn M {k | k.1.headD 0 < n}
      --> iM : ∫⁻ (d : Draw), M d ∂law ≤ 1
      --> hM : ∀ (d : Draw), M d < ENNReal.ofReal t → ENNReal.ofReal (∏ i ∈ range n, W i (part d i)) ≤ M d ∧ ∀ m < n, ∏ i ∈ range m, W i (part d i) < t
      obtain ⟨p, -, V, m, l, b⟩ := h n (by omega)
      --> p : ∀ (d : Draw), 0 ≤ W n d;  V : Draw → ℝ≥0∞;  m : Measurable V
      --> l : ∀ (d : Draw), ENNReal.ofReal (W n d) ≤ V d;  b : ∫⁻ (d : Draw), V d ∂law ≤ ENNReal.ofReal 1
      have ms := measurableSet_lt mM (measurable_const (a := .ofReal t))
      --> ms : MeasurableSet {a | M a < ENNReal.ofReal t}
      have m1 : Measurable fun d => if M d < .ofReal t then 0 else M d := .ite ms measurable_const mM
      have m2 : Measurable fun d => if M d < .ofReal t then M d else 0 := .ite ms mM measurable_const
      have m3 : Measurable fun d => V (part d n) := by fun_prop
      refine ⟨_, m1.fun_add (m2.fun_mul m3), fun d e k => ?_, ?_, fun d => ?_⟩
      --> d e : (i : List ℕ × ℕ) → (fun i => ↑unitInterval) i;  k : ∀ i ∈ {k | k.1.headD 0 < n + 1}, d i = e i
      --> ⊢ (fun i => (if M i < ENNReal.ofReal t then 0 else M i) + (if M i < ENNReal.ofReal t then M i else 0) * V (part i n)) d = (fun i => (if M i < ENNReal.ofReal t then 0 else M i) + (if M i < ENNReal.ofReal t then M i else 0) * V (part i n)) e
      · simp only [dM fun i hi => k i (Nat.lt_succ_of_lt hi),
          show part d n = part e n from funext fun _ => k _ n.lt_succ_self]
      --> ⊢ ∫⁻ (d : Draw), (if M d < ENNReal.ofReal t then 0 else M d) + (if M d < ENNReal.ofReal t then M d else 0) * V (part d n) ∂law ≤ 1
      · rw [lintegral_add_left m1, lintegral_mul_of_dependsOn m2 m3 _ (fun d e k => by simp only [dM k])
          (dependsOn_reindex (S := {k | k.1.headD 0 < n}ᶜ) V fun _ => n.lt_irrefl)]
        --> ⊢ ∫⁻ (a : Draw), if M a < ENNReal.ofReal t then 0 else M a ∂law + (∫⁻ (d : Draw), if M d < ENNReal.ofReal t then M d else 0 ∂law) * ∫⁻ (d : Draw), V (part d n) ∂law ≤ 1
        grw [show ∫⁻ d, V (part d n) ∂law ≤ 1 from (lintegral_reindex m (injective_part n)).trans_le (by simpa using b)]
        --> ⊢ ∫⁻ (a : Draw), if M a < ENNReal.ofReal t then 0 else M a ∂law + (∫⁻ (d : Draw), if M d < ENNReal.ofReal t then M d else 0 ∂law) * 1 ≤ 1
        rw [mul_one, ← lintegral_add_left m1]
        --> ⊢ ∫⁻ (a : Draw), (if M a < ENNReal.ofReal t then 0 else M a) + if M a < ENNReal.ofReal t then M a else 0 ∂law ≤ 1
        simpa [ite_add_ite] using iM
      --> d : Draw
      --> ⊢ (if M d < ENNReal.ofReal t then 0 else M d) + (if M d < ENNReal.ofReal t then M d else 0) * V (part d n) < ENNReal.ofReal t → … ≤ (if M d < ENNReal.ofReal t then 0 else M d) + (if M d < ENNReal.ofReal t then M d else 0) * V (part d n) ∧ …
      · split_ifs with k
        --> k : M d < ENNReal.ofReal t
        --> ⊢ 0 + M d * V (part d n) < ENNReal.ofReal t → … ≤ 0 + M d * V (part d n) ∧ …
        · refine fun _ => ⟨?_, Nat.forall_lt_succ_right.2 ⟨(hM d k).2,
            (ENNReal.ofReal_lt_ofReal_iff ht).1 ((hM d k).1.trans_lt k)⟩⟩
          --> x✝ : 0 + M d * V (part d n) < ENNReal.ofReal t
          --> ⊢ ENNReal.ofReal (∏ i ∈ range (n + 1), W i (part d i)) ≤ 0 + M d * V (part d n)
          rw [prod_range_succ, ENNReal.ofReal_mul' (p _), zero_add]
          --> ⊢ ENNReal.ofReal (∏ x ∈ range n, W x (part d x)) * ENNReal.ofReal (W n (part d n)) ≤ M d * V (part d n)
          exact mul_le_mul' (hM d k).1 (l _)
        --> k : ¬M d < ENNReal.ofReal t
        --> ⊢ M d + 0 * V (part d n) < ENNReal.ofReal t → … ≤ M d + 0 * V (part d n) ∧ …
        · simp [k]
  obtain ⟨M, mM, -, iM, hM⟩ := key
  --> M : Draw → ℝ≥0∞;  mM : Measurable M;  iM : ∫⁻ (d : Draw), M d ∂law ≤ 1
  --> hM : ∀ (d : Draw), M d < ENNReal.ofReal t → ENNReal.ofReal (∏ i ∈ range n, W i (part d i)) ≤ M d ∧ ∀ m < n, ∏ i ∈ range m, W i (part d i) < t
  refine ENNReal.toReal_le_of_le_ofReal (by positivity) (le_trans (measure_mono ?_)
    ((meas_ge_le_lintegral_div mM.aemeasurable (ENNReal.ofReal_pos.2 ht).ne' ENNReal.ofReal_ne_top).trans ?_))
  --> ⊢ {d | ∃ m ≤ n, t ≤ ∏ i ∈ range m, W i (part d i)} ⊆ {x | ENNReal.ofReal t ≤ M x}
  · rintro d ⟨m, hm, k⟩
    --> d : Draw;  m : ℕ;  hm : m ≤ n;  k : t ≤ ∏ i ∈ range m, W i (part d i)
    --> ⊢ d ∈ {x | ENNReal.ofReal t ≤ M x}
    refine le_of_not_gt (α := ℝ≥0∞) fun e => k.not_gt ?_
    --> e : M d < ENNReal.ofReal t  ⊢ ∏ i ∈ range m, W i (part d i) < t
    rcases hm.eq_or_lt with rfl | hm
    --> h : ∀ i < m, Ex (W i) 1
    --> hM : ∀ (d : Draw), M d < ENNReal.ofReal t → ENNReal.ofReal (∏ i ∈ range m, W i (part d i)) ≤ M d ∧ ∀ m_1 < m, ∏ i ∈ range m_1, W i (part d i) < t
    --> hm : m ≤ m
    exacts [(ENNReal.ofReal_lt_ofReal_iff ht).1 ((hM d e).1.trans_lt e), (hM d e).2 m hm]
  --> ⊢ (∫⁻ (a : Draw), M a ∂law) / ENNReal.ofReal t ≤ ENNReal.ofReal (1 / t)
  · rw [ENNReal.ofReal_div_of_pos ht, ENNReal.ofReal_one]
    --> ⊢ (∫⁻ (a : Draw), M a ∂law) / ENNReal.ofReal t ≤ 1 / ENNReal.ofReal t
    gcongr

/-- `wealth d m` multiplies the rounds' results until it reaches 10⁹. If that is likely enough for `Facts`,
the rounds are not all fair. -/
theorem not_fair {wealth : Draw → ℕ → ℝ} {q : Draw → Prop} (hq : (1 : ℝ) / 10 ^ 9 < law.real {d | q d})
    (h0 : ∀ d, wealth d 0 = 1)
    (hs : ∀ d m, wealth d m < 1000000000 → wealth d (m + 1) = wealth d m * W m (part d m))
    (hp : ∀ d, q d → 1000000000 ≤ wealth d n) (h : ∀ i < n, Ex (W i) 1) : False := by
  refine hq.not_ge (le_trans (measureReal_mono fun d hd => ?_) (ville h (by norm_num)))
  --> d : Draw;  hd : d ∈ {d | q d}  ⊢ d ∈ {d | ∃ m ≤ n, 10 ^ 9 ≤ ∏ i ∈ range m, W i (part d i)}
  by_contra k
  --> k : d ∉ {d | ∃ m ≤ n, 10 ^ 9 ≤ ∏ i ∈ range m, W i (part d i)}  ⊢ False
  norm_num at k
  --> k : ∀ x ≤ n, ∏ i ∈ range x, W i (part d i) < 1000000000
  have e (m) (hm : m ≤ n) : wealth d m = ∏ i ∈ range m, W i (part d i) := by
    induction m with
    --> hm : 0 ≤ n  ⊢ wealth d 0 = ∏ i ∈ range 0, W i (part d i)
    | zero => exact h0 d
    --> ih : m ≤ n → wealth d m = ∏ i ∈ range m, W i (part d i);  hm : m + 1 ≤ n
    --> ⊢ wealth d (m + 1) = ∏ i ∈ range (m + 1), W i (part d i)
    | succ m ih => rw [hs d m ((ih (by omega)).trans_lt (k m (by omega))), ih (by omega), prod_range_succ]
  exact (hp d hd).not_gt ((e n le_rfl).trans_lt (k n le_rfl))

end

/-- A continuous coordinate. -/
theorem Ex.uniform {g : ℝ → ℝ} (j : ℕ) (m : Measurable g) (h0 : ∀ u ∈ Set.Icc 0 1, 0 ≤ g u)
    (hi : IntegrableOn g (Set.Icc 0 1)) : Ex (fun d => g (Chance.uniform d j)) (∫ u in Set.Icc 0 1, g u) := by
  refine ⟨fun d => h0 _ (uniform_mem d j), setIntegral_nonneg measurableSet_Icc h0, _, by fun_prop, fun _ => le_rfl, ?_⟩
  --> ⊢ ∫⁻ (d : Draw), ENNReal.ofReal (g (Chance.uniform d j)) ∂law ≤ ENNReal.ofReal (∫ (u : ℝ) in Set.Icc 0 1, g u)
  rw [ofReal_integral_eq_lintegral_ofReal hi (ae_restrict_of_forall_mem measurableSet_Icc h0)]
  --> ⊢ ∫⁻ (d : Draw), ENNReal.ofReal (g (Chance.uniform d j)) ∂law ≤ ∫⁻ (x : ℝ) in Set.Icc 0 1, ENNReal.ofReal (g x)
  exact ((law_uniform j).lintegral_comp m.ennreal_ofReal).le

end
end Fl
end

section -- Flow.Walk
/-! What the sampler must prove. See docs/flow.md. -/

namespace Fl
noncomputable section
open Chance Finset

section
variable {σ τ : Type}

/-- Every finite sum of `g` is at most `C`. -/
def Tot (g : σ → ℝ) (C : ℝ) : Prop := ∀ S : Finset σ, ∑ s ∈ S, g s ≤ C

/-- The expectations of the programs `W s` add up to at most `C`. -/
def Mass (W : σ → Draw → ℝ) (C : ℝ) : Prop := ∃ G : σ → ℝ, (∀ s, Ex (W s) (G s)) ∧ Tot G C

theorem Tot.of_support {g : σ → ℝ} {C : ℝ} (S : Finset σ) (h0 : ∀ s ∈ S, 0 ≤ g s) (h : ∀ s ∉ S, g s = 0)
    (hC : ∑ s ∈ S, g s ≤ C) : Tot g C := fun T => by
  --> ⊢ ∑ s ∈ T, g s ≤ C
  classical
  rw [← sum_subset (inter_subset_left (s₂ := S)) fun s hs k => h s (by simpa [hs] using k)]
  --> ⊢ ∑ x ∈ T ∩ S, g x ≤ C
  exact (sum_le_sum_of_subset_of_nonneg inter_subset_right fun s hs _ => h0 s hs).trans hC

theorem Tot.sum_comp {g : σ → ℝ} {C : ℝ} (h : Tot g C) (S : Finset τ) (f : τ → σ) (hf : Set.InjOn f S) :
    ∑ s ∈ S, g (f s) ≤ C := by
  classical
  exact (sum_image hf).symm.trans_le (h _)

end

section
variable {ι : Type}

/-- What `score` is known to satisfy: `G z` bounds the mean credit collected by a walker from atom `z`. -/
def Scores (θ : ℝ) (score : ι → ℝ → Draw → ℝ) (G : ι → ℝ) : Prop :=
  ∀ z, 0 ≤ G z ∧ ∀ w, 0 ≤ w → Ex (score z w) (1 + θ * (w * G z - 1))

/-- What must be proved about one round's sampler. -/
def Sweeps (θ rate pos : ℝ) (score : ι → ℝ → Draw → ℝ) (sweep : Draw → ℝ) : Prop :=
  ∀ G C, Scores θ score G → Tot G C → Ex sweep (Real.exp (θ * rate * (C - pos)))

theorem Ex.score {W : Draw → ℝ} {c θ w : ℝ} (h : Ex W c) (hθ : 0 ≤ θ ∧ θ ≤ 1) (hw : 0 ≤ w) :
    Ex (fun d => 1 + θ * (w * W d - 1)) (1 + θ * (w * c - 1)) :=
  ((Ex.const (sub_nonneg.2 hθ.2)).add (h.const_mul (mul_nonneg hθ.1 hw))).congr (fun _ => by ring) (by linarith)

end
end
end Fl
end

section -- Flow.Move
/-! A walk made of reversible moves collects no more credit than there is. See docs/flow.md. -/

namespace Fl
noncomputable section
open Chance Finset
open scoped ENNReal Classical

def ExE (W : Draw → ℝ) (c : ℝ≥0∞) : Prop := ∃ r, Ex W r ∧ .ofReal r ≤ c

theorem ExE.zero (c : ℝ≥0∞) : ExE (fun _ => 0) c := ⟨0, .const le_rfl, by simp⟩

theorem tsum_list (c : List ℕ → ℝ≥0∞) : ∑' l, c l = c [] + ∑' h, ∑' l, c (h :: l) := by
  rw [ENNReal.tsum_eq_add_tsum_ite [], ← ENNReal.tsum_prod,
    ← Function.Injective.tsum_eq (g := fun p : ℕ × List ℕ => p.1 :: p.2) fun _ _ h => Prod.ext_iff.2 (List.cons.inj h)]
  --> ⊢ (c [] + ∑' (c_1 : ℕ × List ℕ), if c_1.1 :: c_1.2 = [] then 0 else c (c_1.1 :: c_1.2)) = c [] + ∑' (p : ℕ × List ℕ), c (p.1 :: p.2)
  · simp
  --> ⊢ (Function.support fun x => if x = [] then 0 else c x) ⊆ Set.range fun p => p.1 :: p.2
  · rintro (_ | _) <;> simp

/-- A computation that takes tickets, each below a size that depends on the earlier ones. -/
inductive Plan (α : Type)
  | leaf (x : α)
  | ticket (a : ℕ) (k : ℕ → Plan α)

namespace Plan
variable {α : Type}

def value : Plan α → List ℕ → α
  | leaf x, _ => x
  | ticket _ k, l => (k l.headI).value l.tail

def share : Plan α → List ℕ → ℝ
  | leaf _, l => if l = [] then 1 else 0
  | ticket a k, l => if l ≠ [] ∧ l.headI < a then (a : ℝ)⁻¹ * (k l.headI).share l.tail else 0

def tickets : Plan α → Draw → List ℕ
  | leaf _, _ => []
  | ticket a k, d => randint d 0 (max a 1) :: (k (randint d 0 (max a 1))).tickets (tail d)

def total : Plan α → Draw → ℝ
  | leaf _, _ => 1
  | ticket a k, d => a * (k (randint d 0 (max a 1))).total (tail d)

theorem share_nonneg (t : Plan α) (l : List ℕ) : 0 ≤ t.share l := by
  induction t generalizing l with
  --> x✝ : α  ⊢ 0 ≤ (leaf x✝).share l
  | leaf => exact ite_nonneg zero_le_one le_rfl
  --> a : ℕ;  k : ℕ → Plan α;  ih : ∀ (a : ℕ) (l : List ℕ), 0 ≤ (k a).share l  ⊢ 0 ≤ (ticket a k).share l
  | ticket a k ih => exact ite_nonneg (mul_nonneg (by positivity) (ih _ _)) le_rfl

theorem tsum_share (t : Plan α) : ∑' l, ENNReal.ofReal (t.share l) ≤ 1 := by
  induction t with
  --> x✝ : α  ⊢ ∑' (l : List ℕ), ENNReal.ofReal ((leaf x✝).share l) ≤ 1
  | leaf => simp [tsum_list, share]
  | ticket a k ih =>
    --> a : ℕ;  k : ℕ → Plan α;  ih : ∀ (a : ℕ), ∑' (l : List ℕ), ENNReal.ofReal ((k a).share l) ≤ 1
    --> ⊢ ∑' (l : List ℕ), ENNReal.ofReal ((ticket a k).share l) ≤ 1
    rw [tsum_list, tsum_eq_sum (s := range a) fun h e => by simp [share, mem_range.not.1 e]]
    --> ⊢ ENNReal.ofReal ((ticket a k).share []) + ∑ b ∈ range a, ∑' (l : List ℕ), ENNReal.ofReal ((ticket a k).share (b :: l)) ≤ 1
    grw [sum_le_sum (g := fun _ => ENNReal.ofReal (a : ℝ)⁻¹) fun h e => by
      --> h : ℕ;  e : h ∈ range a
      --> ⊢ ∑' (l : List ℕ), ENNReal.ofReal ((ticket a k).share (h :: l)) ≤ ENNReal.ofReal (↑a)⁻¹
      simpa [share, mem_range.1 e, ENNReal.tsum_mul_left] using mul_le_of_le_one_right' (ih h),
      ← ENNReal.ofReal_sum_of_nonneg (by simp)]
    --> ⊢ ENNReal.ofReal ((ticket a k).share []) + ENNReal.ofReal (∑ i ∈ range a, (↑a)⁻¹) ≤ 1
    simp [share, mul_inv_le_one, -ENNReal.ofReal_mul]

theorem ex (t : Plan α) {W : List ℕ → Draw → ℝ} {c : List ℕ → ℝ≥0∞} (h : ∀ l, ExE (W l) (c l)) :
    ExE (fun d => t.total d * W (t.tickets d) (part d 0)) (∑' l, c l) := by
  induction t generalizing W c with
  --> x✝ : α
  --> ⊢ ExE (fun d => (leaf x✝).total d * W ((leaf x✝).tickets d) (part d 0)) (∑' (l : List ℕ), c l)
  | leaf => exact (h []).imp fun _ e => ⟨(e.1.part 0).congr (fun _ => one_mul _) le_rfl, e.2.trans (ENNReal.le_tsum _)⟩
  | ticket a k ih =>
    --> a : ℕ;  k : ℕ → Plan α
    --> ih : ∀ (a : ℕ) {W : List ℕ → Draw → ℝ} {c : List ℕ → ℝ≥0∞}, (∀ (l : List ℕ), ExE (W l) (c l)) → ExE (fun d => (k a).total d * W ((k a).tickets d) (part d 0)) (∑' (l : List ℕ), c l)
    --> ⊢ ExE (fun d => (ticket a k).total d * W ((ticket a k).tickets d) (part d 0)) (∑' (l : List ℕ), c l)
    choose r e l using fun x => ih x fun l => h (x :: l)
    --> r : ℕ → ℝ;  e : ∀ (x : ℕ), Ex (fun d => (k x).total d * W (x :: (k x).tickets d) (part d 0)) (r x)
    --> l : ∀ (x : ℕ), ENNReal.ofReal (r x) ≤ ∑' (l : List ℕ), c (x :: l)
    refine ⟨∑ x ∈ range (max a 1), r x, (Ex.bind_tail (n := max a 1) (by positivity) fun x _ =>
      (e x).const_mul a.cast_nonneg).congr (fun _ => mul_assoc ..) ?_, ?_⟩
    --> ⊢ (∑ r_1 ∈ range (max a 1), ↑a * r r_1) / ↑(max a 1) ≤ ∑ x ∈ range (max a 1), r x
    · rw [← mul_sum, div_le_iff₀' (by positivity)]
      --> ⊢ ↑a * ∑ i ∈ range (max a 1), r i ≤ ↑(max a 1) * ∑ x ∈ range (max a 1), r x
      exact mul_le_mul_of_nonneg_right (by simp) (sum_nonneg fun x _ => (e x).2)
    --> ⊢ ENNReal.ofReal (∑ x ∈ range (max a 1), r x) ≤ ∑' (l : List ℕ), c l
    · rw [ENNReal.ofReal_sum_of_nonneg fun x _ => (e x).2, tsum_list]
      --> ⊢ ∑ i ∈ range (max a 1), ENNReal.ofReal (r i) ≤ c [] + ∑' (h : ℕ) (l : List ℕ), c (h :: l)
      exact le_add_left ((sum_le_sum fun x _ => l x).trans (ENNReal.sum_le_tsum _))

end Plan

/-- One run of a plan: its sizes, its tickets and its result. -/
inductive Run (α : Type)
  | leaf (x : α)
  | ticket (a h : ℕ) (p : Run α)
deriving Countable

def Plan.replay {α : Type} (t : Plan α) : Run α → Run α :=
  t.rec (fun x _ => .leaf x) fun a _ k p => p.rec (fun _ => .ticket a 0 p) fun _ h p _ => .ticket a h (k h p)

namespace Run
variable {α : Type}

@[simp] def value : Run α → α
  | leaf x => x
  | ticket _ _ p => p.value

@[simp] def tickets : Run α → List ℕ
  | leaf _ => []
  | ticket _ h p => h :: p.tickets

def sizes : Run α → List ℕ
  | leaf _ => []
  | ticket a _ p => a :: p.sizes

@[simp] def total : Run α → ℝ
  | leaf _ => 1
  | ticket a _ p => a * p.total

@[simp] def Valid : Run α → Prop
  | leaf _ => True
  | ticket a h p => h < a ∧ a ≤ 18446744073709551615 ∧ p.Valid

@[simp] def Drawn (d : Draw) (i : ℕ) : Run α → Prop
  | leaf _ => True
  | ticket a h p => h = (if a ≤ 1 then 0 else randint d i a) ∧ p.Drawn d (i + 1)

variable {t : Plan α} {p : Run α}

theorem spec (e : t.replay p = p) (v : p.Valid) : t.value p.tickets = p.value ∧ t.share p.tickets = p.total⁻¹ ∧
    ∀ d c i, p.Drawn d i → (∀ j n, randint c j n = randint d (i + j) n) → t.tickets c = p.tickets ∧ t.total c = p.total := by
  induction p generalizing t with
  --> x✝ : α;  e : t.replay (leaf x✝) = leaf x✝;  v : (leaf x✝).Valid
  --> ⊢ t.value (leaf x✝).tickets = (leaf x✝).value ∧ t.share (leaf x✝).tickets = (leaf x✝).total⁻¹ ∧ ∀ (d c : Draw) (i : ℕ), Drawn d i (leaf x✝) → … → t.tickets c = (leaf x✝).tickets ∧ t.total c = (leaf x✝).total
  | leaf => cases t <;> cases e; /-> ⊢ (Plan.leaf x✝).value (leaf x✝).tickets = (leaf x✝).value ∧ (Plan.leaf x✝).share (leaf x✝).tickets = (leaf x✝).total⁻¹ ∧ ∀ (d c : Draw) (i : ℕ), Drawn d i (leaf x✝) → … → (Plan.leaf x✝).tickets c = (leaf x✝).tickets ∧ (Plan.leaf x✝).total c = (leaf x✝).total -/ simp [Plan.value, Plan.share, Plan.tickets, Plan.total]
  | ticket a h p ih =>
    --> a h : ℕ
    --> ih : ∀ {t : Plan α}, t.replay p = p → p.Valid → t.value p.tickets = p.value ∧ t.share p.tickets = p.total⁻¹ ∧ ∀ (d c : Draw) (i : ℕ), Drawn d i p → (∀ (j n : ℕ), randint c j n = randint d (i + j) n) → t.tickets c = p.tickets ∧ t.total c = p.total
    --> e : t.replay (ticket a h p) = ticket a h p;  v : (ticket a h p).Valid
    --> ⊢ t.value (ticket a h p).tickets = (ticket a h p).value ∧ t.share (ticket a h p).tickets = (ticket a h p).total⁻¹ ∧ ∀ (d c : Draw) (i : ℕ), Drawn d i (ticket a h p) → … → t.tickets c = (ticket a h p).tickets ∧ t.total c = (ticket a h p).total
    obtain _ | ⟨a, k⟩ := t; /-> x✝ : α;  e : (Plan.leaf x✝).replay (ticket a h p) = ticket a h p  ⊢ (Plan.leaf x✝).value (ticket a h p).tickets = (ticket a h p).value ∧ (Plan.leaf x✝).share (ticket a h p).tickets = (ticket a h p).total⁻¹ ∧ ∀ (d c : Draw) (i : ℕ), Drawn d i (ticket a h p) → … → (Plan.leaf x✝).tickets c = (ticket a h p).tickets ∧ (Plan.leaf x✝).total c = (ticket a h p).total -/ · cases e
    --> v : (ticket a✝ h p).Valid;  k : ℕ → Plan α
    --> e : (Plan.ticket a k).replay (ticket a✝ h p) = ticket a✝ h p
    --> ⊢ (Plan.ticket a k).value (ticket a✝ h p).tickets = (ticket a✝ h p).value ∧ (Plan.ticket a k).share (ticket a✝ h p).tickets = (ticket a✝ h p).total⁻¹ ∧ ∀ (d c : Draw) (i : ℕ), Drawn d i (ticket a✝ h p) → … → (Plan.ticket a k).tickets c = (ticket a✝ h p).tickets ∧ (Plan.ticket a k).total c = (ticket a✝ h p).total
    obtain ⟨rfl, -, e⟩ := ticket.inj e
    --> v : (ticket a h p).Valid;  e✝ : (Plan.ticket a k).replay (ticket a h p) = ticket a h p
    --> e : (fun a => Plan.rec (motive := fun x => Run α → Run α) (fun x x_1 => leaf x) (fun a x k p => rec (fun x => ticket a 0 p) (fun x h p x_1 => ticket a h (k h p)) p) (k a)) h p = p
    --> ⊢ (Plan.ticket a k).value (ticket a h p).tickets = (ticket a h p).value ∧ (Plan.ticket a k).share (ticket a h p).tickets = (ticket a h p).total⁻¹ ∧ ∀ (d c : Draw) (i : ℕ), Drawn d i (ticket a h p) → … → (Plan.ticket a k).tickets c = (ticket a h p).tickets ∧ (Plan.ticket a k).total c = (ticket a h p).total
    obtain ⟨k1, k2, k3⟩ := ih e v.2.2
    --> k1 : (k h).value p.tickets = p.value;  k2 : (k h).share p.tickets = p.total⁻¹
    --> k3 : ∀ (d c : Draw) (i : ℕ), Drawn d i p → (∀ (j n : ℕ), randint c j n = randint d (i + j) n) → (k h).tickets c = p.tickets ∧ (k h).total c = p.total
    refine ⟨k1, by simp [Plan.share, v.1, k2, mul_comm], fun d c i q hc => ?_⟩
    --> d c : Draw;  i : ℕ;  q : Drawn d i (ticket a h p)
    --> hc : ∀ (j n : ℕ), randint c j n = randint d (i + j) n
    have : randint c 0 (max a 1) = h := by
      rw [q.1]
      --> ⊢ randint c 0 (max a 1) = if a ≤ 1 then 0 else randint d i a
      split_ifs with h
      --> v : (ticket a h✝ p).Valid;  e✝ : (Plan.ticket a k).replay (ticket a h✝ p) = ticket a h✝ p
      --> e : (fun a => Plan.rec (motive := fun x => Run α → Run α) (fun x x_1 => leaf x) (fun a x k p => rec (fun x => ticket a 0 p) (fun x h p x_1 => ticket a h (k h p)) p) (k a)) h✝ p = p
      --> k1 : (k h✝).value p.tickets = p.value;  k2 : (k h✝).share p.tickets = p.total⁻¹
      --> k3 : ∀ (d c : Draw) (i : ℕ), Drawn d i p → … → (k h✝).tickets c = p.tickets ∧ (k h✝).total c = p.total
      --> q : Drawn d i (ticket a h✝ p);  h : a ≤ 1  ⊢ randint c 0 (max a 1) = 0
      · rw [max_eq_right h, randint, Nat.mod_one]
      --> v : (ticket a h✝ p).Valid;  e✝ : (Plan.ticket a k).replay (ticket a h✝ p) = ticket a h✝ p
      --> e : (fun a => Plan.rec (motive := fun x => Run α → Run α) (fun x x_1 => leaf x) (fun a x k p => rec (fun x => ticket a 0 p) (fun x h p x_1 => ticket a h (k h p)) p) (k a)) h✝ p = p
      --> k1 : (k h✝).value p.tickets = p.value;  k2 : (k h✝).share p.tickets = p.total⁻¹
      --> k3 : ∀ (d c : Draw) (i : ℕ), Drawn d i p → … → (k h✝).tickets c = p.tickets ∧ (k h✝).total c = p.total
      --> q : Drawn d i (ticket a h✝ p);  h : ¬a ≤ 1  ⊢ randint c 0 (max a 1) = randint d i a
      · rw [max_eq_left (by omega), hc, add_zero]
    simp [Plan.tickets, Plan.total, this, k3 d (tail c) _ q.2 fun j n => by simp [hc, add_assoc, add_comm 1]]

theorem Valid.total (v : p.Valid) : 1 ≤ p.total ∧ p.total ≤ 18446744073709551616 ^ p.tickets.length := by
  induction p with
  --> x✝ : α;  v : (leaf x✝).Valid
  --> ⊢ 1 ≤ (leaf x✝).total ∧ (leaf x✝).total ≤ 18446744073709551616 ^ (leaf x✝).tickets.length
  | leaf => simp
  | ticket a h p ih =>
    --> a h : ℕ;  ih : p.Valid → 1 ≤ p.total ∧ p.total ≤ 18446744073709551616 ^ p.tickets.length
    --> v : (ticket a h p).Valid
    --> ⊢ 1 ≤ (ticket a h p).total ∧ (ticket a h p).total ≤ 18446744073709551616 ^ (ticket a h p).tickets.length
    obtain ⟨h1, h2, v⟩ := v
    --> h1 : h < a;  h2 : a ≤ 18446744073709551615;  v : p.Valid
    exact ⟨one_le_mul_of_one_le_of_one_le (by norm_cast; omega) (ih v).1,
      (mul_le_mul (by norm_cast; omega) (ih v).2 (by linarith [ih v]) (by simp)).trans_eq (pow_succ' ..).symm⟩

theorem unique {q : Run α} {d : Draw} {i : ℕ} (e : t.replay p = p) (f : t.replay q = q)
    (h : p.tickets = q.tickets ∨ p.Drawn d i ∧ q.Drawn d i) : p = q := by
  induction t generalizing p q i with
  --> x✝ : α;  e : (Plan.leaf x✝).replay p = p;  f : (Plan.leaf x✝).replay q = q
  | leaf => exact e.symm.trans f
  | ticket a k ih =>
    --> a : ℕ;  k : ℕ → Plan α
    --> ih : ∀ (a : ℕ) {p q : Run α} {i : ℕ}, (k a).replay p = p → (k a).replay q = q → p.tickets = q.tickets ∨ Drawn d i p ∧ Drawn d i q → p = q
    --> e : (Plan.ticket a k).replay p = p;  f : (Plan.ticket a k).replay q = q
    obtain _ | ⟨_, x, p⟩ := p; /-> x✝ : α;  e : (Plan.ticket a k).replay (leaf x✝) = leaf x✝;  h : (leaf x✝).tickets = q.tickets ∨ Drawn d i (leaf x✝) ∧ Drawn d i q  ⊢ leaf x✝ = q -/ · cases e
    --> x : ℕ;  e : (Plan.ticket a k).replay (ticket a✝ x p) = ticket a✝ x p
    --> h : (ticket a✝ x p).tickets = q.tickets ∨ Drawn d i (ticket a✝ x p) ∧ Drawn d i q
    --> ⊢ ticket a✝ x p = q
    obtain _ | ⟨_, y, q⟩ := q; /-> x✝ : α;  f : (Plan.ticket a k).replay (leaf x✝) = leaf x✝;  h : (ticket a✝ x p).tickets = (leaf x✝).tickets ∨ Drawn d i (ticket a✝ x p) ∧ Drawn d i (leaf x✝)  ⊢ ticket a✝ x p = leaf x✝ -/ · cases f
    --> e : (Plan.ticket a k).replay (ticket a✝¹ x p) = ticket a✝¹ x p;  y : ℕ
    --> f : (Plan.ticket a k).replay (ticket a✝ y q) = ticket a✝ y q
    --> h : (ticket a✝¹ x p).tickets = (ticket a✝ y q).tickets ∨ Drawn d i (ticket a✝¹ x p) ∧ Drawn d i (ticket a✝ y q)
    --> ⊢ ticket a✝¹ x p = ticket a✝ y q
    obtain ⟨rfl, -, e⟩ := ticket.inj e
    --> e✝ : (Plan.ticket a k).replay (ticket a x p) = ticket a x p
    --> h : (ticket a x p).tickets = (ticket a✝ y q).tickets ∨ Drawn d i (ticket a x p) ∧ Drawn d i (ticket a✝ y q)
    --> e : (fun a => Plan.rec (motive := fun x => Run α → Run α) (fun x x_1 => leaf x) (fun a x k p => rec (fun x => ticket a 0 p) (fun x h p x_1 => ticket a h (k h p)) p) (k a)) x p = p
    --> ⊢ ticket a x p = ticket a✝ y q
    obtain ⟨rfl, -, f⟩ := ticket.inj f
    --> f✝ : (Plan.ticket a k).replay (ticket a y q) = ticket a y q
    --> h : (ticket a x p).tickets = (ticket a y q).tickets ∨ Drawn d i (ticket a x p) ∧ Drawn d i (ticket a y q)
    --> f : (fun a => Plan.rec (motive := fun x => Run α → Run α) (fun x x_1 => leaf x) (fun a x k p => rec (fun x => ticket a 0 p) (fun x h p x_1 => ticket a h (k h p)) p) (k a)) y q = q
    --> ⊢ ticket a x p = ticket a y q
    obtain rfl : x = y := h.elim List.head_eq_of_cons_eq fun h => h.1.1.trans h.2.1.symm
    --> ⊢ ticket a x p = ticket a x q
    rw [ih x e f (h.imp List.tail_eq_of_cons_eq (.imp And.right And.right))]

@[fun_prop] theorem measurable_drawn (i : ℕ) : Measurable fun d => p.Drawn d i := by
  induction p generalizing i with
  --> x✝ : α  ⊢ Measurable fun d => Drawn d i (leaf x✝)
  | leaf => exact measurable_const
  --> a h : ℕ;  ih : ∀ (i : ℕ), Measurable fun d => Drawn d i p
  --> ⊢ Measurable fun d => Drawn d i (ticket a h p)
  | ticket a h p ih => exact .and (by split_ifs <;> fun_prop) (ih _)

end Run

variable {P V Z α : Type}

/-- The visit of a walker that comes from `u`, where `W x` is the rest of the walk if it leaves for `x`. -/
def move (F B : P → Plan (P × List ℕ)) (W : P → Draw → ℝ) (u : P) (d : Draw) : ℝ :=
  let y := (F u).value ((F u).tickets d)
  (F u).total d * if (u, (F u).tickets d) = (B y.1).value y.2 then (B y.1).share y.2 * W y.1 (part d 0) else 0

def pull (B : P → Plan (P × List ℕ)) (G : P → ℝ≥0∞) (u : P) : ℝ≥0∞ :=
  ∑' hs, ∑' y : P × List ℕ, if (u, hs) = (B y.1).value y.2 then .ofReal ((B y.1).share y.2) * G y.1 else 0

theorem ex_move (F B : P → Plan (P × List ℕ)) {W : P → Draw → ℝ} {G : P → ℝ≥0∞} (h : ∀ x, ExE (W x) (G x)) (u : P) :
    ExE (move F B W u) (pull B G u) := by
  refine (F u).ex (W := fun hs d => let y := (F u).value hs
    if (u, hs) = (B y.1).value y.2 then (B y.1).share y.2 * W y.1 d else 0) fun hs => ?_
  --> hs : List ℕ
  --> ⊢ ExE (fun d => let y := (F u).value hs; if (u, hs) = (B y.1).value y.2 then (B y.1).share y.2 * W y.1 d else 0) (∑' (y : P × List ℕ), if (u, hs) = (B y.1).value y.2 then ENNReal.ofReal ((B y.1).share y.2) * G y.1 else 0)
  generalize (F u).value hs = y
  --> y : P × List ℕ  ⊢ ExE (fun d => let y := y; …) …
  obtain ⟨r, e, l⟩ := h y.1
  --> r : ℝ;  e : Ex (W y.1) r;  l : ENNReal.ofReal r ≤ G y.1
  have := (B y.1).share_nonneg y.2
  --> this : 0 ≤ (B y.1).share y.2
  refine ⟨_, .ite (fun _ => e.const_mul this) fun _ => .const le_rfl, le_trans ?_ (ENNReal.le_tsum y)⟩
  --> ⊢ ENNReal.ofReal (if (u, hs) = (B y.1).value y.2 then (B y.1).share y.2 * r else 0) ≤ …
  split_ifs
  --> h✝ : (u, hs) = (B y.1).value y.2
  --> ⊢ ENNReal.ofReal ((B y.1).share y.2 * r) ≤ ENNReal.ofReal ((B y.1).share y.2) * G y.1
  · grw [ENNReal.ofReal_mul this, l]
  --> h✝ : ¬(u, hs) = (B y.1).value y.2  ⊢ ENNReal.ofReal 0 ≤ 0
  · simp

theorem tsum_pull (B : P → Plan (P × List ℕ)) (G : P → ℝ≥0∞) : ∑' u, pull B G u ≤ ∑' x, G x := by
  unfold pull
  --> ⊢ (∑' (u : P) (hs : List ℕ) (y : P × List ℕ), if (u, hs) = (B y.1).value y.2 then ENNReal.ofReal ((B y.1).share y.2) * G y.1 else 0) ≤ ∑' (x : P), G x
  rw [← ENNReal.tsum_prod, ENNReal.tsum_comm]
  --> ⊢ (∑' (b : P × List ℕ) (a : P × List ℕ), if (a.1, a.2) = (B b.1).value b.2 then ENNReal.ofReal ((B b.1).share b.2) * G b.1 else 0) ≤ ∑' (x : P), G x
  simp only [Prod.mk.eta, tsum_ite_eq]
  --> ⊢ ∑' (b : P × List ℕ), ENNReal.ofReal ((B b.1).share b.2) * G b.1 ≤ ∑' (x : P), G x
  rw [ENNReal.tsum_prod']
  --> ⊢ ∑' (a : P) (b : List ℕ), ENNReal.ofReal ((B (a, b).1).share (a, b).2) * G (a, b).1 ≤ ∑' (x : P), G x
  exact ENNReal.tsum_le_tsum fun x => (ENNReal.tsum_mul_right (a := G x)).trans_le (mul_le_of_le_one_left' (B x).tsum_share)

def Visit (F B : P → Plan (P × List ℕ)) (u : P) (d : Draw) (x : P) (w : ℝ) : Prop :=
  0 ≤ w ∧ ∀ W, move F B W u d = w * W x (part d 0)

theorem visit (F B : P → Plan (P × List ℕ)) (u x : P) (d : Draw) {p q : Run (P × List ℕ)}
    (ep : (F u).replay p = p) (eq : (B x).replay q = q) (v : p.Valid ∧ q.Valid)
    (h : p.Drawn d 0 ∧ p.value = (x, q.tickets) ∧ q.value = (u, p.tickets)) : Visit F B u d x (p.total / q.total) := by
  refine ⟨div_nonneg (by linarith [v.1.total]) (by linarith [v.2.total]), fun W => ?_⟩
  --> W : P → Draw → ℝ  ⊢ move F B W u d = p.total / q.total * W x (part d 0)
  simp only [move, (Run.spec ep v.1).2.2 d d 0 h.1 (by simp), Run.spec ep v.1, Run.spec eq v.2, h, if_true]
  --> ⊢ p.total * (q.total⁻¹ * W x (part d 0)) = p.total / q.total * W x (part d 0)
  ring

/-- `r` is 0, or it stands for the port `x` by which the walker leaves and the weight `w`. -/
def Step [Zero α] (means : α → Draw → P → ℝ → Prop) (F B : P → Plan (P × List ℕ)) (u : P) (d : Draw) (r : α) : Prop :=
  r ≠ 0 → ∃ x w, Visit F B u d x w ∧ means r d x w

/-- `p` is the run of `F` on the draw `d`, and `q` is the run back. -/
def Runs (F : Plan (P × List ℕ)) (B : P → Plan (P × List ℕ)) (p q : Run (P × List ℕ)) (d : Draw) : Prop :=
  p.Drawn d 0 ∧ F.replay p = p ∧ (B p.value.1).replay q = q ∧ q.tickets = p.value.2

section
variable [Zero α] [MeasurableSpace α] {means : α → Draw → P → ℝ → Prop} {H : Prop} {f g : P → Draw → α}

def Vertex (means : α → Draw → P → ℝ → Prop) (H : Prop) (f : P → Draw → α) : Prop :=
  (∃ F B, ∀ u d, Step means F B u d (f u d)) ∧ (H → ∀ u, Measurable (f u))

theorem Vertex.zero : Vertex means H fun _ _ => 0 :=
  ⟨⟨fun u => .leaf (u, []), fun u => .leaf (u, []), fun _ _ h => absurd rfl h⟩, fun _ _ => measurable_const⟩

theorem Vertex.ite {p : Prop} [Decidable p] (hf : Vertex means H f) (hg : Vertex means H g) :
    Vertex means H fun u d => if p then f u d else g u d := by split_ifs <;> assumption

theorem Vertex.intro [Countable P] {F B} {T : _ → _ → Draw → α}
    (h : ∀ u d, Step means F B u d (f u d) ∧ ∃ p q, Runs (F u) B p q d ∧ f u d = T (u, p) q d)
    (m : H → ∀ p q, Measurable (T p q)) : Vertex means H f := by
  refine ⟨⟨F, B, (h · · |>.1)⟩, fun k u s hs => ?_⟩
  --> k : H;  u : P;  s : Set α;  hs : MeasurableSet s  ⊢ MeasurableSet (f u ⁻¹' s)
  suffices f u ⁻¹' s = ⋃ (p) (q), {d | Runs (F u) B p q d} ∩ T (u, p) q ⁻¹' s from
    this ▸ .iUnion fun p => .iUnion fun q => ((p.measurable_drawn 0).and measurable_const).setOf.inter (m k _ _ hs)
  --> ⊢ f u ⁻¹' s = ⋃ p, ⋃ q, {d | Runs (F u) B p q d} ∩ T (u, p) q ⁻¹' s
  ext d
  --> d : Draw  ⊢ d ∈ f u ⁻¹' s ↔ d ∈ ⋃ p, ⋃ q, {d | Runs (F u) B p q d} ∩ T (u, p) q ⁻¹' s
  obtain ⟨p, q, r, e⟩ := (h u d).2
  --> p q : Run (P × List ℕ);  r : Runs (F u) B p q d;  e : f u d = T (u, p) q d
  simp only [Set.mem_iUnion, Set.mem_preimage, e]
  --> ⊢ T (u, p) q d ∈ s ↔ ∃ i i_1, d ∈ {d | Runs (F u) B i i_1 d} ∩ T (u, i) i_1 ⁻¹' s
  refine ⟨fun k => ⟨p, q, r, k⟩, fun ⟨_, _, t, k⟩ => ?_⟩
  --> x✝ : ∃ i i_1, d ∈ {d | Runs (F u) B i i_1 d} ∩ T (u, i) i_1 ⁻¹' s
  --> t : d ∈ {d | Runs (F u) B w✝¹ w✝ d};  k : d ∈ T (u, w✝¹) w✝ ⁻¹' s  ⊢ T (u, p) q d ∈ s
  cases Run.unique r.2.1 t.2.1 (.inr ⟨r.1, t.1⟩)
  --> t : d ∈ {d | Runs (F u) B p w✝ d};  k : d ∈ T (u, p) w✝ ⁻¹' s
  rwa [Run.unique (d := d) (i := 0) r.2.2.1 t.2.2.1 (.inl (r.2.2.2.trans t.2.2.2.symm))]

end

/-- `W n s` is the rest of a walk that leaves a vertex by the port `s`, and `walk n s` of one that enters by it. -/
theorem walk_mass (T : Set (V × P)) {credit : V × P → Draw → ℝ} {C : ℝ} (hc : Mass credit C)
    (walk W : ℕ → V × P → Draw → ℝ) (inv : V × P → V × P)
    (hl : ∀ n s, W n s = credit s ∨ n ≠ 0 ∧ ∃ t ∉ T, s = inv t ∧ W n s = walk (n - 1) t)
    (hv : ∀ v, ∃ F B, ∀ n u d, (∀ x d, 0 ≤ W n (v, x) d) → walk n (v, u) d ≠ 0 →
      0 ≤ walk n (v, u) d ∧ walk n (v, u) d ≤ move F B (fun x => W n (v, x)) u d) (n : ℕ) :
    Mass (fun s : T => walk n s) C := by
  obtain ⟨c, ec, tc⟩ := hc
  --> c : V × P → ℝ;  ec : ∀ (s : V × P), Ex (credit s) (c s);  tc : Tot c C
  choose F B hB using hv
  --> F B : V → P → Plan (P × List ℕ)
  --> hB : ∀ (v : V) (n : ℕ) (u : P) (d : Draw), (∀ (x : P) (d : Draw), 0 ≤ W n (v, x) d) → walk n (v, u) d ≠ 0 → 0 ≤ walk n (v, u) d ∧ walk n (v, u) d ≤ move (F v) (B v) (fun x => W n (v, x)) u d
  let out (G : V × P → ℝ≥0∞) (s : V × P) := .ofReal (c s) + ∑' t : ↑Tᶜ, if s = inv t then G t else 0
  let next (G : V × P → ℝ≥0∞) (s : V × P) := pull (B s.1) (fun x => out G (s.1, x)) s.2
  have mono {G G'} (h : G ≤ G') : next G ≤ next G' := fun s => by
    --> G G' : V × P → ℝ≥0∞;  h : G ≤ G';  s : V × P  ⊢ next G s ≤ next G' s
    have this (s) : out G s ≤ out G' s :=
      add_le_add le_rfl (ENNReal.tsum_le_tsum fun t => by split_ifs; /-> t : ↑Tᶜ;  h✝ : s = inv ↑t  ⊢ G ↑t ≤ G' ↑t -/ exacts [h _, le_rfl])
    exact ENNReal.tsum_le_tsum fun _ => ENNReal.tsum_le_tsum fun y => by
      --> x✝ : List ℕ;  y : P × List ℕ
      --> ⊢ (if (s.2, x✝) = (B s.1 y.1).value y.2 then ENNReal.ofReal ((B s.1 y.1).share y.2) * (fun x => out G (s.1, x)) y.1 else 0) ≤ if (s.2, x✝) = (B s.1 y.1).value y.2 then ENNReal.ofReal ((B s.1 y.1).share y.2) * (fun x => out G' (s.1, x)) y.1 else 0
      split_ifs; /-> h✝ : (s.2, x✝) = (B s.1 y.1).value y.2  ⊢ ENNReal.ofReal ((B s.1 y.1).share y.2) * (fun x => out G (s.1, x)) y.1 ≤ ENNReal.ofReal ((B s.1 y.1).share y.2) * (fun x => out G' (s.1, x)) y.1 -/ exacts [mul_le_mul' le_rfl (this _), le_rfl]
  have sum (G) : ∑' s, next G s ≤ .ofReal C + ∑' t : ↑Tᶜ, G t := by
    rw [ENNReal.tsum_prod']
    --> ⊢ ∑' (a : V) (b : P), next G (a, b) ≤ ENNReal.ofReal C + ∑' (t : ↑Tᶜ), G ↑t
    refine (ENNReal.tsum_le_tsum fun v => tsum_pull (B v) fun x => out G (v, x)).trans ?_
    --> ⊢ ∑' (a : V) (x : P), out G (a, x) ≤ ENNReal.ofReal C + ∑' (t : ↑Tᶜ), G ↑t
    rw [← ENNReal.tsum_prod', ENNReal.tsum_add, ENNReal.tsum_comm]
    --> ⊢ (∑' (a : V × P), ENNReal.ofReal (c a) + ∑' (b : ↑Tᶜ) (a : V × P), if a = inv ↑b then G ↑b else 0) ≤ …
    refine add_le_add (ENNReal.summable.tsum_le_of_sum_le fun S => ?_) (by simp only [tsum_ite_eq, le_rfl])
    --> S : Finset (V × P)  ⊢ ∑ i ∈ S, ENNReal.ofReal (c i) ≤ ENNReal.ofReal C
    grw [← ENNReal.ofReal_sum_of_nonneg fun v _ => (ec v).2, tc S]
  have split (G : V × P → ℝ≥0∞) : ∑' s : T, G s + ∑' t : ↑Tᶜ, G t = ∑' s, G s :=
    Summable.tsum_add_tsum_compl ENNReal.summable ENNReal.summable
  have fin {G : V × P → ℝ≥0∞} (h : ∑' t : ↑Tᶜ, G t ≠ ∞) : ∑' t : ↑Tᶜ, next G t ≠ ∞ :=
    ne_top_of_le_ne_top (by finiteness) ((le_add_self.trans_eq (split _)).trans (sum G))
  have step (n G) (h : n ≠ 0 → ∀ s, ExE (walk (n - 1) s) (G s)) (s) : ExE (walk n s) (next G s) := by
    have k (s) : ExE (W n s) (out G s) := by
      obtain e | ⟨n0, t, ht, i, e⟩ := hl n s <;> rw [e]
      --> e : W n s = credit s  ⊢ ExE (credit s) (out G s)
      · exact ⟨_, ec s, le_self_add⟩
      --> n0 : n ≠ 0;  t : V × P;  ht : t ∉ T;  i : s = inv t;  e : W n s = walk (n - 1) t
      --> ⊢ ExE (walk (n - 1) t) (out G s)
      · exact (h n0 t).imp fun _ k => ⟨k.1, le_add_left (le_trans (k.2.trans (if_pos i).ge) (ENNReal.le_tsum ⟨t, ht⟩))⟩
    obtain ⟨r, e, l⟩ := ex_move (F s.1) (B s.1) (fun x => k (s.1, x)) s.2
    --> r : ℝ;  e : Ex (move (F s.1) (B s.1) (fun x => W n (s.1, x)) s.2) r
    --> l : ENNReal.ofReal r ≤ pull (B s.1) (fun x => out G (s.1, x)) s.2
    have this (d) := (eq_or_ne (walk n s d) 0).symm.elim (hB s.1 n s.2 d fun x => (k _).elim fun _ e => e.1.1)
      fun z => ⟨z.ge, z.trans_le (e.1 d)⟩
    --> this : ∀ (d : Draw), 0 ≤ walk n (s.1, s.2) d ∧ walk n (s.1, s.2) d ≤ move (F s.1) (B s.1) (fun x => W n (s.1, x)) s.2 d
    exact ⟨r, e.of_le (fun d => (this d).1) fun d => (this d).2, l⟩
  obtain ⟨G, e, f, l⟩ : ∃ G : V × P → ℝ≥0∞, (∀ s, ExE (walk n s) (G s)) ∧ ∑' t : ↑Tᶜ, G t ≠ ∞ ∧ G ≤ next G := by
    induction n with
    --> ⊢ ∃ G, (∀ (s : V × P), ExE (walk 0 s) (G s)) ∧ ∑' (t : ↑Tᶜ), G ↑t ≠ ∞ ∧ G ≤ next G
    | zero => exact ⟨_, step 0 0 (absurd rfl), fin (by simp), mono bot_le⟩
    --> ih : ∃ G, (∀ (s : V × P), ExE (walk n s) (G s)) ∧ ∑' (t : ↑Tᶜ), G ↑t ≠ ∞ ∧ G ≤ next G
    --> ⊢ ∃ G, (∀ (s : V × P), ExE (walk (n + 1) s) (G s)) ∧ ∑' (t : ↑Tᶜ), G ↑t ≠ ∞ ∧ G ≤ next G
    | succ n ih => exact ih.elim fun G h => ⟨_, step _ G fun _ => h.1, fin h.2.1, mono h.2.2⟩
  choose r e b using e
  --> r : V × P → ℝ;  e : ∀ (s : V × P), Ex (walk n s) (r s);  b : ∀ (s : V × P), ENNReal.ofReal (r s) ≤ G s
  have := ENNReal.le_of_add_le_add_right f ((split G).trans_le ((ENNReal.tsum_le_tsum l).trans (sum G)))
  --> this : ∑' (s : ↑T), G ↑s ≤ ENNReal.ofReal C
  refine ⟨(r ·), (e ·), fun S => (ENNReal.ofReal_le_ofReal_iff (tc ∅)).1 (le_trans ?_ this)⟩
  --> S : Finset ↑T  ⊢ ENNReal.ofReal (∑ s ∈ S, (fun x => r ↑x) s) ≤ ∑' (s : ↑T), G ↑s
  rw [ENNReal.ofReal_sum_of_nonneg fun u _ => (e _).2]
  --> ⊢ ∑ i ∈ S, ENNReal.ofReal (r ↑i) ≤ ∑' (s : ↑T), G ↑s
  exact (sum_le_sum fun u _ => b _).trans (ENNReal.sum_le_tsum _)

theorem Mass.comp {W : V → Draw → ℝ} {C : ℝ} (h : Mass W C) (f : P → V) (hf : f.Injective) : Mass (fun s => W (f s)) C :=
  h.elim fun _ h => ⟨_, fun s => h.1 (f s), fun S => h.2.sum_comp S f hf.injOn⟩

theorem Mass.extend {W : V → Draw → ℝ} {C : ℝ} (h : Mass W C) (f : P → V) (g : V → P) :
    Mass (fun s d => if s = g (f s) then W (f s) d else 0) C := by
  obtain ⟨G, e, t⟩ := h
  --> G : V → ℝ;  e : ∀ (s : V), Ex (W s) (G s);  t : Tot G C
  refine ⟨_, fun s => .ite (fun _ => e (f s)) fun _ => .const le_rfl, fun S => ?_⟩
  --> S : Finset P  ⊢ (∑ s ∈ S, if s = g (f s) then G (f s) else 0) ≤ C
  rw [← sum_filter]
  --> ⊢ ∑ a ∈ S with a = g (f a), G (f a) ≤ C
  exact t.sum_comp _ _ fun a ha b hb e => by rw [(mem_filter.1 ha).2, e, ← (mem_filter.1 hb).2]

end
end Fl
end

section -- Flow.Driver
/-! How a vertex returns a port and a weight in one number, and the recursion that joins the vertices. -/

namespace Fl
noncomputable section
open Chance Finset
attribute [-instance] UniformSpace.toCompletelyRegularSpace T4Space.instT35Space NormalSpace.instCompletelyRegularSpace  -- Slow to replay.
open scoped Classical

variable {V Z : Type}

def weight (r : ℕ) : ℝ := (r / 2147483648 : ℕ) * (2 ^ (r / 16777216 % 128) / 2 ^ 96)

def pack (p q k a b : ℕ) : ℕ := (a * 2 ^ p / ((b * 2 ^ q - 1) / 4294967296 + 1) * 128 + (64 + q - p)) * 16777216 + k

def NatMeans (o : Z) (r : ℕ) (_ : Draw) (x : ℕ × Z) (w : ℝ) : Prop := x = (r % 16777216, o) ∧ weight r ≤ w

theorem pack_means (o : Z) (d : Draw) {p q k a b : ℕ} (hp : p < 64) (hq : q < 64) (hk : k < 16777216) (b0 : 0 < b) :
    NatMeans o (pack p q k a b) d (k, o) (a / b) := by
  generalize e : pack p q k a b = r
  --> r : ℕ;  e : pack p q k a b = r  ⊢ NatMeans o r d (k, o) (↑a / ↑b)
  unfold pack at e
  --> e : (a * 2 ^ p / ((b * 2 ^ q - 1) / 4294967296 + 1) * 128 + (64 + q - p)) * 16777216 + k = r
  have k1 := Nat.div_mul_le_self (a * 2 ^ p) ((b * 2 ^ q - 1) / 4294967296 + 1)
  --> k1 : a * 2 ^ p / ((b * 2 ^ q - 1) / 4294967296 + 1) * ((b * 2 ^ q - 1) / 4294967296 + 1) ≤ a * 2 ^ p
  have k2 : b * 2 ^ q ≤ ((b * 2 ^ q - 1) / 4294967296 + 1) * 4294967296 := by omega
  generalize (b * 2 ^ q - 1) / 4294967296 + 1 = c at e k1 k2
  --> c : ℕ;  e : (a * 2 ^ p / c * 128 + (64 + q - p)) * 16777216 + k = r
  --> k1 : a * 2 ^ p / c * c ≤ a * 2 ^ p;  k2 : b * 2 ^ q ≤ c * 4294967296
  generalize a * 2 ^ p / c = m at e k1
  --> m : ℕ;  e : (m * 128 + (64 + q - p)) * 16777216 + k = r;  k1 : m * c ≤ a * 2 ^ p
  refine ⟨congrArg (·, o) (by omega), ?_⟩
  --> ⊢ weight r ≤ ↑a / ↑b
  have k3 : (2 : ℝ) ^ (r / 16777216 % 128) = 2 ^ 64 * 2 ^ q / 2 ^ p := by
    rw [eq_div_iff (by positivity), ← pow_add, ← pow_add]
    --> ⊢ 2 ^ (r / 16777216 % 128 + p) = 2 ^ (64 + q)
    exact congrArg _ (by omega)
  rw [weight, k3, show r / 2147483648 = m by omega]
  --> ⊢ ↑m * (2 ^ 64 * 2 ^ q / 2 ^ p / 2 ^ 96) ≤ ↑a / ↑b
  rify at k1 k2
  --> k1 : ↑m * ↑c ≤ ↑a * 2 ^ p;  k2 : ↑b * 2 ^ q ≤ ↑c * 4294967296
  field_simp
  --> ⊢ ↑m * 2 ^ q * ↑b ≤ 2 ^ 32 * 2 ^ p * ↑a
  linear_combination 4294967296 * k1 + (m : ℝ) * k2

def level (i : ℕ) : ℝ := -(18446744073709551616 ^ 8) ^ i

def exit (K : ℕ) (r : ℝ) : ℕ := if r < level 1 then 1 + ∑ i ∈ range K, if r < level (2 * i + 3) then 1 else 0 else 0

theorem exit_zero (K : ℕ) {r : ℝ} (h : 0 ≤ r) : exit K r = 0 := if_neg (le_trans (by simp [level]) h).not_gt

@[fun_prop] theorem measurable_exit (K : ℕ) : Measurable (exit K) :=
  .ite measurableSet_Iio ((measurable_sum _ fun _ _ => .ite measurableSet_Iio (by simp) (by simp)).const_add 1) (by simp)

def RealMeans (o : Z) (K : ℕ) (ends : Z → Draw → ℝ) (r : ℝ) (d : Draw) (x : ℕ × Z) (w : ℝ) : Prop :=
  if x.1 = 0 then r = w * ends x.2 (part d 0) else x = (exit K r, o) ∧ r = w * level (2 * x.1)

theorem level_means {α} (o : Z) (K : ℕ) (ends : Z → Draw → ℝ) (d : Draw) (x : ℕ × Z) {p q : Run α} (v : p.Valid ∧ q.Valid)
    (l : p.tickets.length < 8 ∧ q.tickets.length < 8) (hx : x.1 = 0 ∨ x.2 = o) (hk : x.1 ≤ K + 1) :
    RealMeans o K ends (p.total / q.total * if x.1 = 0 then ends x.2 (part d 0) else level (2 * x.1)) d x
      (p.total / q.total) := by
  unfold RealMeans
  --> ⊢ if x.1 = 0 then … = p.total / q.total * ends x.2 (part d 0) else x = (exit K (p.total / q.total * if x.1 = 0 then ends x.2 (part d 0) else level (2 * x.1)), o) ∧ (p.total / q.total * if x.1 = 0 then ends x.2 (part d 0) else level (2 * x.1)) = p.total / q.total * level (2 * x.1)
  split_ifs with h
  --> h : x.1 = 0  ⊢ p.total / q.total * ends x.2 (part d 0) = p.total / q.total * ends x.2 (part d 0)
  · rfl
  --> h : ¬x.1 = 0
  --> ⊢ x = (exit K (p.total / q.total * level (2 * x.1)), o) ∧ p.total / q.total * level (2 * x.1) = p.total / q.total * level (2 * x.1)
  have this (i) : p.total / q.total * level (2 * x.1) < level (2 * i + 1) ↔ i < x.1 := by
    have p1 := v.1.total.1
    --> p1 : 1 ≤ p.total
    have q1 := v.2.total.1
    --> q1 : 1 ≤ q.total
    have p2 := v.1.total.2.trans_lt (pow_lt_pow_right₀ (by simp) l.1)
    --> p2 : p.total < 18446744073709551616 ^ 8
    have q2 := v.2.total.2.trans_lt (pow_lt_pow_right₀ (by simp) l.2)
    --> q2 : q.total < 18446744073709551616 ^ 8
    unfold level
    --> ⊢ p.total / q.total * -(18446744073709551616 ^ 8) ^ (2 * x.1) < -(18446744073709551616 ^ 8) ^ (2 * i + 1) ↔ i < x.1
    generalize (18446744073709551616 : ℝ) ^ 8 = L at *
    --> L : ℝ;  p2 : p.total < L;  q2 : q.total < L
    --> ⊢ p.total / q.total * -L ^ (2 * x.1) < -L ^ (2 * i + 1) ↔ i < x.1
    have L1 : 1 ≤ L := by linarith
    rw [mul_neg, neg_lt_neg_iff, div_mul_eq_mul_div, lt_div_iff₀ (by positivity)]
    --> ⊢ L ^ (2 * i + 1) * q.total < p.total * L ^ (2 * x.1) ↔ i < x.1
    constructor <;> intro k
    --> k : L ^ (2 * i + 1) * q.total < p.total * L ^ (2 * x.1)  ⊢ i < x.1
    · contrapose! k
      --> k : x.1 ≤ i  ⊢ p.total * L ^ (2 * x.1) ≤ L ^ (2 * i + 1) * q.total
      grw [p2, ← q1, k, pow_succ', mul_one]
    --> k : i < x.1  ⊢ L ^ (2 * i + 1) * q.total < p.total * L ^ (2 * x.1)
    · grw [← p1, one_mul, ← show 2 * i + 1 + 1 ≤ 2 * x.1 by omega, pow_succ L (_ + 1)]
      --> ⊢ L ^ (2 * i + 1) * q.total < L ^ (2 * i + 1) * L
      gcongr
  refine ⟨Prod.ext ?_ (hx.resolve_left h), rfl⟩
  --> ⊢ x.1 = (exit K (p.total / q.total * level (2 * x.1)), o).1
  simp only [exit, if_pos ((this 0).2 (by omega)), show ∀ i, 2 * i + 3 = 2 * (i + 1) + 1 from fun _ => rfl, this]
  --> ⊢ x.1 = 1 + ∑ x_1 ∈ range K, if x_1 + 1 < x.1 then 1 else 0
  rw [← card_filter, show {i ∈ range K | i + 1 < x.1} = range (x.1 - 1) by ext; simp; omega, card_range]
  --> ⊢ x.1 = 1 + (x.1 - 1)
  omega

attribute [local irreducible] exit in
theorem driver [DecidableEq V] (o : Z) (K fuel : ℕ) (real : V → Prop) [DecidablePred real]
    {credit start : Z → Draw → ℝ} {C : ℝ} (hc : Mass credit C) (hm : ∀ z, Measurable (credit z))
    (ends : V → Z → Draw → ℝ) (fr : V → ℕ × Z → Draw → ℝ) (fn : V → ℕ × Z → Draw → ℕ) (link : V → ℕ → V)
    (entry : V → V → ℕ → ℕ) (walk : ℕ → V → ℕ × Z → Draw → ℝ)
    (hr : ∀ v, Vertex (RealMeans o K (ends v)) (∀ z, Measurable (ends v z)) (fr v)) (hn : ∀ v, Vertex (NatMeans o) True (fn v))
    (hs : ∀ z, ∃ v, ∀ d, start z d = walk fuel v (0, z) d)
    (he : ∀ z, ∃ y, ∀ v d, ends v z d = if v = y then credit z d else 0)
    (hb : ∀ x j, ∃ p, ∀ v k, j ≠ 0 → entry x v k = j → p = (v, k))
    (hw : ∀ n v u d, walk n v u d =
      let r := if real v then fr v u d else 0
      let s := if real v then 0 else fn v u d
      let k := if real v then exit K r else s % 16777216
      let j := entry (link v k) v k
      if k = 0 then r else if n = 0 then 0 else if j = 0 then 0
      else (if real v then r / level (2 * k) else weight s) * walk (n - 1) (link v k) (j, o) (part d 0)) :
    Mass start C ∧ ∀ z, Measurable (start z) := by
  choose first hs using hs
  --> first : Z → V;  hs : ∀ (z : Z) (d : Draw), start z d = walk fuel (first z) (0, z) d
  choose last he using he
  --> last : Z → V;  he : ∀ (z : Z) (v : V) (d : Draw), ends v z d = if v = last z then credit z d else 0
  choose inv hb using hb
  --> inv : V → ℕ → V × ℕ
  --> hb : ∀ (x : V) (j : ℕ) (v : V) (k : ℕ), j ≠ 0 → entry x v k = j → inv x j = (v, k)
  let W (n) (s : V × ℕ × Z) (d) := let j := entry (link s.1 s.2.1) s.1 s.2.1
    if s.2.1 = 0 then ends s.1 s.2.2 d else if s.2.2 = o ∧ n ≠ 0 ∧ j ≠ 0 then walk (n - 1) (link s.1 s.2.1) (j, o) d else 0
  have m (n v u) : Measurable (walk n v u) := by
    induction n using Nat.strong_induction_on generalizing v u with | _ n ih
    --> ih : ∀ m < n, ∀ (v : V) (u : ℕ × Z), Measurable (walk m v u)
    have mr := (hr v).2 (fun z => funext (he z v) ▸ .ite (.const _) (hm z) measurable_const) u
    --> mr : Measurable (fr v u)
    have mn := (hn v).2 trivial u
    --> mn : Measurable (fn v u)
    have this {k : Draw → ℕ} {r w : Draw → ℝ} (h : Measurable fun d => (k d, r d, w d, part d 0)) :=
      (measurable_from_prod_countable_right (f := fun (x : ℕ × ℝ × ℝ × Draw) => let j := entry (link v x.1) v x.1
        if x.1 = 0 then x.2.1 else if n = 0 then 0 else if j = 0 then 0 else x.2.2.1 * walk (n - 1) (link v x.1) (j, o) x.2.2.2)
        fun k => by dsimp only; split_ifs <;> fun_prop (disch := omega)).comp h
    --> this : ∀ {k : Draw → ℕ} {r w : Draw → ℝ}, (Measurable fun d => (k d, r d, w d, part d 0)) → Measurable ((fun x => let j := entry (link v x.1) v x.1; if x.1 = 0 then x.2.1 else if n = 0 then 0 else if j = 0 then 0 else x.2.2.1 * walk (n - 1) (link v x.1) (j, o) x.2.2.2) ∘ fun d => (k d, r d, w d, part d 0))
    rw [funext (hw n v u)]
    --> ⊢ Measurable fun x => let r := if real v then fr v u x else 0; let s := if real v then 0 else fn v u x; let k := if real v then exit K r else s % 16777216; let j := entry (link v k) v k; if k = 0 then r else if n = 0 then 0 else if j = 0 then 0 else (if real v then r / level (2 * k) else weight s) * walk (n - 1) (link v k) (j, o) (part x 0)
    by_cases t : real v <;> simp only [t, if_true, if_false] <;> exact this (by fun_prop)
  rw [funext₂ hs]
  --> ⊢ Mass (fun a => walk fuel (first a) (0, a)) C ∧ ∀ (z : Z), Measurable ((fun a => walk fuel (first a) (0, a)) z)
  refine ⟨?_, fun _ => m ..⟩
  --> ⊢ Mass (fun a => walk fuel (first a) (0, a)) C
  refine (walk_mass {s : V × ℕ × Z | s.2.1 = 0} (hc.extend (·.2.2) fun z => (last z, 0, z)) (fun n s => walk n s.1 s.2) W
    (fun s => ((inv s.1 s.2.1).1, (inv s.1 s.2.1).2, o)) ?_ (fun v => ?_) fuel).comp (fun z => ⟨(first z, 0, z), rfl⟩)
    fun _ _ h => congrArg (·.1.2.2) h
  --> ⊢ ∀ (n : ℕ) (s : V × ℕ × Z), (W n s = fun d => if s = (last s.2.2, 0, s.2.2) then credit s.2.2 d else 0) ∨ n ≠ 0 ∧ ∃ t ∉ {s | s.2.1 = 0}, s = ((inv t.1 t.2.1).1, (inv t.1 t.2.1).2, o) ∧ W n s = walk (n - 1) t.1 t.2
  · rintro n ⟨v, k, z⟩
    --> n : ℕ;  v : V;  k : ℕ;  z : Z
    --> ⊢ (W n (v, k, z) = fun d => if (v, k, z) = (last (v, k, z).2.2, 0, (v, k, z).2.2) then credit (v, k, z).2.2 d else 0) ∨ n ≠ 0 ∧ ∃ t ∉ {s | s.2.1 = 0}, (v, k, z) = … ∧ W n (v, k, z) = walk (n - 1) t.1 t.2
    by_cases k0 : k = 0
    --> k0 : k = 0
    · simp [W, k0, he]
    --> k0 : ¬k = 0
    simp only [W, Prod.mk.injEq, k0, false_and, and_false, if_false]
    --> ⊢ ((fun d => if z = o ∧ n ≠ 0 ∧ entry (link v k) v k ≠ 0 then walk (n - 1) (link v k) (entry (link v k) v k, o) d else 0) = fun d => 0) ∨ n ≠ 0 ∧ ∃ t ∉ {s | s.2.1 = 0}, (v = (inv t.1 t.2.1).1 ∧ k = (inv t.1 t.2.1).2 ∧ z = o) ∧ (fun d => if z = o ∧ n ≠ 0 ∧ entry (link v k) v k ≠ 0 then walk (n - 1) (link v k) (entry (link v k) v k, o) d else 0) = walk (n - 1) t.1 t.2
    split_ifs with h
    --> h : z = o ∧ n ≠ 0 ∧ entry (link v k) v k ≠ 0
    --> ⊢ ((fun d => …) = fun d => 0) ∨ n ≠ 0 ∧ ∃ t ∉ {s | s.2.1 = 0}, … ∧ (fun d => …) = walk (n - 1) t.1 t.2
    · exact .inr ⟨h.2.1, (_, _, o), h.2.2, by simp [hb _ _ v k h.2.2 rfl, h.1], rfl⟩
    --> h : ¬(z = o ∧ n ≠ 0 ∧ entry (link v k) v k ≠ 0)
    --> ⊢ ((fun d => 0) = fun d => 0) ∨ n ≠ 0 ∧ ∃ t ∉ {s | s.2.1 = 0}, … ∧ (fun d => 0) = walk (n - 1) t.1 t.2
    · exact .inl rfl
  --> v : V
  --> ⊢ ∃ F B, ∀ (n : ℕ) (u : ℕ × Z) (d : Draw), (∀ (x : ℕ × Z) (d : Draw), 0 ≤ W n (v, x) d) → walk n (v, u).1 (v, u).2 d ≠ 0 → 0 ≤ walk n (v, u).1 (v, u).2 d ∧ walk n (v, u).1 (v, u).2 d ≤ move F B (fun x => W n (v, x)) u d
  have e (n k w d) (k0 : k ≠ 0) : (if n = 0 then 0 else if entry (link v k) v k = 0 then 0
      else w * walk (n - 1) (link v k) (entry (link v k) v k, o) d) = w * W n (v, k, o) d := by simp [W, k0, ite_and]
  by_cases t : real v
  --> t : real v
  · refine (hr v).1.imp fun F => .imp fun B h n u d p => ?_
    --> F B : ℕ × Z → Plan ((ℕ × Z) × List ℕ)
    --> h : ∀ (u : ℕ × Z) (d : Draw), Step (RealMeans o K (ends v)) F B u d (fr v u d);  n : ℕ;  u : ℕ × Z
    --> d : Draw;  p : ∀ (x : ℕ × Z) (d : Draw), 0 ≤ W n (v, x) d
    simp only [hw n v, if_pos t]
    by_cases r0 : fr v u d = 0
    --> r0 : fr v u d = 0  ⊢ (long)
    · simp [r0]
    --> r0 : ¬fr v u d = 0  ⊢ (long)
    obtain ⟨⟨k, z⟩, w, ⟨w0, m⟩, r⟩ := h u d r0
    --> k : ℕ;  z : Z;  w : ℝ;  r : RealMeans o K (ends v) (fr v u d) d (k, z) w;  w0 : 0 ≤ w
    --> m : ∀ (W : ℕ × Z → Draw → ℝ), move F B W u d = w * W (k, z) (part d 0)  ⊢ (long)
    suffices _ = _ from fun _ => ⟨(mul_nonneg w0 (p (k, z) (part d 0))).trans_eq this.symm, by rw [m]; exact this.le⟩
    --> ⊢ (if exit K (fr v u d) = 0 then fr v u d else if n = 0 then 0 else if entry (link v (exit K (fr v u d))) v (exit K (fr v u d)) = 0 then 0 else fr v u d / level (2 * exit K (fr v u d)) * walk (n - 1) (link v (exit K (fr v u d))) (entry (link v (exit K (fr v u d))) v (exit K (fr v u d)), o) (part d 0)) = w * W n (v, k, z) (part d 0)
    unfold RealMeans at r
    --> r : if (k, z).1 = 0 then fr v u d = w * ends v (k, z).2 (part d 0) else (k, z) = (exit K (fr v u d), o) ∧ fr v u d = w * level (2 * (k, z).1)
    split_ifs at r with k0
    --> k0 : (k, z).1 = 0;  r : fr v u d = w * ends v (k, z).2 (part d 0)
    · have : fr v u d = w * W n (v, k, z) (part d 0) := by simp only [r, W, if_pos k0]
      rw [this, exit_zero K (mul_nonneg w0 (p _ _)), if_pos rfl]
    --> k0 : ¬(k, z).1 = 0;  r : (k, z) = (exit K (fr v u d), o) ∧ fr v u d = w * level (2 * (k, z).1)
    · obtain ⟨k1, rfl⟩ := Prod.mk.inj r.1
      --> k1 : k = exit K (fr v u d)
      --> hr : ∀ (v : V), Vertex (RealMeans z K (ends v)) (∀ (z : Z), Measurable (ends v z)) (fr v)
      --> hn : ∀ (v : V), Vertex (NatMeans z) True (fn v)
      --> hw : ∀ (n : ℕ) (v : V) (u : ℕ × Z) (d : Draw), walk n v u d = let r := if real v then fr v u d else 0; let s := if real v then 0 else fn v u d; let k := …; let j := entry (link v k) v k; if k = 0 then r else if n = 0 then 0 else if j = 0 then 0 else … * walk (n - 1) (link v k) (j, z) (part d 0)
      --> e : ∀ (n k : ℕ) (w : ℝ) (d : Draw), k ≠ 0 → (if n = 0 then 0 else if entry (link v k) v k = 0 then 0 else w * walk (n - 1) (link v k) (entry (link v k) v k, z) d) = w * W n (v, k, z) d
      --> h : ∀ (u : ℕ × Z) (d : Draw), Step (RealMeans z K (ends v)) F B u d (fr v u d)
      --> r : (k, z) = (exit K (fr v u d), z) ∧ fr v u d = w * level (2 * (k, z).1)
      --> ⊢ (if exit K (fr v u d) = 0 then fr v u d else if n = 0 then 0 else if … then 0 else … * walk (n - 1) (link v (exit K (fr v u d))) (…, z) (part d 0)) = w * W n (v, k, z) (part d 0)
      rw [← k1, if_neg k0, e _ _ _ _ k0, r.2, mul_div_cancel_right₀ _ (by simp [level])]
  --> t : ¬real v
  · refine (hn v).1.imp fun F => .imp fun B h n u d p => ?_
    --> F B : ℕ × Z → Plan ((ℕ × Z) × List ℕ)
    --> h : ∀ (u : ℕ × Z) (d : Draw), Step (NatMeans o) F B u d (fn v u d);  n : ℕ;  u : ℕ × Z;  d : Draw
    --> p : ∀ (x : ℕ × Z) (d : Draw), 0 ≤ W n (v, x) d
    simp only [hw n v, if_neg t]
    by_cases k0 : fn v u d % 16777216 = 0
    --> k0 : fn v u d % 16777216 = 0  ⊢ (long)
    · simp [k0]
    --> k0 : ¬fn v u d % 16777216 = 0  ⊢ (long)
    obtain ⟨_, w, ⟨-, m⟩, rfl, l⟩ := h u d (by omega)
    --> w : ℝ;  l : weight (fn v u d) ≤ w
    --> m : ∀ (W : ℕ × Z → Draw → ℝ), move F B W u d = w * W (fn v u d % 16777216, o) (part d 0)  ⊢ (long)
    rw [if_neg k0, e _ _ _ _ k0, m]
    --> ⊢ weight (fn v u d) * W n (v, fn v u d % 16777216, o) (part d 0) ≠ 0 → 0 ≤ weight (fn v u d) * W n (v, fn v u d % 16777216, o) (part d 0) ∧ weight (fn v u d) * W n (v, fn v u d % 16777216, o) (part d 0) ≤ w * W n (v, fn v u d % 16777216, o) (part d 0)
    exact fun _ => ⟨mul_nonneg (by unfold weight; positivity) (p _ _), mul_le_mul_of_nonneg_right l (p _ _)⟩

end
end Fl
end

section -- Flow.Word
/-! A vertex that is a pure function of a random word `d < 2^63`. Its ticket is `d % a`, and `d / a` is a second ticket on the way back.
If `q ≠ 0`, which depends only on the address, it returns a flag and another vertex takes over. -/

namespace Fl
open Chance

variable {Z α : Type}

def Plan.size : Plan α → ℕ
  | leaf _ => 0
  | ticket a _ => a

theorem Plan.single {t : Plan α} {a h : ℕ} {x : α} (e : t.replay (.ticket a h (.leaf x)) = .ticket a h (.leaf x)) :
    t.size = a ∧ t.value [h] = x := by
  obtain _ | ⟨a, k⟩ := t; /-> e : (leaf x✝).replay (Run.ticket a h (Run.leaf x)) = Run.ticket a h (Run.leaf x)  ⊢ (leaf x✝).size = a ∧ (leaf x✝).value [h] = x -/ · cases e
  --> k : ℕ → Plan α;  e : (ticket a k).replay (Run.ticket a✝ h (Run.leaf x)) = Run.ticket a✝ h (Run.leaf x)
  --> ⊢ (ticket a k).size = a✝ ∧ (ticket a k).value [h] = x
  obtain ⟨rfl, -, e⟩ := Run.ticket.inj e
  --> e✝ : (ticket a k).replay (Run.ticket a h (Run.leaf x)) = Run.ticket a h (Run.leaf x)
  --> e : (fun a => rec (motive := fun x => Run α → Run α) (fun x x_1 => Run.leaf x) (fun a x k p => Run.rec (fun x => Run.ticket a 0 p) (fun x h p x_1 => Run.ticket a h (k h p)) p) (k a)) h (Run.leaf x) = Run.leaf x
  --> ⊢ (ticket a k).size = a ∧ (ticket a k).value [h] = x
  exact ⟨rfl, (Run.spec (t := k h) (p := .leaf x) e trivial).1⟩

def share (p q k b c : ℕ) : ℕ :=
  (min (9223372036854775808 / ((c * 2 ^ p - 1) / 4294967296 + 1) * 2147483648 / ((b * 2 ^ q - 1) / 4294967296 + 1)) 4294967296 * 128
    + (p + q + 1)) * 16777216 + k

theorem share_means {p q k b c r : ℕ} (hp : p < 64) (hq : q < 64) (hk : k < 16777216) (b0 : 0 < b) (c0 : 0 < c)
    (e : share p q k b c = r) : r < 13835058055282163712 ∧ k = r % 16777216 ∧ weight r ≤ 9223372036854775808 / (b * c) := by
  rw [share] at e
  --> e : (min (9223372036854775808 / ((c * 2 ^ p - 1) / 4294967296 + 1) * 2147483648 / ((b * 2 ^ q - 1) / 4294967296 + 1)) 4294967296 * 128 + (p + q + 1)) * 16777216 + k = r
  have up (n : ℕ) : n ≤ 4294967296 * ((n - 1) / 4294967296 + 1) := by omega
  have k1 := up (c * 2 ^ p)
  --> k1 : c * 2 ^ p ≤ 4294967296 * ((c * 2 ^ p - 1) / 4294967296 + 1)
  have k2 := up (b * 2 ^ q)
  --> k2 : b * 2 ^ q ≤ 4294967296 * ((b * 2 ^ q - 1) / 4294967296 + 1)
  generalize (c * 2 ^ p - 1) / 4294967296 + 1 = C at e k1
  --> C : ℕ
  --> e : (min (9223372036854775808 / C * 2147483648 / ((b * 2 ^ q - 1) / 4294967296 + 1)) 4294967296 * 128 + (p + q + 1)) * 16777216 + k = r
  --> k1 : c * 2 ^ p ≤ 4294967296 * C
  generalize (b * 2 ^ q - 1) / 4294967296 + 1 = B at e k2
  --> B : ℕ
  --> e : (min (9223372036854775808 / C * 2147483648 / B) 4294967296 * 128 + (p + q + 1)) * 16777216 + k = r
  --> k2 : b * 2 ^ q ≤ 4294967296 * B
  generalize k3 : min (9223372036854775808 / C * 2147483648 / B) 4294967296 = m at e
  --> m : ℕ;  k3 : min (9223372036854775808 / C * 2147483648 / B) 4294967296 = m
  --> e : (m * 128 + (p + q + 1)) * 16777216 + k = r
  obtain ⟨k4, k5⟩ := le_min_iff.1 k3.ge
  --> k4 : m ≤ 9223372036854775808 / C * 2147483648 / B;  k5 : m ≤ 4294967296
  have k6 := Nat.div_mul_le_self 9223372036854775808 C
  --> k6 : 9223372036854775808 / C * C ≤ 9223372036854775808
  replace k4 := Nat.mul_le_of_le_div _ _ _ k4
  --> k4 : m * B ≤ 9223372036854775808 / C * 2147483648
  generalize 9223372036854775808 / C = A at k4 k6
  --> A : ℕ;  k4 : m * B ≤ A * 2147483648;  k6 : A * C ≤ 9223372036854775808
  clear k3 up
  refine ⟨by omega, by omega, ?_⟩
  --> ⊢ weight r ≤ 9223372036854775808 / (↑b * ↑c)
  rw [weight, show r / 16777216 % 128 = p + q + 1 by omega, show r / 2147483648 = m by omega, le_div_iff₀ (by positivity)]
  --> ⊢ ↑m * (2 ^ (p + q + 1) / 2 ^ 96) * (↑b * ↑c) ≤ 9223372036854775808
  rify at k1 k2 k4 k6
  --> k1 : ↑c * 2 ^ p ≤ 4294967296 * ↑C;  k2 : ↑b * 2 ^ q ≤ 4294967296 * ↑B;  k4 : ↑m * ↑B ≤ ↑A * 2147483648
  --> k6 : ↑A * ↑C ≤ 9223372036854775808
  linear_combination (m * b * 2 ^ q * k1 + m * C * 2 ^ 32 * k2 + C * 2 ^ 64 * k4) / 2 ^ 95 + k6

def words (a h : ℕ) : ℕ := (9223372036854775807 - h) / a + 1

variable (o : Z) (F B : ℕ × Z → Plan ((ℕ × Z) × List ℕ))

def Word (q : ℕ) (u : ℕ × Z) (d r : ℕ) : Prop :=
  (r < 13835058055282163712 ↔ q = 0) ∧ ∃ x g, q = 0 → r ≠ 0 → 0 < (F u).size ∧ g < (B x).size ∧ (B x).size ≤ 18446744073709551615 ∧
    (B x).value [g] = (u, [d % (F u).size]) ∧ x = (r % 16777216, o) ∧
    weight r ≤ 9223372036854775808 / ((B x).size * words (F u).size (d % (F u).size))

def Shortcut (f : ℕ × Z → ℕ → ℕ) : Prop := ∀ g h, Vertex (NatMeans o) True g →
  (∀ u d, h u d = if f u (randint d 0 9223372036854775808) < 13835058055282163712 then f u (randint d 0 9223372036854775808) else g u d) →
  Vertex (NatMeans o) True h

variable {o F B}

theorem Word.intro {u x y : ℕ × Z} {p p' q d a h b g k : ℕ} {c : Prop} [Decidable c] (hp : p < 64) (hq : p' < 64)
    (e1 : (F u).replay (.ticket a h (.leaf (x, [g]))) = .ticket a h (.leaf (x, [g])))
    (e2 : (B x).replay (.ticket b g (.leaf (y, [k]))) = .ticket b g (.leaf (y, [k]))) (e : h = d % a)
    (hc : c → x.1 < 16777216 ∧ x.2 = o ∧ h < a ∧ g < b ∧ b ≤ 18446744073709551615 ∧ y = u ∧ k = h) :
    Word o F B q u d (if q ≠ 0 then q + 13835058055282163712 else if c then share p p' x.1 b ((9223372036854775807 - h) / a + 1) else 0) := by
  split_ifs with q0 t
  --> q0 : q ≠ 0  ⊢ Word o F B q u d (q + 13835058055282163712)
  · exact ⟨by omega, x, g, (absurd · q0)⟩
  --> q0 : ¬q ≠ 0;  t : c  ⊢ Word o F B q u d (share p p' x.1 b ((9223372036854775807 - h) / a + 1))
  · obtain ⟨c1, c2, c3, c4, c5, rfl, rfl⟩ := hc t
    --> c1 : x.1 < 16777216;  c2 : x.2 = o;  c4 : g < b;  c5 : b ≤ 18446744073709551615;  e : k = d % a
    --> c3 : k < a
    --> e1 : (F y).replay (Run.ticket a k (Run.leaf (x, [g]))) = Run.ticket a k (Run.leaf (x, [g]))
    --> hc : c → x.1 < 16777216 ∧ x.2 = o ∧ k < a ∧ g < b ∧ b ≤ 18446744073709551615 ∧ y = y ∧ k = k
    --> ⊢ Word o F B q y d (share p p' x.1 b ((9223372036854775807 - k) / a + 1))
    rw [← words]
    --> ⊢ Word o F B q y d (share p p' x.1 b (words a k))
    generalize s : share p p' x.1 b (words a k) = r
    --> r : ℕ;  s : share p p' x.1 b (words a k) = r  ⊢ Word o F B q y d r
    obtain ⟨s1, s2, s3⟩ := share_means hp hq c1 c4.pos (by rw [words]; positivity) s
    --> s1 : r < 13835058055282163712;  s2 : x.1 = r % 16777216
    --> s3 : weight r ≤ 9223372036854775808 / (↑b * ↑(words a k))
    refine ⟨iff_of_true s1 (by omega), x, g, fun _ _ => ?_⟩
    --> x✝¹ : q = 0;  x✝ : r ≠ 0
    --> ⊢ 0 < (F y).size ∧ g < (B x).size ∧ (B x).size ≤ 18446744073709551615 ∧ (B x).value [g] = (y, [d % (F y).size]) ∧ x = (r % 16777216, o) ∧ weight r ≤ 9223372036854775808 / (↑(B x).size * ↑(words (F y).size (d % (F y).size)))
    rw [(Plan.single e1).1, (Plan.single e2).1, ← e]
    --> ⊢ 0 < a ∧ g < b ∧ b ≤ 18446744073709551615 ∧ (B x).value [g] = (y, [k]) ∧ x = (r % 16777216, o) ∧ weight r ≤ 9223372036854775808 / (↑b * ↑(words a k))
    exact ⟨c3.pos, c4, c5, (Plan.single e2).2, Prod.ext s2 c2, s3⟩
  --> q0 : ¬q ≠ 0;  t : ¬c  ⊢ Word o F B q u d 0
  · exact ⟨by omega, x, g, fun _ => absurd rfl⟩

theorem Shortcut.intro {q : ℕ} {f : ℕ × Z → ℕ → ℕ} (w : ∀ u d, Word o F B q u d (f u d)) : Shortcut o f := by
  intro g h hg e
  --> g h : ℕ × Z → Draw → ℕ;  hg : Vertex (NatMeans o) True g
  --> e : ∀ (u : ℕ × Z) (d : Draw), h u d = if f u (randint d 0 9223372036854775808) < 13835058055282163712 then f u (randint d 0 9223372036854775808) else g u d
  --> ⊢ Vertex (NatMeans o) True h
  simp only [funext₂ e, (w _ _).1]
  --> ⊢ Vertex (NatMeans o) True fun a b => if q = 0 then f a (randint b 0 9223372036854775808) else g a b
  by_cases q0 : q = 0 <;> simp only [q0, if_true, if_false, hg]
  --> q0 : q = 0  ⊢ Vertex (NatMeans o) True fun a b => f a (randint b 0 9223372036854775808)
  choose _ X G w using w
  --> h✝ : ∀ (u : ℕ × Z) (d : ℕ), f u d < 13835058055282163712 ↔ q = 0;  X : ℕ × Z → ℕ → ℕ × Z
  --> G : ℕ × Z → ℕ → ℕ
  --> w : ∀ (u : ℕ × Z) (d : ℕ), q = 0 → f u d ≠ 0 → 0 < (F u).size ∧ G u d < (B (X u d)).size ∧ (B (X u d)).size ≤ 18446744073709551615 ∧ (B (X u d)).value [G u d] = (u, [d % (F u).size]) ∧ X u d = (f u d % 16777216, o) ∧ weight (f u d) ≤ 9223372036854775808 / (↑(B (X u d)).size * ↑(words (F u).size (d % (F u).size)))
  generalize hM : 9223372036854775808 = M
  --> M : ℕ;  hM : 9223372036854775808 = M  ⊢ Vertex (NatMeans o) True fun a b => f a (randint b 0 M)
  refine ⟨⟨fun u => .ticket M fun d => .leaf (X u d, [G u d, d / (F u).size]),
    fun x => .ticket (B x).size fun g => let y := (B x).value [g]
      .ticket (words (F y.1).size y.2.headI) fun i => .leaf (y.1, [y.2.headI + (F y.1).size * i]), fun u d r0 => ?_⟩, by fun_prop⟩
  --> u : ℕ × Z;  d : Draw;  r0 : (fun a b => f a (randint b 0 M)) u d ≠ 0
  --> ⊢ ∃ x w, Visit (fun u => Plan.ticket M fun d => Plan.leaf (X u d, [G u d, d / (F u).size])) (fun x => Plan.ticket (B x).size fun g => let y := (B x).value [g]; Plan.ticket (words (F y.1).size y.2.headI) fun i => Plan.leaf (y.1, [y.2.headI + (F y.1).size * i])) u d x w ∧ NatMeans o ((fun a b => f a (randint b 0 M)) u d) d x w
  have l : randint d 0 M < M := Nat.mod_lt _ (by omega)
  obtain ⟨a0, v1, v2, e, m1, m2⟩ := w u _ q0 r0
  --> a0 : 0 < (F u).size;  v1 : G u (randint d 0 M) < (B (X u (randint d 0 M))).size
  --> v2 : (B (X u (randint d 0 M))).size ≤ 18446744073709551615
  --> e : (B (X u (randint d 0 M))).value [G u (randint d 0 M)] = (u, [randint d 0 M % (F u).size])
  --> m1 : X u (randint d 0 M) = (f u (randint d 0 M) % 16777216, o)
  --> m2 : weight (f u (randint d 0 M)) ≤ 9223372036854775808 / (↑(B (X u (randint d 0 M))).size * ↑(words (F u).size (randint d 0 M % (F u).size)))
  set r := randint d 0 M
  set a := (F u).size
  refine ⟨X u r, _, visit _ _ u _ d (p := .ticket M r (.leaf (X u r, [G u r, r / a])))
    (q := .ticket (B (X u r)).size (G u r) (.ticket (words a (r % a)) (r / a) (.leaf (u, [r])))) rfl
    (by simp only [Plan.replay, e, List.headI, a, Nat.mod_add_div]) ⟨⟨l, by omega, trivial⟩, v1, v2, ?_, ?_, trivial⟩
    ⟨⟨(if_neg (by omega)).symm, trivial⟩, rfl, rfl⟩, m1, m2.trans_eq ?_⟩
  --> ⊢ r / a < words a (r % a)
  · rw [words, Nat.lt_add_one_iff, Nat.le_div_iff_mul_le a0]
    --> ⊢ r / a * a ≤ 9223372036854775807 - r % a
    have := Nat.div_add_mod' r a
    --> this : r / a * a + r % a = r
    omega
  --> ⊢ words a (r % a) ≤ 18446744073709551615
  · grw [words, Nat.div_le_self]
    --> ⊢ 9223372036854775807 - r % a + 1 ≤ 18446744073709551615
    omega
  --> ⊢ 9223372036854775808 / (↑(B (X u r)).size * ↑(words a (r % a))) = (Run.ticket M r (Run.leaf (X u r, [G u r, r / a]))).total / (Run.ticket (B (X u r)).size (G u r) (Run.ticket (words a (r % a)) (r / a) (Run.leaf (u, [r])))).total
  · simp only [Run.total, mul_one, ← hM, Nat.cast_ofNat]

end Fl
end

section -- Flow.Auto
/-! Reads the forward and backward plans of a vertex off its definition: a chain of `let`s and then a call that gets all
the ports, sizes and tickets. The kernel has only to substitute the `let`s and find equal terms. No substituted term is
ever put under a binder, where it would lose its sharing. -/

namespace Fl

theorem memo_trace (f : ℕ → ℕ) {x y z w s a c i : ℕ} {q : Prop} [Decidable q] (k : (a + s) % c = i ∧ 4096 ≤ x)
    (h : x = if s + 1 = 0 then z else if q then w % 4096 else (if s + 1 = 0 then 0 else y) + f ((a + (s + 1 - 1)) % c)) :
    x - y = f i := by
  simp only [Nat.add_sub_cancel, k.1, Nat.add_one_ne_zero, if_false] at h
  --> h : x = if q then w % 4096 else y + f i
  split_ifs at h <;> omega

theorem memo_step {T : ℕ → ℕ} {s v : ℕ} (h : T (s + 1) - T (s + 1 - 1) = v) : T (s + 1) - T s = v := h

namespace Auto
open Lean Meta Elab

structure Var where
  id : Nat
  name : Name
  type : Expr
  value : Option Expr
deriving Inhabited

def Var.x (v : Var) : Expr := .fvar ⟨.num `var v.id⟩
def Var.free (v : Var) : Var := { v with value := none }
def uses (e : Expr) : Array Nat := (collectFVars {} e).fvarIds.map fun | ⟨.num _ i⟩ => i | _ => 0

partial def vars (e : Expr) (vs : Array Var := #[]) (xs : Array Expr := #[]) : Array Var × Expr :=
  let next (v : Var) (body : Expr) := vars body (vs.push v) (xs.push v.x)
  match e with
  | .mdata _ e => vars e vs xs
  | .lam name type body _ => next ⟨vs.size, name, type, none⟩ body
  | .letE name type v body _ => next ⟨vs.size, name, type, v.instantiateRev xs⟩ body
  | _ => (vs, e.instantiateRev xs)

/-- Binds the variables, except for unused `let`s. -/
def close (vs : Array Var) (body : Expr) : Expr := Id.run do
  let mut (used, kept) := (Std.HashSet.ofArray (uses body), #[])
  for v in vs.reverse do
    if v.value.isNone || used.contains v.id then (used, kept) := (used.insertMany (v.value.elim #[] uses), kept.push v)
  let xs := kept.reverse.map Var.x
  kept.reverse.zipIdx.foldr (init := body.abstract xs) fun (v, i) e =>
    v.value.elim (.lam v.name v.type e .default) fun x => .letE v.name v.type (x.abstractRange i xs) e false

def add (name : Name) (vs : Array Var) (type value : Expr) : MetaM Expr := do
  let xs := vs.map Var.x
  let type := vs.zipIdx.foldr (fun (v, i) e => .forallE v.name (v.type.abstractRange i xs) e .default) (type.abstract xs)
  let value := vs.zipIdx.foldr (fun (v, i) e => .lam v.name (v.type.abstractRange i xs) e .default) (value.abstract xs)
  addDecl <| .thmDecl { name, levelParams := [], type, value }
  return mkAppN (mkConst name) xs

def statement (e : Expr) : MetaM Expr := do instantiateForall (← getConstVal e.getAppFn.constName!).type e.getAppArgs
def refl (type e : Expr) : Expr := mkApp2 (mkConst ``Eq.refl [1]) type e

/-- Proves the hypothesis of `proof : f xs = _ → _`, outside the `let`s. -/
def finish (name : Name) (xs lets : Array Var) (proof : Expr) : MetaM Unit := do
  let .forallE _ e goal _ ← statement proof | failure
  discard <| add (name ++ `ok) xs goal ((close lets proof).app (refl (e.getArg! 0) (e.getArg! 1)))

/-- The function that a memo stands for, and the proof of that. -/
partial def memo (vs : Array Var) (v : Var) : TermElabM (Expr × Expr) := do
  unless v.name.toString.startsWith "fl_memo" do return (v.x, refl v.type v.x)
  let rec fallback : Expr → Expr
    | .mdata _ e | .lam _ _ e _ | .letE _ _ _ e _ => fallback e
    | e => e.appArg!.appFn!
  let (value, prev) := (v.value.get!, fallback v.value.get!)
  let some c := value.getUsedConstants.find? (fun | .str _ s => s.contains "fl_trace" | _ => false) | failure
  let xs := (uses value).map (vs[·]!.free)
  let proof ← lambdaTelescope (close xs (mkApp3 (mkConst ``Eq [1]) v.type value prev)) fun ys goal => do
    mkLambdaFVars ys <| ← Term.withoutErrToSorry <| Term.elabTermAndSynthesize
      (← `(by with_reducible
        refine funext fun _ => ite_eq_right_iff.2 fun h => ?_
        exact memo_step (memo_trace _ h.2 ($(mkIdent (c ++ `eq_def)) ..)))) goal
  let (root, rest) ← memo vs vs[(uses prev)[0]!]!
  return (root, mkApp6 (mkConst ``Eq.trans [1]) v.type v.x prev root (proof.beta (xs.map Var.x)) rest)

/-- For `f` with an address of `w` words and ports of `n` words, proves `f.ok` from the lemmas `kind.step` and `kind.intro`. -/
def vertex (f kind : Name) (w n : Nat) : TermElabM Unit := Term.withDeclName (f ++ `ok) do
  let info ← getConstInfoDefn f
  let (vs, tail) := vars info.value
  let args := tail.getAppArgs
  let r := (args.size - w - 3 * n - 1) / 5
  let [_, as, hs, xs, gs, bs, ys, ks, flag] := [w + n + 1, r, r, n, r, r, n, r, 1].splitLengths args.toList | failure
  let var (x : Expr) := vs[(uses x)[0]!]!.free
  let (v, u, d) := (vs.take w, vs.extract w (w + n), vs[w + n]!)
  let stages (inputs : Array Var) (tickets : List Expr) : Array Nat := vs.foldl (init := #[]) fun s y => s.push <|
    if inputs.any (·.id == y.id) then 1 else if tickets.contains y.x then 2 + tickets.idxOf y.x
    else y.value.elim (if y.id < w then 0 else 99) fun e => (uses e).foldl (max · s[·]!) ((xs ++ gs).contains y.x).toNat
  let stage := stages u hs
  let (setup, rest) := (vs.drop d.id.succ).partition (stage[·.id]! == 0)
  let plan (inputs : Array Var) (as hs xs gs : List Expr) : MetaM Expr := do
    let s := stages inputs hs
    let lets (i : Nat) := rest.filter fun y => s[y.id]! == i && !inputs.any (·.id == y.id) && !hs.contains y.x
    let p := close (inputs ++ lets 1) <| (as.zip hs).zipIdx.foldr
      (fun ((a, h), i) p => mkApp3 (mkConst ``Plan.ticket) (mkConst `Fl.Result) a (close (#[var h] ++ lets (i + 2)) p))
      ((← getConstInfoDefn `Fl.result).value.beta (xs.toArray.push (← mkListLit (mkConst ``Nat) gs)))
    for i in uses p do if stage[i]! != 0 then throwError "{f}: {vs[i]!.name} is used before its ticket, or on the way back"
    return p
  let memos := (rest.filter (·.name.toString.startsWith "fl_memo"))
  let F ← plan u as hs xs gs
  let B ← plan (memos.map Var.free ++ xs.map var) bs gs ys ks
  let arrow (l : Array Var) := l.foldr (fun m t => Expr.forallE `m m.type t .default) (mkConst `Fl.Plans)
  let mut (actual, ideal, same) := (B, B, refl (arrow memos) B)
  for (m, i) in memos.zipIdx do
    let (root, e) ← memo vs m
    (actual, ideal, same) := (actual.app m.x, ideal.app root,
      mkApp8 (mkConst ``congr [1, 1]) m.type (arrow (memos.drop (i + 1))) actual ideal m.x root same e)
  let R := close (u.push d ++ rest) tail
  let g : Var := ⟨vs.size, `f, info.type.getForallBodyMaxDepth w, none⟩
  let e : Var := ⟨vs.size + 1, `e, mkApp3 (mkConst ``Eq [1]) g.type g.x R, none⟩
  let step := mkAppN (mkConst (kind ++ `step)) (#[g.x, R, F, ideal, actual, e.x, same] ++ args)
  let equation := (← statement step).bindingDomain!
  let proof := mkAppN (mkConst (kind ++ `intro)) (v.map Var.x ++ flag.toArray ++ #[g.x, F, ideal,
    close (u.push d) ((close rest step).app (refl (equation.getArg! 0) (close rest equation.appArg!)))])
  let inner ← add (f ++ `inner) (((uses proof).filter (· < vs.size)).map (vs[·]!.free) ++ [g, e]) (← statement proof) proof
  finish f v setup (inner.appFn!.appFn!.app (mkAppN (mkConst f) (v.map Var.x)))

/-- `f` passes on `w` numbers that depend only on its first `n` arguments. Proves `f.ok` from `f.intro`. -/
def shape (f : Name) (n start w : Nat) : MetaM Unit := do
  let (vs, tail) := vars (← getConstInfoDefn f).value
  finish f (vs.take n) (vs.filter (·.value.isSome))
    (mkAppN (mkConst (f ++ `intro)) ((vs.take n).map Var.x ++ tail.getAppArgs.extract start (start + w)))

end Auto
end Fl
end

section -- Flow.Odds
/-! A gambler who chooses each bet from the results of the earlier ones. Only the choice has to be measurable. -/

namespace Fl
open MeasureTheory Chance
attribute [-instance] UniformSpace.toCompletelyRegularSpace T4Space.instT35Space NormalSpace.instCompletelyRegularSpace  -- Slow to replay.

/-- With wealth `w`, the event `P w` has probability at most `w * c`. -/
def Odds (P : ℝ → Draw → Prop) (c : ℝ) : Prop := ∃ S : ℝ × Draw → Prop, Measurable S ∧
  ∀ t, 0 ≤ t → (∀ w ≤ t, ∀ d, P w d → S (t, d)) ∧ law {d | S (t, d)} ≤ .ofReal (t * c)

theorem law_parts (S : Draw × Draw → Prop) (m : Measurable S) :
    law {d | S (part d 0, part d 1)} = ∫⁻ d, law {e | S (d, e)} ∂law := by
  have e := (ProbabilityTheory.indepFun_iff_map_prod_eq_prod_map_map (by fun_prop) (by fun_prop)).1
    (indep_part.indepFun zero_ne_one)
  --> e : Measure.map (fun ω => (part ω 0, part ω 1)) law = (Measure.map (fun d => part d 0) law).prod (Measure.map (fun d => part d 1) law)
  simp only [(law_part _).map_eq] at e
  --> e : Measure.map (fun ω => (part ω 0, part ω 1)) law = law.prod law
  exact (e ▸ Measure.map_apply (by fun_prop) m.setOf).symm.trans (Measure.prod_apply m.setOf)

variable {P Q : ℝ → Draw → Prop} {a b c : ℝ}

theorem Odds.never (h : ∀ w d, ¬P w d) : Odds P c := ⟨fun _ => False, measurable_const, by simp [h]⟩

theorem Odds.mono (h : Odds P a) (k : ∀ w d, Q w d → P w d) (l : a ≤ c) : Odds Q c :=
  h.imp fun _ h => ⟨h.1, fun t p => ⟨fun w e d q => (h.2 t p).1 w e d (k w d q), by grw [(h.2 t p).2, l]⟩⟩

theorem Odds.le (h : Odds P 1) (p : 0 ≤ a) : law.real {d | P a d} ≤ a := h.elim fun _ h =>
  ENNReal.toReal_le_of_le_ofReal p ((measure_mono ((h.2 a p).1 a le_rfl)).trans ((h.2 a p).2.trans (by rw [mul_one])))

theorem Odds.bet {P : ℕ → ℝ → Draw → Prop} {W : Draw → ℝ} {n : Draw → ℕ} (h : ∀ i, Odds (P i) c) (e : Ex W a)
    (hn : Measurable n) (hc : 0 ≤ c) : Odds (fun w d => P (n (part d 0)) (w * W (part d 0)) (part d 1)) (c * a) := by
  obtain ⟨p, -, V, m, l, i⟩ := e
  --> p : ∀ (d : Draw), 0 ≤ W d;  V : Draw → ENNReal;  m : Measurable V
  --> l : ∀ (d : Draw), ENNReal.ofReal (W d) ≤ V d;  i : ∫⁻ (d : Draw), V d ∂law ≤ ENNReal.ofReal a
  choose S mS h using h
  --> S : ℕ → ℝ × Draw → Prop;  mS : ∀ (i : ℕ), Measurable (S i)
  --> h : ∀ (i : ℕ) (t : ℝ), 0 ≤ t → (∀ w ≤ t, ∀ (d : Draw), P i w d → S i (t, d)) ∧ law {d | S i (t, d)} ≤ ENNReal.ofReal (t * c)
  let T (x : ℝ × Draw × Draw) := V x.2.1 = ⊤ ∨ S (n x.2.1) (x.1 * (V x.2.1).toReal, x.2.2)
  have mT : Measurable T := .or (by fun_prop) ((measurable_from_prod_countable_right (f := Function.uncurry S) mS).comp
    (.prodMk (by fun_prop) (by fun_prop)))
  refine ⟨fun x => T (x.1, part x.2 0, part x.2 1), mT.comp (by fun_prop), fun t ht =>
    ⟨fun w hw d k => or_iff_not_imp_left.2 fun f => (h _ _ (by positivity)).1 _ ?_ _ k, ?_⟩⟩
  --> t : ℝ;  ht : 0 ≤ t;  w : ℝ;  hw : w ≤ t;  d : Draw
  --> k : (fun w d => P (n (part d 0)) (w * W (part d 0)) (part d 1)) w d
  --> f : ¬V ((t, d).1, part (t, d).2 0, part (t, d).2 1).2.1 = ⊤
  --> ⊢ w * W (part d 0) ≤ ((t, d).1, part (t, d).2 0, part (t, d).2 1).1 * (V ((t, d).1, part (t, d).2 0, part (t, d).2 1).2.1).toReal
  · exact mul_le_mul hw ((ENNReal.ofReal_le_iff_le_toReal f).1 (l _)) (p _) ht
  --> t : ℝ;  ht : 0 ≤ t
  --> ⊢ law {d | (fun x => T (x.1, part x.2 0, part x.2 1)) (t, d)} ≤ ENNReal.ofReal (t * (c * a))
  grw [← mul_assoc, ENNReal.ofReal_mul (mul_nonneg ht hc), ← i, ← lintegral_const_mul _ m]
  --> ⊢ law {d | (fun x => T (x.1, part x.2 0, part x.2 1)) (t, d)} ≤ ∫⁻ (a : Draw), ENNReal.ofReal (t * c) * V a ∂law
  refine (law_parts _ (mT.comp measurable_prodMk_left)).trans_le (lintegral_mono_ae ?_)
  --> ⊢ ∀ᵐ (a : Draw) ∂law, law {e | (T ∘ Prod.mk t) (a, e)} ≤ ENNReal.ofReal (t * c) * V a
  filter_upwards [ae_lt_top m (ne_top_of_le_ne_top ENNReal.ofReal_ne_top i)] with d f
  --> d : Draw;  f : V d < ⊤  ⊢ law {e | (T ∘ Prod.mk t) (d, e)} ≤ ENNReal.ofReal (t * c) * V d
  simp only [T, Function.comp, f.ne, false_or]
  --> ⊢ law {e | S (n d) (t * (V d).toReal, e)} ≤ ENNReal.ofReal (t * c) * V d
  grw [(h _ _ (by positivity)).2, mul_right_comm, ENNReal.ofReal_mul' ENNReal.toReal_nonneg, ENNReal.ofReal_toReal_le]

/-- A fair toss that ends the game, or leaves the share `b` of the wealth. -/
theorem Odds.toss (h : Odds P c) (hc : 1 ≤ c) (hb : 0 ≤ b ∧ b ≤ 1) :
    Odds (fun w d => uniform (part d 0) 0 * (1 - b * w) < (1 - b) * w ∨ P (b * w) (part d 1)) c := by
  obtain ⟨S, m, h⟩ := h
  --> S : ℝ × Draw → Prop;  m : Measurable S
  --> h : ∀ (t : ℝ), 0 ≤ t → (∀ w ≤ t, ∀ (d : Draw), P w d → S (t, d)) ∧ law {d | S (t, d)} ≤ ENNReal.ofReal (t * c)
  obtain ⟨b0, b1⟩ := hb
  --> b0 : 0 ≤ b;  b1 : b ≤ 1
  let T (x : ℝ × Draw × Draw) := uniform x.2.1 0 * (1 - b * x.1) < (1 - b) * x.1 ∨ S (b * x.1, x.2.2)
  have mT : Measurable T := .or (by fun_prop) (m.comp (by fun_prop))
  refine ⟨fun x => T (x.1, part x.2 0, part x.2 1), mT.comp (by fun_prop), fun t ht =>
    ⟨fun w hw d => .imp (fun k => ?_) ((h _ (by positivity)).1 _ (by gcongr) _), ?_⟩⟩
  --> t : ℝ;  ht : 0 ≤ t;  w : ℝ;  hw : w ≤ t;  d : Draw
  --> k : uniform (part d 0) 0 * (1 - b * w) < (1 - b) * w
  --> ⊢ uniform ((t, d).1, part (t, d).2 0, part (t, d).2 1).2.1 0 * (1 - b * ((t, d).1, part (t, d).2 0, part (t, d).2 1).1) < (1 - b) * ((t, d).1, part (t, d).2 0, part (t, d).2 1).1
  · have := (uniform_mem (part d 0) 0).1
    --> this : 0 ≤ uniform (part d 0) 0
    have := sub_nonneg.2 b1
    --> this : 0 ≤ 1 - b
    exact lt_of_le_of_lt (by gcongr) (k.trans_le (by gcongr))
  --> t : ℝ;  ht : 0 ≤ t
  --> ⊢ law {d | (fun x => T (x.1, part x.2 0, part x.2 1)) (t, d)} ≤ ENNReal.ofReal (t * c)
  rcases le_or_gt 1 t with t1 | t1
  --> t1 : 1 ≤ t
  · exact prob_le_one.trans (ENNReal.one_le_ofReal.2 (one_le_mul_of_one_le_of_one_le t1 hc))
  --> t1 : t < 1
  have pos : 0 < 1 - b * t := by nlinarith
  obtain ⟨p, hp⟩ : ∃ p, (1 - b) * t / (1 - b * t) = p := ⟨_, rfl⟩
  have p0 : 0 ≤ p := hp ▸ div_nonneg (by nlinarith) pos.le
  have p1 : 0 ≤ 1 - p := sub_nonneg.2 (hp ▸ div_le_one_of_le₀ (by linarith) pos.le)
  refine (law_parts _ (mT.comp measurable_prodMk_left)).trans_le ((lintegral_mono fun d => ?_).trans (((law_uniform 0).lintegral_comp
    (f := (Set.Iio p).piecewise (fun _ => 1) fun _ => .ofReal (b * t * c)) (.piecewise measurableSet_Iio (by simp) (by simp))).trans_le ?_))
  --> d : Draw
  --> ⊢ law {e | (T ∘ Prod.mk t) (d, e)} ≤ (Set.Iio p).piecewise (fun x => 1) (fun x => ENNReal.ofReal (b * t * c)) (uniform d 0)
  · simp only [T, Function.comp, ← lt_div_iff₀ pos, hp, Set.piecewise, Set.mem_Iio]
    --> ⊢ law {e | uniform d 0 < p ∨ S (b * t, e)} ≤ if uniform d 0 < p then 1 else ENNReal.ofReal (b * t * c)
    split_ifs with k
    --> k : uniform d 0 < p  ⊢ law {e | uniform d 0 < p ∨ S (b * t, e)} ≤ 1
    exacts [prob_le_one, by simpa only [k, false_or] using (h _ (by positivity)).2]
  --> ⊢ ∫⁻ (b_1 : ℝ) in Set.Icc 0 1, (Set.Iio p).piecewise (fun x => 1) (fun x => ENNReal.ofReal (b * t * c)) b_1 ≤ ENNReal.ofReal (t * c)
  simp only [lintegral_piecewise measurableSet_Iio, setLIntegral_const, Measure.restrict_apply' measurableSet_Icc, Set.compl_Iio]
  --> ⊢ 1 * volume (Set.Iio p ∩ Set.Icc 0 1) + ENNReal.ofReal (b * t * c) * volume (Set.Ici p ∩ Set.Icc 0 1) ≤ ENNReal.ofReal (t * c)
  grw [show Set.Iio p ∩ .Icc 0 1 ⊆ .Ico 0 p from fun _ k => ⟨k.2.1, k.1⟩, show Set.Ici p ∩ .Icc 0 1 ⊆ .Icc p 1 from fun _ k => ⟨k.1, k.2.2⟩]
  --> ⊢ 1 * volume (Set.Ico 0 p) + ENNReal.ofReal (b * t * c) * volume (Set.Icc p 1) ≤ ENNReal.ofReal (t * c)
  rw [Real.volume_Ico, Real.volume_Icc, one_mul, sub_zero, ← ENNReal.ofReal_mul' p1, ← ENNReal.ofReal_add p0 (by positivity)]
  --> ⊢ ENNReal.ofReal (p + b * t * c * (1 - p)) ≤ ENNReal.ofReal (t * c)
  exact ENNReal.ofReal_le_ofReal (by linear_combination p * hc - c * (div_eq_iff pos.ne').1 hp)

end Fl
end

section -- Flow.Round
/-! The test, given that the walk collects no more credit than there is. -/

namespace Fl
open Chance Finset
open scoped Classical

variable {V ι : Type}

theorem mass_terminals {credit : ι → Draw → ℝ} {C sink : ℝ} (hc : Mass credit C) (h0 : 0 ≤ sink)
    (enc : ι → V) (dec : V → ι) (hub : V) (ends : V → Draw → ℝ)
    (h : ∀ v d, ends v d = if v = enc (dec v) then credit (dec v) d else if v = hub then sink else 0) :
    Mass ends (C + sink) := by
  obtain ⟨G, e, t⟩ := hc
  --> G : ι → ℝ;  e : ∀ (s : ι), Ex (credit s) (G s);  t : Tot G C
  refine ⟨_, fun v => (Ex.ite (fun _ => e (dec v)) fun _ => .const (ite_nonneg h0 le_rfl)).congr (h v) le_rfl, fun S => ?_⟩
  --> S : Finset V
  --> ⊢ (∑ s ∈ S, if s = enc (dec s) then G (dec s) else if s = hub then sink else 0) ≤ C + sink
  rw [sum_ite, sum_ite_eq']
  --> ⊢ (∑ x ∈ S with x = enc (dec x), G (dec x) + if hub ∈ {x ∈ S | ¬x = enc (dec x)} then sink else 0) ≤ C + sink
  refine add_le_add (t.sum_comp _ _ fun a ha b hb e => ?_) (by split_ifs <;> simp [h0])
  --> a : V;  ha : a ∈ ↑({x ∈ S | x = enc (dec x)});  b : V;  hb : b ∈ ↑({x ∈ S | x = enc (dec x)})
  --> e : dec a = dec b  ⊢ a = b
  rw [(mem_filter.1 ha).2, e, ← (mem_filter.1 hb).2]

theorem Mass.split {start : V → Draw → ℝ} {θ C : ℝ} (h : Mass start C) (hθ : 0 ≤ θ ∧ θ ≤ 1) (enc : ι → V) (dec : V → ι) (hub : V)
    (ne : ∀ z, enc z ≠ hub) (inv : dec.LeftInverse enc) : ∃ g, Ex (start hub) g ∧ ∀ {rate pos sweep},
    Sweeps θ rate pos (fun z w d => 1 + θ * (w * start (enc z) d - 1)) sweep → Ex sweep (Real.exp (θ * rate * (C - g - pos))) := by
  obtain ⟨G, e, t⟩ := h
  --> G : V → ℝ;  e : ∀ (s : V), Ex (start s) (G s);  t : Tot G C
  refine ⟨_, e hub, fun h => h (fun z => G (enc z)) _ (fun z => ⟨(e _).2, fun w => (e (enc z)).score hθ⟩) fun S => ?_⟩
  --> sweep✝ : Draw → ℝ;  h : Sweeps θ rate✝ pos✝ (fun z w d => 1 + θ * (w * start (enc z) d - 1)) sweep✝
  --> S : Finset ι  ⊢ ∑ s ∈ S, (fun z => G (enc z)) s ≤ C - G hub
  have := t (insert hub (S.image enc))
  --> this : ∑ s ∈ insert hub (image enc S), G s ≤ C
  rwa [sum_insert (by simp [ne]), sum_image fun a _ b _ h => inv.injective h, ← le_sub_iff_add_le'] at this

theorem Ex.sources {W : Draw → ℝ} {θ r g : ℝ} (h : Ex W g) (hθ : θ ≤ 1) (hr : 0 ≤ r) (n : ℕ) :
    Ex (fun d => ∏ i ∈ range n, (1 - θ + r / n * W (Chance.part d i))) (Real.exp (r * g - θ * n)) := by
  refine (Ex.exp_part fun _ _ => Ex.exp (x := r / n * g - θ) (((Ex.const (sub_nonneg.2 hθ)).add
    (h.const_mul (div_nonneg hr n.cast_nonneg))).mono (by linarith))).mono (Real.exp_le_exp.2 ?_)
  --> ⊢ ∑ i ∈ range n, (r / ↑n * g - θ) ≤ r * g - θ * ↑n
  rw [sum_const, card_range, nsmul_eq_mul]
  --> ⊢ ↑n * (r / ↑n * g - θ) ≤ r * g - θ * ↑n
  have hn : n * (r / n) ≤ r := by rcases eq_or_ne n 0 with e | e <;> simp [e, hr, mul_div_cancel₀]
  have := h.2
  --> this : 0 ≤ g
  linear_combination g * hn

abbrev Atom := ℕ × ℕ × ℕ × ℕ × ℕ × ℕ × ℕ
abbrev OfAtom (α : Type) := ℕ → ℕ → ℕ → ℕ → ℕ → ℕ → ℕ → α

abbrev un {α : Type} (f : OfAtom α) (z : Atom) : α :=
  f z.1 z.2.1 z.2.2.1 z.2.2.2.1 z.2.2.2.2.1 z.2.2.2.2.2.1 z.2.2.2.2.2.2

/-- What the proof that tools/flow.py writes gives for `fl_credit` and `fl_start`. -/
def Sound (ends start : OfAtom (Draw → ℝ)) : Prop :=
  ∀ C, Mass (un ends) C → (∀ z, Measurable (un ends z)) → Mass (un start) C ∧ ∀ z, Measurable (un start z)

end Fl
end

section -- Geo.Corner
/-! The corner term of a word as an integral over the norm `l`, in a form without cancellation. -/

namespace Geo
noncomputable section
open Lyap Set Function MeasureTheory

structure Cyc (F f : ℝ → ℝ) : Prop where
  der : Der F f
  per : Periodic F 2

section
variable {F f H g : ℝ → ℝ} (h : Cyc F f)
include h

theorem Cyc.bdd : Bdd F := bdd_of_periodic h.per h.der.cont

theorem Cyc.add (k : Cyc H g) : Cyc (fun x => F x + H x) fun x => f x + g x := ⟨h.1.add k.1, h.2.add k.2⟩

theorem Cyc.mul (k : Cyc H g) : Cyc (fun x => F x * H x) fun x => f x * H x + F x * g x :=
  have ⟨_, c, d⟩ := h.1.off; have ⟨_, c', d'⟩ := k.1.off
  ⟨⟨h.1.cont.mul k.1.cont, ((h.1.bdd.mul k.bdd).add (h.bdd.mul k.1.bdd)).2, _, c.union c',
    fun x e => (d x (not_or.1 e).1).mul (d' x (not_or.1 e).2)⟩, h.2.mul k.2⟩

theorem Cyc.inv (p : ∀ x, 0 < F x) : Cyc (fun x => (F x)⁻¹) fun x => -f x * (F x)⁻¹ ^ 2 :=
  have ⟨_, c, d⟩ := h.1.off; have k := h.1.cont.inv₀ fun x => (p x).ne'
  ⟨⟨k, (h.1.bdd.neg.mul ((bdd_of_periodic (h.2.comp Inv.inv) k).pow 2)).2, _, c,
    fun x e => ((d x e).inv (p x).ne').congr_deriv (by ring)⟩, h.2.comp _⟩

theorem Cyc.compY (m : List Bool) : Cyc (fun x => F (Y m x)) fun x => f (Y m x) * -dY m x :=
  ⟨h.1.comp (der_Y m) (Y_anti m).injective, per_Y h.2 m⟩

end

def ell (m : List Bool) (s : ℝ) : ℝ := Dw m (1 - s)

theorem ell_pos (m : List Bool) (s : ℝ) : 0 < ell m s := Dw_pos _ _

theorem exists_cyc_ell : ∀ m, ∃ dl, Cyc (ell m) dl
  | [] => ⟨_, (Der.const 1).congr (fun _ => Dw_nil _) fun _ => rfl, (Dw_per _).const_sub 1⟩
  | b :: m => have ⟨_, h⟩ := exists_cyc_ell m
    ⟨_, ((Cyc.compY ⟨der_D b, D_per b⟩ m).mul h).1.congr (fun _ => Dw_cons _ _ _) fun _ => rfl, (Dw_per _).const_sub 1⟩

def kappa (U W : ℝ → Jet) (s y z : ℝ) : ℝ := (U s).a * (W y).a * ((U s).p * ((W y).p * z) / ((W y).p * z + (U s).p) ^ 2)

variable {U W : ℝ → Jet} {m : List Bool} {dl : ℝ → ℝ}

theorem Side.cornerOf_eq (hU : Side U) (hW : Side W) (l : Cyc (ell m) dl) :
    let k (s) := kappa U W s (Y m s) (ell m s ^ 2) * (dl s / ell m s)
    Bdd k ∧ cornerOf U W m = -2 * ∫ s in 0..2, k s := by
  intro k
  --> k : ℝ → ℝ  ⊢ Bdd k ∧ cornerOf U W m = -2 * ∫ (s : ℝ) in 0..2, k s
  have a := Cyc.mk hU.da (hU.per.comp _); have p := Cyc.mk hU.dp (hU.per.comp _)
  --> a : Cyc (fun s => (U s).a) fun s => (U s).da;  p : Cyc (fun s => (U s).p) fun s => (U s).dp
  have b := Cyc.compY ⟨hW.da, hW.per.comp _⟩ m; have q := (Cyc.compY ⟨hW.dp, hW.per.comp _⟩ m).mul (l.mul l)
  --> b : Cyc (fun x => (W (Y m x)).a) fun x => (W (Y m x)).da * -dY m x
  --> q : Cyc (fun x => (W (Y m x)).p * (ell m x * ell m x)) fun x => (W (Y m x)).dp * -dY m x * (ell m x * ell m x) + (W (Y m x)).p * (dl x * ell m x + ell m x * dl x)
  have i := (q.add p).inv fun s => add_pos (mul_pos (hW.pos _) (mul_pos (ell_pos m s) (ell_pos m s))) (hU.pos s)
  --> i : Cyc (fun x => ((W (Y m x)).p * (ell m x * ell m x) + (U x).p)⁻¹) fun x => -((W (Y m x)).dp * -dY m x * (ell m x * ell m x) + (W (Y m x)).p * (dl x * ell m x + ell m x * dl x) + (U x).dp) * ((W (Y m x)).p * (ell m x * ell m x) + (U x).p)⁻¹ ^ 2
  have bk : Bdd k := by
    convert ((a.mul b).mul ((p.mul q).mul (i.mul i))).bdd.mul (l.1.bdd.mul (l.inv (ell_pos m)).bdd) using 1
    --> ⊢ k = fun x => (U x).a * (W (Y m x)).a * ((U x).p * ((W (Y m x)).p * (ell m x * ell m x)) * (((W (Y m x)).p * (ell m x * ell m x) + (U x).p)⁻¹ * ((W (Y m x)).p * (ell m x * ell m x) + (U x).p)⁻¹)) * (dl x * (ell m x)⁻¹)
    simp only [k, kappa, sq, div_eq_mul_inv, mul_inv]
  have b1 := hU.da.bdd.mul b.bdd; have b2 := hU.bdd_atom m hW
  --> b1 : Bdd fun x => (U x).da * (W (Y m x)).a;  b2 : Bdd (atom U W m)
  have b3 := ((hW.bdd_atom m.reverse hU).comp (continuous_Y m).measurable).mul (bdd_dY m)
  --> b3 : Bdd fun x => atom W U m.reverse (Y m x) * dY m x
  have f := (a.mul b).mul (q.mul i)
  refine ⟨bk, eq_of_sub_eq_zero (.trans ?_ (f.1.integral_zero f.2))⟩
  rw [cornerOf, ← integral_Y (f := atom W U _) (hW.per₂ _ hU _) m, ← intervalIntegral.integral_add b2.ii b3.ii,
    ← intervalIntegral.integral_sub b1.ii (b2.add b3).ii, ← intervalIntegral.integral_const_mul,
    ← intervalIntegral.integral_sub (b1.sub (b2.add b3)).ii (bk.ii.const_mul _)]
  congr 1 with s
  --> s : ℝ  ⊢ (long)
  have := hU.pos s; have := hW.pos (Y m s); have := ell_pos m s
  --> this✝¹ : 0 < (U s).p;  this✝ : 0 < (W (Y m s)).p;  this : 0 < ell m s  ⊢ (long)
  rw [hU.atom_add m hW, show dY m s = 1 / ell m s ^ 2 from rfl]
  simp only [k, kappa, dens, amp, chi]
  field

/-! ### Unit squares -/

/-- The curve `a (1-x)(1-y) + b (1-x) y + c x (1-y) + e x y = 0`, parametrised by the denominator of `y`. -/
def box (Φ : ℝ → ℝ → ℝ → ℝ) (i j a b c e l : ℝ) : ℝ :=
  let C := c - e - (a - b)
  let m := if 0 < C then l else -l
  let x := (m - (a - b)) / C
  let y := (1 / m + c - a) / C
  if C ≠ 0 ∧ 0 < x ∧ x < 1 ∧ 0 < y ∧ y < 1 then Φ (i + x) (j + y) (l ^ 2) else 0

def strip (Φ : ℝ → ℝ → ℝ → ℝ) (i a b c e l : ℝ) : ℝ := box Φ i 0 a b c e l + box Φ i 1 b (-a) e (-c) l

/-- The same integrand as a function of `x`, where the curve is `u (1-y) + v y = 0`. -/
def boxAt (φ : ℝ → ℝ → ℝ) (j u v C : ℝ) : ℝ :=
  if 0 < u / (u - v) ∧ u / (u - v) < 1 then φ (j + u / (u - v)) ((u - v) ^ 2) * (C / (u - v)) else 0

variable {Φ : ℝ → ℝ → ℝ → ℝ} {a b c e : ℝ}

theorem integral_box {i j : ℝ} {F : ℝ → ℝ} (det : b * c - a * e = 1) (hF : IntegrableOn F (Ioo 0 1))
    (h : ∀ᵐ x, x ∈ Ioo 0 1 → F x = boxAt (Φ (i + x)) j (a + (c - a) * x) (b + (e - b) * x) (c - e - (a - b))) :
    Integrable (fun l => box Φ i j a b c e l / l) ∧ ∫ l, box Φ i j a b c e l / l = ∫ x in Ioo 0 1, F x := by
  rw [← ae_restrict_iff' measurableSet_Ioo] at h
  --> h : ∀ᵐ (x : ℝ) ∂volume.restrict (Ioo 0 1), …
  replace hF := (hF.congr_fun_ae h).integrable_indicator measurableSet_Ioo
  --> hF : Integrable ((Ioo 0 1).indicator fun x => boxAt (Φ (i + x)) j (a + (c - a) * x) (b + (e - b) * x) (c - e - (a - b))) volume
  rw [integral_congr_ae h, ← integral_indicator measurableSet_Ioo]
  --> ⊢ … ∧ ∫ (l : ℝ), box Φ i j a b c e l / l = ∫ (x : ℝ), (Ioo 0 1).indicator (fun a_1 => boxAt (Φ (i + a_1)) j (a + (c - a) * a_1) (b + (e - b) * a_1) (c - e - (a - b))) x
  generalize hC : c - e - (a - b) = C at *
  --> C : ℝ;  hC : c - e - (a - b) = C
  --> h : ∀ᵐ (x : ℝ) ∂volume.restrict (Ioo 0 1), F x = boxAt (Φ (i + x)) j (a + (c - a) * x) (b + (e - b) * x) C
  --> hF : Integrable ((Ioo 0 1).indicator fun x => boxAt (Φ (i + x)) j (a + (c - a) * x) (b + (e - b) * x) C) volume
  --> ⊢ … ∧ ∫ (l : ℝ), box Φ i j a b c e l / l = ∫ (x : ℝ), (Ioo 0 1).indicator (fun a_1 => boxAt (Φ (i + a_1)) j (a + (c - a) * a_1) (b + (e - b) * a_1) C) x
  by_cases z : C = 0
  --> z : C = 0
  · simp [box, boxAt, hC, z]
  --> z : ¬C = 0
  generalize hG : indicator (M := ℝ) (Ioo (0 : ℝ) 1) _ = G at *
  --> G : ℝ → ℝ
  --> hG : ((Ioo 0 1).indicator fun x => boxAt (Φ (i + x)) j (a + (c - a) * x) (b + (e - b) * x) C) = G
  --> hF : Integrable G volume
  --> ⊢ Integrable (fun l => box Φ i j a b c e l / l) volume ∧ ∫ (l : ℝ), box Φ i j a b c e l / l = ∫ (x : ℝ), G x
  suffices k : ∀ l, box Φ i j a b c e l / l = G (l / |C| - (a - b) / C) / |C| by
    --> k : ∀ (l : ℝ), box Φ i j a b c e l / l = G (l / |C| - (a - b) / C) / |C|
    simp only [k]
    --> ⊢ Integrable (fun l => G (l / |C| - (a - b) / C) / |C|) volume ∧ ∫ (l : ℝ), G (l / |C| - (a - b) / C) / |C| = ∫ (x : ℝ), G x
    refine ⟨((hF.comp_sub_right _).comp_div (abs_ne_zero.2 z)).div_const _, ?_⟩
    --> ⊢ ∫ (l : ℝ), G (l / |C| - (a - b) / C) / |C| = ∫ (x : ℝ), G x
    simp [integral_div, Measure.integral_comp_div fun x => G (x - (a - b) / C), integral_sub_right_eq_self, z]
  intro l
  --> l : ℝ
  simp only [box, hC]
  --> ⊢ (if C ≠ 0 ∧ 0 < ((if 0 < C then l else -l) - (a - b)) / C ∧ ((if 0 < C then l else -l) - (a - b)) / C < 1 ∧ 0 < ((1 / if 0 < C then l else -l) + c - a) / C ∧ ((1 / if 0 < C then l else -l) + c - a) / C < 1 then Φ (i + ((if 0 < C then l else -l) - (a - b)) / C) (j + ((1 / if 0 < C then l else -l) + c - a) / C) (l ^ 2) else 0) / l = G (l / |C| - (a - b) / C) / |C|
  generalize hm : ite (0 < C) l (-l) = m
  --> m : ℝ;  hm : (if 0 < C then l else -l) = m
  --> ⊢ (if C ≠ 0 ∧ 0 < (m - (a - b)) / C ∧ (m - (a - b)) / C < 1 ∧ 0 < (1 / m + c - a) / C ∧ (1 / m + c - a) / C < 1 then Φ (i + (m - (a - b)) / C) (j + (1 / m + c - a) / C) (l ^ 2) else 0) / l = G (l / |C| - (a - b) / C) / |C|
  have ⟨k1, k2⟩ : l = m / C * |C| ∧ l ^ 2 = m ^ 2 := by
    rcases lt_or_gt_of_ne z with p | p <;> simp [← hm, p, p.not_gt, abs_of_pos, abs_of_neg, z]
  obtain ⟨x, hx⟩ : ∃ x, m = a - b + C * x := ⟨(m - (a - b)) / C, by field⟩
  rw [k2, k1, mul_div_cancel_right₀ _ (abs_ne_zero.2 z), ← sub_div, show (m - (a - b)) / C = x by simp [hx, z], ← hG,
    indicator_apply, boxAt, show a + (c - a) * x - (b + (e - b) * x) = m by rw [hx, ← hC]; /-> ⊢ a + (c - a) * x - (b + (e - b) * x) = a - b + (c - e - (a - b)) * x -/ ring]
  --> ⊢ (if C ≠ 0 ∧ 0 < x ∧ x < 1 ∧ … then Φ (i + x) (j + (1 / m + c - a) / C) (m ^ 2) else 0) / (m / C * |C|) = (if x ∈ Ioo 0 1 then if 0 < (a + (c - a) * x) / m ∧ (a + (c - a) * x) / m < 1 then Φ (i + x) (j + (a + (c - a) * x) / m) (m ^ 2) * (C / m) else 0 else 0) / |C|
  by_cases n : m = 0
  --> n : m = 0
  · simp [n]
  --> n : ¬m = 0
  rw [show (1 / m + c - a) / C = (a + (c - a) * x) / m by field_simp; rw [hx, ← hC]; /-> ⊢ 1 + (a - b + (c - e - (a - b)) * x) * c - (a - b + (c - e - (a - b)) * x) * a = (c - e - (a - b)) * (a + (c - a) * x) -/ linarith]
  --> ⊢ (if C ≠ 0 ∧ 0 < x ∧ x < 1 ∧ … then … else 0) / (m / C * |C|) = (if x ∈ Ioo 0 1 then if 0 < (a + (c - a) * x) / m ∧ (a + (c - a) * x) / m < 1 then Φ (i + x) (j + (a + (c - a) * x) / m) (m ^ 2) * (C / m) else 0 else 0) / |C|
  simp only [ne_eq, z, not_false_eq_true, true_and, ← ite_and, mem_Ioo, and_assoc]
  --> ⊢ (if … then … else 0) / (m / C * |C|) = (if 0 < x ∧ x < 1 ∧ … then … else 0) / |C|
  split_ifs <;> field

/-- What `box` asks of `y`, with `u = c - a`, `v = e - b` and `k = 1 / l`. -/
def Hit (u v k y : ℝ) : Prop := 0 < y ∧ y < 1 ∧ ∃ σ : ℝ, σ ∈ [1, -1] ∧ 0 < σ * (u - v) ∧ σ * (u - v) * y = σ * u + k

theorem abs_strip_le {i l B : ℝ} (det : b * c - a * e = 1) (hl : l ≠ 0) (hB : 0 ≤ B)
    (h : ∀ s y, Hit (c - a) (e - b) l⁻¹ y ∨ Hit (e - b) (-c - -a) l⁻¹ (y - 1) → |Φ s y (l ^ 2)| ≤ B) : |strip Φ i a b c e l| ≤ B := by
  have k {j a b c e : ℝ} (det : b * c - a * e = 1) (h : ∀ s y, Hit (c - a) (e - b) l⁻¹ y → |Φ s (j + y) (l ^ 2)| ≤ B) :
      |box Φ i j a b c e l| ≤ B ∧ (box Φ i j a b c e l = 0 ∨ ∃ x y σ : ℝ, σ ∈ [1, -1] ∧ 0 < σ * (c - e - (a - b)) ∧ 0 < y ∧ y < 1 ∧
        a + (c - a) * x = σ * l * y ∧ b + (e - b) * x = σ * l * (y - 1)) := by
    unfold box
    extract_lets C m x y
    --> C m x y : ℝ
    --> ⊢ |if C ≠ 0 ∧ 0 < x ∧ x < 1 ∧ 0 < y ∧ y < 1 then Φ (i + x) (j + y) (l ^ 2) else 0| ≤ B ∧ ((if C ≠ 0 ∧ 0 < x ∧ x < 1 ∧ 0 < y ∧ y < 1 then Φ (i + x) (j + y) (l ^ 2) else 0) = 0 ∨ …)
    split_ifs with p
    swap; /-> p : ¬(C ≠ 0 ∧ 0 < x ∧ x < 1 ∧ 0 < y ∧ y < 1)  ⊢ |0| ≤ B ∧ (0 = 0 ∨ …) -/ · exact ⟨abs_zero.trans_le hB, .inl rfl⟩
    --> p : C ≠ 0 ∧ 0 < x ∧ x < 1 ∧ 0 < y ∧ y < 1
    --> ⊢ |Φ (i + x) (j + y) (l ^ 2)| ≤ B ∧ (Φ (i + x) (j + y) (l ^ 2) = 0 ∨ …)
    obtain ⟨z, -, -, y0, y1⟩ := p
    --> z : C ≠ 0;  y0 : 0 < y;  y1 : y < 1
    obtain ⟨σ, h1, h2, h3, h4, h5⟩ : ∃ σ : ℝ, σ ∈ [1, -1] ∧ 0 < σ * C ∧ m * (1 / m) = 1 ∧ σ * l = m ∧ σ * (1 / m) = l⁻¹ := by
      rcases lt_or_gt_of_ne z with p | p <;> simp [m, p, p.not_gt, hl]
    have hx : x * (c - e - (a - b)) = _ := div_mul_cancel₀ _ z; have hy : y * (c - e - (a - b)) = _ := div_mul_cancel₀ _ z
    --> hx : x * (c - e - (a - b)) = m - (a - b);  hy : y * (c - e - (a - b)) = 1 / m + c - a
    clear_value x y m
    have f : a + (c - a) * x = m * y := mul_right_cancel₀ z (by unfold C; /-> ⊢ (a + (c - a) * x) * (c - e - (a - b)) = m * y * (c - e - (a - b)) -/ linear_combination (c - a) * hx - m * hy - h3 + det)
    exact ⟨h _ _ ⟨y0, y1, σ, h1, by rwa [sub_sub_sub_comm], by linear_combination σ * hy + h5⟩,
      .inr ⟨x, y, σ, h1, h2, y0, y1, h4 ▸ ⟨f, by linear_combination f - hx⟩⟩⟩
  have h1 := @k 1 b (-a) e (-c) (by linear_combination det) fun s y k => h s _ (.inr (by rwa [add_sub_cancel_left]))
  --> h1 : |box Φ i 1 b (-a) e (-c) l| ≤ B ∧ (box Φ i 1 b (-a) e (-c) l = 0 ∨ ∃ x y, ∃ σ ∈ [1, -1], 0 < σ * (e - -c - (b - -a)) ∧ 0 < y ∧ y < 1 ∧ b + (e - b) * x = σ * l * y ∧ -a + (-c - -a) * x = σ * l * (y - 1))
  obtain ⟨k0, z | ⟨x, y, σ, s0, c0, y0, y1, e0, e1⟩⟩ := k (j := 0) det (fun s y k => h s _ (.inl (by rwa [zero_add]))) <;>
    obtain ⟨k1, z | ⟨x', y', σ', s1, c1, y2, y3, e2, e3⟩⟩ := h1
  --> k0 : |box Φ i 0 a b c e l| ≤ B;  z✝ : box Φ i 0 a b c e l = 0;  k1 : |box Φ i 1 b (-a) e (-c) l| ≤ B
  --> z : box Φ i 1 b (-a) e (-c) l = 0
  iterate 3 simpa only [strip, z, zero_add, add_zero]
  --> k0 : |box Φ i 0 a b c e l| ≤ B;  x y σ : ℝ;  s0 : σ ∈ [1, -1];  c0 : 0 < σ * (c - e - (a - b))
  --> y0 : 0 < y;  y1 : y < 1;  e0 : a + (c - a) * x = σ * l * y;  e1 : b + (e - b) * x = σ * l * (y - 1)
  --> k1 : |box Φ i 1 b (-a) e (-c) l| ≤ B;  x' y' σ' : ℝ;  s1 : σ' ∈ [1, -1]
  --> c1 : 0 < σ' * (e - -c - (b - -a));  y2 : 0 < y';  y3 : y' < 1;  e2 : b + (e - b) * x' = σ' * l * y'
  --> e3 : -a + (-c - -a) * x' = σ' * l * (y' - 1)
  have t0 : (x' - x) / l * (c - e - (a - b)) = σ' * (1 - 2 * y') - σ := by field_simp; /-> ⊢ (x' - x) * (c - e - (a - b)) = l * (σ' * (1 - 2 * y') - σ) -/ linear_combination e1 - e0 - e2 - e3
  have t1 : (x' - x) / l * (e + c - (b + a)) = σ' - σ * (2 * y - 1) := by field_simp; /-> ⊢ (x' - x) * (e + c - (b + a)) = l * (σ' - σ * (2 * y - 1)) -/ linear_combination e2 - e3 - e0 - e1
  generalize (x' - x) / l = t at t0 t1
  --> t : ℝ;  t0 : t * (c - e - (a - b)) = σ' * (1 - 2 * y') - σ
  --> t1 : t * (e + c - (b + a)) = σ' - σ * (2 * y - 1)
  have p : t * (σ * (c - e - (a - b))) < 0 ∧ 0 < t * (σ' * (e - -c - (b - -a))) := by
    fin_cases s0 <;> fin_cases s1 <;> exact ⟨by linarith only [t0, y2, y3], by linarith only [t1, y0, y1]⟩
  exact absurd (neg_of_mul_neg_left p.1 c0.le) (pos_of_mul_pos_left p.2 c1.le).not_gt

/-- The graph of `Y m` is the zero set of this function, which is bilinear on unit squares. -/
def cross (m : List Bool) (s y : ℝ) : ℝ := wedge (vec y) (act m (vec (1 - s)))

theorem cross_zero (s : ℝ) : cross m s 0 = (act m (vec (1 - s))).2 := by simp [cross, wedge, vec_lo]
theorem cross_one (s : ℝ) : cross m s 1 = -(act m (vec (1 - s))).1 := by simp [cross, wedge, vec_lo]

theorem cross_det (m : List Bool) (i : ℤ) : cross m i 1 * cross m (i + 1) 0 - cross m i 0 * cross m (i + 1) 1 = 1 := by
  have h := wedge_act m (vec i).swap (vec (i + 1)).swap; have k := wedge_vec_int i
  --> h : wedge (act m (Prod.swap (vec ↑i))) (act m (Prod.swap (vec (↑i + 1)))) = wedge (Prod.swap (vec ↑i)) (Prod.swap (vec (↑i + 1)))
  --> k : wedge (vec ↑i) (vec (↑i + 1)) = 1
  simp only [cross_zero, cross_one, vec_one_sub, wedge, Prod.fst_swap, Prod.snd_swap] at *
  --> h : (act m (Prod.swap (vec ↑i))).1 * (act m (Prod.swap (vec (↑i + 1)))).2 - (act m (Prod.swap (vec ↑i))).2 * (act m (Prod.swap (vec (↑i + 1)))).1 = (vec ↑i).2 * (vec (↑i + 1)).1 - (vec ↑i).1 * (vec (↑i + 1)).2
  --> k : (vec ↑i).1 * (vec (↑i + 1)).2 - (vec ↑i).2 * (vec (↑i + 1)).1 = 1
  --> ⊢ -(act m (Prod.swap (vec ↑i))).1 * (act m (Prod.swap (vec (↑i + 1)))).2 - (act m (Prod.swap (vec ↑i))).2 * -(act m (Prod.swap (vec (↑i + 1)))).1 = 1
  linarith

theorem cross_affine (i : ℤ) {x : ℝ} (hx : x ∈ Ioo 0 1) (y : ℝ) :
    cross m i y + (cross m (i + 1) y - cross m i y) * x = cross m (i + x) y := by
  simp [cross, vec_one_sub, vec_affine (s := i + x) i (by simp [hx.1.le]) (by simp [hx.2.le]), act_add, act_smul, wedge,
    -sub_add_cancel_right]
  ring

theorem boxAt_eq {φ : ℝ → ℝ → ℝ} (per : Periodic φ 2) {j s C r : ℝ} (hj : j ∈ [0, 1])
    (h : (cross m s j - cross m s (j + 1)) ^ 2 = ell m s ^ 2 → C / (cross m s j - cross m s (j + 1)) = r) :
    boxAt φ j (cross m s j) (cross m s (j + 1)) C = if red (Y m s) ∈ Ioo j (j + 1) then φ (Y m s) (ell m s ^ 2) * r else 0 := by
  obtain ⟨μ, z, e⟩ := (dir_act m (1 - s)).congr (red_red (Y m s)).symm
  --> μ : ℝ;  z : μ ≠ 0;  e : act m (vec (1 - s)) = μ • vec (red (Y m s))
  have l : ell m s ^ 2 = μ ^ 2 := by simp [ell, Dw, e, l1_smul]
  rw [← per_red per (Y m s)]
  --> ⊢ … = if red (Y m s) ∈ Ioo j (j + 1) then φ (red (Y m s)) (ell m s ^ 2) * r else 0
  have h0 := red_nonneg (Y m s); have h2 := red_lt (Y m s)
  --> h0 : 0 ≤ red (Y m s);  h2 : red (Y m s) < 2
  generalize red (Y m s) = y at *
  --> y : ℝ;  e : act m (vec (1 - s)) = μ • vec y;  h0 : 0 ≤ y;  h2 : y < 2
  --> ⊢ boxAt φ j (cross m s j) (cross m s (j + 1)) C = if y ∈ Ioo j (j + 1) then φ y (ell m s ^ 2) * r else 0
  have c (j) : cross m s j = μ * wedge (vec j) (vec y) := by simpa [cross, e] using wedge_smul 1 μ _ _
  simp only [boxAt, c, l, ← mul_sub, mul_div_mul_left _ _ z] at h ⊢
  --> h : (μ * (wedge (vec j) (vec y) - wedge (vec (j + 1)) (vec y))) ^ 2 = μ ^ 2 → C / (μ * (wedge (vec j) (vec y) - wedge (vec (j + 1)) (vec y))) = r
  --> ⊢ (long)
  by_cases p : y ∈ Ioo j (j + 1)
  --> p : y ∈ Ioo j (j + 1)  ⊢ (long)
  · obtain ⟨k, rfl⟩ : ∃ k : ℤ, k = j := by fin_cases hj <;> simp
    rw [wedge_vec k (by simp) (Ioo_subset_Icc_self p), wedge_vec k (by simp) (Ioo_subset_Icc_self p)] at h ⊢
    --> h : (μ * (y - ↑k - (y - (↑k + 1)))) ^ 2 = μ ^ 2 → C / (μ * (y - ↑k - (y - (↑k + 1)))) = r
    --> ⊢ (if 0 < (y - ↑k) / (y - ↑k - (y - (↑k + 1))) ∧ (y - ↑k) / (y - ↑k - (y - (↑k + 1))) < 1 then φ (↑k + (y - ↑k) / (y - ↑k - (y - (↑k + 1)))) ((μ * (y - ↑k - (y - (↑k + 1)))) ^ 2) * (C / (μ * (y - ↑k - (y - (↑k + 1))))) else 0) = if y ∈ Ioo (↑k) (↑k + 1) then φ y (μ ^ 2) * r else 0
    simp [p.1, p.2, sub_lt_iff_lt_add', ← h (by simp)]
  --> p : y ∉ Ioo j (j + 1)  ⊢ (long)
  have : 0 ≤ wedge (vec j) (vec y) * wedge (vec (j + 1)) (vec y) := by
    fin_cases hj
    --> h : (μ * (wedge (vec 0) (vec y) - wedge (vec (0 + 1)) (vec y))) ^ 2 = μ ^ 2 → C / (μ * (wedge (vec 0) (vec y) - wedge (vec (0 + 1)) (vec y))) = r
    --> p : y ∉ Ioo 0 (0 + 1)  ⊢ 0 ≤ wedge (vec 0) (vec y) * wedge (vec (0 + 1)) (vec y)
    · have k : 1 ≤ y ∨ y = 0 := by grind
      rcases k with k | rfl
      --> k : 1 ≤ y
      · norm_num [vec_hi k h2.le, vec_eq, wedge]; /-> ⊢ 0 ≤ (2 - y) * (y - 1) -/ nlinarith
      --> e : act m (vec (1 - s)) = μ • vec 0;  h0 : 0 ≤ 0;  h2 : 0 < 2
      --> c : ∀ (j : ℝ), cross m s j = μ * wedge (vec j) (vec 0)
      --> h : (μ * (wedge (vec 0) (vec 0) - wedge (vec (0 + 1)) (vec 0))) ^ 2 = μ ^ 2 → C / (μ * (wedge (vec 0) (vec 0) - wedge (vec (0 + 1)) (vec 0))) = r
      --> p : 0 ∉ Ioo 0 (0 + 1)  ⊢ 0 ≤ wedge (vec 0) (vec 0) * wedge (vec (0 + 1)) (vec 0)
      · simp [vec_lo, wedge]
    --> h : (μ * (wedge (vec 1) (vec y) - wedge (vec (1 + 1)) (vec y))) ^ 2 = μ ^ 2 → C / (μ * (wedge (vec 1) (vec y) - wedge (vec (1 + 1)) (vec y))) = r
    --> p : y ∉ Ioo 1 (1 + 1)  ⊢ 0 ≤ wedge (vec 1) (vec y) * wedge (vec (1 + 1)) (vec y)
    · have k : y ≤ 1 := by grind
      norm_num [vec_lo h0 k, vec_eq, wedge]; /-> ⊢ (y - 1) * y ≤ 0 -/ nlinarith
  rw [if_neg p, if_neg fun k => ?_]
  --> k : 0 < wedge (vec j) (vec y) / (wedge (vec j) (vec y) - wedge (vec (j + 1)) (vec y)) ∧ wedge (vec j) (vec y) / (wedge (vec j) (vec y) - wedge (vec (j + 1)) (vec y)) < 1
  --> ⊢ False
  generalize wedge (vec j) _ = u, wedge (vec (j + 1)) _ = v at this k
  --> u v : ℝ;  this : 0 ≤ u * v;  k : 0 < u / (u - v) ∧ u / (u - v) < 1
  have n := (div_ne_zero_iff.1 k.1.ne').2
  --> n : u - v ≠ 0
  have := mul_pos k.1 (sub_pos.2 k.2)
  --> this : 0 < u / (u - v) * (1 - u / (u - v))
  field_simp at this; /-> this : 0 < u * (u - v - u) / (u - v) ^ 2 -/ linarith [(lt_div_iff₀ (by positivity)).1 this]

theorem dl_eq (i : ℤ) {j x d : ℝ} (hj : j ∈ [0, 1]) (hx : x ∈ Ioo 0 1) (hd : HasDerivAt (fun x => ell m (i + x)) d x)
    (h : (cross m (i + x) j - cross m (i + x) (j + 1)) ^ 2 = ell m (i + x) ^ 2) :
    (cross m (i + 1) j - cross m (i + 1) (j + 1) - (cross m i j - cross m i (j + 1))) /
      (cross m (i + x) j - cross m (i + x) (j + 1)) = d / ell m (i + x) := by
  have le (s) : (cross m s j - cross m s (j + 1)) ^ 2 ≤ ell m s ^ 2 := by
    rw [← sq_abs]
    --> ⊢ |cross m s j - cross m s (j + 1)| ^ 2 ≤ ell m s ^ 2
    gcongr
    --> ⊢ |cross m s j - cross m s (j + 1)| ≤ ell m s
    refine (abs_sub _ _).trans ?_
    --> ⊢ |cross m s j| + |cross m s (j + 1)| ≤ ell m s
    fin_cases hj <;> norm_num [cross, vec_eq, wedge, ell, Dw, l1, add_comm]
  have k (j) := (hasDerivAt_const_mul (x := x) (cross m (i + 1) j - cross m i j)).const_add (cross m i j)
  --> k : ∀ (j : ℝ), HasDerivAt (fun x => cross m (↑i) j + (cross m (↑i + 1) j - cross m (↑i) j) * x) (cross m (↑i + 1) j - cross m (↑i) j) x
  have := IsLocalMin.hasDerivAt_eq_zero (Filter.eventually_of_mem (Ioo_mem_nhds hx.1 hx.2) fun y hy => by
    --> y : ℝ;  hy : y ∈ Ioo 0 1
    --> ⊢ ell m (↑i + x) ^ 2 - (cross m (↑i) j + (cross m (↑i + 1) j - cross m (↑i) j) * x - (cross m (↑i) (j + 1) + (cross m (↑i + 1) (j + 1) - cross m (↑i) (j + 1)) * x)) ^ 2 ≤ ell m (↑i + y) ^ 2 - (cross m (↑i) j + (cross m (↑i + 1) j - cross m (↑i) j) * y - (cross m (↑i) (j + 1) + (cross m (↑i + 1) (j + 1) - cross m (↑i) (j + 1)) * y)) ^ 2
    simp only [cross_affine i hx, cross_affine i hy, h, sub_self, sub_nonneg, le]) ((hd.fun_pow 2).fun_sub (((k j).fun_sub (k (j + 1))).fun_pow 2))
  --> this : ↑2 * ell m (↑i + x) ^ (2 - 1) * d - ↑2 * (cross m (↑i) j + (cross m (↑i + 1) j - cross m (↑i) j) * x - (cross m (↑i) (j + 1) + (cross m (↑i + 1) (j + 1) - cross m (↑i) (j + 1)) * x)) ^ (2 - 1) * (cross m (↑i + 1) j - cross m (↑i) j - (cross m (↑i + 1) (j + 1) - cross m (↑i) (j + 1))) = 0
  have p := ell_pos m (i + x)
  --> p : 0 < ell m (↑i + x)
  rw [div_eq_div_iff (ne_zero_pow two_ne_zero (by rw [h]; positivity)) p.ne']
  --> ⊢ … * ell m (↑i + x) = d * …
  simp only [cross_affine i hx] at this
  --> this : ↑2 * ell m (↑i + x) ^ (2 - 1) * d - ↑2 * (cross m (↑i + x) j - cross m (↑i + x) (j + 1)) ^ (2 - 1) * … = 0
  generalize cross m (i + x) j - _ = u at *
  --> u : ℝ;  h : u ^ 2 = ell m (↑i + x) ^ 2
  --> this : ↑2 * ell m (↑i + x) ^ (2 - 1) * d - ↑2 * u ^ (2 - 1) * … = 0
  --> ⊢ (cross m (↑i + 1) j - cross m (↑i + 1) (j + 1) - (cross m (↑i) j - cross m (↑i) (j + 1))) * ell m (↑i + x) = d * u
  exact mul_left_cancel₀ p.ne' (by linear_combination -u * this / 2 -
    (cross m (i + 1) j - cross m (i + 1) (j + 1) - (cross m i j - cross m i (j + 1))) * h)

theorem integral_strip (per : ∀ s, Periodic (Φ s) 2) (l : Der (ell m) dl) {k : ℝ → ℝ} (bk : Bdd k)
    (hk : ∀ s, k s = Φ s (Y m s) (ell m s ^ 2) * (dl s / ell m s)) (i : ℤ) :
    let f (l) := strip Φ i (cross m i 0) (cross m i 1) (cross m (i + 1) 0) (cross m (i + 1) 1) l / l
    Integrable f ∧ ∫ l, f l = ∫ s in i..i + 1, k s := by
  let F (j : ℝ) := indicator {x | red (Y m (i + x)) ∈ Ioo j (j + 1)} fun x => k (i + x)
  have int (j) : IntegrableOn (F j) (Ioo 0 1) := ((bk.comp (measurable_const_add _)).ii.1.mono_set Ioo_subset_Ioc_self).indicator
    (measurableSet_Ioo.preimage (by unfold red turn; /-> j : ℝ  ⊢ Measurable fun x => Y m (↑i + x) - 2 * ↑⌊Y m (↑i + x) / 2⌋ -/ fun_prop))
  obtain ⟨S, cS, hS⟩ := l.off
  --> S : Set ℝ;  cS : S.Countable;  hS : ∀ x ∉ S, HasDerivAt (ell m) (dl x) x
  have h (j : ℝ) (hj : j ∈ [0, 1]) (det) := integral_box (Φ := Φ) (i := i) (j := j) (a := cross m i j) (b := cross m i (j + 1))
    (c := cross m (i + 1) j) (e := cross m (i + 1) (j + 1)) det (int j) <|
    ((cS.preimage (add_right_injective (i : ℝ))).ae_notMem _).mono fun x d hx => by
      --> j : ℝ;  hj : j ∈ [0, 1]
      --> det : cross m (↑i) (j + 1) * cross m (↑i + 1) j - cross m (↑i) j * cross m (↑i + 1) (j + 1) = 1
      --> x : ℝ;  d : x ∉ (fun x => ↑i + x) ⁻¹' S;  hx : x ∈ Ioo 0 1
      --> ⊢ F j x = boxAt (Φ (↑i + x)) j (cross m (↑i) j + (cross m (↑i + 1) j - cross m (↑i) j) * x) (cross m (↑i) (j + 1) + (cross m (↑i + 1) (j + 1) - cross m (↑i) (j + 1)) * x) (cross m (↑i + 1) j - cross m (↑i + 1) (j + 1) - (cross m (↑i) j - cross m (↑i) (j + 1)))
      rw [cross_affine i hx, cross_affine i hx, boxAt_eq (per _) hj (dl_eq i hj hx ((hS _ d).comp_const_add _ _)), ← hk]
      --> ⊢ F j x = if red (Y m (↑i + x)) ∈ Ioo j (j + 1) then k (↑i + x) else 0
      exact indicator_apply _ _ _
  --> h : ∀ j ∈ [0, 1], cross m (↑i) (j + 1) * cross m (↑i + 1) j - cross m (↑i) j * cross m (↑i + 1) (j + 1) = 1 → Integrable (fun l => box Φ (↑i) j (cross m (↑i) j) (cross m (↑i) (j + 1)) (cross m (↑i + 1) j) (cross m (↑i + 1) (j + 1)) l / l) volume ∧ ∫ (l : ℝ), box Φ (↑i) j (cross m (↑i) j) (cross m (↑i) (j + 1)) (cross m (↑i + 1) j) (cross m (↑i + 1) (j + 1)) l / l = ∫ (x : ℝ) in Ioo 0 1, F j x
  have two (s) : cross m s (1 + 1) = -cross m s 0 := by norm_num [cross, vec_eq, wedge]
  have h0 := h 0 (by simp); have h1 := h 1 (by simp)
  --> h0 : cross m (↑i) (0 + 1) * cross m (↑i + 1) 0 - cross m (↑i) 0 * cross m (↑i + 1) (0 + 1) = 1 → Integrable (fun l => box Φ (↑i) 0 (cross m (↑i) 0) (cross m (↑i) (0 + 1)) (cross m (↑i + 1) 0) (cross m (↑i + 1) (0 + 1)) l / l) volume ∧ ∫ (l : ℝ), box Φ (↑i) 0 (cross m (↑i) 0) (cross m (↑i) (0 + 1)) (cross m (↑i + 1) 0) (cross m (↑i + 1) (0 + 1)) l / l = ∫ (x : ℝ) in Ioo 0 1, F 0 x
  --> h1 : cross m (↑i) (1 + 1) * cross m (↑i + 1) 1 - cross m (↑i) 1 * cross m (↑i + 1) (1 + 1) = 1 → Integrable (fun l => box Φ (↑i) 1 (cross m (↑i) 1) (cross m (↑i) (1 + 1)) (cross m (↑i + 1) 1) (cross m (↑i + 1) (1 + 1)) l / l) volume ∧ ∫ (l : ℝ), box Φ (↑i) 1 (cross m (↑i) 1) (cross m (↑i) (1 + 1)) (cross m (↑i + 1) 1) (cross m (↑i + 1) (1 + 1)) l / l = ∫ (x : ℝ) in Ioo 0 1, F 1 x
  simp only [two, zero_add] at h0 h1
  --> h0 : cross m (↑i) 1 * cross m (↑i + 1) 0 - cross m (↑i) 0 * cross m (↑i + 1) 1 = 1 → Integrable (fun l => box Φ (↑i) 0 (cross m (↑i) 0) (cross m (↑i) 1) (cross m (↑i + 1) 0) (cross m (↑i + 1) 1) l / l) volume ∧ ∫ (l : ℝ), box Φ (↑i) 0 (cross m (↑i) 0) (cross m (↑i) 1) (cross m (↑i + 1) 0) (cross m (↑i + 1) 1) l / l = ∫ (x : ℝ) in Ioo 0 1, F 0 x
  --> h1 : -cross m (↑i) 0 * cross m (↑i + 1) 1 - cross m (↑i) 1 * -cross m (↑i + 1) 0 = 1 → Integrable (fun l => box Φ (↑i) 1 (cross m (↑i) 1) (-cross m (↑i) 0) (cross m (↑i + 1) 1) (-cross m (↑i + 1) 0) l / l) volume ∧ ∫ (l : ℝ), box Φ (↑i) 1 (cross m (↑i) 1) (-cross m (↑i) 0) (cross m (↑i + 1) 1) (-cross m (↑i + 1) 0) l / l = ∫ (x : ℝ) in Ioo 0 1, F 1 x
  obtain ⟨i0, e0⟩ := h0 (cross_det m i); obtain ⟨i1, e1⟩ := h1 (by linarith [cross_det m i])
  --> i0 : Integrable (fun l => box Φ (↑i) 0 (cross m (↑i) 0) (cross m (↑i) 1) (cross m (↑i + 1) 0) (cross m (↑i + 1) 1) l / l) volume
  --> e0 : ∫ (l : ℝ), box Φ (↑i) 0 (cross m (↑i) 0) (cross m (↑i) 1) (cross m (↑i + 1) 0) (cross m (↑i + 1) 1) l / l = ∫ (x : ℝ) in Ioo 0 1, F 0 x
  --> i1 : Integrable (fun l => box Φ (↑i) 1 (cross m (↑i) 1) (-cross m (↑i) 0) (cross m (↑i + 1) 1) (-cross m (↑i + 1) 0) l / l) volume
  --> e1 : ∫ (l : ℝ), box Φ (↑i) 1 (cross m (↑i) 1) (-cross m (↑i) 0) (cross m (↑i + 1) 1) (-cross m (↑i + 1) 0) l / l = ∫ (x : ℝ) in Ioo 0 1, F 1 x
  simp only [strip, add_div]
  refine ⟨i0.add i1, ?_⟩
  --> ⊢ ∫ (l : ℝ), box Φ (↑i) 0 (cross m (↑i) 0) (cross m (↑i) 1) (cross m (↑i + 1) 0) (cross m (↑i + 1) 1) l / l + box Φ (↑i) 1 (cross m (↑i) 1) (-cross m (↑i) 0) (cross m (↑i + 1) 1) (-cross m (↑i + 1) 0) l / l = ∫ (s : ℝ) in ↑i..↑i + 1, k s
  conv_rhs => arg 2; rw [← add_zero (i : ℝ)]
  --> ⊢ … = ∫ (s : ℝ) in ↑i + 0..↑i + 1, k s
  rw [integral_add i0 i1, e0, e1, ← integral_add (int _) (int _), ← intervalIntegral.integral_comp_add_left,
    intervalIntegral.integral_of_le zero_le_one, integral_Ioc_eq_integral_Ioo]
  --> ⊢ ∫ (a : ℝ) in Ioo 0 1, F 0 a + F 1 a = ∫ (t : ℝ) in Ioo 0 1, k (↑i + t) ∂volume
  refine setIntegral_congr_ae measurableSet_Ioo ((((countable_range (Int.cast (R := ℝ))).preimage
    ((Y_anti m).injective.comp (add_right_injective (i : ℝ)))).ae_notMem _).mono fun x hx _ => ?_)
  --> x : ℝ;  hx : x ∉ (Y m ∘ fun x => ↑i + x) ⁻¹' range Int.cast;  x✝ : x ∈ Ioo 0 1
  --> ⊢ F 0 x + F 1 x = k (↑i + x)
  have n (j : ℤ) : red (Y m (i + x)) ≠ j := fun e => hx ⟨j + 2 * turn (Y m (i + x)), by simp [← e, red_add_turn]⟩
  have n0 := (red_nonneg _).lt_of_ne' (mod_cast n 0)
  --> n0 : 0 < red (Y m (↑i + x))
  rcases (Int.cast_one (R := ℝ) ▸ n 1).lt_or_gt with p | p <;> norm_num [F, n0, p, p.not_gt, red_lt]

def cornerAt (U W : ℝ → Jet) (m : List Bool) (i : ℝ) : ℝ → ℝ :=
  strip (kappa U W) i (cross m i 0) (cross m i 1) (cross m (i + 1) 0) (cross m (i + 1) 1)

theorem Side.integral_cornerAt (hU : Side U) (hW : Side W) (m : List Bool) :
    (∀ i : ℕ, Integrable fun l => cornerAt U W m i l / l) ∧
      cornerOf U W m = -2 * ((∫ l, cornerAt U W m 0 l / l) + ∫ l, cornerAt U W m 1 l / l) := by
  obtain ⟨dl, l⟩ := exists_cyc_ell m
  --> dl : ℝ → ℝ;  l : Cyc (ell m) dl
  obtain ⟨bk, e⟩ := hU.cornerOf_eq hW l
  --> bk : Bdd fun s => kappa U W s (Y m s) (ell m s ^ 2) * (dl s / ell m s)
  --> e : cornerOf U W m = -2 * ∫ (s : ℝ) in 0..2, (fun s => kappa U W s (Y m s) (ell m s ^ 2) * (dl s / ell m s)) s
  have h := integral_strip (Φ := kappa U W) (fun s y => by ext; simp only [kappa, hW.per y]) l.1 bk fun _ => rfl
  --> h : ∀ (i : ℤ), have f := fun l => strip (kappa U W) (↑i) (cross m (↑i) 0) (cross m (↑i) 1) (cross m (↑i + 1) 0) (cross m (↑i + 1) 1) l / l; Integrable f volume ∧ ∫ (l : ℝ), f l = ∫ (s : ℝ) in ↑i..↑i + 1, kappa U W s (Y m s) (ell m s ^ 2) * (dl s / ell m s)
  refine ⟨fun i => (h i).1, ?_⟩
  --> ⊢ cornerOf U W m = -2 * ((∫ (l : ℝ), cornerAt U W m 0 l / l) + ∫ (l : ℝ), cornerAt U W m 1 l / l)
  rw [e, ← intervalIntegral.integral_add_adjacent_intervals (b := 1) bk.ii bk.ii]
  --> ⊢ -2 * ((∫ (x : ℝ) in 0..1, kappa U W x (Y m x) (ell m x ^ 2) * (dl x / ell m x)) + ∫ (x : ℝ) in 1..2, kappa U W x (Y m x) (ell m x ^ 2) * (dl x / ell m x)) = …
  have h0 := (h 0).2; have h1 := (h 1).2
  --> h0 : ∫ (l : ℝ), (fun l => strip (kappa U W) (↑0) (cross m (↑0) 0) (cross m (↑0) 1) (cross m (↑0 + 1) 0) (cross m (↑0 + 1) 1) l / l) l = ∫ (s : ℝ) in ↑0..↑0 + 1, kappa U W s (Y m s) (ell m s ^ 2) * (dl s / ell m s)
  --> h1 : ∫ (l : ℝ), (fun l => strip (kappa U W) (↑1) (cross m (↑1) 0) (cross m (↑1) 1) (cross m (↑1 + 1) 0) (cross m (↑1 + 1) 1) l / l) l = ∫ (s : ℝ) in ↑1..↑1 + 1, kappa U W s (Y m s) (ell m s ^ 2) * (dl s / ell m s)
  norm_num only [cornerAt] at h0 h1 ⊢
  --> h0 : ∫ (l : ℝ), strip (kappa U W) 0 (cross m 0 0) (cross m 0 1) (cross m 1 0) (cross m 1 1) l / l = ∫ (s : ℝ) in 0..1, …
  --> h1 : ∫ (l : ℝ), strip (kappa U W) 1 (cross m 1 0) (cross m 1 1) (cross m 2 0) (cross m 2 1) l / l = ∫ (s : ℝ) in 1..2, …
  --> ⊢ … = -2 * ((∫ (l : ℝ), strip (kappa U W) 0 (cross m 0 0) (cross m 0 1) (cross m 1 0) (cross m 1 1) l / l) + ∫ (l : ℝ), strip (kappa U W) 1 (cross m 1 0) (cross m 1 1) (cross m 2 0) (cross m 2 1) l / l)
  rw [h0, h1]

theorem Side.measurable_cornerAt (hU : Side U) (hW : Side W) (m : List Bool) (i : ℝ) : Measurable (cornerAt U W m i) := by
  have k (j a b c e : ℝ) : Measurable (box (kappa U W) i j a b c e) := by
    have k {f g : ℝ → ℝ} (hf : Measurable f) (hg : Measurable g) : Measurable fun l => kappa U W (f l) (g l) (l ^ 2) :=
      have p := hU.dp.cont.measurable.comp hf; have q := (hW.dp.cont.measurable.comp hg).mul (measurable_id.pow_const 2)
      ((hU.bdd_a.1.comp hf).mul (hW.bdd_a.1.comp hg)).mul ((p.mul q).div ((q.add p).pow_const 2))
    unfold box
    --> ⊢ Measurable fun l => have C := c - e - (a - b); have m := if 0 < C then l else -l; have x := (m - (a - b)) / C; have y := (1 / m + c - a) / C; if C ≠ 0 ∧ 0 < x ∧ x < 1 ∧ 0 < y ∧ y < 1 then kappa U W (i + x) (j + y) (l ^ 2) else 0
    by_cases p : 0 < c - e - (a - b) <;> simp only [p, if_true, if_false] <;>
      exact .ite (measurableSet_setOfPred.2 (by fun_prop)) (k (by fun_prop) (by fun_prop)) measurable_const
  exact (k ..).add (k ..)

end
end Geo
end

section -- Pack.Cheap
/-! Elementary proofs of theorems whose proofs in Mathlib rest on much theory, all of which the checker would replay. -/

open MeasureTheory Set Filter Topology

theorem Cheap.Complex.hasStrictDerivAt_exp (x : ℂ) : HasStrictDerivAt Complex.exp x.exp x :=
  hasStrictDerivAt_of_hasDerivAt_of_continuousAt (.of_forall Complex.hasDerivAt_exp) Complex.continuous_exp.continuousAt

theorem CheapReal.Module.Flat.isTorsionFree : Module.IsTorsionFree ℝ ℝ := ⟨fun _ h => h.1⟩

theorem CheapReal.IsFormallyReal.instIsReduced : IsReduced ℝ := isReduced_of_noZeroDivisors

theorem CheapReal.MeasureTheory.Measure.quasiMeasurePreserving_smul {r : ℝ} (h : r ≠ 0) :
    Measure.QuasiMeasurePreserving fun x : ℝ => r • x :=
  ⟨measurable_const_mul r, (Real.map_volume_mul_left h).absolutelyContinuous.trans Measure.smul_absolutelyContinuous⟩

theorem CheapReal.MeasureTheory.Measure.IsAddHaarMeasure.isNegInvariant_of_innerRegular : (volume : Measure ℝ).IsNegInvariant :=
  ⟨by simpa [Measure.neg, -Measure.map_neg_eq_self] using Real.map_volume_mul_left (neg_ne_zero.2 one_ne_zero)⟩

theorem Cheap.MeasureTheory.integrable_comp_mul_left_iff {F : Type*} [NormedAddCommGroup F] (g : ℝ → F) {R : ℝ} (h : R ≠ 0) :
    (Integrable fun x => g (R * x)) ↔ Integrable g :=
  (measurableEmbedding_mulLeft₀ h).integrable_map_iff.symm.trans <| by
    --> ⊢ Integrable g (Measure.map (fun x => R * x) volume) ↔ Integrable g volume
    rw [Real.map_volume_mul_left h, integrable_smul_measure (by simpa) ENNReal.ofReal_ne_top]

theorem Cheap.MeasureTheory.Measure.integral_comp_mul_left {F : Type*} [NormedAddCommGroup F] [NormedSpace ℝ F] (g : ℝ → F) (a : ℝ) :
    ∫ x, g (a * x) = |a⁻¹| • ∫ y, g y := by
  obtain rfl | h := eq_or_ne a 0
  --> ⊢ ∫ (x : ℝ), g (0 * x) = |0⁻¹| • ∫ (y : ℝ), g y
  · simp only [zero_mul, inv_zero, abs_zero, zero_smul]
    --> ⊢ ∫ (x : ℝ), g 0 = 0
    by_cases c : CompleteSpace F
    --> c : CompleteSpace F
    exacts [by simp [measureReal_def], integral_of_not_completeSpace c]
  --> h : a ≠ 0
  rw [← (measurableEmbedding_mulLeft₀ h).integral_map, Real.map_volume_mul_left h, integral_smul_measure, ENNReal.toReal_ofReal (abs_nonneg _)]

theorem Cheap.MeasureTheory.Measure.integral_comp_inv_mul_left {F : Type*} [NormedAddCommGroup F] [NormedSpace ℝ F] (g : ℝ → F) (a : ℝ) :
    ∫ x, g (a⁻¹ * x) = |a| • ∫ y, g y := by rw [integral_comp_mul_left, inv_inv]

theorem Cheap.MeasureTheory.Integrable.bdd_mul {α : Type*} {m : MeasurableSpace α} {μ : Measure α} {A : Type*} [NormedRing A] {f g : α → A} {c : ℝ}
    (i : Integrable g μ) (k : AEStronglyMeasurable f μ) (h : ∀ᵐ x ∂μ, ‖f x‖ ≤ c) : Integrable (fun x => f x * g x) μ :=
  (i.norm.const_mul c).mono' (k.mul i.1) (h.mono fun _ h => norm_mul_le_of_le h le_rfl)

theorem Cheap.MeasureTheory.Integrable.mul_bdd {α : Type*} {m : MeasurableSpace α} {μ : Measure α} {A : Type*} [NormedRing A] {f g : α → A} {c : ℝ}
    (i : Integrable f μ) (k : AEStronglyMeasurable g μ) (h : ∀ᵐ x ∂μ, ‖g x‖ ≤ c) : Integrable (fun x => f x * g x) μ :=
  (i.norm.mul_const c).mono' (i.1.mul k) (h.mono fun _ => norm_mul_le_of_le le_rfl)

section
variable {K A : Type*} [NontriviallyNormedField K]

theorem Cheap.HasDerivWithinAt.mul {K : Type*} [NontriviallyNormedField K] {x : K} {s : Set K} {A : Type*} [NormedRing A] [NormedAlgebra K A]
    {c d : K → A} {c' d' : A} (h : HasDerivWithinAt c c' s x) (k : HasDerivWithinAt d d' s x) : HasDerivWithinAt (c * d) (c' * d x + c x * d') s x := by
  have l := (k.continuousWithinAt.mono (sdiff_le (b := {x}))).tendsto
  --> l : Tendsto d (𝓝[s \ {x}] x) (𝓝 (d x))
  rw [hasDerivWithinAt_iff_tendsto_slope] at *
  --> h : Tendsto (slope c x) (𝓝[s \ {x}] x) (𝓝 c');  k : Tendsto (slope d x) (𝓝[s \ {x}] x) (𝓝 d')
  --> ⊢ Tendsto (slope (c * d) x) (𝓝[s \ {x}] x) (𝓝 (c' * d x + c x * d'))
  refine ((h.mul l).add (k.const_mul _)).congr fun y => ?_
  --> y : K  ⊢ slope c x y * d y + c x * slope d x y = slope (c * d) x y
  simp only [slope_def_module, smul_mul_assoc, mul_smul_comm, ← smul_add, sub_mul, mul_sub, sub_add_sub_cancel, Pi.mul_apply]

theorem Cheap.HasDerivAt.fun_pow [NormedCommRing A] [NormedAlgebra K A] {f : K → A} {f' : A} {x : K} (h : HasDerivAt f f' x) (n : ℕ) :
    HasDerivAt (f · ^ n) (n * f x ^ (n - 1) * f') x := by
  induction n with
  --> ⊢ HasDerivAt (fun x => f x ^ 0) (↑0 * f x ^ (0 - 1) * f') x
  | zero => simpa using hasDerivAt_const x (1 : A)
  --> ih : HasDerivAt (fun x => f x ^ n) (↑n * f x ^ (n - 1) * f') x
  --> ⊢ HasDerivAt (fun x => f x ^ (n + 1)) (↑(n + 1) * f x ^ (n + 1 - 1) * f') x
  | succ n ih => simp only [pow_succ]; /-> ⊢ HasDerivAt (fun x => f x ^ n * f x) (↑(n + 1) * f x ^ (n + 1 - 1) * f') x -/ exact (ih.fun_mul h).congr_deriv (by cases n <;> push_cast <;> ring)

theorem Cheap.hasDerivAt_pow (n : ℕ) (x : K) : HasDerivAt (· ^ n) (n * x ^ (n - 1)) x := ((hasDerivAt_id' x).fun_pow n).congr_deriv (mul_one _)

theorem Aux.inverse {f g : K → K} {f' a : K} (hg : ContinuousAt g a) (hf : HasDerivAt f f' (g a)) (n : f' ≠ 0) (h : ∀ᶠ y in 𝓝 a, f (g y) = y) :
    HasDerivAt g f'⁻¹ a := by
  rw [hasDerivAt_iff_tendsto_slope] at *
  --> hf : Tendsto (slope f (g a)) (𝓝[≠] g a) (𝓝 f')  ⊢ Tendsto (slope g a) (𝓝[≠] a) (𝓝 f'⁻¹)
  have e := h.self_of_nhds
  --> e : f (g a) = a
  replace h := eventually_nhdsWithin_of_eventually_nhds (s := {a}ᶜ) h
  --> h : ∀ᶠ (x : K) in 𝓝[≠] a, f (g x) = x
  refine ((hf.inv₀ n).comp (tendsto_nhdsWithin_iff.2 ⟨hg.continuousWithinAt, ?_⟩)).congr' (h.mono fun y k => ?_)
  --> ⊢ ∀ᶠ (n : K) in 𝓝[≠] a, g n ∈ {g a}ᶜ
  · filter_upwards [h, self_mem_nhdsWithin] with y k n z using n (k.symm.trans ((congrArg f z).trans e))
  --> y : K;  k : f (g y) = y  ⊢ ((fun x => (slope f (g a) x)⁻¹) ∘ g) y = slope g a y
  simp only [Function.comp, slope_def_field, inv_div, k, e]

end

theorem Cheap.Complex.hasDerivAt_log {z : ℂ} (h : z ∈ Complex.slitPlane) : HasDerivAt Complex.log z⁻¹ z :=
  have n := Complex.slitPlane_ne_zero h
  Aux.inverse (continuousAt_clog h) ((Complex.hasDerivAt_exp _).congr_deriv (Complex.exp_log n)) n ((eventually_ne_nhds n).mono @Complex.exp_log)

theorem Cheap.Real.hasDerivAt_log {x : ℝ} (h : x ≠ 0) : HasDerivAt Real.log x⁻¹ x := by
  have k {x : ℝ} (p : 0 < x) := Aux.inverse (Real.continuousAt_log p.ne') ((Real.hasDerivAt_exp _).congr_deriv (Real.exp_log p)) p.ne'
    ((lt_mem_nhds p).mono @Real.exp_log)
  --> k : ∀ {x : ℝ}, 0 < x → HasDerivAt Real.log x⁻¹ x
  exact h.lt_or_gt.elim (fun p => by simpa [Function.comp_def] using (k (neg_pos.2 p)).comp x (hasDerivAt_neg x)) k

theorem Cheap.IsLocalMin.hasDerivAt_eq_zero {f : ℝ → ℝ} {f' a : ℝ} (h : IsLocalMin f a) (d : HasDerivAt f f' a) : f' = 0 := by
  rw [hasDerivAt_iff_tendsto_slope_left_right, slope_fun_def_field] at d
  --> d : Tendsto (fun b => (f b - f a) / (b - a)) (𝓝[<] a) (𝓝 f') ∧ Tendsto (fun b => (f b - f a) / (b - a)) (𝓝[>] a) (𝓝 f')
  refine (le_of_tendsto d.1 ?_).antisymm (ge_of_tendsto d.2 ?_) <;> filter_upwards [nhdsWithin_le_nhds h, self_mem_nhdsWithin] with y p q
  --> y : ℝ;  p : f a ≤ f y;  q : y ∈ Iio a  ⊢ (f y - f a) / (y - a) ≤ 0
  exacts [div_nonpos_of_nonneg_of_nonpos (sub_nonneg.2 p) (sub_neg.2 q).le, div_nonneg (sub_nonneg.2 p) (sub_pos.2 q).le]

theorem Aux.mono {H : ℝ → ℝ} {a b : ℝ} {S : Set ℝ} (l : a ≤ b) (c : ContinuousOn H (Icc a b)) (hS : S.Countable)
    (h : ∀ x, x ∉ S ∧ x ∈ Ico a b → ∀ᶠ u in 𝓝[>] x, H x ≤ H u) : H a ≤ H b := by
  by_contra! k
  --> k : H b < H a  ⊢ False
  obtain ⟨y, n, p, q⟩ := (volume.dense_of_ae ((hS.image H).ae_notMem _)).exists_between k
  --> y : ℝ;  n : y ∈ {x | x ∉ H '' S};  p : H b < y;  q : y < H a
  obtain ⟨x, ⟨m, rfl⟩, g⟩ := (isCompact_Icc.of_isClosed_subset (c.preimage_isClosed_of_isClosed isClosed_Icc (isClosed_singleton (x := y)))
    inter_subset_left).exists_isGreatest (intermediate_value_Icc' l c ⟨p.le, q.le⟩)
  --> x : ℝ;  m : x ∈ Icc a b;  n : H x ∈ {x | x ∉ H '' S};  p : H b < H x;  q : H x < H a
  --> g : x ∈ upperBounds (Icc a b ∩ H ⁻¹' {H x})
  have e := m.2.lt_of_ne fun e => p.ne (by rw [e])
  --> e : x < b
  obtain ⟨u, r, s, t⟩ := ((h x ⟨fun s => n ⟨x, s, rfl⟩, m.1, e⟩).and (Ioc_mem_nhdsGT e)).exists
  --> u : ℝ;  r : H x ≤ H u;  s : x < u;  t : u ≤ b
  have i := Icc_subset_Icc_left (b := b) (m.1.trans s.le)
  --> i : Icc u b ⊆ Icc a b
  obtain ⟨v, m, e⟩ := intermediate_value_Icc' t (c.mono i) ⟨p.le, r⟩
  --> v : ℝ;  m : v ∈ Icc u b;  e : H v = H x
  exact (m.1.trans (g ⟨i m, e⟩)).not_gt s

theorem Aux.sub_le {g f : ℝ → ℝ} {a b : ℝ} {S : Set ℝ} (l : a ≤ b) (hS : S.Countable) (c : ContinuousOn g (Icc a b))
    (d : ∀ x ∈ Ioo a b \ S, HasDerivAt g (f x) x) (i : IntegrableOn f (Ioc a b)) : g b - g a ≤ ∫ y in Ioc a b, f y := by
  refine le_of_forall_pos_le_add fun ε p => ?_
  --> ε : ℝ;  p : 0 < ε  ⊢ g b - g a ≤ (∫ (y : ℝ) in Ioc a b, f y) + ε
  obtain ⟨G, lt, semi, i, top, h⟩ := exists_lt_lowerSemicontinuous_integral_lt f i p
  --> G : ℝ → EReal;  lt : ∀ (x : ℝ), ↑(f x) < G x;  semi : LowerSemicontinuous G
  --> i : Integrable (fun x => (G x).toReal) (volume.restrict (Ioc a b))
  --> top : ∀ᵐ (x : ℝ) ∂volume.restrict (Ioc a b), G x < ⊤
  --> h : ∫ (x : ℝ) in Ioc a b, (G x).toReal < (∫ (x : ℝ) in Ioc a b, f x) + ε
  have := mono l ((intervalIntegral.continuous_primitive (fun _ _ => i.intervalIntegrable) a).continuousOn.fun_sub c) (hS.insert a) fun t ⟨n, p, q⟩ => by
    --> t : ℝ;  x✝ : t ∉ insert a S ∧ t ∈ Ico a b;  n : t ∉ insert a S;  p : a ≤ t;  q : t < b
    --> ⊢ ∀ᶠ (u : ℝ) in 𝓝[>] t, ∫ (x : ℝ) in a..t, (G x).toReal ∂volume.restrict (Ioc a b) - g t ≤ ∫ (x : ℝ) in a..u, (G x).toReal ∂volume.restrict (Ioc a b) - g u
    obtain ⟨y, r, s⟩ := EReal.lt_iff_exists_real_btwn.1 (lt t)
    --> y : ℝ;  r : ↑(f t) < ↑y;  s : ↑y < G t
    obtain ⟨v, e, k⟩ := exists_Ico_subset_of_mem_nhds (semi t _ s) ⟨b, q⟩
    --> v : ℝ;  e : t < v;  k : Ico t v ⊆ {x | (fun x' => (fun x1 x2 => G x1 > x2) x' ↑y) x}
    filter_upwards [Ioo_mem_nhdsGT e, Ioc_mem_nhdsGT q, (hasDerivAt_iff_tendsto_slope_left_right.1
      (d t ⟨⟨p.lt_of_ne' (not_or.1 n).1, q⟩, (not_or.1 n).2⟩)).2.eventually_le_const (EReal.coe_lt_coe_iff.1 r)] with u e q r
    --> u : ℝ;  e : u ∈ Ioo t v;  q : u ∈ Ioc t b;  r : slope g t u ≤ y
    have m := setIntegral_mono_on_ae (integrable_const y).integrableOn i.integrableOn (measurableSet_Ioc (a := t) (b := u)) <| top.mono fun x h m =>
      EReal.toReal_le_toReal (k ⟨m.1.le, m.2.trans_lt e.2⟩).out.le (EReal.coe_ne_bot y) h.ne
    --> m : ∫ (x : ℝ) in Ioc t u, y ∂volume.restrict (Ioc a b) ≤ ∫ (x : ℝ) in Ioc t u, (G x).toReal ∂volume.restrict (Ioc a b)
    rw [setIntegral_const, measureReal_restrict_apply measurableSet_Ioc, inter_eq_left.2 (Ioc_subset_Ioc p q.2), Real.volume_real_Ioc_of_le e.1.le,
      ← intervalIntegral.integral_of_le e.1.le, ← intervalIntegral.integral_interval_sub_left (a := a) i.intervalIntegrable i.intervalIntegrable, smul_eq_mul] at m
    --> m : (u - t) * y ≤ ∫ (x : ℝ) in a..u, (G x).toReal ∂volume.restrict (Ioc a b) - ∫ (x : ℝ) in a..t, (G x).toReal ∂volume.restrict (Ioc a b)
    rw [slope_def_field, div_le_iff₀' (sub_pos.2 e.1)] at r
    --> r : g u - g t ≤ (u - t) * y
    linarith only [m, r]
  --> this : ∫ (x : ℝ) in a..a, (G x).toReal ∂volume.restrict (Ioc a b) - g a ≤ ∫ (x : ℝ) in a..b, (G x).toReal ∂volume.restrict (Ioc a b) - g b
  rw [intervalIntegral.integral_same, intervalIntegral.integral_of_le l, Measure.restrict_restrict_of_subset le_rfl] at this
  --> this : 0 - g a ≤ ∫ (x : ℝ) in Ioc a b, (G x).toReal ∂volume - g b
  linarith

theorem CheapReal.MeasureTheory.integral_eq_of_hasDerivAt_off_countable (g f : ℝ → ℝ) {a b : ℝ} {S : Set ℝ} (h : S.Countable)
    (c : ContinuousOn g (uIcc a b)) (d : ∀ x ∈ Ioo (min a b) (max a b) \ S, HasDerivAt g (f x) x) (i : IntervalIntegrable f volume a b) :
    ∫ x in a..b, f x = g b - g a := by
  have p := Aux.sub_le min_le_max h c d i.def'
  --> p : g (max a b) - g (min a b) ≤ ∫ (y : ℝ) in Ioc (min a b) (max a b), f y
  have q := Aux.sub_le min_le_max h c.neg (fun x m => (d x m).neg) i.def'.neg
  --> q : (-g) (max a b) - (-g) (min a b) ≤ ∫ (y : ℝ) in Ioc (min a b) (max a b), -f y
  simp only [integral_neg, Pi.neg_apply] at q
  --> q : -g (max a b) - -g (min a b) ≤ -∫ (a : ℝ) in Ioc (min a b) (max a b), f a
  rcases le_total a b with l | l
  --> l : a ≤ b
  · rw [min_eq_left l, max_eq_right l] at p q; rw [intervalIntegral.integral_of_le l]; /-> p : g b - g a ≤ ∫ (y : ℝ) in Ioc a b, f y;  q : -g b - -g a ≤ -∫ (a : ℝ) in Ioc a b, f a  ⊢ ∫ (x : ℝ) in Ioc a b, f x ∂volume = g b - g a -/ linarith
  --> l : b ≤ a
  · rw [min_eq_right l, max_eq_left l] at p q; rw [intervalIntegral.integral_of_ge l]; /-> p : g a - g b ≤ ∫ (y : ℝ) in Ioc b a, f y;  q : -g a - -g b ≤ -∫ (a : ℝ) in Ioc b a, f a  ⊢ -∫ (x : ℝ) in Ioc b a, f x ∂volume = g b - g a -/ linarith

theorem CheapReal.intervalIntegral.integral_eq_sub_of_hasDerivAt {a b : ℝ} [CompleteSpace ℝ] {g f : ℝ → ℝ}
    (d : ∀ x ∈ uIcc a b, HasDerivAt g (f x) x) (i : IntervalIntegrable f volume a b) : ∫ x in a..b, f x = g b - g a :=
  integral_eq_of_hasDerivAt_off_countable g f countable_empty (HasDerivAt.continuousOn d) (fun x m => d x (Ioo_subset_Icc_self m.1)) i

theorem Cheap.integral_pow {a b : ℝ} (n : ℕ) : ∫ x in a..b, x ^ n = (b ^ (n + 1) - a ^ (n + 1)) / (n + 1) :=
  (intervalIntegral.integral_eq_sub_of_hasDerivAt (fun x _ => ((hasDerivAt_pow (n + 1) x).div_const _).congr_deriv (by
    --> ⊢ ↑(n + 1) * x ^ (n + 1 - 1) / (↑n + 1) = x ^ n
    rw [Nat.cast_succ]; exact mul_div_cancel_left₀ _ n.cast_add_one_ne_zero)) ((continuous_pow n).intervalIntegrable ..)).trans (sub_div ..).symm

theorem Cheap.intervalIntegral.integral_comp_mul_deriv' {a b : ℝ} {f f' g : ℝ → ℝ} (d : ∀ x ∈ uIcc a b, HasDerivAt f (f' x) x)
    (h : ContinuousOn f' (uIcc a b)) (k : ContinuousOn g (f '' uIcc a b)) : ∫ x in a..b, (g ∘ f) x * f' x = ∫ x in f a..f b, g x := by
  have c := HasDerivAt.continuousOn d
  --> c : ContinuousOn f (uIcc a b)
  obtain ⟨G, k, e⟩ : ∃ G, Continuous G ∧ EqOn g G (f '' uIcc a b) := by
    rw [c.image_uIcc] at *
    --> k : ContinuousOn g (uIcc (sInf (f '' uIcc a b)) (sSup (f '' uIcc a b)))
    --> ⊢ ∃ G, Continuous G ∧ EqOn g G (uIcc (sInf (f '' uIcc a b)) (sSup (f '' uIcc a b)))
    exact ⟨_, k.comp_continuous (continuous_projIcc (h := min_le_max)).subtype_val fun _ => Subtype.prop _, fun x m => by
      --> x : ℝ;  m : x ∈ uIcc (sInf (f '' uIcc a b)) (sSup (f '' uIcc a b))
      --> ⊢ g x = (g ∘ fun x => ↑(projIcc (min (sInf (f '' uIcc a b)) (sSup (f '' uIcc a b))) (max (sInf (f '' uIcc a b)) (sSup (f '' uIcc a b))) ⋯ x)) x
      rw [Function.comp, projIcc_of_mem _ m]⟩
  rw [intervalIntegral.integral_congr (e.mono (intermediate_value_uIcc c)), intervalIntegral.integral_congr (f := fun x => (g ∘ f) x * _) (g := fun x => G (f x) * f' x)
    fun x m => congrArg (· * _) (e ⟨x, m, rfl⟩), intervalIntegral.integral_eq_sub_of_hasDerivAt
    (fun x m => (k.integral_hasStrictDerivAt (f a) _).hasDerivAt.comp x (d x m)) ((k.comp_continuousOn c).mul h).intervalIntegrable]
  --> ⊢ ((fun u => ∫ (x : ℝ) in f a..u, G x) ∘ f) b - ((fun u => ∫ (x : ℝ) in f a..u, G x) ∘ f) a = ∫ (x : ℝ) in f a..f b, G x
  simp

open Complex in
theorem Cheap.Complex.norm_log_sub_logTaylor_le (n : ℕ) {z : ℂ} (h : ‖z‖ < 1) :
    ‖log (1 + z) - logTaylor (n + 1) z‖ ≤ ‖z‖ ^ (n + 1) * (1 - ‖z‖)⁻¹ / (n + 1) := by
  obtain ⟨c, u, e⟩ := exists_norm_eq_mul_self (log (1 + z) - logTaylor (n + 1) z)
  --> c : ℂ;  u : ‖c‖ = 1
  --> e : ↑‖log (1 + z) - logTaylor (n + 1) z‖ = c * (log (1 + z) - logTaylor (n + 1) z)
  have l {t : ℝ} (m : t ∈ Icc 0 1) : ‖t * z‖ ≤ ‖z‖ := (norm_mul ..).trans_le (mul_le_of_le_one_left (norm_nonneg _) ((Complex.norm_of_nonneg m.1).trans_le m.2))
  have d (t : ℝ) (m : t ∈ Icc 0 1) := (((hasDerivAt_log_sub_logTaylor n (mem_slitPlane_of_norm_lt_one ((l m).trans_lt h))).comp (t : ℂ)
    (hasDerivAt_mul_const z)).const_mul c).real_of_complex.fun_sub ((hasDerivAt_pow (n + 1) t).const_mul (‖z‖ ^ (n + 1) * (1 - ‖z‖)⁻¹ / (n + 1)))
  --> d : ∀ t ∈ Icc 0 1, HasDerivAt (fun i => (c * ((fun z => log (1 + z) - logTaylor (n + 1) z) ∘ fun x => x * z) ↑i).re - ‖z‖ ^ (n + 1) * (1 - ‖z‖)⁻¹ / (↑n + 1) * i ^ (n + 1)) ((c * ((-(↑t * z)) ^ n * (1 + ↑t * z)⁻¹ * z)).re - ‖z‖ ^ (n + 1) * (1 - ‖z‖)⁻¹ / (↑n + 1) * (↑(n + 1) * t ^ (n + 1 - 1))) t
  obtain ⟨t, m, k⟩ := exists_hasDerivAt_eq_slope _ _ one_pos (HasDerivAt.continuousOn d) fun t m => d t (Ioo_subset_Icc_self m)
  --> t : ℝ;  m : t ∈ Ioo 0 1
  --> k : (c * ((-(↑t * z)) ^ n * (1 + ↑t * z)⁻¹ * z)).re - ‖z‖ ^ (n + 1) * (1 - ‖z‖)⁻¹ / (↑n + 1) * (↑(n + 1) * t ^ (n + 1 - 1)) = ((c * ((fun z => log (1 + z) - logTaylor (n + 1) z) ∘ fun x => x * z) ↑1).re - ‖z‖ ^ (n + 1) * (1 - ‖z‖)⁻¹ / (↑n + 1) * 1 ^ (n + 1) - ((c * ((fun z => log (1 + z) - logTaylor (n + 1) z) ∘ fun x => x * z) ↑0).re - ‖z‖ ^ (n + 1) * (1 - ‖z‖)⁻¹ / (↑n + 1) * 0 ^ (n + 1))) / (1 - 0)
  simp only [Function.comp, ofReal_one, ofReal_zero, one_mul, zero_mul, add_zero, log_one, logTaylor_at_zero, sub_zero, mul_zero, zero_re, ← e, ofReal_re,
    one_pow, mul_one, zero_pow n.succ_ne_zero, div_one] at k
  --> k : … = ‖log (1 + z) - logTaylor (n + 1) z‖ - …
  grw [← sub_nonpos, ← k, sub_nonpos, re_le_norm, Nat.cast_succ, ← mul_assoc (_ / _), div_mul_cancel₀ _ n.cast_add_one_ne_zero]
  --> ⊢ ‖c * ((-(↑t * z)) ^ n * (1 + ↑t * z)⁻¹ * z)‖ ≤ ‖z‖ ^ (n + 1) * (1 - ‖z‖)⁻¹ * t ^ (n + 1 - 1)
  simp only [norm_mul, norm_pow, norm_neg, norm_inv, u, Complex.norm_of_nonneg m.1.le]
  --> ⊢ 1 * ((t * ‖z‖) ^ n * ‖1 + ↑t * z‖⁻¹ * ‖z‖) ≤ ‖z‖ ^ (n + 1) * (1 - ‖z‖)⁻¹ * t ^ (n + 1 - 1)
  have := m.1
  --> this : 0 < t
  grw [inv_anti₀ (sub_pos.2 h) ((sub_le_sub norm_one.ge (l (Ioo_subset_Icc_self m))).trans (norm_sub_le_norm_add ..))]
  --> ⊢ 1 * ((t * ‖z‖) ^ n * (1 - ‖z‖)⁻¹ * ‖z‖) ≤ ‖z‖ ^ (n + 1) * (1 - ‖z‖)⁻¹ * t ^ (n + 1 - 1)
  exact le_of_eq (by push_cast; /-> ⊢ 1 * ((t * ‖z‖) ^ n * (1 - ‖z‖)⁻¹ * ‖z‖) = ‖z‖ ^ (n + 1) * (1 - ‖z‖)⁻¹ * t ^ n -/ ring)

theorem Cheap.strictMono_of_hasDerivAt_pos {f f' : ℝ → ℝ} (d : ∀ x, HasDerivAt f (f' x) x) (p : ∀ x, 0 < f' x) : StrictMono f := fun _ _ l =>
  have ⟨t, _, k⟩ := exists_hasDerivAt_eq_slope f f' l (HasDerivAt.continuousOn fun x _ => d x) fun x _ => d x
  sub_pos.1 ((div_pos_iff_of_pos_right (sub_pos.2 l)).1 (k ▸ p t))
end

section -- Pack.Linear
/-! Cutting planes that the kernel checks quickly: a linear form in the atoms `v` is known by its value `p - n` at the powers of `B`,
as long as `B` exceeds a bound `s` on its coefficients. -/

namespace Cut
open Finset

theorem arg {α β : Type} (f : α → β) {x y} (h : x = y) : f x = f y := h ▸ rfl

theorem arg₁ {α β γ : Type} (f : α → β → γ) {x y} (h : x = y) (u) : f x u = f y u := h ▸ rfl

theorem arg₂ {α β γ : Type} (f : α → β → γ) {x y} (h : x = y) {u v} (k : u = v) : f x u = f y v := h ▸ k ▸ rfl

def B : ℕ := Nat.pow 2 512

def dot (c w : ℕ → ℤ) (k : ℕ) : ℤ := ∑ i ∈ range k, c i * w i

theorem dot_zero {c w : ℕ → ℤ} {k : ℕ} (h : dot c (B ^ ·) k = 0) (hc : ∀ i, |c i| < B) : dot c w k = 0 := by
  induction k generalizing c w with
  --> h : dot c (fun x => ↑B ^ x) 0 = 0  ⊢ dot c w 0 = 0
  | zero => rfl
  | succ k ih =>
    --> ih : ∀ {c w : ℕ → ℤ}, dot c (fun x => ↑B ^ x) k = 0 → (∀ (i : ℕ), |c i| < ↑B) → dot c w k = 0
    --> h : dot c (fun x => ↑B ^ x) (k + 1) = 0  ⊢ dot c w (k + 1) = 0
    simp only [dot, sum_range_succ', pow_succ, ← mul_assoc, ← sum_mul, pow_zero, mul_one] at h ih ⊢
    --> h : (∑ i ∈ range k, c (i + 1) * ↑B ^ i) * ↑B + c 0 = 0
    --> ih : ∀ {c w : ℕ → ℤ}, ∑ x ∈ range k, c x * ↑B ^ x = 0 → (∀ (i : ℕ), |c i| < ↑B) → ∑ i ∈ range k, c i * w i = 0
    --> ⊢ ∑ k ∈ range k, c (k + 1) * w (k + 1) + c 0 * w 0 = 0
    have z : c 0 = 0 := Int.eq_zero_of_abs_lt_dvd ((Int.dvd_add_right (dvd_mul_left ..)).1 (h ▸ dvd_zero _)) (hc 0)
    simp only [z, zero_mul, add_zero, mul_eq_zero, ((abs_nonneg _).trans_lt (hc 0)).ne', or_false] at h ⊢
    --> h : ∑ i ∈ range k, c (i + 1) * ↑B ^ i = 0  ⊢ ∑ k ∈ range k, c (k + 1) * w (k + 1) = 0
    exact ih h fun _ => hc _

def Is (v : List ℤ) (x : ℤ) (p n s : ℕ) : Prop :=
  ∃ c, dot c (v[·]?.getD 0) v.length = x ∧ dot c (B ^ ·) v.length = p - n ∧ ∀ i, |c i| ≤ s

variable {v : List ℤ} {x : ℤ} {p n s : ℕ} (a : Is v x p n s) {y : ℤ} {q m t : ℕ} (b : Is v y q m t)

theorem first : v.drop 0 = v := rfl

theorem next {i w} (h : v.drop i = x :: w) : v.drop i.succ = w := by rw [← List.tail_drop, h]; /-> ⊢ (x :: w).tail = w -/ rfl

theorem atom {i w} (h : v.drop i = x :: w) : Is v x (B.pow i) 0 1 := by
  obtain ⟨hi, rfl⟩ := List.getElem?_eq_some_iff.1 (List.head?_drop.symm.trans (congrArg _ h))
  --> hi : i < v.length;  h : List.drop i v = v[i] :: w  ⊢ Is v v[i] (B.pow i) 0 1
  exact ⟨fun j => if j = i then 1 else 0, by simp [dot, hi], by simp [dot, hi], fun j => by dsimp only; /-> j : ℕ  ⊢ |if j = i then 1 else 0| ≤ ↑1 -/ split <;> decide⟩

theorem nonneg (h : x = 0) : 0 ≤ x := h.ge

theorem nonpos (h : x = 0) : 0 ≤ -x := by simp [h]

theorem number (h : x = y) : x = y * 1 := by simp [h]

theorem left {k} (h : x = k * 1) : x * y = k * y := by simp [h]

theorem right {k} (h : x = k * 1) : y * x = k * y := by simp [h, mul_comm]

theorem scale (k) (h : 0 ≤ x) : 0 ≤ Int.ofNat k * x := mul_nonneg (Int.natCast_nonneg k) h

theorem round (h : 0 ≤ x) {g r} (e : x = Int.ofNat g * y + Int.ofNat r * 1) (l : g.ble r = false) : 0 ≤ y := by
  have : (r : ℤ) < g := by simpa [← Bool.not_eq_true] using l
  simp only [Int.ofNat_eq_natCast] at e
  --> e : x = ↑g * y + ↑r * 1
  nlinarith

theorem absurd (h : 0 ≤ x) {k} (e : x = Int.negSucc k * 1) : False := by simp [e] at h

include a

theorem cast (h : y = x) : Is v y p n s := h ▸ a

theorem neg : Is v (-x) n p s :=
  let ⟨c, h⟩ := a
  ⟨-c, by simp_all [dot]⟩

theorem mul (k) : Is v (Int.ofNat k * x) (k.mul p) (k.mul n) (k.mul s) :=
  let ⟨c, h⟩ := a
  ⟨(k * c ·), by simp_all [dot, mul_assoc, ← mul_sum, mul_sub, mul_le_mul_of_nonneg_left]⟩

theorem mul' (k : ℕ) : Is v (Int.negSucc k * x) (k.succ.mul n) (k.succ.mul p) (k.succ.mul s) :=
  cast (neg (mul a k.succ)) (Int.neg_mul (.ofNat k.succ) x)

include b

theorem add : Is v (x + y) (p.add q) (n.add m) (s.add t) :=
  let ⟨⟨c, _, _, hc⟩, d, _, _, hd⟩ := And.intro a b
  ⟨c + d, by simp_all [dot, add_mul, sum_add_distrib, sub_add_sub_comm, fun i => (abs_add_le ..).trans (add_le_add (hc i) (hd i))]⟩

theorem sub : Is v (x - y) (p.add m) (n.add q) (s.add t) := add a (neg b)

theorem equal (e : (p.add m).beq (n.add q) = true) (l : B.ble (s.add t) = false) : x = y := by
  obtain ⟨c, h, hB, hc⟩ := sub a b
  --> c : ℕ → ℤ;  h : dot c (fun x => v[x]?.getD 0) v.length = x - y
  --> hB : dot c (fun x => ↑B ^ x) v.length = ↑(p.add m) - ↑(n.add q);  hc : ∀ (i : ℕ), |c i| ≤ ↑(s.add t)
  rw [Nat.eq_of_beq_eq_true e, sub_self] at hB
  --> hB : dot c (fun x => ↑B ^ x) v.length = 0
  rw [← sub_eq_zero, ← h, dot_zero hB fun i => (hc i).trans_lt (Int.ofNat_lt.2 (by simpa [← Bool.not_eq_true] using l))]

end Cut

theorem Farkas.Q.same (v x y a b) (h : ((sub v x y a b).rec fun p n _ => p.beq n : Bool)) : x = y := by
  generalize sub v x y a b = c at h
  --> c : Q v (x - y);  h : rec (fun p n x => p.beq n) c = true
  rw [← sub_eq_zero, ← c.eq, c.p.val_eq v c.n h, sub_self]
end

section -- Pack.Omega
/-! Turns the refutations that `omega` writes into the cutting planes of `Pack.Linear`. -/

namespace Pack.Omega
open Lean

def rule (name : Name) (args : Array Expr) := mkAppN (mkConst (`Cut ++ name)) args
def plus := mkApp2 (mkConst ``Nat.add)
def times := mkApp2 (mkConst ``Nat.mul)
def succ := mkApp (mkConst ``Nat.succ)

def int : Int → Expr
  | .ofNat k => .app (mkConst ``Int.ofNat) (mkRawNatLit k)
  | .negSucc k => .app (mkConst ``Int.negSucc) (mkRawNatLit k)

structure Form where
  coeffs : List Int
  (v x p n s proof : Expr)

partial def atoms (v rest i h : Expr) (unit : List Int) : List Form :=
  match_expr rest with
  | List.cons _ x w =>
    ⟨unit, v, x, mkApp2 (mkConst ``Nat.pow) (mkConst `Cut.B) i, toExpr 0, toExpr 1, rule `atom #[v, x, i, w, h]⟩ ::
      atoms v w (succ i) (rule `next #[v, x, i, w, h]) unit.rotateRight
  | _ => []

namespace Form
variable (a b : Form)

def args := #[a.x, a.p, a.n, a.s, a.proof]
def use (name : Name) (args : Array Expr) := rule name (#[a.v] ++ a.args ++ args)
def cast (x h : Expr) := { a with x, proof := a.use `cast #[x, h] }
def neg : Form := ⟨a.coeffs.map (-·), a.v, mkIntNeg a.x, a.n, a.p, a.s, a.use `neg #[]⟩
def add : Form := ⟨a.coeffs.zipWith (· + ·) b.coeffs, a.v, mkIntAdd a.x b.x, plus a.p b.p, plus a.n b.n, plus a.s b.s, a.use `add b.args⟩
def sub := { a.add b.neg with x := mkIntSub a.x b.x, proof := a.use `sub b.args }
def equal := a.use `equal (b.args ++ #[reflBoolTrue, reflBoolFalse])
def constant? := if a.coeffs.tail.all (· == 0) then a.coeffs.head? else none

def mul (k : Int) : Form :=
  let (name, size, b) := if k < 0 then (`mul', succ (int k).appArg!, a.neg) else (`mul, (int k).appArg!, a)
  ⟨a.coeffs.map (k * ·), a.v, mkIntMul (int k) a.x, times size b.p, times size b.n, times size a.s, a.use name #[(int k).appArg!]⟩

end Form

structure Bound extends Form where nonneg : Expr

namespace Bound
variable (a b : Bound)

def plus : Bound := ⟨a.add b.toForm, mkApp4 (mkConst ``Int.add_nonneg) a.x b.x a.nonneg b.nonneg⟩
def scale (k : Nat) : Bound := if k = 1 then a else ⟨a.mul k, rule `scale #[a.x, mkRawNatLit k, a.nonneg]⟩
def best := if a.coeffs < b.coeffs then a else b

end Bound

variable (one : Form) (vars : List Form)

def round (g : Nat) (a : Bound) : Bound := if g ≤ 1 then a else
  let r := (a.coeffs.head! % g).toNat
  let y := (vars.zip a.coeffs.tail).foldl (fun y (x, c) => if c = 0 then y else y.add (x.mul (c / g))) (one.mul (a.coeffs.head! / g))
  ⟨y, rule `round #[a.x, y.x, a.nonneg, mkRawNatLit g, mkRawNatLit r, a.equal ((y.mul g).add (one.mul r)), reflBoolFalse]⟩

def product (side : Name) (x : Expr) (a b : Form) : Option Form :=
  a.constant?.map fun k => (b.mul k).cast x (rule side #[a.x, b.x, int k, a.equal (one.mul k)])

partial def form (h : Expr) : Option Form := do
  match_expr (meta := false) h with
  | id type refl =>
    let k ← (type.appArg!.getArg! 0 |>.getArg! 0).int?
    (one.mul k).cast refl.appArg! (rule `number #[refl.appArg!, int k, refl])
  | Eq.symm _ _ _ h => vars[h.getAppNumArgs - 2]?
  | Eq.trans _ x _ _ f g =>
    if g.appArg!.isAppOf ``Omega.LinearCombo.coordinate_eval then return ← vars[← (g.appArg!.getArg! 0).nat?]?
    match_expr (meta := false) f with
    | Omega.Int.neg_congr _ _ a => (← form a).neg
    | Omega.Int.add_congr _ _ _ _ a b => (← form a).add (← form b)
    | Omega.Int.sub_congr _ _ _ _ a b => (← form a).sub (← form b)
    | Omega.Int.mul_congr _ _ _ _ a b =>
      let (a, b) := (← form a, ← form b)
      product one `left x a b <|> product one `right x b a
    | _ => (← form g).cast x f
  | _ => none

def scaled (k : Int) (f : List (Option Bound)) := (if k < 0 then f.reverse else f).map (·.map (·.scale k.natAbs))

/-- The lower and the upper bound of a constraint. A `bmod` step only names an integer combination of the atoms. -/
partial def bounds (h : Expr) : Option (List (Option Bound)) := do
  match_expr (meta := false) h with
  | Omega.Constraint.addInequality_sat _ _ _ h => return [some ⟨← form one vars h.appArg!, h.getRevArg! 1⟩, none]
  | Omega.Constraint.addEquality_sat _ _ _ h =>
    let a ← form one vars (h.getRevArg! 1).appArg!
    return [some ⟨a, rule `nonneg #[a.x, h.appArg!]⟩, some ⟨a.neg, rule `nonpos #[a.x, h.appArg!]⟩]
  | Omega.tidy_sat _ x _ h =>
    let x : Omega.IntList ← (← x.listLit?).2.mapM (·.int?)
    (scaled (if x.leading < 0 then -1 else 1) (← bounds h)).map (·.map (round one vars x.gcd))
  | Omega.Constraint.combine_sat' _ _ _ _ f g => (← bounds f).zipWith (Option.merge .best) (← bounds g)
  | Omega.combo_sat' _ _ a _ b _ _ f g => (scaled (← a.int?) (← bounds f)).zipWith (Bound.plus <$> · <*> ·) (scaled (← b.int?) (← bounds g))
  | Omega.bmod_sat _ _ _ _ _ _ _ h => bounds h
  | _ => none

def refutation (h : Expr) : Option Expr := do
  let_expr Omega.Constraint.not_sat'_of_isImpossible _ _ _ v h := h | none
  let xs := mkIntLit 1 :: (← v.appArg!.listLit?).2.map fun x => if x.isAppOf ``Omega.bmod_div_term then int 0 else x
  let v := xs.foldr (mkApp3 (mkConst ``List.cons [0]) Int.mkType) (toExpr ([] : List Int))
  let one :: vars := atoms v v (toExpr 0) (rule `first #[v]) (1 :: xs.tail.map fun _ => 0) | none
  let [low, high] ← bounds one vars h | none
  [low, high, Bound.plus <$> low <*> high].findSome? fun a : Option Bound => do
    let a ← a
    let .negSucc k ← a.constant? | none
    rule `absurd #[a.x, a.nonneg, mkRawNatLit k, a.equal (one.mul (.negSucc k))]

def prune (h : Expr) : Expr :=
  let_expr Or.elim _ _ c _ f g := h | h
  [f, g].find? (fun f => c.isFalse && f.isLambda && !f.bindingBody!.hasLooseBVar 0) |>.elim h (·.bindingBody!.lowerLooseBVars 1 1)

end Pack.Omega

/-! Turns the identities that `ring` proves into computations with `Farkas.Q`. They are first tested at a random point. -/

namespace Pack.Ring
open Lean

def hole (i : Nat) := Expr.fvar ⟨.num `x i⟩
def call (n : Name) (a : Array Expr := #[]) := mkAppN (.app (mkConst (`Farkas.Q ++ n)) (hole 0)) a
def primes := (Array.range' 2 2800).filter (·.gcd 614889782588491410 == 1)

structure Value where (term : Expr) (sample : Rat) (constant := true) deriving Inhabited

/-- Hole 0 is the valuation, and hole `i + 1` says that it is right about atom `i`. -/
partial def reify (e : Expr) : StateM (Std.HashMap Expr Value × Array Expr) Value := do
  if let some r := (← get).1[e]? then return r
  let atom : StateM (Std.HashMap Expr Value × Array Expr) Value := modifyGet fun (c, a) =>
    (⟨call `var #[mkRawNatLit primes[a.size]!, e, hole (a.size + 1)], (mixHash e.hash (hash a.size)).toNat, false⟩, c, a.push e)
  let two (o : Name) (f : Rat → Rat → Rat) (x y z : Expr) := do
    let (a, b) := (← reify x, ← reify z)
    return Value.mk (call o #[x, y, a.term, b.term]) (f a.sample b.sample) (a.constant && b.constant)
  let r ← show StateM _ Value from do
    if let some c := e.nat? then return ⟨[call `zero, call `one].getD c (call `lit #[mkRawNatLit c]), c, true⟩
    match_expr (meta := false) e with
    | HAdd.hAdd _ _ _ _ x y => two `add (· + ·) x y y
    | HSub.hSub _ _ _ _ x y => two `sub (· - ·) x y y
    | HMul.hMul _ _ _ _ x y => two `mul (· * ·) x y y
    | HDiv.hDiv α _ _ _ x y => two `div (· * ·) x y (mkApp3 (.const ``Inv.inv [0]) α (mkConst `Real.instInv) y)
    | Neg.neg _ _ x => let a ← reify x; return ⟨call `neg #[x, a.term], -a.sample, a.constant⟩
    | Inv.inv _ _ x =>
      let ⟨a, c, true⟩ ← reify x | atom
      if c.num ≤ 0 then atom else return ⟨call `inv #[x, a, mkRawNatLit (c.num.natAbs - 1), mkRawNatLit (c.den - 1), reflBoolTrue], c.inv, true⟩
    | HPow.hPow _ β _ _ x n =>
      let (some k, .const ``Nat _) := (n.nat?, β) | atom
      if let some (c + 2) := x.nat? then return ⟨call `power #[mkRawNatLit (c + 2), n], (c + 2) ^ k, true⟩
      let a ← reify x
      return ⟨call `pow #[x, a.term, n], a.sample ^ k, a.constant⟩
    | _ => atom
  modifyGet fun (c, a) => (r, c.insert e r, a)

def identity (h : Expr) : Option Expr := do
  let mkApp6 (.const `Mathlib.Tactic.Ring.of_eq _) (.const `Real _) x y _ _ _ := h | none
  let ((a, b), _, atoms) := (Prod.mk <$> reify x <*> reify y).run ({}, #[])
  guard (a.sample == b.sample && !x.getUsedConstants.any (·.getRoot == `Farkas))
  let v := (atoms.zip primes).foldl (fun v (x, p) => mkApp3 (mkConst `Farkas.put) v (mkRawNatLit p) x) (mkConst `Farkas.blank)
  let (_, _, _, hs) := atoms.foldr (init := (v, mkRawNatLit 2809, Expr.app (mkConst `Farkas.start) v, [])) fun x (w, n, h, hs) =>
    let h := mkAppN (mkConst `Farkas.pop) #[v, w.getArg! 0, n, w.getArg! 1, x, h, reflBoolTrue]
    (w.getArg! 0, w.getArg! 1, h.proj ``And 1, h.proj ``And 0 :: hs)
  (call `same #[x, y, a.term, b.term, reflBoolTrue]).replace fun | .fvar ⟨.num _ i⟩ => (v :: hs)[i]? | _ => none

end Pack.Ring
end

section -- Pack.Read
/-! `#unpack` reads declarations that were elaborated in advance, one to a line, and gives each to the kernel to check.
The text is a program for a stack machine. The characters `]` to `~` are the digits of a number `n`, and the others are
instructions. Names are held as constants, and levels as sorts. -/

namespace Pack
open Lean

partial def chars (n : Nat) : List Char := if n = 0 then [] else .ofNat (n % 2 ^ 17 - 1) :: chars (n / 2 ^ 17)

def join (n : Nat) : Char → List Expr → List Expr
  | '@', a :: f :: s => .app f a :: s
  | '#', s => .bvar n :: s
  | '$', b :: t :: s => .lam `x t b .default :: s
  | '%', b :: t :: s => .forallE `x t b .default :: s
  | '&', b :: v :: t :: s => .letE `x t v b (n = 1) :: s
  | '(', e :: t :: s => .proj t.constName! n e :: s
  | ')', s => mkRawNatLit n :: s
  | '*', s => mkStrLit (.ofList (chars n)) :: s
  | '+', s => .const .anonymous [] :: s
  | ',', p :: s => .const (.num p.constName! n) [] :: s
  | '.', .lit (.strVal w) :: p :: s => .const (.str p.constName! w) [] :: s
  | ':', u :: c :: s => .const c.constName! (u.sortLevel! :: c.constLevels!) :: s
  | '0', s => .sort .zero :: s
  | '1', u :: s => .sort u.sortLevel!.succ :: s
  | '2', v :: u :: s => .sort (.max u.sortLevel! v.sortLevel!) :: s
  | '3', v :: u :: s => .sort (.imax u.sortLevel! v.sortLevel!) :: s
  | '4', p :: s => .sort (.param p.constName!) :: s
  | _, _ => []

def header (c type : Expr) : ConstantVal :=
  ⟨c.constName!, c.constLevels!.map fun | .param u => u | _ => .anonymous, type⟩

def constructors : List Expr → List Constructor
  | c :: t :: s => ⟨c.constName!, t⟩ :: constructors s
  | _ => []

def declaration (h : ConstantVal) (s : List Expr) (n : Nat) : Declaration :=
  match n % 6 with
  | 0 => .thmDecl { h with value := s.head! }
  | 1 => .opaqueDecl { h with value := s.head!, isUnsafe := false }
  | 2 => .inductDecl h.levelParams (n / 6) [⟨h.name, h.type, constructors s⟩] false
  | k => .defnDecl { h with value := s.head!, safety := .safe, hints := [.opaque, .abbrev, .regular (.ofNat (n / 6))][k - 3]! }

/-- Runs to the end of the line. `!` keeps the top of the stack, and `A` to `Z` push a kept term. -/
partial def line (text : ByteArray) (i n : Nat) (stack : List Expr) (kept : Array Expr) : Nat × Nat × List Expr × Array Expr :=
  let c := text[i]!.toNat
  if 93 ≤ c then line text (i + 1) (34 * n + (c - 93)) stack kept
  else if 65 ≤ c then line text (i + 1) 0 (kept[kept.size - (26 * n + (c - 64))]! :: stack) kept
  else if c = 33 then line text (i + 1) 0 stack (kept.push stack.head!)
  else if c ≤ 10 then (i + 1, n, stack.reverse, kept)
  else line text (i + 1) 0 (join n (.ofNat c) stack) kept

partial def lines (text : ByteArray) (queue : Std.CloseableChannel.Sync Declaration) (i : Nat) (kept : Array Expr) : IO Unit := do
  if text.size ≤ i then return ← queue.close
  let (i, n, c :: type :: s, kept) := line text i 0 [] kept | queue.close
  queue.send (declaration (header c type) s n)
  lines text queue i kept

elab "#unpack " text:str : command => do
  let queue ← Std.CloseableChannel.Sync.new
  discard <| IO.asTask (lines text.getString.toUTF8 queue 0 #[]) .dedicated
  for d in queue do setEnv (← ofExceptKernelException ((← getEnv).addDeclCore 0 0 d none))

end Pack
end

section -- Pack.Reuse
/-! Compiles a translation, taking the definitions whose text hasn't changed from an earlier compilation. Not part of a hand-in.
Definitions share the lemmas in real numerals, except that recursive ones make their own. If that sharing changes, we elaborate again. -/

namespace Pack
open Lean Meta

partial def restore (old : Std.HashMap Name ConstantInfo) (owner n : Name) : MetaM Unit := do
  let some c := old[n]? | return
  let key := ⟨c.type, !(← getEnv).isExporting, false⟩
  let cached := (auxLemmasExt.getState (← getEnv)).lemmas.find? key |>.map (·.1)
  let shared := c.type.isAppOf `Nat.AtLeastTwo
  if let some d := (← getEnv).findConstVal? n then return ← guard (d.type == c.type && (!shared || cached == n))
  guard (owner.isPrefixOf n && (!shared || cached.all (old.contains (n.getPrefix.str "eq_def") && !owner.isPrefixOf ·)))
  c.getUsedConstantsAsSet.forM (restore old owner)
  let env ← getEnv
  match c with
  | .defnInfo d =>
    addDecl (.defnDecl { d with hints := .regular (getMaxHeight env d.value + 1) })
    modifyEnv (addNoncomputable · n)
    if old.contains (n.str "eq_def") then setIrreducibleAttribute n *> markAsRecursive n
    enableRealizationsForConst n
  | .thmInfo d =>
    addDecl (.thmDecl d)
    modifyEnv (auxLemmasExt.modifyState · (⟨·.lemmas.insert key (n, d.levelParams)⟩))
  | _ => failure

def commands (folder : System.FilePath) := (·.splitOn "\n\n") <$> IO.FS.readFile (folder / "commands")

def reuse (earlier folder : System.FilePath) : Elab.Command.CommandElabM Unit := do
  let (data, _) ← readModuleData (earlier / "Proof.olean")
  let old := Std.HashMap.ofArray (data.constNames.zip data.constants)
  let known := Std.HashSet.ofList (← commands earlier)
  for text in ← commands folder do
    let env ← getEnv
    try
      let (true, "noncomputable" :: _ :: name :: _) := (known.contains text, text.splitOn) | throwError "new"
      let owner := name.toName
      Elab.Command.liftTermElabM <| (data.constNames.filter owner.isPrefixOf).forM (restore old owner ·)
    catch _ =>
      setEnv env
      IO.eprint s!"{text.splitOn[2]!.drop 9} "
      Elab.Command.elabCommand (← ofExcept (Parser.runParserCategory (← getEnv) `command text))

end Pack
end

section -- Pack.Write
/-! Prints the input of `#unpack`: the proof of `main`, as `Pack.main`, and what it needs beyond Mathlib and the translation.

It links two developments. The glue is compiled on top of the translation, and has axioms in place of the mathematics.
The modules, which prove those, have their own copies of the glue's definitions. Equal declarations are merged.
A theorem `Cheap.x` replaces Mathlib's `x`, also within Mathlib's proofs, so that less of Mathlib has to be replayed.
`CheapReal.x` does the same for `x ℝ` with the usual instances. -/

namespace Pack
open Lean

def split : Expr → Char × Nat × List Expr
  | .app f a => ('@', 0, [f, a])
  | .bvar n => ('#', n, [])
  | .lam _ t b _ => ('$', 0, [t, b])
  | .forallE _ t b _ => ('%', 0, [t, b])
  | .letE _ t v b n => ('&', n.toNat, [t, v, b])
  | .proj t n e => ('(', n, [mkConst t, e])
  | .lit (.natVal n) => (')', n, [])
  | .lit (.strVal w) => ('*', w.toList.foldr (fun c n => c.toNat + 1 + 2 ^ 17 * n) 0, [])
  | .const .anonymous [] => ('+', 0, [])
  | .const (.num p n) [] => (',', n, [mkConst p])
  | .const (.str p w) [] => ('.', 0, [mkConst p, mkStrLit w])
  | .const c (u :: us) => (':', 0, [.const c us, .sort u])
  | .sort .zero => ('0', 0, [])
  | .sort (.succ u) => ('1', 0, [.sort u])
  | .sort (.max u v) => ('2', 0, [.sort u, .sort v])
  | .sort (.imax u v) => ('3', 0, [.sort u, .sort v])
  | .sort (.param p) => ('4', 0, [mkConst p])
  | _ => unreachable!

partial def count (uses : Std.HashMap Expr Nat) (e : Expr) : Std.HashMap Expr Nat :=
  match uses[e]? with
  | some n => uses.insert e (n + 1)
  | none => (split e).2.2.foldl count (uses.insert e 1)

partial def digits (text : String) (n : Nat) : String := if n = 0 then text else (digits text (n / 34)).push (.ofNat (93 + n % 34))

structure Writer where
  uses : Std.HashMap Expr Nat
  place : Std.HashMap Expr Nat := {}
  kept := 0
  text := ""

def Writer.put (n : Nat) (c : Char) : Writer → Writer
  | ⟨uses, place, kept, text⟩ => ⟨uses, place, kept, (digits "" n).push c |> text.append⟩

def Writer.keep (w : Writer) (e : Expr) := { w with place := w.place.insert e (w.kept + 1), kept := w.kept + 1 }.put 0 '!'

partial def Writer.term (w : Writer) (e : Expr) : Writer :=
  let later := w.uses[e]! - 1
  let w := { w with uses := w.uses.insert e later }
  let (w, far) := match w.place[e]?.map (w.kept - ·), split e with
    | some d, _ => (w.put (d / 26) (.ofNat (65 + d % 26)), decide (26 * 34 ^ 2 ≤ d || 26 * 34 ≤ d && 8 < later))
    | none, (c, n, parts) => ((parts.foldl term w).put n c, true)
  if far && 0 < later then w.keep e else w

def encode (lines : Array (Nat × List Expr)) : String :=
  Writer.text <| lines.foldl (fun w (n, terms) => (terms.foldl .term w).put n '\n') { uses := lines.foldl (fun u l => l.2.foldl count u) {} }

inductive Side | glue | modules deriving BEq, Hashable

structure Sources where
  env : Environment
  (start glue : Std.HashMap Name ConstantInfo)
  mathlib : Nat := (env.getModuleIdx? `Mathlib).get!.toNat

def Sources.library (s : Sources) (n : Name) := (s.env.getModuleIdxFor? n).any (·.toNat ≤ s.mathlib)

def Sources.find? (s : Sources) (n : Name) : Side → Option ConstantInfo
  | .glue => s.glue[n]? <|> s.start[n]?
  | .modules => s.env.find? n

def Sources.forReals (s : Sources) (e : Expr) : Option Expr := do
  let general ← s.env.find? (← e.getAppFn.constName?)
  let special ← s.env.find? (.appendCore `CheapReal general.name)
  guard (e.getAppNumArgs + special.type.getForallArity == general.type.getForallArity && (e.getArg! 0).isConstOf `Real)
  return mkConst special.name

def argument? (h : Expr) : Option (Expr × Array Expr) :=
  Option.filter (·.2[0]!.getAppFn.isConst && h.getAppFn.constLevels!.all (· == 1)) <| match_expr h with
  | congrArg α _ x y f h => some (α, #[f, x, y, h])
  | _ => if let mkApp8 (.const `Tune.app _) α _ f g x y _ h := h then (if f == g then some (α, #[f, x, y, h]) else none) else none

/-- The same proof with fewer arguments. -/
partial def shorten : Expr → Option Expr
  | h@(mkApp8 (.const `Tune.app _) β γ _ _ x y k l) | h@(mkApp8 (.const ``congr [.succ .zero, .succ .zero]) β γ _ _ x y k l) =>
    (argument? h).map (fun (_, a) => Omega.rule `arg (#[β, γ] ++ a)) <|> (argument? k).map fun (α, a) =>
      if x == y then Omega.rule `arg₁ (#[α, β, γ] ++ a.push x) else Omega.rule `arg₂ (#[α, β, γ] ++ a ++ #[x, y, l])
  | mkApp6 (.const ``congrFun' [.succ .zero, .succ .zero]) β γ _ _ k x => (argument? k).map fun (α, a) => Omega.rule `arg₁ (#[α, β, γ] ++ a.push x)
  | .app f@(mkApp2 (.const ``Eq.mpr [.zero]) a b) (mkApp2 (.const ``id _) t h) =>
    if t.eq? == some (.sort 0, a, b) then shorten (f.app h) <|> f.app h else none
  | mkApp3 (.const ``Eq.mpr [.zero]) _ _ (mkApp6 (.const ``congrArg [u, _]) α _ x y p h) => mkApp5 (mkConst ``Eq.substr [u]) α p y x h
  | mkApp3 (.const ``Eq.mp [.zero]) _ _ (mkApp6 (.const ``congrArg [u, _]) α _ x y p h) => mkApp5 (mkConst ``Eq.subst [u]) α p x y h
  | _ => none

structure State where
  linked : Std.HashMap (Side × Name) Name := {}
  terms : Std.HashMap (Side × Expr) Expr := {}
  shared : Std.HashSet Expr := {}
  meanings : Std.HashMap (List Name × List Expr) Name := {}
  (taken proofs : Std.HashSet Name := {})
  lines : Array (Nat × List Expr) := #[]

abbrev M := ReaderT Sources (StateRefT State IO)

def emit (c : ConstantInfo) (name : Name) (n : Nat) (terms : List Expr) : M Unit :=
  modify fun s => { s with taken := s.taken.insert name, lines := s.lines.push (n, .const name (c.levelParams.map .param) :: terms) }

def emitOnce (c : ConstantInfo) (name : Name) (n : Nat) (meaning : List Expr) (proof : M (List Expr)) : M Name := do
  if let some old := (← get).meanings[(c.levelParams, meaning)]? then return old
  let proof ← proof
  let mut name := name
  while (← get).taken.contains name || (← read).start.contains name do
    unless c.isTheorem || name.isInternalDetail do throw (.userError s!"{name} differs between the bundle and the modules")
    name := name.str "other"
  emit c name n (meaning ++ proof)
  modifyGet fun s => (name, { s with meanings := s.meanings.insertIfNew (c.levelParams, meaning) name })

mutual
partial def term (side : Side) (e : Expr) : M Expr := do
  if let some r := (← get).terms[(side, e)]? then return r
  let r ← match ((← read).forReals e <|> Omega.refutation e <|> Ring.identity e <|> shorten e).getD e with
    | .app f a => pure (Omega.prune (.app (← term side f) (← term side a)))
    | .lam _ t b _ => pure (.lam `x (← term side t) (← term side b) .default)
    | .forallE _ t b _ => pure (.forallE `x (← term side t) (← term side b) .default)
    | .letE _ t v b n => pure (.letE `x (← term side t) (← term side v) (← term side b) n)
    | .proj t n e => pure (.proj (← link side t) n (← term side e))
    | .const c us => pure (.const (← link side c) us)
    | .mdata _ e => term side e
    | e => pure e
  let r := (← get).shared.getD r r
  modifyGet fun s => (r, { s with terms := s.terms.insert (side, e) r, shared := s.shared.insert r })

partial def link (side : Side) (n : Name) : M Name := do
  let library := (← read).library n
  let side := if library || n.getRoot ∈ [`Cut, `Farkas, `CheapReal] then .modules else side
  if let some r := (← get).linked[(side, n)]? then return r
  let cheap := Name.appendCore `Cheap n
  let r ← if side == .modules && (← read).env.contains cheap then link side cheap else if library then cheapen n else copy side n
  modifyGet fun s => (r, { s with linked := s.linked.insert (side, n) r })

/-- As a definition, which gets the same check, but isn't hash-consed again or indexed for premise selection. -/
partial def copyTheorem (side : Side) (c : TheoremVal) (name : Name) : M Name := do
  let name ← emitOnce (.thmInfo c) name 3 [← term side c.type] ([c.value].mapM (term side))
  modifyGet fun s => (name, { s with proofs := s.proofs.insert name })

partial def cheapen (n : Name) : M Name := do
  let some (.thmInfo c) := (← read).env.find? n | return n
  if ← c.value.getUsedConstants.allM fun k => return (← link .modules k) == k then return n
  else copyTheorem .modules c (.appendCore `Cheap n)

partial def copy (side : Side) (n : Name) : M Name := do
  let s ← read
  if side == .glue && s.start.contains n then return n
  let some c := s.find? n side | throw (.userError s!"{n} is missing")
  match c with
  | .thmInfo c => copyTheorem side c (if n == `main then `Pack.main else n)
  | .defnInfo d =>
    let kind := match d.hints with | .opaque => 3 | .abbrev => 4 | .regular h => 5 + 6 * h.toNat
    if s.start.contains n && !n.isInternalDetail then return n
    emitOnce c n kind (← [d.type, d.value].mapM (term side)) (pure [])
  | .axiomInfo _ => if side == .glue then link .modules n else throw (.userError s!"{n} is an axiom")
  | .ctorInfo d => link side d.induct *> pure n
  | .recInfo d => link side d.all.head! *> pure n
  | _ =>
    if side == .modules && (s.find? n .glue).isSome then return ← link .glue n
    if let .inductInfo d := c then
      for k in n :: d.ctors do modify fun s => { s with linked := s.linked.insert (side, k) k }
      emit c n (2 + 6 * d.numParams) (← (c.type :: d.ctors.flatMap fun k => [mkConst k, (s.find? k side).get!.type]).mapM (term side))
    else emit c n 1 (← [c.type, c.value! true].mapM (term side))
    return n
end

/-- Moves a lemma into the only proof that uses it, while that stays small. Then they share the kernel's caches. -/
def merged (s : State) : IO (Array (Nat × List Expr)) := do
  let mut users : Std.HashMap Name Nat := {}
  for (_, terms) in s.lines do for (e, i) in terms.tail.zipIdx do for c in e.getUsedConstants do
    users := users.insert c (users.getD c 0 + if i = 1 && s.proofs.contains terms[0]!.constName! then 1 else 2)
  let mut lemmas : Std.HashMap Name (Expr × Nat) := {}
  let mut moved : Std.HashMap Name Expr := {}
  let mut lines := #[]
  for line in s.lines do
    let (true, [c, type, proof]) := (s.proofs.contains line.2[0]!.constName!, line.2) | lines := lines.push line; continue
    let mut size ← proof.numObjs
    for k in proof.getUsedConstants do
      if let some (h, n) := lemmas[k]?.filter (size + ·.2 < 30000) then (size, moved) := (size + n, moved.insert k h)
    let proof := proof.replace (·.constName?.bind moved.get?)
    if c.constLevels!.isEmpty && users[c.constName!]? == some 1 then lemmas := lemmas.insert c.constName! (mkApp2 (mkConst ``id [0]) type proof, ← proof.numObjs)
    lines := lines.push (line.1, [c, type, proof])
  return lines.filter (!moved.contains ·.2[0]!.constName!)

def constants (olean : String) : IO (Std.HashMap Name ConstantInfo) :=
  return (← readModuleData olean).1.constants.foldl (fun m c => m.insert c.name c) {}

end Pack

open Lean Pack in
def main (args : List String) : IO Unit := do
  let start :: glue :: modules := args | throw (.userError "usage: START.olean GLUE.olean MODULE...")
  initSearchPath (← findSysroot)
  let s : Sources := { env := ← importModules (modules.toArray.map ({ module := ·.toName })) {}, start := ← constants start, glue := ← constants glue }
  let meanings := s.start.fold (fun m n c => if c.isTheorem then m.insert (c.levelParams, [c.type]) n else m) {}
  IO.print (encode (← merged (← (link .glue `main s).run { meanings }).2))
end

section -- Trial.Word
/-! A word of length `n` has the code `2 ^ n + w`, where bit `k` of `w` is the letter that acts `k`-th. -/

namespace Tr
open Lyap Finset

def word : ℕ → ℕ → List Bool
  | 0, _ => []
  | n + 1, w => word n (w / 2) ++ [decide (w % 2 = 1)]

scoped notation "len" => Nat.log 2

def wd (c : ℕ) : List Bool := word (len c) c

/-- The code of the first 7 letters. -/
def first (c : ℕ) : ℕ := min c (c % 128 + 128)

variable {c n w : ℕ}

theorem word_add (k n w : ℕ) : word (k + n) w = word k (w / 2 ^ n) ++ word n w := by
  induction n generalizing w <;> simp [word, Nat.div_div_eq_div_mul, pow_succ', *]

theorem word_mod (n w : ℕ) : word n (w % 2 ^ n) = word n w := by
  induction n generalizing w <;> simp [word, pow_succ', Nat.mod_mul_right_div_self, *]

theorem join_div (hw : w < 2 ^ n) (c : ℕ) : (w + 2 ^ n * c) / 2 ^ n = c := by simp [Nat.add_mul_div_left, hw]

theorem len_join (hw : w < 2 ^ n) (hc : 0 < c) : len (w + 2 ^ n * c) = n + len c := by
  have : n ≤ len (w + 2 ^ n * c) := Nat.le_log_of_pow_le one_lt_two (le_add_left (Nat.le_mul_of_pos_right _ hc))
  have e := congrArg len (join_div hw c)
  --> e : len ((w + 2 ^ n * c) / 2 ^ n) = len c
  rw [Nat.log_div_base_pow] at e; /-> e : len (w + 2 ^ n * c) - n = len c -/ omega

theorem wd_join (hw : w < 2 ^ n) (hc : 0 < c) : wd (w + 2 ^ n * c) = wd c ++ word n w := by
  rw [wd, len_join hw hc, add_comm n, word_add, join_div hw, ← word_mod n, Nat.add_mul_mod_self_left, word_mod, wd]

theorem code_eq (hc : 0 < c) : 2 ^ len c + c % 2 ^ len c = c := by
  have a := Nat.pow_log_le_self 2 hc.ne'; have b := Nat.lt_pow_succ_log_self one_lt_two c
  --> a : 2 ^ len c ≤ c;  b : c < 2 ^ (len c).succ
  rw [Nat.mod_eq_sub_mod a, Nat.mod_eq_of_lt] <;> omega

theorem wd_nil (h : c < 2) : wd c = [] := by rw [wd, Nat.log_of_lt h, word]

theorem len_full (h : 128 ≤ c) (k : c < 256) : len c = 7 := Nat.log_eq_of_pow_le_of_lt_pow h k

theorem wd_full (h : 128 ≤ c) (k : c < 256) : wd c = word 7 (c % 2 ^ 7) := by rw [wd, len_full h k, word_mod]

theorem wd_split (c : ℕ) : wd c = wd (c / 128) ++ wd (first c) := by
  unfold first
  --> ⊢ wd c = wd (c / 128) ++ wd (min c (c % 128 + 128))
  by_cases h : c < 128
  --> h : c < 128
  · rw [min_eq_left, wd_nil (c := c / 128), List.nil_append] <;> omega
  --> h : ¬c < 128
  · rw [wd_full (c := min _ _), ← wd_join] <;> (try congr 1) <;> omega

theorem avg_word (n : ℕ) (φ : List Bool → ℝ) : avg n φ = (∑ w ∈ range (2 ^ n), φ (word n w)) / 2 ^ n := by
  induction n generalizing φ with
  --> ⊢ avg 0 φ = (∑ w ∈ range (2 ^ 0), φ (word 0 w)) / 2 ^ 0
  | zero => simp [word]
  | succ n ih =>
    --> ih : ∀ (φ : List Bool → ℝ), avg n φ = (∑ w ∈ range (2 ^ n), φ (word n w)) / 2 ^ n
    --> ⊢ avg (n + 1) φ = (∑ w ∈ range (2 ^ (n + 1)), φ (word (n + 1) w)) / 2 ^ (n + 1)
    rw [avg_succ, ih, ← sum_div, div_div, ← pow_succ', Nat.two_pow_succ, sum_range_add, ← sum_add_distrib, add_comm n]
    --> ⊢ (∑ i ∈ range (2 ^ n), (φ (true :: word n i) + φ (false :: word n i))) / 2 ^ (1 + n) = (∑ x ∈ range (2 ^ n), (φ (word (1 + n) x) + φ (word (1 + n) (2 ^ n + x)))) / 2 ^ (1 + n)
    refine congrArg (· / _) (sum_congr rfl fun w h => ?_)
    --> w : ℕ;  h : w ∈ range (2 ^ n)
    --> ⊢ φ (true :: word n w) + φ (false :: word n w) = φ (word (1 + n) w) + φ (word (1 + n) (2 ^ n + w))
    rw [word_add, word_add, ← word_mod n (_ + w), add_comm]
    --> ⊢ φ (false :: word n w) + φ (true :: word n w) = φ (word 1 (w / 2 ^ n) ++ word n w) + φ (word 1 ((2 ^ n + w) / 2 ^ n) ++ word n ((2 ^ n + w) % 2 ^ n))
    simp [word, word_mod, Nat.div_eq_of_lt (mem_range.1 h)]

theorem sum_codes (a N : ℕ) (φ : List Bool → ℝ) :
    ∑ n ∈ range N, avg (n + a) φ = ∑ c ∈ Ico (2 ^ a) (2 ^ (N + a)), φ (wd c) / 2 ^ len c := by
  induction N with
  --> ⊢ ∑ n ∈ range 0, avg (n + a) φ = ∑ c ∈ Ico (2 ^ a) (2 ^ (0 + a)), φ (wd c) / 2 ^ len c
  | zero => simp
  | succ N ih =>
    --> ih : ∑ n ∈ range N, avg (n + a) φ = ∑ c ∈ Ico (2 ^ a) (2 ^ (N + a)), φ (wd c) / 2 ^ len c
    --> ⊢ ∑ n ∈ range (N + 1), avg (n + a) φ = ∑ c ∈ Ico (2 ^ a) (2 ^ (N + 1 + a)), φ (wd c) / 2 ^ len c
    rw [sum_range_succ, ih, add_right_comm, Nat.two_pow_succ,
      ← sum_Ico_consecutive _ (Nat.pow_le_pow_right two_pos le_add_self) le_self_add, avg_word, sum_div, add_right_inj,
      sum_Ico_eq_sum_range, add_tsub_cancel_left]
    --> ⊢ ∑ i ∈ range (2 ^ (N + a)), φ (word (N + a) i) / 2 ^ (N + a) = ∑ k ∈ range (2 ^ (N + a)), φ (wd (2 ^ (N + a) + k)) / 2 ^ len (2 ^ (N + a) + k)
    refine sum_congr rfl fun w h => ?_
    --> w : ℕ;  h : w ∈ range (2 ^ (N + a))
    --> ⊢ φ (word (N + a) w) / 2 ^ (N + a) = φ (wd (2 ^ (N + a) + w)) / 2 ^ len (2 ^ (N + a) + w)
    have a := wd_join (mem_range.1 h) one_pos; have b := len_join (mem_range.1 h) one_pos
    --> ih : ∑ n ∈ range N, avg (n + a✝) φ = ∑ c ∈ Ico (2 ^ a✝) (2 ^ (N + a✝)), φ (wd c) / 2 ^ len c
    --> h : w ∈ range (2 ^ (N + a✝));  a : wd (w + 2 ^ (N + a✝) * 1) = wd 1 ++ word (N + a✝) w
    --> b : len (w + 2 ^ (N + a✝) * 1) = N + a✝ + len 1
    --> ⊢ φ (word (N + a✝) w) / 2 ^ (N + a✝) = φ (wd (2 ^ (N + a✝) + w)) / 2 ^ len (2 ^ (N + a✝) + w)
    simp_all [add_comm w, wd_nil]

end Tr
end

section -- Pair.Track
/-! The quick bound for the residual at a corner. -/

namespace Cr
noncomputable section
open Lyap Geo Numerics Fx Chance RealAbs
open Tr (word)

variable {a b e x g o i j t w n sg : ℕ} {p q k y : ℝ} {v : V}

def rest (d : Draw) : ℕ → ℕ → ℕ → List Bool
  | 0, _, _ => []
  | k + 1, t, w => rest d k 10 (cr_more k (w / 2 ^ t) d) ++ word t w

theorem act_word (t w : ℕ) (v : V) : act (word t w) v = (cr_dot (2 ^ t + w % 2 ^ t) 0 v.1 v.2, cr_dot (2 ^ t + w % 2 ^ t) 1 v.1 v.2) := by
  induction t generalizing w v with
  --> ⊢ act (word 0 w) v = (cr_dot (2 ^ 0 + w % 2 ^ 0) 0 v.1 v.2, cr_dot (2 ^ 0 + w % 2 ^ 0) 1 v.1 v.2)
  | zero => simp [word, cr_dot, Nat.mod_one, cr_chunk.eq_def 1]
  | succ t ih =>
    --> ih : ∀ (w : ℕ) (v : V), act (word t w) v = (cr_dot (2 ^ t + w % 2 ^ t) 0 v.1 v.2, cr_dot (2 ^ t + w % 2 ^ t) 1 v.1 v.2)
    --> ⊢ act (word (t + 1) w) v = (cr_dot (2 ^ (t + 1) + w % 2 ^ (t + 1)) 0 v.1 v.2, cr_dot (2 ^ (t + 1) + w % 2 ^ (t + 1)) 1 v.1 v.2)
    rw [word, act_append, ih, pow_succ', Nat.mod_mul]
    --> ⊢ (cr_dot (2 ^ t + w / 2 % 2 ^ t) 0 (act [decide (w % 2 = 1)] v).1 (act [decide (w % 2 = 1)] v).2, cr_dot (2 ^ t + w / 2 % 2 ^ t) 1 (act [decide (w % 2 = 1)] v).1 (act [decide (w % 2 = 1)] v).2) = (cr_dot (2 * 2 ^ t + (w % 2 + 2 * (w / 2 % 2 ^ t))) 0 v.1 v.2, cr_dot (2 * 2 ^ t + (w % 2 + 2 * (w / 2 % 2 ^ t))) 1 v.1 v.2)
    generalize h : 2 * _ + _ = o
    --> o : ℕ;  h : 2 * 2 ^ t + (w % 2 + 2 * (w / 2 % 2 ^ t)) = o
    --> ⊢ … = (cr_dot o 0 v.1 v.2, cr_dot o 1 v.1 v.2)
    have e : ¬o < 2 ∧ o / 2 = 2 ^ t + w / 2 % 2 ^ t ∧ o % 2 = w % 2 := by have := t.two_pow_pos; /-> this : 0 < 2 ^ t -/ omega
    have c : coef (decide (w % 2 = 1)) = 2.5 * (w % 2 : ℕ) - 0.75 := by rcases w.mod_two_eq_zero_or_one with e | e <;> norm_num [e]
    simp only [cr_dot, cr_chunk.eq_def o, e, if_true, if_false, one_ne_zero, act_cons, act_nil, step, c]
    congr 1 <;> ring

def sgn (sg : ℕ) : ℝ := if sg = 0 then 1 else -1

def Good (B : ℕ) (y : ℝ) : Prop := B < 2 ^ 50 → |(U 0 y).a| ≤ B / 2 ^ 58

theorem Good.ite {c : Prop} [Decidable c] (h : c → Good n y) : Good (if c then n else 2 ^ 50) y := by
  split
  --> h✝ : c  ⊢ Good n y
  exacts [h ‹_›, fun h => absurd h (lt_irrefl _)]

def Hits (v : V) (k y : ℝ) : Prop := Hit v.2 (-v.1) k y ∨ Hit (-v.1) (-v.2) k (y - 1)

def Near (a b e x g : ℕ) (v : V) (k : ℝ) : Prop := (|a - 2 ^ 60| ≤ 2 ^ 60 ∧ |b - 2 ^ 60| ≤ 2 ^ 60) ∧
  ∃ μ : ℝ, 0 < μ ∧ |μ * v.1 - (a - 2 ^ 60)| + |μ * v.2 - (b - 2 ^ 60)| ≤ e ∧ |μ * k / 2 ^ 15 - x| ≤ g

theorem quot_eq (n m : ℕ) : cr_quot n m = n * 2 ^ 34 / m := by
  obtain rfl | p := m.eq_zero_or_pos
  --> ⊢ cr_quot n 0 = n * 2 ^ 34 / 0
  · simp [cr_quot]
  --> p : m > 0
  have k (n c) : n / m * c + n % m * c / m = n * c / m := by rw [← Nat.mul_add_div p, ← mul_assoc, ← add_mul, Nat.div_add_mod]
  rw [cr_quot, add_assoc, k, mul_assoc, ← pow_add, k]

theorem reproject {a b c f w : ℝ} (hp : |p - a| ≤ f) (hq : |q - b| ≤ f) (big : 2 ^ 58 ≤ |p| ∨ 2 ^ 58 ≤ |q|) (c0 : 0 ≤ c) (w0 : 0 ≤ w)
    (h : |p * b - q * a| ≤ 2 ^ 58 * w + c * (|p| + |q|)) : ∃ ν : ℝ, |ν - 1| ≤ f / 2 ^ 58 ∧ |ν * p - a| + |ν * q - b| ≤ w + 2 * c := by
  wlog l : |q| ≤ |p|
  --> this : ∀ {p q a b c f w : ℝ}, |p - a| ≤ f → |q - b| ≤ f → 2 ^ 58 ≤ |p| ∨ 2 ^ 58 ≤ |q| → 0 ≤ c → 0 ≤ w → |p * b - q * a| ≤ 2 ^ 58 * w + c * (|p| + |q|) → |q| ≤ |p| → ∃ ν, |ν - 1| ≤ f / 2 ^ 58 ∧ |ν * p - a| + |ν * q - b| ≤ w + 2 * c
  --> l : ¬|q| ≤ |p|
  · exact (this hq hp big.symm c0 w0 (by fl [h]) (le_of_not_ge l)).imp fun _ h => ⟨h.1, (add_comm ..).trans_le h.2⟩
  --> l : |q| ≤ |p|
  replace big := big.elim id (·.trans l)
  --> big : 2 ^ 58 ≤ |p|
  have z := big.trans_lt' (pow_pos two_pos _)
  --> z : 0 < |p|
  obtain ⟨ν, rfl⟩ : ∃ ν, ν * p = a := ⟨_, div_mul_cancel₀ _ (abs_pos.1 z)⟩
  --> ⊢ ∃ ν_1, |ν_1 - 1| ≤ f / 2 ^ 58 ∧ |ν_1 * p - ν * p| + |ν_1 * q - b| ≤ w + 2 * c
  have x : |(ν - 1) * p| ≤ f := by fl [hp]
  have y : |(ν * q - b) * p| ≤ (w + 2 * c) * |p| := by fl [h, mul_le_mul_of_nonneg_left big w0, mul_le_mul_of_nonneg_left l c0]
  rw [abs_mul] at x y
  --> x : |ν - 1| * |p| ≤ f;  y : |ν * q - b| * |p| ≤ (w + 2 * c) * |p|
  refine ⟨ν, (le_div_iff₀ (pow_pos two_pos _)).2 (by grw [big, x]), ?_⟩
  --> ⊢ |ν * p - ν * p| + |ν * q - b| ≤ w + 2 * c
  rw [sub_self, abs_zero, zero_add]
  --> ⊢ |ν * q - b| ≤ w + 2 * c
  exact le_of_mul_le_mul_right y z

variable [Has.crk]

theorem row_spec (h : o ≠ 0 ∧ o < 2 ^ 11) (hi : i < 2) (s : |a - 2 ^ 60| ≤ 2 ^ 60 ∧ |b - 2 ^ 60| ≤ 2 ^ 60)
    (z : |p - (a - 2 ^ 60)| + |q - (b - 2 ^ 60)| ≤ e) (hn : n = cr_row (cr_pair o i) a b) :
    n < 2 ^ 61 ∧ |n - 2 ^ 60 - cr_dot o i (a - 2 ^ 60) (b - 2 ^ 60) / 512| ≤ 1 ∧ |n - 2 ^ 60 - cr_dot o i p q / 512| ≤ e + 1 := by
  obtain ⟨e0, e1, l⟩ := (Has.crk.pair o h.2 i hi).resolve_left h.1
  --> e0 : ↑(cr_pair o i / 2 ^ 34) = (cr_chunk o i 0 + 512) * ↑(2 ^ 20)
  --> e1 : ↑(cr_pair o i % 2 ^ 30) = (cr_chunk o i 1 + 512) * ↑(2 ^ 20)
  --> l : |cr_chunk o i 0| + |cr_chunk o i 1| ≤ 511
  have k {x y B : ℝ} (h : |x| ≤ B ∧ |y| ≤ B) : |cr_dot o i x y| ≤ 511 * B := by
    rw [cr_dot]
    --> ⊢ |cr_chunk o i 0 * x + cr_chunk o i 1 * y| ≤ 511 * B
    fl [mul_abs (@abs_self (cr_chunk o i 0)) h.1, mul_abs (@abs_self (cr_chunk o i 1)) h.2, mul_le_mul_of_nonneg_right l ((abs_nonneg _).trans h.1)]
  replace s := k s
  --> s : |cr_dot o i (↑a - 2 ^ 60) (↑b - 2 ^ 60)| ≤ 511 * 2 ^ 60
  replace z := k ⟨le_of_add_le_of_nonneg_left z (abs_nonneg _), le_of_add_le_of_nonneg_right z (abs_nonneg _)⟩
  --> z : |cr_dot o i (p - (↑a - 2 ^ 60)) (q - (↑b - 2 ^ 60))| ≤ 511 * ↑e
  simp only [cr_row, cr_dot] at hn s z ⊢
  --> hn : n = cr_pair o i / 2 ^ 34 * (a / 2 ^ 29) + cr_pair o i % 2 ^ 30 * (b / 2 ^ 29) + (cr_pair o i / 2 ^ 34 * (a % 2 ^ 29) + cr_pair o i % 2 ^ 30 * (b % 2 ^ 29)) / 2 ^ 29 + 3 * 2 ^ 60 - (a + b + (cr_pair o i / 2 ^ 34 + cr_pair o i % 2 ^ 30) * 2 ^ 31)
  --> s : |cr_chunk o i 0 * (↑a - 2 ^ 60) + cr_chunk o i 1 * (↑b - 2 ^ 60)| ≤ 511 * 2 ^ 60
  --> z : |cr_chunk o i 0 * (p - (↑a - 2 ^ 60)) + cr_chunk o i 1 * (q - (↑b - 2 ^ 60))| ≤ 511 * ↑e
  --> ⊢ n < 2 ^ 61 ∧ |↑n - 2 ^ 60 - (cr_chunk o i 0 * (↑a - 2 ^ 60) + cr_chunk o i 1 * (↑b - 2 ^ 60)) / 512| ≤ 1 ∧ |↑n - 2 ^ 60 - (cr_chunk o i 0 * p + cr_chunk o i 1 * q) / 512| ≤ ↑e + 1
  generalize cr_pair o i / _ = P, cr_pair o i % _ = Q at *
  --> P Q : ℕ
  --> hn : n = P * (a / 2 ^ 29) + Q * (b / 2 ^ 29) + (P * (a % 2 ^ 29) + Q * (b % 2 ^ 29)) / 2 ^ 29 + 3 * 2 ^ 60 - (a + b + (P + Q) * 2 ^ 31)
  --> e0 : ↑P = (cr_chunk o i 0 + 512) * ↑(2 ^ 20);  e1 : ↑Q = (cr_chunk o i 1 + 512) * ↑(2 ^ 20)
  have d (P a : ℕ) := congrArg (P * ·) (Nat.div_add_mod a (2 ^ 29))
  --> d : ∀ (P a : ℕ), P * (2 ^ 29 * (a / 2 ^ 29) + a % 2 ^ 29) = P * a
  fl [hn, s, z, d P a, d Q b, congrArg (· * (a - 2 ^ 60 : ℝ)) e0, congrArg (· * (b - 2 ^ 60 : ℝ)) e1]

theorem Near.next {u0 u1 m c z : ℕ} (h : Near a b e x g v k) (ht : t ≤ 10) (h0 : u0 = cr_row (cr_pair (2 ^ t + w % 2 ^ t) 0) a b)
    (h1 : u1 = cr_row (cr_pair (2 ^ t + w % 2 ^ t) 1) a b) (hm : m = min (min u0 u1) (2 ^ 61 - max u0 u1)) (hc : c = 2 ^ 60 / (2 ^ 60 - m))
    (hz : |x * c / 512 - z| ≤ 1) (ok : 0 < c ∧ c * (e + 1) < 2 ^ 33 ∧ z < 2 ^ 62 ∧ g * c < 2 ^ 40) :
    Near ((u0 - m) * c + (2 ^ 60 - (2 ^ 60 - m) * c)) ((u1 - m) * c + (2 ^ 60 - (2 ^ 60 - m) * c)) (c * (c * (e + 1)) / 2 ^ 16 + 2 * c + 1) z
      (g * c / 512 + (z / 2 ^ 32 + 2) * (c * (e + 1)) / 2 ^ 26 + 3) (act (word t w) v) k := by
  obtain ⟨s, μ, p, he, hg⟩ := h
  --> s : |↑a - 2 ^ 60| ≤ 2 ^ 60 ∧ |↑b - 2 ^ 60| ≤ 2 ^ 60;  μ : ℝ;  p : 0 < μ
  --> he : |μ * v.1 - (↑a - 2 ^ 60)| + |μ * v.2 - (↑b - 2 ^ 60)| ≤ ↑e;  hg : |μ * k / 2 ^ 15 - ↑x| ≤ ↑g
  have det := wedge_act (word t w) (μ • v) (a - 2 ^ 60, b - 2 ^ 60)
  --> det : wedge (act (word t w) (μ • v)) (act (word t w) (↑a - 2 ^ 60, ↑b - 2 ^ 60)) = wedge (μ • v) (↑a - 2 ^ 60, ↑b - 2 ^ 60)
  have img := Prod.ext_iff.1 ((act_word t w (μ • v)).symm.trans (act_smul ..))
  --> img : (cr_dot (2 ^ t + w % 2 ^ t) 0 (μ • v).1 (μ • v).2, cr_dot (2 ^ t + w % 2 ^ t) 1 (μ • v).1 (μ • v).2).1 = (μ • act (word t w) v).1 ∧ (cr_dot (2 ^ t + w % 2 ^ t) 0 (μ • v).1 (μ • v).2, cr_dot (2 ^ t + w % 2 ^ t) 1 (μ • v).1 (μ • v).2).2 = (μ • act (word t w) v).2
  simp only [act_word, wedge] at det
  --> det : cr_dot (2 ^ t + w % 2 ^ t) 0 (μ • v).1 (μ • v).2 * cr_dot (2 ^ t + w % 2 ^ t) 1 (↑a - 2 ^ 60) (↑b - 2 ^ 60) - cr_dot (2 ^ t + w % 2 ^ t) 1 (μ • v).1 (μ • v).2 * cr_dot (2 ^ t + w % 2 ^ t) 0 (↑a - 2 ^ 60) (↑b - 2 ^ 60) = (μ • v).1 * (↑b - 2 ^ 60) - (μ • v).2 * (↑a - 2 ^ 60)
  generalize ho : 2 ^ t + _ = o, act (word t w) v = V at *
  --> o : ℕ;  V : V;  ho : 2 ^ t + w % 2 ^ t = o;  h0 : u0 = cr_row (cr_pair o 0) a b
  --> h1 : u1 = cr_row (cr_pair o 1) a b
  --> img : (cr_dot o 0 (μ • v).1 (μ • v).2, cr_dot o 1 (μ • v).1 (μ • v).2).1 = (μ • V).1 ∧ (cr_dot o 0 (μ • v).1 (μ • v).2, cr_dot o 1 (μ • v).1 (μ • v).2).2 = (μ • V).2
  --> det : cr_dot o 0 (μ • v).1 (μ • v).2 * cr_dot o 1 (↑a - 2 ^ 60) (↑b - 2 ^ 60) - cr_dot o 1 (μ • v).1 (μ • v).2 * cr_dot o 0 (↑a - 2 ^ 60) (↑b - 2 ^ 60) = …
  --> ⊢ Near … … … z … V k
  replace ho : o ≠ 0 ∧ o < 2 ^ 11 := by fl [ho, w.mod_lt t.two_pow_pos, Nat.pow_le_pow_right two_pos ht]
  replace h0 := row_spec ho two_pos s he h0; replace h1 := row_spec ho one_lt_two s he h1
  --> h0 : u0 < 2 ^ 61 ∧ |↑u0 - 2 ^ 60 - cr_dot o 0 (↑a - 2 ^ 60) (↑b - 2 ^ 60) / 512| ≤ 1 ∧ |↑u0 - 2 ^ 60 - cr_dot o 0 (μ * v.1) (μ * v.2) / 512| ≤ ↑e + 1
  --> h1 : u1 < 2 ^ 61 ∧ |↑u1 - 2 ^ 60 - cr_dot o 1 (↑a - 2 ^ 60) (↑b - 2 ^ 60) / 512| ≤ 1 ∧ |↑u1 - 2 ^ 60 - cr_dot o 1 (μ * v.1) (μ * v.2) / 512| ≤ ↑e + 1
  simp only [Prod.smul_fst, Prod.smul_snd, smul_eq_mul] at img det
  --> img : cr_dot o 0 (μ * v.1) (μ * v.2) = μ * V.1 ∧ cr_dot o 1 (μ * v.1) (μ * v.2) = μ * V.2
  --> det : cr_dot o 0 (μ * v.1) (μ * v.2) * … - cr_dot o 1 (μ * v.1) (μ * v.2) * … = μ * v.1 * (↑b - 2 ^ 60) - μ * v.2 * (↑a - 2 ^ 60)
  simp only [img] at h0 h1 det
  --> h0 : u0 < 2 ^ 61 ∧ … ∧ |↑u0 - 2 ^ 60 - μ * V.1 / 512| ≤ ↑e + 1
  --> h1 : u1 < 2 ^ 61 ∧ … ∧ |↑u1 - 2 ^ 60 - μ * V.2 / 512| ≤ ↑e + 1;  det : μ * V.1 * … - μ * V.2 * … = …
  have n0 := (Nat.div_pos_iff.1 (hc ▸ ok.1)).1
  --> n0 : 0 < 2 ^ 60 - m
  generalize hn : 2 ^ 60 - m = n at *
  --> n : ℕ;  hn : 2 ^ 60 - m = n;  hc : c = 2 ^ 60 / n;  n0 : 0 < n
  --> ⊢ Near ((u0 - m) * c + (2 ^ 60 - n * c)) ((u1 - m) * c + (2 ^ 60 - n * c)) … z … V k
  have nc : n * c ≤ 2 ^ 60 ∧ 2 ^ 60 < n * (c + 1) := hc ▸ ⟨Nat.mul_div_le .., Nat.lt_mul_div_succ _ n0⟩
  have ⟨sum, l0, l1, l⟩ : m + n = 2 ^ 60 ∧ (m ≤ u0 ∧ u0 ≤ m + 2 * n) ∧ (m ≤ u1 ∧ u1 ≤ m + 2 * n) ∧
      ((u0 = m ∨ u0 = m + 2 * n) ∨ u1 = m ∨ u1 = m + 2 * n) := by have := And.intro h0.1 h1.1; clear * - this hm hn n0; /-> this : u0 < 2 ^ 61 ∧ u1 < 2 ^ 61 -/ omega
  clear hm hn hc
  have f {u : ℕ} {y Y : ℝ} (l : m ≤ u ∧ u ≤ m + 2 * n) (h : |u - 2 ^ 60 - y| ≤ 1 ∧ |u - 2 ^ 60 - Y| ≤ e + 1) : ∃ A : ℝ,
      ((u - m) * c + (2 ^ 60 - n * c) : ℕ) - 2 ^ 60 = A ∧ (|A| ≤ 2 ^ 60 ∧ |A - c * y| ≤ c ∧ |c * Y - A| ≤ c * (e + 1)) ∧
      (u = m ∨ u = m + 2 * n → 2 ^ 58 ≤ |c * Y|) := by
    have q := And.intro (mul_abs (abs_nat c) h.2) (congrArg (c * ·) sum)
    --> q : |↑c * (↑u - 2 ^ 60 - Y)| ≤ ↑c * (↑e + 1) ∧ c * (m + n) = c * 2 ^ 60
    refine ⟨c * (u - 2 ^ 60), by fl [q.2], by fl [q, nc, mul_abs (abs_nat c) h.1, Nat.mul_le_mul_left c l.1, Nat.mul_le_mul_left c l.2], fun o => ?_⟩
    --> img : cr_dot o✝ 0 (μ * v.1) (μ * v.2) = μ * V.1 ∧ cr_dot o✝ 1 (μ * v.1) (μ * v.2) = μ * V.2
    --> ho : o✝ ≠ 0 ∧ o✝ < 2 ^ 11
    --> h0 : u0 < 2 ^ 61 ∧ |↑u0 - 2 ^ 60 - cr_dot o✝ 0 (↑a - 2 ^ 60) (↑b - 2 ^ 60) / 512| ≤ 1 ∧ …
    --> h1 : u1 < 2 ^ 61 ∧ |↑u1 - 2 ^ 60 - cr_dot o✝ 1 (↑a - 2 ^ 60) (↑b - 2 ^ 60) / 512| ≤ 1 ∧ …
    --> det : μ * V.1 * cr_dot o✝ 1 (↑a - 2 ^ 60) (↑b - 2 ^ 60) - μ * V.2 * cr_dot o✝ 0 (↑a - 2 ^ 60) (↑b - 2 ^ 60) = …
    --> o : u = m ∨ u = m + 2 * n  ⊢ 2 ^ 58 ≤ |↑c * Y|
    fl [q, nc, ok, Nat.le_mul_of_pos_right n ok.1, o.imp (congrArg (c * ·)) (congrArg (c * ·))]
  obtain ⟨⟨A, eA, hA, bA⟩, B, eB, hB, bB⟩ := And.intro (f l0 h0.2) (f l1 h1.2)
  --> A : ℝ;  eA : ↑((u0 - m) * c + (2 ^ 60 - n * c)) - 2 ^ 60 = A
  --> hA : |A| ≤ 2 ^ 60 ∧ |A - ↑c * (cr_dot o 0 (↑a - 2 ^ 60) (↑b - 2 ^ 60) / 512)| ≤ ↑c ∧ |↑c * (μ * V.1 / 512) - A| ≤ ↑c * (↑e + 1)
  --> bA : u0 = m ∨ u0 = m + 2 * n → 2 ^ 58 ≤ |↑c * (μ * V.1 / 512)|;  B : ℝ
  --> eB : ↑((u1 - m) * c + (2 ^ 60 - n * c)) - 2 ^ 60 = B
  --> hB : |B| ≤ 2 ^ 60 ∧ |B - ↑c * (cr_dot o 1 (↑a - 2 ^ 60) (↑b - 2 ^ 60) / 512)| ≤ ↑c ∧ |↑c * (μ * V.2 / 512) - B| ≤ ↑c * (↑e + 1)
  --> bB : u1 = m ∨ u1 = m + 2 * n → 2 ^ 58 ≤ |↑c * (μ * V.2 / 512)|
  obtain ⟨ν, hν, r⟩ := reproject hA.2.2 hB.2.2 (l.imp bA bB) (cast_fact c) (w := c * c * e / 2 ^ 16) (by positivity) (by
    --> ⊢ |↑c * (μ * V.1 / 512) * B - ↑c * (μ * V.2 / 512) * A| ≤ 2 ^ 58 * (↑c * ↑c * ↑e / 2 ^ 16) + ↑c * (|↑c * (μ * V.1 / 512)| + |↑c * (μ * V.2 / 512)|)
    fl [mul_abs (@abs_self (c * (μ * V.1 / 512))) hB.2.1, mul_abs (@abs_self (c * (μ * V.2 / 512))) hA.2.1,
      congrArg (c * c * · : ℝ → ℝ) det, mul_abs (abs_nat (c * c)) (show |μ * v.1 * (b - 2 ^ 60) - μ * v.2 * (a - 2 ^ 60)| ≤ 2 ^ 60 * e by
        fl [he, mul_abs (@abs_self (μ * v.1 - (a - 2 ^ 60))) s.2, mul_abs (@abs_self (μ * v.2 - (b - 2 ^ 60))) s.1])])
  --> ν : ℝ;  hν : |ν - 1| ≤ ↑c * (↑e + 1) / 2 ^ 58
  --> r : |ν * (↑c * (μ * V.1 / 512)) - A| + |ν * (↑c * (μ * V.2 / 512)) - B| ≤ ↑c * ↑c * ↑e / 2 ^ 16 + 2 * ↑c
  have ν0 : 0 < ν := by fl [hν, ok]
  have q := mul_abs (abs_nat c) hg
  --> q : |↑c * (μ * k / 2 ^ 15 - ↑x)| ≤ ↑c * ↑g
  rw [Near, eA, eB]
  --> ⊢ (|A| ≤ 2 ^ 60 ∧ |B| ≤ 2 ^ 60) ∧ ∃ μ, 0 < μ ∧ |μ * V.1 - A| + |μ * V.2 - B| ≤ ↑… ∧ |μ * k / 2 ^ 15 - ↑z| ≤ ↑…
  refine ⟨⟨hA.1, hB.1⟩, ν * (c * (μ / 512)), by have := ok.1; positivity, ?_, ?_⟩
  --> ⊢ |ν * (↑c * (μ / 512)) * V.1 - A| + |ν * (↑c * (μ / 512)) * V.2 - B| ≤ …
  · simp only [mul_assoc ν, mul_assoc (c : ℝ), div_mul_eq_mul_div]
    --> ⊢ |ν * (↑c * (μ * V.1 / 512)) - A| + |ν * (↑c * (μ * V.2 / 512)) - B| ≤ …
    exact r.trans (by fl [Nat.zero_le (c * c)])
  --> ⊢ |ν * (↑c * (μ / 512)) * k / 2 ^ 15 - ↑z| ≤ ↑(g * c / 512 + (z / 2 ^ 32 + 2) * (c * (e + 1)) / 2 ^ 26 + 3)
  · fl [q, hz, mul_abs hν (show |c * μ * k / 2 ^ 24| ≤ (z / 2 ^ 32 + 2 : ℕ) * 2 ^ 32 by fl [q, hz, ok])]

variable [Sane]

theorem edge_spec (h : |p - a| + |q - b| + |k - x| ≤ e) (hy : j < y ∧ y < j + 1 ∧ (p + q) * (y - j) = q + sgn sg * k) :
    Good (cr_edge j sg a b x e) y := by
  simp only [cr_edge, cr_peak, quot_eq]
  generalize hn : ite (sg = 0) (b + x) _ = n
  --> n : ℕ;  hn : (if sg = 0 then b + x else b - x) = n  ⊢ (long)
  refine .ite fun c => .ite fun z => ?_
  --> c : x + e < min a b ∧ 2 ^ 59 ≤ a + b ∧ j * 2 ^ 48 + n * 2 ^ 34 / ((a + b) / 2 ^ 14) < 2 ^ 49 ∧ e < 2 ^ 22 - 2 ^ 16
  --> ⊢ (long)
  replace hn : n = b + sgn sg * x ∧ |sgn sg| ≤ 1 := by unfold sgn; /-> ⊢ ↑n = ↑b + (if sg = 0 then 1 else -1) * ↑x ∧ |if sg = 0 then 1 else -1| ≤ 1 -/ split_ifs at hn ⊢ <;> fl [hn, c.1]
  generalize hN : a + b = N at c z
  --> N : ℕ;  hN : a + b = N
  --> c : x + e < min a b ∧ 2 ^ 59 ≤ N ∧ j * 2 ^ 48 + n * 2 ^ 34 / (N / 2 ^ 14) < 2 ^ 49 ∧ e < 2 ^ 22 - 2 ^ 16
  --> z : fx_bad 0 ((j * 2 ^ 48 + n * 2 ^ 34 / (N / 2 ^ 14)) * 2 ^ 12) (2 * e + 2 ^ 16) (cr_first ((j * 2 ^ 48 + n * 2 ^ 34 / (N / 2 ^ 14)) * 2 ^ 12) (fx_y 0 ((j * 2 ^ 48 + n * 2 ^ 34 / (N / 2 ^ 14)) * 2 ^ 12)) (fx_y 1 ((j * 2 ^ 48 + n * 2 ^ 34 / (N / 2 ^ 14)) * 2 ^ 12))) (cr_find (fx_y 0 ((j * 2 ^ 48 + n * 2 ^ 34 / (N / 2 ^ 14)) * 2 ^ 12))) (cr_find (fx_y 1 ((j * 2 ^ 48 + n * 2 ^ 34 / (N / 2 ^ 14)) * 2 ^ 12))) = 0
  --> ⊢ (long)
  have d : |N * (y - j) - n| ≤ e := by
    fl [hy, hn.1, h, congrArg (· * (y - j)) (cast_eq hN), mul_abs hn.2 (@abs_self (k - x)),
      mul_abs (@abs_self (p - a)) (show |y - j| ≤ 1 by fl [hy]), mul_abs (@abs_self (q - b)) (show |y - j - 1| ≤ 1 by fl [hy])]
  have r := And.intro (Nat.mul_div_le (n * 2 ^ 34) (N / 2 ^ 14)) (@Nat.lt_mul_div_succ (N / 2 ^ 14) (n * 2 ^ 34) (by fl [c.2.1]))
  --> r : N / 2 ^ 14 * (n * 2 ^ 34 / (N / 2 ^ 14)) ≤ n * 2 ^ 34 ∧ n * 2 ^ 34 < N / 2 ^ 14 * (n * 2 ^ 34 / (N / 2 ^ 14) + 1)
  --> ⊢ (long)
  generalize n * _ / _ = Q at r c z
  --> Q : ℕ;  r : N / 2 ^ 14 * Q ≤ n * 2 ^ 34 ∧ n * 2 ^ 34 < N / 2 ^ 14 * (Q + 1)
  --> c : x + e < min a b ∧ 2 ^ 59 ≤ N ∧ j * 2 ^ 48 + Q < 2 ^ 49 ∧ e < 2 ^ 22 - 2 ^ 16
  --> z : fx_bad 0 ((j * 2 ^ 48 + Q) * 2 ^ 12) (2 * e + 2 ^ 16) (cr_first ((j * 2 ^ 48 + Q) * 2 ^ 12) (fx_y 0 ((j * 2 ^ 48 + Q) * 2 ^ 12)) (fx_y 1 ((j * 2 ^ 48 + Q) * 2 ^ 12))) (cr_find (fx_y 0 ((j * 2 ^ 48 + Q) * 2 ^ 12))) (cr_find (fx_y 1 ((j * 2 ^ 48 + Q) * 2 ^ 12))) = 0
  --> ⊢ (long)
  have s := (jet_spec (s := y) two_pos (le_of_mul_le_mul_right ?_ (show (0 : ℝ) < N by fl [c.2.1])) z).1
  · intro
    rw [Nat.cast_add, cast_dist]; fl [s]
  --> ⊢ |y * 2 ^ 60 - ↑((j * 2 ^ 48 + Q) * 2 ^ 12)| * ↑N ≤ ↑(2 * e + 2 ^ 16) * ↑N
  nth_rw 1 [← Nat.abs_cast N, ← abs_mul]
  --> ⊢ |(y * 2 ^ 60 - ↑((j * 2 ^ 48 + Q) * 2 ^ 12)) * ↑N| ≤ ↑(2 * e + 2 ^ 16) * ↑N
  fl [d, r, c.2.1, Nat.mul_le_mul_left e c.2.1, congrArg (Q * ·) (N.div_add_mod (2 ^ 14)), Nat.zero_le (Q * (N % 2 ^ 14)),
    @Nat.mul_le_mul Q (N % 2 ^ 14) (2 ^ 49) (2 ^ 14) (by fl [c.2.2.1]) (by fl)]

theorem Near.land (h : Near a b e x g v k) (hy : Hits v (sgn sg * k) y) : Good (cr_land sg a b (min x (2 ^ 45) * 2 ^ 15) (e + g * 2 ^ 15)) y := by
  obtain ⟨s, μ, z, he, hg⟩ := h
  --> s : |↑a - 2 ^ 60| ≤ 2 ^ 60 ∧ |↑b - 2 ^ 60| ≤ 2 ^ 60;  μ : ℝ;  z : 0 < μ
  --> he : |μ * v.1 - (↑a - 2 ^ 60)| + |μ * v.2 - (↑b - 2 ^ 60)| ≤ ↑e;  hg : |μ * k / 2 ^ 15 - ↑x| ≤ ↑g
  have f {a : ℕ} (z : ℝ) (s : |a - 2 ^ 60| ≤ 2 ^ 60) : fx_dist a (2 ^ 60) ≤ 2 ^ 60 ∧
      ∃ p, |z - (a - 2 ^ 60)| = |p - fx_dist a (2 ^ 60)| ∧ (a < 2 ^ 60 ∧ z = -p ∨ ¬a < 2 ^ 60 ∧ z = p) := by
    have d := cast_dist a (2 ^ 60)
    --> d : ↑(fx_dist a (2 ^ 60)) = |↑a - ↑(2 ^ 60)|
    refine ⟨by fl [d, s], (em (a < 2 ^ 60)).elim (fun c => ?_) fun c => ⟨z, congrArg _ (by fl [c, d]), .inr ⟨c, rfl⟩⟩⟩
    --> c : a < 2 ^ 60
    --> ⊢ ∃ p, |z - (↑a - 2 ^ 60)| = |p - ↑(fx_dist a (2 ^ 60))| ∧ (a < 2 ^ 60 ∧ z = -p ∨ ¬a < 2 ^ 60 ∧ z = p)
    exact ⟨-z, abs_eq_abs.2 (.inr (by fl [c, d])), .inl ⟨c, (neg_neg z).symm⟩⟩
  obtain ⟨⟨la, p, ep, hp⟩, lb, q, eq, hq⟩ := And.intro (f (μ * v.1) s.1) (f (μ * v.2) s.2)
  --> la : fx_dist a (2 ^ 60) ≤ 2 ^ 60;  p : ℝ
  --> ep : |μ * v.1 - (↑a - 2 ^ 60)| = |p - ↑(fx_dist a (2 ^ 60))|
  --> hp : a < 2 ^ 60 ∧ μ * v.1 = -p ∨ ¬a < 2 ^ 60 ∧ μ * v.1 = p;  lb : fx_dist b (2 ^ 60) ≤ 2 ^ 60;  q : ℝ
  --> eq : |μ * v.2 - (↑b - 2 ^ 60)| = |q - ↑(fx_dist b (2 ^ 60))|
  --> hq : b < 2 ^ 60 ∧ μ * v.2 = -q ∨ ¬b < 2 ^ 60 ∧ μ * v.2 = q
  rw [ep, eq] at he
  --> he : |p - ↑(fx_dist a (2 ^ 60))| + |q - ↑(fx_dist b (2 ^ 60))| ≤ ↑e
  simp only [cr_land]
  --> ⊢ Good (cr_edge (((if a < 2 ^ 60 then 0 else 1) + if b < 2 ^ 60 then 0 else 1) % 2) sg (if ((if a < 2 ^ 60 then 0 else 1) + if b < 2 ^ 60 then 0 else 1) % 2 = 0 then fx_dist a (2 ^ 60) else fx_dist b (2 ^ 60)) (if ((if a < 2 ^ 60 then 0 else 1) + if b < 2 ^ 60 then 0 else 1) % 2 = 0 then fx_dist b (2 ^ 60) else fx_dist a (2 ^ 60)) (min x (2 ^ 45) * 2 ^ 15) (e + g * 2 ^ 15)) y
  clear f s ep eq
  generalize hj : (_ + _) % 2 = j, fx_dist a _ = A, fx_dist b _ = B at *
  --> j A B : ℕ;  hj : ((if a < 2 ^ 60 then 0 else 1) + if b < 2 ^ 60 then 0 else 1) % 2 = j
  --> la : A ≤ 2 ^ 60;  lb : B ≤ 2 ^ 60;  he : |p - ↑A| + |q - ↑B| ≤ ↑e
  --> ⊢ Good (cr_edge j sg (if j = 0 then A else B) (if j = 0 then B else A) (min x (2 ^ 45) * 2 ^ 15) (e + g * 2 ^ 15)) y
  intro l
  --> l : cr_edge j sg (if j = 0 then A else B) (if j = 0 then B else A) (min x (2 ^ 45) * 2 ^ 15) (e + g * 2 ^ 15) < 2 ^ 50
  --> ⊢ |(U 0 y).a| ≤ ↑… / 2 ^ 58
  have c : x * 2 ^ 15 + e + g * 2 ^ 15 < min A B := by
    rw [cr_edge] at l
    have := (ite_ne_right_iff.1 l.ne).1
    --> this : min x (2 ^ 45) * 2 ^ 15 + (e + g * 2 ^ 15) < min (if j = 0 then A else B) (if j = 0 then B else A) ∧ (2 ^ 59 ≤ (if j = 0 then A else B) + if j = 0 then B else A) ∧ j * 2 ^ 48 + cr_quot (if sg = 0 then (if j = 0 then B else A) + min x (2 ^ 45) * 2 ^ 15 else (if j = 0 then B else A) - min x (2 ^ 45) * 2 ^ 15) (((if j = 0 then A else B) + if j = 0 then B else A) / 2 ^ 14) < 2 ^ 49 ∧ e + g * 2 ^ 15 < 2 ^ 22 - 2 ^ 16
    clear * - this la; split_ifs at this <;> omega
  replace hg : |μ * k - (min x (2 ^ 45) * 2 ^ 15 : ℕ)| ≤ g * 2 ^ 15 := by fl [hg, c, la]
  have ⟨c0, c1⟩ : |sgn sg * (μ * k)| ≤ p ∧ |sgn sg * (μ * k)| ≤ q := by unfold sgn; /-> ⊢ |(if sg = 0 then 1 else -1) * (μ * k)| ≤ p ∧ |(if sg = 0 then 1 else -1) * (μ * k)| ≤ q -/ split_ifs <;> fl [c, he, hg]
  have k {u w y} (h : Hit u w (sgn sg * k) y) : (0 < y ∧ y < 1) ∧ ∃ P Q, (P = -μ * w ∧ Q = μ * u ∨ P = μ * w ∧ Q = -μ * u) ∧
      (sgn sg * (μ * k) < P ∧ -Q < sgn sg * (μ * k)) ∧ (P + Q) * y = Q + sgn sg * (μ * k) := by
    obtain ⟨y0, y1, σ, m, s, e⟩ := h
    --> he : |p - ↑A| + |q - ↑B| ≤ ↑e✝
    --> l : cr_edge j sg (if j = 0 then A else B) (if j = 0 then B else A) (min x (2 ^ 45) * 2 ^ 15) (e✝ + g * 2 ^ 15) < 2 ^ 50
    --> c : x * 2 ^ 15 + e✝ + g * 2 ^ 15 < min A B;  y0 : 0 < y;  y1 : y < 1;  σ : ℝ;  m : σ ∈ [1, -1]
    --> s : 0 < σ * (u - w);  e : σ * (u - w) * y = σ * u + sgn sg * k
    exact ⟨⟨y0, y1⟩, -σ * μ * w, σ * μ * u, by fin_cases m <;> simp,
      by fl [congrArg (μ * ·) e, mul_pos (mul_pos z s) y0, mul_lt_mul_of_pos_left y1 (mul_pos z s)]⟩
  replace hj : j = 0 ∧ (μ * v.1 = p ∧ μ * v.2 = q ∨ μ * v.1 = -p ∧ μ * v.2 = -q) ∨ j = 1 ∧ (μ * v.1 = p ∧ μ * v.2 = -q ∨ μ * v.1 = -p ∧ μ * v.2 = q) := by
    rcases hp with hp | hp <;> rcases hq with hq | hq <;> simp only [← hj, hp, hq, if_true, if_false] <;> simp
  obtain ⟨y0, P, Q, o, n, r⟩ | ⟨y0, P, Q, o, n, r⟩ := hy.imp k k
  --> y0 : 0 < y ∧ y < 1;  P Q : ℝ;  o : P = -μ * -v.1 ∧ Q = μ * v.2 ∨ P = μ * -v.1 ∧ Q = -μ * v.2
  --> n : sgn sg * (μ * k✝) < P ∧ -Q < sgn sg * (μ * k✝);  r : (P + Q) * y = Q + sgn sg * (μ * k✝)
  · obtain ⟨rfl, rfl, rfl⟩ : j = 0 ∧ P = p ∧ Q = q := by fl [o, n, hj, c0, c1]
    --> ⊢ |(U 0 y).a| ≤ ↑(cr_edge 0 sg (if 0 = 0 then A else B) (if 0 = 0 then B else A) (min x (2 ^ 45) * 2 ^ 15) (e + g * 2 ^ 15)) / 2 ^ 58
    exact edge_spec (p := P) (q := Q) (by simp only [if_true]; grw [hg]; fl [he]) (by fl [y0, r]) l
  --> y0 : 0 < y - 1 ∧ y - 1 < 1;  P Q : ℝ;  o : P = -μ * -v.2 ∧ Q = μ * -v.1 ∨ P = μ * -v.2 ∧ Q = -μ * -v.1
  --> n : sgn sg * (μ * k✝) < P ∧ -Q < sgn sg * (μ * k✝);  r : (P + Q) * (y - 1) = Q + sgn sg * (μ * k✝)
  · obtain ⟨rfl, rfl, rfl⟩ : j = 1 ∧ P = q ∧ Q = p := by fl [o, n, hj, c0, c1]
    --> ⊢ |(U 0 y).a| ≤ ↑(cr_edge 1 sg (if 1 = 0 then A else B) (if 1 = 0 then B else A) (min x (2 ^ 45) * 2 ^ 15) (e + g * 2 ^ 15)) / 2 ^ 58
    exact edge_spec (p := P) (q := Q) (by simp only [one_ne_zero, if_false]; grw [hg]; fl [he]) (by fl [y0, r]) l

theorem Near.track {d : Draw} (h : Near a b e x g v k) (ht : t ≤ 10) (hy : Hits (act (rest d n t w) v) (sgn sg * k) y) :
    Good (cr_track n (2 ^ t) w d sg a b e x g) y := by
  induction n generalizing a b e x g v t w with rw [cr_track.eq_def]
  --> hy : Hits (act (rest d 0 t w) v) (sgn sg * k) y  ⊢ (long)
  | zero => simp only [if_true]; /-> ⊢ Good (cr_land sg a b (min x (2 ^ 45) * 2 ^ 15) (e + g * 2 ^ 15)) y -/ exact h.land hy
  | succ n ih =>
    --> ih : ∀ {a b e x g t w : ℕ} {v : V}, Near a b e x g v k → t ≤ 10 → Hits (act (rest d n t w) v) (sgn sg * k) y → Good (cr_track n (2 ^ t) w d sg a b e x g) y
    --> hy : Hits (act (rest d (n + 1) t w) v) (sgn sg * k) y  ⊢ (long)
    extract_lets u0 u1 m c r f z
    --> u0 u1 m c r f z : ℕ
    --> ⊢ Good (if n + 1 = 0 then cr_land sg a b (min x (2 ^ 45) * 2 ^ 15) (e + g * 2 ^ 15) else if 0 < c ∧ f < 2 ^ 33 ∧ z < 2 ^ 62 ∧ g * c < 2 ^ 40 then cr_track (n + 1 - 1) 1024 (cr_more (n + 1 - 1) (w / 2 ^ t) d) d sg ((u0 - m) * c + r) ((u1 - m) * c + r) (c * f / 2 ^ 16 + 2 * c + 1) z (g * c / 512 + (z / 2 ^ 32 + 2) * f / 2 ^ 26 + 3) else 2 ^ 50) y
    rw [if_neg n.succ_ne_zero, Nat.add_sub_cancel]
    --> ⊢ Good (if … then cr_track n 1024 (cr_more n (w / 2 ^ t) d) d sg ((u0 - m) * c + r) ((u1 - m) * c + r) (c * f / 2 ^ 16 + 2 * c + 1) z … else 2 ^ 50) y
    refine .ite fun ok => ?_
    --> ok : 0 < c ∧ f < 2 ^ 33 ∧ z < 2 ^ 62 ∧ g * c < 2 ^ 40
    --> ⊢ Good (cr_track n 1024 (cr_more n (w / 2 ^ t) d) d sg ((u0 - m) * c + r) ((u1 - m) * c + r) (c * f / 2 ^ 16 + 2 * c + 1) z …) y
    rw [rest, act_append] at hy
    --> hy : Hits (act (rest d n 10 (cr_more n (w / 2 ^ t) d)) (act (word t w) v)) (sgn sg * k) y
    have e : z = _ := if_pos (ite_ne_right_iff.1 ok.2.2.1.ne).1
    --> h : Near a b e✝ x g v k;  e : z = x / 512 * c + x % 512 * c / 512
    exact ih (h.next (u0 := u0) (u1 := u1) (m := m) (c := c) ht rfl rfl rfl rfl (by fl [e, congrArg (c * ·) (x.div_add_mod 512)]) ok) le_rfl hy

end
end Cr
end

section -- Pair.Bet
/-! The bet on the corner term. -/

namespace Cr
noncomputable section
open Lyap Geo Numerics Set MeasureTheory Chance Fl Fx RealAbs
open Tr (word)

/-! ### Random words -/

/-- The mean of `W`, given what `p` says about the first `j` numbers. -/
def Given (W : Draw → ℝ) (j : ℕ) (p : Draw → Prop) (c : ℝ) : Prop := ∃ V, Ex V c ∧ ∀ d, p d → W d = V (tail^[j] d)

def runs (d : Draw) : ℕ → List Bool
  | 0 => []
  | c + 1 => runs d c ++ word 60 (randint d (c + 5) (2 ^ 60))

theorem tails (j : ℕ) (d : Draw) : randint (tail^[j] d) 0 = randint d j ∧ part (tail^[j] d) 0 = part d 0 := by
  induction j generalizing d with
  --> ⊢ randint (tail^[0] d) 0 = randint d 0 ∧ part (tail^[0] d) 0 = part d 0
  | zero => exact ⟨rfl, rfl⟩
  --> ih : ∀ (d : Draw), randint (tail^[j] d) 0 = randint d j ∧ part (tail^[j] d) 0 = part d 0
  --> ⊢ randint (tail^[j + 1] d) 0 = randint d (j + 1) ∧ part (tail^[j + 1] d) 0 = part d 0
  | succ j ih => exact ih (tail d)

section
variable {W : Draw → ℝ} {j n : ℕ} {p : Draw → Prop} {s : ℝ}

theorem Given.bind {x : ℕ → ℝ} {y : ℝ} (hn : 0 < n) (h : ∀ r < n, Given W (j + 1) (fun d => p d ∧ randint d j n = r) (1 + s * x r))
    (e : y = (∑ r ∈ Finset.range n, x r) / n) : Given W j p (1 + s * y) := by
  choose! V h k using h
  --> V : ℕ → Draw → ℝ;  h : ∀ r < n, Ex (V r) (1 + s * x r)
  --> k : ∀ r < n, ∀ (d : Draw), (fun d => p d ∧ randint d j n = r) d → W d = V r (tail^[j + 1] d)
  refine ⟨_, (Ex.bind_tail hn h).mono (le_of_eq ?_), fun d q => by
    --> d : Draw;  q : p d  ⊢ W d = V (randint (tail^[j] d) 0 n) (tail (tail^[j] d))
    rw [k _ (randint_lt d j hn) d ⟨q, rfl⟩, (tails j d).1, Function.iterate_succ_apply']⟩
  --> ⊢ (∑ r ∈ Finset.range n, (1 + s * x r)) / ↑n = 1 + s * y
  simp only [e, Finset.sum_add_distrib, ← Finset.mul_sum, Finset.sum_const, Finset.card_range, nsmul_eq_mul]; /-> ⊢ (↑n * 1 + s * ∑ i ∈ Finset.range n, x i) / ↑n = 1 + s * ((∑ i ∈ Finset.range n, x i) / ↑n) -/ field

theorem Given.word {x : List Bool → ℝ} (h : ∀ (q : Draw → Prop) m, (∀ d, q d → p d ∧ runs d n = m) →
    (∀ d e, q d → q e → ∀ i < n, randint d (i + 5) (2 ^ 60) = randint e (i + 5) (2 ^ 60)) → Given W (n + 5) q (1 + s * x m)) :
    Given W 5 p (1 + s * avg (60 * n) x) := by
  induction n generalizing x with
  --> h : ∀ (q : Draw → Prop) (m : List Bool), (∀ (d : Draw), q d → p d ∧ runs d 0 = m) → (∀ (d e : Draw), q d → q e → ∀ i < 0, …) → Given W (0 + 5) q (1 + s * x m)
  --> ⊢ Given W 5 p (1 + s * avg (60 * 0) x)
  | zero => exact avg_zero x ▸ h p [] (fun _ h => ⟨h, rfl⟩) nofun
  | succ n ih =>
    --> ih : ∀ {x : List Bool → ℝ}, (∀ (q : Draw → Prop) (m : List Bool), (∀ (d : Draw), q d → p d ∧ runs d n = m) → (∀ (d e : Draw), q d → q e → ∀ i < n, randint d (i + 5) (2 ^ 60) = randint e (i + 5) (2 ^ 60)) → Given W (n + 5) q (1 + s * x m)) → Given W 5 p (1 + s * avg (60 * n) x)
    --> h : ∀ (q : Draw → Prop) (m : List Bool), (∀ (d : Draw), q d → p d ∧ runs d (n + 1) = m) → (∀ (d e : Draw), q d → q e → ∀ i < n + 1, …) → Given W (n + 1 + 5) q (1 + s * x m)
    --> ⊢ Given W 5 p (1 + s * avg (60 * (n + 1)) x)
    rw [mul_add_one, add_comm _ 60, avg_append, avg_comm]
    --> ⊢ Given W 5 p (1 + s * avg (60 * n) fun w => avg 60 fun u => x (w ++ u))
    refine ih fun q m a b => .bind (Nat.two_pow_pos 60) (fun r _ => h _ (m ++ Tr.word 60 r) (fun d k => ?_) fun d e k l => ?_) (by rw [Tr.avg_word, Nat.cast_pow, Nat.cast_two])
    --> q : Draw → Prop;  m : List Bool;  a : ∀ (d : Draw), q d → p d ∧ runs d n = m
    --> b : ∀ (d e : Draw), q d → q e → ∀ i < n, randint d (i + 5) (2 ^ 60) = randint e (i + 5) (2 ^ 60)
    --> r : ℕ;  x✝ : r < 2 ^ 60;  d : Draw;  k : q d ∧ randint d (n + 5) (2 ^ 60) = r
    --> ⊢ p d ∧ runs d (n + 1) = m ++ Tr.word 60 r
    · rw [runs, k.2, (a d k.1).2]; /-> ⊢ p d ∧ m ++ Tr.word 60 r = m ++ Tr.word 60 r -/ exact ⟨(a d k.1).1, rfl⟩
    --> q : Draw → Prop;  m : List Bool;  a : ∀ (d : Draw), q d → p d ∧ runs d n = m
    --> b : ∀ (d e : Draw), q d → q e → ∀ i < n, randint d (i + 5) (2 ^ 60) = randint e (i + 5) (2 ^ 60)
    --> r : ℕ;  x✝ : r < 2 ^ 60;  d e : Draw;  k : q d ∧ randint d (n + 5) (2 ^ 60) = r
    --> l : q e ∧ randint e (n + 5) (2 ^ 60) = r
    --> ⊢ ∀ i < n + 1, randint d (i + 5) (2 ^ 60) = randint e (i + 5) (2 ^ 60)
    · exact Nat.forall_lt_succ_right.2 ⟨b d e k.1 l.1, k.2.trans l.2.symm⟩

end

theorem rest_eq (d : Draw) (k t w : ℕ) : rest d (k + 1) t w = runs d (k / 6) ++ word (10 * (k % 6) + t) w := by
  induction k generalizing t w with rw [rest, Tr.word_add, ← List.append_assoc, List.append_left_inj]
  --> ⊢ rest d 0 10 (cr_more 0 (w / 2 ^ t) d) = runs d (0 / 6) ++ word (10 * (0 % 6)) (w / 2 ^ t)
  | zero => rfl
  | succ k ih =>
    --> ih : ∀ (t w : ℕ), rest d (k + 1) t w = runs d (k / 6) ++ word (10 * (k % 6) + t) w
    --> ⊢ rest d (k + 1) 10 (cr_more (k + 1) (w / 2 ^ t) d) = runs d ((k + 1) / 6) ++ word (10 * ((k + 1) % 6)) (w / 2 ^ t)
    rw [ih, cr_more]
    --> ⊢ runs d (k / 6) ++ word (10 * (k % 6) + 10) (if (k + 1) % 6 = 0 ∧ k + 1 ≠ 0 then randint d ((k + 1) / 6 + 4) (2 ^ 60) else w / 2 ^ t) = …
    split
    --> h✝ : (k + 1) % 6 = 0 ∧ k + 1 ≠ 0
    --> ⊢ runs d (k / 6) ++ word (10 * (k % 6) + 10) (randint d ((k + 1) / 6 + 4) (2 ^ 60)) = …
    · have e : (k + 1) / 6 = k / 6 + 1 ∧ 10 * (k % 6) + 10 = 60 ∧ 10 * ((k + 1) % 6) = 0 := by omega
      rw [e.1, e.2.1, e.2.2, runs, word.eq_1, List.append_nil]
    --> h✝ : ¬((k + 1) % 6 = 0 ∧ k + 1 ≠ 0)  ⊢ runs d (k / 6) ++ word (10 * (k % 6) + 10) (w / 2 ^ t) = …
    · congr 2 <;> omega

theorem track_congr {d e : Draw} {k : ℕ} (h : ∀ i, 6 * i + 6 < k → randint d (i + 5) (2 ^ 60) = randint e (i + 5) (2 ^ 60)) (t w : ℕ) :
    cr_track k t w d = cr_track k t w e := by
  induction k generalizing t w with (ext; rw [cr_track.eq_def _ _ _ d, cr_track.eq_def _ _ _ e])
  --> h : ∀ (i : ℕ), 6 * i + 6 < 0 → randint d (i + 5) (2 ^ 60) = randint e (i + 5) (2 ^ 60)  ⊢ (long)
  | zero => simp only [if_true]
  | succ k ih =>
    --> ih : (∀ (i : ℕ), 6 * i + 6 < k → randint d (i + 5) (2 ^ 60) = randint e (i + 5) (2 ^ 60)) → ∀ (t w : ℕ), cr_track k t w d = cr_track k t w e
    --> h : ∀ (i : ℕ), 6 * i + 6 < k + 1 → randint d (i + 5) (2 ^ 60) = randint e (i + 5) (2 ^ 60)  ⊢ (long)
    have m (w) : cr_more k w d = cr_more k w e := ite_congr rfl (fun c => by convert h (k / 6 - 1) _ using 2 <;> omega) fun _ => rfl
    simp only [Nat.add_sub_cancel, m, ih fun i l => h i (Nat.lt_succ_of_lt l)]

theorem term_eq (k t w : ℕ) (d : Draw) (i : ℕ) (l : ℝ) (m : List Bool) (u v : V) (h : k = 0 → m = []) :
    cr_term k (2 ^ t) w d i l (act m (1, 0)).1 (act m (1, 0)).2 (act m (0, 1)).1 (act m (0, 1)).2 u.1 u.2 v.1 v.2 =
      let a := act (rest d k t w) (act m u); let c := act (rest d k t w) (act m v)
      cr_box i 0 a.2 (-a.1) c.2 (-c.1) l + cr_box i 1 (-a.1) (-a.2) (-c.1) (-c.2) l := by
  induction k generalizing t w m u v with rw [cr_term.eq_def]
  --> h : 0 = 0 → m = []  ⊢ (long)
  | zero => simp only [if_true, h rfl, rest, act_nil]
  | succ k ih =>
    --> ih : ∀ (t w : ℕ) (m : List Bool) (u v : V), (k = 0 → m = []) → cr_term k (2 ^ t) w d i l (act m (1, 0)).1 (act m (1, 0)).2 (act m (0, 1)).1 (act m (0, 1)).2 u.1 u.2 v.1 v.2 = let a := act (rest d k t w) (act m u); let c := act (rest d k t w) (act m v); cr_box i 0 a.2 (-a.1) c.2 (-c.1) l + cr_box i 1 (-a.1) (-a.2) (-c.1) (-c.2) l
    --> h : k + 1 = 0 → m = []  ⊢ (long)
    have e (v) := Prod.ext_iff.1 (act_word t w v).symm
    --> e : ∀ (v : V), (cr_dot (2 ^ t + w % 2 ^ t) 0 v.1 v.2, cr_dot (2 ^ t + w % 2 ^ t) 1 v.1 v.2).1 = (act (word t w) v).1 ∧ (cr_dot (2 ^ t + w % 2 ^ t) 0 v.1 v.2, cr_dot (2 ^ t + w % 2 ^ t) 1 v.1 v.2).2 = (act (word t w) v).2
    --> ⊢ (long)
    dsimp only at e
    --> e : ∀ (v : V), … = (act (word t w) v).1 ∧ … = (act (word t w) v).2  ⊢ (long)
    simp only [k.add_one_ne_zero, if_false, Nat.add_sub_cancel, e, rest, act_append (rest ..), ← act_append (word t w)]
    split_ifs with c
    --> c : (k + 1) % 6 = 1  ⊢ (long)
    · rw [act_eq _ u, act_eq _ v]; exact ih 10 _ [] (_, _) (_, _) fun _ => rfl
    --> c : ¬(k + 1) % 6 = 1  ⊢ (long)
    · exact ih 10 _ _ u v (by omega)

/-! ### The random norm -/

def cell (F : ℝ → ℝ) (K width : ℕ) : ℝ := ∫ u in Icc 0 1, cr_weight K width u * F (cr_norm K width u)

theorem quartic {p z : ℝ} (hp : 0 < p) (hz : 0 < z) : 9 * p * z ^ 3 ≤ (z + p) ^ 4 := by
  fl [show 0 ≤ (z - 3 * p) ^ 2 * (27 * z ^ 2 + 14 * z * p + 3 * p ^ 2) + 13 * p * z ^ 3 by positivity]

theorem speed_le {p q l k : ℝ} (hp : 0 < p) (hq : 0 < q) (hl : 0 < l) (k0 : 0 ≤ k) (hk : k ≤ 1 / l) (r : 0 < cr_root 0)
    (h0 : p ≤ cr_root 0 ^ 2 * q) (h1 : q ≤ cr_root 0 ^ 2 * p) : cr_speed k ≤ (q * l ^ 2 + p) ^ 2 / (p * q * l ^ 3) := by
  have z := mul_pos hq (pow_pos hl 2)
  --> z : 0 < q * l ^ 2
  grw [cr_speed, hk]
  --> ⊢ max (3 * max 1 ((1 / l) ^ 2) / ↑(cr_root 0)) (4 * (1 / l)) ≤ (q * l ^ 2 + p) ^ 2 / (p * q * l ^ 3)
  refine max_le (le_of_sq_le_sq ?_ (by positivity)) (by field_simp; /-> ⊢ 4 * l ^ 2 * q * p ≤ (l ^ 2 * q + p) ^ 2 -/ fl [sq_nonneg (q * l ^ 2 - p)])
  --> ⊢ (3 * max 1 ((1 / l) ^ 2) / ↑(cr_root 0)) ^ 2 ≤ ((q * l ^ 2 + p) ^ 2 / (p * q * l ^ 3)) ^ 2
  rcases max_choice 1 ((1 / l) ^ 2) with e | e <;> rw [e, div_pow (_ ^ 2), ← pow_mul]
  --> e : max 1 ((1 / l) ^ 2) = 1
  --> ⊢ (3 * 1 / ↑(cr_root 0)) ^ 2 ≤ (q * l ^ 2 + p) ^ (2 * 2) / (p * q * l ^ 3) ^ 2
  · grw [← quartic hp z]; field_simp; /-> ⊢ 3 ^ 2 * p ≤ ↑(cr_root 0) ^ 2 * 9 * q -/ fl [h0]
  --> e : max 1 ((1 / l) ^ 2) = (1 / l) ^ 2
  --> ⊢ (3 * (1 / l) ^ 2 / ↑(cr_root 0)) ^ 2 ≤ (q * l ^ 2 + p) ^ (2 * 2) / (p * q * l ^ 3) ^ 2
  · grw [add_comm, ← quartic z hp]; field_simp; /-> ⊢ 3 ^ 2 * q ≤ ↑(cr_root 0) ^ 2 * 9 * p -/ fl [h1]

variable [Has.cr]

theorem ratio {t u : ℕ} (ht : t < 2) (hu : u < 2) (s y : ℝ) : (U t s).p ≤ cr_root 0 ^ 2 * (U u y).p := by
  grw [← (p_mem hu y).1]; /-> ⊢ (U t s).p ≤ ↑(cr_root 0) ^ 2 * (8 / 2 ^ 48) -/ fl [p_mem ht s, Has.cr.ends.1]

theorem root_pos : 0 < cr_root 0 ∧ 0 < cr_knot (cr_last 0) := by
  have : cr_root 0 ≠ 0 := fun e => by fl [e ▸ ratio two_pos two_pos 0 0, p_mem two_pos 0]
  fl [this, Has.cr.ends.2.2]

theorem sum_cell {F : ℝ → ℝ} (h : Integrable fun l => F l / l) : ∫ l in Ioi 0, F l / l = ∑ j ∈ Finset.range (cr_last 0 + 1),
    (∑ r ∈ Finset.range (max (cr_width j) 1), cell F (cr_knot j + r) (cr_width j)) / (max (cr_width j) 1 : ℕ) := by
  have K := Nat.cast_pos (α := ℝ).2 root_pos.2; have p := Nat.cast_pos (α := ℝ).2 (Nat.two_pow_pos 42)
  --> K : 0 < ↑(cr_knot (cr_last 0));  p : 0 < ↑(2 ^ 42)
  simp only [cell, cr_weight, cr_norm, integral_Icc_eq_integral_Ioc, ← intervalIntegral.integral_of_le zero_le_one]
  --> ⊢ ∫ (l : ℝ) in Ioi 0, F l / l = ∑ x ∈ Finset.range (cr_last 0 + 1), (∑ r ∈ Finset.range (max (cr_width x) 1), ∫ (u : ℝ) in 0..1, (if cr_width x = 0 then 1 / u else ↑(cr_width x) / (↑(cr_knot x + r) + u)) * F (if cr_width x = 0 then ↑(2 ^ 42) / ↑(cr_knot x + r) * u else ↑(2 ^ 42) / (↑(cr_knot x + r) + u))) / ↑(max (cr_width x) 1)
  generalize ((2 ^ 42 : ℕ) : ℝ) = a at p
  --> a : ℝ;  p : 0 < a
  --> ⊢ ∫ (l : ℝ) in Ioi 0, F l / l = ∑ x ∈ Finset.range (cr_last 0 + 1), (∑ r ∈ Finset.range (max (cr_width x) 1), ∫ (u : ℝ) in 0..1, … * F (if cr_width x = 0 then a / ↑(cr_knot x + r) * u else a / (↑(cr_knot x + r) + u))) / ↑(max (cr_width x) 1)
  let G (k) := F (a / k) / k
  have inv {c : ℝ} (hc : 0 ≤ c) : IntegrableOn G (Ioi c) ∧ ∫ l in (a / ·) ⁻¹' Ioi c, F l / l = ∫ k in Ioi c, G k :=
    Aux.invert h p measurableSet_Ioi (Ioi_subset_Ioi hc)
  let Φ (K : ℕ) := ∫ k in Ioi (K : ℝ), G k
  rw [Finset.sum_range_succ, Finset.sum_congr rfl (g := fun j => Φ (cr_knot j) - Φ (cr_knot (j + 1))) fun j hj => ?_, Finset.sum_range_sub']
  --> ⊢ ∫ (l : ℝ) in Ioi 0, F l / l = Φ (cr_knot 0) - Φ (cr_knot (cr_last 0)) + (∑ r ∈ Finset.range (max (cr_width (cr_last 0)) 1), ∫ (u : ℝ) in 0..1, (if cr_width (cr_last 0) = 0 then 1 / u else ↑(cr_width (cr_last 0)) / (↑(cr_knot (cr_last 0) + r) + u)) * F (if cr_width (cr_last 0) = 0 then a / ↑(cr_knot (cr_last 0) + r) * u else a / (↑(cr_knot (cr_last 0) + r) + u))) / ↑(max (cr_width (cr_last 0)) 1)
  · have e := intervalIntegral.mul_integral_comp_mul_left (a := 0) (b := 1) (f := fun l => F l / l) (a / cr_knot (cr_last 0))
    --> e : a / ↑(cr_knot (cr_last 0)) * ∫ (x : ℝ) in 0..1, F (a / ↑(cr_knot (cr_last 0)) * x) / (a / ↑(cr_knot (cr_last 0)) * x) = ∫ (x : ℝ) in a / ↑(cr_knot (cr_last 0)) * 0..a / ↑(cr_knot (cr_last 0)) * 1, F x / x
    have z := div_pos p K
    --> z : 0 < a / ↑(cr_knot (cr_last 0))
    simp only [← intervalIntegral.integral_const_mul, ← mul_div_assoc, mul_div_mul_left _ _ z.ne', mul_zero, mul_one] at e
    --> e : ∫ (x : ℝ) in 0..1, F (a / ↑(cr_knot (cr_last 0)) * x) / x = ∫ (x : ℝ) in 0..a / ↑(cr_knot (cr_last 0)), F x / x
    simp only [cr_width, lt_irrefl, if_false, if_true, Nat.zero_max, Finset.sum_range_one, add_zero, one_div_mul_eq_div, e, Nat.cast_one, div_one,
      intervalIntegral.integral_of_le z.le, integral_Ioc_eq_integral_Ioo, Φ, ← (inv (cast_fact _)).2]
    --> ⊢ ∫ (l : ℝ) in Ioi 0, F l / l = ((∫ (l : ℝ) in (fun x => a / x) ⁻¹' Ioi ↑(cr_knot 0), F l / l) - ∫ (l : ℝ) in (fun x => a / x) ⁻¹' Ioi ↑(cr_knot (cr_last 0)), F l / l) + ∫ (l : ℝ) in Ioo 0 (a / ↑(cr_knot (cr_last 0))), F l / l ∂volume
    rw [show (a / ·) ⁻¹' Ioi (cr_knot (cr_last 0) : ℝ) = Ioo 0 (a / cr_knot (cr_last 0)) from ext fun l => .symm <|
      (and_congr_right (lt_div_comm₀ · K)).trans (and_iff_right_of_imp fun h => (div_pos_iff_of_pos_left p).1 (K.trans h)),
      sub_add_cancel, Has.cr.ends.2.1, Nat.cast_zero, show (a / ·) ⁻¹' Ioi 0 = Ioi 0 from ext fun _ => div_pos_iff_of_pos_left p]
  --> j : ℕ;  hj : j ∈ Finset.range (cr_last 0)
  --> ⊢ (∑ r ∈ Finset.range (max (cr_width j) 1), ∫ (u : ℝ) in 0..1, (if cr_width j = 0 then 1 / u else ↑(cr_width j) / (↑(cr_knot j + r) + u)) * F (if cr_width j = 0 then a / ↑(cr_knot j + r) * u else a / (↑(cr_knot j + r) + u))) / ↑(max (cr_width j) 1) = Φ (cr_knot j) - Φ (cr_knot (j + 1))
  have e : cr_width j ≠ 0 ∧ cr_knot (j + 1) = cr_knot j + cr_width j := by
    rw [Finset.mem_range] at hj
    --> hj : j < cr_last 0
    rw [cr_width, if_pos hj]; /-> ⊢ cr_knot (j + 1) - cr_knot j ≠ 0 ∧ cr_knot (j + 1) = cr_knot j + (cr_knot (j + 1) - cr_knot j) -/ fl [(Has.cr.knots j hj).1]
  simp only [e.2, if_neg e.1, max_eq_left (Nat.one_le_iff_ne_zero.2 e.1), div_mul_eq_mul_div, mul_div_assoc, intervalIntegral.integral_const_mul]
  --> ⊢ (∑ x ∈ Finset.range (cr_width j), ↑(cr_width j) * ∫ (x_1 : ℝ) in 0..1, F (a / (↑(cr_knot j + x) + x_1)) / (↑(cr_knot j + x) + x_1)) / ↑(cr_width j) = Φ (cr_knot j) - Φ (cr_knot j + cr_width j)
  rw [← Finset.mul_sum, mul_div_cancel_left₀ _ (Nat.cast_ne_zero.2 e.1)]
  --> ⊢ ∑ i ∈ Finset.range (cr_width j), ∫ (x : ℝ) in 0..1, F (a / (↑(cr_knot j + i) + x)) / (↑(cr_knot j + i) + x) = …
  refine (Finset.sum_congr rfl fun r _ => ?_).trans (Finset.sum_range_sub' (Φ <| cr_knot j + ·) _)
  --> r : ℕ;  x✝ : r ∈ Finset.range (cr_width j)
  --> ⊢ ∫ (x : ℝ) in 0..1, F (a / (↑(cr_knot j + r) + x)) / (↑(cr_knot j + r) + x) = Φ (cr_knot j + r) - Φ (cr_knot j + (r + 1))
  rw [intervalIntegral.integral_comp_add_left G, add_zero, ← Nat.cast_succ]
  --> ⊢ ∫ (x : ℝ) in ↑(cr_knot j + r)..↑(cr_knot j + r).succ, G x = Φ (cr_knot j + r) - Φ (cr_knot j + (r + 1))
  exact (intervalIntegral.integral_Ioi_sub_Ioi' (inv (cast_fact _)).1 (inv (cast_fact _)).1).symm

theorem weight_le {j r : ℕ} {u : ℝ} (h : j < cr_last 0 + 1) (hu : 0 ≤ u) :
    let l := cr_norm (cr_knot j + r) (cr_width j) u; let w := cr_weight (cr_knot j + r) (cr_width j) u
    w = 0 ∨ 0 < l ∧ ∃ k, 0 ≤ k ∧ k ≤ 1 / l ∧ |w| ≤ l * cr_speed k / 256 := by
  simp only [cr_norm, cr_weight, cr_width]
  obtain hj | rfl := Nat.lt_succ_iff_lt_or_eq.1 h
  --> hj : j < cr_last 0  ⊢ (long)
  · have ⟨a, b⟩ := Has.cr.knots j hj
    --> a : cr_knot j < cr_knot (j + 1)
    --> b : ↑(cr_knot (j + 1) - cr_knot j) ≤ ↑(2 ^ 34) * cr_speed (↑(cr_knot j) / ↑(2 ^ 42))  ⊢ (long)
    simp only [if_pos hj, if_neg (Nat.sub_ne_zero_of_lt a)]
    --> ⊢ ↑(cr_knot (j + 1) - cr_knot j) / (↑(cr_knot j + r) + u) = 0 ∨ 0 < ↑(2 ^ 42) / (↑(cr_knot j + r) + u) ∧ ∃ k, 0 ≤ k ∧ k ≤ 1 / (↑(2 ^ 42) / (↑(cr_knot j + r) + u)) ∧ |↑(cr_knot (j + 1) - cr_knot j) / (↑(cr_knot j + r) + u)| ≤ ↑(2 ^ 42) / (↑(cr_knot j + r) + u) * cr_speed k / 256
    obtain z | z := (add_nonneg (cast_fact (cr_knot j + r)) hu).eq_or_lt'
    --> z : ↑(cr_knot j + r) + u = 0
    · exact .inl (div_eq_zero_iff.2 (.inr z))
    --> z : 0 < ↑(cr_knot j + r) + u
    refine .inr ⟨by positivity, cr_knot j / (2 ^ 42 : ℕ), by positivity, by rw [one_div_div]; fl [hu], ?_⟩
    --> ⊢ … ≤ ↑(2 ^ 42) / (↑(cr_knot j + r) + u) * cr_speed (↑(cr_knot j) / ↑(2 ^ 42)) / 256
    grw [abs_of_nonneg (by positivity), b]; /-> ⊢ ↑(2 ^ 34) * cr_speed (↑(cr_knot j) / ↑(2 ^ 42)) / (↑(cr_knot j + r) + u) ≤ … -/ fl
  --> h : cr_last 0 < cr_last 0 + 1  ⊢ (long)
  simp only [lt_irrefl, if_false, if_true]
  --> ⊢ 1 / u = 0 ∨ 0 < ↑(2 ^ 42) / ↑(cr_knot (cr_last 0) + r) * u ∧ ∃ k, 0 ≤ k ∧ k ≤ 1 / (↑(2 ^ 42) / ↑(cr_knot (cr_last 0) + r) * u) ∧ |1 / u| ≤ ↑(2 ^ 42) / ↑(cr_knot (cr_last 0) + r) * u * cr_speed k / 256
  obtain rfl | z := hu.eq_or_lt
  --> hu : 0 ≤ 0
  --> ⊢ 1 / 0 = 0 ∨ 0 < … * 0 ∧ ∃ k, 0 ≤ k ∧ k ≤ 1 / (… * 0) ∧ |1 / 0| ≤ … * 0 * cr_speed k / 256
  · exact .inl (div_zero _)
  --> z : 0 < u
  have ⟨_, _⟩ := root_pos
  --> left✝ : 0 < cr_root 0;  right✝ : 0 < cr_knot (cr_last 0)
  refine .inr ⟨by positivity, _, by positivity, le_rfl, ?_⟩
  --> ⊢ |1 / u| ≤ … * cr_speed (1 / …) / 256
  grw [cr_speed, ← le_max_left, ← le_max_right, abs_of_pos (by positivity)]
  --> ⊢ 1 / u ≤ … * (3 * … ^ 2 / ↑(cr_root 0)) / 256
  field_simp; /-> ⊢ ↑(2 ^ 42) * ↑(cr_root 0) * 256 ≤ ↑(cr_knot (cr_last 0) + r) * 3 -/ fl [Has.cr.ends.2.2]

/-! ### The bet -/

variable {S s : ℝ} {top i : ℕ}

theorem box_eq {j : ℕ} (hi : i < 2) (hj : j < 2) : cr_box i j = box (kappa (U 1) (U 0)) i j := by
  ext
  --> x✝⁴ x✝³ x✝² x✝¹ x✝ : ℝ
  --> ⊢ cr_box i j x✝⁴ x✝³ x✝² x✝¹ x✝ = box (kappa (U 1) (U 0)) (↑i) (↑j) x✝⁴ x✝³ x✝² x✝¹ x✝
  refine ite_congr rfl (fun h => ?_) fun _ => rfl
  have k {t i : ℕ} {x : ℝ} (ht : t < 2) (hi : i < 2) (h0 : 0 < x) (h1 : x < 1) :=
    ajet_eq (s := i + x) ht (by positivity) (by fl [hi, h1]) (cr_hint (i + x))
  --> k : ∀ {t i : ℕ} {x : ℝ}, t < 2 → i < 2 → 0 < x → x < 1 → { a := fx_aR t (↑i + x) (cr_hint (↑i + x)) (fx_acell t (↑i + x) (cr_hint (↑i + x))), da := fx_adR t (↑i + x) (cr_hint (↑i + x)) (fx_acell t (↑i + x) (cr_hint (↑i + x))), p := fx_ah t (↑i + x) (fx_acell t (↑i + x) (cr_hint (↑i + x))), dp := fx_adh t (fx_acell t (↑i + x) (cr_hint (↑i + x))) } = U t (↑i + x)
  --> ⊢ (long)
  rw [kappa, ← k one_lt_two hi h.2.1 h.2.2.1, ← k two_pos hj h.2.2.2.1 h.2.2.2.2, cr_value]

def term (m : List Bool) (i sg : ℕ) (l : ℝ) : ℝ := sgn sg * cornerAt (U 1) (U 0) m i (sgn sg * l)

theorem ends (hi : i < 2) : vec (1 - i) = ((i : ℝ), 1 - (i : ℝ)) ∧ vec (1 - (i + 1)) = (1 - (i : ℝ), -(i : ℝ)) := by
  interval_cases i <;> norm_num [vec_mid]

theorem exact_eq (hi : i < 2) (n w : ℕ) (d : Draw) (sg K width : ℕ) (u : ℝ) :
    cr_exact n w d i (sgn sg) K width u = cr_weight K width u * term (rest d (n / 10 + 1) (n % 10) w) i sg (cr_norm K width u) := by
  refine congrArg (fun x => cr_weight K width u * (sgn sg * x)) ((term_eq (n / 10 + 1) _ w d i _ [] (_, _) (_, _) nofun).trans ?_)
  --> ⊢ (have a := act (rest d (n / 10 + 1) (n % 10) w) (act [] (↑i, 1 - ↑i)); have c := act (rest d (n / 10 + 1) (n % 10) w) (act [] (1 - ↑i, -↑i)); cr_box i 0 a.2 (-a.1) c.2 (-c.1) (sgn sg * cr_norm K width u) + cr_box i 1 (-a.1) (-a.2) (-c.1) (-c.2) (sgn sg * cr_norm K width u)) = cornerAt (U 1) (U 0) (rest d (n / 10 + 1) (n % 10) w) (↑i) (sgn sg * cr_norm K width u)
  simp only [box_eq hi two_pos, box_eq hi one_lt_two, cornerAt, strip, cross_zero, cross_one, ends hi, act_nil, Nat.cast_zero, Nat.cast_one]

variable (hS : ∀ t < 2, ∀ s, |(U t s).a| ≤ S) (hs : |s| * S ^ 2 ≤ 256) (ht : 0 < top ∧ top ≤ S * (2 ^ 58 : ℕ) ∧ top ≤ 2 ^ 50)

def Thin (S : ℝ) (top B : ℕ) (m : List Bool) (i sg K width : ℕ) : Prop := (0 < B ∧ B ≤ top) ∧
  ∀ u ∈ Icc 0 1, ∀ y, Hits (act m (1 - 2 * i, -1)) (sgn sg * (cr_norm K width u)⁻¹) y → |(U 0 y).a| ≤ S * B / top

include hS ht

theorem thin_top {m : List Bool} {sg K width : ℕ} : Thin S top top m i sg K width :=
  ⟨⟨ht.1, le_rfl⟩, fun _ _ y _ => (hS 0 two_pos y).trans (mul_div_cancel_right₀ _ (Nat.cast_ne_zero.2 ht.1.ne')).ge⟩

theorem thin_odds {n w sg K width : ℕ} (hi : i < 2) (d : Draw) : Thin S top (cr_odds top n w d i sg K width) (rest d (n / 10 + 1) (n % 10) w) i sg K width := by
  rw [cr_odds, min_def]
  --> ⊢ Thin S top (if width ≠ 0 ∧ K < 2 ^ 59 then if cr_track (n / 10 + 1) (2 ^ (n % 10)) w d sg ((1 - i) * 2 ^ 61) 0 0 (8 * K) 8 + 1 ≤ top then cr_track (n / 10 + 1) (2 ^ (n % 10)) w d sg ((1 - i) * 2 ^ 61) 0 0 (8 * K) 8 + 1 else top else top) (rest d (n / 10 + 1) (n % 10) w) i sg K width
  split_ifs with c l
  on_goal 2 => exact thin_top hS ht
  on_goal 2 => exact thin_top hS ht
  --> c : width ≠ 0 ∧ K < 2 ^ 59
  --> l : cr_track (n / 10 + 1) (2 ^ (n % 10)) w d sg ((1 - i) * 2 ^ 61) 0 0 (8 * K) 8 + 1 ≤ top
  --> ⊢ Thin S top (… + 1) (rest d (n / 10 + 1) (n % 10) w) i sg K width
  refine ⟨⟨Nat.succ_pos _, l⟩, fun u hu y h => ?_⟩
  --> u : ℝ;  hu : u ∈ Icc 0 1;  y : ℝ
  --> h : Hits (act (rest d (n / 10 + 1) (n % 10) w) (1 - 2 * ↑i, -1)) (sgn sg * (cr_norm K width u)⁻¹) y
  --> ⊢ |(U 0 y).a| ≤ S * ↑(cr_track (n / 10 + 1) (2 ^ (n % 10)) w d sg ((1 - i) * 2 ^ 61) 0 0 (8 * K) 8 + 1) / ↑top
  rw [cr_norm, if_neg c.1, inv_div] at h
  --> h : Hits (act (rest d (n / 10 + 1) (n % 10) w) (1 - 2 * ↑i, -1)) (sgn sg * ((↑K + u) / ↑(2 ^ 42))) y
  have near : Near ((1 - i) * 2 ^ 61) 0 0 (8 * K) 8 (1 - 2 * i, -1) ((K + u) / (2 ^ 42 : ℕ)) :=
    ⟨by fl [hi], 2 ^ 60, by dsimp only; /-> ⊢ 0 < 2 ^ 60 ∧ |2 ^ 60 * (1 - 2 * ↑i) - (↑((1 - i) * 2 ^ 61) - 2 ^ 60)| + |2 ^ 60 * -1 - (↑0 - 2 ^ 60)| ≤ ↑0 ∧ |2 ^ 60 * ((↑K + u) / ↑(2 ^ 42)) / 2 ^ 15 - ↑(8 * K)| ≤ ↑8 -/ fl [hi, hu]⟩
  have := near.track (by fl) h
  --> this : Good (cr_track (n / 10 + 1) (2 ^ (n % 10)) w d sg ((1 - i) * 2 ^ 61) 0 0 (8 * K) 8) y
  generalize cr_track .. = B at l this
  --> B : ℕ;  l : B + 1 ≤ top;  this : Good B y  ⊢ |(U 0 y).a| ≤ S * ↑(B + 1) / ↑top
  grw [this (by fl [l, ht]), le_div_iff₀ (Nat.cast_pos.2 ht.1), ht.2.1]; /-> ⊢ ↑B / 2 ^ 58 * (S * ↑(2 ^ 58)) ≤ S * ↑(B + 1) -/ fl [ht]

omit hS ht in
def total (n0 N : ℕ) : ℝ := ∑ n ∈ Finset.range N, avg (n0 + n) (cornerOf (U 1) (U 0))

include hs

theorem Thin.ex {m : List Bool} {B sg j r : ℕ} (h : Thin S top B m i sg (cr_knot j + r) (cr_width j)) (hi : i < 2) (hj : j < cr_last 0 + 1) :
    let K := cr_knot j + r
    Ex (fun d => 1 + top / B * (s * (cr_weight K (cr_width j) (uniform d 0) * term m i sg (cr_norm K (cr_width j) (uniform d 0)))))
      (1 + s * (top / B * cell (term m i sg) K (cr_width j))) := by
  intro K
  --> K : ℕ
  --> ⊢ Ex (fun d => 1 + ↑top / ↑B * (s * (cr_weight K (cr_width j) (uniform d 0) * term m i sg (cr_norm K (cr_width j) (uniform d 0))))) (1 + s * (↑top / ↑B * cell (term m i sg) K (cr_width j)))
  let f (u) := top / B * (s * (cr_weight K (cr_width j) u * term m i sg (cr_norm K (cr_width j) u)))
  have u1 := side one_lt_two; have u0 := side two_pos
  --> u1 : Side (U 1);  u0 : Side (U 0)
  have meas : Measurable f := by
    have := u1.measurable_cornerAt u0 m i
    --> this : Measurable (cornerAt (U 1) (U 0) m ↑i)
    unfold f term cr_weight cr_norm; /-> ⊢ Measurable fun u => ↑top / ↑B * (s * ((if cr_width j = 0 then 1 / u else ↑(cr_width j) / (↑K + u)) * (sgn sg * cornerAt (U 1) (U 0) m (↑i) (sgn sg * if cr_width j = 0 then ↑(2 ^ 42) / ↑K * u else ↑(2 ^ 42) / (↑K + u))))) -/ split_ifs <;> fun_prop
  have bound (u) (hu : u ∈ Icc 0 1) : |f u| ≤ 1 := by
    obtain z | ⟨p, k, k0, k1, w⟩ := weight_le (r := r) hj hu.1
    --> z : cr_weight (cr_knot j + r) (cr_width j) u = 0
    · simp only [f, K, z, zero_mul, mul_zero, abs_zero, zero_le_one]
    --> p : 0 < cr_norm (cr_knot j + r) (cr_width j) u;  k : ℝ;  k0 : 0 ≤ k
    --> k1 : k ≤ 1 / cr_norm (cr_knot j + r) (cr_width j) u
    --> w : |cr_weight (cr_knot j + r) (cr_width j) u| ≤ cr_norm (cr_knot j + r) (cr_width j) u * cr_speed k / 256
    have σ : |sgn sg| = 1 ∧ (sgn sg)⁻¹ = sgn sg ∧ sgn sg ≠ 0 ∧ sgn sg ^ 2 = 1 := by unfold sgn; /-> ⊢ |if sg = 0 then 1 else -1| = 1 ∧ ((if sg = 0 then 1 else -1)⁻¹ = if sg = 0 then 1 else -1) ∧ (if sg = 0 then 1 else -1) ≠ 0 ∧ (if sg = 0 then 1 else -1) ^ 2 = 1 -/ split_ifs <;> norm_num
    have := h.1.1; have := ht.1; have S0 := (abs_nonneg _).trans (hS 0 two_pos 0)
    --> this✝ : 0 < B;  this : 0 < top;  S0 : 0 ≤ S
    replace h := h.2 u hu
    --> h : ∀ (y : ℝ), Hits (act m (1 - 2 * ↑i, -1)) (sgn sg * (cr_norm (cr_knot j + r) (cr_width j) u)⁻¹) y → |(U 0 y).a| ≤ S * ↑B / ↑top
    unfold f
    --> ⊢ |↑top / ↑B * (s * (cr_weight K (cr_width j) u * term m i sg (cr_norm K (cr_width j) u)))| ≤ 1
    generalize cr_norm K _ u = l at *
    --> l : ℝ;  p : 0 < l;  k1 : k ≤ 1 / l
    --> w : |cr_weight (cr_knot j + r) (cr_width j) u| ≤ l * cr_speed k / 256
    --> h : ∀ (y : ℝ), Hits (act m (1 - 2 * ↑i, -1)) (sgn sg * l⁻¹) y → |(U 0 y).a| ≤ S * ↑B / ↑top
    --> ⊢ |↑top / ↑B * (s * (cr_weight K (cr_width j) u * term m i sg l))| ≤ 1
    have v : 0 < cr_speed k := by have := root_pos.1; unfold cr_speed; /-> this : 0 < cr_root 0  ⊢ 0 < max (3 * max 1 (k ^ 2) / ↑(cr_root 0)) (4 * k) -/ positivity
    have c := abs_strip_le (Φ := kappa (U 1) (U 0)) (i := i) (B := S * (S * B / top) * (l * cr_speed k)⁻¹) (cross_det m i)
      (mul_ne_zero σ.2.2.1 p.ne') (by positivity) fun s y hit => mul_abs (mul_abs (hS 1 one_lt_two s) (h y ?_)) ?_
    --> c : |strip (kappa (U 1) (U 0)) (↑i) (cross m (↑↑i) 0) (cross m (↑↑i) 1) (cross m (↑↑i + 1) 0) (cross m (↑↑i + 1) 1) (sgn sg * l)| ≤ S * (S * ↑B / ↑top) * (l * cr_speed k)⁻¹
    · rw [Int.cast_natCast] at c
      --> c : |strip (kappa (U 1) (U 0)) (↑i) (cross m (↑i) 0) (cross m (↑i) 1) (cross m (↑i + 1) 0) (cross m (↑i + 1) 1) (sgn sg * l)| ≤ …
      simp only [abs_mul, term, σ.1, abs_div, Nat.abs_cast]
      --> ⊢ ↑top / ↑B * (|s| * (|cr_weight K (cr_width j) u| * (1 * |cornerAt (U 1) (U 0) m (↑i) (sgn sg * l)|))) ≤ 1
      grw [cornerAt, c, w]; field_simp; /-> ⊢ |s| * S ^ 2 ≤ 256 -/ fl [hs]
    --> hs : |s✝| * S ^ 2 ≤ 256;  y : ℝ
    --> hit : Hit (cross m (↑↑i + 1) 0 - cross m (↑↑i) 0) (cross m (↑↑i + 1) 1 - cross m (↑↑i) 1) (sgn sg * l)⁻¹ y ∨ Hit (cross m (↑↑i + 1) 1 - cross m (↑↑i) 1) (-cross m (↑↑i + 1) 0 - -cross m (↑↑i) 0) (sgn sg * l)⁻¹ (y - 1)
    --> ⊢ Hits (act m (1 - 2 * ↑i, -1)) (sgn sg * l⁻¹) y
    · have e : vec (1 - (i + 1)) = (1 - 2 * (i : ℝ), -1) + vec (1 - i) := by rw [(ends hi).1, (ends hi).2, Prod.mk_add_mk]; /-> ⊢ (1 - ↑i, -↑i) = (1 - 2 * ↑i + ↑i, -1 + (1 - ↑i)) -/ congr 1 <;> ring
      simpa only [Hits, Int.cast_natCast, cross_zero, cross_one, e, act_add, Prod.fst_add, Prod.snd_add, neg_add, add_sub_cancel_right, mul_inv, σ.2.1] using hit
    --> hs : |s✝| * S ^ 2 ≤ 256;  y : ℝ
    --> hit : Hit (cross m (↑↑i + 1) 0 - cross m (↑↑i) 0) (cross m (↑↑i + 1) 1 - cross m (↑↑i) 1) (sgn sg * l)⁻¹ y ∨ Hit (cross m (↑↑i + 1) 1 - cross m (↑↑i) 1) (-cross m (↑↑i + 1) 0 - -cross m (↑↑i) 0) (sgn sg * l)⁻¹ (y - 1)
    --> ⊢ |(U 1 s).p * ((U 0 y).p * (sgn sg * l) ^ 2) / ((U 0 y).p * (sgn sg * l) ^ 2 + (U 1 s).p) ^ 2| ≤ (l * cr_speed k)⁻¹
    · have a := u1.pos s; have b := u0.pos y
      --> a : 0 < (U 1 s).p;  b : 0 < (U 0 y).p
      grw [mul_pow, σ.2.2.2, speed_le a b p k0 k1 root_pos.1 (ratio one_lt_two two_pos ..) (ratio two_pos one_lt_two ..), abs_of_pos (by positivity)]
      --> ⊢ (U 1 s).p * ((U 0 y).p * (1 * l ^ 2)) / ((U 0 y).p * (1 * l ^ 2) + (U 1 s).p) ^ 2 ≤ (l * (((U 0 y).p * l ^ 2 + (U 1 s).p) ^ 2 / ((U 1 s).p * (U 0 y).p * l ^ 3)))⁻¹
      exact le_of_eq (by field)
  have int : IntegrableOn f (Icc 0 1) := Measure.integrableOn_of_bounded measure_Icc_lt_top.ne meas.aestronglyMeasurable
    (ae_restrict_of_forall_mem measurableSet_Icc bound)
  refine (Ex.uniform 0 (meas.const_add 1) (fun u hu => by fl [bound u hu]) ((integrable_const _).add int)).mono ?_
  --> ⊢ ∫ (u : ℝ) in Icc 0 1, 1 + f u ≤ 1 + s * (↑top / ↑B * cell (term m i sg) K (cr_width j))
  simp [integral_add (integrable_const _) int, f, integral_const_mul, cell, mul_left_comm s (top / B)]

theorem ex_trial {n0 N : ℕ} (hN : 0 < N) : Ex (cr_trial s top n0 N) (1 + s * (total n0 N / (-8 * (cr_last 0 + 1 : ℕ)) / N)) := by
  suffices Given (cr_trial s top n0 N) 0 (fun _ => True) _ from this.elim fun V h => h.1.congr (h.2 · trivial) le_rfl
  --> ⊢ Given (cr_trial s top n0 N) 0 (fun x => True) (1 + s * (total n0 N / (-8 * ↑(cr_last 0 + 1)) / ↑N))
  refine .bind hN (fun n _ => ?_) (by rw [total, Finset.sum_div])
  --> n : ℕ;  x✝ : n < N
  --> ⊢ Given (cr_trial s top n0 N) (0 + 1) (fun d => True ∧ randint d 0 N = n) (1 + s * (avg (n0 + n) (cornerOf (U 1) (U 0)) / (-8 * ↑(cr_last 0 + 1))))
  generalize hn : n0 + n = n'
  --> n' : ℕ;  hn : n0 + n = n'
  --> ⊢ Given (cr_trial s top n0 N) (0 + 1) (fun d => True ∧ randint d 0 N = n) (1 + s * (avg n' (cornerOf (U 1) (U 0)) / (-8 * ↑(cr_last 0 + 1))))
  let f (m) (c : ℕ) := term m (c / 2) (c % 2)
  refine .bind (n := 4) four_pos (fun c hc => .bind (cr_last 0).succ_pos (fun j hj => .bind (n := max (cr_width j) 1) (lt_max_of_lt_right one_pos)
    (x := fun r => avg n' fun m => cell (f m c) (cr_knot j + r) (cr_width j)) (fun r _ => ?_) rfl) rfl) ?_
  --> c : ℕ;  hc : c < 4;  j : ℕ;  hj : j < (cr_last 0).succ;  r : ℕ;  x✝ : r < max (cr_width j) 1
  --> ⊢ Given (cr_trial s top n0 N) (0 + 1 + 1 + 1 + 1) (fun d => (((True ∧ randint d 0 N = n) ∧ randint d (0 + 1) 4 = c) ∧ randint d (0 + 1 + 1) (cr_last 0).succ = j) ∧ randint d (0 + 1 + 1 + 1) (max (cr_width j) 1) = r) (1 + s * avg n' fun m => cell (f m c) (cr_knot j + r) (cr_width j))
  · replace hc : c / 2 < 2 := by omega
    refine .bind (n' % 60).two_pow_pos (fun w _ => .word (n := n' / 60) (x := fun m => cell (f (m ++ word (n' % 60) w) c) (cr_knot j + r) (cr_width j))
      fun q m a b => ?_) (by rw [Nat.cast_pow, Nat.cast_two, ← Tr.avg_word _ fun w => avg _ fun m => cell (f (m ++ w) c) _ _,
        ← avg_append _ _ fun m => cell (f m c) _ _, Nat.mod_add_div])
    --> w : ℕ;  x✝ : w < 2 ^ (n' % 60);  q : Draw → Prop;  m : List Bool
    --> a : ∀ (d : Draw), q d → (((((True ∧ randint d 0 N = n) ∧ randint d (0 + 1) 4 = c) ∧ randint d (0 + 1 + 1) (cr_last 0).succ = j) ∧ randint d (0 + 1 + 1 + 1) (max (cr_width j) 1) = r) ∧ randint d (0 + 1 + 1 + 1 + 1) (2 ^ (n' % 60)) = w) ∧ runs d (n' / 60) = m
    --> b : ∀ (d e : Draw), q d → q e → ∀ i < n' / 60, randint d (i + 5) (2 ^ 60) = randint e (i + 5) (2 ^ 60)
    --> ⊢ Given (cr_trial s top n0 N) (n' / 60 + 5) q (1 + s * cell (f (m ++ word (n' % 60) w) c) (cr_knot j + r) (cr_width j))
    have e (d) (h : q d) : rest d (n' / 10 + 1) (n' % 10) w = m ++ word (n' % 60) w := by rw [rest_eq, ← (a d h).2]; /-> ⊢ runs d (n' / 10 / 6) ++ word (10 * (n' / 10 % 6) + n' % 10) w = runs d (n' / 60) ++ word (n' % 60) w -/ congr 2 <;> omega
    obtain ⟨B, t, k⟩ : ∃ B, Thin S top B (m ++ word (n' % 60) w) (c / 2) (c % 2) (cr_knot j + r) (cr_width j) ∧
        ∀ d, q d → cr_odds top n' w d (c / 2) (c % 2) (cr_knot j + r) (cr_width j) = B := by
      obtain z | ⟨d, z⟩ := forall_or_exists_not (¬q ·)
      --> z : ∀ (a : Draw), ¬q a
      · exact ⟨_, thin_top hS ht, fun d h => (z d h).elim⟩
      --> d : Draw;  z : ¬¬q d
      rw [not_not] at z
      --> z : q d
      exact ⟨_, e d z ▸ thin_odds hS ht hc d, fun e h => by rw [cr_odds, cr_odds, track_congr fun i _ => b e d h z i (by omega)]⟩
    refine .bind ht.1 (x := fun v => if v < B then top / B * cell (f (m ++ word (n' % 60) w) c) (cr_knot j + r) (cr_width j) else 0)
      (fun v _ => ⟨_, ((Ex.ite (p := v < B) (fun _ => t.ex hS hs ht hc hj) fun _ => .const zero_le_one).part 0).mono ?_, fun d h => ?_⟩) ?_
    --> v : ℕ;  x✝ : v < top
    --> ⊢ (if v < B then 1 + s * (↑top / ↑B * cell (term (m ++ word (n' % 60) w) (c / 2) (c % 2)) (cr_knot j + r) (cr_width j)) else 1) ≤ 1 + s * if v < B then ↑top / ↑B * … else 0
    · split_ifs; /-> h✝ : v < B  ⊢ … ≤ 1 + s * (↑top / ↑B * …) -/ exacts [le_rfl, by fl]
    --> v : ℕ;  x✝ : v < top;  d : Draw;  h : (fun d => q d ∧ randint d (n' / 60 + 5) top = v) d
    --> ⊢ cr_trial s top n0 N d = if v < B then 1 + ↑top / ↑B * (s * (cr_weight (cr_knot j + r) (cr_width j) (uniform (part (tail^[n' / 60 + 5 + 1] d) 0) 0) * term (m ++ word (n' % 60) w) (c / 2) (c % 2) (cr_norm (cr_knot j + r) (cr_width j) (uniform (part (tail^[n' / 60 + 5 + 1] d) 0) 0)))) else 1
    · simp only [cr_trial, (a d h.1).1, hn, h.2, k d h.1, ← sgn.eq_1, exact_eq hc, e d h.1, (tails ..).2]
    --> ⊢ … = (∑ r_1 ∈ Finset.range top, if r_1 < B then ↑top / ↑B * cell (f (m ++ word (n' % 60) w) c) (cr_knot j + r) (cr_width j) else 0) / ↑top
    · have := t.1.1; have := ht.1
      --> this✝ : 0 < B;  this : 0 < top
      rw [sum_threshold t.1.2]; /-> ⊢ … = (↑top * 0 + ↑B * (… - 0)) / ↑top -/ field
  --> ⊢ avg n' (cornerOf (U 1) (U 0)) / (-8 * ↑(cr_last 0 + 1)) = (∑ r ∈ Finset.range 4, (∑ r_1 ∈ Finset.range (cr_last 0).succ, (∑ r_2 ∈ Finset.range (max (cr_width r_1) 1), avg n' fun m => cell (f m r) (cr_knot r_1 + r_2) (cr_width r_1)) / ↑(max (cr_width r_1) 1)) / ↑(cr_last 0).succ) / ↑4
  simp only [← avg_sum, ← avg_div_const]
  --> ⊢ (avg n' fun w => cornerOf (U 1) (U 0) w / (-8 * ↑(cr_last 0 + 1))) = avg n' fun w => (∑ i ∈ Finset.range 4, (∑ i_1 ∈ Finset.range (cr_last 0).succ, (∑ i_2 ∈ Finset.range (max (cr_width i_1) 1), cell (f w i) (cr_knot i_1 + i_2) (cr_width i_1)) / ↑(max (cr_width i_1) 1)) / ↑(cr_last 0).succ) / ↑4
  congr 1 with m
  --> m : List Bool
  --> ⊢ cornerOf (U 1) (U 0) m / (-8 * ↑(cr_last 0 + 1)) = (∑ i ∈ Finset.range 4, (∑ i_1 ∈ Finset.range (cr_last 0).succ, (∑ i_2 ∈ Finset.range (max (cr_width i_1) 1), cell (f m i) (cr_knot i_1 + i_2) (cr_width i_1)) / ↑(max (cr_width i_1) 1)) / ↑(cr_last 0).succ) / ↑4
  have ⟨int, e⟩ := (side one_lt_two).integral_cornerAt (side two_pos) m
  --> int : ∀ (i : ℕ), Integrable (fun l => cornerAt (U 1) (U 0) m (↑i) l / l) volume
  --> e : cornerOf (U 1) (U 0) m = -2 * ((∫ (l : ℝ), cornerAt (U 1) (U 0) m 0 l / l) + ∫ (l : ℝ), cornerAt (U 1) (U 0) m 1 l / l)
  have k (c l) : f m c l / l = cornerAt (U 1) (U 0) m (c / 2 : ℕ) (sgn (c % 2) * l) / (sgn (c % 2) * l) := by unfold f term sgn; /-> ⊢ (if c % 2 = 0 then 1 else -1) * cornerAt (U 1) (U 0) m (↑(c / 2)) ((if c % 2 = 0 then 1 else -1) * l) / l = cornerAt (U 1) (U 0) m (↑(c / 2)) ((if c % 2 = 0 then 1 else -1) * l) / ((if c % 2 = 0 then 1 else -1) * l) -/ split_ifs <;> ring
  have i (c) : Integrable fun l => f m c l / l := by
    simp only [k]; /-> ⊢ Integrable (fun l => cornerAt (U 1) (U 0) m (↑(c / 2)) (sgn (c % 2) * l) / (sgn (c % 2) * l)) volume -/ exact (int _).comp_mul_left' (by unfold sgn; /-> ⊢ (if c % 2 = 0 then 1 else -1) ≠ 0 -/ split_ifs <;> norm_num)
  have t (i) := intervalIntegral.integral_Iic_add_Ioi (b := -0) (int i).integrableOn (int i).integrableOn
  --> t : ∀ (i : ℕ), ∫ (x : ℝ) in Iic (-0), cornerAt (U 1) (U 0) m (↑i) x / x ∂volume + ∫ (x : ℝ) in Ioi (-0), cornerAt (U 1) (U 0) m (↑i) x / x ∂volume = ∫ (x : ℝ), cornerAt (U 1) (U 0) m (↑i) x / x ∂volume
  have t0 := t 0; have t1 := t 1
  --> t0 : ∫ (x : ℝ) in Iic (-0), cornerAt (U 1) (U 0) m (↑0) x / x ∂volume + ∫ (x : ℝ) in Ioi (-0), cornerAt (U 1) (U 0) m (↑0) x / x ∂volume = ∫ (x : ℝ), cornerAt (U 1) (U 0) m (↑0) x / x ∂volume
  --> t1 : ∫ (x : ℝ) in Iic (-0), cornerAt (U 1) (U 0) m (↑1) x / x ∂volume + ∫ (x : ℝ) in Ioi (-0), cornerAt (U 1) (U 0) m (↑1) x / x ∂volume = ∫ (x : ℝ), cornerAt (U 1) (U 0) m (↑1) x / x ∂volume
  simp only [← sum_cell (i _), k, ← integral_comp_neg_Ioi] at t0 t1 ⊢
  --> t0 : (∫ (x : ℝ) in Ioi 0, cornerAt (U 1) (U 0) m (↑0) (-x) / -x) + … = …
  --> t1 : (∫ (x : ℝ) in Ioi 0, cornerAt (U 1) (U 0) m (↑1) (-x) / -x) + … = …
  --> ⊢ … = (∑ x ∈ Finset.range 4, (∫ (l : ℝ) in Ioi 0, cornerAt (U 1) (U 0) m (↑(x / 2)) (sgn (x % 2) * l) / (sgn (x % 2) * l)) / ↑(cr_last 0).succ) / ↑4
  norm_num [Finset.sum_range_succ, e, sgn] at t0 t1 ⊢
  --> t0 : (∫ (x : ℝ) in Ioi 0, cornerAt (U 1) (U 0) m 0 (-x) / -x) + ∫ (x : ℝ) in Ioi 0, cornerAt (U 1) (U 0) m 0 x / x ∂volume = ∫ (x : ℝ), cornerAt (U 1) (U 0) m 0 x / x ∂volume
  --> t1 : (∫ (x : ℝ) in Ioi 0, cornerAt (U 1) (U 0) m 1 (-x) / -x) + ∫ (x : ℝ) in Ioi 0, cornerAt (U 1) (U 0) m 1 x / x ∂volume = ∫ (x : ℝ), cornerAt (U 1) (U 0) m 1 x / x ∂volume
  --> ⊢ (long)
  rw [← t0, ← t1]; field

omit hs ht in
theorem ex_bet (r : ℝ) (n0 : ℕ) {N : ℕ} (hN : 0 < N) : Ex (cr_bet r n0 N S) (Real.exp (-(r * total n0 N))) := by
  unfold cr_bet
  --> ⊢ Ex (fun d => have total := ↑(8 * N * (cr_last 0 + 1)) * r; have need := |total| * S ^ 2 / 256; have n := fx_floor (need + Real.pi) 0 27; have top := fx_floor (S * ↑(2 ^ 57) + Real.pi) 0 49 + 1; have stake := total / ↑n; if need < ↑n ∧ ↑top ≤ S * ↑(2 ^ 58) ∧ top ≤ 2 ^ 50 then ∏ i ∈ Finset.range n, cr_trial stake top n0 N (part d i) else 0) (Real.exp (-(r * total n0 N)))
  extract_lets R need n top s
  --> R need : ℝ;  n top : ℕ;  s : ℝ
  --> ⊢ Ex (fun d => if … then ∏ i ∈ Finset.range n, cr_trial s top n0 N (part d i) else 0) (Real.exp (-(r * total n0 N)))
  have t : 0 < top := Nat.succ_pos _
  clear_value n top
  split_ifs with h
  swap; /-> h : ¬(need < ↑n ∧ ↑top ≤ S * ↑(2 ^ 58) ∧ top ≤ 2 ^ 50)  ⊢ Ex (fun d => 0) (Real.exp (-(r * total n0 N))) -/ · exact (Ex.const le_rfl).mono (by positivity)
  --> h : need < ↑n ∧ ↑top ≤ S * ↑(2 ^ 58) ∧ top ≤ 2 ^ 50
  --> ⊢ Ex (fun d => ∏ i ∈ Finset.range n, cr_trial s top n0 N (part d i)) (Real.exp (-(r * total n0 N)))
  have n0 : (0 : ℝ) < n := lt_of_le_of_lt (by positivity) h.1
  --> ⊢ Ex (fun d => ∏ i ∈ Finset.range n, cr_trial s top n0✝ N (part d i)) (Real.exp (-(r * total n0✝ N)))
  refine (Ex.exp_part fun _ _ => (ex_trial hS ?_ ⟨t, h.2⟩ hN).exp).mono (le_of_eq (congrArg _ ?_))
  --> x✝ : x✝¹ < n  ⊢ |s| * S ^ 2 ≤ 256
  · rw [abs_div, Nat.abs_cast, div_mul_eq_mul_div, div_le_iff₀ n0]; unfold need at h; /-> h : |R| * S ^ 2 / 256 < ↑n ∧ ↑top ≤ S * ↑(2 ^ 58) ∧ top ≤ 2 ^ 50  ⊢ |R| * S ^ 2 ≤ 256 * ↑n -/ fl [h.1]
  --> ⊢ ∑ i ∈ Finset.range n, s * (total n0✝ N / (-8 * ↑(cr_last 0 + 1)) / ↑N) = -(r * total n0✝ N)
  · simp only [s, R, Finset.sum_const, Finset.card_range, nsmul_eq_mul]; push_cast; /-> ⊢ ↑n * (8 * ↑N * (↑(cr_last 0) + 1) * r / ↑n * (total n0✝ N / (-8 * (↑(cr_last 0) + 1)) / ↑N)) = -(r * total n0✝ N) -/ field

end
end Cr
end

section -- Pair.Ramp
/-! General lemmas for the pair pass. -/

namespace Pr
noncomputable section
open Finset intervalIntegral Chance Fl

/-! ### Bets -/

def Bet (W : Draw → ℝ) (x : ℝ) : Prop := Ex W (Real.exp (-x))

section
variable {W : Draw → ℝ} {x y : ℝ}

theorem Bet.congr (h : Bet W x) (e : y = x) : Bet W y := e ▸ h

theorem Bet.const (h : x ≤ y) : Bet (fun _ => Real.exp (-y)) x := (Ex.const (by positivity)).mono (by gcongr)

theorem Bet.zero : Bet (fun _ => 0) x := (Ex.const le_rfl).mono (by positivity)

theorem Bet.one (h : x = 0) : Bet (fun _ => 1) x := by simpa using Bet.const h.le

def Sure (w x : ℝ) : Prop := 0 ≤ w ∧ w ≤ Real.exp (-x)

theorem Sure.exp (h : x ≤ y) : Sure (Real.exp (-y)) x := ⟨by positivity, by gcongr⟩

theorem Sure.mul {v w : ℝ} (h : Sure v x) (k : Sure w y) : Sure (v * w) (x + y) :=
  ⟨mul_nonneg h.1 k.1, by grw [neg_add, Real.exp_add, ← k.2, h.2]; /-> ⊢ 0 ≤ w -/ exact k.1⟩

theorem Sure.bet {w : ℝ} (h : Sure w x) (k : Bet W y) : Bet (fun d => w * W d) (x + y) :=
  (Ex.const_mul k h.1).mono (by grw [neg_add, Real.exp_add, h.2])

theorem Bet.prod {W : ℕ → Draw → ℝ} {x : ℕ → ℝ} {n : ℕ} (h : ∀ i < n, Bet (W i) (x i)) :
    Bet (fun d => ∏ i ∈ range n, W i (part d i)) (∑ i ∈ range n, x i) := by
  simpa [Bet] using Ex.exp_part h

end

/-! ### Sums and searches -/

theorem mul_div (a b s : ℕ) : a / s * b + a % s * b / s = a * b / s := by
  rcases s.eq_zero_or_pos with rfl | h
  --> ⊢ a / 0 * b + a % 0 * b / 0 = a * b / 0
  · simp
  --> h : s > 0
  · rw [← Nat.mul_add_div h, ← mul_assoc, ← add_mul, Nat.div_add_mod]

structure Sorted (X : ℕ → ℕ) (n : ℕ) : Prop where
  zero : X 0 = 0
  lt : ∀ i < n, X i < X (i + 1)

/-- `i` is the last index with `X i ≤ x`. -/
structure Found (X : ℕ → ℕ) (n x i : ℕ) : Prop where
  le : i ≤ n
  iff : ∀ j ≤ n, j ≤ i ↔ X j ≤ x

section
variable {X : ℕ → ℕ} {n i j x : ℕ} (h : Sorted X n)
include h

theorem Sorted.le_iff (hi : i ≤ n) (hj : j ≤ n) : X i ≤ X j ↔ i ≤ j := (strictMonoOn_Iic_of_lt_succ h.lt).le_iff_le hi hj

theorem Sorted.le (hi : i ≤ j) (hj : j ≤ n) : X i ≤ X j := (h.le_iff (hi.trans hj) hj).2 hi

theorem Sorted.check (k : X i ≤ x ∧ (i = n ∨ i < n ∧ x < X (i + 1))) : Found X n x i :=
  ⟨by omega, fun j hj => by have := @h.le _ _ j i; have := @h.le _ _ (i + 1) j; /-> this✝ : j ≤ i → i ≤ n → X j ≤ X i;  this : i + 1 ≤ j → j ≤ n → X (i + 1) ≤ X j  ⊢ j ≤ i ↔ X j ≤ x -/ omega⟩

theorem Sorted.count (x : ℕ) : Found X n x (∑ j ∈ range n, if X (j + 1) ≤ x then 1 else 0) := by
  induction n with
  --> h : Sorted X 0  ⊢ Found X 0 x (∑ j ∈ range 0, if X (j + 1) ≤ x then 1 else 0)
  | zero => exact h.check (by simp [h.zero])
  | succ n ih =>
    --> ih : Sorted X n → Found X n x (∑ j ∈ range n, if X (j + 1) ≤ x then 1 else 0);  h : Sorted X (n + 1)
    --> ⊢ Found X (n + 1) x (∑ j ∈ range (n + 1), if X (j + 1) ≤ x then 1 else 0)
    obtain ⟨a, b⟩ := ih ⟨h.1, fun i hi => h.2 i (by omega)⟩
    --> a : (∑ j ∈ range n, if X (j + 1) ≤ x then 1 else 0) ≤ n
    --> b : ∀ j ≤ n, (j ≤ ∑ j ∈ range n, if X (j + 1) ≤ x then 1 else 0) ↔ X j ≤ x
    rw [sum_range_succ]
    --> ⊢ Found X (n + 1) x ((∑ x_1 ∈ range n, if X (x_1 + 1) ≤ x then 1 else 0) + if X (n + 1) ≤ x then 1 else 0)
    have := b n; have := h.2 n
    --> this✝ : n ≤ n → ((n ≤ ∑ j ∈ range n, if X (j + 1) ≤ x then 1 else 0) ↔ X n ≤ x)
    --> this : n < n + 1 → X n < X (n + 1)
    exact ⟨by split_ifs <;> omega, fun j hj => by have := b j; /-> j : ℕ;  hj : j ≤ n + 1;  this : j ≤ n → ((j ≤ ∑ j ∈ range n, if X (j + 1) ≤ x then 1 else 0) ↔ X j ≤ x)  ⊢ (j ≤ (∑ x_1 ∈ range n, if X (x_1 + 1) ≤ x then 1 else 0) + if X (n + 1) ≤ x then 1 else 0) ↔ X j ≤ x -/ rcases hj.eq_or_lt with rfl | _ <;> split_ifs <;> omega⟩

theorem Sorted.find (x i : ℕ) :
    Found X n x (if X i ≤ x ∧ (i = n ∨ i < n ∧ x < X (i + 1)) then i else ∑ j ∈ range n, if X (j + 1) ≤ x then 1 else 0) := by
  split_ifs with k
  --> k : X i ≤ x ∧ (i = n ∨ i < n ∧ x < X (i + 1))  ⊢ Found X n x i
  exacts [h.check k, h.count x]

theorem Sorted.sum (f : ℕ → ℝ) : ∑ p ∈ range n, ∑ i ∈ Ico (X p) (X (p + 1)), f i = ∑ i ∈ range (X n), f i := by
  induction n with
  --> h : Sorted X 0  ⊢ ∑ p ∈ range 0, ∑ i ∈ Ico (X p) (X (p + 1)), f i = ∑ i ∈ range (X 0), f i
  | zero => simp [h.zero]
  --> ih : Sorted X n → ∑ p ∈ range n, ∑ i ∈ Ico (X p) (X (p + 1)), f i = ∑ i ∈ range (X n), f i
  --> h : Sorted X (n + 1)
  --> ⊢ ∑ p ∈ range (n + 1), ∑ i ∈ Ico (X p) (X (p + 1)), f i = ∑ i ∈ range (X (n + 1)), f i
  | succ n ih => rw [sum_range_succ, ih ⟨h.1, fun i hi => h.2 i (by omega)⟩, sum_range_add_sum_Ico _ (h.2 n (by omega)).le]

end

theorem window {f : ℕ → ℝ} (v : ℕ → ℝ) (c : ℝ) {a b : ℕ} (lo n : ℕ) (ha : a ≤ lo) (hb : lo + n ≤ b)
    (h0 : ∀ j, a ≤ j → j < lo → f j = (v (j + 1) - v j) * c) (h1 : ∀ j, lo + n ≤ j → j < b → f j = 0) :
    ∑ j ∈ Ico a b, f j = (v lo - v a) * c + ∑ k ∈ range n, f (lo + k) := by
  rw [← sum_Ico_consecutive _ (by omega) hb, ← sum_Ico_consecutive _ ha (by omega), sum_Ico_eq_sum_range _ lo,
    sum_eq_zero fun j hj => (mem_Ico.1 hj).elim (h1 j), sum_congr rfl fun j hj => (mem_Ico.1 hj).elim (h0 j), ← sum_mul, sum_Ico_sub _ ha]
  --> ⊢ (v lo - v a) * c + ∑ k ∈ range (lo + n - lo), f (lo + k) + 0 = (v lo - v a) * c + ∑ k ∈ range n, f (lo + k)
  simp

/-! ### Areas -/

def ramp (a b z : ℝ) : ℝ := min b z - min a z

variable {a b c e x z L : ℝ}

@[fun_prop] theorem continuous_ramp (a b : ℝ) : Continuous (ramp a b) := by unfold ramp; /-> ⊢ Continuous fun z => min b z - min a z -/ fun_prop

theorem ramp_left (h : a ≤ b) (k : z ≤ a) : ramp a b z = 0 := by grind [ramp]

theorem ramp_right (h : a ≤ b) (k : b ≤ z) : ramp a b z = b - a := by grind [ramp]

open MeasureTheory in
theorem integral_ramp {f g : ℝ → ℝ} (m : Measurable f) (h : ∀ x y, x ≤ f y ↔ y ≤ g x) (ab : a ≤ b) (ce : c ≤ e) :
    ∫ y in a..b, ramp c e (f y) = ∫ x in c..e, ramp a b (g x) := by
  have k {a b : ℝ} (h : a ≤ b) (z) : ramp a b z = (volume.restrict (Set.Ioc a b) {x | x ≤ z}).toReal :=
    show _ = (volume.restrict _).real (Set.Iic z) by simp [Set.inter_comm (Set.Iic z), ramp]; /-> ⊢ min b z - min a z = max (min b z - a) 0 -/ grind
  have s := measurableSet_le measurable_snd (m.comp measurable_fst)
  --> s : MeasurableSet {a | a.2 ≤ (f ∘ Prod.fst) a}
  simp only [integral_of_le ab, integral_of_le ce, k ab, k ce, ← h]
  --> ⊢ ∫ (y : ℝ) in Set.Ioc a b, ((volume.restrict (Set.Ioc c e)) {x | x ≤ f y}).toReal ∂volume = ∫ (x : ℝ) in Set.Ioc c e, ((volume.restrict (Set.Ioc a b)) {x_1 | x ≤ f x_1}).toReal ∂volume
  exact (integral_toReal (measurable_measure_prodMk_left s).aemeasurable (.of_forall fun _ => measure_lt_top ..)).trans <|
    (congrArg _ ((Measure.prod_apply s).symm.trans (Measure.prod_apply_symm s))).trans
      (integral_toReal (measurable_measure_prodMk_right s).aemeasurable (.of_forall fun _ => measure_lt_top ..)).symm

def mob (e θ : ℝ) : ℝ := θ / (1 + e * (1 - θ))

theorem den_pos (he : -1 < e) (h : x ∈ Set.Icc 0 1) : 0 < 1 + e * (1 - x) := by
  rcases le_total e 0 with k | k <;> nlinarith [h.1, h.2]

theorem mob_mono (he : -1 < e) : MonotoneOn (mob e) (Set.Icc 0 1) := fun x hx y hy h => by
  --> ⊢ mob e x ≤ mob e y
  rw [mob, mob, div_le_div_iff₀ (den_pos he hx) (den_pos he hy)]; /-> ⊢ x * (1 + e * (1 - y)) ≤ y * (1 + e * (1 - x)) -/ nlinarith

theorem mob_mem (he : -1 < e) (h : x ∈ Set.Icc 0 1) : mob e x ∈ Set.Icc 0 1 := by
  simpa [mob] using (mob_mono he).mapsTo_Icc h

theorem ii_mob (he : -1 < e) {f : ℝ → ℝ} (hf : Continuous f) (ha : a ∈ Set.Icc 0 1 := by simp) (hb : b ∈ Set.Icc 0 1 := by simp) :
    IntervalIntegrable (fun θ => f (mob e θ)) MeasureTheory.volume a b :=
  (hf.comp_continuousOn (.div₀ (by fun_prop) (by fun_prop) fun _ h => (den_pos he (Set.uIcc_subset_Icc ha hb h)).ne')).intervalIntegrable

theorem integral_min (he : -1 < e) (e0 : e ≠ 0) (hL : 0 < L) (x : ℝ) : ∫ θ in 0..1, min x (L * mob e θ) =
    min x L - (1 + e) / (e * (e / L)) * (e / L * max (min x L) 0 - Real.log (1 + e / L * max (min x L) 0)) := by
  have c {a b : ℝ} {f g : ℝ → ℝ} (h : a ≤ b) (k : ∀ θ ∈ Set.Icc a b, f θ = g θ) : ∫ θ in a..b, f θ = ∫ θ in a..b, g θ :=
    integral_congr (Set.uIcc_of_le h ▸ k)
  rw [c (g := fun θ => min (min x L) (L * mob e θ)) zero_le_one fun θ h => by
    --> θ : ℝ;  h : θ ∈ Set.Icc 0 1  ⊢ min x (L * mob e θ) = min (min x L) (L * mob e θ)
    rw [min_assoc, min_eq_right (mul_le_of_le_one_right hL.le (mob_mem he h).2)]]
  --> ⊢ ∫ (θ : ℝ) in 0..1, min (min x L) (L * mob e θ) = …
  have := min_le_right x L
  --> this : min x L ≤ L
  generalize min x L = x at *
  --> this : x ≤ L
  --> ⊢ ∫ (θ : ℝ) in 0..1, min x (L * mob e θ) = x - (1 + e) / (e * (e / L)) * (e / L * max x 0 - Real.log (1 + e / L * max x 0))
  rcases le_total x 0 with k | k
  --> k : x ≤ 0
  · rw [c zero_le_one fun θ h => min_eq_left (k.trans (mul_nonneg hL.le (mob_mem he h).1))]; /-> ⊢ ∫ (θ : ℝ) in 0..1, x = x - (1 + e) / (e * (e / L)) * (e / L * max x 0 - Real.log (1 + e / L * max x 0)) -/ simp [k]
  --> k : 0 ≤ x
  obtain ⟨τ, hτ, rfl⟩ : ∃ τ ∈ Set.Icc 0 1, L * mob e τ = x := intermediate_value_Icc zero_le_one
    (continuousOn_const.mul (.div₀ (by fun_prop) (by fun_prop) fun _ h => (den_pos he h).ne')) (by simp [*])
  --> ⊢ ∫ (θ : ℝ) in 0..1, min (L * mob e τ) (L * mob e θ) = L * mob e τ - (1 + e) / (e * (e / L)) * (e / L * max (L * mob e τ) 0 - Real.log (1 + e / L * max (L * mob e τ) 0))
  have i : Continuous fun t => min (L * mob e τ) (L * t) := by fun_prop
  have s {θ} (h : θ ∈ Set.Icc 0 τ) : θ ∈ Set.Icc 0 1 := ⟨h.1, h.2.trans hτ.2⟩
  have p := den_pos he hτ
  --> p : 0 < 1 + e * (1 - τ)
  have q : 0 < 1 + e := by linarith
  rw [max_eq_left k, ← integral_add_adjacent_intervals (ii_mob he i (hb := hτ)) (ii_mob he i hτ),
    c hτ.1 fun θ h => min_eq_right (by grw [mob_mono he (s h) hτ h.2]),
    c hτ.2 fun θ h => min_eq_left (by grw [mob_mono he hτ ⟨hτ.1.trans h.1, h.2⟩ h.1]),
    integral_eq_sub_of_hasDerivAt (fun θ h => by
      --> θ : ℝ;  h : θ ∈ Set.uIcc 0 τ  ⊢ HasDerivAt ?m.668 (L * mob e θ) θ
      have := (den_pos he (s (Set.uIcc_of_le hτ.1 ▸ h))).ne'
      --> this : 1 + e * (1 - θ) ≠ 0
      exact (((((((hasDerivAt_id' θ).const_sub 1).const_mul e).const_add 1).log this).const_mul ((1 + e) / e)).fun_add
        (hasDerivAt_id' θ) |>.const_mul (-L / e)).congr_deriv (by rw [mob]; field)) (ii_mob he (continuous_const_mul L) (hb := hτ)),
    show 1 + e / L * (L * mob e τ) = (1 + e) / (1 + e * (1 - τ)) by rw [mob]; field, Real.log_div q.ne' p.ne']
  --> ⊢ -L / e * ((1 + e) / e * Real.log (1 + e * (1 - τ)) + τ) - -L / e * ((1 + e) / e * Real.log (1 + e * (1 - 0)) + 0) + ∫ (θ : ℝ) in τ..1, L * mob e τ = L * mob e τ - (1 + e) / (e * (e / L)) * (e / L * (L * mob e τ) - (Real.log (1 + e) - Real.log (1 + e * (1 - τ))))
  simp [mob]; /-> ⊢ … - -L / e * ((1 + e) / e * Real.log (1 + e)) + L * ((1 - τ) * τ / (1 + e * (1 - τ))) = L * (τ / (1 + e * (1 - τ))) - (1 + e) / (e * (e / L)) * (e / L * (L * (τ / (1 + e * (1 - τ)))) - …) -/ field

end
end Pr
end

section -- Pair.Word
/-! Short words, in ticks. -/

namespace Pr
noncomputable section
open Lyap Geo Numerics Finset

def word (o : ℕ) : List Bool := if o < 2 then [] else (o % 2 = 1) :: word (o / 2)

theorem word_cons {o : ℕ} (h : 0 < o) (b : Bool) : word (2 * o + b.toNat) = b :: word o := by
  rw [word, if_neg (by omega)]; /-> ⊢ decide ((2 * o + b.toNat) % 2 = 1) :: word ((2 * o + b.toNat) / 2) = b :: word o -/ cases b <;> simp [Nat.mul_add_div]

theorem avg_word (n : ℕ) (φ : List Bool → ℝ) : avg n φ = (∑ w ∈ range (2 ^ n), φ (word (2 ^ n + w))) / 2 ^ n := by
  induction n generalizing φ with
  --> ⊢ avg 0 φ = (∑ w ∈ range (2 ^ 0), φ (word (2 ^ 0 + w))) / 2 ^ 0
  | zero => simp [word.eq_1 1]
  | succ n ih =>
    --> ih : ∀ (φ : List Bool → ℝ), avg n φ = (∑ w ∈ range (2 ^ n), φ (word (2 ^ n + w))) / 2 ^ n
    --> ⊢ avg (n + 1) φ = (∑ w ∈ range (2 ^ (n + 1)), φ (word (2 ^ (n + 1) + w))) / 2 ^ (n + 1)
    have := Fl.sum_digits (2 ^ n) 2 fun x y => φ (word (2 ^ n * 2 + (2 * x + y)))
    --> this : ∑ r ∈ range (2 ^ n * 2), φ (word (2 ^ n * 2 + (2 * (r / 2) + r % 2))) = ∑ x ∈ range (2 ^ n), ∑ y ∈ range 2, φ (word (2 ^ n * 2 + (2 * x + y)))
    simp only [Nat.div_add_mod] at this
    --> this : ∑ x ∈ range (2 ^ n * 2), φ (word (2 ^ n * 2 + x)) = …
    simp (disch := positivity) only [avg_succ, ih, pow_succ, this, ← word_cons]
    --> ⊢ (∑ x ∈ range (2 ^ n), (φ (word (2 * (2 ^ n + x) + true.toNat)) + φ (word (2 * (2 ^ n + x) + false.toNat))) / 2) / 2 ^ n = (∑ x ∈ range (2 ^ n), ∑ y ∈ range 2, φ (word (2 ^ n * 2 + (2 * x + y)))) / (2 ^ n * 2)
    simp [sum_range_succ_comm, ← sum_div]; /-> ⊢ (∑ i ∈ range (2 ^ n), (φ (word (2 * (2 ^ n + i) + 1)) + φ (word (2 * (2 ^ n + i))))) / 2 / 2 ^ n = (∑ x ∈ range (2 ^ n), (φ (word (2 ^ n * 2 + (2 * x + 1))) + φ (word (2 ^ n * 2 + 2 * x)))) / (2 ^ n * 2) -/ ring_nf

theorem word_rev (o a : ℕ) (h : 0 < a) : word (pr_rev o a) = (word o).reverse ++ word a := by
  fun_induction pr_rev with rw [word.eq_1 o]
  --> h✝ : o < 2;  h : 0 < a✝
  --> ⊢ word a✝ = (if o < 2 then [] else decide (o % 2 = 1) :: word (o / 2)).reverse ++ word a✝
  | case1 o => simp [*]
  | case2 o a k ih =>
    --> k : ¬o < 2
    --> ih : 0 < 2 * a + o % 2 → word (pr_rev (o / 2) (2 * a + o % 2)) = (word (o / 2)).reverse ++ word (2 * a + o % 2)
    --> ⊢ word (pr_rev (o / 2) (2 * a + o % 2)) = (if o < 2 then [] else decide (o % 2 = 1) :: word (o / 2)).reverse ++ word a
    rw [ih (by omega), if_neg k, List.reverse_cons, List.append_assoc, List.singleton_append, ← word_cons h]
    --> ⊢ (word (o / 2)).reverse ++ word (2 * a + o % 2) = (word (o / 2)).reverse ++ word (2 * a + (decide (o % 2 = 1)).toNat)
    congr; /-> ⊢ o % 2 = (decide (o % 2 = 1)).toNat -/ rcases o.mod_two_eq_zero_or_one with e | e <;> simp [e]

theorem length_word (o n : ℕ) : (word o).length ≤ n ↔ o < 2 ^ (n + 1) := by
  fun_induction word generalizing n with
  --> h✝ : x✝ < 2  ⊢ [].length ≤ n ↔ x✝ < 2 ^ (n + 1)
  | case1 => have := n.two_pow_pos; simp; /-> this : 0 < 2 ^ n  ⊢ x✝ < 2 ^ (n + 1) -/ omega
  --> k : ¬o < 2;  ih : ∀ (n : ℕ), (word (o / 2)).length ≤ n ↔ o / 2 < 2 ^ (n + 1)
  --> ⊢ (decide (o % 2 = 1) :: word (o / 2)).length ≤ n ↔ o < 2 ^ (n + 1)
  | case2 o k ih => cases n <;> simp [ih] <;> omega

variable [H : Has.prw] {t w o x i j : ℕ}

theorem word_mem (t : ℕ) (h : w < pr_words) : 2 ≤ pr_word t w ∧ pr_word t w < 64 := by
  have e (n) : pr_word t w < 2 ^ (n + 1) ↔ 2 ^ pr_n0 + w < 2 ^ (n + 1) := by
    rw [pr_word]; /-> ⊢ (if t = 1 then 2 ^ pr_n0 + w else pr_rev (2 ^ pr_n0 + w) 1) < 2 ^ (n + 1) ↔ 2 ^ pr_n0 + w < 2 ^ (n + 1) -/ split_ifs <;> simp [← length_word, word_rev, word.eq_1 1]
  have := e 0; have := e 5
  --> this✝ : pr_word t w < 2 ^ (0 + 1) ↔ 2 ^ pr_n0 + w < 2 ^ (0 + 1)
  --> this : pr_word t w < 2 ^ (5 + 1) ↔ 2 ^ pr_n0 + w < 2 ^ (5 + 1)
  obtain ⟨_, _⟩ := H.n0
  --> left✝ : 1 ≤ pr_n0;  right✝ : pr_n0 ≤ 4
  rw [pr_words] at h
  --> h : w < 3 * 2 ^ pr_n0
  interval_cases pr_n0 <;> omega

omit H in
theorem word_back (h : t < 2) (w : ℕ) : word (pr_word (1 - t) w) = (word (pr_word t w)).reverse := by
  interval_cases t <;> simp [pr_word, word_rev, word.eq_1 1]

omit H in
theorem sum_coef (φ : List Bool → ℝ) : ∑ w ∈ range pr_words, pr_coef w * φ (word (pr_word 1 w)) = avg (pr_n0 + 1) φ - avg pr_n0 φ := by
  rw [pr_words, show 3 * 2 ^ pr_n0 = 2 ^ pr_n0 + 2 ^ (pr_n0 + 1) by ring, sum_range_add]
  --> ⊢ ∑ x ∈ range (2 ^ pr_n0), pr_coef x * φ (word (pr_word 1 x)) + ∑ x ∈ range (2 ^ (pr_n0 + 1)), pr_coef (2 ^ pr_n0 + x) * φ (word (pr_word 1 (2 ^ pr_n0 + x))) = avg (pr_n0 + 1) φ - avg pr_n0 φ
  simp +contextual only [pr_coef, ← mem_range, if_true, ← mul_sum, avg_word]
  --> ⊢ -2 / ↑(2 ^ (pr_n0 + 1)) * ∑ i ∈ range (2 ^ pr_n0), φ (word (pr_word 1 i)) + ∑ x ∈ range (2 ^ (pr_n0 + 1)), (if 2 ^ pr_n0 + x ∈ range (2 ^ pr_n0) then -2 else 1) / ↑(2 ^ (pr_n0 + 1)) * … = (∑ w ∈ range (2 ^ (pr_n0 + 1)), φ (word (2 ^ (pr_n0 + 1) + w))) / 2 ^ (pr_n0 + 1) - (∑ w ∈ range (2 ^ pr_n0), φ (word (2 ^ pr_n0 + w))) / 2 ^ pr_n0
  simp [pr_word, ← mul_sum]; /-> ⊢ -2 / 2 ^ (pr_n0 + 1) * ∑ x ∈ range (2 ^ pr_n0), φ (word (2 ^ pr_n0 + x)) + (2 ^ (pr_n0 + 1))⁻¹ * ∑ i ∈ range (2 ^ (pr_n0 + 1)), φ (word (2 ^ pr_n0 + (2 ^ pr_n0 + i))) = … - (∑ x ∈ range (2 ^ pr_n0), φ (word (2 ^ pr_n0 + x))) / 2 ^ pr_n0 -/ ring_nf

/-! ### The exact image -/

def F (o : ℕ) (y : ℝ) : ℝ := (Y (word o) (y / 2 ^ 42) + 2) * 2 ^ 42

def cr (o : ℕ) (s : ℝ) (j : ℕ) : ℝ := -cross (word o) s j

omit H in
theorem cr_eq (o : ℕ) (s : ℝ) (j : ℕ) : cr o s j = ell (word o) s * (vec (Y (word o) s + 2 - j)).2 := by
  have k (y) : wedge (vec j) (vec (y + j)) = (vec y).2 := by
    induction j with
    --> ⊢ wedge (vec ↑0) (vec (y + ↑0)) = (vec y).2
    | zero => simp [wedge, vec_lo]
    --> ih : wedge (vec ↑j) (vec (y + ↑j)) = (vec y).2
    --> ⊢ wedge (vec ↑(j + 1)) (vec (y + ↑(j + 1))) = (vec y).2
    | succ j ih => simp [← ih, ← add_assoc, vec_add_one, wedge]; /-> ⊢ -((vec ↑j).2 * (vec (y + ↑j)).1) + (vec ↑j).1 * (vec (y + ↑j)).2 = (vec ↑j).1 * (vec (y + ↑j)).2 - (vec ↑j).2 * (vec (y + ↑j)).1 -/ ring
  rw [add_sub_right_comm, vec_add_two, Prod.snd_neg, ← k]
  --> ⊢ cr o s j = ell (word o) s * -wedge (vec ↑j) (vec (Y (word o) s - ↑j + ↑j))
  simp [cr, cross, act_vec, wedge, ell, Y]; /-> ⊢ (vec ↑j).2 * (Dw (word o) (1 - s) * (vec (Tw (word o) (1 - s))).1) - (vec ↑j).1 * (Dw (word o) (1 - s) * (vec (Tw (word o) (1 - s))).2) = Dw (word o) (1 - s) * ((vec ↑j).2 * (vec (Tw (word o) (1 - s))).1 - (vec ↑j).1 * (vec (Tw (word o) (1 - s))).2) -/ ring

omit H in
theorem tri {x : ℝ} (h : |x| ≤ 3) : (vec x).2 = |x + 1| - |x - 1| - x := by
  have a := @vec_mid x; have b := @vec_mid (x + 2); have c := @vec_mid (x - 2)
  --> a : |x| ≤ 1 → vec x = (1 - |x|, x);  b : |x + 2| ≤ 1 → vec (x + 2) = (1 - |x + 2|, x + 2)
  --> c : |x - 2| ≤ 1 → vec (x - 2) = (1 - |x - 2|, x - 2)
  simp only [vec_add_two, vec_sub_two, neg_eq_iff_eq_neg] at b c
  --> b : |x + 2| ≤ 1 → vec x = -(1 - |x + 2|, x + 2);  c : |x - 2| ≤ 1 → vec x = -(1 - |x - 2|, x - 2)
  obtain k | k | k : |x| ≤ 1 ∨ |x + 2| ≤ 1 ∨ |x - 2| ≤ 1 := by clear a b c; grind
  all_goals simp only [a, b, c, k, Prod.snd_neg]; clear a b c; grind

omit H in
theorem vec_mod (j : ℕ) : vec j = [(1, 0), (0, 1), (-1, 0), (0, -1)][j % 4]! := by
  induction j with
  --> ⊢ vec ↑0 = [(1, 0), (0, 1), (-1, 0), (0, -1)][0 % 4]!
  | zero => simp [vec_lo]
  | succ j ih =>
    --> ih : vec ↑j = [(1, 0), (0, 1), (-1, 0), (0, -1)][j % 4]!
    --> ⊢ vec ↑(j + 1) = [(1, 0), (0, 1), (-1, 0), (0, -1)][(j + 1) % 4]!
    rw [Nat.cast_succ, vec_add_one, ih, Nat.add_mod]
    --> ⊢ (-[(1, 0), (0, 1), (-1, 0), (0, -1)][j % 4]!.2, [(1, 0), (0, 1), (-1, 0), (0, -1)][j % 4]!.1) = [(1, 0), (0, 1), (-1, 0), (0, -1)][(j % 4 + 1 % 4) % 4]!
    have := j.mod_lt four_pos
    --> this : j % 4 < 4
    interval_cases j % 4 <;> simp

theorem corner_ok (ho : o < 64) (hi : i < 4) (j : ℕ) : pr_defect o i (j % 4) = 0 ∧ (o < 2 ∨ pr_bend o (i % 2) (j % 4) ≠ 0) := by
  obtain ⟨k, hk, e⟩ : ∃ k < 1024, k / 16 = o ∧ k / 4 % 4 = i ∧ k / 4 % 2 = i % 2 ∧ k % 4 = j % 4 := ⟨o * 16 + i * 4 + j % 4, by omega⟩
  simpa only [e, show k < 32 ↔ o < 2 by omega] using H.corner k hk

theorem entry_eq (ho : o < 64) (hi : i < 4) (j : ℕ) : pr_entry o i j = cr o i j := by
  induction o using Nat.strong_induction_on generalizing j with | _ o ih
  --> ih : ∀ m < o, m < 64 → ∀ (j : ℕ), pr_entry m i j = cr m (↑i) j
  have k := j.mod_lt four_pos
  --> k : j % 4 < 4
  rw [show pr_entry o i j = pr_entry o i (j % 4) by simp [pr_entry], sub_eq_zero.1 (corner_ok ho hi j).1, cr, word]
  --> ⊢ (if o < 2 then 1 - |↑((i + j % 4) % 4) - 2| else pr_entry (o / 2) i (j % 4 + 3) + (↑(j % 4 % 2) * if o % 2 = 1 then 1.75 else -0.75) * pr_entry (o / 2) i (j % 4)) = -cross (if o < 2 then [] else decide (o % 2 = 1) :: word (o / 2)) ↑i ↑j
  by_cases h : o < 2
  --> h : o < 2
  · simp only [h, if_true, cross, vec_one_sub, vec_mod]
    --> ⊢ 1 - |↑((i + j % 4) % 4) - 2| = -wedge [(1, 0), (0, 1), (-1, 0), (0, -1)][j % 4]! (act [] [(1, 0), (0, 1), (-1, 0), (0, -1)][i % 4]!.swap)
    interval_cases j % 4 <;> interval_cases i <;> norm_num [wedge]
  --> h : ¬o < 2
  · simp only [h, if_false, ih (o / 2) (by omega) (by omega), cr, cross, vec_mod]
    --> ⊢ -wedge [(1, 0), (0, 1), (-1, 0), (0, -1)][(j % 4 + 3) % 4]! (act (word (o / 2)) (vec (1 - ↑i))) + … * -wedge [(1, 0), (0, 1), (-1, 0), (0, -1)][j % 4 % 4]! (act (word (o / 2)) (vec (1 - ↑i))) = -wedge [(1, 0), (0, 1), (-1, 0), (0, -1)][j % 4]! (act (decide (o % 2 = 1) :: word (o / 2)) (vec (1 - ↑i)))
    interval_cases j % 4 <;> split_ifs <;> norm_num [wedge, step, coef, *] <;> ring

omit H in
theorem cr_affine (o j : ℕ) {s : ℝ} (h : i ≤ s ∧ s ≤ i + 1) : cr o s j = cr o i j + (cr o (i + 1 : ℕ) j - cr o i j) * (s - i) := by
  simp [cr, cross, vec_one_sub, vec_affine (s := s) i (mod_cast h.1) (mod_cast h.2), act_add, act_smul, wedge, -sub_add_cancel_right]
  ring

theorem cross_eq (ho : o < 64) (hx : x ≤ 2 ^ 43) (j : ℕ) : pr_cross o x j = 2 ^ 58 + 2 ^ 52 * cr o (x / 2 ^ 42) j := by
  rw [cr_affine (i := x / 2 ^ 42) o j (by fl), ← entry_eq ho (by omega), ← entry_eq ho (by omega), pr_cross, pr_entry, pr_entry,
    ← Fx.mod_fact x (2 ^ 42)]
  --> ⊢ ↑(pr_corner o (x / 2 ^ 42) (j % 4) * (2 ^ 42 - x % 2 ^ 42) + pr_corner o (x / 2 ^ 42 + 1) (j % 4) * (x % 2 ^ 42)) = 2 ^ 58 + 2 ^ 52 * ((↑(pr_corner o (x / 2 ^ 42) (j % 4)) - 65536) / 1024 + ((↑(pr_corner o (x / 2 ^ 42 + 1) (j % 4)) - 65536) / 1024 - (↑(pr_corner o (x / 2 ^ 42) (j % 4)) - 65536) / 1024) * ((↑(x % 2 ^ 42) + ↑(2 ^ 42) * ↑(x / 2 ^ 42)) / 2 ^ 42 - ↑(x / 2 ^ 42)))
  push_cast [-Nat.reducePow, (x.mod_lt (Nat.two_pow_pos 42)).le]; /-> ⊢ ↑(pr_corner o (x / 2 ^ 42) (j % 4)) * (2 ^ 42 - ↑(x % 2 ^ 42)) + … * ↑(x % 2 ^ 42) = 2 ^ 58 + 2 ^ 52 * (… + ((↑(pr_corner o (x / 2 ^ 42 + 1) (j % 4)) - 65536) / 1024 - (↑(pr_corner o (x / 2 ^ 42) (j % 4)) - 65536) / 1024) * ((↑(x % 2 ^ 42) + 2 ^ 42 * ↑(x / 2 ^ 42)) / 2 ^ 42 - ↑(x / 2 ^ 42))) -/ ring

omit H in
theorem cr_tri (o : ℕ) (y : ℝ) : ∃ l > 0, ∀ (j : ℕ) (f : ℝ), F o y = (j + f) * 2 ^ 42 → |f| ≤ 3 →
    2 ^ 52 * cr o (y / 2 ^ 42) j = l * (|f + 1| - |f - 1| - f) :=
  ⟨2 ^ 52 * ell (word o) (y / 2 ^ 42), by simp [ell_pos], fun j f e h => by
    --> ⊢ 2 ^ 52 * cr o (y / 2 ^ 42) j = 2 ^ 52 * ell (word o) (y / 2 ^ 42) * (|f + 1| - |f - 1| - f)
    rw [cr_eq, ← tri h, mul_assoc]; congr; rw [F] at e; /-> e : (Y (word o) (y / 2 ^ 42) + 2) * 2 ^ 42 = (↑j + f) * 2 ^ 42  ⊢ Y (word o) (y / 2 ^ 42) + 2 - ↑j = f -/ linarith⟩

omit H in
theorem T_mem (b : Bool) : ∀ j : ℕ, j ≤ T b j ∧ T b j ≤ j + 2
  | 0 => by cases b <;> norm_num [T_true_lo, T_false_lo, D_true_lo, D_false_lo]
  | 1 => by simp
  | j + 2 => by simpa [T_add_two] using T_mem b j

theorem lift_spec (ho : o < 64) (hx : x ≤ 2 ^ 43) : (1 ≤ pr_lift o x ∧ pr_lift o x ≤ 3 + 2 * o) ∧
    pr_lift o x * 2 ^ 42 ≤ F o x ∧ F o x < (pr_lift o x + 1) * 2 ^ 42 := by
  induction o using Nat.strong_induction_on with | _ o ih
  --> ih : ∀ m < o, m < 64 → (1 ≤ pr_lift m x ∧ pr_lift m x ≤ 3 + 2 * m) ∧ ↑(pr_lift m x) * 2 ^ 42 ≤ F m ↑x ∧ F m ↑x < (↑(pr_lift m x) + 1) * 2 ^ 42
  rw [pr_lift]
  by_cases h : o < 2 <;> simp only [h, if_true, true_or, if_false, false_or]
  --> h : o < 2
  --> ⊢ (1 ≤ (3 * 2 ^ 42 - x) / 2 ^ 42 ∧ (3 * 2 ^ 42 - x) / 2 ^ 42 ≤ 3 + 2 * o) ∧ ↑((3 * 2 ^ 42 - x) / 2 ^ 42) * 2 ^ 42 ≤ F o ↑x ∧ F o ↑x < (↑((3 * 2 ^ 42 - x) / 2 ^ 42) + 1) * 2 ^ 42
  · rw [F, word, if_pos h, Y_nil]; /-> ⊢ … ∧ … ≤ (1 - ↑x / 2 ^ 42 + 2) * 2 ^ 42 ∧ (1 - ↑x / 2 ^ 42 + 2) * 2 ^ 42 < … -/ exact ⟨by omega, by fl⟩
  --> h : ¬o < 2  ⊢ (long)
  obtain ⟨a, b, c⟩ := ih (o / 2) (by omega) (by omega)
  --> a : 1 ≤ pr_lift (o / 2) x ∧ pr_lift (o / 2) x ≤ 3 + 2 * (o / 2)
  --> b : ↑(pr_lift (o / 2) x) * 2 ^ 42 ≤ F (o / 2) ↑x
  --> c : F (o / 2) ↑x < (↑(pr_lift (o / 2) x) + 1) * 2 ^ 42  ⊢ (long)
  generalize pr_lift (o / 2) x = j at *
  --> j : ℕ;  a : 1 ≤ j ∧ j ≤ 3 + 2 * (o / 2);  b : ↑j * 2 ^ 42 ≤ F (o / 2) ↑x
  --> c : F (o / 2) ↑x < (↑j + 1) * 2 ^ 42  ⊢ (long)
  obtain ⟨f, e⟩ : ∃ f, F o x = (j + f) * 2 ^ 42 := ⟨F o x / 2 ^ 42 - j, by ring⟩
  have : F o x = T (o % 2 = 1) (F (o / 2) x / 2 ^ 42) * 2 ^ 42 := by rw [F, word]; /-> ⊢ (Y (if o < 2 then [] else decide (o % 2 = 1) :: word (o / 2)) (↑x / 2 ^ 42) + 2) * 2 ^ 42 = … -/ simp [h, F, Y_cons, T_add_two]
  have : 0 ≤ f ∧ f < 3 := by
    fl [this, e, T_mem (o % 2 = 1) j, T_mem (o % 2 = 1) (j + 1), (T_mono (o % 2 = 1)).monotone ((le_div_iff₀ (by simp)).2 b),
      T_mono (o % 2 = 1) ((div_lt_iff₀ (by simp)).2 c)]
  obtain ⟨l, hl, k⟩ := cr_tri o x
  --> l : ℝ;  hl : l > 0
  --> k : ∀ (j : ℕ) (f : ℝ), F o ↑x = (↑j + f) * 2 ^ 42 → |f| ≤ 3 → 2 ^ 52 * cr o (↑x / 2 ^ 42) j = l * (|f + 1| - |f - 1| - f)
  --> ⊢ (long)
  have k (i : ℕ) (hi : 1 ≤ (i : ℝ) ∧ i ≤ f + 1) : pr_cross o x (j + i) < 2 ^ 58 ↔ f < i := by
    rify
    --> ⊢ ↑(pr_cross o x (j + i)) < 2 ^ 58 ↔ f < ↑i
    rw [cross_eq ho hx, k _ (f - i) (by fl [e]) (by fl [hi, this])]
    --> ⊢ 2 ^ 58 + l * (|f - ↑i + 1| - |f - ↑i - 1| - (f - ↑i)) < 2 ^ 58 ↔ f < ↑i
    norm_num [mul_neg_iff, hl, hl.not_gt]; clear * - this hi; /-> ⊢ |f - ↑i + 1| - |f - ↑i - 1| < f - ↑i ↔ f < ↑i -/ grind
  by_cases p : f < 1 <;> simp only [k 1 (by simp [this]), Nat.cast_one, p, if_true, if_false]
  --> p : f < 1  ⊢ (1 ≤ j ∧ j ≤ 3 + 2 * o) ∧ ↑j * 2 ^ 42 ≤ F o ↑x ∧ F o ↑x < (↑j + 1) * 2 ^ 42
  · exact ⟨by omega, by fl [e, p, this]⟩
  --> p : ¬f < 1
  --> ⊢ ((1 ≤ if pr_cross o x (j + 2) < 2 ^ 58 then j + 1 else j + 2) ∧ (if pr_cross o x (j + 2) < 2 ^ 58 then j + 1 else j + 2) ≤ 3 + 2 * o) ∧ ↑(if pr_cross o x (j + 2) < 2 ^ 58 then j + 1 else j + 2) * 2 ^ 42 ≤ F o ↑x ∧ F o ↑x < (↑(if pr_cross o x (j + 2) < 2 ^ 58 then j + 1 else j + 2) + 1) * 2 ^ 42
  simp only [k 2 (by fl [not_lt.1 p])]
  --> ⊢ ((1 ≤ if f < ↑2 then j + 1 else j + 2) ∧ (if f < ↑2 then j + 1 else j + 2) ≤ 3 + 2 * o) ∧ ↑(if f < ↑2 then j + 1 else j + 2) * 2 ^ 42 ≤ F o ↑x ∧ F o ↑x < (↑(if f < ↑2 then j + 1 else j + 2) + 1) * 2 ^ 42
  split_ifs <;> exact ⟨by omega, by push_cast at *; constructor <;> linarith⟩

omit H in
theorem div_eq (a b n : ℕ) : pr_div a b n = a * 64 ^ n / b := by
  induction n generalizing a with rw [pr_div]
  --> ⊢ (a / b * 64 ^ 0 + if 0 = 0 then 0 else pr_div (a % b * 64) b (0 - 1)) = a * 64 ^ 0 / b
  | zero => simp
  --> ih : ∀ (a : ℕ), pr_div a b n = a * 64 ^ n / b
  --> ⊢ (a / b * 64 ^ (n + 1) + if n + 1 = 0 then 0 else pr_div (a % b * 64) b (n + 1 - 1)) = a * 64 ^ (n + 1) / b
  | succ n ih => simp [ih, pow_succ', mul_assoc, mul_div]

omit H in
theorem F_anti (o : ℕ) : StrictAnti (F o) := fun a b h => by simpa [F] using Y_anti _ (by linarith)

omit H in
@[fun_prop] theorem continuous_F (o : ℕ) : Continuous (F o) := by unfold F; /-> ⊢ Continuous fun y => (Y (word o) (y / 2 ^ 42) + 2) * 2 ^ 42 -/ fun_prop

/-- The image, `k` turns back. -/
def Fk (o k : ℕ) (y : ℝ) : ℝ := F o y - k * 2 ^ 43

omit H in
@[fun_prop] theorem continuous_Fk (o k : ℕ) : Continuous (Fk o k) := by unfold Fk; /-> ⊢ Continuous fun y => F o y - ↑k * 2 ^ 43 -/ fun_prop

omit H in
theorem Fk_anti (o k : ℕ) : StrictAnti (Fk o k) := fun _ _ h => sub_lt_sub_right (F_anti o h) _

omit H in
theorem Fk_iff {b : ℕ} (h : word b = (word o).reverse) (k : ℕ) (x y : ℝ) :
    (x ≤ Fk b k y ↔ y ≤ Fk o k x) ∧ (Fk b k y ≤ x ↔ Fk o k x ≤ y) := by
  have : Fk b k (Fk o k x) = x := by
    rw [Fk, F, show Fk o k x / 2 ^ 42 = Y (word o) (x / 2 ^ 42) + 2 * (1 - k : ℤ) by simp [Fk, F]; ring, Y_add, h, Y_reverse]; simp; /-> ⊢ (x / 2 ^ 42 - 2 * (1 - ↑k) + 2) * 2 ^ 42 - ↑k * 2 ^ 43 = x -/ ring
  simp only [← (Fk_anti b k).le_iff_ge (a := y), ← (Fk_anti b k).le_iff_ge (b := y), this, and_self]

/-! ### The Möbius formula for `[j, j + 1]` -/

def den (o j : ℕ) (y : ℝ) : ℝ := 2 ^ 52 * cr o (y / 2 ^ 42) j - 2 ^ 52 * cr o (y / 2 ^ 42) (j + 1)

def pt (o j : ℕ) (y : ℝ) : ℝ := ((j % 2 : ℕ) + 2 ^ 52 * cr o (y / 2 ^ 42) j / den o j y) * 2 ^ 42

/-- Equal, or on the same side of the unit interval `i`. -/
def Same (i : ℕ) (u v : ℝ) : Prop := u = v ∨ u ≤ i * 2 ^ 42 ∧ v < i * 2 ^ 42 ∨ (i + 1) * 2 ^ 42 ≤ u ∧ (i + 1) * 2 ^ 42 < v

omit H in
theorem near_real {y : ℝ} (h : j * 2 ^ 42 ≤ F o y + 2 ^ 40 ∧ F o y ≤ j * 2 ^ 42 + 5 * 2 ^ 40) :
    0 < den o j y ∧ 0 < 2 ^ 52 * cr o (y / 2 ^ 42) j + den o j y ∧ Same (j % 2) (pt o j y) (Fk o (j / 2) y) := by
  obtain ⟨f, e⟩ : ∃ f, F o y = (j + f) * 2 ^ 42 := ⟨F o y / 2 ^ 42 - j, by ring⟩
  replace h : -1 / 4 ≤ f ∧ f ≤ 5 / 4 := by fl [h, e]
  obtain ⟨l, hl, k⟩ := cr_tri o y
  --> l : ℝ;  hl : l > 0
  --> k : ∀ (j : ℕ) (f : ℝ), F o y = (↑j + f) * 2 ^ 42 → |f| ≤ 3 → 2 ^ 52 * cr o (y / 2 ^ 42) j = l * (|f + 1| - |f - 1| - f)
  obtain ⟨a, b, ha, hb, p, q, r⟩ : ∃ a b, 2 ^ 52 * cr o (y / 2 ^ 42) j = l * a ∧ 2 ^ 52 * cr o (y / 2 ^ 42) (j + 1) = l * b ∧
      0 < a - b ∧ 0 < 2 * a - b ∧ (a - b = 1 ∧ a = f ∨ a ≤ 0 ∧ f < 0 ∨ 0 ≤ b ∧ 1 < f) :=
    ⟨_, _, k j f e (by fl [h]), k _ (f - 1) (by fl [e]) (by fl [h]), by
      --> ⊢ 0 < |f + 1| - |f - 1| - f - (|f - 1 + 1| - |f - 1 - 1| - (f - 1)) ∧ 0 < 2 * (|f + 1| - |f - 1| - f) - (|f - 1 + 1| - |f - 1 - 1| - (f - 1)) ∧ (|f + 1| - |f - 1| - f - (|f - 1 + 1| - |f - 1 - 1| - (f - 1)) = 1 ∧ |f + 1| - |f - 1| - f = f ∨ |f + 1| - |f - 1| - f ≤ 0 ∧ f < 0 ∨ 0 ≤ |f - 1 + 1| - |f - 1 - 1| - (f - 1) ∧ 1 < f)
      rw [abs_of_pos (a := f + 1) (by fl [h]), abs_of_neg (a := f - 1 - 1) (by fl [h]), sub_add_cancel, abs_sub_comm]
      --> ⊢ 0 < f + 1 - |1 - f| - f - (|f| - -(f - 1 - 1) - (f - 1)) ∧ 0 < 2 * (f + 1 - |1 - f| - f) - (|f| - -(f - 1 - 1) - (f - 1)) ∧ (f + 1 - |1 - f| - f - (|f| - -(f - 1 - 1) - (f - 1)) = 1 ∧ f + 1 - |1 - f| - f = f ∨ f + 1 - |1 - f| - f ≤ 0 ∧ f < 0 ∨ 0 ≤ |f| - -(f - 1 - 1) - (f - 1) ∧ 1 < f)
      rcases abs_cases f with p | p <;> rcases abs_cases (1 - f) with q | q <;> refine ⟨by fl [h, p, q], by fl [h, p, q], ?_⟩
      --> p : |f| = f ∧ 0 ≤ f;  q : |1 - f| = 1 - f ∧ 0 ≤ 1 - f
      --> ⊢ f + 1 - |1 - f| - f - (|f| - -(f - 1 - 1) - (f - 1)) = 1 ∧ f + 1 - |1 - f| - f = f ∨ f + 1 - |1 - f| - f ≤ 0 ∧ f < 0 ∨ 0 ≤ |f| - -(f - 1 - 1) - (f - 1) ∧ 1 < f
      exacts [.inl (by fl [p, q]), .inr (.inr (by fl [p, q])), .inr (.inl (by fl [p, q])), .inr (.inl (by fl [p, q]))]⟩
  rw [show Fk o (j / 2) y = ((j % 2 : ℕ) + f) * 2 ^ 42 by rw [Fk]; fl [e], pt, den, ha, hb, ← mul_sub, mul_div_mul_left _ _ hl.ne']
  --> ⊢ 0 < l * (a - b) ∧ 0 < l * a + l * (a - b) ∧ Same (j % 2) ((↑(j % 2) + a / (a - b)) * 2 ^ 42) ((↑(j % 2) + f) * 2 ^ 42)
  exact ⟨mul_pos hl p, by fl [mul_pos hl q], r.imp (fun h => by rw [h.1, h.2, div_one]) (by simp [le_div_iff₀ p, div_le_iff₀ p])⟩

theorem near_spec (ho : o < 64) (hx : x ≤ 2 ^ 43) (h : j * 2 ^ 42 ≤ F o x + 2 ^ 40 ∧ F o x ≤ j * 2 ^ 42 + 5 * 2 ^ 40) :
    pr_D o x j = den o j x ∧ pr_point o x j = pt o j x := by
  obtain ⟨p, q, -⟩ := near_real h
  --> p : 0 < den o j ↑x;  q : 0 < 2 ^ 52 * cr o (↑x / 2 ^ 42) j + den o j ↑x
  have c := cross_eq ho hx; have e := den.eq_1 o j x
  --> c : ∀ (j : ℕ), ↑(pr_cross o x j) = 2 ^ 58 + 2 ^ 52 * cr o (↑x / 2 ^ 42) j
  --> e : den o j ↑x = 2 ^ 52 * cr o (↑x / 2 ^ 42) j - 2 ^ 52 * cr o (↑x / 2 ^ 42) (j + 1)
  have d : pr_D o x j = den o j x := (Nat.cast_sub (by rify; fl [c j, c (j + 1), e, p])).trans (by fl [c j, c (j + 1), e])
  refine ⟨d, ?_⟩
  --> ⊢ pr_point o x j = pt o j ↑x
  delta pr_point pr_N
  --> ⊢ (↑(pr_cross o x j + pr_D o x j - 2 ^ 58) / ↑(pr_D o x j) + ↑(j % 2) - 1) * ↑(2 ^ 42) = pt o j ↑x
  rw [Nat.cast_sub (by rify; fl [c j, d, q]), Nat.cast_add, d, c, pt]; /-> ⊢ ((2 ^ 58 + 2 ^ 52 * cr o (↑x / 2 ^ 42) j + den o j ↑x - ↑(2 ^ 58)) / den o j ↑x + ↑(j % 2) - 1) * ↑(2 ^ 42) = (↑(j % 2) + 2 ^ 52 * cr o (↑x / 2 ^ 42) j / den o j ↑x) * 2 ^ 42 -/ field

theorem image_spec (ho : o < 64) (hx : x ≤ 2 ^ 43) : pr_image o x ≤ F o x ∧ F o x < pr_image o x + 1 := by
  obtain ⟨⟨a, -⟩, b⟩ := lift_spec ho hx
  --> b : ↑(pr_lift o x) * 2 ^ 42 ≤ F o ↑x ∧ F o ↑x < (↑(pr_lift o x) + 1) * 2 ^ 42;  a : 1 ≤ pr_lift o x
  simp only [pr_image, div_eq]
  --> ⊢ ↑((pr_lift o x - 1) * 2 ^ 42 + pr_N o x (pr_lift o x) * 64 ^ 7 / pr_D o x (pr_lift o x)) ≤ F o ↑x ∧ F o ↑x < ↑((pr_lift o x - 1) * 2 ^ 42 + pr_N o x (pr_lift o x) * 64 ^ 7 / pr_D o x (pr_lift o x)) + 1
  generalize pr_lift o x = j at *
  --> j : ℕ;  b : ↑j * 2 ^ 42 ≤ F o ↑x ∧ F o ↑x < (↑j + 1) * 2 ^ 42;  a : 1 ≤ j
  --> ⊢ ↑((j - 1) * 2 ^ 42 + pr_N o x j * 64 ^ 7 / pr_D o x j) ≤ F o ↑x ∧ F o ↑x < ↑((j - 1) * 2 ^ 42 + pr_N o x j * 64 ^ 7 / pr_D o x j) + 1
  have h := (@near_real o j x (by fl [b])).2.2
  --> h : Same (j % 2) (pt o j ↑x) (Fk o (j / 2) ↑x)
  rw [← (near_spec ho hx (by fl [b])).2, pr_point, Fk] at h
  --> h : Same (j % 2) ((↑(pr_N o x j) / ↑(pr_D o x j) + ↑(j % 2) - 1) * ↑(2 ^ 42)) (F o ↑x - ↑(j / 2) * 2 ^ 43)
  obtain h | h | h := h <;> fl [h, b, mul_div_right_comm (pr_N o x j : ℝ) (64 ^ 7) (pr_D o x j)]

theorem le_image (ho : o < 64) (hx : x ≤ 2 ^ 43) (y k : ℕ) : y ≤ Fk o k x ↔ y + k * 2 ^ 43 ≤ pr_image o x := by
  rw [Fk]; /-> ⊢ ↑y ≤ F o ↑x - ↑k * 2 ^ 43 ↔ y + k * 2 ^ 43 ≤ pr_image o x -/ exact ⟨fun h => Nat.le_of_lt_add_one <| (Nat.cast_lt (α := ℝ)).1 (by fl [h, image_spec ho hx]), fun h => by fl [h, image_spec ho hx]⟩

/-- `[a, b]` lies in a unit interval, and its image is near `[j, j + 1]`. -/
structure Near (o j a b : ℕ) : Prop where
  word : 2 ≤ o ∧ o < 64
  lt : a < b
  unit : ∃ i < 2, i * 2 ^ 42 ≤ a ∧ b ≤ (i + 1) * 2 ^ 42
  near : j * 2 ^ 42 ≤ F o b + 2 ^ 40 ∧ F o a ≤ j * 2 ^ 42 + 5 * 2 ^ 40

variable {a b y : ℕ} (h : Near o j a b)
include h

omit H in
theorem Near.at {y : ℝ} (hy : a ≤ y ∧ y ≤ b) : j * 2 ^ 42 ≤ F o y + 2 ^ 40 ∧ F o y ≤ j * 2 ^ 42 + 5 * 2 ^ 40 := by
  fl [h.near, (F_anti o).antitone hy.1, (F_anti o).antitone hy.2]

omit H in
theorem Near.sub (k : a ≤ x ∧ x < y ∧ y ≤ b) : Near o j x y :=
  ⟨h.1, k.2.1, h.unit.imp (by omega), (h.at (by norm_cast; omega)).1, (h.at (by norm_cast; omega)).2⟩

theorem Near.spec (hy : a ≤ y ∧ y ≤ b) : pr_D o y j = den o j y ∧ pr_point o y j = pt o j y :=
  near_spec h.word.2 (by have := h.unit; omega) (h.at (mod_cast hy))

theorem Near.affine : ∃ C : ℤ, C ≠ 0 ∧ ∀ x y : ℝ, a ≤ x ∧ x ≤ b → a ≤ y ∧ y ≤ b → den o j x = den o j y + C * (x - y) ∧
    pt o j x = pt o j y + 2 ^ 104 * (y - x) / (den o j x * den o j y) := by
  obtain ⟨i, hi, h0, h1⟩ := h.unit
  --> i : ℕ;  hi : i < 2;  h0 : i * 2 ^ 42 ≤ a;  h1 : b ≤ (i + 1) * 2 ^ 42
  have ho := h.word.2
  --> ho : o < 64
  have c (x : ℝ) (hx : a ≤ x ∧ x ≤ b) (j) := cr_affine (i := i) (s := x / 2 ^ 42) o j (by fl [hx, h0, h1])
  --> c : ∀ (x : ℝ), ↑a ≤ x ∧ x ≤ ↑b → ∀ (j : ℕ), cr o (x / 2 ^ 42) j = cr o (↑i) j + (cr o (↑(i + 1)) j - cr o (↑i) j) * (x / 2 ^ 42 - ↑i)
  have d : cr o i (j + 1) * cr o (i + 1 : ℕ) j - cr o i j * cr o (i + 1 : ℕ) (j + 1) = 1 := by
    have h := wedge_act (Pr.word o) (vec i).swap (vec (i + 1)).swap; have k := wedge_vec_int i; have l := wedge_vec_int j
    --> h : wedge (act (Pr.word o) (Prod.swap (vec ↑i))) (act (Pr.word o) (Prod.swap (vec (↑i + 1)))) = wedge (Prod.swap (vec ↑i)) (Prod.swap (vec (↑i + 1)))
    --> k : wedge (vec ↑↑i) (vec (↑↑i + 1)) = 1;  l : wedge (vec ↑↑j) (vec (↑↑j + 1)) = 1
    simp [cr, cross, vec_one_sub, wedge, -sub_add_cancel_right] at h k l ⊢
    --> h : ….1 * ….2 - (act (Pr.word o) (Prod.swap (vec ↑i))).2 * (act (Pr.word o) (Prod.swap (vec (↑i + 1)))).1 = (vec ↑i).2 * (vec (↑i + 1)).1 - (vec ↑i).1 * (vec (↑i + 1)).2
    --> k : (vec ↑i).1 * (vec (↑i + 1)).2 - (vec ↑i).2 * (vec (↑i + 1)).1 = 1
    --> l : (vec ↑j).1 * (vec (↑j + 1)).2 - (vec ↑j).2 * (vec (↑j + 1)).1 = 1  ⊢ (long)
    clear * - h k l; grobner
  have e := (corner_ok (i := i) ho (by omega) j).2.resolve_left h.word.1.not_gt
  --> e : pr_bend o (i % 2) (j % 4) ≠ 0
  rw [pr_bend, Nat.mod_eq_of_lt hi, sub_ne_zero] at e
  --> e : pr_entry o (i + 1) (j % 4) - pr_entry o (i + 1) (j % 4 + 1) ≠ pr_entry o i (j % 4) - pr_entry o i (j % 4 + 1)
  obtain ⟨C, C0, hC⟩ : ∃ C : ℤ, (C : ℝ) ≠ 0 ∧
      C = 1024 * (pr_entry o (i + 1) j - pr_entry o (i + 1) (j + 1) - (pr_entry o i j - pr_entry o i (j + 1))) := by
    let f (i) : ℤ := pr_corner o i (j % 4) - pr_corner o i ((j + 1) % 4)
    refine ⟨f (i + 1) - f i, mt (fun h => ?_) e, ?_⟩
    --> h : ↑(f (i + 1) - f i) = 0
    --> ⊢ pr_entry o (i + 1) (j % 4) - pr_entry o (i + 1) (j % 4 + 1) = pr_entry o i (j % 4) - pr_entry o i (j % 4 + 1)
    · simp [pr_entry, f] at h ⊢; /-> h : ↑(pr_corner o (i + 1) (j % 4)) - ↑(pr_corner o (i + 1) ((j + 1) % 4)) - (↑(pr_corner o i (j % 4)) - ↑(pr_corner o i ((j + 1) % 4))) = 0  ⊢ (↑(pr_corner o (i + 1) (j % 4)) - 65536) / 1024 - (↑(pr_corner o (i + 1) ((j + 1) % 4)) - 65536) / 1024 = (↑(pr_corner o i (j % 4)) - 65536) / 1024 - (↑(pr_corner o i ((j + 1) % 4)) - 65536) / 1024 -/ fl [h]
    --> ⊢ ↑(f (i + 1) - f i) = …
    · simp [pr_entry, f]; /-> ⊢ ↑(pr_corner o (i + 1) (j % 4)) - ↑(pr_corner o (i + 1) ((j + 1) % 4)) - (↑(pr_corner o i (j % 4)) - ↑(pr_corner o i ((j + 1) % 4))) = 1024 * ((↑(pr_corner o (i + 1) (j % 4)) - 65536) / 1024 - (↑(pr_corner o (i + 1) ((j + 1) % 4)) - 65536) / 1024 - ((↑(pr_corner o i (j % 4)) - 65536) / 1024 - (↑(pr_corner o i ((j + 1) % 4)) - 65536) / 1024)) -/ ring
  simp (disch := omega) only [entry_eq] at hC
  --> hC : ↑C = 1024 * (cr o (↑(i + 1)) j - cr o (↑(i + 1)) (j + 1) - (cr o (↑i) j - cr o (↑i) (j + 1)))
  refine ⟨C, mod_cast C0, fun x y hx hy => ⟨by simp only [den, c x hx, c y hy, hC]; ring, ?_⟩⟩
  --> x y : ℝ;  hx : ↑a ≤ x ∧ x ≤ ↑b;  hy : ↑a ≤ y ∧ y ≤ ↑b
  --> ⊢ pt o j x = pt o j y + 2 ^ 104 * (y - x) / (den o j x * den o j y)
  have := (near_real (h.at hx)).1; have := (near_real (h.at hy)).1
  --> this✝ : 0 < den o j x;  this : 0 < den o j y
  simp only [pt]; field_simp
  --> ⊢ (↑(j % 2) * den o j x + 2 ^ 52 * cr o (x / 2 ^ 42) j) * den o j y = den o j x * (↑(j % 2) * den o j y + 2 ^ 52 * cr o (y / 2 ^ 42) j) + 2 ^ 62 * (y - x)
  simp only [den, c x hx, c y hy]
  linear_combination 2 ^ 62 * (y - x) * d

/-- The image of a cell starts at `pt o j b`, and has length `L`. -/
theorem Near.path {L e : ℝ} (hL : L = pr_point o a j - pr_point o b j) (he : e = (pr_D o b j - pr_D o a j) / pr_D o a j) :
    0 < L ∧ -1 < e ∧ e ≠ 0 ∧ ∀ θ ∈ Set.Icc 0 1, Same (j % 2) (pr_point o b j + L * mob e θ) (Fk o (j / 2) (b - (b - a) * θ)) := by
  obtain ⟨C, C0, k⟩ := h.affine
  --> C : ℤ;  C0 : C ≠ 0
  --> k : ∀ (x y : ℝ), ↑a ≤ x ∧ x ≤ ↑b → ↑a ≤ y ∧ y ≤ ↑b → den o j x = den o j y + ↑C * (x - y) ∧ pt o j x = pt o j y + 2 ^ 104 * (y - x) / (den o j x * den o j y)
  have l := h.lt
  --> l : a < b
  have l' : (0 : ℝ) < b - a := by fl [l]
  simp (disch := omega) only [h.spec] at *
  --> hL : L = pt o j ↑a - pt o j ↑b;  he : e = (den o j ↑b - den o j ↑a) / den o j ↑a
  --> ⊢ 0 < L ∧ -1 < e ∧ e ≠ 0 ∧ ∀ θ ∈ Set.Icc 0 1, Same (j % 2) (pt o j ↑b + L * mob e θ) (Fk o (j / 2) (↑b - (↑b - ↑a) * θ))
  have ha : (a : ℝ) ≤ a ∧ (a : ℝ) ≤ b := by fl [l]
  have hb : (a : ℝ) ≤ b ∧ (b : ℝ) ≤ b := by fl [l]
  have p := (near_real (h.at ha)).1; have q := (near_real (h.at hb)).1
  --> p : 0 < den o j ↑a;  q : 0 < den o j ↑b
  rw [(k _ _ ha hb).2, add_sub_cancel_left] at hL
  --> hL : L = 2 ^ 104 * (↑b - ↑a) / (den o j ↑a * den o j ↑b)
  have d := (k _ _ hb ha).1
  --> d : den o j ↑b = den o j ↑a + ↑C * (↑b - ↑a)
  have e1 : -1 < e := by rw [he, lt_div_iff₀ p]; /-> ⊢ -1 * den o j ↑a < den o j ↑b - den o j ↑a -/ fl [q]
  refine ⟨by rw [hL]; positivity, e1, by rw [he, d, add_sub_cancel_left]; positivity, fun θ hθ => ?_⟩
  --> θ : ℝ;  hθ : θ ∈ Set.Icc 0 1
  have hy : a ≤ b - (b - a) * θ ∧ b - (b - a) * θ ≤ b := by fl [mul_nonneg l'.le hθ.1, mul_le_of_le_one_right l'.le hθ.2]
  convert (near_real (h.at hy)).2.2
  --> ⊢ pt o j ↑b + L * mob e θ = pt o j (↑b - (↑b - ↑a) * θ)
  rw [(k _ _ hy hb).2, show den o j (b - (b - a) * θ) = den o j a * (1 + e * (1 - θ)) by rw [(k _ _ hy ha).1, he, d]; field, mob, hL]
  --> ⊢ pt o j ↑b + 2 ^ 104 * (↑b - ↑a) / (den o j ↑a * den o j ↑b) * (θ / (1 + e * (1 - θ))) = pt o j ↑b + 2 ^ 104 * (↑b - (↑b - (↑b - ↑a) * θ)) / (den o j ↑a * (1 + e * (1 - θ)) * den o j ↑b)
  generalize 1 + e * (1 - θ) = u; /-> u : ℝ  ⊢ pt o j ↑b + … * (θ / u) = pt o j ↑b + … / (den o j ↑a * u * den o j ↑b) -/ ring

end
end Pr
end

section -- Pair.Cells
/-! Integrals over runs of cells, in ticks and units of 2^-46. -/

namespace Pr
noncomputable section
open Lyap Geo Numerics Finset Fx intervalIntegral

def slope (t i : ℕ) : ℝ := pr_diff t i (i + 1) / (tb_pos t (i + 1) - tb_pos t i)

/-- The rise of the cells from `a` to `b`, up to `z`. -/
def curve (t a b : ℕ) (z : ℝ) : ℝ := ∑ i ∈ Ico a b, slope t i * ramp (tb_pos t i) (tb_pos t (i + 1)) z

abbrev block (t p : ℕ) : ℝ → ℝ := curve t (pr_cut t p) (pr_cut t (p + 1))

/-- The integral against the cells from `a` to `b`. -/
def int (t a b : ℕ) (f : ℝ → ℝ) : ℝ := ∑ i ∈ Ico a b, slope t i * ∫ y in tb_pos t i..tb_pos t (i + 1), f y

variable {t a b c i j o p lo hi : ℕ} {z : ℝ} {f g : ℝ → ℝ}

@[fun_prop] theorem continuous_curve (t a b : ℕ) : Continuous (curve t a b) := by unfold curve; /-> ⊢ Continuous fun z => ∑ i ∈ Ico a b, slope t i * ramp (↑(tb_pos t i)) (↑(tb_pos t (i + 1))) z -/ fun_prop

theorem curve_add (h : a ≤ b) (k : b ≤ c) : curve t a c z = curve t a b z + curve t b c z := (sum_Ico_consecutive _ h k).symm

theorem int_split (h : a ≤ b) (k : b ≤ c) : int t a c f = int t a b f + int t b c f := (sum_Ico_consecutive _ h k).symm

theorem int_sum {f : ℕ → ℝ → ℝ} (s : Finset ℕ) (h : ∀ k, Continuous (f k)) : int t a b (∑ k ∈ s, f k ·) = ∑ k ∈ s, int t a b (f k) := by
  simp only [int, integral_finsetSum fun k _ => (h k).intervalIntegrable _ _, mul_sum]; /-> ⊢ ∑ x ∈ Ico a b, ∑ i ∈ s, slope t x * ∫ (x : ℝ) in ↑(tb_pos t x)..↑(tb_pos t (x + 1)), f i x = ∑ k ∈ s, ∑ i ∈ Ico a b, slope t i * ∫ (y : ℝ) in ↑(tb_pos t i)..↑(tb_pos t (i + 1)), f k y -/ exact sum_comm

theorem int_add (h : Continuous f) (k : Continuous g) : int t a b (fun y => f y + g y) = int t a b f + int t a b g := by
  simp only [int, integral_add (h.intervalIntegrable _ _) (k.intervalIntegrable _ _), mul_add, sum_add_distrib]

theorem int_mul (c : ℝ) : int t a b (c * f ·) = c * int t a b f := by simp [int, mul_sum, mul_left_comm]

variable [Sane] (ht : t < 2)
include ht

theorem knots : Sorted (tb_pos t) (tb_size t) := ⟨Sane.zero ht, fun _ => Sane.lt ht⟩

theorem pos_le (a b : ℕ) (h : a ≤ b ∧ b ≤ tb_size t := by omega) : (tb_pos t a : ℝ) ≤ tb_pos t b := cast_le ((knots ht).le h.1 h.2)

theorem pos_top (h : a ≤ tb_size t) : tb_pos t a ≤ 2 ^ 43 := Sane.last ht ▸ (knots ht).le h le_rfl

theorem len_pos (h : i < tb_size t) : (0 : ℝ) < tb_pos t (i + 1) - tb_pos t i := by fl [Sane.lt ht h]

theorem sum_slope (h : a ≤ b) (hb : b ≤ tb_size t) {x : ℕ → ℝ} (c : ℝ) (k : ∀ i, a ≤ i ∧ i < b → x i = (tb_pos t (i + 1) - tb_pos t i) * c) :
    ∑ i ∈ Ico a b, slope t i * x i = pr_diff t a b * c := by
  rw [pr_diff, ← sum_Ico_sub (tb_val t · : ℕ → ℝ) h, sum_mul]
  --> ⊢ ∑ i ∈ Ico a b, slope t i * x i = ∑ i ∈ Ico a b, (↑(tb_val t (i + 1)) - ↑(tb_val t i)) * c
  refine sum_congr rfl fun i hi => ?_
  --> i : ℕ;  hi : i ∈ Ico a b  ⊢ slope t i * x i = (↑(tb_val t (i + 1)) - ↑(tb_val t i)) * c
  rw [mem_Ico] at hi
  --> hi : a ≤ i ∧ i < b
  rw [k i hi, slope, ← mul_assoc, div_mul_cancel₀ _ (len_pos ht (by omega)).ne', pr_diff]

theorem curve_left (h : a ≤ b) (hb : b ≤ tb_size t) (k : a < b → z ≤ tb_pos t a) : curve t a b z = 0 :=
  (sum_slope ht h hb 0 fun i hi => by rw [ramp_left (pos_le ht _ _) ((k (by omega)).trans (pos_le ht _ _)), mul_zero]).trans (mul_zero _)

theorem curve_right (h : a ≤ b) (hb : b ≤ tb_size t) (k : a < b → tb_pos t b ≤ z) : curve t a b z = pr_diff t a b :=
  (sum_slope ht h hb 1 fun i hi => by rw [ramp_right (pos_le ht _ _) ((k (by omega)).trans' (pos_le ht _ _)), mul_one]).trans (mul_one _)

theorem curve_window (h : a ≤ lo ∧ lo ≤ hi ∧ hi ≤ b ∧ b ≤ tb_size t) (h0 : a < lo → tb_pos t lo ≤ z) (h1 : hi < b → z ≤ tb_pos t hi) :
    curve t a b z = pr_diff t a lo + curve t lo hi z := by
  rw [curve_add h.1 (by omega), curve_add h.2.1 h.2.2.1, curve_right ht h.1 (by omega) h0, curve_left ht h.2.2.1 h.2.2.2 h1, add_zero]

theorem curve_cell (h : a ≤ i ∧ i < b ∧ b ≤ tb_size t) (h0 : tb_pos t i ≤ z) (h1 : z ≤ tb_pos t (i + 1)) :
    curve t a b z = pr_diff t a i + slope t i * (z - tb_pos t i) := by
  rw [curve_window ht (by omega) (fun _ => h0) fun _ => h1]; /-> ⊢ pr_diff t a i + curve t i (i + 1) z = pr_diff t a i + slope t i * (z - ↑(tb_pos t i)) -/ simp [curve, ramp, h0, h1]

theorem int_const (h : a ≤ b) (hb : b ≤ tb_size t) {c : ℝ} (k : a < b → ∀ y : ℝ, tb_pos t a ≤ y → y ≤ tb_pos t b → f y = c) :
    int t a b f = pr_diff t a b * c := sum_slope ht h hb c fun i hi => by
  --> ⊢ ∫ (y : ℝ) in ↑(tb_pos t i)..↑(tb_pos t (i + 1)), f y = (↑(tb_pos t (i + 1)) - ↑(tb_pos t i)) * c
  refine (integral_congr fun y hy => ?_).trans (integral_const c)
  --> y : ℝ;  hy : y ∈ Set.uIcc ↑(tb_pos t i) ↑(tb_pos t (i + 1))  ⊢ f y = c
  rw [Set.uIcc_of_le (pos_le ht _ _)] at hy
  --> hy : y ∈ Set.Icc ↑(tb_pos t i) ↑(tb_pos t (i + 1))
  exact k (by omega) y (hy.1.trans' (pos_le ht _ _)) (hy.2.trans (pos_le ht _ _))

theorem int_symm {u m : ℕ} (hu : u < 2) (h : word m = (word o).reverse) (k : ℕ) (hb : b ≤ tb_size t) (hh : hi ≤ tb_size u) :
    int u lo hi (curve t a b <| Fk m k ·) = int t a b (curve u lo hi <| Fk o k ·) := by
  simp (disch := fun_prop) only [curve, int_sum, int_mul]
  --> ⊢ (∑ x ∈ Ico a b, slope t x * int u lo hi fun x_1 => ramp (↑(tb_pos t x)) (↑(tb_pos t (x + 1))) (Fk m k x_1)) = ∑ x ∈ Ico lo hi, slope u x * int t a b fun x_1 => ramp (↑(tb_pos u x)) (↑(tb_pos u (x + 1))) (Fk o k x_1)
  simp only [int, mul_sum]
  --> ⊢ ∑ x ∈ Ico a b, ∑ i ∈ Ico lo hi, slope t x * (slope u i * ∫ (y : ℝ) in ↑(tb_pos u i)..↑(tb_pos u (i + 1)), ramp (↑(tb_pos t x)) (↑(tb_pos t (x + 1))) (Fk m k y)) = ∑ x ∈ Ico lo hi, ∑ i ∈ Ico a b, slope u x * (slope t i * ∫ (y : ℝ) in ↑(tb_pos t i)..↑(tb_pos t (i + 1)), ramp (↑(tb_pos u x)) (↑(tb_pos u (x + 1))) (Fk o k y))
  refine sum_comm.trans (sum_congr rfl fun i hi => sum_congr rfl fun j hj => ?_)
  --> hh : hi✝ ≤ tb_size u;  i : ℕ;  hi : i ∈ Ico lo hi✝;  j : ℕ;  hj : j ∈ Ico a b
  --> ⊢ slope t j * (slope u i * ∫ (y : ℝ) in ↑(tb_pos u i)..↑(tb_pos u (i + 1)), ramp (↑(tb_pos t j)) (↑(tb_pos t (j + 1))) (Fk m k y)) = slope u i * (slope t j * ∫ (y : ℝ) in ↑(tb_pos t j)..↑(tb_pos t (j + 1)), ramp (↑(tb_pos u i)) (↑(tb_pos u (i + 1))) (Fk o k y))
  rw [mem_Ico] at hi hj
  --> hi : lo ≤ i ∧ i < hi✝;  hj : a ≤ j ∧ j < b
  rw [mul_left_comm, integral_ramp (by fun_prop) (fun x y => (Fk_iff h k x y).1) (pos_le hu _ _) (pos_le ht _ _)]

theorem integral_dg (h : Continuous f) : ∫ s in 0..2, (G t).dg s * f s = int t 0 (tb_size t) (f <| · / 2 ^ 42) / 2 ^ 46 := by
  rw [← (ok ht).zero, ← (ok ht).last, ← sum_integral_adjacent_intervals fun _ _ => (ok ht).der_g.bdd.ii.mul_continuousOn h.continuousOn,
    (ok ht).last, int, sum_div, ← range_eq_Ico]
  --> ⊢ ∑ k ∈ range (G t).n, ∫ (x : ℝ) in (G t).x k..(G t).x (k + 1), (G t).dg x * f x = ∑ i ∈ range (tb_size t), (slope t i * ∫ (y : ℝ) in ↑(tb_pos t i)..↑(tb_pos t (i + 1)), f (y / 2 ^ 42)) / 2 ^ 46
  refine sum_congr rfl fun i hi => ?_
  --> i : ℕ;  hi : i ∈ range (tb_size t)  ⊢ ∫ (x : ℝ) in (G t).x i..(G t).x (i + 1), (G t).dg x * f x = …
  rw [mem_range] at hi
  --> hi : i < tb_size t
  rw [integral_congr_Ioo_of_le ((ok ht).lt i hi).le fun s hs => congrArg (· * f s) ((ok ht).dg_eq hi ⟨hs.1.le, hs.2⟩)]
  --> ⊢ ∫ (x : ℝ) in (G t).x i..(G t).x (i + 1), (G t).slope (G t).y i * f x = …
  simp [Table.slope, Table.h, G, slope, pr_diff]; /-> ⊢ (↑(tb_val t (i + 1)) / 2 ^ 46 - ↑(tb_val t i) / 2 ^ 46) / (↑(tb_pos t (i + 1)) / 2 ^ 42 - ↑(tb_pos t i) / 2 ^ 42) * ∫ (x : ℝ) in ↑(tb_pos t i) / 2 ^ 42..↑(tb_pos t (i + 1)) / 2 ^ 42, f x = (↑(tb_val t (i + 1)) - ↑(tb_val t i)) / (↑(tb_pos t (i + 1)) - ↑(tb_pos t i)) * (2 ^ 42 * ∫ (x : ℝ) in ↑(tb_pos t i) / 2 ^ 42..↑(tb_pos t (i + 1)) / 2 ^ 42, f x) / 2 ^ 46 -/ field

theorem g_curve (h0 : 0 ≤ z) (h1 : z < 2 ^ 43) : curve t 0 (tb_size t) z = 2 ^ 46 * (G t).g (z / 2 ^ 42) - tb_val t 0 := by
  have a := (ok ht).cell_lt (z / 2 ^ 42)
  --> a : (G t).cell (z / 2 ^ 42) < (G t).n
  have b := And.intro ((ok ht).cell_le (z / 2 ^ 42)) ((ok ht).lt_cell (z / 2 ^ 42)).le
  --> b : (G t).x ((G t).cell (z / 2 ^ 42)) ≤ red (z / 2 ^ 42) ∧ red (z / 2 ^ 42) ≤ (G t).x ((G t).cell (z / 2 ^ 42) + 1)
  rw [red_eq_self (by fl [h0]) (by fl [h1])] at b
  --> b : (G t).x ((G t).cell (z / 2 ^ 42)) ≤ z / 2 ^ 42 ∧ z / 2 ^ 42 ≤ (G t).x ((G t).cell (z / 2 ^ 42) + 1)
  generalize (G t).cell _ = i at a b
  --> i : ℕ;  a : i < (G t).n;  b : (G t).x i ≤ z / 2 ^ 42 ∧ z / 2 ^ 42 ≤ (G t).x (i + 1)
  rw [(ok ht).g_eq a b]
  --> ⊢ curve t 0 (tb_size t) z = 2 ^ 46 * (G t).line (G t).y i (z / 2 ^ 42) - ↑(tb_val t 0)
  simp only [Table.line, Table.slope, Table.h, G] at a b ⊢
  --> a : i < tb_size t
  --> b : ↑(tb_pos t i) / 2 ^ 42 ≤ z / 2 ^ 42 ∧ z / 2 ^ 42 ≤ ↑(tb_pos t (i + 1)) / 2 ^ 42
  --> ⊢ curve t 0 (tb_size t) z = 2 ^ 46 * (↑(tb_val t i) / 2 ^ 46 + (↑(tb_val t (i + 1)) / 2 ^ 46 - ↑(tb_val t i) / 2 ^ 46) / (↑(tb_pos t (i + 1)) / 2 ^ 42 - ↑(tb_pos t i) / 2 ^ 42) * (z / 2 ^ 42 - ↑(tb_pos t i) / 2 ^ 42)) - ↑(tb_val t 0)
  rw [curve_cell ht ⟨i.zero_le, a, le_rfl⟩ (by fl [b]) (by fl [b]), slope, pr_diff, pr_diff]; /-> ⊢ ↑(tb_val t i) - ↑(tb_val t 0) + (↑(tb_val t (i + 1)) - ↑(tb_val t i)) / (↑(tb_pos t (i + 1)) - ↑(tb_pos t i)) * (z - ↑(tb_pos t i)) = … -/ field

theorem diff_all : pr_diff t 0 (tb_size t) = 3 * 2 ^ 46 * t := by rw [pr_diff]; /-> ⊢ ↑(tb_val t (tb_size t)) - ↑(tb_val t 0) = 3 * 2 ^ 46 * ↑t -/ fl [Sane.val ht]

omit ht in
theorem sum_turns (K : ℕ) (h0 : 0 ≤ z) (h1 : z < K * 2 ^ 43) :
    ∑ k ∈ range K, curve 0 0 (tb_size 0) (z - k * 2 ^ 43) = 2 ^ 46 * (G 0).g (z / 2 ^ 42) - tb_val 0 0 := by
  induction K generalizing z with
  --> h1 : z < ↑0 * 2 ^ 43
  --> ⊢ ∑ k ∈ range 0, curve 0 0 (tb_size 0) (z - ↑k * 2 ^ 43) = 2 ^ 46 * (G 0).g (z / 2 ^ 42) - ↑(tb_val 0 0)
  | zero => fl [h0, h1]
  | succ K ih =>
    --> ih : ∀ {z : ℝ}, 0 ≤ z → z < ↑K * 2 ^ 43 → ∑ k ∈ range K, curve 0 0 (tb_size 0) (z - ↑k * 2 ^ 43) = 2 ^ 46 * (G 0).g (z / 2 ^ 42) - ↑(tb_val 0 0)
    --> h1 : z < ↑(K + 1) * 2 ^ 43
    --> ⊢ ∑ k ∈ range (K + 1), curve 0 0 (tb_size 0) (z - ↑k * 2 ^ 43) = 2 ^ 46 * (G 0).g (z / 2 ^ 42) - ↑(tb_val 0 0)
    rw [sum_range_succ']
    --> ⊢ ∑ k ∈ range K, curve 0 0 (tb_size 0) (z - ↑(k + 1) * 2 ^ 43) + curve 0 0 (tb_size 0) (z - ↑0 * 2 ^ 43) = …
    rcases lt_or_ge z (2 ^ 43) with h | h
    --> h : z < 2 ^ 43
    · rw [sum_eq_zero fun k _ => curve_left two_pos zero_le le_rfl fun _ => by fl [h], ← g_curve two_pos h0 h]; /-> ⊢ 0 + curve 0 0 (tb_size 0) (z - ↑0 * 2 ^ 43) = curve 0 0 (tb_size 0) z -/ simp
    --> h : 2 ^ 43 ≤ z
    rw [curve_right two_pos zero_le le_rfl fun _ => by fl [h, Sane.last two_pos], diff_all two_pos,
      show z / 2 ^ 42 = (z - 2 ^ 43) / 2 ^ 42 + 2 by ring, Table.g_add_two, per two_pos]
    --> ⊢ … + 3 * 2 ^ 46 * ↑0 = 2 ^ 46 * ((G 0).g ((z - 2 ^ 43) / 2 ^ 42) + 3 * ↑0) - ↑(tb_val 0 0)
    simp [← @ih (z - 2 ^ 43) (by fl [h]) (by fl [h1])]; /-> ⊢ ∑ x ∈ range K, curve 0 0 (tb_size 0) (z - (↑x + 1) * 2 ^ 43) = ∑ k ∈ range K, curve 0 0 (tb_size 0) (z - 2 ^ 43 - ↑k * 2 ^ 43) -/ ring_nf

/-! ### Blocks -/

variable [H : Has.prw]

theorem diff_eq (hi : i < tb_size t) : pr_diff t i (i + 1) = 64 * (fx_dv (tb_first t + i) - 2 ^ 31) := by
  rw [pr_diff]; /-> ⊢ ↑(tb_val t (i + 1)) - ↑(tb_val t i) = 64 * (↑(fx_dv (tb_first t + i)) - 2 ^ 31) -/ fl [(Bd.word_step ht hi).2.1]

theorem cuts : Sorted (pr_cut t) (pr_blocks t) := ⟨(H.ends t ht).1, fun p hp => (H.blocks t ht p hp).1⟩

theorem cut_top (h : p ≤ pr_blocks t) : pr_cut t p ≤ tb_size t := (H.ends t ht).2 ▸ (cuts ht).le h le_rfl

theorem sum_blocks (f : ℕ → ℝ) : ∑ i ∈ Ico 0 (tb_size t), f i = ∑ p ∈ range (pr_blocks t), ∑ i ∈ Ico (pr_cut t p) (pr_cut t (p + 1)), f i := by
  rw [(cuts ht).sum, (H.ends t ht).2, range_eq_Ico]

theorem find_knot (x : ℕ) : Found (tb_pos t) (tb_size t) x (pr_find 0 t x) := (knots ht).find x _

theorem find_cut (x : ℕ) : Found (pr_cut t) (pr_blocks t) x (pr_find 1 t x) := (cuts ht).find x _

variable (hp : p < pr_blocks t)
include hp

theorem block_mem : pr_cut t p < pr_cut t (p + 1) ∧ pr_cut t (p + 1) ≤ tb_size t ∧ pr_edge t p < pr_edge t (p + 1) ∧
    pr_edge t (p + 1) ≤ 2 ^ 43 ∧ pr_edge t (p + 1) ≤ (pr_edge t p / 2 ^ 42 + 1) * 2 ^ 42 ∧ pr_edge t (p + 1) ≤ pr_edge t p + 2 ^ 29 := by
  obtain ⟨a, b, c⟩ := H.blocks t ht p hp; have h := cut_top (p := p + 1) ht hp
  --> a : pr_cut t p < pr_cut t (p + 1);  b : pr_edge t (p + 1) ≤ (pr_edge t p / 2 ^ 42 + 1) * 2 ^ 42
  --> c : pr_edge t (p + 1) ≤ pr_edge t p + 2 ^ 29;  h : pr_cut t (p + 1) ≤ tb_size t
  exact ⟨a, h, not_le.1 (((knots ht).le_iff h (cut_top ht hp.le)).not.2 a.not_ge), pos_top ht h, b, c⟩

theorem Same.curve {u v : ℝ} (h : Same (pr_edge t p / 2 ^ 42) u v) (k : pr_cut t p ≤ a ∧ a ≤ b ∧ b ≤ pr_cut t (p + 1)) :
    curve t a b u = curve t a b v := by
  obtain ⟨-, _, -, m⟩ := block_mem ht hp
  --> left✝ : pr_cut t (p + 1) ≤ tb_size t
  --> m : pr_edge t (p + 1) ≤ 2 ^ 43 ∧ pr_edge t (p + 1) ≤ (pr_edge t p / 2 ^ 42 + 1) * 2 ^ 42 ∧ pr_edge t (p + 1) ≤ pr_edge t p + 2 ^ 29
  simp only [pr_edge] at m h
  --> h : Same (tb_pos t (pr_cut t p) / 2 ^ 42) u v
  --> m : tb_pos t (pr_cut t (p + 1)) ≤ 2 ^ 43 ∧ tb_pos t (pr_cut t (p + 1)) ≤ (tb_pos t (pr_cut t p) / 2 ^ 42 + 1) * 2 ^ 42 ∧ tb_pos t (pr_cut t (p + 1)) ≤ tb_pos t (pr_cut t p) + 2 ^ 29
  obtain rfl | h | h := h
  --> ⊢ Pr.curve t a b u = Pr.curve t a b u
  · rfl
  --> h : u ≤ ↑(tb_pos t (pr_cut t p) / 2 ^ 42) * 2 ^ 42 ∧ v < ↑(tb_pos t (pr_cut t p) / 2 ^ 42) * 2 ^ 42
  · iterate 2 rw [curve_left ht k.2.1 (by omega) fun _ => by fl [h, pos_le ht (pr_cut t p) a]]
  --> h : (↑(tb_pos t (pr_cut t p) / 2 ^ 42) + 1) * 2 ^ 42 ≤ u ∧ (↑(tb_pos t (pr_cut t p) / 2 ^ 42) + 1) * 2 ^ 42 < v
  · iterate 2 rw [curve_right ht k.2.1 (by omega) fun _ => by fl [h, m, pos_le ht b (pr_cut t (p + 1))]]

theorem mean_spec (hi : i < tb_size (1 - t)) (hj : j % 2 = pr_edge t p / 2 ^ 42) (h : Near o j a b) (ha : a = tb_pos (1 - t) i)
    (hb : b = tb_pos (1 - t) (i + 1)) : ∫ y in a..b, block t p (Fk o (j / 2) y) = (b - a) * pr_mean t p o j i ∧
    ∫ θ in 0..1, block t p (pr_point o b j + (pr_point o a j - pr_point o b j) * mob ((pr_D o b j - pr_D o a j) / pr_D o a j) θ) =
      pr_mean t p o j i := by
  obtain ⟨hL, he, e0, k⟩ := h.path rfl rfl
  --> hL : 0 < pr_point o a j - pr_point o b j;  he : -1 < (↑(pr_D o b j) - ↑(pr_D o a j)) / ↑(pr_D o a j)
  --> e0 : (↑(pr_D o b j) - ↑(pr_D o a j)) / ↑(pr_D o a j) ≠ 0
  --> k : ∀ θ ∈ Set.Icc 0 1, Same (j % 2) (pr_point o b j + (pr_point o a j - pr_point o b j) * mob ((↑(pr_D o b j) - ↑(pr_D o a j)) / ↑(pr_D o a j)) θ) (Fk o (j / 2) (↑b - (↑b - ↑a) * θ))
  obtain ⟨_, _, -⟩ := block_mem ht hp
  --> left✝¹ : pr_cut t p < pr_cut t (p + 1);  left✝ : pr_cut t (p + 1) ≤ tb_size t
  rw [hj, ← Set.uIcc_of_le zero_le_one] at k
  --> k : ∀ θ ∈ Set.uIcc 0 1, Same (pr_edge t p / 2 ^ 42) … (Fk o (j / 2) (↑b - (↑b - ↑a) * θ))
  refine (and_iff_right_of_imp fun e => ?_).2 ?_
  --> e : ∫ (θ : ℝ) in 0..1, block t p (pr_point o b j + (pr_point o a j - pr_point o b j) * mob ((↑(pr_D o b j) - ↑(pr_D o a j)) / ↑(pr_D o a j)) θ) = pr_mean t p o j i
  --> ⊢ ∫ (y : ℝ) in ↑a..↑b, block t p (Fk o (j / 2) y) = (↑b - ↑a) * pr_mean t p o j i
  · rw [← e, integral_congr fun θ hθ => (k θ hθ).curve ht hp (by omega), mul_integral_comp_sub_mul (f := (block t p <| Fk o _ ·))]; /-> ⊢ … = ∫ (x : ℝ) in ↑b - (↑b - ↑a) * 1..↑b - (↑b - ↑a) * 0, block t p (Fk o (j / 2) x) -/ simp
  --> ⊢ ∫ (θ : ℝ) in 0..1, block t p (pr_point o b j + (pr_point o a j - pr_point o b j) * mob ((↑(pr_D o b j) - ↑(pr_D o a j)) / ↑(pr_D o a j)) θ) = pr_mean t p o j i
  subst a b
  --> h : Near o j (tb_pos (1 - t) i) (tb_pos (1 - t) (i + 1))
  --> hL : 0 < pr_point o (tb_pos (1 - t) i) j - pr_point o (tb_pos (1 - t) (i + 1)) j
  --> he : -1 < (↑(pr_D o (tb_pos (1 - t) (i + 1)) j) - ↑(pr_D o (tb_pos (1 - t) i) j)) / ↑(pr_D o (tb_pos (1 - t) i) j)
  --> e0 : (↑(pr_D o (tb_pos (1 - t) (i + 1)) j) - ↑(pr_D o (tb_pos (1 - t) i) j)) / ↑(pr_D o (tb_pos (1 - t) i) j) ≠ 0
  --> k : ∀ θ ∈ Set.uIcc 0 1, Same (pr_edge t p / 2 ^ 42) (pr_point o (tb_pos (1 - t) (i + 1)) j + (pr_point o (tb_pos (1 - t) i) j - pr_point o (tb_pos (1 - t) (i + 1)) j) * mob ((↑(pr_D o (tb_pos (1 - t) (i + 1)) j) - ↑(pr_D o (tb_pos (1 - t) i) j)) / ↑(pr_D o (tb_pos (1 - t) i) j)) θ) (Fk o (j / 2) (↑(tb_pos (1 - t) (i + 1)) - (↑(tb_pos (1 - t) (i + 1)) - ↑(tb_pos (1 - t) i)) * θ))
  --> ⊢ ∫ (θ : ℝ) in 0..1, block t p (pr_point o (tb_pos (1 - t) (i + 1)) j + (pr_point o (tb_pos (1 - t) i) j - pr_point o (tb_pos (1 - t) (i + 1)) j) * mob ((↑(pr_D o (tb_pos (1 - t) (i + 1)) j) - ↑(pr_D o (tb_pos (1 - t) i) j)) / ↑(pr_D o (tb_pos (1 - t) i) j)) θ) = pr_mean t p o j i
  delta pr_mean
  extract_lets -underBinder y0 y1 a n z L e c b X
  --> y0 y1 n : ℕ;  z L e c b : ℝ;  X : ℕ → ℝ
  --> ⊢ … = pr_diff t (pr_cut t p) a + ∑ k ∈ range n, pr_diff t (a + k) (a + k + 1) / ↑(pr_key 0 t (a + k + 1) - pr_key 0 t (a + k)) * (X (k + 1) - X k)
  have (θ) (hθ : θ ∈ Set.uIcc 0 1) : block t p (z + L * mob e θ) = pr_diff t (pr_cut t p) a + curve t a (a + n) (z + L * mob e θ) := by
    erw [block, (k θ hθ).curve ht hp (by omega), (k θ hθ).curve ht hp (by omega)]
    --> ⊢ curve t (pr_cut t p) (pr_cut t (p + 1)) (Fk o (j / 2) (↑(tb_pos (1 - t) (i + 1)) - (↑(tb_pos (1 - t) (i + 1)) - ↑(tb_pos (1 - t) i)) * θ)) = pr_diff t (pr_cut t p) a + curve t a (a + n) (Fk o (j / 2) (↑(tb_pos (1 - t) (i + 1)) - (↑(tb_pos (1 - t) (i + 1)) - ↑(tb_pos (1 - t) i)) * θ))
    rw [Set.uIcc_of_le zero_le_one] at hθ
    --> hθ : θ ∈ Set.Icc 0 1
    have hu : 1 - t < 2 := by omega
    have l := (len_pos hu hi).le
    --> l : 0 ≤ ↑(tb_pos (1 - t) (i + 1)) - ↑(tb_pos (1 - t) i)
    refine curve_window ht (by omega) (fun _ => ((le_image h.1.2 (pos_top (a := i + 1) hu hi) _ _).2 ?_).trans ((Fk_anti _ _).antitone
      (by fl [mul_nonneg l hθ.1]))) fun _ => (le_of_not_ge ((le_image h.1.2 (pos_top hu hi.le) _ _).not.2 ?_)).trans' ((Fk_anti _ _).antitone
      (by fl [mul_le_of_le_one_right l hθ.2]))
    --> x✝ : pr_cut t p < a  ⊢ tb_pos t a + j / 2 * 2 ^ 43 ≤ pr_image o (tb_pos (1 - t) (i + 1))
    · have := (find_knot ht (pr_image o y0 - j / 2 * 2 ^ 43)).iff a; have := @(knots ht).le_iff _ _ a 0
      --> this✝ : a ≤ tb_size t → (a ≤ pr_find 0 t (pr_image o y0 - j / 2 * 2 ^ 43) ↔ tb_pos t a ≤ pr_image o y0 - j / 2 * 2 ^ 43)
      --> this : a ≤ tb_size t → 0 ≤ tb_size t → (tb_pos t a ≤ tb_pos t 0 ↔ a ≤ 0)
      change _ ≤ pr_image o y0; /-> ⊢ tb_pos t a + j / 2 * 2 ^ 43 ≤ pr_image o y0 -/ omega
    --> x✝ : a + n < pr_cut t (p + 1)  ⊢ ¬tb_pos t (a + n) + j / 2 * 2 ^ 43 ≤ pr_image o (tb_pos (1 - t) i)
    · have := (find_knot ht (pr_image o y1 - j / 2 * 2 ^ 43)).iff (a + n)
      --> this : a + n ≤ tb_size t → (a + n ≤ pr_find 0 t (pr_image o y1 - j / 2 * 2 ^ 43) ↔ tb_pos t (a + n) ≤ pr_image o y1 - j / 2 * 2 ^ 43)
      change ¬_ ≤ pr_image o y1; /-> ⊢ ¬tb_pos t (a + n) + j / 2 * 2 ^ 43 ≤ pr_image o y1 -/ omega
  refine (integral_congr this).trans ?_
  --> ⊢ ∫ (x : ℝ) in 0..1, pr_diff t (pr_cut t p) a + curve t a (a + n) (z + L * mob e x) = …
  change -1 < e at he
  rw [integral_add intervalIntegrable_const (ii_mob he (f := (curve t a (a + n) <| z + L * ·)) (by fun_prop))]
  --> ⊢ (∫ (x : ℝ) in 0..1, pr_diff t (pr_cut t p) a) + ∫ (x : ℝ) in 0..1, curve t a (a + n) (z + L * mob e x) = …
  simp only [curve]
  --> ⊢ … + ∫ (x : ℝ) in 0..1, ∑ i ∈ Ico a (a + n), slope t i * ramp (↑(tb_pos t i)) (↑(tb_pos t (i + 1))) (z + L * mob e x) = …
  rw [integral_finsetSum fun i _ => ii_mob he (f := fun x => slope t i * ramp (tb_pos t i) (tb_pos t (i + 1)) (z + L * x)) (by fun_prop), sum_Ico_eq_sum_range]
  --> ⊢ … + ∑ k ∈ range (a + n - a), ∫ (x : ℝ) in 0..1, slope t (a + k) * ramp (↑(tb_pos t (a + k))) (↑(tb_pos t (a + k + 1))) (z + L * mob e x) = …
  refine congrArg₂ _ (by simp) (sum_congr (by simp) fun k hk => ?_)
  --> k : ℕ;  hk : k ∈ range n
  --> ⊢ ∫ (x : ℝ) in 0..1, slope t (a + k) * ramp (↑(tb_pos t (a + k))) (↑(tb_pos t (a + k + 1))) (z + L * mob e x) = pr_diff t (a + k) (a + k + 1) / ↑(pr_key 0 t (a + k + 1) - pr_key 0 t (a + k)) * (X (k + 1) - X k)
  rw [mem_range] at hk
  --> hk : k < n
  have m (x : ℝ) := ii_mob (a := 0) (b := 1) he (f := fun u => min x (L * u)) (by fun_prop)
  --> m : ∀ (x : ℝ), IntervalIntegrable (fun θ => min x (L * mob e θ)) MeasureTheory.volume 0 1
  rw [integral_const_mul]
  --> ⊢ slope t (a + k) * ∫ (x : ℝ) in 0..1, … = …
  refine congrArg₂ _ (congrArg _ (Nat.cast_sub (Sane.lt ht (by omega)).le).symm) (.trans ?_
    ((integral_sub (m _) (m _)).trans (congrArg₂ _ (integral_min he e0 hL _) (integral_min he e0 hL _))))
  --> ⊢ … = ∫ (x : ℝ) in 0..1, min (↑(pr_key 0 t (a + (k + 1))) - z) (L * mob e x) - min (↑(pr_key 0 t (a + k)) - z) (L * mob e x)
  have (a b z x : ℝ) : ramp a b (z + x) = min (b - z) x - min (a - z) x := by clear * -; grind [ramp]
  exact integral_congr fun _ _ => this ..

end
end Pr
end

section -- Pair.Model
/-! The mean over a curved cell, from two antiderivatives at its ends; and how to bet on the errors. -/

namespace Pr
noncomputable section
open Finset intervalIntegral Fx Fl Chance RealAbs

variable {f : ℝ → ℝ} {X V : ℕ → ℝ} {n : ℕ} {l a b c d e s x y z L δ κ : ℝ}

def Lip (l : ℝ) (f : ℝ → ℝ) : Prop := ∀ a b, |f a - f b| ≤ l * |a - b|

theorem Lip.cont (h : Lip l f) : Continuous f := (LipschitzWith.of_dist_le' (f := f) h).continuous

def pl (X V : ℕ → ℝ) (n : ℕ) (z : ℝ) : ℝ := V 0 + ∑ j ∈ range n, (V (j + 1) - V j) / (X (j + 1) - X j) * ramp (X j) (X (j + 1)) z

structure PL (X V : ℕ → ℝ) (n : ℕ) (l : ℝ) (f : ℝ → ℝ) : Prop where
  le : ∀ j ≤ n, X j ≤ X n
  left : ∀ z ≤ X 0, f z = V 0
  right : ∀ z, X n ≤ z → f z = V n
  cell : ∀ j < n, ∀ u, 0 ≤ u → X j + u ≤ X (j + 1) → f (X j + u) = V j + (V (j + 1) - V j) / (X (j + 1) - X j) * u
  var : ∀ a, ∀ b ≤ a, |f a - f b| ≤ l * (min (X n) a - min (X n) b)

theorem pl_spec (hl : 0 ≤ l) (h : ∀ j < n, X j < X (j + 1) ∧ |V (j + 1) - V j| ≤ l * (X (j + 1) - X j)) : PL X V n l (pl X V n) := by
  induction n with
  --> h : ∀ j < 0, X j < X (j + 1) ∧ |V (j + 1) - V j| ≤ l * (X (j + 1) - X j)  ⊢ PL X V 0 l (pl X V 0)
  | zero => constructor <;> simp [pl]; /-> ⊢ ∀ (a b : ℝ), b ≤ a → 0 ≤ l * (min (X 0) a - min (X 0) b) -/ exact fun a b h => mul_nonneg hl (sub_nonneg.2 (by gcongr))
  | succ n ih =>
    --> ih : (∀ j < n, X j < X (j + 1) ∧ |V (j + 1) - V j| ≤ l * (X (j + 1) - X j)) → PL X V n l (pl X V n)
    --> h : ∀ j < n + 1, X j < X (j + 1) ∧ |V (j + 1) - V j| ≤ l * (X (j + 1) - X j)
    --> ⊢ PL X V (n + 1) l (pl X V (n + 1))
    have k := ih fun j hj => h j (by omega)
    --> k : PL X V n l (pl X V n)
    obtain ⟨p, q⟩ := h n n.lt_add_one
    --> p : X n < X (n + 1);  q : |V (n + 1) - V n| ≤ l * (X (n + 1) - X n)
    have e (z) : pl X V (n + 1) z = pl X V n z + _ := (congrArg _ (sum_range_succ ..)).trans (add_assoc ..).symm
    --> e : ∀ (z : ℝ), pl X V (n + 1) z = pl X V n z + (V (n + 1) - V n) / (X (n + 1) - X n) * ramp (X n) (X (n + 1)) z
    have p' := sub_pos.2 p
    --> p' : 0 < X (n + 1) - X n
    refine ⟨fun j hj => (Nat.of_le_succ hj).elim (k.le j · |>.trans p.le) (· ▸ le_rfl), fun z hz => ?_, fun z hz => ?_, fun j hj u h0 h1 => ?_, fun a b hb => ?_⟩
    --> z : ℝ;  hz : z ≤ X 0  ⊢ pl X V (n + 1) z = V 0
    · rw [e, k.left z hz, ramp_left p.le (hz.trans (k.le 0 zero_le)), mul_zero, add_zero]
    --> z : ℝ;  hz : X (n + 1) ≤ z  ⊢ pl X V (n + 1) z = V (n + 1)
    · rw [e, k.right z (p.le.trans hz), ramp_right p.le hz, div_mul_cancel₀ _ p'.ne', add_sub_cancel]
    --> j : ℕ;  hj : j < n + 1;  u : ℝ;  h0 : 0 ≤ u;  h1 : X j + u ≤ X (j + 1)
    --> ⊢ pl X V (n + 1) (X j + u) = V j + (V (j + 1) - V j) / (X (j + 1) - X j) * u
    · obtain hj | rfl := Nat.lt_succ_iff_lt_or_eq.1 hj
      --> hj : j < n
      · rw [e, k.cell j hj u h0 h1, ramp_left p.le (h1.trans (k.le _ hj)), mul_zero, add_zero]
      --> ih : (∀ j_1 < j, X j_1 < X (j_1 + 1) ∧ |V (j_1 + 1) - V j_1| ≤ l * (X (j_1 + 1) - X j_1)) → PL X V j l (pl X V j)
      --> h : ∀ j_1 < j + 1, X j_1 < X (j_1 + 1) ∧ |V (j_1 + 1) - V j_1| ≤ l * (X (j_1 + 1) - X j_1)
      --> k : PL X V j l (pl X V j);  p : X j < X (j + 1);  q : |V (j + 1) - V j| ≤ l * (X (j + 1) - X j)
      --> e : ∀ (z : ℝ), pl X V (j + 1) z = pl X V j z + (V (j + 1) - V j) / (X (j + 1) - X j) * ramp (X j) (X (j + 1)) z
      --> p' : 0 < X (j + 1) - X j;  hj : j < j + 1
      --> ⊢ pl X V (j + 1) (X j + u) = V j + (V (j + 1) - V j) / (X (j + 1) - X j) * u
      · simp [e, k.right, ramp, h0, h1]
    --> a b : ℝ;  hb : b ≤ a
    --> ⊢ |pl X V (n + 1) a - pl X V (n + 1) b| ≤ l * (min (X (n + 1)) a - min (X (n + 1)) b)
    · have r : |ramp (X n) (X (n + 1)) a - ramp (X n) (X (n + 1)) b| = _ := abs_of_nonneg (by clear * - p hb; simp only [ramp, min_def]; /-> ⊢ 0 ≤ ((if X (n + 1) ≤ a then X (n + 1) else a) - if X n ≤ a then X n else a) - ((if X (n + 1) ≤ b then X (n + 1) else b) - if X n ≤ b then X n else b) -/ split_ifs <;> linarith)
      --> r : |ramp (X n) (X (n + 1)) a - ramp (X n) (X (n + 1)) b| = ramp (X n) (X (n + 1)) a - ramp (X n) (X (n + 1)) b
      have := mul_abs ((abs_div ..).trans_le ((div_le_iff₀ (abs_pos_of_pos p')).2 ((abs_of_pos p').symm ▸ q))) r.le
      --> this : |(V (n + 1) - V n) / (X (n + 1) - X n) * (ramp (X n) (X (n + 1)) a - ramp (X n) (X (n + 1)) b)| ≤ l * (ramp (X n) (X (n + 1)) a - ramp (X n) (X (n + 1)) b)
      simp only [e, ramp] at this ⊢
      --> this : |… * (min (X (n + 1)) a - min (X n) a - (min (X (n + 1)) b - min (X n) b))| ≤ l * (min (X (n + 1)) a - min (X n) a - (min (X (n + 1)) b - min (X n) b))
      --> ⊢ |pl X V n a + (V (n + 1) - V n) / (X (n + 1) - X n) * (min (X (n + 1)) a - min (X n) a) - (pl X V n b + (V (n + 1) - V n) / (X (n + 1) - X n) * (min (X (n + 1)) b - min (X n) b))| ≤ …
      generalize (V _ - _) / _ = σ at this ⊢
      --> σ : ℝ
      --> this : |σ * (min (X (n + 1)) a - min (X n) a - (min (X (n + 1)) b - min (X n) b))| ≤ l * (min (X (n + 1)) a - min (X n) a - (min (X (n + 1)) b - min (X n) b))
      --> ⊢ |pl X V n a + σ * (min (X (n + 1)) a - min (X n) a) - (pl X V n b + σ * (min (X (n + 1)) b - min (X n) b))| ≤ …
      fl [k.var a b hb, this]

theorem PL.lip (h : PL X V n l f) (hl : 0 ≤ l) : Lip l f := fun a b => by
  --> ⊢ |f a - f b| ≤ l * |a - b|
  wlog k : b ≤ a
  --> this : ∀ {f : ℝ → ℝ} {X V : ℕ → ℝ} {n : ℕ} {l : ℝ}, PL X V n l f → 0 ≤ l → ∀ (a b : ℝ), b ≤ a → |f a - f b| ≤ l * |a - b|
  --> k : ¬b ≤ a
  · rw [abs_sub_comm, abs_sub_comm a]; /-> ⊢ |f b - f a| ≤ l * |b - a| -/ exact this h hl b a (le_of_not_ge k)
  --> k : b ≤ a
  exact (h.var a b k).trans (by grw [le_abs_self (_ - _), abs_min_sub_min_le_max]; /-> ⊢ l * max |X n - X n| |a - b| ≤ l * |a - b| -/ simp)

def prim (f : ℝ → ℝ) (z : ℝ) : ℝ := ∫ x in 0..z, f x

theorem der_prim (h : Continuous f) (z : ℝ) : HasDerivAt (prim f) (f z) z := (h.integral_hasStrictDerivAt 0 z).hasDerivAt

theorem prim_quad (h : Continuous f) (hd : 0 ≤ d) (k : ∀ u, 0 ≤ u → u ≤ d → f (s + u) = a + b * u + c * u ^ 2) :
    prim f (s + d) = prim f s + a * d + b / 2 * d ^ 2 + c / 3 * d ^ 3 := by
  have : ∫ u in 0..d, f (s + u) = ∫ u in 0..d, a + b * u + c * u ^ 2 := integral_congr (Set.uIcc_of_le hd ▸ fun u hu => k u hu.1 hu.2)
  simp (disch := apply Continuous.intervalIntegrable; fun_prop) only [integral_add, integral_const_mul, integral_const_mul b fun x => x, integral_pow, integral_id,
    ↓integral_const, integral_comp_add_left, add_zero, smul_eq_mul, ← integral_interval_sub_left (a := 0) (c := s)] at this
  --> this : (∫ (x : ℝ) in 0..s + d, f x) - ∫ (x : ℝ) in 0..s, f x = (d - 0) * a + b * ((d ^ 2 - 0 ^ 2) / 2) + c * ((d ^ (2 + 1) - 0 ^ (2 + 1)) / (↑2 + 1))
  unfold prim; /-> ⊢ ∫ (x : ℝ) in 0..s + d, f x = (∫ (x : ℝ) in 0..s, f x) + a * d + b / 2 * d ^ 2 + c / 3 * d ^ 3 -/ linear_combination this

theorem prim_line (h : Continuous f) (hd : 0 ≤ d) (k : ∀ u, 0 ≤ u → u ≤ d → f (s + u) = a + b * u) :
    prim f (s + d) = prim f s + a * d + b / 2 * d ^ 2 ∧
    prim (prim f) (s + d) = prim (prim f) s + prim f s * d + a / 2 * d ^ 2 + b / 2 / 3 * d ^ 3 := by
  have (u) (h0 : 0 ≤ u) (h1 : u ≤ d) := prim_quad (a := a) (b := b) (c := 0) (s := s) h h0 fun v p q => by rw [zero_mul, add_zero]; /-> u : ℝ;  h0 : 0 ≤ u;  h1 : u ≤ d;  v : ℝ;  p : 0 ≤ v;  q : v ≤ u  ⊢ f (s + v) = a + b * v -/ exact k v p (q.trans h1)
  --> this : ∀ (u : ℝ), 0 ≤ u → u ≤ d → prim f (s + u) = prim f s + a * u + b / 2 * u ^ 2 + 0 / 3 * u ^ 3
  simp only [zero_div, zero_mul, add_zero] at this
  --> this : ∀ (u : ℝ), 0 ≤ u → u ≤ d → prim f (s + u) = prim f s + a * u + b / 2 * u ^ 2
  exact ⟨this d hd le_rfl, prim_quad (continuous_primitive h.intervalIntegrable 0) hd this⟩

theorem mob_near {k τ : ℝ} (h : τ ∈ Set.Icc 0 1) (he : |e| ≤ 1 / 63) (h0 : |k - e| ≤ κ) (h1 : |k * (1 + e) - e| ≤ κ) (hκ : κ ≤ 0.9) :
    τ + k * (τ * (1 - τ)) ∈ Set.Icc 0 1 ∧ 0 ≤ 1 + k * (1 - 2 * τ) ∧ |mob e (τ + k * (τ * (1 - τ))) - τ| ≤ 0.255 * κ := by
  have a := (abs_of_nonneg h.1).le; have b := (abs_of_nonneg (sub_nonneg.2 h.2)).le
  --> a : |τ| ≤ τ;  b : |1 - τ| ≤ 1 - τ
  have c : |k| ≤ 1 := by fl [he, h0, hκ]
  have m : τ + k * (τ * (1 - τ)) ∈ Set.Icc 0 1 := by rw [Set.mem_Icc]; /-> ⊢ 0 ≤ τ + k * (τ * (1 - τ)) ∧ τ + k * (τ * (1 - τ)) ≤ 1 -/ fl [mul_abs c (mul_abs a b), sq_nonneg τ, sq_nonneg (1 - τ)]
  refine ⟨m, by fl [mul_abs c a, mul_abs c b], ?_⟩
  --> ⊢ |mob e (τ + k * (τ * (1 - τ))) - τ| ≤ 0.255 * κ
  have p := den_pos (e := e) (by fl [he]) m
  --> p : 0 < 1 + e * (1 - (τ + k * (τ * (1 - τ))))
  rw [mob, div_sub' p.ne', abs_div, abs_of_pos p, div_le_iff₀ p]
  --> ⊢ |τ + k * (τ * (1 - τ)) - (1 + e * (1 - (τ + k * (τ * (1 - τ))))) * τ| ≤ 0.255 * κ * (1 + e * (1 - (τ + k * (τ * (1 - τ)))))
  fl [mul_abs (show |τ * (1 - τ)| ≤ 1 / 4 by fl [mul_abs a b, sq_nonneg (1 - 2 * τ)]) (show |k - e + e * k * τ| ≤ κ by fl [mul_abs a h1, mul_abs b h0]),
    mul_abs (mul_abs he (show |1 - (τ + k * (τ * (1 - τ)))| ≤ 1 by fl [m.1, m.2])) (show |κ| ≤ κ by fl [h0])]

theorem model (hf : Lip l f) (hl : 0 ≤ l) (hL : 0 ≤ L) (xy : 0 < y - x) (hx : |x - z| ≤ δ) (hy : |y - (z + L)| ≤ δ) (he : |e| ≤ 1 / 63)
    (h0 : |c * (y - x) - e| ≤ κ) (h1 : |c * (y - x) * (1 + e) - e| ≤ κ) (hκ : κ ≤ 0.9) : |(∫ θ in 0..1, f (z + L * mob e θ)) -
      ((prim f y - prim f x + 2 * c * (prim (prim f) y - prim (prim f) x)) / (y - x) - c * (prim f x + prim f y))| ≤ l * (δ + L * (0.255 * κ)) := by
  have m (τ) (h : τ ∈ Set.uIcc 0 1) := mob_near (Set.uIcc_of_le (zero_le_one' ℝ) ▸ h) he h0 h1 hκ
  --> m : ∀ τ ∈ Set.uIcc 0 1, τ + c * (y - x) * (τ * (1 - τ)) ∈ Set.Icc 0 1 ∧ 0 ≤ 1 + c * (y - x) * (1 - 2 * τ) ∧ |mob e (τ + c * (y - x) * (τ * (1 - τ))) - τ| ≤ 0.255 * κ
  have cf := hf.cont
  --> cf : Continuous f
  have i (τ : ℝ) := hasDerivAt_id' τ
  --> i : ∀ (τ : ℝ), HasDerivAt (fun x => x) 1 τ
  have d (τ) (_ : τ ∈ Set.uIcc 0 1) := ((i τ).fun_add (((i τ).fun_mul ((i τ).const_sub 1)).const_mul (c * (y - x)))).congr_deriv
    (g' := 1 + c * (y - x) * (1 - 2 * τ)) (by ring)
  --> d : ∀ τ ∈ Set.uIcc 0 1, HasDerivAt (fun i => i + c * (y - x) * (i * (1 - i))) (1 + c * (y - x) * (1 - 2 * τ)) τ
  have g : ContinuousOn (fun θ => f (z + L * mob e θ)) (Set.Icc 0 1) := Continuous.comp_continuousOn (g := fun u => f (z + L * u)) (by fun_prop)
    (.div₀ (by fun_prop) (by fun_prop) fun _ h => (den_pos (by fl [he]) h).ne')
  have e1 := integral_comp_mul_deriv' d (by fun_prop) (g.mono (Set.MapsTo.image_subset fun τ h => (m τ h).1))
  --> e1 : ∫ (x_1 : ℝ) in 0..1, ((fun θ => f (z + L * mob e θ)) ∘ fun i => i + c * (y - x) * (i * (1 - i))) x_1 * (1 + c * (y - x) * (1 - 2 * x_1)) = ∫ (x : ℝ) in 0 + c * (y - x) * (0 * (1 - 0))..1 + c * (y - x) * (1 * (1 - 1)), f (z + L * mob e x)
  have e2 : ∫ τ in 0..1, f (x + (y - x) * τ) * (1 + c * (y - x) * (1 - 2 * τ)) = _ := integral_eq_sub_of_hasDerivAt (fun τ _ =>
    have z := ((i τ).const_mul (y - x)).const_add x; have a := (der_prim cf _).comp τ z
    (((a.add (((der_prim (f := prim f) (continuous_primitive cf.intervalIntegrable 0) _).comp τ z).const_mul (2 * c))).div_const (y - x)).add
      (((((i τ).const_mul 2).const_sub 1).const_mul c).mul a)).congr_deriv (by rw [Function.comp]; field)) (Continuous.intervalIntegrable (by fun_prop) ..)
  have e3 := integral_sub (μ := MeasureTheory.volume) (a := 0) (b := 1) (g := fun τ => f (x + (y - x) * τ) * (1 + c * (y - x) * (1 - 2 * τ)))
    ((g.comp (by fun_prop) fun τ h => (m τ h).1).fun_mul (g := fun τ => 1 + c * (y - x) * (1 - 2 * τ)) (by fun_prop)).intervalIntegrable
    (Continuous.intervalIntegrable (by fun_prop) ..)
  --> e3 : ∫ (x_1 : ℝ) in 0..1, ((fun θ => f (z + L * mob e θ)) ∘ fun τ => τ + c * (y - x) * (τ * (1 - τ))) x_1 * (1 + c * (y - x) * (1 - 2 * x_1)) - f (x + (y - x) * x_1) * (1 + c * (y - x) * (1 - 2 * x_1)) = (∫ (x_1 : ℝ) in 0..1, ((fun θ => f (z + L * mob e θ)) ∘ fun τ => τ + c * (y - x) * (τ * (1 - τ))) x_1 * (1 + c * (y - x) * (1 - 2 * x_1))) - ∫ (x_1 : ℝ) in 0..1, f (x + (y - x) * x_1) * (1 + c * (y - x) * (1 - 2 * x_1))
  refine le_of_eq_of_le (congrArg _ (.trans (by rw [e1, e2]; simp; ring) e3.symm)) ((norm_integral_le_of_norm_le (E := ℝ) zero_le_one
    (g := fun τ => l * (δ + L * (0.255 * κ)) * (1 + c * (y - x) * (1 - 2 * τ))) (.of_forall fun τ h => ?_) (Continuous.intervalIntegrable (by fun_prop) ..)).trans_eq ?_)
  --> τ : ℝ;  h : τ ∈ Set.Ioc 0 1
  --> ⊢ ‖((fun θ => f (z + L * mob e θ)) ∘ fun τ => τ + c * (y - x) * (τ * (1 - τ))) τ * (1 + c * (y - x) * (1 - 2 * τ)) - f (x + (y - x) * τ) * (1 + c * (y - x) * (1 - 2 * τ))‖ ≤ l * (δ + L * (0.255 * κ)) * (1 + c * (y - x) * (1 - 2 * τ))
  · obtain ⟨-, p, q⟩ := m τ (Set.Icc_subset_uIcc ⟨h.1.le, h.2⟩)
    --> p : 0 ≤ 1 + c * (y - x) * (1 - 2 * τ);  q : |mob e (τ + c * (y - x) * (τ * (1 - τ))) - τ| ≤ 0.255 * κ
    rw [← sub_mul]
    --> ⊢ ‖(… - f (x + (y - x) * τ)) * (1 + c * (y - x) * (1 - 2 * τ))‖ ≤ …
    refine mul_abs ((hf ..).trans (mul_le_mul_of_nonneg_left ?_ hl)) (abs_of_nonneg p).le
    --> ⊢ |z + L * mob e ((fun τ => τ + c * (y - x) * (τ * (1 - τ))) τ) - (x + (y - x) * τ)| ≤ δ + L * (0.255 * κ)
    fl [mul_abs (abs_of_nonneg hL).le q, mul_abs hy (abs_of_pos h.1).le, mul_abs hx (abs_of_nonneg (sub_nonneg.2 h.2)).le]
  --> ⊢ ∫ (t : ℝ) in 0..1, l * (δ + L * (0.255 * κ)) * (1 + c * (y - x) * (1 - 2 * t)) = l * (δ + L * (0.255 * κ))
  · rw [integral_const_mul, integral_eq_sub_of_hasDerivAt d (Continuous.intervalIntegrable (by fun_prop) ..)]; /-> ⊢ l * (δ + L * (0.255 * κ)) * (1 + c * (y - x) * (1 * (1 - 1)) - (0 + c * (y - x) * (0 * (1 - 0)))) = l * (δ + L * (0.255 * κ)) -/ ring

theorem sum_chunks {M : Type} [AddCommMonoid M] (f : ℕ → M) (n : ℕ) {k : ℕ} (h : 0 < k) :
    ∑ u ∈ range (n / k + 1), ∑ i ∈ range (min (n - u * k) k), f (u * k + i) = ∑ i ∈ range n, f i := by
  conv_rhs => rw [← min_eq_left (Nat.lt_mul_div_succ n h).le, mul_comm]
  --> ⊢ … = ∑ i ∈ range (min n ((n / k + 1) * k)), f i
  induction n / k + 1 with
  --> ⊢ ∑ u ∈ range 0, ∑ i ∈ range (min (n - u * k) k), f (u * k + i) = ∑ i ∈ range (min n (0 * k)), f i
  | zero => simp
  | succ m ih =>
    --> m : ℕ
    --> ih : ∑ u ∈ range m, ∑ i ∈ range (min (n - u * k) k), f (u * k + i) = ∑ i ∈ range (min n (m * k)), f i
    --> ⊢ ∑ u ∈ range (m + 1), ∑ i ∈ range (min (n - u * k) k), f (u * k + i) = ∑ i ∈ range (min n ((m + 1) * k)), f i
    rw [sum_range_succ, ih, show min n ((m + 1) * k) = min n (m * k) + min (n - m * k) k by rw [add_mul]; omega, sum_range_add]
    --> ⊢ ∑ i ∈ range (min n (m * k)), f i + ∑ i ∈ range (min (n - m * k) k), f (m * k + i) = ∑ x ∈ range (min n (m * k)), f x + ∑ x ∈ range (min (n - m * k) k), f (min n (m * k) + x)
    exact congrArg _ (sum_congr rfl fun i hi => congrArg f (by rw [mem_range] at hi; /-> i : ℕ;  hi : i < min (n - m * k) k  ⊢ m * k + i = min n (m * k) + i -/ omega))

theorem bet_checks {w : ℕ → ℕ} {m g : ℕ} (hm : 0 < m) (hg : 0 < g) (h : ∀ a < n, w a ≤ m ∧ |s * g * V a| ≤ w a) :
    Bet (fun d => ∏ k ∈ range (n * m / g + 1), (fun v => let u := if v / m < n then w (v / m) else 0
      if u ≤ v % m then 1 else 1 - s * g * V (v / m) / u) (k * g + randint d k g)) (s * ∑ a ∈ range n, V a) := by
  let x (a y) := if a < n then if y < w a then -(s * g * V a / w a) else 0 else 0
  refine (Ex.batch (n := n * m / g + 1) (x := fun k r => x ((k * g + r) / m) ((k * g + r) % m)) (fun _ _ => hg) fun _ _ _ _ => .const ?_).congr
    (fun d => prod_congr rfl fun k _ => ?_) (congrArg _ ?_).le
  --> x✝² : x✝³ < n * m / g + 1;  x✝ : x✝¹ < g  ⊢ 0 ≤ 1 + x ((x✝³ * g + x✝¹) / m) ((x✝³ * g + x✝¹) % m)
  · simp only [x]; split_ifs with p
    --> p : (x✝³ * g + x✝¹) / m < n;  h✝ : (x✝³ * g + x✝¹) % m < w ((x✝³ * g + x✝¹) / m)
    --> ⊢ 0 ≤ 1 + -(s * ↑g * V ((x✝³ * g + x✝¹) / m) / ↑(w ((x✝³ * g + x✝¹) / m)))
    exacts [sub_nonneg.2 (div_le_one_of_le₀ (le_of_abs_le (h _ p).2) (cast_fact _)), by simp, by simp]
  --> d : Draw;  k : ℕ;  x✝ : k ∈ range (n * m / g + 1)
  --> ⊢ … = 1 + x ((k * g + randint d k g) / m) ((k * g + randint d k g) % m)
  · simp only [x, ← not_lt]; split_ifs <;> first | omega | ring
  --> ⊢ ∑ i ∈ range (n * m / g + 1), (∑ r ∈ range g, x ((i * g + r) / m) ((i * g + r) % m)) / ↑g = -(s * ∑ a ∈ range n, V a)
  · rw [← sum_div, ← sum_digits]
    --> ⊢ (∑ r ∈ range ((n * m / g + 1) * g), x ((r / g * g + r % g) / m) ((r / g * g + r % g) % m)) / ↑g = -(s * ∑ a ∈ range n, V a)
    simp only [Nat.div_add_mod']
    --> ⊢ (∑ x_1 ∈ range ((n * m / g + 1) * g), x (x_1 / m) (x_1 % m)) / ↑g = -(s * ∑ a ∈ range n, V a)
    rw [eventually_constant_sum (N := n * m) (fun v hv => if_neg ((Nat.le_div_iff_mul_le hm).2 hv).not_gt) (Nat.lt_mul_of_div_lt (by simp) hg).le,
      sum_digits n m x, sum_div, mul_sum, ← sum_neg_distrib]
    --> ⊢ ∑ i ∈ range n, (∑ y ∈ range m, x i y) / ↑g = ∑ x ∈ range n, -(s * V x)
    refine sum_congr rfl fun a ha => ?_
    --> a : ℕ;  ha : a ∈ range n  ⊢ (∑ y ∈ range m, x a y) / ↑g = -(s * V a)
    obtain ⟨p, q⟩ := h a (mem_range.1 ha)
    --> p : w a ≤ m;  q : |s * ↑g * V a| ≤ ↑(w a)
    simp only [x, if_pos (mem_range.1 ha), sum_threshold p]
    --> ⊢ (↑m * 0 + ↑(w a) * (-(s * ↑g * V a / ↑(w a)) - 0)) / ↑g = -(s * V a)
    rw [sub_zero, mul_neg, mul_div_cancel_of_imp' fun e => abs_nonpos_iff.1 (q.trans_eq e)]; /-> ⊢ (↑m * 0 + -(s * ↑g * V a)) / ↑g = -(s * V a) -/ field

end
end Pr
end

section -- Pair.Source
/-! The integral of the smooth part. -/

namespace Pr
noncomputable section
open Lyap Geo Numerics Finset Fx intervalIntegral RealAbs

def logNorm (m : List Bool) (y : ℝ) : ℝ := Real.log (nrm (act m (vec (1 - y / 2 ^ 42))))

def source (y : ℝ) : ℝ := ∑ w ∈ range pr_words, pr_coef w * logNorm (word (pr_word 1 w)) y

@[fun_prop] theorem continuous_logNorm (m : List Bool) : Continuous (logNorm m) :=
  have : Continuous fun s => nrm (act m (vec s)) := continuous_lift (c := 0)
    (fun s => by rw [vec_add_two, ← neg_one_smul ℝ, act_smul, nrm_smul]; simp) <| .congr
    (f := fun s => nrm ((1 - s) • act m (1, 0) + (1 - |1 - s|) • act m (0, 1))) (by unfold nrm; fun_prop) fun s h => by
      --> ⊢ nrm (act m (vec s)) = (fun s => nrm ((1 - s) • act m (1, 0) + (1 - |1 - s|) • act m (0, 1))) s
      simp only [act_eq m (vec s)]; /-> ⊢ nrm ((vec s).1 • act m (1, 0) + (vec s).2 • act m (0, 1)) = … -/ rw [vec_eq h.1 h.2]
  .log (this.comp (by fun_prop)) fun _ => (nrm_pos (act_ne_zero _ (vec_ne_zero _))).ne'

@[fun_prop] theorem continuous_source : Continuous source := by unfold source; /-> ⊢ Continuous fun y => ∑ w ∈ range pr_words, pr_coef w * logNorm (word (pr_word 1 w)) y -/ fun_prop

def dpow (k : ℕ) (x : ℝ) : ℝ := x ^ k / k

def togo (p : ℕ) (y : ℝ) : ℝ := (pr_edge 1 (p + 1) - y) / 2 ^ 42

@[fun_prop] theorem continuous_dpow (k : ℕ) : Continuous (dpow k) := by unfold dpow; /-> ⊢ Continuous fun x => x ^ k / ↑k -/ fun_prop

@[fun_prop] theorem continuous_togo (p : ℕ) : Continuous (togo p) := by unfold togo; /-> ⊢ Continuous fun y => (↑(pr_edge 1 (p + 1)) - y) / 2 ^ 42 -/ fun_prop

abbrev along (p : ℕ) (f : ℝ → ℝ) : ℝ := int 1 (pr_cut 1 p) (pr_cut 1 (p + 1)) f

abbrev mom (p k : ℕ) : ℝ := along p fun y => dpow k (togo p y)

theorem log_taylor {A B δ R : ℝ} (hA : 0 < A) (h : |δ| ≤ R) (k : 8 * (√(A / (1 + B * B) * A) * R) ≤ 1) :
    |Real.log ((1 + (B + A * δ) ^ 2) / A) / 2 + (Real.log (A / (1 + B * B)) / 2 +
      ∑ k ∈ range 8, rePow (-(A / (1 + B * B) * B)) (A / (1 + B * B) * A) (k + 1) * dpow (k + 1) δ)| ≤
    (√(A / (1 + B * B) * A) * R) ^ 9 := by
  have n (x : ℝ) : (⟨x, 1⟩ : ℂ) ≠ 0 := by simp [Complex.ext_iff]
  obtain ⟨u, e⟩ : ∃ u : ℂ, u = -A / ⟨B, 1⟩ := ⟨_, rfl⟩
  simp only [show -(A / (1 + B * B) * B) = u.re by simp [e, Complex.div_re]; ring, show A / (1 + B * B) * A = u.normSq by simp [e]; /-> ⊢ A / (1 + B * B) * A = A * A / (B * B + 1) -/ ring,
    ← Complex.norm_def, rePow_eq] at k ⊢
  --> k : 8 * (‖u‖ * R) ≤ 1
  --> ⊢ |… + (Real.log (A / (1 + B * B)) / 2 + ∑ x ∈ range 8, (u ^ (x + 1)).re * dpow (x + 1) δ)| ≤ (‖u‖ * R) ^ 9
  have l : ‖u * (-δ : ℝ)‖ ≤ ‖u‖ * R := by grw [← h]; /-> ⊢ ‖u * ↑(-δ)‖ ≤ ‖u‖ * |δ| -/ simp
  have m := l.trans (c := 1 / 2) (by fl [k])
  --> m : ‖u * ↑(-δ)‖ ≤ 1 / 2
  refine le_of_eq_of_le (congrArg _ ?_) ((Complex.abs_re_le_norm _).trans ((Complex.norm_log_sub_logTaylor_le 8
    (m.trans_lt (by norm_num))).trans ?_))
  --> ⊢ … = (Complex.log (1 + u * ↑(-δ)) - Complex.logTaylor (8 + 1) (u * ↑(-δ))).re
  · rw [show 1 + u * (-δ : ℝ) = ⟨B + A * δ, 1⟩ / ⟨B, 1⟩ by have := n B; rw [e]; field_simp; /-> this : { re := B, im := 1 } ≠ 0  ⊢ { re := B, im := 1 } + -(↑A * ↑(-δ)) = { re := B + δ * A, im := 1 } -/ simp [Complex.ext_iff, mul_comm],
      Complex.sub_re, Complex.log_re, norm_div]
    --> ⊢ … = Real.log (‖{ re := B + A * δ, im := 1 }‖ / ‖{ re := B, im := 1 }‖) - (Complex.logTaylor (8 + 1) (u * ↑(-δ))).re
    simp (disch := positivity) only [Complex.logTaylor, Complex.norm_eq_sqrt_sq_add_sq, ← sq, Real.log_div, Real.log_sqrt, mul_pow,
      ← Complex.ofReal_pow, ← mul_assoc, Complex.re_sum, Complex.div_natCast_re, Complex.re_mul_ofReal, dpow]
    --> ⊢ (Real.log (1 + (B + A * δ) ^ 2) - Real.log A) / 2 + ((Real.log A - Real.log (1 + B ^ 2)) / 2 + ∑ x ∈ range 8, (u ^ (x + 1)).re * (δ ^ (x + 1) / ↑(x + 1))) = Real.log ((B + A * δ) ^ 2 + 1 ^ 2) / 2 - Real.log (B ^ 2 + 1 ^ 2) / 2 - ∑ x ∈ range (8 + 1), ((-1) ^ (x + 1) * u ^ x).re * (-δ) ^ x / ↑x
    norm_num [sum_range_succ]; ring_nf
  --> ⊢ ‖u * ↑(-δ)‖ ^ (8 + 1) * (1 - ‖u * ↑(-δ)‖)⁻¹ / (↑8 + 1) ≤ (‖u‖ * R) ^ 9
  · have := (norm_nonneg _).trans l
    --> this : 0 ≤ ‖u‖ * R
    nth_grw 2 [m]; grw [l]; /-> ⊢ (‖u‖ * R) ^ (8 + 1) * (1 - 1 / 2)⁻¹ / (↑8 + 1) ≤ (‖u‖ * R) ^ 9 -/ fl [pow_nonneg this 9]

variable [Sane] [H : Has.prf] {w i p n : ℕ} {R T : ℝ}

omit [Sane] in
theorem logNorm_eq (hw : w < pr_words) (hi : i < 2) {y : ℝ} (h : i ≤ y / 2 ^ 42 ∧ y / 2 ^ 42 ≤ i + 1) : 0 < pr_quad w i 0 ∧
    logNorm (word (pr_word 1 w)) y = Real.log ((1 + (pr_quad w i 1 - pr_quad w i 0 * (y / 2 ^ 42 - i)) ^ 2) / pr_quad w i 0) / 2 := by
  have := word_mem 1 hw
  --> this : 2 ≤ pr_word 1 w ∧ pr_word 1 w < 64
  simp (disch := omega) only [pr_quad, entry_eq]
  generalize pr_word 1 w = o
  --> o : ℕ  ⊢ (long)
  have d : cr o i 1 * cr o (i + 1 : ℕ) 0 - cr o i 0 * cr o (i + 1 : ℕ) 1 = 1 := by simpa [cr] using cross_det _ i
  rw [show logNorm (word o) y = Real.log √(cr o (y / 2 ^ 42) 1 ^ 2 + cr o (y / 2 ^ 42) 0 ^ 2) by
    simp [logNorm, nrm, cr, cross_zero, cross_one], Real.log_sqrt (by positivity), cr_affine o 0 h, cr_affine o 1 h]
  generalize cr o i = a, cr o (i + 1 : ℕ) = b, y / 2 ^ 42 - i = f at d
  --> a b : ℕ → ℝ;  f : ℝ;  d : a 1 * b 0 - a 0 * b 1 = 1  ⊢ (long)
  refine (and_iff_left_of_imp fun k => ?_).2 ?_
  --> k : 0 < (a 0 - b 0) * (a 0 - ↑(1 - 0) * b 0) + (a 1 - b 1) * (a 1 - ↑(1 - 0) * b 1)
  --> ⊢ Real.log ((a 1 + (b 1 - a 1) * f) ^ 2 + (a 0 + (b 0 - a 0) * f) ^ 2) / 2 = Real.log ((1 + ((a 0 - b 0) * (a 0 - ↑(1 - 1) * b 0) + (a 1 - b 1) * (a 1 - ↑(1 - 1) * b 1) - ((a 0 - b 0) * (a 0 - ↑(1 - 0) * b 0) + (a 1 - b 1) * (a 1 - ↑(1 - 0) * b 1)) * f) ^ 2) / ((a 0 - b 0) * (a 0 - ↑(1 - 0) * b 0) + (a 1 - b 1) * (a 1 - ↑(1 - 0) * b 1))) / 2
  · congr 2; rw [eq_div_iff k.ne']; push_cast; /-> ⊢ … * ((a 0 - b 0) * (a 0 - 1 * b 0) + (a 1 - b 1) * (a 1 - 1 * b 1)) = 1 + ((a 0 - b 0) * (a 0 - 0 * b 0) + (a 1 - b 1) * (a 1 - 0 * b 1) - ((a 0 - b 0) * (a 0 - 1 * b 0) + (a 1 - b 1) * (a 1 - 1 * b 1)) * f) ^ 2 -/ linear_combination congr($d ^ 2)
  --> ⊢ 0 < (a 0 - b 0) * (a 0 - ↑(1 - 0) * b 0) + (a 1 - b 1) * (a 1 - ↑(1 - 0) * b 1)
  · simp [(add_nonneg (mul_self_nonneg (_ : ℝ)) (mul_self_nonneg _)).lt_iff_ne', mul_self_add_mul_self_eq_zero]; clear * - d; /-> ⊢ a 0 - b 0 = 0 → ¬a 1 - b 1 = 0 -/ grind

omit [Sane] H in
theorem Sure.zero : Sure 0 R := ⟨le_rfl, by positivity⟩

omit [Sane] H in
theorem Sure.prod {v x : ℕ → ℝ} {s : Finset ℕ} (h : ∀ i ∈ s, Sure (v i) (x i)) : Sure (∏ i ∈ s, v i) (∑ i ∈ s, x i) := by
  rw [Sure, ← sum_neg_distrib, Real.exp_sum]
  --> ⊢ 0 ≤ ∏ i ∈ s, v i ∧ ∏ i ∈ s, v i ≤ ∏ x_1 ∈ s, Real.exp (-x x_1)
  exact ⟨prod_nonneg (h · · |>.1), prod_le_prod (h · · |>.1) (h · · |>.2)⟩

variable (hp : p < pr_blocks 1)
include hp

theorem along_abs {f : ℝ → ℝ} {ε : ℝ} (hT : pr_exact p 0 ≤ T) (h : ∀ y : ℝ, pr_edge 1 p ≤ y ∧ y ≤ pr_edge 1 (p + 1) → |f y| ≤ ε) :
    |along p f| ≤ ε * T := by
  have ht := Nat.one_lt_two
  --> ht : 1 < 2
  obtain ⟨-, top, l, -⟩ := block_mem ht hp
  --> top : pr_cut 1 (p + 1) ≤ tb_size 1;  l : pr_edge 1 p < pr_edge 1 (p + 1)
  have := (abs_nonneg _).trans (h _ ⟨le_rfl, cast_le l.le⟩)
  --> this : 0 ≤ ε
  grw [← hT, along, int, abs_sum_le_sum_abs, sum_Ico_eq_sum_range, pr_exact, mul_sum]
  --> ⊢ ∑ k ∈ range (pr_cut 1 (p + 1) - pr_cut 1 p), |slope 1 (pr_cut 1 p + k) * ∫ (y : ℝ) in ↑(tb_pos 1 (pr_cut 1 p + k))..↑(tb_pos 1 (pr_cut 1 p + k + 1)), f y| ≤ ∑ i ∈ range (pr_cut 1 (p + 1) - pr_cut 1 p), ε * (fun i => if 0 = 0 then |pr_diff 1 i (i + 1)| else pr_diff 1 i (i + 1) / (↑(pr_key 0 1 (i + 1)) - ↑(pr_key 0 1 i)) * (pr_power p i 0 - pr_power p (i + 1) 0) / ↑0) (pr_cut 1 p + i)
  refine sum_le_sum fun i hi => ?_
  --> i : ℕ;  hi : i ∈ range (pr_cut 1 (p + 1) - pr_cut 1 p)
  --> ⊢ |slope 1 (pr_cut 1 p + i) * ∫ (y : ℝ) in ↑(tb_pos 1 (pr_cut 1 p + i))..↑(tb_pos 1 (pr_cut 1 p + i + 1)), f y| ≤ …
  rw [mem_range] at hi
  --> hi : i < pr_cut 1 (p + 1) - pr_cut 1 p
  have L := len_pos (i := pr_cut 1 p + i) ht (by omega)
  --> L : 0 < ↑(tb_pos 1 (pr_cut 1 p + i + 1)) - ↑(tb_pos 1 (pr_cut 1 p + i))
  grw [abs_mul, abs_integral_le_const (pos_le ht _ _) fun y hy => h y ⟨hy.1.le.trans' (pos_le ht _ _), hy.2.le.trans (pos_le ht _ _)⟩,
    slope, abs_div, abs_of_pos L]
  --> ⊢ |pr_diff 1 (pr_cut 1 p + i) (pr_cut 1 p + i + 1)| / (↑(tb_pos 1 (pr_cut 1 p + i + 1)) - ↑(tb_pos 1 (pr_cut 1 p + i))) * (ε * (↑(tb_pos 1 (pr_cut 1 p + i + 1)) - ↑(tb_pos 1 (pr_cut 1 p + i)))) ≤ …
  exact le_of_eq (by simp only [if_true]; /-> ⊢ … = ε * |pr_diff 1 (pr_cut 1 p + i) (pr_cut 1 p + i + 1)| -/ field)

theorem leaf_spec {r E F M1 M2 : ℝ} (M : ℕ → ℝ) (hR : togo p (pr_edge 1 p) ≤ R) (hT : pr_exact p 0 ≤ T) (h1 : M1 = mom p 1)
    (h2 : |M2 - mom p 2| ≤ E) (h : ∀ j < 6, |M j - mom p (j + 3)| ≤ (1 + 60 * j ^ 2) * R ^ j * F) :
    Sure (pr_leaf p r R T E F M1 M2 (M 0) (M 1) (M 2) (M 3) (M 4) (M 5)) (r * along p source) := by
  obtain ⟨n0, top, l, last, hb, -⟩ := block_mem one_lt_two hp
  --> n0 : pr_cut 1 p < pr_cut 1 (p + 1);  top : pr_cut 1 (p + 1) ≤ tb_size 1
  --> l : pr_edge 1 p < pr_edge 1 (p + 1);  last : pr_edge 1 (p + 1) ≤ 2 ^ 43
  --> hb : pr_edge 1 (p + 1) ≤ (pr_edge 1 p / 2 ^ 42 + 1) * 2 ^ 42
  unfold source along
  --> ⊢ Sure … (r * int 1 (pr_cut 1 p) (pr_cut 1 (p + 1)) fun y => ∑ w ∈ range pr_words, pr_coef w * logNorm (word (pr_word 1 w)) y)
  simp (disch := fun_prop) only [int_sum, int_mul, mul_sum]
  --> ⊢ Sure … (∑ i ∈ range pr_words, r * (pr_coef i * int 1 (pr_cut 1 p) (pr_cut 1 (p + 1)) (logNorm (word (pr_word 1 i)))))
  refine .prod fun w hw => ?_
  --> w : ℕ;  hw : w ∈ range pr_words  ⊢ (long)
  beta_reduce; extract_lets A B Q V P step b7 b6 b5 b4 b3 b2 value u x s
  --> A B Q V P : ℝ;  step : ℝ → ℝ → ℝ → ℝ;  b7 b6 b5 b4 b3 b2 value u x s : ℝ
  --> ⊢ Sure (if 8 * x ≤ 1 then Real.exp (pr_minus (s * value) |s| (x ^ 9 * T + V * E + u * V * (1 + 102 * x) * F)) else 0) (r * (pr_coef w * int 1 (pr_cut 1 p) (pr_cut 1 (p + 1)) (logNorm (word (pr_word 1 w)))))
  split_ifs with k
  swap; /-> k : ¬8 * x ≤ 1  ⊢ Sure 0 (r * (pr_coef w * int 1 (pr_cut 1 p) (pr_cut 1 (p + 1)) (logNorm (word (pr_word 1 w))))) -/ exact .zero
  --> k : 8 * x ≤ 1  ⊢ Sure (Real.exp …) …
  have e (y : ℝ) (hy : pr_edge 1 p ≤ y ∧ y ≤ pr_edge 1 (p + 1)) :=
    logNorm_eq (i := pr_edge 1 p / 2 ^ 42) (y := y) (mem_range.1 hw) (by omega) (by fl [hy, hb])
  --> e : ∀ (y : ℝ), ↑(pr_edge 1 p) ≤ y ∧ y ≤ ↑(pr_edge 1 (p + 1)) → 0 < pr_quad w (pr_edge 1 p / 2 ^ 42) 0 ∧ logNorm (word (pr_word 1 w)) y = Real.log ((1 + (pr_quad w (pr_edge 1 p / 2 ^ 42) 1 - pr_quad w (pr_edge 1 p / 2 ^ 42) 0 * (y / 2 ^ 42 - ↑(pr_edge 1 p / 2 ^ 42))) ^ 2) / pr_quad w (pr_edge 1 p / 2 ^ 42) 0) / 2
  have hA : 0 < A := (e _ ⟨le_rfl, cast_le l.le⟩).1
  have tay : |along p fun y => logNorm (word (pr_word 1 w)) y + (Real.log Q / 2 +
      ∑ k ∈ range 8, rePow (-P) V (k + 1) * dpow (k + 1) (togo p y))| ≤ x ^ 9 * T := along_abs hp hT fun y hy => by
    --> y : ℝ;  hy : ↑(pr_edge 1 p) ≤ y ∧ y ≤ ↑(pr_edge 1 (p + 1))
    --> ⊢ |logNorm (word (pr_word 1 w)) y + (Real.log Q / 2 + ∑ k ∈ range 8, rePow (-P) V (k + 1) * dpow (k + 1) (togo p y))| ≤ x ^ 9
    rw [(e y hy).2, show _ - A * (y / _ - _) = B + A * togo p y by simp only [B, pr_minus, togo]; push_cast; /-> ⊢ pr_quad w (pr_edge 1 p / 4398046511104) 1 - A * (y / 2 ^ 42 - ↑(pr_edge 1 p / 4398046511104)) = pr_quad w (pr_edge 1 p / 4398046511104) 1 - A * (↑(pr_edge 1 (p + 1)) / 4398046511104 - ↑(pr_edge 1 p / 4398046511104)) + A * ((↑(pr_edge 1 (p + 1)) - y) / 2 ^ 42) -/ ring]
    --> ⊢ |Real.log ((1 + (B + A * togo p y) ^ 2) / pr_quad w (pr_edge 1 p / 2 ^ 42) 0) / 2 + …| ≤ x ^ 9
    exact log_taylor hA (hR.trans' (by unfold togo; fl [hy])) k
  simp (disch := fun_prop) only [along, int_add, int_sum, int_mul, int_const (f := fun _ => _) one_lt_two n0.le top fun _ _ _ _ => Eq.refl (Real.log Q / 2)] at tay
  --> tay : |int 1 (pr_cut 1 p) (pr_cut 1 (p + 1)) (logNorm (word (pr_word 1 w))) + (pr_diff 1 (pr_cut 1 p) (pr_cut 1 (p + 1)) * (Real.log Q / 2) + ∑ x ∈ range 8, rePow (-P) V (x + 1) * int 1 (pr_cut 1 p) (pr_cut 1 (p + 1)) fun x_1 => dpow (x + 1) (togo p x_1))| ≤ x ^ 9 * T
  have hu : u ^ 2 = V := Real.sq_sqrt (by have := mul_self_nonneg B; /-> this : 0 ≤ B * B  ⊢ 0 ≤ V -/ positivity)
  have c (k) : |rePow (-P) V k| ≤ u ^ k := by
    have : V = Complex.normSq ⟨-P, Q⟩ := by simp [V, P, Q]; /-> ⊢ A / (1 + B * B) * A = A / (1 + B * B) * B * (A / (1 + B * B) * B) + A / (1 + B * B) * (A / (1 + B * B)) -/ field
    grw [show u = ‖Complex.mk (-P) Q‖ from congrArg Real.sqrt this, this, rePow_eq ⟨-P, Q⟩, Complex.abs_re_le_norm, norm_pow]
  have F0 : 0 ≤ F := by fl [h 0 (by simp)]
  have x0 : 0 ≤ x := mul_nonneg (Real.sqrt_nonneg _) (hR.trans' (by unfold togo; /-> ⊢ 0 ≤ (↑(pr_edge 1 (p + 1)) - ↑(pr_edge 1 p)) / 2 ^ 42 -/ fl [l]))
  have high := (abs_sum_le_sum_abs ..).trans (sum_le_sum fun j hj => mul_abs (c (j + 3)) (h j (mem_range.1 hj)))
  --> high : |∑ i ∈ range 6, rePow (-P) V (i + 3) * (M i - mom p (i + 3))| ≤ ∑ i ∈ range 6, u ^ (i + 3) * ((1 + 60 * ↑i ^ 2) * R ^ i * F)
  have small : u ^ 3 * F * x * (61 + 241 * x + 541 * x ^ 2 + 961 * x ^ 3 + 1501 * x ^ 4) ≤ u ^ 3 * F * x * 102 := by
    gcongr; grw [show x ≤ 1 / 8 by fl [k]]; /-> ⊢ 61 + 241 * (1 / 8) + 541 * (1 / 8) ^ 2 + 961 * (1 / 8) ^ 3 + 1501 * (1 / 8) ^ 4 ≤ 102 -/ norm_num
  have : |along p (logNorm (word (pr_word 1 w))) + value| ≤ x ^ 9 * T + V * E + u * V * (1 + 102 * x) * F := by
    have low := mul_abs (c 2) h2
    --> low : |rePow (-P) V 2 * (M2 - mom p 2)| ≤ u ^ 2 * E
    simp only [mom, along, sum_range_succ, sum_range_zero, Nat.reduceAdd, rePow, value, b2, b3, b4, b5, b6, b7, step, pr_minus, h1, x, ← hu] at tay high low small ⊢
    --> small : u ^ 3 * F * (u * R) * (61 + 241 * (u * R) + 541 * (u * R) ^ 2 + 961 * (u * R) ^ 3 + 1501 * (u * R) ^ 4) ≤ u ^ 3 * F * (u * R) * 102
    --> low : |(2 * -P * -P - u ^ 2 * 1) * (M2 - int 1 (pr_cut 1 p) (pr_cut 1 (p + 1)) fun y => dpow 2 (togo p y))| ≤ u ^ 2 * E
    --> ⊢ (long)
    clear_value u P; fl [tay, high, low, small]
  rw [pr_minus, ← neg_sub]
  --> ⊢ Sure (Real.exp (-(|s| * … - s * value))) …
  exact .exp (by have := mul_abs (@abs_self s) this; unfold s at *; /-> this : |r * pr_coef w * (… + value)| ≤ |r * pr_coef w| * (x ^ 9 * T + V * E + u * V * (1 + 102 * x) * F)  ⊢ r * … ≤ |r * pr_coef w| * (x ^ 9 * T + V * E + u * V * (1 + 102 * x) * F) - r * pr_coef w * value -/ fl [this])

theorem tile_spec (r : ℝ) : Sure (pr_tile p r) (r * along p source) := by
  have e (k) : pr_exact p (k + 1) = mom p (k + 1) := by
    simp only [mom, along, int, sum_Ico_eq_sum_range, pr_exact, dpow, togo, integral_div, div_pow, integral_comp_sub_left (· ^ (k + 1)), integral_pow, pr_power]
    exact sum_congr rfl fun i _ => by simp [slope, pr_key]; /-> i : ℕ;  x✝ : i ∈ range (pr_cut 1 (p + 1) - pr_cut 1 p)  ⊢ (long) -/ ring
  exact leaf_spec hp (fun j => pr_exact p (j + 3)) (by unfold togo; fl [(block_mem one_lt_two hp).2.2.2.2.2]) le_rfl (e 0) (by simp [e]) (by simp [e])

end
end Pr
end

section -- Pair.Glue
/-! From rectangles of cells to the whole sum. The definitions repeat `pr_block`, for any `cells`. -/

namespace Pr
noncomputable section
open Lyap Geo Numerics Finset Fx Chance

structure Rect (t p o j q lo n : ℕ) : Prop where
  side : t < 2
  p_lt : p < pr_blocks t
  q_lt : q < pr_blocks (1 - t)
  sub : pr_cut (1 - t) q ≤ lo ∧ 0 < n ∧ lo + n ≤ pr_cut (1 - t) (q + 1)
  half : j % 2 = pr_edge t p / 2 ^ 42
  near : Near o j (tb_pos (1 - t) lo) (tb_pos (1 - t) (lo + n))

def area (t p o k a b : ℕ) : ℝ := int (1 - t) a b (block t p <| Fk o k ·)

abbrev box (t w k p q : ℕ) : ℝ := area t p (pr_word (1 - t) w) k (pr_cut (1 - t) q) (pr_cut (1 - t) (q + 1))

/-- Side `t`'s part of a box. -/
def own (t w k p q : ℕ) : ℝ := box t w k p q * if pr_edge (1 - t) (q + 1) ≤ Fk (pr_word t w) k (pr_edge t (p + 1)) then (t : ℝ) else
  if (if t = 1 then pr_owner w k p q else pr_owner w k q p) = t then 1 else 0

section
variable (cells : ℕ → ℕ → ℕ → ℕ → ℕ → Draw → ℝ) (t p : ℕ) (s : ℝ)

def rectangle (o j q lo hi : ℕ) (d : Draw) : ℝ :=
  if j * 2 ^ 42 ≤ pr_image o (pr_key 0 (1 - t) hi) + 2 ^ 40 ∧ pr_image o (pr_key 0 (1 - t) lo) < j * 2 ^ 42 + 5 * 2 ^ 40
  then pr_full t p (pr_cut (1 - t) q) lo s * cells o j q lo (hi - lo) d else 0

def lap (w k y0 y1 : ℕ) (d : Draw) : ℝ :=
  let lo := pr_find 0 (1 - t) (y0 - k * 2 ^ 43)
  let last := pr_find 0 (1 - t) (min (y1 - k * 2 ^ 43) (2 ^ 43 - 1))
  let q0 := pr_find 1 (1 - t) lo
  pr_full t p 0 (pr_cut (1 - t) q0) (s * t) * ∏ q ∈ range (pr_find 1 (1 - t) last + 1 - q0),
    if (if t = 1 then pr_owner w k p (q0 + q) else pr_owner w k (q0 + q) p) = t then
      rectangle cells t p s (pr_word (1 - t) w) (2 * k + pr_edge t p / 2 ^ 42) (q0 + q) (max lo (pr_cut (1 - t) (q0 + q)))
        (min (last + 1) (pr_cut (1 - t) (q0 + q + 1))) (part d q) else 1

def laps (w : ℕ) (d : Draw) : ℝ :=
  let y0 := pr_image (pr_word t w) (pr_edge t (p + 1))
  let y1 := pr_image (pr_word t w) (pr_edge t p)
  ∏ k ∈ range (y1 / 2 ^ 43 + 1 - y0 / 2 ^ 43), lap cells t p s w (y0 / 2 ^ 43 + k) y0 y1 (part d k)

def Fair : Prop := ∀ o j q lo n, Rect t p o j q lo n → Bet (cells o j q lo n) (s * area t p o (j / 2) lo (lo + n))

end

variable [Sane] [H : Has.prw] {cells : ℕ → ℕ → ℕ → ℕ → ℕ → Draw → ℝ} {t p w k q a b o j y0 y1 : ℕ} {s : ℝ}

theorem back (t : ℕ) : 1 - t < 2 := by omega

theorem Rect.cell {lo n i : ℕ} (h : Rect t p o j q lo n) (hi : i < n) :
    lo + i < tb_size (1 - t) ∧ Near o j (tb_pos (1 - t) (lo + i)) (tb_pos (1 - t) (lo + i + 1)) :=
  have := h.sub.2.2.trans (cut_top (back t) h.q_lt); have k := knots (back t)
  ⟨by omega, h.near.sub ⟨k.le (by omega) (by omega), k.lt _ (by omega), k.le (by omega) this⟩⟩

theorem Rect.area {lo n : ℕ} (h : Rect t p o j q lo n) :
    area t p o (j / 2) lo (lo + n) = ∑ i ∈ range n, pr_diff (1 - t) (lo + i) (lo + i + 1) * pr_mean t p o j (lo + i) := by
  rw [Pr.area, int, sum_Ico_eq_sum_range]
  --> ⊢ ∑ k ∈ range (lo + n - lo), slope (1 - t) (lo + k) * ∫ (y : ℝ) in ↑(tb_pos (1 - t) (lo + k))..↑(tb_pos (1 - t) (lo + k + 1)), block t p (Fk o (j / 2) y) = …
  refine sum_congr (by simp) fun i hi => ?_
  --> i : ℕ;  hi : i ∈ range n
  --> ⊢ slope (1 - t) (lo + i) * ∫ (y : ℝ) in ↑(tb_pos (1 - t) (lo + i))..↑(tb_pos (1 - t) (lo + i + 1)), block t p (Fk o (j / 2) y) = …
  obtain ⟨a, b⟩ := h.cell (mem_range.1 hi)
  --> a : lo + i < tb_size (1 - t);  b : Near o j (tb_pos (1 - t) (lo + i)) (tb_pos (1 - t) (lo + i + 1))
  rw [(mean_spec h.side h.p_lt a h.half b rfl rfl).1, slope, ← mul_assoc, div_mul_cancel₀ _ (len_pos (back t) a).ne']

omit [Sane] in
theorem F_mem (ho : o < 64) {y : ℝ} (h0 : 0 ≤ y) (h1 : y ≤ (2 ^ 43 : ℕ)) : 0 ≤ F o y ∧ F o y < 70 * 2 ^ 43 := by
  fl [lift_spec ho zero_le, lift_spec ho le_rfl, (F_anti o).antitone h0, (F_anti o).antitone h1, ho]

section
variable (ht : t < 2) (hp : p < pr_blocks t) (hw : w < pr_words)
  (h0 : y0 = pr_image (pr_word t w) (pr_edge t (p + 1))) (h1 : y1 = pr_image (pr_word t w) (pr_edge t p)) (h : Fair cells t p s)
include ht hp hw

include h0 in
theorem area_full (h : a ≤ b ∧ b ≤ tb_size (1 - t) ∧ (a < b → tb_pos (1 - t) b + k * 2 ^ 43 ≤ y0)) :
    area t p (pr_word (1 - t) w) k a b = pr_diff (1 - t) a b * pr_diff t (pr_cut t p) (pr_cut t (p + 1)) :=
  have ⟨l, m, _, e, _⟩ := block_mem ht hp
  int_const (back t) h.1 h.2.1 fun c _ _ hy => curve_right ht l.le m fun _ =>
    (Fk_iff (word_back ht w) ..).1.2 (hy.trans ((le_image (word_mem t hw).2 e ..).2 (h0 ▸ h.2.2 c)))

include h1 in
theorem area_zero (h : a ≤ b ∧ b ≤ tb_size (1 - t) ∧ (a < b → ¬tb_pos (1 - t) a + k * 2 ^ 43 ≤ y1)) :
    area t p (pr_word (1 - t) w) k a b = 0 :=
  have ⟨l, m, d, e, _⟩ := block_mem ht hp
  (int_const (back t) h.1 h.2.1 fun c _ hy _ => curve_left ht l.le m fun _ => (Fk_iff (word_back ht w) ..).2.2
    (hy.trans' (le_of_not_ge ((le_image (word_mem t hw).2 (d.le.trans e) ..).not.2 (h1 ▸ h.2.2 c))))).trans (mul_zero _)

include h in
theorem bet_rectangle (hq : q < pr_blocks (1 - t)) (e : pr_cut (1 - t) q ≤ a ∧ a < b ∧ b ≤ pr_cut (1 - t) (q + 1)) :
    Bet (rectangle cells t p s (pr_word (1 - t) w) (2 * k + pr_edge t p / 2 ^ 42) q a b)
      (s * (pr_diff (1 - t) (pr_cut (1 - t) q) a * pr_diff t (pr_cut t p) (pr_cut t (p + 1))) + s * area t p (pr_word (1 - t) w) k a b) := by
  delta rectangle
  --> ⊢ Bet (fun d => if (2 * k + pr_edge t p / 2 ^ 42) * 2 ^ 42 ≤ pr_image (pr_word (1 - t) w) (pr_key 0 (1 - t) b) + 2 ^ 40 ∧ pr_image (pr_word (1 - t) w) (pr_key 0 (1 - t) a) < (2 * k + pr_edge t p / 2 ^ 42) * 2 ^ 42 + 5 * 2 ^ 40 then pr_full t p (pr_cut (1 - t) q) a s * cells (pr_word (1 - t) w) (2 * k + pr_edge t p / 2 ^ 42) q a (b - a) d else 0) …
  split_ifs with c
  swap; /-> c : ¬((2 * k + pr_edge t p / 2 ^ 42) * 2 ^ 42 ≤ pr_image (pr_word (1 - t) w) (pr_key 0 (1 - t) b) + 2 ^ 40 ∧ pr_image (pr_word (1 - t) w) (pr_key 0 (1 - t) a) < (2 * k + pr_edge t p / 2 ^ 42) * 2 ^ 42 + 5 * 2 ^ 40)  ⊢ Bet (fun d => 0) … -/ exact .zero
  --> c : (2 * k + pr_edge t p / 2 ^ 42) * 2 ^ 42 ≤ pr_image (pr_word (1 - t) w) (pr_key 0 (1 - t) b) + 2 ^ 40 ∧ pr_image (pr_word (1 - t) w) (pr_key 0 (1 - t) a) < (2 * k + pr_edge t p / 2 ^ 42) * 2 ^ 42 + 5 * 2 ^ 40
  --> ⊢ Bet (fun d => …) …
  obtain ⟨n, rfl⟩ := exists_add_of_le e.2.1.le
  --> n : ℕ;  e : pr_cut (1 - t) q ≤ a ∧ a < a + n ∧ a + n ≤ pr_cut (1 - t) (q + 1)
  --> c : … ≤ pr_image (pr_word (1 - t) w) (pr_key 0 (1 - t) (a + n)) + 2 ^ 40 ∧ …
  --> ⊢ Bet (fun d => pr_full t p (pr_cut (1 - t) q) a s * cells (pr_word (1 - t) w) (2 * k + pr_edge t p / 2 ^ 42) q a (a + n - a) d) (… + s * area t p (pr_word (1 - t) w) k a (a + n))
  have hu := back t; have ho := word_mem (1 - t) hw
  --> hu : 1 - t < 2;  ho : 2 ≤ pr_word (1 - t) w ∧ pr_word (1 - t) w < 64
  obtain ⟨-, -, _, _, -⟩ := block_mem ht hp
  --> left✝¹ : pr_edge t p < pr_edge t (p + 1);  left✝ : pr_edge t (p + 1) ≤ 2 ^ 43
  obtain ⟨-, _, _, _, u, -⟩ := block_mem hu hq
  --> left✝² : pr_cut (1 - t) (q + 1) ≤ tb_size (1 - t)
  --> left✝¹ : pr_edge (1 - t) q < pr_edge (1 - t) (q + 1);  left✝ : pr_edge (1 - t) (q + 1) ≤ 2 ^ 43
  --> u : pr_edge (1 - t) (q + 1) ≤ (pr_edge (1 - t) q / 2 ^ 42 + 1) * 2 ^ 42
  have le (a b) (h : a ≤ b ∧ b ≤ tb_size (1 - t)) := (knots hu).le h.1 h.2
  --> le : ∀ (a b : ℕ), a ≤ b ∧ b ≤ tb_size (1 - t) → tb_pos (1 - t) a ≤ tb_pos (1 - t) b
  have i (a) (h : a ≤ tb_size (1 - t)) := image_spec ho.2 (pos_top hu h)
  --> i : ∀ a ≤ tb_size (1 - t), ↑(pr_image (pr_word (1 - t) w) (tb_pos (1 - t) a)) ≤ F (pr_word (1 - t) w) ↑(tb_pos (1 - t) a) ∧ F (pr_word (1 - t) w) ↑(tb_pos (1 - t) a) < ↑(pr_image (pr_word (1 - t) w) (tb_pos (1 - t) a)) + 1
  simp only [pr_key, if_true] at c
  --> c : … ≤ pr_image (pr_word (1 - t) w) (tb_pos (1 - t) (a + n)) + 2 ^ 40 ∧ pr_image (pr_word (1 - t) w) (tb_pos (1 - t) a) < …
  refine (Sure.exp le_rfl).bet ?_
  --> ⊢ Bet (cells (pr_word (1 - t) w) (2 * k + pr_edge t p / 2 ^ 42) q a (a + n - a)) (s * …)
  convert h _ (2 * k + pr_edge t p / 2 ^ 42) q a n ⟨ht, hp, hq, by omega, by omega, ho, (Sane.lt hu (by omega)).trans_le (le _ _ (by omega)),
    ⟨_, by omega, (Nat.div_mul_le_self (pr_edge _ q) _).trans (le _ _ (by omega)), u.trans' (le _ _ (by omega))⟩,
    by fl [c, i a (by omega), i (a + n) (by omega)]⟩ <;> omega

include h0 h1 h in
theorem bet_lap (hk : y0 < 2 ^ 43 + k * 2 ^ 43 ∧ k * 2 ^ 43 ≤ y1 ∧ y0 ≤ y1 ∧ 0 < 2 ^ 43) :
    Bet (lap cells t p s w k y0 y1) (s * ∑ q ∈ range (pr_blocks (1 - t)), own t w k p q) := by
  delta lap
  extract_lets lo last q0
  --> lo last q0 : ℕ
  --> ⊢ Bet (fun d => pr_full t p 0 (pr_cut (1 - t) q0) (s * ↑t) * ∏ q ∈ range (pr_find 1 (1 - t) last + 1 - q0), if (if t = 1 then pr_owner w k p (q0 + q) else pr_owner w k (q0 + q) p) = t then rectangle cells t p s (pr_word (1 - t) w) (2 * k + pr_edge t p / 2 ^ 42) (q0 + q) (max lo (pr_cut (1 - t) (q0 + q))) (min (last + 1) (pr_cut (1 - t) (q0 + q + 1))) (part d q) else 1) …
  have hu := back t; have e := Sane.last hu; have e' := H.ends _ hu
  --> hu : 1 - t < 2;  e : tb_pos (1 - t) (tb_size (1 - t)) = 2 ^ 43
  --> e' : pr_cut (1 - t) 0 = 0 ∧ pr_cut (1 - t) (pr_blocks (1 - t)) = tb_size (1 - t)
  obtain ⟨_, L⟩ : Found _ _ _ lo := find_knot hu _
  --> le✝ : lo ≤ tb_size (1 - t);  L : ∀ j ≤ tb_size (1 - t), j ≤ lo ↔ tb_pos (1 - t) j ≤ y0 - k * 2 ^ 43
  obtain ⟨_, R⟩ : Found _ _ _ last := find_knot hu _
  --> le✝ : last ≤ tb_size (1 - t)
  --> R : ∀ j ≤ tb_size (1 - t), j ≤ last ↔ tb_pos (1 - t) j ≤ min (y1 - k * 2 ^ 43) (2 ^ 43 - 1)
  obtain ⟨_, P⟩ : Found _ _ lo q0 := find_cut hu _
  --> le✝ : q0 ≤ pr_blocks (1 - t);  P : ∀ j ≤ pr_blocks (1 - t), j ≤ q0 ↔ pr_cut (1 - t) j ≤ lo
  obtain ⟨_, Q⟩ := find_cut hu last
  --> le✝ : pr_find 1 (1 - t) last ≤ pr_blocks (1 - t)
  --> Q : ∀ j ≤ pr_blocks (1 - t), j ≤ pr_find 1 (1 - t) last ↔ pr_cut (1 - t) j ≤ last
  clear_value q0 lo last
  generalize pr_find 1 _ last = q1 at *
  --> q1 : ℕ;  le✝ : q1 ≤ pr_blocks (1 - t);  Q : ∀ j ≤ pr_blocks (1 - t), j ≤ q1 ↔ pr_cut (1 - t) j ≤ last
  --> ⊢ Bet (fun d => … * ∏ q ∈ range (q1 + 1 - q0), …) …
  have I (y) := h0 ▸ le_image (word_mem t hw).2 (block_mem ht hp).2.2.2.1 y k
  --> I : ∀ (y : ℕ), ↑y ≤ Fk (pr_word t w) k ↑(pr_edge t (p + 1)) ↔ y + k * 2 ^ 43 ≤ y0
  have A {a b} := area_full (k := k) (a := a) (b := b) ht hp hw h0
  --> A : ∀ {a b : ℕ}, a ≤ b ∧ b ≤ tb_size (1 - t) ∧ (a < b → tb_pos (1 - t) b + k * 2 ^ 43 ≤ y0) → area t p (pr_word (1 - t) w) k a b = pr_diff (1 - t) a b * pr_diff t (pr_cut t p) (pr_cut t (p + 1))
  have Z {a b} := area_zero (k := k) (a := a) (b := b) ht hp hw h1
  --> Z : ∀ {a b : ℕ}, a ≤ b ∧ b ≤ tb_size (1 - t) ∧ (a < b → ¬tb_pos (1 - t) a + k * 2 ^ 43 ≤ y1) → area t p (pr_word (1 - t) w) k a b = 0
  generalize 2 ^ 43 = T at hk e L R I A Z
  --> T : ℕ;  hk : y0 < T + k * T ∧ k * T ≤ y1 ∧ y0 ≤ y1 ∧ 0 < T;  e : tb_pos (1 - t) (tb_size (1 - t)) = T
  --> L : ∀ j ≤ tb_size (1 - t), j ≤ lo ↔ tb_pos (1 - t) j ≤ y0 - k * T
  --> R : ∀ j ≤ tb_size (1 - t), j ≤ last ↔ tb_pos (1 - t) j ≤ min (y1 - k * T) (T - 1)
  --> I : ∀ (y : ℕ), ↑y ≤ Fk (pr_word t w) k ↑(pr_edge t (p + 1)) ↔ y + k * T ≤ y0
  --> A : ∀ {a b : ℕ}, a ≤ b ∧ b ≤ tb_size (1 - t) ∧ (a < b → tb_pos (1 - t) b + k * T ≤ y0) → …
  --> Z : ∀ {a b : ℕ}, a ≤ b ∧ b ≤ tb_size (1 - t) ∧ (a < b → ¬tb_pos (1 - t) a + k * T ≤ y1) → …
  have : lo ≤ last ∧ last < tb_size (1 - t) := by have := L lo; have := R lo; have := R (tb_size (1 - t)); /-> this✝¹ : lo ≤ tb_size (1 - t) → (lo ≤ lo ↔ tb_pos (1 - t) lo ≤ y0 - k * T);  this✝ : lo ≤ tb_size (1 - t) → (lo ≤ last ↔ tb_pos (1 - t) lo ≤ min (y1 - k * T) (T - 1));  this : tb_size (1 - t) ≤ tb_size (1 - t) → (tb_size (1 - t) ≤ last ↔ tb_pos (1 - t) (tb_size (1 - t)) ≤ min (y1 - k * T) (T - 1)) -/ omega
  have : q0 ≤ q1 ∧ q1 < pr_blocks (1 - t) := by have := P q0; have := Q q0; have := Q (pr_blocks (1 - t)); /-> this✝¹ : q0 ≤ pr_blocks (1 - t) → (q0 ≤ q0 ↔ pr_cut (1 - t) q0 ≤ lo);  this✝ : q0 ≤ pr_blocks (1 - t) → (q0 ≤ q1 ↔ pr_cut (1 - t) q0 ≤ last);  this : pr_blocks (1 - t) ≤ pr_blocks (1 - t) → (pr_blocks (1 - t) ≤ q1 ↔ pr_cut (1 - t) (pr_blocks (1 - t)) ≤ last) -/ omega
  replace L (i) (h : 0 < i ∧ i ≤ tb_size (1 - t)) : tb_pos (1 - t) i + k * T ≤ y0 ↔ i ≤ lo := by
    have := (knots hu).le_iff h.2 zero_le; have := L i; /-> this✝ : tb_pos (1 - t) i ≤ tb_pos (1 - t) 0 ↔ i ≤ 0;  this : i ≤ tb_size (1 - t) → (i ≤ lo ↔ tb_pos (1 - t) i ≤ y0 - k * T) -/ omega
  replace R (i) (h : i < tb_size (1 - t)) : tb_pos (1 - t) i + k * T ≤ y1 → i ≤ last := by
    have := (knots hu).le_iff le_rfl h.le; have := R i; /-> this✝ : tb_pos (1 - t) (tb_size (1 - t)) ≤ tb_pos (1 - t) i ↔ tb_size (1 - t) ≤ i;  this : i ≤ tb_size (1 - t) → (i ≤ last ↔ tb_pos (1 - t) i ≤ min (y1 - k * T) (T - 1)) -/ omega
  have B (q) (h : q < pr_blocks (1 - t)) := (block_mem hu h).imp_right (·.1)
  --> B : ∀ q < pr_blocks (1 - t), pr_cut (1 - t) q < pr_cut (1 - t) (q + 1) ∧ pr_cut (1 - t) (q + 1) ≤ tb_size (1 - t)
  have full (q) (h : q < pr_blocks (1 - t)) : pr_edge (1 - t) (q + 1) ≤ Fk (pr_word t w) k (pr_edge t (p + 1)) ↔ q < q0 :=
    ((I _).trans (L (pr_cut (1 - t) (q + 1)) (by have := B q h; omega))).trans (P _ h).symm
  clear hk e
  rw [range_eq_Ico (pr_blocks _), window (tb_val (1 - t) <| pr_cut (1 - t) ·) (pr_diff t (pr_cut t p) (pr_cut t (p + 1)) * t) q0 (q1 + 1 - q0)
    zero_le (by omega)]
  --> ⊢ Bet … (s * ((↑(tb_val (1 - t) (pr_cut (1 - t) q0)) - ↑(tb_val (1 - t) (pr_cut (1 - t) 0))) * (pr_diff t (pr_cut t p) (pr_cut t (p + 1)) * ↑t) + ∑ k_1 ∈ range (q1 + 1 - q0), own t w k p (q0 + k_1)))
  · refine ((Sure.exp le_rfl).bet (.prod (W := fun _ d => ite _ (rectangle _ _ _ _ _ _ _ _ _ d) _) (x := fun q => s * own t w k p (q0 + q)) fun q hq => ?_)).congr
      (by rw [← mul_sum, e'.1, pr_diff.eq_1 _ 0]; /-> ⊢ s * ((… - ↑(tb_val (1 - t) 0)) * … + …) = s * ↑t * ((↑(tb_val (1 - t) (pr_cut (1 - t) q0)) - ↑(tb_val (1 - t) 0)) * pr_diff t (pr_cut t p) (pr_cut t (p + 1))) + s * ∑ i ∈ range (q1 + 1 - q0), own t w k p (q0 + i) -/ ring)
    --> q : ℕ;  hq : q < q1 + 1 - q0
    --> ⊢ Bet (fun d => if … then rectangle cells t p s (pr_word (1 - t) w) (2 * k + pr_edge t p / 2 ^ 42) (q0 + q) (max lo (pr_cut (1 - t) (q0 + q))) … d else 1) (s * own t w k p (q0 + q))
    replace hq : q0 ≤ q0 + q ∧ q0 + q ≤ q1 := by omega
    generalize q0 + q = q at hq
    --> hq : q0 ≤ q ∧ q ≤ q1
    --> ⊢ Bet (fun d => if (if t = 1 then pr_owner w k p q else pr_owner w k q p) = t then rectangle cells t p s (pr_word (1 - t) w) (2 * k + pr_edge t p / 2 ^ 42) q (max lo (pr_cut (1 - t) q)) (min (last + 1) (pr_cut (1 - t) (q + 1))) d else 1) (s * own t w k p q)
    rw [own, if_neg ((full q (by omega)).not.2 (by omega))]
    --> ⊢ Bet … (s * (box t w k p q * if (if t = 1 then pr_owner w k p q else pr_owner w k q p) = t then 1 else 0))
    generalize ite (t = 1) (pr_owner ..) _ = u
    --> u : ℕ  ⊢ Bet (fun d => if u = t then … else 1) (s * (box t w k p q * if u = t then 1 else 0))
    split_ifs
    swap; /-> h✝ : ¬u = t  ⊢ Bet (fun d => 1) (s * (box t w k p q * 0)) -/ exact .one (by simp)
    --> h✝ : u = t  ⊢ Bet (fun d => …) (s * (box t w k p q * 1))
    have := B q (by omega); have := (P (q + 1) (by omega)).not.1 (by omega); have := (Q q (by omega)).1 hq.2
    --> this✝¹ : pr_cut (1 - t) q < pr_cut (1 - t) (q + 1) ∧ pr_cut (1 - t) (q + 1) ≤ tb_size (1 - t)
    --> this✝ : ¬pr_cut (1 - t) (q + 1) ≤ lo;  this : pr_cut (1 - t) q ≤ last
    generalize ha : max lo _ = a, hb : min (last + 1) _ = b
    --> a b : ℕ;  ha : max lo (pr_cut (1 - t) q) = a;  hb : min (last + 1) (pr_cut (1 - t) (q + 1)) = b
    --> ⊢ Bet (fun d => rectangle cells t p s (pr_word (1 - t) w) (2 * k + pr_edge t p / 2 ^ 42) q a b d) (s * (box t w k p q * 1))
    refine (bet_rectangle ht hp hw h (by omega) (by omega)).congr ?_
    --> ⊢ s * (box t w k p q * 1) = s * (pr_diff (1 - t) (pr_cut (1 - t) q) a * pr_diff t (pr_cut t p) (pr_cut t (p + 1))) + s * area t p (pr_word (1 - t) w) k a b
    rw [box, area, int_split (b := b), int_split (b := a), ← area, ← area, ← area, A, @Z b]
    --> ⊢ s * ((… * … + area t p (pr_word (1 - t) w) k a b + 0) * 1) = s * (pr_diff (1 - t) (pr_cut (1 - t) q) a * pr_diff t (pr_cut t p) (pr_cut t (p + 1))) + …
    · ring
    --> ⊢ b ≤ pr_cut (1 - t) (q + 1) ∧ pr_cut (1 - t) (q + 1) ≤ tb_size (1 - t) ∧ (b < pr_cut (1 - t) (q + 1) → ¬tb_pos (1 - t) b + k * T ≤ y1)
    all_goals have := L a; have := R b; omega
  --> ⊢ ∀ (j : ℕ), 0 ≤ j → j < q0 → own t w k p j = (↑(tb_val (1 - t) (pr_cut (1 - t) (j + 1))) - ↑(tb_val (1 - t) (pr_cut (1 - t) j))) * (pr_diff t (pr_cut t p) (pr_cut t (p + 1)) * ↑t)
  · intro q _ hq
    --> q : ℕ;  a✝ : 0 ≤ q;  hq : q < q0
    --> ⊢ own t w k p q = (↑(tb_val (1 - t) (pr_cut (1 - t) (q + 1))) - ↑(tb_val (1 - t) (pr_cut (1 - t) q))) * …
    rw [own, if_pos ((full q (by omega)).2 hq), box, A, mul_assoc, pr_diff]
    --> ⊢ pr_cut (1 - t) q ≤ pr_cut (1 - t) (q + 1) ∧ pr_cut (1 - t) (q + 1) ≤ tb_size (1 - t) ∧ (pr_cut (1 - t) q < pr_cut (1 - t) (q + 1) → tb_pos (1 - t) (pr_cut (1 - t) (q + 1)) + k * T ≤ y0)
    have := B q; have := L (pr_cut (1 - t) (q + 1)); have := P (q + 1); /-> this✝¹ : q < pr_blocks (1 - t) → pr_cut (1 - t) q < pr_cut (1 - t) (q + 1) ∧ pr_cut (1 - t) (q + 1) ≤ tb_size (1 - t);  this✝ : 0 < pr_cut (1 - t) (q + 1) ∧ pr_cut (1 - t) (q + 1) ≤ tb_size (1 - t) → (tb_pos (1 - t) (pr_cut (1 - t) (q + 1)) + k * T ≤ y0 ↔ pr_cut (1 - t) (q + 1) ≤ lo);  this : q + 1 ≤ pr_blocks (1 - t) → (q + 1 ≤ q0 ↔ pr_cut (1 - t) (q + 1) ≤ lo) -/ omega
  --> ⊢ ∀ (j : ℕ), q0 + (q1 + 1 - q0) ≤ j → j < pr_blocks (1 - t) → own t w k p j = 0
  · intro q _ hq
    --> q : ℕ;  a✝ : q0 + (q1 + 1 - q0) ≤ q;  hq : q < pr_blocks (1 - t)  ⊢ own t w k p q = 0
    rw [own, box, Z, zero_mul]
    --> ⊢ pr_cut (1 - t) q ≤ pr_cut (1 - t) (q + 1) ∧ pr_cut (1 - t) (q + 1) ≤ tb_size (1 - t) ∧ (pr_cut (1 - t) q < pr_cut (1 - t) (q + 1) → ¬tb_pos (1 - t) (pr_cut (1 - t) q) + k * T ≤ y1)
    have := B q; have := R (pr_cut (1 - t) q); have := Q q; /-> this✝¹ : q < pr_blocks (1 - t) → pr_cut (1 - t) q < pr_cut (1 - t) (q + 1) ∧ pr_cut (1 - t) (q + 1) ≤ tb_size (1 - t);  this✝ : pr_cut (1 - t) q < tb_size (1 - t) → tb_pos (1 - t) (pr_cut (1 - t) q) + k * T ≤ y1 → pr_cut (1 - t) q ≤ last;  this : q ≤ pr_blocks (1 - t) → (q ≤ q1 ↔ pr_cut (1 - t) q ≤ last) -/ omega

include h in
theorem bet_laps : Bet (laps cells t p s w) (s * ∑ k ∈ range 70, ∑ q ∈ range (pr_blocks (1 - t)), own t w k p q) := by
  delta laps
  --> ⊢ Bet (fun d => have y0 := pr_image (pr_word t w) (pr_edge t (p + 1)); have y1 := pr_image (pr_word t w) (pr_edge t p); ∏ k ∈ range (y1 / 2 ^ 43 + 1 - y0 / 2 ^ 43), lap cells t p s w (y0 / 2 ^ 43 + k) y0 y1 (part d k)) …
  extract_lets y0 y1
  --> y0 y1 : ℕ  ⊢ Bet (fun d => …) …
  obtain ⟨-, -, l, e, -⟩ := block_mem ht hp
  --> l : pr_edge t p < pr_edge t (p + 1);  e : pr_edge t (p + 1) ≤ 2 ^ 43
  have ho := (word_mem t hw).2; have hu := back t; have i := image_spec ho (l.le.trans e)
  --> ho : pr_word t w < 64;  hu : 1 - t < 2
  --> i : ↑(pr_image (pr_word t w) (pr_edge t p)) ≤ F (pr_word t w) ↑(pr_edge t p) ∧ F (pr_word t w) ↑(pr_edge t p) < ↑(pr_image (pr_word t w) (pr_edge t p)) + 1
  have : y0 < y1 + 1 := (Nat.cast_lt (α := ℝ)).1 (by fl [i, image_spec ho e, F_anti (pr_word t w) (Nat.cast_lt.2 l)])
  have : y1 < 70 * 2 ^ 43 := (Nat.cast_lt (α := ℝ)).1 (by fl [i, F_mem ho (cast_fact _) (cast_le (l.le.trans e))])
  have B (q) (h : q ∈ range (pr_blocks (1 - t))) := (block_mem hu (mem_range.1 h)).imp_right fun h => And.intro h.1 (pos_top hu h.1)
  --> B : ∀ q ∈ range (pr_blocks (1 - t)), pr_cut (1 - t) q < pr_cut (1 - t) (q + 1) ∧ pr_cut (1 - t) (q + 1) ≤ tb_size (1 - t) ∧ tb_pos (1 - t) (pr_cut (1 - t) (q + 1)) ≤ 2 ^ 43
  rw [range_eq_Ico 70, window 0 0 (y0 / 2 ^ 43) (y1 / 2 ^ 43 + 1 - y0 / 2 ^ 43) zero_le (by omega), mul_zero, zero_add, mul_sum]
  --> ⊢ Bet … (∑ i ∈ range (y1 / 2 ^ 43 + 1 - y0 / 2 ^ 43), s * ∑ q ∈ range (pr_blocks (1 - t)), own t w (y0 / 2 ^ 43 + i) p q)
  · exact .prod fun k hk => bet_lap ht hp hw rfl rfl h (by omega)
  --> ⊢ ∀ (j : ℕ), 0 ≤ j → j < y0 / 2 ^ 43 → ∑ q ∈ range (pr_blocks (1 - t)), own t w j p q = (0 (j + 1) - 0 j) * 0
  · intro k _ hk
    --> k : ℕ;  a✝ : 0 ≤ k;  hk : k < y0 / 2 ^ 43
    --> ⊢ ∑ q ∈ range (pr_blocks (1 - t)), own t w k p q = (0 (k + 1) - 0 k) * 0
    rw [sum_congr rfl fun q hq => by
      --> q : ℕ;  hq : q ∈ range (pr_blocks (1 - t))  ⊢ own t w k p q = ?m.394 q
      rw [own, if_pos ((le_image ho e (pr_edge ..) _).2 (_ : tb_pos .. + _ ≤ _)), box, area_full ht hp hw rfl, pr_diff] <;> have := B q hq <;> omega,
      ← sum_mul, ← sum_mul, sum_range_sub (tb_val _ <| pr_cut _ · : ℕ → ℝ)]
    --> ⊢ (↑(tb_val (1 - t) (pr_cut (1 - t) (pr_blocks (1 - t)))) - ↑(tb_val (1 - t) (pr_cut (1 - t) 0))) * pr_diff t (pr_cut t p) (pr_cut t (p + 1)) * ↑t = (0 (k + 1) - 0 k) * 0
    simp only [H.ends _ hu, Sane.val hu]
    --> ⊢ (↑(tb_val (1 - t) 0 + 3 * 2 ^ 46 * (1 - t)) - ↑(tb_val (1 - t) 0)) * … * ↑t = (0 (k + 1) - 0 k) * 0
    obtain rfl | rfl : t = 0 ∨ t = 1 := by omega
    --> ⊢ (↑(tb_val (1 - 0) 0 + 3 * 2 ^ 46 * (1 - 0)) - ↑(tb_val (1 - 0) 0)) * pr_diff 0 (pr_cut 0 p) (pr_cut 0 (p + 1)) * ↑0 = (0 (k + 1) - 0 k) * 0
    all_goals simp
  --> ⊢ ∀ (j : ℕ), y0 / 2 ^ 43 + (y1 / 2 ^ 43 + 1 - y0 / 2 ^ 43) ≤ j → j < 70 → ∑ q ∈ range (pr_blocks (1 - t)), own t w j p q = 0
  · exact fun k _ _ => sum_eq_zero fun q hq => mul_eq_zero_of_left (area_zero ht hp hw rfl (by have := B q hq; omega)) _

end

theorem own_add (hp : p < pr_blocks 1) (hq : q < pr_blocks 0) : own 0 w k q p + own 1 w k p q = box 0 w k q p := by
  have e : word (pr_word 1 w) = _ := word_back two_pos w
  --> e : word (pr_word 1 w) = (word (pr_word 0 w)).reverse
  have : box 0 w k q p = box 1 w k p q := int_symm two_pos one_lt_two e k (cut_top two_pos hq) (cut_top one_lt_two hp)
  simp only [own, this, Nat.reduceSub, (Fk_iff e k (pr_edge 0 (q + 1)) (pr_edge 1 (p + 1))).1, pr_owner]
  split_ifs <;> simp_all

theorem total : pair (G 0) (G 1) + ∑ n ∈ range pr_n0, level (G 0) (G 1) n = int 1 0 (tb_size 1) source / 2 ^ 46 +
    (∑ t ∈ range 2, ∑ p ∈ range (pr_blocks t), ∑ w ∈ range pr_words, pr_coef w * ∑ k ∈ range 70, ∑ q ∈ range (pr_blocks (1 - t)), own t w k p q) / 2 ^ 92 := by
  let Φ (m s) := logNorm m (s * 2 ^ 42) + ((G 0).g (Y m s) - tb_val 0 0 / 2 ^ 46)
  have c := (ok two_pos).der_g.cont
  --> c : Continuous (G 0).g
  have e (s) : avg pr_n0 (fun m => (G 0).R (Y m s) + (G 0).om) = ∑ w ∈ range pr_words, pr_coef w * Φ (word (pr_word 1 w)) s := by
    rw [sum_coef (Φ · s), avg_succ, ← avg_sub]
    --> ⊢ … = avg pr_n0 fun w => (Φ (true :: w) s + Φ (false :: w) s) / 2 - Φ w s
    congr 1 with m
    --> m : List Bool  ⊢ (G 0).R (Y m s) + (G 0).om = (Φ (true :: m) s + Φ (false :: m) s) / 2 - Φ m s
    have : phi (Y m s) = drift (act m (vec (1 - s))) := by rw [act_vec, drift_smul (Dw_pos ..).ne' (vec_ne_zero _)]; /-> ⊢ phi (Y m s) = drift (vec (Tw m (1 - s))) -/ rfl
    simp [Φ, logNorm, Table.R, Table.par, setup.src0, this, drift, P, Y_cons]; ring
  have k (w) : ∑ t ∈ range 2, ∑ p ∈ range (pr_blocks t), ∑ k ∈ range 70, ∑ q ∈ range (pr_blocks (1 - t)), own t w k p q =
      int 1 0 (tb_size 1) fun y => ∑ k ∈ range 70, ∑ q ∈ range (pr_blocks 0), block 0 q (Fk (pr_word 1 w) k y) := by
    simp (disch := fun_prop) only [int_sum, sum_comm (t := range 70)]
    --> ⊢ ∑ y ∈ range 70, ∑ x ∈ range 2, ∑ x_1 ∈ range (pr_blocks x), ∑ q ∈ range (pr_blocks (1 - x)), own x w y x_1 q = ∑ x ∈ range 70, ∑ k ∈ range (pr_blocks 0), int 1 0 (tb_size 1) fun x_1 => block 0 k (Fk (pr_word 1 w) x x_1)
    refine sum_congr rfl fun k _ => ?_
    --> k : ℕ;  x✝ : k ∈ range 70
    --> ⊢ ∑ x ∈ range 2, ∑ x_1 ∈ range (pr_blocks x), ∑ q ∈ range (pr_blocks (1 - x)), own x w k x_1 q = ∑ k_1 ∈ range (pr_blocks 0), int 1 0 (tb_size 1) fun x => block 0 k_1 (Fk (pr_word 1 w) k x)
    rw [sum_range_succ, sum_range_one, sum_comm (s := range (pr_blocks 1)), ← sum_add_distrib]
    --> ⊢ ∑ x ∈ range (pr_blocks 0), (∑ q ∈ range (pr_blocks (1 - 0)), own 0 w k x q + ∑ x_1 ∈ range (pr_blocks 1), own 1 w k x_1 x) = …
    exact sum_congr rfl fun q hq => .trans (sum_add_distrib.symm.trans (sum_congr rfl fun p hp => own_add (mem_range.1 hp) (mem_range.1 hq)))
      (sum_blocks one_lt_two _).symm
  rw [setup.sum_level, add_sub_cancel, avg_integral _ fun m => (ok one_lt_two).der_g.bdd.mul
    (((ok two_pos).bdd_R.comp (continuous_Y m).measurable).add (.const _))]
  --> ⊢ (∫ (s : ℝ) in 0..2, avg pr_n0 fun x => (G 1).dg s * ((G 0).R (Y x s) + (G 0).om)) = …
  simp only [avg_const_mul, e, sum_comm (t := range pr_words), ← mul_sum, k]
  --> ⊢ ∫ (s : ℝ) in 0..2, (G 1).dg s * ∑ w ∈ range pr_words, pr_coef w * Φ (word (pr_word 1 w)) s = int 1 0 (tb_size 1) source / 2 ^ 46 + (∑ x ∈ range pr_words, pr_coef x * int 1 0 (tb_size 1) fun y => ∑ k ∈ range 70, ∑ q ∈ range (pr_blocks 0), block 0 q (Fk (pr_word 1 x) k y)) / 2 ^ 92
  rw [integral_dg one_lt_two (by fun_prop)]
  --> ⊢ (int 1 0 (tb_size 1) fun x => ∑ w ∈ range pr_words, pr_coef w * Φ (word (pr_word 1 w)) (x / 2 ^ 42)) / 2 ^ 46 = …
  simp (disch := fun_prop) only [div_eq_inv_mul (int ..), ← int_mul, ← int_sum, ← int_add]
  --> ⊢ (int 1 0 (tb_size 1) fun x => (2 ^ 46)⁻¹ * …) = int 1 0 (tb_size 1) fun y => (2 ^ 46)⁻¹ * source y + (2 ^ 92)⁻¹ * ∑ k ∈ range pr_words, pr_coef k * ∑ k_1 ∈ range 70, ∑ q ∈ range (pr_blocks 0), block 0 q (Fk (pr_word 1 k) k_1 y)
  refine sum_congr rfl fun i hi => congrArg _ (intervalIntegral.integral_congr fun y hy => ?_)
  --> i : ℕ;  hi : i ∈ Ico 0 (tb_size 1);  y : ℝ;  hy : y ∈ Set.uIcc ↑(tb_pos 1 i) ↑(tb_pos 1 (i + 1))
  --> ⊢ (2 ^ 46)⁻¹ * ∑ w ∈ range pr_words, pr_coef w * Φ (word (pr_word 1 w)) (y / 2 ^ 42) = …
  rw [mem_Ico] at hi; rw [Set.uIcc_of_le (pos_le one_lt_two _ _)] at hy
  --> hi : 0 ≤ i ∧ i < tb_size 1;  hy : y ∈ Set.Icc ↑(tb_pos 1 i) ↑(tb_pos 1 (i + 1))
  simp only [source, mul_sum (range pr_words), ← sum_add_distrib]
  --> ⊢ ∑ i ∈ range pr_words, (2 ^ 46)⁻¹ * (pr_coef i * Φ (word (pr_word 1 i)) (y / 2 ^ 42)) = ∑ x ∈ range pr_words, ((2 ^ 46)⁻¹ * (pr_coef x * logNorm (word (pr_word 1 x)) y) + (2 ^ 92)⁻¹ * (pr_coef x * ∑ k ∈ range 70, ∑ q ∈ range (pr_blocks 0), block 0 q (Fk (pr_word 1 x) k y)))
  refine sum_congr rfl fun w hw => ?_
  --> w : ℕ;  hw : w ∈ range pr_words
  --> ⊢ (2 ^ 46)⁻¹ * (pr_coef w * Φ (word (pr_word 1 w)) (y / 2 ^ 42)) = (2 ^ 46)⁻¹ * (pr_coef w * logNorm (word (pr_word 1 w)) y) + (2 ^ 92)⁻¹ * (pr_coef w * ∑ k ∈ range 70, ∑ q ∈ range (pr_blocks 0), block 0 q (Fk (pr_word 1 w) k y))
  have := (F_mem (word_mem 1 (mem_range.1 hw)).2 ((cast_fact _).trans hy.1) (hy.2.trans (cast_le (pos_top one_lt_two hi.2)))).elim (sum_turns 70)
  --> this : ∑ k ∈ range 70, curve 0 0 (tb_size 0) (F (pr_word 1 w) y - ↑k * 2 ^ 43) = 2 ^ 46 * (G 0).g (F (pr_word 1 w) y / 2 ^ 42) - ↑(tb_val 0 0)
  simp only [curve, sum_blocks two_pos] at this
  --> this : ∑ k ∈ range 70, ∑ p ∈ range (pr_blocks 0), ∑ i ∈ Ico (pr_cut 0 p) (pr_cut 0 (p + 1)), slope 0 i * ramp (↑(tb_pos 0 i)) (↑(tb_pos 0 (i + 1))) (F (pr_word 1 w) y - ↑k * 2 ^ 43) = …
  simp only [curve, Fk, this, Φ]; simp [F, Table.g_add_two, per]; /-> ⊢ (2 ^ 46)⁻¹ * (pr_coef w * (logNorm (word (pr_word 1 w)) y + ((G 0).g (Y (word (pr_word 1 w)) (y / 2 ^ 42)) - ↑(tb_val 0 0) / 2 ^ 46))) = … + (2 ^ 92)⁻¹ * (pr_coef w * (2 ^ 46 * (G 0).g (Y (word (pr_word 1 w)) (y / 2 ^ 42)) - ↑(tb_val 0 0))) -/ ring

end
end Pr
end

section -- Pair.Point
/-! The antiderivatives of a block. Positions are in ticks, with the block starting at 2^28, and values in units of 2^-40. -/

namespace Pr
noncomputable section
open Numerics Finset Fx RealAbs

variable {f err : ℝ → ℝ} {a b c d h i m n p r t v A B H : ℕ} {s z σ : ℝ}

theorem le_ok : pr_le a b = 0 ↔ a ≤ b := by simp [pr_le]

theorem lt_ok : pr_lt a b = 0 ↔ a < b := by simp [pr_lt]

theorem floor_abs (a b : ℕ) : |(a / b : ℕ) - a / b| ≤ 1 := by fl

theorem wide_eq (a b : ℕ) : pr_wide a b = a * b / 2 ^ 32 := by
  rw [pr_wide, fx_hi, add_assoc, mul_div]; /-> ⊢ a * (b / 2 ^ 32) + a * (b % 2 ^ 32) / 2 ^ 32 = a * b / 2 ^ 32 -/ simp only [mul_comm a, mul_div]

def Pt (f err : ℝ → ℝ) (H c : ℕ) (z : ℝ) (J : ℕ → ℕ) : Prop := c ≤ 2 ^ 20 → J 2 = 0 → |J 0 - prim f z / 2 ^ 17| ≤ 10 ∧
  |J 1 - (2 ^ 60 + 64 * prim f z + (c - 2 ^ 19) / 2 ^ 24 * (3 * prim (prim f) z / 2 ^ 25 + err z))| ≤ 4 + 20 * H / 2 ^ 13

theorem jet_spec (hf : Continuous f) (hz : z = s + d / 2 ^ 18) (hl : ∀ u, 0 ≤ u → s + u ≤ z → f (s + u) = v + σ * u) (hA : A = 64 * prim f s)
    (hB : |B - 3 * prim (prim f) s / 2 ^ 25 - err z| ≤ 2 + H / 127) (hv : v ≤ 2 ^ 29) (hd : d ≤ H * 2 ^ 18) (hH : H ≤ 2 ^ 22)
    (hm : (31 * 2 ^ 38 ≤ m ∧ m ≤ 2 ^ 48) ∧ |m - (2 ^ 19 * v + σ * d)| ≤ 1) : Pt f err H c z (pr_jet · A B v m d c) := fun hc k => by
  --> ⊢ |↑((fun x => pr_jet x A B v m d c) 0) - prim f z / 2 ^ 17| ≤ 10 ∧ |↑((fun x => pr_jet x A B v m d c) 1) - (2 ^ 60 + 64 * prim f z + (↑c - 2 ^ 19) / 2 ^ 24 * (3 * prim (prim f) z / 2 ^ 25 + err z))| ≤ 4 + 20 * ↑H / 2 ^ 13
  obtain ⟨e1, e2⟩ := prim_line (d := d / 2 ^ 18) hf (by positivity) fun u p q => hl u p (by grw [q, hz])
  --> e1 : prim f (s + ↑d / 2 ^ 18) = prim f s + ↑v * (↑d / 2 ^ 18) + σ / 2 * (↑d / 2 ^ 18) ^ 2
  --> e2 : prim (prim f) (s + ↑d / 2 ^ 18) = prim (prim f) s + prim f s * (↑d / 2 ^ 18) + ↑v / 2 * (↑d / 2 ^ 18) ^ 2 + σ / 2 / 3 * (↑d / 2 ^ 18) ^ 3
  rw [← hz, show prim f s = A / 64 by fl [hA]] at e1 e2
  --> e1 : prim f z = ↑A / 64 + ↑v * (↑d / 2 ^ 18) + σ / 2 * (↑d / 2 ^ 18) ^ 2
  --> e2 : prim (prim f) z = prim (prim f) s + ↑A / 64 * (↑d / 2 ^ 18) + ↑v / 2 * (↑d / 2 ^ 18) ^ 2 + σ / 2 / 3 * (↑d / 2 ^ 18) ^ 3
  simp only [pr_jet, Nat.reduceEqDiff, one_ne_zero, if_true, if_false, le_ok, max_le_iff] at k ⊢
  --> k : A ≤ 18446744073709551615 ∧ B ≤ 18446744073709551615
  --> ⊢ |↑(pr_a A m d) - prim f z / 2 ^ 17| ≤ 10 ∧ |↑(pr_P A B (pr_s A v m d) m d c) - …| ≤ 4 + 20 * ↑H / 2 ^ 13
  replace hH : d ≤ 2 ^ 40 := by omega
  have ha : |pr_a A m d - prim f z / 2 ^ 17| ≤ 10 := by
    rw [pr_a]
    --> ⊢ |↑(A / 2 ^ 23 + d / 2 ^ 8 * (m / 2 ^ 16) / 2 ^ 30) - prim f z / 2 ^ 17| ≤ 10
    fl [e1, hH, hm, mul_abs (floor_abs d (2 ^ 8)) (abs_nat (m / 2 ^ 16)), mul_abs (abs_nat d) (abs_nat (m % 2 ^ 16)), mul_abs (abs_nat d) hm.2,
      congrArg (d * ·) (m.mod_add_div (2 ^ 16)), Nat.mul_le_mul_left d (m.mod_lt (Nat.two_pow_pos 16))]
  have hs : |pr_s A v m d - (A / 2 ^ 22 + prim f z / 2 ^ 17 + d * v / 2 ^ 36)| ≤ 15 := by
    rw [pr_s]; /-> ⊢ |↑(A / 2 ^ 23 * 2 + pr_a A m d + d / 2 ^ 8 * v / 2 ^ 28) - …| ≤ 15 -/ fl [ha, hv, mul_abs (floor_abs d (2 ^ 8)) (abs_nat v)]
  have : pr_s A v m d ≤ m := hm.1.1.trans' (by grw [pr_s, pr_a, k.1, hH, hv, hm.1.2]; /-> ⊢ 18446744073709551615 / 2 ^ 23 * 2 + (18446744073709551615 / 2 ^ 23 + 2 ^ 40 / 2 ^ 8 * (2 ^ 48 / 2 ^ 16) / 2 ^ 30) + 2 ^ 40 / 2 ^ 8 * 2 ^ 29 / 2 ^ 28 ≤ 31 * 2 ^ 38 -/ norm_num)
  have hc : |c - 2 ^ 19| ≤ 2 ^ 19 := by fl [hc]
  simp only [pr_P, pr_mul, mul_div]
  --> ⊢ … ∧ |↑(A + (2 ^ 60 + B * c / 2 ^ 24 + (m + pr_s A v m d * c / 2 ^ 19 - pr_s A v m d) * d / 2 ^ 24 / 128 - B / 32)) - …| ≤ 4 + 20 * ↑H / 2 ^ 13
  generalize pr_s A v m d = S at hs this
  --> S : ℕ;  hs : |↑S - (↑A / 2 ^ 22 + prim f z / 2 ^ 17 + ↑d * ↑v / 2 ^ 36)| ≤ 15;  this : S ≤ m
  --> ⊢ … ∧ |↑(A + (2 ^ 60 + B * c / 2 ^ 24 + (m + S * c / 2 ^ 19 - S) * d / 2 ^ 24 / 128 - B / 32)) - …| ≤ 4 + 20 * ↑H / 2 ^ 13
  have hw : |(m + S * c / 2 ^ 19 - S : ℕ) - (m + S * (c - 2 ^ 19) / 2 ^ 19)| ≤ 1 := by fl
  generalize m + _ - S = w at hw
  --> w : ℕ;  hw : |↑w - (↑m + ↑S * (↑c - 2 ^ 19) / 2 ^ 19)| ≤ 1
  --> ⊢ … ∧ |↑(A + (2 ^ 60 + B * c / 2 ^ 24 + w * d / 2 ^ 24 / 128 - B / 32)) - …| ≤ 4 + 20 * ↑H / 2 ^ 13
  refine ⟨ha, ?_⟩
  --> ⊢ |↑(A + (2 ^ 60 + B * c / 2 ^ 24 + w * d / 2 ^ 24 / 128 - B / 32)) - (2 ^ 60 + 64 * prim f z + (↑c - 2 ^ 19) / 2 ^ 24 * (3 * prim (prim f) z / 2 ^ 25 + err z))| ≤ 4 + 20 * ↑H / 2 ^ 13
  simp only [e1, e2] at hs ⊢
  --> hs : |↑S - (↑A / 2 ^ 22 + (↑A / 64 + ↑v * (↑d / 2 ^ 18) + σ / 2 * (↑d / 2 ^ 18) ^ 2) / 2 ^ 17 + ↑d * ↑v / 2 ^ 36)| ≤ 15
  --> ⊢ |… - (2 ^ 60 + 64 * (↑A / 64 + ↑v * (↑d / 2 ^ 18) + σ / 2 * (↑d / 2 ^ 18) ^ 2) + (↑c - 2 ^ 19) / 2 ^ 24 * (3 * (prim (prim f) s + ↑A / 64 * (↑d / 2 ^ 18) + ↑v / 2 * (↑d / 2 ^ 18) ^ 2 + σ / 2 / 3 * (↑d / 2 ^ 18) ^ 3) / 2 ^ 25 + err z))| ≤ 4 + 20 * ↑H / 2 ^ 13
  fl [hd, mul_abs hc hB, mul_abs (abs_nat d) hw, mul_abs (abs_nat d) hm.2, mul_abs (abs_nat d) (mul_abs hc hs)]

theorem flat_spec (hf : Continuous f) (hz : z = s + d / 2 ^ 18) (hl : ∀ u, s ≤ u → u ≤ z → f u = v) (hA : A = 64 * prim f s)
    (hB : err z = B - 3 * prim (prim f) s / 2 ^ 25) (hv : 2 ^ 24 ≤ v ∧ v ≤ 17 * 2 ^ 24) (hH : 0 < H ∧ H ≤ 2 ^ 22) :
    Pt f err H c z (pr_flat · A B v d c) := by
  have e := prim_line (s := s) (a := v) (b := 0) hf (cast_fact (d / 2 ^ 18)) fun u p q => by rw [hl] <;> fl [p, q, hz]
  --> e : prim f (s + ↑(d / 2 ^ 18)) = prim f s + ↑v * ↑(d / 2 ^ 18) + 0 / 2 * ↑(d / 2 ^ 18) ^ 2 ∧ prim (prim f) (s + ↑(d / 2 ^ 18)) = prim (prim f) s + prim f s * ↑(d / 2 ^ 18) + ↑v / 2 * ↑(d / 2 ^ 18) ^ 2 + 0 / 2 / 3 * ↑(d / 2 ^ 18) ^ 3
  rw [show prim f s = A / 64 by fl [hA]] at e
  --> e : prim f (s + ↑(d / 2 ^ 18)) = ↑A / 64 + ↑v * ↑(d / 2 ^ 18) + 0 / 2 * ↑(d / 2 ^ 18) ^ 2 ∧ prim (prim f) (s + ↑(d / 2 ^ 18)) = prim (prim f) s + ↑A / 64 * ↑(d / 2 ^ 18) + ↑v / 2 * ↑(d / 2 ^ 18) ^ 2 + 0 / 2 / 3 * ↑(d / 2 ^ 18) ^ 3
  simp only [pr_flat, wide_eq]
  --> ⊢ Pt f err H c z fun x => pr_jet x (A + 64 * (d / 2 ^ 18 * v)) (B + 6 * (d / 2 ^ 18) * (A + 32 * (d / 2 ^ 18 * v)) / 2 ^ 32) v (v * 2 ^ 19) (d % 2 ^ 18) c
  exact jet_spec (s := s + (d / 2 ^ 18 : ℕ)) (σ := 0) hf (by fl [hz]) (fun u p q => by rw [hl] <;> fl [p, q]) (by fl [e.1]) (by fl [e.2, hB])
    (by omega) (by omega) hH.2 ⟨by omega, by fl⟩

theorem m_spec (hv : 2 ^ 24 ≤ v ∧ v ≤ 17 * 2 ^ 24) (hr : |r - v| ≤ 2 ^ 20) (hd : d < h * 2 ^ 18) (hh : h ≤ 2 ^ 22) :
    (31 * 2 ^ 38 ≤ pr_m v r h d ∧ pr_m v r h d ≤ 2 ^ 48) ∧ |pr_m v r h d - (2 ^ 19 * v + (r - v) / h * d)| ≤ 1 := by
  have k := mul_abs hr (abs_nat d)
  --> k : |(↑r - ↑v) * ↑d| ≤ 2 ^ 20 * ↑d
  have : r < 2 ^ 64 := by fl [hr, hv]
  simp only [pr_m]
  --> ⊢ (31 * 2 ^ 38 ≤ (v - 2 ^ 19) * 2 ^ 19 + op__wadd (wr_mul (op__wsub r v) d) (h * 2 ^ 38) / h % 2 ^ 40 ∧ (v - 2 ^ 19) * 2 ^ 19 + op__wadd (wr_mul (op__wsub r v) d) (h * 2 ^ 38) / h % 2 ^ 40 ≤ 2 ^ 48) ∧ |↑((v - 2 ^ 19) * 2 ^ 19 + op__wadd (wr_mul (op__wsub r v) d) (h * 2 ^ 38) / h % 2 ^ 40) - (2 ^ 19 * ↑v + (↑r - ↑v) / ↑h * ↑d)| ≤ 1
  generalize e : op__wadd _ _ = N
  --> N : ℕ;  e : op__wadd (wr_mul (op__wsub r v) d) (h * 2 ^ 38) = N
  --> ⊢ (31 * 2 ^ 38 ≤ (v - 2 ^ 19) * 2 ^ 19 + N / h % 2 ^ 40 ∧ (v - 2 ^ 19) * 2 ^ 19 + N / h % 2 ^ 40 ≤ 2 ^ 48) ∧ |↑((v - 2 ^ 19) * 2 ^ 19 + N / h % 2 ^ 40) - (2 ^ 19 * ↑v + (↑r - ↑v) / ↑h * ↑d)| ≤ 1
  replace e : (N : ℝ) = (r - v) * d + h * 2 ^ 38 := by rw [← e]; clear e; /-> ⊢ ↑(op__wadd (wr_mul (op__wsub r v) d) (h * 2 ^ 38)) = (↑r - ↑v) * ↑d + ↑h * 2 ^ 38 -/ wr Wr.eq [k, hd, hh]
  replace k : N / h ≤ 2 ^ 39 := Nat.div_le_of_le_mul (by fl [e, k, hd])
  have f := floor_abs N h
  --> f : |↑(N / h) - ↑N / ↑h| ≤ 1
  generalize _ / h = x at k f
  --> x : ℕ;  k : x ≤ 2 ^ 39;  f : |↑x - ↑N / ↑h| ≤ 1
  --> ⊢ (31 * 2 ^ 38 ≤ (v - 2 ^ 19) * 2 ^ 19 + x % 2 ^ 40 ∧ (v - 2 ^ 19) * 2 ^ 19 + x % 2 ^ 40 ≤ 2 ^ 48) ∧ |↑((v - 2 ^ 19) * 2 ^ 19 + x % 2 ^ 40) - (2 ^ 19 * ↑v + (↑r - ↑v) / ↑h * ↑d)| ≤ 1
  have : 0 < h := by omega
  rw [Nat.mod_eq_of_lt (by omega)]
  --> ⊢ (31 * 2 ^ 38 ≤ (v - 2 ^ 19) * 2 ^ 19 + x ∧ (v - 2 ^ 19) * 2 ^ 19 + x ≤ 2 ^ 48) ∧ |↑((v - 2 ^ 19) * 2 ^ 19 + x) - (2 ^ 19 * ↑v + (↑r - ↑v) / ↑h * ↑d)| ≤ 1
  exact ⟨by omega, f.trans_eq' (congrArg _ (by push_cast [e, Nat.cast_sub (show 2 ^ 19 ≤ v by omega), -Nat.reducePow]; /-> ⊢ ↑x - ((↑r - ↑v) * ↑d + ↑h * 2 ^ 38) / ↑h = (↑v - 2 ^ 19) * 2 ^ 19 + ↑x - (2 ^ 19 * ↑v + (↑r - ↑v) / ↑h * ↑d) -/ field))⟩

theorem v_mem (a b : ℕ) : 2 ^ 24 ≤ pr_v a b ∧ pr_v a b ≤ 17 * 2 ^ 24 := by simp only [pr_v]; /-> ⊢ 2 ^ 24 ≤ op__wadd (tb_bits a / 2 ^ 32) b % 2 ^ 28 + 2 ^ 24 ∧ op__wadd (tb_bits a / 2 ^ 32) b % 2 ^ 28 + 2 ^ 24 ≤ 17 * 2 ^ 24 -/ omega

theorem wsub_add (h : op__wsub a b < c) (k : b + c ≤ 2 ^ 64) : a = b + op__wsub a b := by
  have := wsub_lt h k
  --> this : b ≤ a ∧ a < b + c
  rw [wsub_eq] <;> omega

def Good (q c h w l : ℕ) : Prop := h < 2 ^ 22 → w < 2 ^ 20 →
  (fx_dp q ≤ h ∧ fx_jump q ≤ w ∧ 2 ^ 21 ≤ (pr_v q c + 241 * 2 ^ 20) % 2 ^ 28) ∧ fx_jump q ≤ l * fx_dp q

theorem Good.mono (g : Good i c h a b) (k : H < 2 ^ 22 → A < 2 ^ 20 → h ≤ H ∧ a ≤ A ∧ b ≤ B) : Good i c H A B := fun p q =>
  have ⟨x, y, z⟩ := k p q
  (g (x.trans_lt p) (y.trans_lt q)).imp (.imp x.trans' (.imp_left y.trans')) (Nat.mul_le_mul_right _ z).trans'

def Seen (q c s : ℕ) : Prop := Good q c (pr_field 0 s) (pr_field 1 s) (pr_field 2 s)

theorem scan_spec (g : Good i c h a b ∨ p ≤ i ∧ i ≤ p + n) : Seen i c (pr_scan n p c h a b) := by
  induction n using Nat.strong_induction_on generalizing p h a b with | _ n ih
  --> ih : ∀ m < n, ∀ {a b h p : ℕ}, Good i c h a b ∨ p ≤ i ∧ i ≤ p + m → Seen i c (pr_scan m p c h a b)
  rw [pr_scan, pr_flag, pr_lip]
  generalize x : @ite ℕ _ (_) _ (max h _) = H, y : max a _ = A, z : @ite ℕ _ (_) b _ = B
  --> H A B : ℕ;  x : (if (pr_v p c + 241 * 2 ^ 20) % 2 ^ 28 < 2 ^ 21 then 2 ^ 23 else max h (fx_dp p)) = H
  --> y : max a (fx_jump p) = A
  --> z : (if fx_jump p ≤ b % 2 ^ 32 * fx_dp p then b else max b (fx_jump p / fx_dp p + 1)) = B
  --> ⊢ Seen i c (if n ≠ 0 then pr_scan (n - 1) (p + 1) c H A B else min H (2 ^ 23) + min A (2 ^ 21) * 2 ^ 24 + B * 2 ^ 46)
  have l : b ≤ B := by fl [z]
  replace g : Good i c H A B ∨ p + 1 ≤ i ∧ i ≤ p + n := by
    obtain g | ⟨g, k⟩ := g
    --> g : Good i c h a b
    · exact .inl (g.mono fun p _ => by fl [x, y, l, p])
    --> g : p ≤ i;  k : i ≤ p + n
    refine g.eq_or_lt.imp ?_ (⟨·, k⟩)
    --> ⊢ p = i → Good i c H A B
    rintro rfl q -
    --> ih : ∀ m < n, ∀ {a b h p_1 : ℕ}, Good p c h a b ∨ p_1 ≤ p ∧ p ≤ p_1 + m → Seen p c (pr_scan m p_1 c h a b)
    --> g : p ≤ p;  k : p ≤ p + n;  q : H < 2 ^ 22
    --> ⊢ (fx_dp p ≤ H ∧ fx_jump p ≤ A ∧ 2 ^ 21 ≤ (pr_v p c + 241 * 2 ^ 20) % 2 ^ 28) ∧ fx_jump p ≤ B * fx_dp p
    refine ⟨by fl [x, y, q], ?_⟩
    --> ⊢ fx_jump p ≤ B * fx_dp p
    split_ifs at z with e
    --> e : fx_jump p ≤ b % 2 ^ 32 * fx_dp p;  z : b = B
    · grw [e, Nat.mod_le, l]
    --> e : ¬fx_jump p ≤ b % 2 ^ 32 * fx_dp p;  z : max b (fx_jump p / fx_dp p + 1) = B
    · exact (Nat.lt_mul_of_div_lt (le_sup_right.trans z.le) (Bd.dp_mem p).1).le
  clear x y z
  split_ifs with e
  --> e : n ≠ 0  ⊢ Seen i c (pr_scan (n - 1) (p + 1) c H A B)
  · exact ih _ (by omega) (g.imp_right (by omega))
  --> e : ¬n ≠ 0  ⊢ Seen i c (min H (2 ^ 23) + min A (2 ^ 21) * 2 ^ 24 + B * 2 ^ 46)
  · exact (g.resolve_right (by omega)).mono (by simp only [pr_field, Nat.reduceEqDiff, one_ne_zero, if_true, if_false]; clear * -; /-> ⊢ … % 2 ^ 24 < 2 ^ 22 → (min H (2 ^ 23) + min A (2 ^ 21) * 2 ^ 24 + B * 2 ^ 46) / 2 ^ 24 % 2 ^ 22 < 2 ^ 20 → H ≤ (min H (2 ^ 23) + min A (2 ^ 21) * 2 ^ 24 + B * 2 ^ 46) % 2 ^ 24 ∧ A ≤ (min H (2 ^ 23) + min A (2 ^ 21) * 2 ^ 24 + B * 2 ^ 46) / 2 ^ 24 % 2 ^ 22 ∧ B ≤ (min H (2 ^ 23) + min A (2 ^ 21) * 2 ^ 24 + B * 2 ^ 46) / 2 ^ 46 -/ omega)

theorem survey_spec (g : Seen i c a ∨ p ≤ i ∧ i < p + n) : Seen i c (pr_survey n p c a) := by
  induction n using Nat.strong_induction_on generalizing p a with | _ n ih
  --> ih : ∀ m < n, ∀ {a p : ℕ}, Seen i c a ∨ p ≤ i ∧ i < p + m → Seen i c (pr_survey m p c a)
  rw [pr_survey]
  --> ⊢ Seen i c (if n = 0 then a else pr_survey (n - 1024) (p + 1024) c (pr_scan (min n 1024 - 1) p c (pr_field 0 a) (pr_field 1 a) (pr_field 2 a)))
  split_ifs with e
  --> e : n = 0  ⊢ Seen i c a
  · exact g.resolve_right (by omega)
  --> e : ¬n = 0  ⊢ Seen i c (pr_survey (n - 1024) (p + 1024) c …)
  · exact ih _ (by omega) (or_iff_not_imp_right.2 fun _ => scan_spec (g.imp_right (by omega)))

/-- Cell `i` of a fast block, at word `k`. -/
structure Step (t p i k : ℕ) : Prop where
  pos : 0 < pr_len k
  len : tb_pos t (i + 1) = tb_pos t i + pr_len k
  diff : pr_diff t i (i + 1) = 64 * (pr_rise k (k + 1) - 2 ^ 20)
  val : (pr_v (k + 1) (pr_cv t p) - pr_v k (pr_cv t p) : ℝ) = pr_rise k (k + 1) - 2 ^ 20
  long : pr_len k ≤ pr_max 0 t p
  tall : |pr_rise k (k + 1) - 2 ^ 20| ≤ pr_max 1 t p
  steep : |pr_rise k (k + 1) - 2 ^ 20| ≤ pr_max 2 t p * pr_len k
  top : pr_max 0 t p ≤ 2 ^ 22
  first : pr_x (tb_first t + pr_cut t p) (pr_cx t p) = 2 ^ 28 ∧ max (pr_cx t p) (pr_cv t p) < 2 ^ 32

def Points (t p n stop A B : ℕ) (point : ℕ → ℕ → ℕ → ℕ) : Prop := ∃ f err, Lip (pr_max 2 t p) f ∧ Lip 2 err ∧
  (∀ z, block t p z = 64 * (f (2 ^ 28 - pr_edge t p + z) - pr_v (tb_first t + pr_cut t p) (pr_cv t p))) ∧
  (∀ z c : ℕ, Pt f err (pr_max 0 t p) c (z / 2 ^ 18) (point · z c)) ∧ (∀ z c, point 2 z c = point 2 z 0) ∧ (∀ z, |err z + n * 0.6| ≤ n * 0.6) ∧
  (stop : ℝ) = 2 ^ 28 - pr_edge t p + pr_edge t (p + 1) ∧ A = 64 * prim f stop ∧ err stop = B - 3 * prim (prim f) stop / 2 ^ 25

variable [Has.prw] (ht : t < 2) (hp : p < pr_blocks t) (hs : 0 < pr_stat t p)
include ht hp hs

theorem step_spec (h : pr_cut t p ≤ a ∧ a + i < pr_cut t (p + 1)) : Step t p (a + i) (tb_first t + a + i) := by
  have hi := h.2.trans_le (cut_top ht hp)
  --> hi : a + i < tb_size t
  obtain ⟨k, e⟩ : _ ∧ pr_stat t p = _ := (ite_ne_right_iff.1 hs.ne').elim fun k _ => ⟨k, if_pos k⟩
  --> k : pr_field 0 (pr_survey (pr_cut t (p + 1) - pr_cut t p) (tb_first t + pr_cut t p) (pr_cv t p) 0) < 2 ^ 22 ∧ pr_field 1 (pr_survey (pr_cut t (p + 1) - pr_cut t p) (tb_first t + pr_cut t p) (pr_cv t p) 0) < 2 ^ 20 ∧ pr_x (tb_first t + pr_cut t p) (pr_cx t p) = 2 ^ 28 ∧ max (pr_cx t p) (pr_cv t p) < 2 ^ 32
  --> e : pr_stat t p = pr_survey (pr_cut t (p + 1) - pr_cut t p) (tb_first t + pr_cut t p) (pr_cv t p) 0
  have g : Seen (tb_first t + (a + i)) (pr_cv t p) (pr_stat t p) := e ▸ survey_spec (.inr (by clear * - h; /-> ⊢ tb_first t + pr_cut t p ≤ tb_first t + (a + i) ∧ tb_first t + (a + i) < tb_first t + pr_cut t p + (pr_cut t (p + 1) - pr_cut t p) -/ omega))
  simp only [← e, Seen, ← pr_max.eq_1] at k g
  --> k : pr_max 0 t p < 2 ^ 22 ∧ pr_max 1 t p < 2 ^ 20 ∧ …
  --> g : Good (tb_first t + (a + i)) (pr_cv t p) (pr_max 0 t p) (pr_max 1 t p) (pr_max 2 t p)
  obtain ⟨k0, k1, k2⟩ := k
  --> k0 : pr_max 0 t p < 2 ^ 22;  k1 : pr_max 1 t p < 2 ^ 20
  --> k2 : pr_x (tb_first t + pr_cut t p) (pr_cx t p) = 2 ^ 28 ∧ max (pr_cx t p) (pr_cv t p) < 2 ^ 32
  obtain ⟨⟨l, u, v⟩, u'⟩ := g k0 k1
  --> u' : fx_jump (tb_first t + (a + i)) ≤ pr_max 2 t p * fx_dp (tb_first t + (a + i))
  --> l : fx_dp (tb_first t + (a + i)) ≤ pr_max 0 t p;  u : fx_jump (tb_first t + (a + i)) ≤ pr_max 1 t p
  --> v : 2 ^ 21 ≤ (pr_v (tb_first t + (a + i)) (pr_cv t p) + 241 * 2 ^ 20) % 2 ^ 28
  have b0 := Bd.bits_lt ht hi.le; have b1 := (Bd.no_fault ht hi).2.1
  --> b0 : tb_bits (tb_first t + (a + i)) < 2 ^ 64;  b1 : tb_bits (tb_first t + (a + i) + 1) < 2 ^ 64
  obtain ⟨x, y, -⟩ := Bd.word_step ht hi
  --> x : tb_pos t (a + i + 1) = tb_pos t (a + i) + fx_dp (tb_first t + (a + i))
  --> y : tb_val t (a + i + 1) + 2 ^ 37 = tb_val t (a + i) + 64 * fx_dv (tb_first t + (a + i))
  obtain ⟨x0, y0⟩ := Bd.word_eq ht hi.le
  --> x0 : tb_bits (tb_first t + (a + i)) % 2 ^ 32 = tb_pos t (a + i) % 2 ^ 32
  --> y0 : tb_bits (tb_first t + (a + i)) / 2 ^ 32 % 2 ^ 32 * 64 = tb_val t (a + i) % 2 ^ 38
  obtain ⟨x1, y1⟩ := Bd.word_eq (i := a + i + 1) ht hi
  --> x1 : tb_bits (tb_first t + (a + i + 1)) % 2 ^ 32 = tb_pos t (a + i + 1) % 2 ^ 32
  --> y1 : tb_bits (tb_first t + (a + i + 1)) / 2 ^ 32 % 2 ^ 32 * 64 = tb_val t (a + i + 1) % 2 ^ 38
  rw [← add_assoc] at x1 y1
  --> x1 : tb_bits (tb_first t + (a + i) + 1) % 2 ^ 32 = tb_pos t (a + i + 1) % 2 ^ 32
  --> y1 : tb_bits (tb_first t + (a + i) + 1) / 2 ^ 32 % 2 ^ 32 * 64 = tb_val t (a + i + 1) % 2 ^ 38
  have lt := Sane.lt ht hi; have d := diff_eq ht hi
  --> lt : tb_pos t (a + i) < tb_pos t (a + i + 1)
  --> d : pr_diff t (a + i) (a + i + 1) = 64 * (↑(fx_dv (tb_first t + (a + i))) - 2 ^ 31)
  rw [add_assoc]
  --> ⊢ Step t p (a + i) (tb_first t + (a + i))
  generalize tb_first t + (a + i) = w at *
  --> w : ℕ;  g : Good w (pr_cv t p) (pr_max 0 t p) (pr_max 1 t p) (pr_max 2 t p)
  --> u' : fx_jump w ≤ pr_max 2 t p * fx_dp w;  l : fx_dp w ≤ pr_max 0 t p;  u : fx_jump w ≤ pr_max 1 t p
  --> v : 2 ^ 21 ≤ (pr_v w (pr_cv t p) + 241 * 2 ^ 20) % 2 ^ 28;  b0 : tb_bits w < 2 ^ 64
  --> b1 : tb_bits (w + 1) < 2 ^ 64;  x : tb_pos t (a + i + 1) = tb_pos t (a + i) + fx_dp w
  --> y : tb_val t (a + i + 1) + 2 ^ 37 = tb_val t (a + i) + 64 * fx_dv w
  --> x0 : tb_bits w % 2 ^ 32 = tb_pos t (a + i) % 2 ^ 32
  --> y0 : tb_bits w / 2 ^ 32 % 2 ^ 32 * 64 = tb_val t (a + i) % 2 ^ 38
  --> x1 : tb_bits (w + 1) % 2 ^ 32 = tb_pos t (a + i + 1) % 2 ^ 32
  --> y1 : tb_bits (w + 1) / 2 ^ 32 % 2 ^ 32 * 64 = tb_val t (a + i + 1) % 2 ^ 38
  --> d : pr_diff t (a + i) (a + i + 1) = 64 * (↑(fx_dv w) - 2 ^ 31)  ⊢ Step t p (a + i) w
  have J := (Bd.jump_spec w).2.ge
  --> J : |↑(fx_dv w) - 2 ^ 31| ≤ ↑(fx_jump w)
  have c := k2.2
  --> c : max (pr_cx t p) (pr_cv t p) < 2 ^ 32
  have e : pr_len w = fx_dp w := by rw [pr_len, wsub_eq b1 b0]; clear * - x x0 x1 l k0 b0; /-> ⊢ (2 ^ 64 + tb_bits (w + 1) - tb_bits w) % 2 ^ 64 % 2 ^ 22 = fx_dp w -/ omega
  have s : fx_dv w < 2 ^ 31 + 2 ^ 20 ∧ 2 ^ 31 ≤ fx_dv w + 2 ^ 20 := by fl [u, k1, J]
  have r : pr_rise w (w + 1) + 2 ^ 31 = fx_dv w + 2 ^ 20 ∧ pr_v (w + 1) (pr_cv t p) + 2 ^ 31 = pr_v w (pr_cv t p) + fx_dv w := by
    clear * - y y0 y1 s b0 b1 v c
    simp (disch := omega) only [pr_rise, pr_v, wsub_eq, wadd_eq] at v ⊢
    --> v : 2 ^ 21 ≤ ((tb_bits w / 2 ^ 32 + pr_cv t p) % 2 ^ 64 % 2 ^ 28 + 2 ^ 24 + 241 * 2 ^ 20) % 2 ^ 28
    --> ⊢ ((2 ^ 64 + tb_bits (w + 1) / 2 ^ 32 - tb_bits w / 2 ^ 32) % 2 ^ 64 + 2 ^ 20) % 2 ^ 64 % 2 ^ 21 + 2 ^ 31 = fx_dv w + 2 ^ 20 ∧ (tb_bits (w + 1) / 2 ^ 32 + pr_cv t p) % 2 ^ 64 % 2 ^ 28 + 2 ^ 24 + 2 ^ 31 = (tb_bits w / 2 ^ 32 + pr_cv t p) % 2 ^ 64 % 2 ^ 28 + 2 ^ 24 + fx_dv w
    constructor <;> omega
  exact ⟨e ▸ (Bd.dp_mem w).1, e ▸ x, by fl [d, r], by fl [r], e ▸ l, by fl [u, r, J], by rw [e]; fl [u', r, J], k0.le, k2⟩

theorem points {k0 cx cv : ℕ} {A B hint : ℕ → ℕ} {inner point : ℕ → ℕ → ℕ → ℕ} (hn : n = pr_cut t (p + 1) - pr_cut t p)
    (hk : k0 = tb_first t + pr_cut t p) (hx : cx = pr_cx t p) (hv : cv = pr_cv t p)
    (hA : A = pr_block.A k0 cv (pr_v k0 cv * 2 ^ 34)) (hB : B = pr_block.B k0 cv (pr_v k0 cv * 2 ^ 34))
    (hi : ∀ e z c, inner e z c = let k := hint z; let j := op__wsub k k0; let x := op__wsub z (pr_x k cx * 2 ^ 18)
      let m := pr_m (pr_v k cv) (pr_v (k + 1) cv) (pr_len k) x; let y := pr_jet e (A j) (B j) (pr_v k cv) m x c
      if e < 2 then y else if e = 2 then y + pr_lt j n + pr_lt (x / 2 ^ 18) (pr_len k) else m)
    (ho : ∀ e z c, point e z c = if z < 2 ^ 46 then pr_flat e 0 0 (pr_v k0 cv) z c else if z < pr_x (k0 + n) cx * 2 ^ 18 then inner e z c else
      pr_flat e (A n) (B n) (pr_v (k0 + n) cv) (z - pr_x (k0 + n) cx * 2 ^ 18) c) :
    (∀ z c, inner 2 z c = 0 → ∀ e, point e z c = inner e z c) ∧ Points t p n (pr_x (k0 + n) cx) (A n) (B n) point := by
  obtain ⟨n0, top, -, -, -, long⟩ := block_mem ht hp
  --> n0 : pr_cut t p < pr_cut t (p + 1);  top : pr_cut t (p + 1) ≤ tb_size t
  --> long : pr_edge t (p + 1) ≤ pr_edge t p + 2 ^ 29
  have S (j) (hj : j < n) : Step t p (pr_cut t p + j) (k0 + j) := hk ▸ step_spec ht hp hs (by omega)
  have S0 := S 0 (by omega)
  --> S0 : Step t p (pr_cut t p + 0) (k0 + 0)
  obtain ⟨X, hX⟩ : ∃ X : ℕ → ℝ, ∀ j, pr_x (k0 + j) cx = X j := ⟨_, fun _ => rfl⟩
  have pos (j) (hj : j ≤ n) : X j = 2 ^ 28 - pr_edge t p + tb_pos t (pr_cut t p + j) ∧ 2 ^ 28 ≤ X j := by
    have a : pr_edge t p ≤ tb_pos t (pr_cut t p + j) ∧ tb_pos t (pr_cut t p + j) ≤ pr_edge t (p + 1) := by constructor <;> apply (knots ht).le <;> omega
    suffices pr_x (k0 + j) cx + pr_edge t p = 2 ^ 28 + tb_pos t (pr_cut t p + j) by fl [this, hX j, a]
    have b := S0.first
    --> b : pr_x (tb_first t + pr_cut t p) (pr_cx t p) = 2 ^ 28 ∧ max (pr_cx t p) (pr_cv t p) < 2 ^ 32
    have c (i) (h : i ≤ tb_size t) : pr_x (tb_first t + i) (pr_cx t p) = (tb_pos t i + pr_cx t p) % 2 ^ 32 := by
      rw [pr_x, wadd_eq (Bd.bits_lt ht h) (by fl [b.2])]; have := (Bd.word_eq ht h).1; clear * - this; /-> this : tb_bits (tb_first t + i) % 2 ^ 32 = tb_pos t i % 2 ^ 32  ⊢ (tb_bits (tb_first t + i) + pr_cx t p) % 2 ^ 64 % 2 ^ 32 = (tb_pos t i + pr_cx t p) % 2 ^ 32 -/ omega
    simp (disch := omega) only [c, hk, hx, add_assoc, ← pr_edge.eq_1] at b ⊢
    --> b : (pr_edge t p + pr_cx t p) % 2 ^ 32 = 2 ^ 28 ∧ max (pr_cx t p) (pr_cv t p) < 2 ^ 32
    --> ⊢ (tb_pos t (pr_cut t p + j) + pr_cx t p) % 2 ^ 32 + pr_edge t p = 2 ^ 28 + tb_pos t (pr_cut t p + j)
    clear * - a b long; omega
  have X0 : X 0 = 2 ^ 28 := (pos 0 zero_le).1.trans (sub_add_cancel ..)
  have dX (j) (hj : j < n) : X (j + 1) = X j + pr_len (k0 + j) := by
    rw [(pos _ hj).1, (pos j hj.le).1, Nat.add_succ]; /-> ⊢ 2 ^ 28 - ↑(pr_edge t p) + ↑(tb_pos t (pr_cut t p + j).succ) = 2 ^ 28 - ↑(pr_edge t p) + ↑(tb_pos t (pr_cut t p + j)) + ↑(pr_len (k0 + j)) -/ fl [(S j hj).len]
  have lt (j) (hj : j < n) : X j < X (j + 1) := by fl [dX j hj, (S j hj).pos]
  have F := pl_spec (V := fun j => pr_v (k0 + j) cv) (cast_fact (pr_max 2 t p)) fun j hj =>
    ⟨lt j hj, by rw [hv, ← add_assoc, (S j hj).val, dX j hj, add_sub_cancel_left]; /-> j : ℕ;  hj : j < n  ⊢ |↑(pr_rise (k0 + j) (k0 + j + 1)) - 2 ^ 20| ≤ ↑(pr_max 2 t p) * ↑(pr_len (k0 + j)) -/ exact (S j hj).steep⟩
  --> F : PL X (fun j => ↑(pr_v (k0 + j) cv)) n (↑(pr_max 2 t p)) (pl X (fun j => ↑(pr_v (k0 + j) cv)) n)
  generalize hf : pl X _ n = f at F
  --> f : ℝ → ℝ;  hf : pl X (fun j => ↑(pr_v (k0 + j) cv)) n = f
  --> F : PL X (fun j => ↑(pr_v (k0 + j) cv)) n (↑(pr_max 2 t p)) f
  have cf := (F.lip (cast_fact _)).cont
  --> cf : Continuous f
  have P0 := prim_line (s := 0) (a := pr_v k0 cv) (b := 0) (d := 2 ^ 28) cf (by simp) fun u _ h => by simp [F.left, X0, h]
  --> P0 : prim f (0 + 2 ^ 28) = prim f 0 + ↑(pr_v k0 cv) * 2 ^ 28 + 0 / 2 * (2 ^ 28) ^ 2 ∧ prim (prim f) (0 + 2 ^ 28) = prim (prim f) 0 + prim f 0 * 2 ^ 28 + ↑(pr_v k0 cv) / 2 * (2 ^ 28) ^ 2 + 0 / 2 / 3 * (2 ^ 28) ^ 3
  have zero (f) : prim f 0 = 0 := intervalIntegral.integral_same
  simp only [zero, zero_add] at P0
  --> P0 : prim f (2 ^ 28) = ↑(pr_v k0 cv) * 2 ^ 28 + 0 / 2 * (2 ^ 28) ^ 2 ∧ prim (prim f) (2 ^ 28) = 0 * 2 ^ 28 + ↑(pr_v k0 cv) / 2 * (2 ^ 28) ^ 2 + 0 / 2 / 3 * (2 ^ 28) ^ 3
  have P (j) (hj : j < n) := prim_line cf (cast_fact (pr_len (k0 + j))) fun u a b => F.cell j hj u a (by fl [b, dX j hj])
  have K (j) (hj : j < n) : op__wsub (op__wadd k0 (j + 1)) 1 % 2 ^ 32 = k0 + j := by
    have : k0 + n ≤ 2 ^ 32 := by fl [hk, hn, top, n0, (Has.fxw.ends t ht).1]
    clear * - this hj; rw [wadd_eq, wsub_eq] <;> omega
  have eA (j) (hj : j ≤ n) : A j = 64 * prim f (X j) := by
    induction j with rw [hA, pr_block.A]
    --> hj : 0 ≤ n
    --> ⊢ ↑(if 0 = 0 then pr_v k0 cv * 2 ^ 34 else pr_block.A k0 cv (pr_v k0 cv * 2 ^ 34) (0 - 1) + pr_len (op__wsub (op__wadd k0 0) 1 % 2 ^ 32) * (pr_v (op__wsub (op__wadd k0 0) 1 % 2 ^ 32) cv + pr_v (op__wsub (op__wadd k0 0) 1 % 2 ^ 32 + 1) cv) * 32) = 64 * prim f (X 0)
    | zero => rw [if_pos rfl, X0, P0.1]; push_cast; /-> ⊢ ↑(pr_v k0 cv) * 17179869184 = 64 * (↑(pr_v k0 cv) * 2 ^ 28 + 0 / 2 * (2 ^ 28) ^ 2) -/ ring
    | succ j ih =>
      --> ih : j ≤ n → ↑(A j) = 64 * prim f (X j);  hj : j + 1 ≤ n
      --> ⊢ ↑(if j + 1 = 0 then pr_v k0 cv * 2 ^ 34 else pr_block.A k0 cv (pr_v k0 cv * 2 ^ 34) (j + 1 - 1) + pr_len (op__wsub (op__wadd k0 (j + 1)) 1 % 2 ^ 32) * (pr_v (op__wsub (op__wadd k0 (j + 1)) 1 % 2 ^ 32) cv + pr_v (op__wsub (op__wadd k0 (j + 1)) 1 % 2 ^ 32 + 1) cv) * 32) = 64 * prim f (X (j + 1))
      have := (S j hj).pos
      --> this : 0 < pr_len (k0 + j)
      rw [← hA, K j hj, dX j hj, (P j hj).1]; simp [ih (by omega), dX j hj, add_assoc]; /-> ⊢ 64 * prim f (X j) + ↑(pr_len (k0 + j)) * (↑(pr_v (k0 + j) cv) + ↑(pr_v (k0 + (j + 1)) cv)) * 32 = 64 * (prim f (X j) + (↑(pr_v (k0 + j) cv) * ↑(pr_len (k0 + j)) + (↑(pr_v (k0 + (j + 1)) cv) - ↑(pr_v (k0 + j) cv)) / ↑(pr_len (k0 + j)) / 2 * ↑(pr_len (k0 + j)) ^ 2)) -/ field
  obtain ⟨ε, hε⟩ : ∃ ε : ℕ → ℝ, ∀ j, ε j = B j - 3 * prim (prim f) (X j) / 2 ^ 25 := ⟨_, fun _ => rfl⟩
  have eB' (j) (hj : j < n) : ε (j + 1) - ε j ∈ Set.Icc (-1 - 3 * pr_len (k0 + j) / 2 ^ 26 : ℝ) 0 := by
    have k (a b h : ℕ) : (pr_mul (a / 32 * 3 + b) h (2 ^ 26) - (a / 32 * 3 + b) / 2 ^ 26 * h : ℝ) ∈ Set.Icc (-1 - 3 * h / 2 ^ 26 : ℝ) 0 := by
      rw [pr_mul, mul_div, Set.mem_Icc]; /-> ⊢ -1 - 3 * ↑h / 2 ^ 26 ≤ ↑((a / 32 * 3 + b) * h / 2 ^ 26) - (↑a / 32 * 3 + ↑b) / 2 ^ 26 * ↑h ∧ ↑((a / 32 * 3 + b) * h / 2 ^ 26) - (↑a / 32 * 3 + ↑b) / 2 ^ 26 * ↑h ≤ 0 -/ fl [mul_abs (show |(a / 32 : ℕ) - a / 32 + 1 / 2| ≤ 1 / 2 by fl) (abs_nat h)]
    have := (S j hj).pos
    --> this : 0 < pr_len (k0 + j)
    rw [hε, hε, hB, pr_block.B, K j hj, if_neg j.succ_ne_zero, Nat.add_sub_cancel, sub_sub_sub_comm, Nat.cast_add, add_sub_cancel_left]
    --> ⊢ ↑(pr_mul (pr_block.A k0 cv (pr_v k0 cv * 2 ^ 34) j / 32 * 3 + pr_len (k0 + j) * (2 * pr_v (k0 + j) cv + pr_v (k0 + j + 1) cv)) (pr_len (k0 + j)) (2 ^ 26)) - (3 * prim (prim f) (X (j + 1)) / 2 ^ 25 - 3 * prim (prim f) (X j) / 2 ^ 25) ∈ …
    refine Set.mem_of_eq_of_mem (congrArg _ ?_) (k ..)
    --> ⊢ … - 3 * prim (prim f) (X j) / 2 ^ 25 = (↑(pr_block.A k0 cv (pr_v k0 cv * 2 ^ 34) j) / 32 * 3 + ↑(pr_len (k0 + j) * (2 * pr_v (k0 + j) cv + pr_v (k0 + j + 1) cv))) / 2 ^ 26 * ↑(pr_len (k0 + j))
    rw [← hA, dX j hj, (P j hj).2, eA j hj.le, dX j hj, add_sub_cancel_left, add_assoc k0]; push_cast; /-> ⊢ 3 * (prim (prim f) (X j) + prim f (X j) * ↑(pr_len (k0 + j)) + ↑(pr_v (k0 + j) cv) / 2 * ↑(pr_len (k0 + j)) ^ 2 + (↑(pr_v (k0 + (j + 1)) cv) - ↑(pr_v (k0 + j) cv)) / ↑(pr_len (k0 + j)) / 2 / 3 * ↑(pr_len (k0 + j)) ^ 3) / 2 ^ 25 - 3 * prim (prim f) (X j) / 2 ^ 25 = (64 * prim f (X j) / 32 * 3 + ↑(pr_len (k0 + j)) * (2 * ↑(pr_v (k0 + j) cv) + ↑(pr_v (k0 + (j + 1)) cv))) / 2 ^ 26 * ↑(pr_len (k0 + j)) -/ field
  have eB (j) (hj : j < n) : |ε (j + 1) - ε j| ≤ 1 + pr_len (k0 + j) / 2 ^ 24 := by fl [(eB' j hj).1, (eB' j hj).2]
  have G := pl_spec (V := ε) zero_le_two fun j hj => ⟨lt j hj, by fl [eB j hj, dX j hj, (S j hj).pos]⟩
  --> G : PL X ε n 2 (pl X ε n)
  have ε0 : ε 0 = 0 := by rw [hε, hB, pr_block.B, if_pos rfl, Nat.mul_div_assoc _ (by simp), X0, P0.2]; norm_num; /-> ⊢ ↑(pr_v k0 cv) * 1073741824 * 3 - 3 * (↑(pr_v k0 cv) / 2 * 72057594037927936) / 33554432 = 0 -/ ring
  have small (z) : |pl X ε n z + n * 0.6| ≤ n * 0.6 := by
    grw [pl, ε0, zero_add, show (n * 0.6 : ℝ) = ∑ _ ∈ range n, 0.6 by simp, ← sum_add_distrib, abs_sum_le_sum_abs]
    --> ⊢ ∑ i ∈ range n, |(ε (i + 1) - ε i) / (X (i + 1) - X i) * ramp (X i) (X (i + 1)) z + 0.6| ≤ ∑ x ∈ range n, 0.6
    refine sum_le_sum fun j hj => ?_
    --> j : ℕ;  hj : j ∈ range n
    --> ⊢ |(ε (j + 1) - ε j) / (X (j + 1) - X j) * ramp (X j) (X (j + 1)) z + 0.6| ≤ 0.6
    rw [mem_range] at hj; have l := sub_pos.2 (lt j hj); have ⟨a, b⟩ := eB' j hj
    --> hj : j < n;  l : 0 < X (j + 1) - X j;  a : -1 - 3 * ↑(pr_len (k0 + j)) / 2 ^ 26 ≤ ε (j + 1) - ε j
    --> b : ε (j + 1) - ε j ≤ 0
    have : 0 ≤ ramp (X j) (X (j + 1)) z / (X (j + 1) - X j) ∧ ramp (X j) (X (j + 1)) z / (X (j + 1) - X j) ≤ 1 := by
      rw [le_div_iff₀ l, div_le_one l]; clear * - l; simp only [ramp, min_def]; /-> ⊢ (0 * (X (j + 1) - X j) ≤ (if X (j + 1) ≤ z then X (j + 1) else z) - if X j ≤ z then X j else z) ∧ ((if X (j + 1) ≤ z then X (j + 1) else z) - if X j ≤ z then X j else z) ≤ X (j + 1) - X j -/ split_ifs <;> constructor <;> linarith
    grw [pr_len, Nat.mod_lt _ (Nat.two_pow_pos 22)] at a; rw [div_mul_comm, abs_le]
    --> a : -1 - 3 * ↑(2 ^ 22) / 2 ^ 26 < ε (j + 1) - ε j
    --> ⊢ -0.6 ≤ ramp (X j) (X (j + 1)) z / (X (j + 1) - X j) * (ε (j + 1) - ε j) + 0.6 ∧ ramp (X j) (X (j + 1)) z / (X (j + 1) - X j) * (ε (j + 1) - ε j) + 0.6 ≤ 0.6
    push_cast at a; /-> a : -1 - 3 * 4194304 / 2 ^ 26 < ε (j + 1) - ε j -/ constructor <;> nlinarith only [this.1, this.2, a, b]
  generalize pl X ε n = err at G small
  --> err : ℝ → ℝ;  G : PL X ε n 2 err;  small : ∀ (z : ℝ), |err z + ↑n * 0.6| ≤ ↑n * 0.6
  have I (z c) (h : inner 2 z c = 0) : (2 ^ 46 ≤ z ∧ z < pr_x (k0 + n) cx * 2 ^ 18) ∧ Pt f err (pr_max 0 t p) c (z / 2 ^ 18) (inner · z c) := by
    simp only [hi, lt_irrefl, if_false, if_true, Nat.add_eq_zero_iff, lt_ok, Nat.div_lt_iff_lt_mul (Nat.two_pow_pos _)] at h
    --> h : (pr_jet 2 (A (op__wsub (hint z) k0)) (B (op__wsub (hint z) k0)) (pr_v (hint z) cv) (pr_m (pr_v (hint z) cv) (pr_v (hint z + 1) cv) (pr_len (hint z)) (op__wsub z (pr_x (hint z) cx * 2 ^ 18))) (op__wsub z (pr_x (hint z) cx * 2 ^ 18)) c = 0 ∧ op__wsub (hint z) k0 < n) ∧ op__wsub z (pr_x (hint z) cx * 2 ^ 18) < pr_len (hint z) * 2 ^ 18
    obtain ⟨⟨h, hj⟩, h1⟩ := h
    --> h1 : op__wsub z (pr_x (hint z) cx * 2 ^ 18) < pr_len (hint z) * 2 ^ 18
    --> h : pr_jet 2 (A (op__wsub (hint z) k0)) (B (op__wsub (hint z) k0)) (pr_v (hint z) cv) (pr_m (pr_v (hint z) cv) (pr_v (hint z + 1) cv) (pr_len (hint z)) (op__wsub z (pr_x (hint z) cx * 2 ^ 18))) (op__wsub z (pr_x (hint z) cx * 2 ^ 18)) c = 0
    --> hj : op__wsub (hint z) k0 < n
    have e := wsub_add hj (by fl [hk, hn, top, n0, (Has.fxw.ends t ht).1])
    --> e : hint z = k0 + op__wsub (hint z) k0
    have h0 := wsub_add h1 (by rw [pr_x, pr_len]; /-> ⊢ op__wadd (tb_bits (hint z)) cx % 2 ^ 32 * 2 ^ 18 + op__wsub (tb_bits (hint z + 1)) (tb_bits (hint z)) % 2 ^ 22 * 2 ^ 18 ≤ 2 ^ 64 -/ fl)
    --> h0 : z = pr_x (hint z) cx * 2 ^ 18 + op__wsub z (pr_x (hint z) cx * 2 ^ 18)
    simp only [Pt, hi, Nat.two_pos, Nat.one_lt_two, if_true]
    generalize op__wsub _ k0 = j, op__wsub z _ = d at h h0 h1 hj e ⊢
    --> j d : ℕ
    --> h : pr_jet 2 (A j) (B j) (pr_v (hint z) cv) (pr_m (pr_v (hint z) cv) (pr_v (hint z + 1) cv) (pr_len (hint z)) d) d c = 0
    --> h0 : z = pr_x (hint z) cx * 2 ^ 18 + d;  h1 : d < pr_len (hint z) * 2 ^ 18;  hj : j < n
    --> e : hint z = k0 + j  ⊢ (long)
    simp only [e] at h h0 h1 ⊢
    --> h : pr_jet 2 (A j) (B j) (pr_v (k0 + j) cv) (pr_m (pr_v (k0 + j) cv) (pr_v (k0 + j + 1) cv) (pr_len (k0 + j)) d) d c = 0
    --> h0 : z = pr_x (k0 + j) cx * 2 ^ 18 + d;  h1 : d < pr_len (k0 + j) * 2 ^ 18  ⊢ (long)
    have s := S j hj; have dX := dX j hj
    --> s : Step t p (pr_cut t p + j) (k0 + j);  dX : X (j + 1) = X j + ↑(pr_len (k0 + j))  ⊢ (long)
    have hz : z / 2 ^ 18 = X j + d / 2 ^ 18 := by fl [h0, hX j]
    refine ⟨by rify; fl [hz, h1, hX n, dX, F.le _ hj, (pos j hj.le).2], fun hc _ => jet_spec cf hz (fun u a b => ?_) (eA j hj.le) ?_
      ((v_mem ..).2.trans (by simp)) (by grw [h1, s.long]) s.top (m_spec (v_mem ..) (by rw [hv, s.val, pr_rise]; fl) h1 (s.long.trans s.top)) hc h⟩
    --> hc : c ≤ 2 ^ 20
    --> x✝ : (if 2 < 2 then pr_jet 2 (A j) (B j) (pr_v (k0 + j) cv) (pr_m (pr_v (k0 + j) cv) (pr_v (k0 + j + 1) cv) (pr_len (k0 + j)) d) d c else pr_jet 2 (A j) (B j) (pr_v (k0 + j) cv) (pr_m (pr_v (k0 + j) cv) (pr_v (k0 + j + 1) cv) (pr_len (k0 + j)) d) d c + pr_lt j n + pr_lt (d / 2 ^ 18) (pr_len (k0 + j))) = 0
    --> u : ℝ;  a : 0 ≤ u;  b : X j + u ≤ ↑z / 2 ^ 18
    --> ⊢ f (X j + u) = ↑(pr_v (k0 + j) cv) + (↑(pr_v (k0 + j + 1) cv) - ↑(pr_v (k0 + j) cv)) / ↑(pr_len (k0 + j)) * u
    · rw [F.cell j hj u a (by fl [b, hz, dX, h1]), dX, add_sub_cancel_left, ← add_assoc k0]
    --> hc : c ≤ 2 ^ 20
    --> x✝ : (if 2 < 2 then pr_jet 2 (A j) (B j) (pr_v (k0 + j) cv) (pr_m (pr_v (k0 + j) cv) (pr_v (k0 + j + 1) cv) (pr_len (k0 + j)) d) d c else pr_jet 2 (A j) (B j) (pr_v (k0 + j) cv) (pr_m (pr_v (k0 + j) cv) (pr_v (k0 + j + 1) cv) (pr_len (k0 + j)) d) d c + pr_lt j n + pr_lt (d / 2 ^ 18) (pr_len (k0 + j))) = 0
    --> ⊢ |↑(B j) - 3 * prim (prim f) (X j) / 2 ^ 25 - err (↑z / 2 ^ 18)| ≤ 2 + ↑(pr_max 0 t p) / 127
    · rw [← hε, hz, G.cell j hj _ (by positivity) (by fl [dX, h1]), dX, add_sub_cancel_left]
      --> ⊢ |ε j - (ε j + (ε (j + 1) - ε j) / ↑(pr_len (k0 + j)) * (↑d / 2 ^ 18))| ≤ 2 + ↑(pr_max 0 t p) / 127
      rw [div_mul_comm, div_right_comm]
      --> ⊢ |ε j - (ε j + ↑d / ↑(pr_len (k0 + j)) / 2 ^ 18 * (ε (j + 1) - ε j))| ≤ 2 + ↑(pr_max 0 t p) / 127
      fl [s.long, mul_abs (eB j hj) (show |d / pr_len (k0 + j)| ≤ 2 ^ 18 from
        (abs_of_nonneg (by positivity)).trans_le (div_le_of_le_mul₀ (cast_fact _) (by simp) (by fl [h1])))]
  refine ⟨fun z c h e => by rw [ho, if_neg (I z c h).1.1.not_gt, if_pos (I z c h).1.2],
    f, err, F.lip (cast_fact _), G.lip zero_le_two, fun z => ?_, fun z c => ?_, by simp [ho, hi, pr_flat, pr_jet], small,
    hX n ▸ ⟨(pos n le_rfl).1.trans (by rw [hn, Nat.add_sub_cancel' n0.le]; rfl), eA n le_rfl, by rw [G.right _ le_rfl, hε]⟩⟩
  --> z : ℝ
  --> ⊢ block t p z = 64 * (f (2 ^ 28 - ↑(pr_edge t p) + z) - ↑(pr_v (tb_first t + pr_cut t p) (pr_cv t p)))
  · rw [← hf, pl, ← hk, ← hv, add_zero, add_sub_cancel_left, block, curve, sum_Ico_eq_sum_range, mul_sum]
    --> ⊢ ∑ k ∈ range (pr_cut t (p + 1) - pr_cut t p), slope t (pr_cut t p + k) * ramp (↑(tb_pos t (pr_cut t p + k))) (↑(tb_pos t (pr_cut t p + k + 1))) z = ∑ i ∈ range n, 64 * ((↑(pr_v (k0 + (i + 1)) cv) - ↑(pr_v (k0 + i) cv)) / (X (i + 1) - X i) * ramp (X i) (X (i + 1)) (2 ^ 28 - ↑(pr_edge t p) + z))
    refine sum_congr (by rw [hn]) fun j hj => ?_
    --> j : ℕ;  hj : j ∈ range n
    --> ⊢ slope t (pr_cut t p + j) * ramp (↑(tb_pos t (pr_cut t p + j))) (↑(tb_pos t (pr_cut t p + j + 1))) z = 64 * ((↑(pr_v (k0 + (j + 1)) cv) - ↑(pr_v (k0 + j) cv)) / (X (j + 1) - X j) * ramp (X j) (X (j + 1)) (2 ^ 28 - ↑(pr_edge t p) + z))
    rw [mem_range] at hj
    --> hj : j < n
    simp only [slope, ramp, pos j hj.le, pos (j + 1) hj, min_add_add_left, add_sub_add_left_eq_sub, hv, ← add_assoc, (S j hj).val, (S j hj).diff]; /-> ⊢ 64 * (↑(pr_rise (k0 + j) (k0 + j + 1)) - 2 ^ 20) / (↑(tb_pos t (pr_cut t p + j + 1)) - ↑(tb_pos t (pr_cut t p + j))) * (min (↑(tb_pos t (pr_cut t p + j + 1))) z - min (↑(tb_pos t (pr_cut t p + j))) z) = 64 * ((↑(pr_rise (k0 + j) (k0 + j + 1)) - 2 ^ 20) / (↑(tb_pos t (pr_cut t p + j + 1)) - ↑(tb_pos t (pr_cut t p + j))) * (min (↑(tb_pos t (pr_cut t p + j + 1))) z - min (↑(tb_pos t (pr_cut t p + j))) z)) -/ ring
  --> z c : ℕ  ⊢ Pt f err (pr_max 0 t p) c (↑z / 2 ^ 18) fun x => point x z c
  have hH := And.intro (S0.pos.trans_le S0.long) S0.top
  --> hH : 0 < pr_max 0 t p ∧ pr_max 0 t p ≤ 2 ^ 22
  simp only [ho]
  --> ⊢ Pt f err (pr_max 0 t p) c (↑z / 2 ^ 18) fun x => if z < 2 ^ 46 then pr_flat x 0 0 (pr_v k0 cv) z c else if z < pr_x (k0 + n) cx * 2 ^ 18 then inner x z c else pr_flat x (A n) (B n) (pr_v (k0 + n) cv) (z - pr_x (k0 + n) cx * 2 ^ 18) c
  split_ifs with h0 h1
  --> h0 : z < 2 ^ 46  ⊢ Pt f err (pr_max 0 t p) c (↑z / 2 ^ 18) fun x => pr_flat x 0 0 (pr_v k0 cv) z c
  · refine flat_spec cf (zero_add _).symm (fun u _ h => F.left u (by fl [h, h0, X0])) (by simp [zero]) ?_ (v_mem ..) hH
    --> ⊢ err (↑z / 2 ^ 18) = ↑0 - 3 * prim (prim f) 0 / 2 ^ 25
    rw [G.left _ (by fl [h0, X0]), ε0, zero]; /-> ⊢ 0 = ↑0 - 3 * 0 / 2 ^ 25 -/ simp
  --> h0 : ¬z < 2 ^ 46;  h1 : z < pr_x (k0 + n) cx * 2 ^ 18
  --> ⊢ Pt f err (pr_max 0 t p) c (↑z / 2 ^ 18) fun x => inner x z c
  · exact fun hc h => (I z c h).2 hc h
  --> h0 : ¬z < 2 ^ 46;  h1 : ¬z < pr_x (k0 + n) cx * 2 ^ 18
  --> ⊢ Pt f err (pr_max 0 t p) c (↑z / 2 ^ 18) fun x => …
  · rw [not_lt] at h1
    --> h1 : pr_x (k0 + n) cx * 2 ^ 18 ≤ z
    exact flat_spec cf (by fl [hX n]) (fun u h _ => F.right u h) (eA n le_rfl) (by rw [G.right _ (by fl [h1, hX n]), hε]) (v_mem ..) hH

end
end Pr
end

section -- Pair.Image
/-! The images of the knots, and the error of one cell. -/

namespace Pr
noncomputable section
open Numerics Fx RealAbs

variable {a b c h i j m o p t u v x y y0 y1 z0 c1 rho bend dz dc C D E D0 D1 : ℕ} {S ρ : ℝ}

theorem floor_inv (a b : ℕ) : |(a / b : ℕ) - a * (b : ℝ)⁻¹| ≤ 1 := floor_abs a b

theorem series_spec (hu : u < 2 ^ 30) (hv : v < 2 ^ 30) (h1 : c1 < 2 ^ 51) (h2 : rho < 2 ^ 46) (hc : |c1 - S| ≤ 2) (hρ : |rho - ρ| ≤ 1) :
    letI T c := pr_times c rho
    |pr_map u v c1 (T c1) (T (T c1)) (T (T (T c1))) (T (T (T (T c1)))) + 0.5 - S * u / 2 ^ 32 * (1 - ρ * v / 2 ^ 82)⁻¹| ≤ T (T (T (T (T c1)))) / 3 + 4.5 := by
  replace hv := (abs_nat v).trans (cast_le hv.le)
  --> hv : |↑v| ≤ ↑(2 ^ 30)
  have e : |ρ * v / 2 ^ 82| ≤ 1 / 64 := by fl [mul_abs (show |ρ| ≤ 2 ^ 46 by fl [hρ, h2]) hv]
  have p : 0 < 1 - ρ * v / 2 ^ 82 := by fl [e]
  obtain ⟨p, q⟩ := And.intro (inv_pos.2 p) (mul_inv_cancel₀ p.ne')
  --> p : 0 < (1 - ρ * ↑v / 2 ^ 82)⁻¹;  q : (1 - ρ * ↑v / 2 ^ 82) * (1 - ρ * ↑v / 2 ^ 82)⁻¹ = 1
  generalize (1 - _ : ℝ)⁻¹ = W at p q ⊢
  --> W : ℝ;  p : 0 < W;  q : (1 - ρ * ↑v / 2 ^ 82) * W = 1  ⊢ |… - S * ↑u / 2 ^ 32 * W| ≤ …
  have w : |W| ≤ 1.02 := by fl [p, q, mul_abs e (abs_of_pos p).le]
  have step (c H : ℕ) (E : ℝ) (k : pr_times c rho < 2 ^ 51 → |H - pr_times c rho * W| ≤ E) (h : c < 2 ^ 51) :
      |(c + H * v / 2 ^ 30 : ℕ) - c * W| ≤ E + 2.6 := by
    have : |pr_times c rho - c * ρ / 2 ^ 52| ≤ 1.51 := by rw [pr_times, wide_eq]; /-> ⊢ |↑(c * rho / 2 ^ 32 / 2 ^ 20) - ↑c * ρ / 2 ^ 52| ≤ 1.51 -/ fl [mul_abs (abs_nat c) hρ, h]
    fl [mul_abs hv (k (by rw [pr_times, wide_eq]; have := Nat.mul_lt_mul'' h h2; omega)), mul_abs hv (mul_abs w this), congrArg ((c : ℝ) * ·) q]
  have := step c1 _ _ (step _ _ _ (step _ _ _ (step _ _ _ (step _ 0 _ fun _ =>
    (mul_abs (abs_nat (pr_times _ rho)) w).trans_eq' (by rw [Nat.cast_zero, zero_sub, abs_neg]))))) h1
  --> this : |↑(c1 + (pr_times c1 rho + (pr_times (pr_times c1 rho) rho + (pr_times (pr_times (pr_times c1 rho) rho) rho + (pr_times (pr_times (pr_times (pr_times c1 rho) rho) rho) rho + 0 * v / 2 ^ 30) * v / 2 ^ 30) * v / 2 ^ 30) * v / 2 ^ 30) * v / 2 ^ 30) - ↑c1 * W| ≤ ↑(pr_times (pr_times (pr_times (pr_times (pr_times c1 rho) rho) rho) rho) rho) * 1.02 + 2.6 + 2.6 + 2.6 + 2.6 + 2.6
  have k (a b : ℕ) : a / 2 ^ 30 * v + (a % 2 ^ 30 + b) * v / 2 ^ 30 = (a + b) * v / 2 ^ 30 := by
    rw [← Nat.mul_add_div (Nat.two_pow_pos _), ← mul_assoc, ← add_mul, ← add_assoc, Nat.div_add_mod]
  simp only [k, pr_map, pr_mul, mul_div, zero_mul, Nat.zero_div, add_zero] at this ⊢
  --> this : |↑(c1 + (pr_times c1 rho + (pr_times (pr_times c1 rho) rho + (… + … * v / 2 ^ 30) * v / 2 ^ 30) * v / 2 ^ 30) * v / 2 ^ 30) - ↑c1 * W| ≤ …
  --> ⊢ |↑((c1 + (pr_times c1 rho + (pr_times (pr_times c1 rho) rho + (pr_times (pr_times (pr_times c1 rho) rho) rho + pr_times (pr_times (pr_times (pr_times c1 rho) rho) rho) rho * v / 2 ^ 30) * v / 2 ^ 30) * v / 2 ^ 30) * v / 2 ^ 30) * u / 2 ^ 32) + 0.5 - S * ↑u / 2 ^ 32 * W| ≤ ↑(pr_times (pr_times (pr_times (pr_times (pr_times c1 rho) rho) rho) rho) rho) / 3 + 4.5
  generalize c1 + _ = H at this ⊢
  --> H : ℕ;  this : |↑H - ↑c1 * W| ≤ …  ⊢ |↑(H * u / 2 ^ 32) + 0.5 - S * ↑u / 2 ^ 32 * W| ≤ …
  replace hu := (abs_nat u).trans (cast_le hu.le)
  --> hu : |↑u| ≤ ↑(2 ^ 30)
  fl [mul_abs hu this, mul_abs hu (mul_abs w hc)]

/-- A knot with norm `N` and image `z`, computed as `x`. `S` is the norm's slope. -/
structure Knot (S : ℝ) (E D c dz dc : ℕ) (N z : ℝ) (x : ℕ) : Prop where
  pos : |x / 2 ^ 18 - z| ≤ dz / 2 ^ 18
  den : E ≤ N ∧ N ≤ D
  bend : |3 * (c - 2 ^ 19) / 2 ^ 56 - S * N / 2 ^ 104| ≤ dc / 2 ^ 56

def Knots (t p o j E D c dz dc y1 y0 : ℕ) (image : ℕ → ℕ) : Prop := ∃ S : ℝ,
  (∀ x y : ℝ, y1 ≤ x ∧ x ≤ y0 → y1 ≤ y ∧ y ≤ y0 → den o j x = den o j y + S * (x - y) ∧
    pt o j x = pt o j y + 2 ^ 104 * (y - x) / (den o j x * den o j y)) ∧
  ∀ i y, y1 ≤ y ∧ y ≤ y0 → tb_bits i % 2 ^ 32 = y % 2 ^ 32 → Knot S E D c dz dc (den o j y) (2 ^ 28 - pr_edge t p + pt o j y) (image i)

theorem knots_spec [Has.prw] (h : Near o j y1 y0) (short : y0 ≤ y1 + 2 ^ 29) (hz : 0 < pr_end t p o j y0) (big : 2 ^ 46 < E)
    (g1 : c1 < 2 ^ 51) (g2 : rho < 2 ^ 46) (hb : bend ≤ 2 ^ 19) (h0 : D0 = pr_D o y0 j) (h1 : D1 = pr_D o y1 j)
    (hD : D = max D0 D1) (hE : E = min D0 D1) (hm : m = (2 ^ 30 - 1) / (y0 - y1)) (hC : C = (D - E) / (y0 - y1))
    (hr : rho = pr_div (C * 2 ^ 40) D 7 / m) (hc : c1 = pr_div (pr_div (2 ^ 60) D0 8) D 8 / (4 * m)) :
    letI T c := pr_times c rho
    Knots t p o j E D (if D1 < D0 then 2 ^ 19 + bend else 2 ^ 19 - bend) (T (T (T (T (T c1)))) / 3 + 6)
      (max (pr_wide C D / 2 ^ 16 + 1 - 3 * bend) (3 * bend - pr_wide C E / 2 ^ 16)) y1 y0 fun i =>
      pr_z i y0 m (if D1 < D0 then 0 else (y0 - y1) * m) (if D1 < D0 then 1 else 2 ^ 30 - 1) (pr_end t p o j y0 + 1)
        c1 (T c1) (T (T c1)) (T (T (T c1))) (T (T (T (T c1)))) := by
  obtain ⟨S, -, k⟩ := h.affine
  --> S : ℤ
  --> k : ∀ (x y : ℝ), ↑y1 ≤ x ∧ x ≤ ↑y0 → ↑y1 ≤ y ∧ y ≤ ↑y0 → den o j x = den o j y + ↑S * (x - y) ∧ pt o j x = pt o j y + 2 ^ 104 * (y - x) / (den o j x * den o j y)
  refine ⟨S, k, fun i y hy hi => ?_⟩
  --> i y : ℕ;  hy : y1 ≤ y ∧ y ≤ y0;  hi : tb_bits i % 2 ^ 32 = y % 2 ^ 32
  --> ⊢ Knot (↑S) E D … … … (den o j ↑y) (2 ^ 28 - ↑(pr_edge t p) + pt o j ↑y) ((fun i => …) i)
  have l := h.lt
  --> l : y1 < y0
  obtain ⟨e0, z⟩ := h.spec ⟨l.le, le_rfl⟩
  --> e0 : ↑(pr_D o y0 j) = den o j ↑y0;  z : pr_point o y0 j = pt o j ↑y0
  have e1 := h1 ▸ (h.spec ⟨le_rfl, l.le⟩).1
  --> e1 : ↑D1 = den o j ↑y1
  replace k (x y : ℕ) (h : (y1 ≤ x ∧ x ≤ y0) ∧ y1 ≤ y ∧ y ≤ y0) := k x y (mod_cast h.1) (mod_cast h.2)
  --> k : ∀ (x y : ℕ), (y1 ≤ x ∧ x ≤ y0) ∧ y1 ≤ y ∧ y ≤ y0 → den o j ↑x = den o j ↑y + ↑S * (↑x - ↑y) ∧ pt o j ↑x = pt o j ↑y + 2 ^ 104 * (↑y - ↑x) / (den o j ↑x * den o j ↑y)
  obtain ⟨k0, kz⟩ := k y y0 ⟨hy, l.le, le_rfl⟩
  --> k0 : den o j ↑y = den o j ↑y0 + ↑S * (↑y - ↑y0)
  --> kz : pt o j ↑y = pt o j ↑y0 + 2 ^ 104 * (↑y0 - ↑y) / (den o j ↑y * den o j ↑y0)
  replace k := (k y1 y0 ⟨⟨le_rfl, l.le⟩, l.le, le_rfl⟩).1
  --> k : den o j ↑y1 = den o j ↑y0 + ↑S * (↑y1 - ↑y0)
  simp only [← e0, ← h0, ← e1] at k k0 kz
  --> k : ↑D1 = ↑D0 + ↑S * (↑y1 - ↑y0);  k0 : den o j ↑y = ↑D0 + ↑S * (↑y - ↑y0)
  --> kz : pt o j ↑y = pt o j ↑y0 + 2 ^ 104 * (↑y0 - ↑y) / (den o j ↑y * ↑D0)
  replace z : |pr_end t p o j y0 + 0.5 - 2 ^ 18 * (2 ^ 28 - pr_edge t p + pt o j y0)| ≤ 0.5 := by
    rw [← z, pr_end, Nat.cast_sub (Nat.sub_pos_iff_lt.1 hz).le, div_eq, pr_point]
    --> ⊢ |↑(pr_N o y0 j * 64 ^ 10 / pr_D o y0 j + j % 2 * 2 ^ 60) - ↑((2 ^ 42 - 2 ^ 28 + pr_edge t p) * 2 ^ 18) + 0.5 - 2 ^ 18 * (2 ^ 28 - ↑(pr_edge t p) + (↑(pr_N o y0 j) / ↑(pr_D o y0 j) + ↑(j % 2) - 1) * ↑(2 ^ 42))| ≤ 0.5
    clear * -; fl [mul_div_right_comm (pr_N o y0 j : ℝ) (64 ^ 10) (pr_D o y0 j)]
  clear e0 e1 h0 h1 hz h
  obtain ⟨b, rfl⟩ := exists_add_of_le hy.1
  --> b : ℕ;  hy : y1 ≤ y1 + b ∧ y1 + b ≤ y0;  hi : tb_bits i % 2 ^ 32 = (y1 + b) % 2 ^ 32
  --> k0 : den o j ↑(y1 + b) = ↑D0 + ↑S * (↑(y1 + b) - ↑y0)
  --> kz : pt o j ↑(y1 + b) = pt o j ↑y0 + 2 ^ 104 * (↑y0 - ↑(y1 + b)) / (den o j ↑(y1 + b) * ↑D0)
  --> ⊢ Knot (↑S) E D … … … (den o j ↑(y1 + b)) (2 ^ 28 - ↑(pr_edge t p) + pt o j ↑(y1 + b)) …
  obtain ⟨a, rfl⟩ := exists_add_of_le hy.2
  --> a : ℕ;  short : y1 + b + a ≤ y1 + 2 ^ 29;  hm : m = (2 ^ 30 - 1) / (y1 + b + a - y1)
  --> hC : C = (D - E) / (y1 + b + a - y1);  l : y1 < y1 + b + a
  --> k : ↑D1 = ↑D0 + ↑S * (↑y1 - ↑(y1 + b + a))
  --> z : |↑(pr_end t p o j (y1 + b + a)) + 0.5 - 2 ^ 18 * (2 ^ 28 - ↑(pr_edge t p) + pt o j ↑(y1 + b + a))| ≤ 0.5
  --> hy : y1 ≤ y1 + b ∧ y1 + b ≤ y1 + b + a
  --> k0 : den o j ↑(y1 + b) = ↑D0 + ↑S * (↑(y1 + b) - ↑(y1 + b + a))
  --> kz : pt o j ↑(y1 + b) = pt o j ↑(y1 + b + a) + 2 ^ 104 * (↑(y1 + b + a) - ↑(y1 + b)) / (den o j ↑(y1 + b) * ↑D0)
  --> ⊢ Knot (↑S) E D … … … (den o j ↑(y1 + b)) … ((fun i => pr_z i (y1 + b + a) m (if D1 < D0 then 0 else (y1 + b + a - y1) * m) (if D1 < D0 then 1 else 2 ^ 30 - 1) (pr_end t p o j (y1 + b + a) + 1) c1 ((fun c => pr_times c rho) c1) … … …) i)
  rw [show y1 + b + a - y1 = b + a by omega] at hm hC ⊢
  --> hm : m = (2 ^ 30 - 1) / (b + a);  hC : C = (D - E) / (b + a)
  --> ⊢ Knot (↑S) E D … … … (den o j ↑(y1 + b)) … ((fun i => pr_z i (y1 + b + a) m (if D1 < D0 then 0 else (b + a) * m) (if D1 < D0 then 1 else 2 ^ 30 - 1) (pr_end t p o j (y1 + b + a) + 1) c1 ((fun c => pr_times c rho) c1) … … …) i)
  replace l : 0 < b + a := by omega
  have m0 : 0 < m := hm ▸ Nat.div_pos (by omega) l
  have m1 : b * m + a * m ≤ 2 ^ 30 - 1 := by grw [← add_mul, hm, Nat.mul_div_le]
  obtain ⟨w, hw, hS, hN, span⟩ : ∃ w, w = (if D1 < D0 then a else b) ∧ S = (if D1 < D0 then C else -C : ℝ) ∧
      den o j ↑(y1 + b) = D - C * w ∧ D = E + C * (b + a) := by
    have e : D0 = D1 + S * (b + a : ℕ) := by rify; /-> ⊢ ↑D0 = ↑D1 + ↑S * (↑b + ↑a) -/ fl [k]
    have d : b + a ∣ D - E := by
      have := Int.natCast_dvd.1 (Dvd.intro_left S rfl : ((b + a : ℕ) : ℤ) ∣ _)
      --> this : b + a ∣ (S * ↑(b + a)).natAbs
      convert this using 1; clear * - e hD hE; /-> ⊢ D - E = (S * ↑(b + a)).natAbs -/ omega
    replace d : D = E + C * (b + a) := by rw [hC, Nat.div_mul_cancel d]; clear * - hD hE; /-> ⊢ D = E + (D - E) -/ omega
    have s : S = (if D1 < D0 then C else -C : ℤ) := mul_right_cancel₀ (Int.natCast_pos.2 l).ne' (by
      --> ⊢ S * ↑(b + a) = (if D1 < D0 then ↑C else -↑C) * ↑(b + a)
      clear * - e d hD hE; split_ifs <;> simp only [neg_mul, ← Nat.cast_mul] <;> omega)
    refine ⟨_, rfl, by simp [s], ?_, d⟩
    --> ⊢ den o j ↑(y1 + b) = ↑D - ↑C * ↑(if D1 < D0 then a else b)
    clear * - s k k0 hD
    rw [hD, max_def_lt']
    --> ⊢ den o j ↑(y1 + b) = ↑(if D1 < D0 then D0 else D1) - ↑C * ↑(if D1 < D0 then a else b)
    split_ifs at s ⊢ <;> subst s <;> fl [k, k0]
  clear hm hC k k0
  have N : E ≤ (D - C * w : ℝ) ∧ (D - C * w : ℝ) ≤ D := by fl [span, Nat.mul_le_mul_left C (show w ≤ b + a by split_ifs at hw <;> omega), (C * w).zero_le]
  rw [kz, hN]
  --> ⊢ Knot (↑S) E D … … … (↑D - ↑C * ↑w) (2 ^ 28 - ↑(pr_edge t p) + (pt o j ↑(y1 + b + a) + 2 ^ 104 * (↑(y1 + b + a) - ↑(y1 + b)) / ((↑D - ↑C * ↑w) * ↑D0))) …
  refine ⟨?_, N, ?_⟩
  --> ⊢ |↑… / 2 ^ 18 - (2 ^ 28 - ↑(pr_edge t p) + (pt o j ↑(y1 + b + a) + 2 ^ 104 * (↑(y1 + b + a) - ↑(y1 + b)) / ((↑D - ↑C * ↑w) * ↑D0)))| ≤ ↑((fun c => pr_times c rho) ((fun c => pr_times c rho) ((fun c => pr_times c rho) ((fun c => pr_times c rho) ((fun c => pr_times c rho) c1)))) / 3 + 6) / 2 ^ 18
  · have d0 : 0 < D0 := by omega
    replace big : 2 ^ 46 < D := by omega
    have d := big.pos
    --> d : 0 < D
    have u : ((y1 + b + a) % 2 ^ 32 + 2 ^ 32 - tb_bits i % 2 ^ 32) % 2 ^ 32 = a := by clear * - hi short; omega
    have v : a * m < 2 ^ 30 ∧ ((if D1 < D0 then 0 else (b + a) * m) % 2 ^ 32 + a * m * ((if D1 < D0 then 1 else 2 ^ 30 - 1) % 2 ^ 32)) % 2 ^ 30 = w * m := by
      rw [hw, add_mul]; clear * - m1; /-> ⊢ a * m < 2 ^ 30 ∧ ((if D1 < D0 then 0 else b * m + a * m) % 2 ^ 32 + …) % 2 ^ 30 = (if D1 < D0 then a else b) * m -/ split_ifs <;> simp only [Nat.reducePow, Nat.reduceSub, Nat.reduceMod] <;> omega
    simp only [div_eq, Nat.div_div_eq_div_mul] at hr hc
    --> hr : rho = C * 2 ^ 40 * 64 ^ 7 / (D * m);  hc : c1 = 2 ^ 60 * 64 ^ 8 / D0 * 64 ^ 8 / (D * (4 * m))
    have := series_spec (S := (2 ^ 108 : ℕ) / D0 * (2 ^ 48 * (D * (4 * m) : ℝ)⁻¹)) v.1 (v.2 ▸ Nat.mod_lt _ (by simp)) g1 g2 (by
      --> ⊢ |↑c1 - ↑(2 ^ 108) / ↑D0 * (2 ^ 48 * (↑D * (4 * ↑m))⁻¹)| ≤ 2
      have : |2 ^ 48 * (D * (4 * m) : ℝ)⁻¹| ≤ 1 := by grw [abs_of_pos (by positivity), ← big.le, ← Nat.one_le_of_lt m0]; /-> ⊢ 2 ^ 48 * (↑(2 ^ 46) * (4 * ↑1))⁻¹ ≤ 1 -/ norm_num
      rw [hc]; clear * - this; fl [mul_abs (floor_abs (2 ^ 60 * 64 ^ 8) D0) this, floor_inv (2 ^ 60 * 64 ^ 8 / D0 * 64 ^ 8) (D * (4 * m))]) (hr ▸ floor_abs ..)
    simp only [pr_z, u, Nat.mod_eq_of_lt v.1, v.2] at this ⊢
    --> ⊢ |↑(pr_end t p o j (y1 + b + a) + 1 + pr_map (a * m) (w * m) c1 (pr_times c1 rho) (pr_times (pr_times c1 rho) rho) (pr_times (pr_times (pr_times c1 rho) rho) rho) (pr_times (pr_times (pr_times (pr_times c1 rho) rho) rho) rho)) / 2 ^ 18 - …| ≤ ↑(pr_times (pr_times (pr_times (pr_times (pr_times c1 rho) rho) rho) rho) rho / 3 + 6) / 2 ^ 18
    rw [show _ * (1 - _ : ℝ)⁻¹ = 2 ^ 18 * (2 ^ 104 * (↑(y1 + b + a) - ↑(y1 + b)) / ((D - C * w) * D0) : ℝ) by
      rw [show (1 - _ : ℝ) = (D - C * w) / D by push_cast; field, inv_div]; push_cast; field] at this
    --> this : |↑(pr_map (a * m) (w * m) c1 (pr_times c1 rho) (pr_times (pr_times c1 rho) rho) (pr_times (pr_times (pr_times c1 rho) rho) rho) (pr_times (pr_times (pr_times (pr_times c1 rho) rho) rho) rho)) + 0.5 - 2 ^ 18 * (2 ^ 104 * (↑(y1 + b + a) - ↑(y1 + b)) / ((↑D - ↑C * ↑w) * ↑D0))| ≤ ↑(pr_times (pr_times (pr_times (pr_times (pr_times c1 rho) rho) rho) rho) rho) / 3 + 4.5
    generalize (2 ^ 104 * _ / _ : ℝ) = L at this
    --> L : ℝ;  this : |… - 2 ^ 18 * L| ≤ …
    --> ⊢ |… - (2 ^ 28 - ↑(pr_edge t p) + (pt o j ↑(y1 + b + a) + L))| ≤ …
    clear * - this z; fl [this, z]
  --> ⊢ |3 * (↑… - 2 ^ 19) / 2 ^ 56 - ↑S * (↑D - ↑C * ↑w) / 2 ^ 104| ≤ ↑… / 2 ^ 56
  · simp only [hS, wide_eq, Nat.div_div_eq_div_mul]
    --> ⊢ |… - (if D1 < D0 then ↑C else -↑C) * (↑D - ↑C * ↑w) / 2 ^ 104| ≤ ↑(max (C * D / (2 ^ 32 * 2 ^ 16) + 1 - 3 * bend) (3 * bend - C * E / (2 ^ 32 * 2 ^ 16))) / 2 ^ 56
    generalize e : max (_ - _ : ℕ) _ = dc
    --> dc : ℕ
    --> e : max (C * D / (2 ^ 32 * 2 ^ 16) + 1 - 3 * bend) (3 * bend - C * E / (2 ^ 32 * 2 ^ 16)) = dc
    --> ⊢ … ≤ ↑dc / 2 ^ 56
    clear * - e N hb
    split_ifs <;> fl [max_le_iff.1 e.le, mul_le_mul_of_nonneg_left N.1 (cast_fact C), mul_le_mul_of_nonneg_left N.2 (cast_fact C)]

theorem value_eq (hu : u ≤ 2 ^ 47) (hv : v < 2 ^ 21) : (pr_value u v : ℝ) = (u * v / 2 ^ 13 : ℕ) + 2 ^ 54 - u * 128 ∧ pr_value u v < 2 ^ 56 := by
  have := Nat.mul_le_mul hu hv.le
  --> this : u * v ≤ 2 ^ 47 * 2 ^ 21
  refine (and_iff_left_of_imp fun e => by fl [e, this]).2 ?_
  --> ⊢ ↑(pr_value u v) = ↑(u * v / 2 ^ 13) + 2 ^ 54 - ↑u * 128
  rw [pr_value, pr_mul, mul_div]
  --> ⊢ ↑(op__wsub (op__wadd (u * v / 2 ^ 13) (2 ^ 54)) (op__wshl1 (op__wshl2 (op__wshl4 u)))) = …
  have k : u * v / 2 ^ 13 ≤ 2 ^ 55 := by fl [this]
  generalize u * v / _ = x at k
  --> x : ℕ;  k : x ≤ 2 ^ 55
  --> ⊢ ↑(op__wsub (op__wadd x (2 ^ 54)) (op__wshl1 (op__wshl2 (op__wshl4 u)))) = ↑x + 2 ^ 54 - ↑u * 128
  wr Wr.eq [hu, k]

theorem cell_near {f err : ℝ → ℝ} {J K : ℕ → ℕ} {Da Db z z' : ℝ} {r v0 least H rise slope w : ℕ} (hf : Lip (pr_max 2 t p) f) (he : Lip 2 err)
    (px : Pt f err (pr_max 0 t p) c (x / 2 ^ 18) J) (py : Pt f err (pr_max 0 t p) c (y / 2 ^ 18) K)
    (kx : Knot S E D c dz dc Db z x) (ky : Knot S E D c dz dc Da z' y) (hD : Db = Da + S * h) (hL : z' - z = 2 ^ 104 * h / (Da * Db))
    (g : c ≤ 2 ^ 20 ∧ 0 < E ∧ 63 * D ≤ 64 * E ∧ 0 < least ∧ least = (2 ^ 61 / D) ^ 2 - 2 * dz)
    (hu : u = pr_div (K 1 - J 1) (y - x) 5 + pr_q (J 0 + K 0) c) (ok : J 2 + K 2 = 0 ∧ J 1 ≤ K 1 ∧ J 0 + K 0 ≤ 2 ^ 43 ∧ u ≤ 2 ^ 47)
    (hr : r < 2 ^ 21) (h0 : 0 < h) (hH : h ≤ H) (h1 : |r - 2 ^ 20| ≤ rise) (h2 : |r - 2 ^ 20| ≤ slope * h)
    (hw : w = pr_bound t p least ((2 ^ 56 / E + 1) ^ 2) dz dc H rise slope) (w0 : 0 < w) :
    |64 * (r - 2 ^ 20) * (64 * ((∫ θ in 0..1, f (z + (z' - z) * mob ((Db - Da) / Da) θ)) - v0)) -
      ((pr_value u r - (1 : ℕ) * 18014398509481983.5) * 128 - 64 * (r - 2 ^ 20) * ((v0 * 64 : ℕ) + 2147483647.999755859375))| ≤ 4096 * w := by
  obtain ⟨L, rfl⟩ : ∃ L, z + L = z' := add_left_surjective z z'
  --> ⊢ |64 * (↑r - 2 ^ 20) * (64 * ((∫ (θ : ℝ) in 0..1, f (z + (z + L - z) * mob ((Db - Da) / Da) θ)) - ↑v0)) - …| ≤ 4096 * ↑w
  rw [add_sub_cancel_left] at hL ⊢
  --> hL : L = 2 ^ 104 * ↑h / (Da * Db)
  --> ⊢ |64 * (↑r - 2 ^ 20) * (64 * ((∫ (θ : ℝ) in 0..1, f (z + L * mob ((Db - Da) / Da) θ)) - ↑v0)) - …| ≤ 4096 * ↑w
  obtain ⟨hc, E0, DE, l0, hl⟩ := g
  --> hc : c ≤ 2 ^ 20;  E0 : 0 < E;  DE : 63 * D ≤ 64 * E;  l0 : 0 < least
  --> hl : least = (2 ^ 61 / D) ^ 2 - 2 * dz
  obtain ⟨ok, P, hb, top⟩ := ok
  --> ok : J 2 + K 2 = 0;  P : J 1 ≤ K 1;  hb : J 0 + K 0 ≤ 2 ^ 43;  top : u ≤ 2 ^ 47
  replace px := px hc (Nat.eq_zero_of_add_eq_zero ok).1
  --> px : |↑(J 0) - prim f (↑x / 2 ^ 18) / 2 ^ 17| ≤ 10 ∧ |↑(J 1) - (2 ^ 60 + 64 * prim f (↑x / 2 ^ 18) + (↑c - 2 ^ 19) / 2 ^ 24 * (3 * prim (prim f) (↑x / 2 ^ 18) / 2 ^ 25 + err (↑x / 2 ^ 18)))| ≤ 4 + 20 * ↑(pr_max 0 t p) / 2 ^ 13
  replace py := py hc (Nat.eq_zero_of_add_eq_zero ok).2
  --> py : |↑(K 0) - prim f (↑y / 2 ^ 18) / 2 ^ 17| ≤ 10 ∧ |↑(K 1) - (2 ^ 60 + 64 * prim f (↑y / 2 ^ 18) + (↑c - 2 ^ 19) / 2 ^ 24 * (3 * prim (prim f) (↑y / 2 ^ 18) / 2 ^ 25 + err (↑y / 2 ^ 18)))| ≤ 4 + 20 * ↑(pr_max 0 t p) / 2 ^ 13
  replace hc : |c - 2 ^ 19| ≤ 2 ^ 19 := by fl [hc]
  have a0 : 0 < Da := by fl [ky.den, E0]
  have b0 : 0 < Db := by fl [kx.den, E0]
  have L0 : 0 < L := by rw [hL]; /-> ⊢ 0 < 2 ^ 104 * ↑h / (Da * Db) -/ positivity
  have low : h * least ≤ (y - x : ℝ) := by
    have := a0.trans_le ky.den.2
    --> this : 0 < ↑D
    have : h * (least + 2 * dz : ℕ) ≤ 2 ^ 18 * L := by
      rw [hl, Nat.sub_add_cancel (Nat.sub_pos_iff_lt.1 (hl ▸ l0)).le, Nat.cast_pow]
      --> ⊢ ↑h * ↑(2 ^ 61 / D) ^ 2 ≤ 2 ^ 18 * L
      grw [Nat.cast_div_le, hL, kx.den.2, ky.den.2]; apply le_of_eq; push_cast; /-> ⊢ ↑h * (2305843009213693952 / ↑D) ^ 2 = 2 ^ 18 * (2 ^ 104 * ↑h / (↑D * ↑D)) -/ ring
    fl [this, kx.pos, ky.pos, Nat.le_mul_of_pos_left dz h0]
  have xy : (0 : ℝ) < y - x := low.trans_lt' (by positivity)
  simp only [pr_bound, wide_eq] at hw
  --> hw : w = if (H * (2 ^ 56 / E + 1) ^ 2 / 2 ^ 24 + 1) * dc + dz < 2 ^ 39 then rise * 2 ^ 14 * (pr_max 2 t p * (dz + 1 + (H * (2 ^ 56 / E + 1) ^ 2 / 2 ^ 24 + 1) * ((H * (2 ^ 56 / E + 1) ^ 2 / 2 ^ 24 + 1) * dc + dz) / 240) + 300 + pr_more) / 2 ^ 32 + slope * (20 * pr_max 0 t p + 2 ^ 15) / least + 3 else 0
  generalize e : H * _ / 2 ^ 24 + 1 = n at hw
  --> n : ℕ;  e : H * (2 ^ 56 / E + 1) ^ 2 / 2 ^ 24 + 1 = n
  --> hw : w = if n * dc + dz < 2 ^ 39 then rise * 2 ^ 14 * (pr_max 2 t p * (dz + 1 + n * (n * dc + dz) / 240) + 300 + pr_more) / 2 ^ 32 + … + 3 else 0
  have long : |L| ≤ 2 ^ 16 * n := by
    have : L ≤ H * ((2 ^ 56 / E : ℕ) + 1) ^ 2 / 2 ^ 8 := by
      grw [hL, ← kx.den.1, ← ky.den.1, hH, ← (div_fact ..).2]; apply le_of_eq; push_cast; /-> ⊢ 2 ^ 104 * ↑H / (↑E * ↑E) = ↑H * (72057594037927936 / ↑E) ^ 2 / 2 ^ 8 -/ ring
    fl [this, e, L0]
  generalize e : n * dc + dz = k at hw
  --> k : ℕ;  e : n * dc + dz = k
  --> hw : w = if k < 2 ^ 39 then rise * 2 ^ 14 * (pr_max 2 t p * (dz + 1 + n * k / 240) + 300 + pr_more) / 2 ^ 32 + … + 3 else 0
  split_ifs at hw with hk
  swap; /-> hk : ¬k < 2 ^ 39;  hw : w = 0 -/ exact (w0.ne' hw).elim
  --> hk : k < 2 ^ 39
  --> hw : w = rise * 2 ^ 14 * (pr_max 2 t p * (dz + 1 + n * k / 240) + 300 + pr_more) / 2 ^ 32 + slope * (20 * pr_max 0 t p + 2 ^ 15) / least + 3
  have small : |(Db - Da) / Da| ≤ 1 / 63 := by rw [abs_div, abs_of_pos a0, div_le_iff₀ a0]; /-> ⊢ |Db - Da| ≤ 1 / 63 * Da -/ fl [kx.den, ky.den, DE]
  have bend {N z' x'} (k' : Knot S E D c dz dc N z' x') : |3 * (c - 2 ^ 19) / 2 ^ 56 * (y / 2 ^ 18 - x / 2 ^ 18) - S * N / 2 ^ 104 * L| ≤ k / 2 ^ 40 := by
    fl [mul_abs k'.bend long, mul_abs hc kx.pos, mul_abs hc ky.pos, e]
  have e1 : (Db - Da) / Da = S * Db / 2 ^ 104 * L := by rw [sub_eq_of_eq_add' hD, hL]; /-> ⊢ S * ↑h / Da = S * Db / 2 ^ 104 * (2 ^ 104 * ↑h / (Da * Db)) -/ field
  have e2 : S * Da / 2 ^ 104 * L * (1 + (Db - Da) / Da) = S * Db / 2 ^ 104 * L := by field
  generalize (Db - Da) / Da = ε at *
  --> ε : ℝ;  small : |ε| ≤ 1 / 63;  e1 : ε = S * Db / 2 ^ 104 * L
  --> e2 : S * Da / 2 ^ 104 * L * (1 + ε) = S * Db / 2 ^ 104 * L
  --> ⊢ |64 * (↑r - 2 ^ 20) * (64 * ((∫ (θ : ℝ) in 0..1, f (z + L * mob ε θ)) - ↑v0)) - …| ≤ 4096 * ↑w
  have M := model (c := 3 * (c - 2 ^ 19) / 2 ^ 56) (κ := 1.02 * k / 2 ^ 40) hf (cast_fact _) L0.le (by fl [xy]) kx.pos ky.pos small
    (by fl [bend kx, e1]) (by fl [bend ky, mul_abs (bend ky) small, e1, e2]) (by fl [hk])
  --> M : |(∫ (θ : ℝ) in 0..1, f (z + L * mob ε θ)) - ((prim f (↑y / 2 ^ 18) - prim f (↑x / 2 ^ 18) + 2 * (3 * (↑c - 2 ^ 19) / 2 ^ 56) * (prim (prim f) (↑y / 2 ^ 18) - prim (prim f) (↑x / 2 ^ 18))) / (↑y / 2 ^ 18 - ↑x / 2 ^ 18) - 3 * (↑c - 2 ^ 19) / 2 ^ 56 * (prim f (↑x / 2 ^ 18) + prim f (↑y / 2 ^ 18)))| ≤ ↑(pr_max 2 t p) * (↑dz / 2 ^ 18 + L * (0.255 * (1.02 * ↑k / 2 ^ 40)))
  rw [← sub_div, div_div_eq_mul_div, div_eq_mul_inv _ (y - x : ℝ)] at M
  --> M : |… - (… * 2 ^ 18 * (↑y - ↑x)⁻¹ - …)| ≤ …
  have i := (abs_of_pos (inv_pos.2 xy)).le
  --> i : |(↑y - ↑x)⁻¹| ≤ (↑y - ↑x)⁻¹
  have e1 : |(err (y / 2 ^ 18) - err (x / 2 ^ 18)) * (y - x : ℝ)⁻¹| ≤ 1 / 2 ^ 17 :=
    (mul_abs (he ..) i).trans_eq (by rw [← sub_div, abs_of_pos (by positivity)]; /-> ⊢ 2 * ((↑y - ↑x) / 2 ^ 18) * (↑y - ↑x)⁻¹ = 1 / 2 ^ 17 -/ field)
  have e2 : |(r - 2 ^ 20) * (y - x : ℝ)⁻¹| ≤ slope * (least : ℝ)⁻¹ := (mul_abs h2 i).trans (by grw [← low]; apply le_of_eq; /-> ⊢ ↑slope * ↑h * (↑h * ↑least)⁻¹ = ↑slope * (↑least)⁻¹ -/ field)
  have e3 : |u - (2 ^ 43 + (K 1 - J 1) * 2 ^ 30 * (y - x : ℝ)⁻¹ - 3 * (c - 2 ^ 19) * (J 0 + K 0) / 2 ^ 21)| ≤ 2 := by
    have : x ≤ y ∧ c ≤ 2 ^ 20 := by rify; /-> ⊢ ↑x ≤ ↑y ∧ ↑c ≤ 2 ^ 20 -/ fl [xy, hc]
    rw [hu, div_eq, pr_q]; clear * - this P hb; /-> ⊢ |↑((K 1 - J 1) * 64 ^ 5 / (y - x) + ((J 0 + K 0) * (7 * 2 ^ 19 - 3 * c) / 2 ^ 21 + (2 ^ 43 - (J 0 + K 0)))) - …| ≤ 2 -/ fl [floor_inv ((K 1 - J 1) * 64 ^ 5) (y - x)]
  rw [abs_mul, abs_of_pos (inv_pos.2 xy)] at e2
  --> e2 : |↑r - 2 ^ 20| * (↑y - ↑x)⁻¹ ≤ ↑slope * (↑least)⁻¹
  generalize (y - x : ℝ)⁻¹ = q at M i e1 e2 e3
  --> q : ℝ;  M : |… - (… * q - …)| ≤ …;  i : |q| ≤ q
  --> e1 : |(err (↑y / 2 ^ 18) - err (↑x / 2 ^ 18)) * q| ≤ 1 / 2 ^ 17
  --> e2 : |↑r - 2 ^ 20| * q ≤ ↑slope * (↑least)⁻¹
  --> e3 : |↑u - (2 ^ 43 + (↑(K 1) - ↑(J 1)) * 2 ^ 30 * q - 3 * (↑c - 2 ^ 19) * (↑(J 0) + ↑(K 0)) / 2 ^ 21)| ≤ 2
  generalize ∫ θ in 0..1, f _ = I at M
  --> I : ℝ
  --> M : |I - ((prim f (↑y / 2 ^ 18) - prim f (↑x / 2 ^ 18) + 2 * (3 * (↑c - 2 ^ 19) / 2 ^ 56) * (prim (prim f) (↑y / 2 ^ 18) - prim (prim f) (↑x / 2 ^ 18))) * 2 ^ 18 * q - 3 * (↑c - 2 ^ 19) / 2 ^ 56 * (prim f (↑x / 2 ^ 18) + prim f (↑y / 2 ^ 18)))| ≤ ↑(pr_max 2 t p) * (↑dz / 2 ^ 18 + L * (0.255 * (1.02 * ↑k / 2 ^ 40)))
  --> ⊢ |64 * (↑r - 2 ^ 20) * (64 * (I - ↑v0)) - …| ≤ 4096 * ↑w
  clear * - M i e1 e2 e3 px py hc hw h1 hr top long
  have : |2 ^ 18 * I - (u - 2 ^ 43 + 1)| ≤ pr_max 2 t p * (dz + 1 + (n * k / 240 : ℕ)) + 300 + q * 2 ^ 18 * (20 * pr_max 0 t p + 2 ^ 15) := by
    fl [M, e3, mul_abs hc e1, mul_abs hc px.1, mul_abs hc py.1, mul_abs i px.2, mul_abs i py.2, (pr_max 2 t p * n * k).zero_le,
      mul_abs (abs_nat (pr_max 2 t p)) (floor_abs (n * k) 240), mul_abs (abs_nat (pr_max 2 t p * k)) long]
  rw [(value_eq top hr).1]
  --> ⊢ |… - ((↑(u * r / 2 ^ 13) + 2 ^ 54 - ↑u * 128 - ↑1 * 18014398509481983.5) * 128 - …)| ≤ 4096 * ↑w
  fl [hw, mul_abs (@abs_self (r - 2 ^ 20)) this, mul_le_mul_of_nonneg_right h1 (cast_fact (pr_max 2 t p * (dz + 1 + n * k / 240) + 300)),
    mul_le_mul_of_nonneg_right e2 (cast_fact (20 * pr_max 0 t p + 2 ^ 15)), (rise * pr_more).zero_le,
    floor_inv (slope * (20 * pr_max 0 t p + 2 ^ 15)) least]

end
end Pr
end

section -- Pair.Smooth
/-! The moments of a block, by the midpoint rule for its second antiderivative. -/

namespace Pr
noncomputable section
open Numerics Finset Fx intervalIntegral RealAbs

variable {j p N : ℕ} {t w M T δ : ℝ}

def plus (k : ℕ) (x : ℝ) : ℝ := max x 0 ^ (k + 1) / (k + 1).factorial

@[fun_prop] theorem continuous_plus (k : ℕ) : Continuous (plus k) := by unfold plus; /-> ⊢ Continuous fun x => max x 0 ^ (k + 1) / ↑(k + 1).factorial -/ fun_prop

theorem integral_plus {g : ℝ → ℝ} {a b : ℝ} (c : ℝ) (h : ∀ x, g x = x / c + g 0) (hc : c ≠ 0 := by simp) :
    ∫ x in a..b, plus j (g x) = c * (plus (j + 1) (g b) - plus (j + 1) (g a)) := by
  have e (b) : ∫ x in 0..b, plus j x = plus (j + 1) b := by
    obtain h | h := le_total b 0
    --> h : b ≤ 0
    · rw [integral_congr (g := 0) fun x hx => by simp [plus, hx.2.trans (max_le le_rfl h)]]; /-> ⊢ ∫ (x : ℝ) in 0..b, 0 x = plus (j + 1) b -/ simp [plus, h]
    --> h : 0 ≤ b
    · rw [integral_congr (g := fun x : ℝ => x ^ (j + 1) / (j + 1).factorial) fun x hx => by simp [plus, (le_min le_rfl h).trans hx.1]]
      --> ⊢ ∫ (x : ℝ) in 0..b, x ^ (j + 1) / ↑(j + 1).factorial = plus (j + 1) b
      simp [plus, h, (j + 1).factorial_succ, div_div]
  generalize g 0 = d at h
  --> d : ℝ;  h : ∀ (x : ℝ), g x = x / c + d
  simp only [h, integral_comp_div_add _ hc, ← e, smul_eq_mul, integral_interval_sub_left, (continuous_plus j).intervalIntegrable]

theorem prim_along [Sane] [Has.prw] {f : ℝ → ℝ} {v s : ℝ} (hp : p < pr_blocks 1) (hs : s = 2 ^ 28 - pr_edge 1 p + pr_edge 1 (p + 1))
    (h : ∀ z, block 1 p z = 64 * (f (2 ^ 28 - pr_edge 1 p + z) - v)) (z : ℝ) :
    letI I k := along p fun y => plus k (togo p y - (s - z) / 2 ^ 42)
    prim f z = v * z + 2 ^ 36 * I 0 ∧ prim (prim f) z = v * z ^ 2 / 2 + 2 ^ 78 * I 1 := by
  have ht := Nat.one_lt_two; have top := cut_top (p := p + 1) ht hp
  --> ht : 1 < 2;  top : pr_cut 1 (p + 1) ≤ tb_size 1
  let U k z i := plus k (togo p (tb_pos 1 i) - (s - z) / 2 ^ 42)
  let W k z := ∑ i ∈ Ico (pr_cut 1 p) (pr_cut 1 (p + 1)), slope 1 i * (U k z i - U k z (i + 1))
  have a (k) : along p (fun y => plus k (togo p y - (s - z) / 2 ^ 42)) = 2 ^ 42 * W (k + 1) z :=
    (sum_congr rfl fun i _ => by rw [integral_plus (-2 ^ 42) fun x => by unfold togo; ring]; unfold U; ring).trans (mul_sum ..).symm
  have b (k z i) (h : pr_cut 1 p ≤ i ∧ i ≤ tb_size 1) : ∫ x in 0..z, U k x i = 2 ^ 42 * U (k + 1) z i := by
    rw [integral_plus (2 ^ 42) fun x => by ring, plus.eq_1 _ (_ - (s - 0) / _), max_eq_right]
    --> ⊢ 2 ^ 42 * (plus (k + 1) (togo p ↑(tb_pos 1 i) - (s - z) / 2 ^ 42) - 0 ^ (k + 1 + 1) / ↑(k + 1 + 1).factorial) = 2 ^ 42 * U (k + 1) z i
    · simp [U]
    --> ⊢ togo p ↑(tb_pos 1 i) - (s - 0) / 2 ^ 42 ≤ 0
    · unfold togo pr_edge at *; /-> hs : s = 2 ^ 28 - ↑(tb_pos 1 (pr_cut 1 p)) + ↑(tb_pos 1 (pr_cut 1 (p + 1)));  h✝ : ∀ (z : ℝ), block 1 p z = 64 * (f (2 ^ 28 - ↑(tb_pos 1 (pr_cut 1 p)) + z) - v);  a : ∀ (k : ℕ), (along p fun y => plus k ((↑(tb_pos 1 (pr_cut 1 (p + 1))) - y) / 2 ^ 42 - (s - z✝) / 2 ^ 42)) = 2 ^ 42 * W (k + 1) z✝  ⊢ (↑(tb_pos 1 (pr_cut 1 (p + 1))) - ↑(tb_pos 1 i)) / 2 ^ 42 - (s - 0) / 2 ^ 42 ≤ 0 -/ fl [hs, pos_le ht _ _ h]
  have c (k a c) : prim (fun z => a * z ^ k + c * W k z) = fun z => a / (k + 1) * z ^ (k + 1) + c * 2 ^ 42 * W (k + 1) z := by
    ext z
    --> a✝ : ∀ (k : ℕ), (along p fun y => plus k (togo p y - (s - z✝) / 2 ^ 42)) = 2 ^ 42 * W (k + 1) z✝
    --> ⊢ prim (fun z => a * z ^ k + c * W k z) z = a / (↑k + 1) * z ^ (k + 1) + c * 2 ^ 42 * W (k + 1) z
    simp (disch := intros; apply Continuous.intervalIntegrable; fun_prop) only [prim, W, integral_add, integral_const_mul, integral_finsetSum,
      integral_sub, integral_pow, mul_assoc, mul_sum _ _ ((2 : ℝ) ^ 42)]
    --> ⊢ a * ((z ^ (k + 1) - 0 ^ (k + 1)) / (↑k + 1)) + c * ∑ x ∈ Ico (pr_cut 1 p) (pr_cut 1 (p + 1)), slope 1 x * ((∫ (x_1 : ℝ) in 0..z, U k x_1 x) - ∫ (x_1 : ℝ) in 0..z, U k x_1 (x + 1)) = a / (↑k + 1) * z ^ (k + 1) + c * ∑ i ∈ Ico (pr_cut 1 p) (pr_cut 1 (p + 1)), 2 ^ 42 * (slope 1 i * (U (k + 1) z i - U (k + 1) z (i + 1)))
    refine congr($(by ring) + c * $(sum_congr rfl fun i hi => ?_))
    --> i : ℕ;  hi : i ∈ Ico (pr_cut 1 p) (pr_cut 1 (p + 1))
    --> ⊢ slope 1 i * ((∫ (x : ℝ) in 0..z, U k x i) - ∫ (x : ℝ) in 0..z, U k x (i + 1)) = …
    rw [mem_Ico] at hi; rw [b _ _ _ (by omega), b _ _ _ (by omega)]; /-> hi : pr_cut 1 p ≤ i ∧ i < pr_cut 1 (p + 1)  ⊢ slope 1 i * (2 ^ 42 * U (k + 1) z i - 2 ^ 42 * U (k + 1) z (i + 1)) = … -/ ring
  have : f = fun z => v * z ^ 0 + 2 ^ 36 * W 0 z := by
    ext z
    --> a : ∀ (k : ℕ), (along p fun y => plus k (togo p y - (s - z✝) / 2 ^ 42)) = 2 ^ 42 * W (k + 1) z✝
    --> ⊢ f z = v * z ^ 0 + 2 ^ 36 * W 0 z
    have e : block 1 p (z - (2 ^ 28 - pr_edge 1 p)) = 2 ^ 42 * W 0 z := (sum_congr rfl fun i _ => by
      --> i : ℕ;  x✝ : i ∈ Ico (pr_cut 1 p) (pr_cut 1 (p + 1))
      --> ⊢ slope 1 i * ramp (↑(tb_pos 1 i)) (↑(tb_pos 1 (i + 1))) (z - (2 ^ 28 - ↑(pr_edge 1 p))) = 2 ^ 42 * (slope 1 i * (U 0 z i - U 0 z (i + 1)))
      rw [mul_left_comm]; congr 1; simp [U, plus, togo, hs, ramp]; clear * -; simp only [max_def, min_def]; split_ifs <;> linarith).trans (mul_sum ..).symm
    rw [h, add_sub_cancel] at e; /-> e : 64 * (f z - v) = 2 ^ 42 * W 0 z -/ fl [e]
  rw [this, c, c]; simp only [a]; /-> ⊢ v / (↑0 + 1) * z ^ (0 + 1) + 2 ^ 36 * 2 ^ 42 * W (0 + 1) z = v * z + 2 ^ 36 * (2 ^ 42 * W (0 + 1) z) ∧ v / (↑0 + 1) / (↑(0 + 1) + 1) * z ^ (0 + 1 + 1) + 2 ^ 36 * 2 ^ 42 * 2 ^ 42 * W (0 + 1 + 1) z = v * z ^ 2 / 2 + 2 ^ 78 * (2 ^ 42 * W (1 + 1) z) -/ constructor <;> ring

def midSum (m : ℕ) (x : ℝ) : ℝ := dpow (m + 1) x - m * x ^ (m - 1) / 24 + 7 * m.choose 3 * x ^ (m - 3) / 960 - 31 * m.choose 5 * x ^ (m - 5) / 8064

def ends (j : ℕ) : ℝ := (if j = 0 then 1 else if j = 1 then -1 else 0) / 24

theorem quad_poly (hj : j < 6) (hM : 8 ≤ M) (ht : |t| ≤ M) (h : |N - t| ≤ 1 / 2) :
    |(j + 1) * (j + 2) * (∑ i ∈ range N, (i + 1 / 2) ^ j * (t - (i + 1 / 2)) ^ 2 / 2 + ends j * dpow (j + 1) t) - dpow (j + 3) t| ≤
    (1 / 60 + j ^ 2) * M ^ j := by
  rw [sum_congr rfl fun i _ => ?_, sum_range_sub fun i : ℕ => (t ^ 2 * midSum j i - 2 * t * midSum (j + 1) i + midSum (j + 2) i) / 2]
  swap
  --> i : ℕ;  x✝ : i ∈ range N
  --> ⊢ … = (t ^ 2 * midSum j ↑(i + 1) - 2 * t * midSum (j + 1) ↑(i + 1) + midSum (j + 2) ↑(i + 1)) / 2 - (t ^ 2 * midSum j ↑i - 2 * t * midSum (j + 1) ↑i + midSum (j + 2) ↑i) / 2
  · have s (m) (h : m < 8) (x) : midSum m (x + 1) = midSum m x + (x + 1 / 2) ^ m := by
      obtain ⟨y, rfl⟩ : ∃ y, y - 1 / 2 = x := ⟨_, add_sub_cancel_right ..⟩
      --> ⊢ midSum m (y - 1 / 2 + 1) = midSum m (y - 1 / 2) + (y - 1 / 2 + 1 / 2) ^ m
      rw [sub_add_cancel, show y - 1 / 2 + 1 = y + 1 / 2 by ring]
      --> ⊢ midSum m (y + 1 / 2) = midSum m (y - 1 / 2) + y ^ m
      interval_cases m <;> simp [midSum, dpow, Nat.choose] <;> ring
    rw [Nat.cast_succ, s j (by omega), s (j + 1) (by omega), s (j + 2) (by omega)]
    --> ⊢ … = (t ^ 2 * (midSum j ↑i + (↑i + 1 / 2) ^ j) - 2 * t * (midSum (j + 1) ↑i + (↑i + 1 / 2) ^ (j + 1)) + (midSum (j + 2) ↑i + (↑i + 1 / 2) ^ (j + 2))) / 2 - …
    generalize (i + 1 / 2 : ℝ) = y
    --> y : ℝ
    --> ⊢ y ^ j * (t - y) ^ 2 / 2 = (t ^ 2 * (midSum j ↑i + y ^ j) - 2 * t * (midSum (j + 1) ↑i + y ^ (j + 1)) + (midSum (j + 2) ↑i + y ^ (j + 2))) / 2 - …
    ring
  --> ⊢ |(↑j + 1) * (↑j + 2) * ((t ^ 2 * midSum j ↑N - 2 * t * midSum (j + 1) ↑N + midSum (j + 2) ↑N) / 2 - (t ^ 2 * midSum j ↑0 - 2 * t * midSum (j + 1) ↑0 + midSum (j + 2) ↑0) / 2 + ends j * dpow (j + 1) t) - dpow (j + 3) t| ≤ (1 / 60 + ↑j ^ 2) * M ^ j
  rw [← sub_add_cancel (N : ℝ) t]
  --> ⊢ |(↑j + 1) * (↑j + 2) * ((t ^ 2 * midSum j (↑N - t + t) - 2 * t * midSum (j + 1) (↑N - t + t) + midSum (j + 2) (↑N - t + t)) / 2 - … + ends j * dpow (j + 1) t) - dpow (j + 3) t| ≤ (1 / 60 + ↑j ^ 2) * M ^ j
  generalize N - t = δ at h
  --> δ : ℝ;  h : |δ| ≤ 1 / 2
  --> ⊢ |(↑j + 1) * (↑j + 2) * ((t ^ 2 * midSum j (δ + t) - 2 * t * midSum (j + 1) (δ + t) + midSum (j + 2) (δ + t)) / 2 - … + ends j * dpow (j + 1) t) - dpow (j + 3) t| ≤ (1 / 60 + ↑j ^ 2) * M ^ j
  obtain ⟨x, hx, rfl⟩ := exists_nonneg_add_of_le hM
  --> x : ℝ;  hx : 0 ≤ x;  hM : 8 ≤ 8 + x;  ht : |t| ≤ 8 + x  ⊢ … ≤ (1 / 60 + ↑j ^ 2) * (8 + x) ^ j
  have add {x y a b : ℝ} (h : |x| ≤ a) (k : |y| ≤ b) : |x + y| ≤ a + b ∧ |x - y| ≤ a + b := by fl [h, k]
  have pow {x a : ℝ} (n) (h : |x| ≤ a) : |x ^ n| ≤ a ^ (n : ℕ) := by grw [abs_pow, h]
  interval_cases j <;> conv_lhs => norm_num [midSum, dpow, ends, Nat.choose]; ring_nf
  --> hj : 0 < 6  ⊢ |δ * (-1 / 12) + δ ^ 3 * (1 / 3)| ≤ (1 / 60 + ↑0 ^ 2) * (8 + x) ^ 0
  · have := abs_le.1 h
    --> this : -(1 / 2) ≤ δ ∧ δ ≤ 1 / 2
    fl [mul_nonneg (sub_nonneg.2 this.1) (sq_nonneg (δ - 0.29)), mul_nonneg (sub_nonneg.2 this.2) (sq_nonneg (δ + 0.29)),
      sq_nonneg (δ - 0.28), sq_nonneg (δ + 0.28), h]
  --> hj : 1 < 6
  --> ⊢ |t * δ * (-1 / 4) + t * δ ^ 3 + δ ^ 2 * (-3 / 8) + δ ^ 4 * (3 / 4)| ≤ (1 / 60 + ↑1 ^ 2) * (8 + x) ^ 1
  all_goals
    apply le_trans
    · repeat' with_reducible first | exact ht | exact h | apply (add _ _).1 | apply (add _ _).2 | apply mul_abs | apply pow | exact abs_self
    norm_num [abs_div]; rw [← sub_nonneg]; ring_nf; positivity

theorem quad_near (hj : j < 6) (hM : 8 ≤ M) (hN : N ≤ M) (hw : 0 < w) (h0 : 0 ≤ t) (h1 : t ≤ N * w) :
    |(j + 1) * (j + 2) * (w ^ (j + 1) * ∑ i ∈ range N, (i + 1 / 2) ^ j * plus 1 (t - (i + 1 / 2) * w) + w ^ 2 * ends j * dpow (j + 1) t) +
      -1 * dpow (j + 3) t| ≤ w ^ (j + 3) * ((1 / 60 + j ^ 2) * M ^ j) := by
  obtain ⟨t, rfl⟩ : ∃ s, t = s * w := ⟨t / w, by field⟩
  --> ⊢ |(↑j + 1) * (↑j + 2) * (w ^ (j + 1) * ∑ i ∈ range N, (↑i + 1 / 2) ^ j * plus 1 (t * w - (↑i + 1 / 2) * w) + w ^ 2 * ends j * dpow (j + 1) (t * w)) + -1 * dpow (j + 3) (t * w)| ≤ …
  simp only [mul_nonneg_iff_of_pos_right hw, mul_le_mul_iff_left₀ hw] at h0 h1
  --> h0 : 0 ≤ t;  h1 : t ≤ ↑N
  obtain ⟨k, hk⟩ : ∃ k : ℕ, k ≤ t + 1 / 2 ∧ t + 1 / 2 < k + 1 := ⟨_, Nat.floor_le (by positivity), Nat.lt_floor_add_one _⟩
  refine le_of_eq_of_le (congrArg _ ?_) (mul_abs (abs_of_pos (pow_pos hw _)).le (quad_poly (N := k) (t := t) hj hM (by fl [h0, h1, hN]) (by fl [hk])))
  --> ⊢ … = w ^ (j + 3) * ((↑j + 1) * (↑j + 2) * (∑ i ∈ range k, (↑i + 1 / 2) ^ j * (t - (↑i + 1 / 2)) ^ 2 / 2 + ends j * dpow (j + 1) t) - dpow (j + 3) t)
  rw [← sum_subset (range_mono (Nat.le_of_lt_add_one (n := k) (m := N) (by rify; fl [hk, h1]))) fun i _ hi => ?_,
    sum_congr (g := fun i : ℕ => w ^ 2 * ((i + 1 / 2) ^ j * (t - (i + 1 / 2)) ^ 2 / 2)) rfl fun i hi => ?_, ← mul_sum]
  --> ⊢ (↑j + 1) * (↑j + 2) * (w ^ (j + 1) * (w ^ 2 * …) + w ^ 2 * ends j * dpow (j + 1) (t * w)) + -1 * dpow (j + 3) (t * w) = w ^ (j + 3) * ((↑j + 1) * (↑j + 2) * (∑ i ∈ range k, (↑i + 1 / 2) ^ j * (t - (↑i + 1 / 2)) ^ 2 / 2 + ends j * dpow (j + 1) t) - dpow (j + 3) t)
  · unfold dpow; /-> ⊢ (↑j + 1) * (↑j + 2) * (… + w ^ 2 * ends j * ((t * w) ^ (j + 1) / ↑(j + 1))) + -1 * ((t * w) ^ (j + 3) / ↑(j + 3)) = w ^ (j + 3) * ((↑j + 1) * (↑j + 2) * (… + ends j * (t ^ (j + 1) / ↑(j + 1))) - t ^ (j + 3) / ↑(j + 3)) -/ ring
  --> i : ℕ;  hi : i ∈ range k
  --> ⊢ (↑i + 1 / 2) ^ j * plus 1 (t * w - (↑i + 1 / 2) * w) = w ^ 2 * ((↑i + 1 / 2) ^ j * (t - (↑i + 1 / 2)) ^ 2 / 2)
  all_goals rw [mem_range] at hi; rw [← sub_mul, plus]
  --> hi : i < k  ⊢ (↑i + 1 / 2) ^ j * (max ((t - (↑i + 1 / 2)) * w) 0 ^ (1 + 1) / ↑(1 + 1).factorial) = …
  · rw [max_eq_left (mul_nonneg (by fl [hk, hi]) hw.le)]; simp; /-> ⊢ (↑i + 2⁻¹) ^ j * (((t - (↑i + 2⁻¹)) * w) ^ 2 / 2) = w ^ 2 * ((↑i + 2⁻¹) ^ j * (t - (↑i + 2⁻¹)) ^ 2 / 2) -/ ring
  --> x✝ : i ∈ range N;  hi : ¬i < k
  --> ⊢ (↑i + 1 / 2) ^ j * (max ((t - (↑i + 1 / 2)) * w) 0 ^ (1 + 1) / ↑(1 + 1).factorial) = 0
  · rw [max_eq_right (mul_nonpos_of_nonpos_of_nonneg (by fl [hk, hi]) hw.le)]; /-> ⊢ (↑i + 1 / 2) ^ j * (0 ^ (1 + 1) / ↑(1 + 1).factorial) = 0 -/ simp

theorem mom_near [Sane] [Has.prf] {X : ℕ → ℕ} {M2 : ℝ} (hp : p < pr_blocks 1) (hj : j < 6) (hM : 8 ≤ M) (hN : N ≤ M) (hw : 0 < w)
    (hl : togo p (pr_edge 1 p) ≤ N * w) (hT : pr_exact p 0 ≤ T) (hδ : 1 ≤ δ) (h2 : |M2 - mom p 2| ≤ δ / 2 ^ 37)
    (h : ∀ i ∈ range N, |X i - (2 ^ 47 + 3 * 2 ^ 37 * (along p fun y => plus 1 (togo p y - (i + 1 / 2) * w)) * ((i + 1 / 2) / M) ^ j)| ≤ δ + j) :
    |(j + 1) * (j + 2) * ((w * M) ^ j * w * ((∑ i ∈ range N, X i : ℕ) - 2 ^ 47 * N) / (3 * 2 ^ 37) +
      w * w / 24 * if j = 0 then mom p 1 else if j = 1 then -M2 else 0) - mom p (j + 3)| ≤
    (1 + 60 * j ^ 2) * (w * M) ^ j * (w * M * δ / (3 * 2 ^ 36) + w ^ 3 * T / 60) := by
  have a := along_abs hp hT fun y hy => quad_near (t := togo p y) hj hM hN hw (by unfold togo; fl [hy]) (hl.trans' (by unfold togo; /-> y : ℝ;  hy : ↑(pr_edge 1 p) ≤ y ∧ y ≤ ↑(pr_edge 1 (p + 1))  ⊢ (↑(pr_edge 1 (p + 1)) - y) / 2 ^ 42 ≤ (↑(pr_edge 1 (p + 1)) - ↑(pr_edge 1 p)) / 2 ^ 42 -/ fl [hy]))
  --> a : |along p fun y => (↑j + 1) * (↑j + 2) * (w ^ (j + 1) * ∑ i ∈ range N, (↑i + 1 / 2) ^ j * plus 1 (togo p y - (↑i + 1 / 2) * w) + w ^ 2 * ends j * dpow (j + 1) (togo p y)) + -1 * dpow (j + 3) (togo p y)| ≤ w ^ (j + 3) * ((1 / 60 + ↑j ^ 2) * M ^ j) * T
  simp (disch := fun_prop) only [along, int_add, int_sum, int_mul] at a
  --> a : |(↑j + 1) * (↑j + 2) * ((w ^ (j + 1) * ∑ x ∈ range N, (↑x + 1 / 2) ^ j * int 1 (pr_cut 1 p) (pr_cut 1 (p + 1)) fun x_1 => plus 1 (togo p x_1 - (↑x + 1 / 2) * w)) + w ^ 2 * ends j * int 1 (pr_cut 1 p) (pr_cut 1 (p + 1)) fun x => dpow (j + 1) (togo p x)) + -1 * int 1 (pr_cut 1 p) (pr_cut 1 (p + 1)) fun x => dpow (j + 3) (togo p x)| ≤ …
  have b := (abs_sum_le_sum_abs ..).trans (sum_le_card_nsmul _ _ (2 * (1 + 59 * j ^ 2) * δ) fun i hi =>
    (mul_abs (abs_nat ((j + 1) * (j + 2))) (h i hi)).trans (by clear * - hj hδ; /-> ⊢ ↑((j + 1) * (j + 2)) * (δ + ↑j) ≤ 2 * (1 + 59 * ↑j ^ 2) * δ -/ interval_cases j <;> fl [hδ]))
  --> b : |∑ i ∈ range N, ↑((j + 1) * (j + 2)) * (↑(X i) - (2 ^ 47 + (3 * 2 ^ 37 * along p fun y => plus 1 (togo p y - (↑i + 1 / 2) * w)) * ((↑i + 1 / 2) / M) ^ j))| ≤ #(range N) • (2 * (1 + 59 * ↑j ^ 2) * δ)
  grw [card_range, nsmul_eq_mul, hN] at b
  --> b : … ≤ M * (2 * (1 + 59 * ↑j ^ 2) * δ)
  have c : |(j + 1) * (j + 2) * ((if j = 0 then mom p 1 else if j = 1 then -M2 else 0) / 24 - ends j * mom p (j + 1))| ≤
      j ^ 2 * (w * M) ^ j / w * M * δ / (3 * 2 ^ 36) := by
    rcases j with _ | _ | j <;> simp only [ends, Nat.reduceAdd, Nat.reduceEqDiff, one_ne_zero, if_true, if_false]
    --> hj : 0 < 6;  h : ∀ i ∈ range N, |↑(X i) - (2 ^ 47 + … * ((↑i + 1 / 2) / M) ^ 0)| ≤ δ + ↑0
    --> a : |(↑0 + 1) * (↑0 + 2) * ((w ^ (0 + 1) * ∑ x ∈ range N, (↑x + 1 / 2) ^ 0 * …) + w ^ 2 * ends 0 * int 1 (pr_cut 1 p) (pr_cut 1 (p + 1)) fun x => dpow (0 + 1) (togo p x)) + -1 * int 1 (pr_cut 1 p) (pr_cut 1 (p + 1)) fun x => dpow (0 + 3) (togo p x)| ≤ w ^ (0 + 3) * ((1 / 60 + ↑0 ^ 2) * M ^ 0) * T
    --> b : |∑ i ∈ range N, ↑((0 + 1) * (0 + 2)) * (↑(X i) - (2 ^ 47 + … * ((↑i + 1 / 2) / M) ^ 0))| ≤ M * (2 * (1 + 59 * ↑0 ^ 2) * δ)
    --> ⊢ |(↑0 + 1) * (↑0 + 2) * (mom p 1 / 24 - 1 / 24 * mom p 1)| ≤ ↑0 ^ 2 * (w * M) ^ 0 / w * M * δ / (3 * 2 ^ 36)
    · fl
    --> hj : 0 + 1 < 6
    --> h : ∀ i ∈ range N, |↑(X i) - (2 ^ 47 + … * ((↑i + 1 / 2) / M) ^ (0 + 1))| ≤ δ + ↑(0 + 1)
    --> a : |(↑(0 + 1) + 1) * (↑(0 + 1) + 2) * ((w ^ (0 + 1 + 1) * ∑ x ∈ range N, (↑x + 1 / 2) ^ (0 + 1) * …) + w ^ 2 * ends (0 + 1) * int 1 (pr_cut 1 p) (pr_cut 1 (p + 1)) fun x => dpow (0 + 1 + 1) (togo p x)) + -1 * int 1 (pr_cut 1 p) (pr_cut 1 (p + 1)) fun x => dpow (0 + 1 + 3) (togo p x)| ≤ w ^ (0 + 1 + 3) * ((1 / 60 + ↑(0 + 1) ^ 2) * M ^ (0 + 1)) * T
    --> b : |∑ i ∈ range N, ↑((0 + 1 + 1) * (0 + 1 + 2)) * (↑(X i) - (2 ^ 47 + … * ((↑i + 1 / 2) / M) ^ (0 + 1)))| ≤ M * (2 * (1 + 59 * ↑(0 + 1) ^ 2) * δ)
    --> ⊢ |(↑1 + 1) * (↑1 + 2) * (-M2 / 24 - -1 / 24 * mom p 2)| ≤ ↑1 ^ 2 * (w * M) ^ 1 / w * M * δ / (3 * 2 ^ 36)
    · grw [← hM, pow_one, mul_div_assoc _ _ w, mul_div_cancel_left₀ _ hw.ne', ← hM]; /-> ⊢ |(↑1 + 1) * (↑1 + 2) * (-M2 / 24 - -1 / 24 * mom p 2)| ≤ ↑1 ^ 2 * 8 * 8 * δ / (3 * 2 ^ 36) -/ fl [h2]
    --> hj : j + 1 + 1 < 6
    --> h : ∀ i ∈ range N, |↑(X i) - (2 ^ 47 + … * ((↑i + 1 / 2) / M) ^ (j + 1 + 1))| ≤ δ + ↑(j + 1 + 1)
    --> a : |(↑(j + 1 + 1) + 1) * (↑(j + 1 + 1) + 2) * ((w ^ (j + 1 + 1 + 1) * ∑ x ∈ range N, (↑x + 1 / 2) ^ (j + 1 + 1) * …) + w ^ 2 * ends (j + 1 + 1) * int 1 (pr_cut 1 p) (pr_cut 1 (p + 1)) fun x => dpow (j + 1 + 1 + 1) (togo p x)) + -1 * int 1 (pr_cut 1 p) (pr_cut 1 (p + 1)) fun x => dpow (j + 1 + 1 + 3) (togo p x)| ≤ w ^ (j + 1 + 1 + 3) * ((1 / 60 + ↑(j + 1 + 1) ^ 2) * M ^ (j + 1 + 1)) * T
    --> b : |∑ i ∈ range N, ↑((j + 1 + 1 + 1) * (j + 1 + 1 + 2)) * (↑(X i) - (2 ^ 47 + … * ((↑i + 1 / 2) / M) ^ (j + 1 + 1)))| ≤ M * (2 * (1 + 59 * ↑(j + 1 + 1) ^ 2) * δ)
    --> ⊢ |(↑(j + 1 + 1) + 1) * (↑(j + 1 + 1) + 2) * (0 / 24 - 0 / 24 * mom p (j + 1 + 1 + 1))| ≤ ↑(j + 1 + 1) ^ 2 * (w * M) ^ (j + 1 + 1) / w * M * δ / (3 * 2 ^ 36)
    · simp; /-> ⊢ 0 ≤ (↑j + 1 + 1) ^ 2 * (w * M) ^ (j + 1 + 1) / w * M * δ / (3 * 2 ^ 36) -/ positivity
  have e (c a b : ℝ) : c * a * (b / M) ^ j = c / M ^ j * (b ^ j * a) := by ring
  refine le_of_eq_of_le (congrArg _ ?_) ((abs_add_three ..).trans ((add_le_add_three a (mul_abs (abs_sq w).le c)
    (mul_abs (abs_of_pos (a := (w * M) ^ j * w / (3 * 2 ^ 37)) (by positivity)).le b)).trans_eq (by field)))
  simp only [e, ← mul_sum, sum_sub_distrib, sum_add_distrib, sum_const, card_range, Nat.cast_sum, mul_pow, nsmul_eq_mul]
  push_cast; field

theorem scale_spec {b x : ℕ} (hx : x ≤ 2 ^ 16) (h : |b - (2 ^ 47 + t * (x / 2 ^ 16) ^ (j - 1))| ≤ δ + (j - 1 : ℕ)) :
    |pr_scale j b x - (2 ^ 47 + t * (x / 2 ^ 16) ^ j)| ≤ δ + j := by
  rcases j with _ | j
  --> h : |↑b - (2 ^ 47 + t * (↑x / 2 ^ 16) ^ (0 - 1))| ≤ δ + ↑(0 - 1)
  --> ⊢ |↑(pr_scale 0 b x) - (2 ^ 47 + t * (↑x / 2 ^ 16) ^ 0)| ≤ δ + ↑0
  · exact h
  --> h : |↑b - (2 ^ 47 + t * (↑x / 2 ^ 16) ^ (j + 1 - 1))| ≤ δ + ↑(j + 1 - 1)
  --> ⊢ |↑(pr_scale (j + 1) b x) - (2 ^ 47 + t * (↑x / 2 ^ 16) ^ (j + 1))| ≤ δ + ↑(j + 1)
  rw [Nat.add_sub_cancel] at h
  --> h : |↑b - (2 ^ 47 + t * (↑x / 2 ^ 16) ^ j)| ≤ δ + ↑j
  rw [pr_scale, if_neg j.succ_ne_zero, pow_succ _ j]; /-> ⊢ |↑(b * x / 2 ^ 16 + 2 ^ 31 * (2 ^ 16 - x)) - (2 ^ 47 + t * ((↑x / 2 ^ 16) ^ j * (↑x / 2 ^ 16)))| ≤ δ + ↑(j + 1) -/ fl [mul_abs h ((abs_nat x).trans (cast_le hx)), hx]

end
end Pr
end

section -- Pair.Low
namespace Pr
open Geo Numerics Fl Fx Finset RealAbs

theorem ratio_eq (P L : ℕ) : pr_ratio (P * 128) L = pr_div P L 5 := by
  have (x : ℕ) : x % L * 2 ^ 23 / L < 2 ^ 32 := L.eq_zero_or_pos.elim (by simp [·]) fun h => Nat.div_lt_of_lt_mul (Nat.mul_lt_mul'' (x.mod_lt h) (by simp))
  rw [pr_ratio, Nat.mod_eq_of_lt (this _), mul_div, div_eq, mul_assoc]; /-> ⊢ P * (128 * 2 ^ 23) / L = P * 64 ^ 5 / L -/ norm_num

theorem huge (n : ℕ) : ¬pr_huge n < 2 ^ 100 := (Nat.pow_le_pow_right two_pos le_add_self).not_gt

theorem sum_eight (f : ℕ → ℕ) (h : ∀ e ∈ range 8, f e < 2 ^ 56) :
    op__wadd (op__wadd (op__wadd (op__wadd (op__wadd (op__wadd (op__wadd (f 0) (f 1)) (f 2)) (f 3)) (f 4)) (f 5)) (f 6)) (f 7) = ∑ e ∈ range 8, f e := by
  simp only [mem_range, Nat.forall_lt_succ_right, sum_range_succ, sum_range_zero, Nat.not_lt_zero, false_imp_iff, implies_true, true_and] at h ⊢
  --> h : ((((((f 0 < 2 ^ 56 ∧ f 1 < 2 ^ 56) ∧ f 2 < 2 ^ 56) ∧ f 3 < 2 ^ 56) ∧ f 4 < 2 ^ 56) ∧ f 5 < 2 ^ 56) ∧ f 6 < 2 ^ 56) ∧ f 7 < 2 ^ 56
  --> ⊢ … = 0 + f 0 + f 1 + f 2 + f 3 + f 4 + f 5 + f 6 + f 7
  wr Wr.nat_eq [h]

theorem rise_lt {a b : ℕ} : pr_rise a b < 2 ^ 21 := Nat.mod_lt _ (Nat.two_pow_pos _)

variable [Sane] [H : Has.pr_low] {t p o j q lo n K : ℕ} {r : ℝ}

theorem Bet.ite {V W : Chance.Draw → ℝ} {p : Prop} [Decidable p] (h : Bet W r) (k : p → Bet V r) : Bet (fun d => if p then V d else W d) r := by
  split_ifs with e
  --> e : p  ⊢ Bet (fun d => V d) r
  exacts [k e, h]

theorem bet_block (ht : t < 2) (hp : p < pr_blocks t) (hK : 0 < K ∧ |r| * 4096 * K ≤ (2 ^ pr_n0 : ℕ)) :
    Bet (pr_block t p r K) (t * (r * 2 ^ 46 * int 1 (pr_cut 1 p) (pr_cut 1 (p + 1)) source) +
      ∑ w ∈ range pr_words, r * pr_coef w * ∑ k ∈ range 70, ∑ q ∈ range (pr_blocks (1 - t)), own t w k p q) := by
  delta pr_block
  extract_lets n k0 cx cv first stop width inverse bucket hint inner point v T M1 M2 smooth touch _ again shift quick cells
  --> n k0 cx cv first stop width inverse : ℕ;  bucket hint : ℕ → ℕ;  inner point : ℕ → ℕ → ℕ → ℕ;  v : ℕ
  --> T M1 M2 : ℝ;  smooth : ℕ → ℝ;  touch again : ℕ;  shift : ℝ
  --> quick : ℕ → ℕ → ℕ → ℕ → ℕ → ℕ → ℕ → ℕ → ℕ → ℕ → ℝ → ℕ → Chance.Draw → ℝ
  --> cells rectangle✝ : ℕ → ℕ → ℕ → ℕ → ℕ → ℝ → ℕ → Chance.Draw → ℝ
  --> turn✝ : ℕ → ℕ → ℕ → ℕ → Chance.Draw → ℝ;  turns✝ : ℕ → Chance.Draw → ℝ
  --> ⊢ Bet (fun d => (if t = 0 then 1 else if pr_stat t p = 0 then if pr_spare = 1 then pr_tile p (r * ↑(2 ^ 46)) else 0 else smooth ((pr_mesh 4096 (pr_swing (pr_words - 1) (pr_edge t p) (pr_edge t (p + 1)) ^ 3 * (n * pr_max 1 t p / 2 ^ 10)) - 1) % 4096 + 1)) * ∏ w ∈ range pr_words, turns✝ w (Chance.part d w)) …
  have hn (sp : 0 < pr_stat t p) : n = pr_cut t (p + 1) - pr_cut t p := (congrArg _ (min_eq_right sp)).trans (mul_one _)
  have pts (sp : 0 < pr_stat t p) := points (k0 := k0) (cx := cx) (cv := cv) (hint := hint) (inner := inner)
    (point := point) ht hp sp (hn sp) rfl rfl rfl rfl rfl (fun _ _ _ => rfl) fun _ _ _ => rfl
  --> pts : 0 < pr_stat t p → (∀ (z c : ℕ), inner 2 z c = 0 → ∀ (e : ℕ), point e z c = inner e z c) ∧ Points t p n (pr_x (k0 + n) cx) (pr_block.A k0 cv (pr_v k0 cv * 2 ^ 34) n) (pr_block.B k0 cv (pr_v k0 cv * 2 ^ 34) n) point
  refine Sure.bet ?_ (.prod (W := fun w => laps (cells · · · · · (r * pr_coef w) (if w < 2 ^ pr_n0 then K else 2 * K)) t p (r * pr_coef w) w)
    fun w hw => bet_laps ht hp hw fun o j q lo size h => ?_)
  --> ⊢ Sure … (↑t * …)
  · clear! hK touch again shift
    obtain rfl | rfl : t = 0 ∨ t = 1 := by clear * - ht; omega
    --> ⊢ Sure (if 0 = 0 then 1 else if pr_stat 0 p = 0 then … else smooth ((pr_mesh 4096 (pr_swing (pr_words - 1) (pr_edge 0 p) (pr_edge 0 (p + 1)) ^ 3 * (n * pr_max 1 0 p / 2 ^ 10)) - 1) % 4096 + 1)) (↑0 * …)
    · simp [Sure]
    --> ⊢ Sure (if 1 = 0 then 1 else if pr_stat 1 p = 0 then … else smooth ((pr_mesh 4096 (pr_swing (pr_words - 1) (pr_edge 1 p) (pr_edge 1 (p + 1)) ^ 3 * (n * pr_max 1 1 p / 2 ^ 10)) - 1) % 4096 + 1)) (↑1 * …)
    rw [if_neg one_ne_zero, Nat.cast_one, one_mul, show (2 : ℝ) ^ 46 = (2 ^ 46 : ℕ) by norm_num]
    --> ⊢ Sure (if pr_stat 1 p = 0 then … else …) (r * ↑(2 ^ 46) * …)
    split_ifs with sp
    --> sp : pr_stat 1 p = 0;  h✝ : pr_spare = 1
    --> ⊢ Sure (pr_tile p (r * ↑(2 ^ 46))) (r * ↑(2 ^ 46) * int 1 (pr_cut 1 p) (pr_cut 1 (p + 1)) source)
    · exact tile_spec hp _
    --> sp : pr_stat 1 p = 0;  h✝ : ¬pr_spare = 1
    --> ⊢ Sure 0 (r * ↑(2 ^ 46) * int 1 (pr_cut 1 p) (pr_cut 1 (p + 1)) source)
    · exact .zero
    --> sp : ¬pr_stat 1 p = 0  ⊢ Sure (smooth …) …
    replace sp := Nat.pos_of_ne_zero sp
    --> sp : 0 < pr_stat 1 p
    obtain ⟨-, f, err, -, -, hb, P, same, small, hs, hA, hB⟩ : _ ∧ Points 1 p n stop _ _ point := pts sp
    --> f err : ℝ → ℝ
    --> hb : ∀ (z : ℝ), block 1 p z = 64 * (f (2 ^ 28 - ↑(pr_edge 1 p) + z) - ↑(pr_v (tb_first 1 + pr_cut 1 p) (pr_cv 1 p)))
    --> P : ∀ (z c : ℕ), Pt f err (pr_max 0 1 p) c (↑z / 2 ^ 18) fun x => point x z c
    --> same : ∀ (z c : ℕ), point 2 z c = point 2 z 0;  small : ∀ (z : ℝ), |err z + ↑n * 0.6| ≤ ↑n * 0.6
    --> hs : ↑stop = 2 ^ 28 - ↑(pr_edge 1 p) + ↑(pr_edge 1 (p + 1))
    --> hA : ↑(pr_block.A k0 cv (pr_v k0 cv * 2 ^ 34) n) = 64 * prim f ↑stop
    --> hB : err ↑stop = ↑(pr_block.B k0 cv (pr_v k0 cv * 2 ^ 34) n) - 3 * prim (prim f) ↑stop / 2 ^ 25
    have hT : pr_exact p 0 ≤ T := (sum_le_card_nsmul _ _ (64 * pr_max 1 1 p : ℝ) fun i hi => by
      --> i : ℕ;  hi : i ∈ range (pr_cut 1 (p + 1) - pr_cut 1 p)
      --> ⊢ (fun i => if 0 = 0 then |pr_diff 1 i (i + 1)| else pr_diff 1 i (i + 1) / (↑(pr_key 0 1 (i + 1)) - ↑(pr_key 0 1 i)) * (pr_power p i 0 - pr_power p (i + 1) 0) / ↑0) (pr_cut 1 p + i) ≤ 64 * ↑(pr_max 1 1 p)
      have s := step_spec ht hp sp ⟨le_rfl, Nat.add_lt_of_lt_sub' (mem_range.1 hi)⟩
      --> s : Step 1 p (pr_cut 1 p + i) (tb_first 1 + pr_cut 1 p + i)
      simp only [if_true]; fl [s.diff, s.tall]).trans_eq (by simp [← hn sp, T]; /-> ⊢ ↑n * (64 * ↑(pr_max 1 1 p)) = 64 * ↑n * ↑(pr_max 1 1 p) -/ ring)
    have I := prim_along hp hs hb
    --> I : ∀ (z : ℝ), prim f z = ↑(pr_v (tb_first 1 + pr_cut 1 p) (pr_cv 1 p)) * z + 2 ^ 36 * (fun k => along p fun y => plus k (togo p y - (↑stop - z) / 2 ^ 42)) 0 ∧ prim (prim f) z = ↑(pr_v (tb_first 1 + pr_cut 1 p) (pr_cv 1 p)) * z ^ 2 / 2 + 2 ^ 78 * (fun k => along p fun y => plus k (togo p y - (↑stop - z) / 2 ^ 42)) 1
    obtain ⟨h1, h2⟩ : M1 = mom p 1 ∧ |M2 - mom p 2| ≤ n / (5 * 2 ^ 53 : ℕ) := by
      have e (k) (hk : k < 2) : |along p fun y => plus k (togo p y - (stop - stop) / 2 ^ 42) + -1 * dpow (k + 1) (togo p y)| ≤ 0 * T :=
        along_abs hp hT fun y hy => by clear * - hy hk; /-> k : ℕ;  hk : k < 2;  y : ℝ;  hy : ↑(pr_edge 1 p) ≤ y ∧ y ≤ ↑(pr_edge 1 (p + 1))  ⊢ |plus k (togo p y - (↑stop - ↑stop) / 2 ^ 42) + -1 * dpow (k + 1) (togo p y)| ≤ 0 -/ interval_cases k <;> simp [plus, dpow, show 0 ≤ togo p y by unfold togo; fl [hy]]
      simp (disch := fun_prop) only [along, int_add, int_mul] at e
      --> e : ∀ k < 2, |(int 1 (pr_cut 1 p) (pr_cut 1 (p + 1)) fun y => …) + -1 * int 1 (pr_cut 1 p) (pr_cut 1 (p + 1)) fun x => dpow (k + 1) (togo p x)| ≤ 0 * T
      unfold M1 M2 v first mom along at *; fl [e 0 two_pos, e 1 ht, I stop, hA, hB, small stop]
    suffices ∀ m, 0 < m → m ≤ 4096 → Sure (smooth m) (r * (2 ^ 46 : ℕ) * along p source) from this _ (Nat.succ_pos _) (Nat.mod_lt _ (by simp))
    --> ⊢ ∀ (m : ℕ), 0 < m → m ≤ 4096 → Sure (smooth m) (r * ↑(2 ^ 46) * along p source)
    intro m m0 m1
    --> m : ℕ;  m0 : 0 < m;  m1 : m ≤ 4096
    unfold smooth
    clear! smooth hn pts hA hB
    clear_value point M1 M2 T stop n
    extract_lets N h G S w R F M
    --> N h : ℕ;  G S : ℕ → ℕ;  w R F : ℝ;  M : ℕ → ℝ
    --> ⊢ Sure (if S 6 = 0 then pr_leaf p (r * ↑(2 ^ 46)) R T (↑n / ↑(5 * 2 ^ 53)) F M1 M2 (M 0) (M 1) (M 2) (M 3) (M 4) (M 5) else 0) (r * ↑(2 ^ 46) * along p source)
    split_ifs with ok
    swap; /-> ok : ¬S 6 = 0  ⊢ Sure 0 (r * ↑(2 ^ 46) * along p source) -/ exact .zero
    --> ok : S 6 = 0
    --> ⊢ Sure (pr_leaf p (r * ↑(2 ^ 46)) R T (↑n / ↑(5 * 2 ^ 53)) F M1 M2 (M 0) (M 1) (M 2) (M 3) (M 4) (M 5)) (r * ↑(2 ^ 46) * along p source)
    obtain ⟨-, -, l, -⟩ := block_mem ht hp
    --> l : pr_edge 1 p < pr_edge 1 (p + 1)
    have a : N * m ≤ 2 ^ 15 ∧ N ≤ 2 ^ 15 := ⟨Nat.div_mul_le_self .., Nat.div_le_self ..⟩
    have b : stop - 2 ^ 28 < 2 * N * h ∧ 2 * N * h ≤ stop - 2 ^ 28 + 2 * N :=
      ⟨Nat.lt_mul_div_succ _ (Nat.mul_pos two_pos (Nat.div_pos (m1.trans (by simp)) m0)), (mul_add_one ..).trans_le (Nat.add_le_add_right (Nat.mul_div_le ..) _)⟩
    have hN : (N : ℝ) ≤ 2 ^ 15 / m := by field_simp; /-> ⊢ ↑N * ↑m ≤ 2 ^ 15 -/ fl [a]
    have hw : 0 < w := by positivity
    have hR : R = w * (2 ^ 15 / m) := by unfold R; push_cast; /-> ⊢ w * 32768 / ↑m = w * (2 ^ 15 / ↑m) -/ ring
    have hl : togo p (pr_edge 1 p) ≤ N * w := by unfold togo w; /-> ⊢ (↑(pr_edge 1 (p + 1)) - ↑(pr_edge 1 p)) / 2 ^ 42 ≤ ↑N * (↑h / ↑(2 ^ 41)) -/ fl [b, hs]
    refine leaf_spec hp M (by grw [hl, hN, hR, mul_comm]) hT h1 h2 fun j hj => ?_
    --> j : ℕ;  hj : j < 6  ⊢ |M j - mom p (j + 3)| ≤ (1 + 60 * ↑j ^ 2) * R ^ j * F
    refine le_of_eq_of_le ?_ (Eq.trans_le (b := abs _) (congrArg (fun s : ℕ => |_ * (_ * (s - _) / _ + _) - _|) (Eq.refl (S j)))
      ((mom_near (δ := (n + pr_max 0 1 p / 16 + 2 ^ 16 : ℕ) / 2 ^ 15) (M2 := M2) hp hj (by grw [m1]; norm_num) hN hw hl hT
      (by fl) (by fl [h2]) fun i hi => ?_).trans_eq (by simp only [F, hR]; push_cast; /-> ⊢ (1 + 60 * ↑j ^ 2) * (w * (2 ^ 15 / ↑m)) ^ j * (w * (2 ^ 15 / ↑m) * ((↑n + ↑(pr_max 0 1 p / 16) + 65536) / 2 ^ 15) / (3 * 2 ^ 36) + w ^ 3 * T / 60) = (1 + 60 * ↑j ^ 2) * (w * (2 ^ 15 / ↑m)) ^ j * (w * (2 ^ 15 / ↑m) * (↑n + ↑(pr_max 0 1 p / 16) + 65536) / 6755399441055744 + w ^ 3 * T / 60) -/ ring)))
    --> ⊢ |M j - mom p (j + 3)| = |(↑j + 1) * (↑j + 2) * ((w * (2 ^ 15 / ↑m)) ^ j * w * (↑(S j) - 2 ^ 47 * ↑N) / (3 * 2 ^ 37) + w * w / 24 * if j = 0 then mom p 1 else if j = 1 then -M2 else 0) - mom p (j + 3)|
    · simp only [M, hR, h1]; /-> ⊢ |↑((j + 1) * (j + 2)) * ((w * (2 ^ 15 / ↑m)) ^ j * w * (↑(S j) - ↑(2 ^ 47 * N)) / ↑(3 * 2 ^ 37) + …) - mom p (j + 3)| = |(↑j + 1) * (↑j + 2) * ((w * (2 ^ 15 / ↑m)) ^ j * w * (↑(S j) - 2 ^ 47 * ↑N) / (3 * 2 ^ 37) + w * w / 24 * if j = 0 then mom p 1 else if j = 1 then -M2 else 0) - mom p (j + 3)| -/ norm_num
    --> i : ℕ;  hi : i ∈ range N
    --> ⊢ |↑(have x := (2 * i + 1) * m % 2 ^ 16; if j = 6 then 1 - G i else pr_scale j (pr_scale (j - 1) (pr_scale (j - 2) (pr_scale (j - 3) (pr_scale (j - 4) (G i) x) x) x) x) x) - (2 ^ 47 + (3 * 2 ^ 37 * along p fun y => plus 1 (togo p y - (↑i + 1 / 2) * w)) * ((↑i + 1 / 2) / (2 ^ 15 / ↑m)) ^ j)| ≤ ↑(n + pr_max 0 1 p / 16 + 2 ^ 16) / 2 ^ 15 + ↑j
    have g := sum_eq_zero_iff.1 ok i hi
    --> g : (have x := (2 * i + 1) * m % 2 ^ 16; if 6 = 6 then 1 - G i else pr_scale 6 (pr_scale (6 - 1) (pr_scale (6 - 2) (pr_scale (6 - 3) (pr_scale (6 - 4) (G i) x) x) x) x) x) = 0
    rw [mem_range] at hi
    --> hi : i < N
    have x : (2 * i + 1) * m < 2 ^ 16 := by fl [a, m0, Nat.mul_le_mul_right m hi]
    simp only [hj.ne, if_true, if_false, Nat.mod_eq_of_lt x, Nat.sub_eq_zero_iff_le] at g ⊢
    --> g : 1 ≤ G i
    --> ⊢ |↑(pr_scale j (pr_scale (j - 1) (pr_scale (j - 2) (pr_scale (j - 3) (pr_scale (j - 4) (G i) ((2 * i + 1) * m)) ((2 * i + 1) * m)) ((2 * i + 1) * m)) ((2 * i + 1) * m)) ((2 * i + 1) * m)) - …| ≤ …
    rw [show (i + 1 / 2) / (2 ^ 15 / m : ℝ) = ((2 * i + 1) * m : ℕ) / 2 ^ 16 by push_cast; /-> ⊢ (↑i + 1 / 2) / (2 ^ 15 / ↑m) = (2 * ↑i + 1) * ↑m / 2 ^ 16 -/ field]
    --> ⊢ |… - (2 ^ 47 + … * (↑((2 * i + 1) * m) / 2 ^ 16) ^ j)| ≤ …
    iterate 5 apply scale_spec x.le
    --> ⊢ |↑(G i) - (2 ^ 47 + … * (↑((2 * i + 1) * m) / 2 ^ 16) ^ (j - 4 - 1))| ≤ … + ↑(j - 4 - 1)
    obtain ⟨k, e⟩ : _ ∧ G i = _ := (ite_ne_right_iff.1 (Nat.ne_of_gt g)).elim fun k _ => ⟨k, if_pos k⟩
    --> k : point 2 ((stop - (2 * i + 1) * h) * 2 ^ 18) 0 = 0
    --> e : G i = (point 1 ((stop - (2 * i + 1) * h) * 2 ^ 18) (2 ^ 20) + 2 ^ 59 - point 1 ((stop - (2 * i + 1) * h) * 2 ^ 18) 0 - pr_wide ((stop - (2 * i + 1) * h) * (stop - (2 * i + 1) * h)) (12 * v)) / 2 ^ 12
    have hz : (stop - (stop - (2 * i + 1) * h : ℕ)) / 2 ^ 42 = (i + 1 / 2) * w := by
      unfold w; /-> ⊢ (↑stop - ↑(stop - (2 * i + 1) * h)) / 2 ^ 42 = (↑i + 1 / 2) * (↑h / ↑(2 ^ 41)) -/ fl [a, b, hs, l, Nat.mul_le_mul_right h hi]
    generalize stop - _ * h = z at k e hz
    --> z : ℕ;  k : point 2 (z * 2 ^ 18) 0 = 0
    --> e : G i = (point 1 (z * 2 ^ 18) (2 ^ 20) + 2 ^ 59 - point 1 (z * 2 ^ 18) 0 - pr_wide (z * z) (12 * v)) / 2 ^ 12
    --> hz : (↑stop - ↑z) / 2 ^ 42 = (↑i + 1 / 2) * w
    have p0 := (P _ _ zero_le k).2; have p1 := (P _ _ le_rfl ((same ..).trans k)).2
    --> p0 : |↑((fun x => point x (z * 2 ^ 18) 0) 1) - (2 ^ 60 + 64 * prim f (↑(z * 2 ^ 18) / 2 ^ 18) + (↑0 - 2 ^ 19) / 2 ^ 24 * (3 * prim (prim f) (↑(z * 2 ^ 18) / 2 ^ 18) / 2 ^ 25 + err (↑(z * 2 ^ 18) / 2 ^ 18)))| ≤ 4 + 20 * ↑(pr_max 0 1 p) / 2 ^ 13
    --> p1 : |↑((fun x => point x (z * 2 ^ 18) (2 ^ 20)) 1) - (2 ^ 60 + 64 * prim f (↑(z * 2 ^ 18) / 2 ^ 18) + (↑(2 ^ 20) - 2 ^ 19) / 2 ^ 24 * (3 * prim (prim f) (↑(z * 2 ^ 18) / 2 ^ 18) / 2 ^ 25 + err (↑(z * 2 ^ 18) / 2 ^ 18)))| ≤ 4 + 20 * ↑(pr_max 0 1 p) / 2 ^ 13
    simp only [Nat.cast_mul, Nat.cast_pow, Nat.cast_ofNat, mul_div_cancel_right₀ _ (NeZero.ne ((2 : ℝ) ^ 18)), wide_eq] at p0 p1 e
    --> p0 : |↑(point 1 (z * 2 ^ 18) 0) - (2 ^ 60 + 64 * prim f ↑z + (↑0 - 2 ^ 19) / 2 ^ 24 * (3 * prim (prim f) ↑z / 2 ^ 25 + err ↑z))| ≤ 4 + 20 * ↑(pr_max 0 1 p) / 2 ^ 13
    --> p1 : |↑(point 1 (z * 2 ^ 18) (2 ^ 20)) - (2 ^ 60 + 64 * prim f ↑z + (2 ^ 20 - 2 ^ 19) / 2 ^ 24 * (3 * prim (prim f) ↑z / 2 ^ 25 + err ↑z))| ≤ 4 + 20 * ↑(pr_max 0 1 p) / 2 ^ 13
    --> e : G i = (point 1 (z * 2 ^ 18) (2 ^ 20) + 2 ^ 59 - point 1 (z * 2 ^ 18) 0 - z * z * (12 * v) / 2 ^ 32) / 2 ^ 12
    rw [show j - 4 - 1 = 0 by clear * - hj; omega, ← hz]
    --> ⊢ |↑(G i) - (2 ^ 47 + (3 * 2 ^ 37 * along p fun y => plus 1 (togo p y - (↑stop - ↑z) / 2 ^ 42)) * (↑((2 * i + 1) * m) / 2 ^ 16) ^ 0)| ≤ … + ↑0
    unfold v at e; /-> e : G i = (… - z * z * (12 * pr_v k0 cv) / 2 ^ 32) / 2 ^ 12 -/ fl [e, g, p0, p1, (I z).2, small z]
  --> w : ℕ;  hw : w < pr_words;  o j q lo size : ℕ;  h : Rect t p o j q lo size
  --> ⊢ Bet (cells o j q lo size (r * pr_coef w) (if w < 2 ^ pr_n0 then K else 2 * K)) (r * pr_coef w * area t p o (j / 2) lo (lo + size))
  generalize e : ite (w < _) K _ = gap, e' : r * pr_coef w = s
  --> gap : ℕ;  s : ℝ;  e : (if w < 2 ^ pr_n0 then K else 2 * K) = gap;  e' : r * pr_coef w = s
  --> ⊢ Bet (cells o j q lo size s gap) (s * area t p o (j / 2) lo (lo + size))
  replace hK : 0 < gap ∧ |s * gap| ≤ 1 / 4096 := by
    rw [← e, ← e', pr_coef]
    --> ⊢ (0 < if w < 2 ^ pr_n0 then K else 2 * K) ∧ |r * ((if w < 2 ^ pr_n0 then -2 else 1) / ↑(2 ^ (pr_n0 + 1))) * ↑(if w < 2 ^ pr_n0 then K else 2 * K)| ≤ 1 / 4096
    split_ifs <;> refine ⟨by omega, ?_⟩ <;> simp [abs_div, pow_succ] <;> field_simp <;> fl [hK]
  clear e e'
  have slow : Bet (fun _ => pr_slow t p o j lo size s) (s * area t p o (j / 2) lo (lo + size)) := .const (by rw [h.area])
  --> slow : Bet (fun x => pr_slow t p o j lo size s) (s * area t p o (j / 2) lo (lo + size))
  unfold cells
  --> ⊢ Bet (fun d1 => have y0 := pr_key 0 (1 - t) (lo + size); have y1 := pr_key 0 (1 - t) lo; have D0 := pr_D o y0 j; have D1 := pr_D o y1 j; have z0 := pr_end t p o j y0; have z1 := pr_end t p o j y1; if 0 < pr_stat t p ∧ 0 < pr_stat (1 - t) q ∧ 0 < z0 ∧ z1 < 15 * 2 ^ 44 ∧ 2 ^ 46 < min D0 D1 then quick o j q lo size y0 (y0 - y1) D0 D1 (z0 + 1) s gap d1 else pr_slow t p o j lo size s) …
  extract_lets y0 y1 D0 D1 z0 z1
  --> y0 y1 D0 D1 z0 z1 : ℕ  ⊢ Bet (fun d1 => …) …
  refine slow.ite fun ⟨sp, sq, hz, _, big⟩ => ?_
  --> x✝ : 0 < pr_stat t p ∧ 0 < pr_stat (1 - t) q ∧ 0 < z0 ∧ z1 < 15 * 2 ^ 44 ∧ 2 ^ 46 < min D0 D1
  --> sp : 0 < pr_stat t p;  sq : 0 < pr_stat (1 - t) q;  hz : 0 < z0;  left✝ : z1 < 15 * 2 ^ 44
  --> big : 2 ^ 46 < min D0 D1
  --> ⊢ Bet (quick o j q lo size y0 (y0 - y1) D0 D1 (z0 + 1) s gap) (s * area t p o (j / 2) lo (lo + size))
  obtain ⟨same, f, err, hf, he, hb, P, -⟩ := pts sp
  --> same : ∀ (z c : ℕ), inner 2 z c = 0 → ∀ (e : ℕ), point e z c = inner e z c;  f err : ℝ → ℝ
  --> hf : Lip (↑(pr_max 2 t p)) f;  he : Lip 2 err
  --> hb : ∀ (z : ℝ), block t p z = 64 * (f (2 ^ 28 - ↑(pr_edge t p) + z) - ↑(pr_v (tb_first t + pr_cut t p) (pr_cv t p)))
  --> P : ∀ (z c : ℕ), Pt f err (pr_max 0 t p) c (↑z / 2 ^ 18) fun x => point x z c
  unfold quick
  clear! v quick pts
  clear_value point inner hint bucket
  clear! first n
  extract_lets i0 m D E C rho c1 c2 c3 c4 c5 dz bend c0 dc least sign top image image' one c group rest longest limit eight centre bound most weight check
  --> i0 m D E C rho c1 c2 c3 c4 c5 dz bend c0 dc least sign top : ℕ;  image image' one : ℕ → ℕ;  c : ℕ
  --> group rest : ℕ → ℕ;  longest limit : ℕ;  eight : ℕ → ℕ;  centre : ℝ → ℕ → ℕ → ℝ
  --> bound : ℕ → ℕ → ℕ → ℕ;  most : ℕ;  weight : ℕ → ℕ;  check : ℕ → ℝ  ⊢ (long)
  refine slow.ite fun ⟨g1, g2, _, DE, l0, m0, _⟩ => ?_
  --> x✝ : c1 < 2 ^ 51 ∧ rho < 2 ^ 46 ∧ c3 < 14 * 2 ^ 30 ∧ 63 * D ≤ 64 * E ∧ 0 < least ∧ 0 < most ∧ most < 4 * gap
  --> g1 : c1 < 2 ^ 51;  g2 : rho < 2 ^ 46;  left✝ : c3 < 14 * 2 ^ 30;  DE : 63 * D ≤ 64 * E
  --> l0 : 0 < least;  m0 : 0 < most;  right✝ : most < 4 * gap
  --> ⊢ Bet (fun d1 => (fun groups => have total := ∑ u ∈ range (groups / 64 + 1), ↑(∑ g ∈ range (min (groups - u * 64) 64), eight (u * 64 + g)) + ↑(one 0); if total < 1000000000000000000000000000000 then Real.exp (-(s * centre total 0 size)) * ∏ k ∈ range (size * most / gap + 1), check (k * gap + Chance.randint d1 k gap) else 0) ((size - 1) / 8 + 1)) …
  have hu := back t; have sub := h.sub
  --> hu : 1 - t < 2;  sub : pr_cut (1 - t) q ≤ lo ∧ 0 < size ∧ lo + size ≤ pr_cut (1 - t) (q + 1)
  obtain ⟨-, last, -, -, -, long⟩ := block_mem hu h.q_lt
  --> last : pr_cut (1 - t) (q + 1) ≤ tb_size (1 - t)
  --> long : pr_edge (1 - t) (q + 1) ≤ pr_edge (1 - t) q + 2 ^ 29
  have le (a b) (h : a ≤ b ∧ b ≤ tb_size (1 - t)) := (knots hu).le h.1 h.2
  --> le : ∀ (a b : ℕ), a ≤ b ∧ b ≤ tb_size (1 - t) → tb_pos (1 - t) a ≤ tb_pos (1 - t) b
  obtain ⟨S, line, knot⟩ : Knots t p o j E D c0 dz dc (tb_pos (1 - t) lo) (tb_pos (1 - t) (lo + size)) image :=
    knots_spec (y0 := y0) (y1 := y1) (D0 := D0) (D1 := D1) (m := m) (C := C) (D := D) (E := E) (bend := bend) h.near
      ((le _ _ (by omega)).trans (long.trans (Nat.add_le_add_right (le _ _ (by omega)) _))) hz big g1 g2 inf_le_right rfl rfl rfl rfl rfl rfl rfl rfl
  have hc : c0 ≤ 2 ^ 20 := by have : bend ≤ _ := inf_le_right; unfold c0; clear * - this; clear_value bend; /-> this : bend ≤ 2 ^ 19  ⊢ (if D1 < D0 then 2 ^ 19 + bend else 2 ^ 19 - bend) ≤ 2 ^ 20 -/ split_ifs <;> omega
  clear_value image dc c0 dz
  have near (a) (ha : a < size) (ok : one a < 2 ^ 100) :
      weight a ≤ most ∧ |pr_diff (1 - t) (lo + a) (lo + a + 1) * pr_mean t p o j (lo + a) - centre (one a) a 1| ≤ 4096 * weight a := by
    have st : Step _ q (lo + a) (i0 + a) := step_spec hu h.q_lt sq (by clear * - ha sub; /-> ⊢ pr_cut (1 - t) q ≤ lo ∧ lo + a < pr_cut (1 - t) (q + 1) -/ omega)
    --> st : Step (1 - t) q (lo + a) (i0 + a)
    obtain ⟨hi, cell⟩ := h.cell ha
    --> hi : lo + a < tb_size (1 - t)
    --> cell : Near o j (tb_pos (1 - t) (lo + a)) (tb_pos (1 - t) (lo + a + 1))
    have ia := And.intro (le lo (lo + a) (by omega)) (le (lo + a) (lo + size) (by omega))
    --> ia : tb_pos (1 - t) lo ≤ tb_pos (1 - t) (lo + a) ∧ tb_pos (1 - t) (lo + a) ≤ tb_pos (1 - t) (lo + size)
    have ib := And.intro (ia.1.trans cell.lt.le) (le (lo + a + 1) (lo + size) (by omega))
    --> ib : tb_pos (1 - t) lo ≤ tb_pos (1 - t) (lo + a + 1) ∧ tb_pos (1 - t) (lo + a + 1) ≤ tb_pos (1 - t) (lo + size)
    obtain ⟨e1, -⟩ := line _ _ (ib.imp cast_le cast_le) (ia.imp cast_le cast_le)
    --> e1 : den o j ↑(tb_pos (1 - t) (lo + a + 1)) = den o j ↑(tb_pos (1 - t) (lo + a)) + S * (↑(tb_pos (1 - t) (lo + a + 1)) - ↑(tb_pos (1 - t) (lo + a)))
    obtain ⟨-, e2⟩ := line _ _ (ia.imp cast_le cast_le) (ib.imp cast_le cast_le)
    --> e2 : pt o j ↑(tb_pos (1 - t) (lo + a)) = pt o j ↑(tb_pos (1 - t) (lo + a + 1)) + 2 ^ 104 * (↑(tb_pos (1 - t) (lo + a + 1)) - ↑(tb_pos (1 - t) (lo + a))) / (den o j ↑(tb_pos (1 - t) (lo + a)) * den o j ↑(tb_pos (1 - t) (lo + a + 1)))
    obtain ⟨ok, e⟩ : _ ∧ one a = _ := (and_iff_left_of_imp (if_pos ·)).2 (by_contra fun k => huge a ((if_neg k).ge.trans_lt ok))
    --> ok : point 2 (image' (i0 + a + 1)) c0 + point 2 (image' (i0 + a)) c0 = 0 ∧ point 1 (image' (i0 + a + 1)) c0 ≤ point 1 (image' (i0 + a)) c0 ∧ point 0 (image' (i0 + a + 1)) c0 + point 0 (image' (i0 + a)) c0 ≤ 2 ^ 43 ∧ pr_div (point 1 (image' (i0 + a)) c0 - point 1 (image' (i0 + a + 1)) c0) (image' (i0 + a) - image' (i0 + a + 1)) 5 + pr_q (point 0 (image' (i0 + a + 1)) c0 + point 0 (image' (i0 + a)) c0) c0 ≤ 2 ^ 47
    --> e : one a = pr_value (pr_div (point 1 (image' (i0 + a)) c0 - point 1 (image' (i0 + a + 1)) c0) (image' (i0 + a) - image' (i0 + a + 1)) 5 + pr_q (point 0 (image' (i0 + a + 1)) c0 + point 0 (image' (i0 + a)) c0) c0) (pr_rise (i0 + a) (i0 + a + 1))
    have k {H rise slope} := cell_near (v0 := pr_v k0 cv) (r := pr_rise (i0 + a) (i0 + a + 1)) (H := H) (rise := rise) (slope := slope)
      (w := bound H rise slope) hf he (P _ _) (P _ _) (knot (i0 + a + 1) _ ib (by simpa only [i0, add_assoc] using (Bd.word_eq (i := lo + a + 1) hu hi).1))
      (knot (i0 + a) _ ia (add_assoc _ lo a ▸ (Bd.word_eq hu hi.le).1)) (by rw [e1, st.len]; /-> H rise slope : ℕ  ⊢ den o j ↑(tb_pos (1 - t) (lo + a)) + S * (↑(tb_pos (1 - t) (lo + a) + pr_len (i0 + a)) - ↑(tb_pos (1 - t) (lo + a))) = den o j ↑(tb_pos (1 - t) (lo + a)) + S * ↑(pr_len (i0 + a)) -/ simp)
      (by rw [e2, st.len]; simp) ⟨hc, big.pos, DE, l0, rfl⟩ rfl ok rise_lt st.pos
    simp only [centre, e, st.diff, ← (mean_spec ht hp hi h.half cell rfl rfl).2, hb, ← add_assoc, intervalIntegral.integral_const_mul]
    rw [intervalIntegral.integral_sub (ii_mob (cell.path rfl rfl).2.1 (hf.cont.comp' ((continuous_const_mul _).const_add _))) intervalIntegrable_const]
    simp only [add_sub_add_left_eq_sub] at k
    simp only [cell.spec ⟨le_rfl, cell.lt.le⟩, cell.spec ⟨cell.lt.le, le_rfl⟩, intervalIntegral.integral_const, sub_zero, one_smul, weight]
    split_ifs with w
    swap; /-> hw : w✝ < pr_words;  w : ¬(0 < bound (pr_len (i0 + a)) (fx_dist (pr_rise (i0 + a) (i0 + a + 1)) (2 ^ 20)) (fx_dist (pr_rise (i0 + a) (i0 + a + 1)) (2 ^ 20) / pr_len (i0 + a) + 1) ∧ bound (pr_len (i0 + a)) (fx_dist (pr_rise (i0 + a) (i0 + a + 1)) (2 ^ 20)) (fx_dist (pr_rise (i0 + a) (i0 + a + 1)) (2 ^ 20) / pr_len (i0 + a) + 1) < most)  ⊢ (long) -/ exact ⟨le_rfl, k st.long st.tall st.steep rfl m0⟩
    --> hw : w✝ < pr_words
    --> w : 0 < bound (pr_len (i0 + a)) (fx_dist (pr_rise (i0 + a) (i0 + a + 1)) (2 ^ 20)) (fx_dist (pr_rise (i0 + a) (i0 + a + 1)) (2 ^ 20) / pr_len (i0 + a) + 1) ∧ bound (pr_len (i0 + a)) (fx_dist (pr_rise (i0 + a) (i0 + a + 1)) (2 ^ 20)) (fx_dist (pr_rise (i0 + a) (i0 + a + 1)) (2 ^ 20) / pr_len (i0 + a) + 1) < most
    --> ⊢ (long)
    have u (r : ℕ) : |r - 2 ^ 20| ≤ fx_dist r (2 ^ 20) := by clear * -; fl [show r ≤ 2 ^ 20 + fx_dist r (2 ^ 20) ∧ 2 ^ 20 ≤ r + fx_dist r (2 ^ 20) by rw [fx_dist]; /-> ⊢ r ≤ 2 ^ 20 + (max r (2 ^ 20) - min r (2 ^ 20)) ∧ 2 ^ 20 ≤ r + (max r (2 ^ 20) - min r (2 ^ 20)) -/ omega]
    exact ⟨w.2.le, k le_rfl (u _) ((u _).trans (mod_cast (Nat.lt_mul_of_div_lt (lt_add_one _) st.pos).le)) rfl w.1⟩
  have fast (g) (ok : eight g < 2 ^ 100) : eight g = rest g := ite_eq_right_iff.2 fun e => by
    --> g : ℕ;  ok : eight g < 2 ^ 100;  e : pr_easy (g * 8 + 1) size i0 longest limit = 1
    --> ⊢ group g = rest g
    have ok : group g < _ := (if_pos e).ge.trans_lt ok
    --> ok : group g < 2 ^ 100
    clear * - ok same
    revert ok
    --> ⊢ group g < 2 ^ 100 → group g = rest g
    unfold group
    extract_lets i _ _ _ _ cell _ _ total
    --> i : ℕ;  cell : ℕ → ℕ → ℕ;  total : ℕ
    --> ⊢ (if ∑ e ∈ range 8, cell 1 e + pr_lt (g * 8 + 8) size = 0 then total else pr_huge g) < 2 ^ 100 → (if ∑ e ∈ range 8, cell 1 e + pr_lt (g * 8 + 8) size = 0 then total else pr_huge g) = rest g
    split_ifs with k <;> intro ok
    swap; /-> k : ¬∑ e ∈ range 8, cell 1 e + pr_lt (g * 8 + 8) size = 0;  ok : pr_huge g < 2 ^ 100  ⊢ pr_huge g = rest g -/ exact (huge g ok).elim
    --> k : ∑ e ∈ range 8, cell 1 e + pr_lt (g * 8 + 8) size = 0;  ok : total < 2 ^ 100  ⊢ total = rest g
    simp only [Nat.add_eq_zero_iff, sum_eq_zero_iff, lt_ok] at k
    --> k : (∀ i ∈ range 8, cell 1 i = 0) ∧ g * 8 + 8 < size
    refine (sum_eight (cell 0) fun e he => ?_).trans (sum_congr (congrArg _ (by have := k.2; clear * - this; omega)) fun e he => ?_)
    --> e : ℕ;  he : e ∈ range 8  ⊢ cell 0 e < 2 ^ 56
    · replace k := k.1 e he
      --> k : cell 1 e = 0
      simp only [cell, one_ne_zero, Nat.reduceEqDiff, if_false, if_true, Nat.add_eq_zero_iff, le_ok] at k ⊢
      --> k : ((inner 1 (image (i + (e + 1))) c ≤ inner 1 (image (i + e)) c ∧ inner 0 (image (i + (e + 1))) c + inner 0 (image (i + e)) c ≤ 2 ^ 43 ∧ pr_ratio ((inner 1 (image (i + e)) c - inner 1 (image (i + (e + 1))) c) * 128) (image (i + e) - image (i + (e + 1))) + pr_q (inner 0 (image (i + (e + 1))) c + inner 0 (image (i + e)) c) c ≤ 2 ^ 47) ∧ inner 2 (image (i + (e + 1))) c = 0) ∧ inner 2 (image (i + e)) c = 0
      --> ⊢ pr_value (pr_ratio ((inner 1 (image (i + e)) c - inner 1 (image (i + (e + 1))) c) * 128) (image (i + e) - image (i + (e + 1))) + pr_q (inner 0 (image (i + (e + 1))) c + inner 0 (image (i + e)) c) c) (pr_rise (i + e) (i + (e + 1))) < 2 ^ 56
      exact (value_eq k.1.1.2.2 rise_lt).2
    --> e : ℕ;  he : e ∈ range (min (size - 1 - g * 8) 8)  ⊢ cell 0 e = one (g * 8 + e + 1)
    replace k := k.1 e (range_mono inf_le_right he)
    --> k : cell 1 e = 0
    simp only [cell, one_ne_zero, Nat.reduceEqDiff, if_false, Nat.add_eq_zero_iff, le_ok, i, c, add_assoc, add_comm 1 e, add_left_comm 1 e, ratio_eq] at k
    simp only [cell, one, image', i, c, add_assoc, add_comm 1 e, add_left_comm 1 e, ratio_eq, same, k, and_self, if_true]
  clear_value eight weight most one
  beta_reduce; extract_lets total
  --> total : ℝ  ⊢ Bet (fun d1 => …) …
  refine Bet.zero.ite fun ok => ?_
  --> ok : total < 1000000000000000000000000000000  ⊢ Bet (fun d1 => …) …
  have e : total = (∑ g ∈ range ((size - 1) / 8 + 1), eight g + one 0 : ℕ) := by rw [← sum_chunks eight _ (Nat.succ_pos 63), Nat.cast_add, Nat.cast_sum]
  clear * - e ok fast near hK m0 h
  have all {f : ℕ → ℕ} {n x} (e : total = (∑ i ∈ range n, f i + x : ℕ)) (i) (h : i ∈ range n) : f i < 2 ^ 100 :=
    (le_add_right (single_le_sum (fun _ _ => zero_le) h)).trans_lt (Nat.cast_lt.1 (e.ge.trans_lt (ok.trans (by norm_num))))
  rw [sum_congr rfl fun g h => fast g (all e g h), sum_chunks (fun a => one (a + 1)) _ (Nat.succ_pos 7), ← sum_range_succ',
    Nat.sub_one_add_one fun e => h.near.lt.ne (by rw [e, add_zero]), ← add_zero (∑ _ ∈ _, _)] at e
  --> e : total = ↑(∑ x ∈ range size, one x + 0)
  refine ((Sure.exp le_rfl).bet (bet_checks m0 hK.1 fun a ha =>
    (near a ha (all e a (mem_range.2 ha))).imp_right fun k => (mul_abs hK.2 k).trans_eq (by ring))).congr ?_
  --> ⊢ s * area t p o (j / 2) lo (lo + size) = s * centre total 0 size + s * ∑ a ∈ range size, (pr_diff (1 - t) (lo + a) (lo + a + 1) * pr_mean t p o j (lo + a) - centre (↑(one a)) a 1)
  have := sum_range_sub (fun a => (tb_val (1 - t) (lo + a) : ℝ)) size
  --> this : ∑ i ∈ range size, (↑(tb_val (1 - t) (lo + (i + 1))) - ↑(tb_val (1 - t) (lo + i))) = ↑(tb_val (1 - t) (lo + size)) - ↑(tb_val (1 - t) (lo + 0))
  simp only [← pr_diff.eq_1, ← add_assoc] at this
  --> this : ∑ x ∈ range size, pr_diff (1 - t) (lo + x) (lo + x + 1) = pr_diff (1 - t) (lo + 0) (lo + size)
  simp only [h.area, e, centre, sum_sub_distrib, ← sum_mul, this, sum_const, card_range, Nat.cast_sum, add_zero]; /-> ⊢ s * ∑ i ∈ range size, pr_diff (1 - t) (lo + i) (lo + i + 1) * pr_mean t p o j (lo + i) = s * ((∑ x ∈ range size, ↑(one x) - ↑size * 18014398509481983.5) * 128 - pr_diff (1 - t) lo (lo + size) * shift) + s * (∑ i ∈ range size, pr_diff (1 - t) (lo + i) (lo + i + 1) * pr_mean t p o j (lo + i) - ((∑ x ∈ range size, ↑(one x) - size • ↑1 * 18014398509481983.5) * 128 - pr_diff (1 - t) lo (lo + size) * shift)) -/ ring

theorem ex_low (r : ℝ) : Ex (pr_low r) (Real.exp (-(r * (pair (G 0) (G 1) + ∑ n ∈ range pr_n0, level (G 0) (G 1) n)))) := by
  delta pr_low
  --> ⊢ Ex (fun d => have s := r / 2 ^ 92; have K := min (fx_floor (↑(2 ^ pr_n0) / (|s| * 4096 + 1e-30)) 0 60) pr_gap; if 0 < K ∧ |s| * 4096 * ↑K ≤ ↑(2 ^ pr_n0) then ∏ t ∈ range 2, pr_side t s K (Chance.part d t) else 0) …
  extract_lets s K
  --> s : ℝ;  K : ℕ  ⊢ Ex (fun d => …) …
  split_ifs with h
  swap; /-> h : ¬(0 < K ∧ |s| * 4096 * ↑K ≤ ↑(2 ^ pr_n0))  ⊢ Ex (fun d => 0) (Real.exp (-(r * (pair (G 0) (G 1) + ∑ n ∈ range pr_n0, level (G 0) (G 1) n)))) -/ exact Bet.zero
  --> h : 0 < K ∧ |s| * 4096 * ↑K ≤ ↑(2 ^ pr_n0)  ⊢ Ex (fun d => …) …
  refine (Bet.prod (W := (pr_side · s K)) fun t ht => .prod fun p hp => bet_block ht hp h).congr ?_
  --> ⊢ r * … = ∑ i ∈ range 2, ∑ i_1 ∈ range (pr_blocks i), (↑i * (s * 2 ^ 46 * int 1 (pr_cut 1 i_1) (pr_cut 1 (i_1 + 1)) source) + ∑ w ∈ range pr_words, s * pr_coef w * ∑ k ∈ range 70, ∑ q ∈ range (pr_blocks (1 - i)), own i w k i_1 q)
  rw [total, int, sum_blocks one_lt_two]
  --> ⊢ r * ((∑ p ∈ range (pr_blocks 1), ∑ i ∈ Ico (pr_cut 1 p) (pr_cut 1 (p + 1)), slope 1 i * ∫ (y : ℝ) in ↑(tb_pos 1 i)..↑(tb_pos 1 (i + 1)), source y) / 2 ^ 46 + (∑ t ∈ range 2, ∑ p ∈ range (pr_blocks t), ∑ w ∈ range pr_words, pr_coef w * ∑ k ∈ range 70, ∑ q ∈ range (pr_blocks (1 - t)), own t w k p q) / 2 ^ 92) = …
  simp only [sum_range_succ _ 1, sum_range_one, sum_add_distrib, mul_assoc, ← mul_sum, int, s]
  ring

end Pr
end

section -- Pair.Rate
namespace Pr
open Lyap Geo Numerics Fx RealAbs

def Below (n k : ℕ) : Prop :=
  ∀ (i : ℕ) (s : ℝ), i ≤ s * 2 ^ 13 ∧ s * 2 ^ 13 < i + 1 → avg n (fun m => (Dw m s)⁻¹) ≤ 0.906 ^ n / 2 ^ 20 * pr_moment k (i % 16384)

theorem Below.succ {n k : ℕ} (h : Below n k) : Below (n + 1) (k + 1) := fun j u hu => by
  --> ⊢ (avg (n + 1) fun m => (Dw m u)⁻¹) ≤ 0.906 ^ (n + 1) / 2 ^ 20 * ↑(pr_moment (k + 1) (j % 16384))
  obtain ⟨s, rfl⟩ : ∃ s, s + 2 * ((j / 16384 : ℕ) : ℤ) = u := ⟨_, sub_add_cancel ..⟩
  --> ⊢ (avg (n + 1) fun m => (Dw m (s + 2 * ↑↑(j / 16384)))⁻¹) ≤ …
  rw [Int.cast_natCast] at hu
  --> hu : ↑j ≤ (s + 2 * ↑(j / 16384)) * 2 ^ 13 ∧ (s + 2 * ↑(j / 16384)) * 2 ^ 13 < ↑j + 1
  generalize e : j % 16384 = i
  --> i : ℕ;  e : j % 16384 = i
  --> ⊢ (avg (n + 1) fun m => (Dw m (s + 2 * ↑↑(j / 16384)))⁻¹) ≤ 0.906 ^ (n + 1) / 2 ^ 20 * ↑(pr_moment (k + 1) i)
  have hs : i < 16384 ∧ i ≤ s * 2 ^ 13 ∧ s * 2 ^ 13 ≤ i + 1 := by fl [hu, e]
  rw [pr_moment.eq_def]
  --> ⊢ … ≤ 0.906 ^ (n + 1) / 2 ^ 20 * ↑(have old := fun j k_1 => if k + 1 = 0 ∨ k_1 < j then 0 else pr_moment (k + 1 - 1) (j % 16384); have three := fun j k => max (old j k) (max (old (j + 1) k) (old (j + 2) k)); have nine := fun j k => max (three j k) (max (three (j + 3) k) (three (j + 6) k)); if k + 1 = 0 then 1048576 else ∑ b ∈ Finset.range 2, pr_shrink b i (nine (pr_spot b i 0) (pr_spot b (i + 1) 8)))
  extract_lets old three nine
  --> old three nine : ℕ → ℕ → ℕ  ⊢ … ≤ 0.906 ^ (n + 1) / 2 ^ 20 * ↑(if k + 1 = 0 then 1048576 else …)
  have f (b : Bool) : avg n (fun m => (Dw m (T b s))⁻¹) * (Dw [b] s)⁻¹ ≤
      0.906 ^ n / 2 ^ 20 * (1.812 * pr_shrink b.toNat i (nine (pr_spot b.toNat i 0) (pr_spot b.toNat (i + 1) 8))) := by
    have ⟨x, y⟩ : i * 2 ^ 47 ≤ 2 ^ 61 ∧ (i + 1) * 2 ^ 47 ≤ 2 ^ 61 := by fl [hs]
    have l := (T_mono b).monotone (show ((i * 2 ^ 47 : ℕ) / 2 ^ 60) ≤ s by fl [hs])
    --> l : T b (↑(i * 2 ^ 47) / 2 ^ 60) ≤ T b s
    have r := (T_mono b).monotone (show s ≤ (((i + 1) * 2 ^ 47 : ℕ) / 2 ^ 60) by fl [hs])
    --> r : T b s ≤ T b (↑((i + 1) * 2 ^ 47) / 2 ^ 60)
    obtain ⟨j, hj⟩ : ∃ j : ℕ, j ≤ T b s * 2 ^ 13 ∧ T b s * 2 ^ 13 < j + 1 :=
      ⟨_, Nat.floor_le (by fl [T_mem (s := s) b (by fl [hs]) (by fl [hs])]), Nat.lt_floor_add_one _⟩
    have m : pr_spot b.toNat i 0 ≤ j ∧ j ≤ pr_spot b.toNat (i + 1) 8 ∧ j < pr_spot b.toNat i 0 + 9 := by
      unfold pr_spot
      --> ⊢ (fx_T b.toNat (i * 2 ^ 47) + 0 - 4) / 2 ^ 47 ≤ j ∧ j ≤ (fx_T b.toNat ((i + 1) * 2 ^ 47) + 8 - 4) / 2 ^ 47 ∧ j < (fx_T b.toNat (i * 2 ^ 47) + 0 - 4) / 2 ^ 47 + 9
      fl [hj, l, r, hs, T_spec b x, T_spec b y, (der_T b).sub_le ((T_mono b).le_iff_le.1 l) fun s _ => dT_le b s]
    generalize pr_spot b.toNat i 0 = lo, pr_spot b.toNat (i + 1) 8 = hi at m
    --> lo hi : ℕ;  m : lo ≤ j ∧ j ≤ hi ∧ j < lo + 9
    --> ⊢ … ≤ 0.906 ^ n / 2 ^ 20 * (1.812 * ↑(pr_shrink b.toNat i (nine lo hi)))
    replace m : pr_moment k (j % 16384) ≤ nine lo hi := by
      rw [← show old j hi = pr_moment k _ from if_neg (not_or.2 ⟨k.succ_ne_zero, m.2.1.not_gt⟩)]
      --> ⊢ old j hi ≤ nine lo hi
      obtain ⟨t, rfl⟩ := Nat.exists_eq_add_of_le m.1
      --> hu : ↑j ≤ (s + 2 * ↑(j / 16384)) * 2 ^ 13 ∧ (s + 2 * ↑(j / 16384)) * 2 ^ 13 < ↑j + 1
      --> e : j % 16384 = i;  t : ℕ;  hj : ↑(lo + t) ≤ T b s * 2 ^ 13 ∧ T b s * 2 ^ 13 < ↑(lo + t) + 1
      --> m : lo ≤ lo + t ∧ lo + t ≤ hi ∧ lo + t < lo + 9  ⊢ old (lo + t) hi ≤ nine lo hi
      have := Nat.lt_of_add_lt_add_left m.2.2
      --> this : t < 9
      interval_cases t <;> simp only [nine, three, le_max_iff, Nat.add_assoc, Nat.reduceAdd, Nat.add_zero, le_refl, or_true, true_or]
    have := Dw_pos [b] s
    --> this : 0 < Dw [b] s
    grw [h j _ hj, m, mul_assoc, pr_shrink]
    --> ⊢ 0.906 ^ n / 2 ^ 20 * (↑(nine lo hi) * (Dw [b] s)⁻¹) ≤ 0.906 ^ n / 2 ^ 20 * (1.812 * ↑(nine lo hi * 18084 / (fx_D b.toNat (i * 2 ^ 47) / 2 ^ 47 - 15) + 1))
    gcongr _ * ?_
    --> ⊢ ↑(nine lo hi) * (Dw [b] s)⁻¹ ≤ 1.812 * ↑(nine lo hi * 18084 / (fx_D b.toNat (i * 2 ^ 47) / 2 ^ 47 - 15) + 1)
    generalize nine lo hi = v, hd : fx_D b.toNat (i * 2 ^ 47) / 2 ^ 47 - 15 = d
    --> v d : ℕ;  hd : fx_D b.toNat (i * 2 ^ 47) / 2 ^ 47 - 15 = d
    --> ⊢ ↑v * (Dw [b] s)⁻¹ ≤ 1.812 * ↑(v * 18084 / d + 1)
    have p : 0 < d ∧ d ≤ D b s * 2 ^ 15 := by
      fl [hd, D_spec b x, D_mem b s, (D_lip b ((i * 2 ^ 47 : ℕ) / 2 ^ 60) s).trans (c := 15 / 2 ^ 15) (by fl [hs])]
    have q := Nat.lt_mul_div_succ (v * 18084) p.1
    --> q : v * 18084 < d * (v * 18084 / d + 1)
    generalize v * 18084 / d + 1 = w at q
    --> w : ℕ;  q : v * 18084 < d * w  ⊢ ↑v * (Dw [b] s)⁻¹ ≤ 1.812 * ↑w
    exact (mul_inv_le_iff₀ (D_pos b s)).2 (by fl [q, mul_le_mul_of_nonneg_right p.2 (cast_fact w)])
  simp only [avg_succ_right, per_add (Dw_per _), Dw_append, Tw_cons, Tw_nil, mul_inv, avg_div_const, avg_add, avg_mul_const,
    Finset.sum_range_succ, Finset.sum_range_zero, if_neg k.succ_ne_zero, zero_add, Nat.cast_add]
  --> ⊢ ((avg n fun w => (Dw w (T true s))⁻¹) * (Dw [true] s)⁻¹ + (avg n fun w => (Dw w (T false s))⁻¹) * (Dw [false] s)⁻¹) / 2 ≤ 0.906 ^ (n + 1) / 2 ^ 20 * (↑(pr_shrink 0 i (nine (pr_spot 0 i 0) (pr_spot 0 (i + 1) 8))) + ↑(pr_shrink 1 i (nine (pr_spot 1 i 0) (pr_spot 1 (i + 1) 8))))
  grw [f, f]
  --> ⊢ (0.906 ^ n / 2 ^ 20 * (1.812 * ↑(pr_shrink true.toNat i (nine (pr_spot true.toNat i 0) (pr_spot true.toNat (i + 1) 8)))) + 0.906 ^ n / 2 ^ 20 * (1.812 * ↑(pr_shrink false.toNat i (nine (pr_spot false.toNat i 0) (pr_spot false.toNat (i + 1) 8))))) / 2 ≤ …
  exact le_of_eq (by rw [Bool.toNat_true, Bool.toNat_false]; /-> ⊢ (0.906 ^ n / 2 ^ 20 * (1.812 * …) + 0.906 ^ n / 2 ^ 20 * (1.812 * ↑(pr_shrink 0 i (nine (pr_spot 0 i 0) (pr_spot 0 (i + 1) 8))))) / 2 = 0.906 ^ (n + 1) / 2 ^ 20 * (↑(pr_shrink 0 i (nine (pr_spot 0 i 0) (pr_spot 0 (i + 1) 8))) + ↑(pr_shrink 1 i (nine (pr_spot 1 i 0) (pr_spot 1 (i + 1) 8)))) -/ ring)

theorem rate [Has.prr] : Rate := fun n s => by
  --> ⊢ (avg n fun m => (Dw m s)⁻¹) ≤ 4 * 0.906 ^ n
  have r (k) (hk : k < 50) (i : ℕ) := Has.prr.rate (16384 * k + i % 16384) (by omega)
  --> r : ∀ k < 50, ∀ (i : ℕ), pr_moment ((16384 * k + i % 16384) / 16384) ((16384 * k + i % 16384) % 16384) ≤ 4194304 ∧ pr_moment 50 ((16384 * k + i % 16384) % 16384) ≤ pr_moment 49 ((16384 * k + i % 16384) % 16384)
  simp only [Nat.mul_add_div (Nat.succ_pos 16383), Nat.mul_add_mod, Nat.mod_mod, Nat.mod_div_self, add_zero] at r
  --> r : ∀ k < 50, ∀ (i : ℕ), pr_moment k (i % 16384) ≤ 4194304 ∧ pr_moment 50 (i % 16384) ≤ pr_moment 49 (i % 16384)
  obtain ⟨k, hk, h⟩ : ∃ k < 50, Below n k := by
    induction n with
    --> ⊢ ∃ k < 50, Below 0 k
    | zero => exact ⟨0, by decide, fun i s _ => by rw [pr_moment]; /-> i : ℕ;  x✝ : ↑i ≤ s * 2 ^ 13 ∧ s * 2 ^ 13 < ↑i + 1  ⊢ (long) -/ norm_num⟩
    | succ n ih =>
      --> ih : ∃ k < 50, Below n k  ⊢ ∃ k < 50, Below (n + 1) k
      obtain ⟨k, hk, h⟩ := ih
      --> k : ℕ;  hk : k < 50;  h : Below n k
      obtain c | rfl := Nat.lt_succ_iff_lt_or_eq.1 hk
      --> c : k < 49
      exacts [⟨_, Nat.succ_lt_succ c, h.succ⟩, ⟨49, hk, fun i s e => (h.succ i s e).trans (by grw [← (r _ hk i).2])⟩]
  simp only [← per_red (Dw_per _) s]
  --> ⊢ (avg n fun m => (Dw m (red s))⁻¹) ≤ 4 * 0.906 ^ n
  grw [h _ (red s) ⟨Nat.floor_le (by fl [red_nonneg s]), Nat.lt_floor_add_one _⟩, (r k hk _).1]
  --> ⊢ 0.906 ^ n / 2 ^ 20 * ↑4194304 ≤ 4 * 0.906 ^ n
  exact le_of_eq (by push_cast; /-> ⊢ 0.906 ^ n / 2 ^ 20 * 4194304 = 4 * 0.906 ^ n -/ ring)

end Pr
end

section -- Pair.Main
namespace Pr
open Lyap Geo Numerics Fl Fx Finset

/-- The atoms on side `t`, of words shorter than `N`. -/
noncomputable def atoms (t N : ℕ) : ℝ := ∑ n ∈ Ico pr_n0 N, avg n fun m => ∫ s in 0..2, atom (U t) (U (1 - t)) m s

theorem ex_bet [Sane] [Has.pr] {S L P : ℝ} {N : ℕ} (hN : pr_n0 < N)
    (h : ∀ t < 2, ∀ᵐ s, s ∈ Set.Ico 0 2 → |(U t s).a| ≤ S ∧ |(U t s).da| ≤ L ∧ (U t s).p ≤ P) (r : ℝ) :
    Ex (pr_bet r N S L P) (Real.exp (-(r * (3 * value - (atoms 0 N + atoms 1 N))))) := by
  replace h {t} (ht) := ae_of_per ((side ht).per.comp fun u => |u.a| ≤ S ∧ |u.da| ≤ L ∧ u.p ≤ P) (h t ht)
  --> h : ∀ {t : ℕ}, t < 2 → ∀ᵐ (s : ℝ), ((fun u => |u.a| ≤ S ∧ |u.da| ≤ L ∧ u.p ≤ P) ∘ U t) s
  have hS {t} (ht : t < 2) := le_of_ae (side ht).da.cont ((h ht).mono fun _ k => k.1)
  --> hS : ∀ {t : ℕ}, t < 2 → ∀ (s : ℝ), |(U t s).a| ≤ S
  have hL {t} (ht : t < 2) := (h ht).mono fun _ k => k.2.1
  --> hL : ∀ {t : ℕ}, t < 2 → ∀ᵐ (x : ℝ), |(U t x).da| ≤ L
  have i := setup.identity rate (hS two_pos) (hS one_lt_two) (hL two_pos) (hL one_lt_two) N
  --> i : |(G 1).per * value - pair (G 0) (G 1) - ∑ n ∈ range N, level (G 0) (G 1) n| ≤ 511 * 0.906 ^ N * (S * L)
  have c := Cr.ex_bet @hS r pr_n0 (Nat.sub_pos_of_lt hN)
  --> c : Ex (cr_bet r pr_n0 (N - pr_n0) S) (Real.exp (-(r * Cr.total pr_n0 (N - pr_n0))))
  refine ((Ex.prod_part (n := 2) fun i _ => Ex.ite (p := i = 0) (fun _ => c) fun _ => ex_low r).const_mul
    (Real.exp_nonneg (-(|r| * (511 * 0.906 ^ N * (S * L)))))).congr (fun d => by simp [pr_bet, prod_range_succ]) ?_
  --> ⊢ (Real.exp (-(|r| * (511 * 0.906 ^ N * (S * L)))) * ∏ i ∈ range 2, if i = 0 then Real.exp (-(r * Cr.total pr_n0 (N - pr_n0))) else Real.exp (-(r * (pair (G 0) (G 1) + ∑ n ∈ range pr_n0, level (G 0) (G 1) n)))) ≤ Real.exp …
  simp only [prod_range_succ, prod_range_zero, one_mul, if_true, one_ne_zero, if_false, ← Real.exp_add, Real.exp_le_exp]
  --> ⊢ -(|r| * (511 * 0.906 ^ N * (S * L))) + (-(r * Cr.total pr_n0 (N - pr_n0)) + -…) ≤ -…
  replace i := le_of_abs_le (mul_abs (le_refl |r|) i)
  --> i : r * (… - ∑ n ∈ range N, level (G 0) (G 1) n) ≤ |r| * (511 * 0.906 ^ N * (S * L))
  rw [Cr.total, ← sum_Ico_eq_sum_range (avg · _)]
  --> ⊢ … + (-(r * ∑ k ∈ Ico pr_n0 N, avg k (cornerOf (U 1) (U 0))) + …) ≤ …
  simp only [sum_level _ _ (H 0) (H 1), per one_lt_two, atoms, sum_Ico_eq_sub _ hN.le, mass, corner, U, Nat.cast_one] at i ⊢
  --> i : r * (3 * 1 * value - pair (G 0) (G 1) - (((∑ n ∈ range N, avg n fun m => ∫ (s : ℝ) in 0..2, atom (jet (G 0) (H 0)) (jet (G 1) (H 1)) m s) + ∑ n ∈ range N, avg n fun m => ∫ (s : ℝ) in 0..2, atom (jet (G 1) (H 1)) (jet (G 0) (H 0)) m s) + ∑ n ∈ range N, avg n (cornerOf (jet (G 1) (H 1)) (jet (G 0) (H 0))))) ≤ |r| * (511 * 0.906 ^ N * (S * L))
  --> ⊢ (long)
  fl [i]

end Pr
end

section -- Trial.Atom
/-! The density of the atoms. It is `Geo.atom`, except that each side's energy is divided by the square of a weight `ww`. -/

namespace Tr
noncomputable section
open Numerics Fx Geo Lyap RealAbs Finset

variable {a b c o k t sg : ℕ} {y s : ℝ} {m : List Bool}

theorem of_le (h : (a : ℝ) ≤ b) : a ≤ b := Nat.cast_le.1 h

theorem of_lt (h : (a : ℝ) < b) : a < b := Nat.cast_lt.1 h

theorem cast_sub (h : (b : ℝ) ≤ a) : ((a - b : ℕ) : ℝ) = a - b := Nat.cast_sub (of_le h)

theorem vec_lip (h : s ∈ Set.Icc 0 2) (k : y ∈ Set.Icc 0 2) : l1 (vec (1 - s) - vec (1 - y)) ≤ 2 * |s - y| := by
  simp [vec_one_sub, vec_eq h.1 h.2, vec_eq k.1 k.2, l1]
  --> ⊢ ||1 - y| - |1 - s|| + |y - s| ≤ 2 * |s - y|
  linarith [sub_sub_sub_cancel_left y s 1 ▸ abs_abs_sub_abs_le (1 - y) (1 - s), abs_sub_comm s y]

def row (s : ℝ) : ℕ := ⌊8192 * red s⌋₊

theorem row_spec (s : ℝ) : row s ≤ 8192 * red s ∧ 8192 * red s < row s + 1 :=
  ⟨Nat.floor_le (by simp [red_nonneg]), Nat.lt_floor_add_one _⟩

theorem row_lt (s : ℝ) : row s < 16384 := by rify; /-> ⊢ ↑(row s) < 16384 -/ fl [row_spec s, red_lt s]

theorem row_eq (j : ℤ) (h : k ≤ 8192 * (s + 2 * j) ∧ 8192 * (s + 2 * j) < k + 1) : row s = k % 16384 := by
  have : k < row s + 16384 * (turn s + j) + 1 ∧ row s + 16384 * (turn s + j) < k + 1 := by
    rify; /-> ⊢ ↑k < ↑(row s) + 16384 * (↑(turn s) + ↑j) + 1 ∧ ↑(row s) + 16384 * (↑(turn s) + ↑j) < ↑k + 1 -/ fl [h, row_spec s, red_add_turn s]
  have := row_lt s
  --> this : row s < 16384
  omega

theorem row_per : Function.Periodic row 2 := red_per.comp (⌊8192 * ·⌋₊)

def ww (s : ℝ) : ℝ := tr_w (row s)

theorem ww_mem (s : ℝ) : 1 ≤ ww s ∧ ww s ≤ 4096 := by unfold ww tr_w; norm_cast; /-> ⊢ 1 ≤ tr_scales (row s) % 2 ^ 12 + 1 ∧ tr_scales (row s) % 2 ^ 12 + 1 ≤ 4096 -/ omega

theorem ww_pos (s : ℝ) : 0 < ww s := one_pos.trans_le (ww_mem s).1

def portion (u v : Jet) (d a b : ℝ) : ℝ := energy u (chi u v d) * b ^ 2 / (energy u (chi u v d) * b ^ 2 + energy v (1 - chi u v d) * a ^ 2)

def watom (U W : ℝ → Jet) (m : List Bool) (s : ℝ) : ℝ :=
  dens (U s) (W (Y m s)) (dY m s) * portion (U s) (W (Y m s)) (dY m s) (ww s) (ww (Y m s))

theorem portion_add {u v : Jet} {d a b : ℝ} (hu : 0 < u.p) (hv : 0 < v.p) (hd : 0 < d) (ha : 0 < a) (hb : 0 < b) :
    dens u v d * portion u v d a b + dens v u d⁻¹ * portion v u d⁻¹ b a * d = dens u v d := by
  have e : dens v u d⁻¹ = dens u v d / d := by rw [Geo.dens, Geo.dens, chi_swap hu hv hd, sub_sub_cancel]; field
  have k := abs_dens_le hu hv hd; have p := energy_nonneg (chi u v d) hu; have q := energy_nonneg (1 - chi u v d) hv
  --> k : |Geo.dens u v d| ≤ (energy u (chi u v d) + energy v (1 - chi u v d)) * reach u v d
  --> p : 0 ≤ energy u (chi u v d);  q : 0 ≤ energy v (1 - chi u v d)
  rw [portion, portion, e, chi_swap hu hv hd, sub_sub_cancel]
  --> ⊢ Geo.dens u v d * (energy u (chi u v d) * b ^ 2 / (energy u (chi u v d) * b ^ 2 + energy v (1 - chi u v d) * a ^ 2)) + Geo.dens u v d / d * (energy v (1 - chi u v d) * a ^ 2 / (energy v (1 - chi u v d) * a ^ 2 + energy u (chi u v d) * b ^ 2)) * d = Geo.dens u v d
  generalize energy u _ = x, energy v _ = y at *
  --> x y : ℝ;  k : |Geo.dens u v d| ≤ (x + y) * reach u v d;  p : 0 ≤ x;  q : 0 ≤ y
  --> ⊢ Geo.dens u v d * (x * b ^ 2 / (x * b ^ 2 + y * a ^ 2)) + Geo.dens u v d / d * (y * a ^ 2 / (y * a ^ 2 + x * b ^ 2)) * d = Geo.dens u v d
  rcases p.eq_or_lt with rfl | _
  --> k : |Geo.dens u v d| ≤ (0 + y) * reach u v d;  p : 0 ≤ 0
  --> ⊢ Geo.dens u v d * (0 * b ^ 2 / (0 * b ^ 2 + y * a ^ 2)) + Geo.dens u v d / d * (y * a ^ 2 / (y * a ^ 2 + 0 * b ^ 2)) * d = Geo.dens u v d
  · rcases q.eq_or_lt with rfl | _
    --> q : 0 ≤ 0;  k : |Geo.dens u v d| ≤ (0 + 0) * reach u v d
    --> ⊢ Geo.dens u v d * (0 * b ^ 2 / (0 * b ^ 2 + 0 * a ^ 2)) + Geo.dens u v d / d * (0 * a ^ 2 / (0 * a ^ 2 + 0 * b ^ 2)) * d = Geo.dens u v d
    exacts [by simp_all, by field]
  --> h✝ : 0 < x
  · field

section
variable {U W : ℝ → Jet} (hU : Side U) (hW : Side W) (m : List Bool)
include hU hW

theorem bdd_watom : Bdd (watom U W m) := by
  have c := bdd_of_periodic (hU.per₂ m hW _) (hU.continuous_chi m hW)
  --> c : Bdd fun s => chi (U s) (W (Y m s)) (dY m s)
  have y (m) := (continuous_Y m).measurable
  --> y : ∀ (m : List Bool), Measurable (Y m)
  have w : Measurable ww := (measurable_from_nat (f := fun k => (tr_w k : ℝ))).comp (f := row) (.nat_floor (by unfold red turn; /-> ⊢ Measurable fun x => 8192 * (x - 2 * ↑⌊x / 2⌋) -/ fun_prop))
  have b := (hW.bdd_energy ((c.comp (y m.reverse)).map (g := (1 - ·)) (by fun_prop))).1.comp (y m)
  --> b : Measurable ((fun s => energy (W s) (1 - chi (U (Y m.reverse s)) (W (Y m (Y m.reverse s))) (dY m (Y m.reverse s)))) ∘ Y m)
  simp only [Function.comp_def, Y_reverse] at b
  --> b : Measurable fun x => energy (W (Y m x)) (1 - chi (U x) (W (Y m x)) (dY m x))
  refine .mul ?_ ⟨have a := (hU.bdd_energy c).1.mul ((w.comp (y m)).pow_const 2); a.div (a.add (b.mul (w.pow_const 2))), 1, fun s => ?_⟩
  --> ⊢ Bdd fun x => Geo.dens (U x) (W (Y m x)) (dY m x)
  · simpa only [hU.atom_add m hW] using (hU.bdd_atom m hW).add (((hW.bdd_atom m.reverse hU).comp (y m)).mul (bdd_dY m))
  --> s : ℝ  ⊢ |(fun x => portion (U x) (W (Y m x)) (dY m x) (ww x) (ww (Y m x))) s| ≤ 1
  · have := energy_nonneg (chi (U s) (W (Y m s)) (dY m s)) (hU.pos s)
    --> this : 0 ≤ energy (U s) (chi (U s) (W (Y m s)) (dY m s))
    have := energy_nonneg (1 - chi (U s) (W (Y m s)) (dY m s)) (hW.pos (Y m s))
    --> this : 0 ≤ energy (W (Y m s)) (1 - chi (U s) (W (Y m s)) (dY m s))
    unfold portion
    --> ⊢ |(fun x => energy (U x) (chi (U x) (W (Y m x)) (dY m x)) * ww (Y m x) ^ 2 / (energy (U x) (chi (U x) (W (Y m x)) (dY m x)) * ww (Y m x) ^ 2 + energy (W (Y m x)) (1 - chi (U x) (W (Y m x)) (dY m x)) * ww x ^ 2)) s| ≤ 1
    exact (abs_of_nonneg (by positivity)).trans_le (div_le_one_of_le₀ (le_add_of_nonneg_right (by positivity)) (by positivity))

theorem watom_add : (∫ s in 0..2, watom U W m s) + ∫ s in 0..2, watom W U m.reverse s =
    (∫ s in 0..2, atom U W m s) + ∫ s in 0..2, atom W U m.reverse s := by
  have k {f g : ℝ → ℝ} (hf : Bdd f) (hg : Bdd g) (p : g.Periodic 2) :
      (∫ s in 0..2, f s) + ∫ s in 0..2, g s = ∫ s in 0..2, f s + g (Y m s) * dY m s := by
    rw [intervalIntegral.integral_add hf.ii ((hg.comp (continuous_Y m).measurable).mul (bdd_dY m)).ii, integral_Y p]
  rw [k (hU.bdd_atom m hW) (hW.bdd_atom _ hU) (hW.per₂ _ hU _), k (bdd_watom hU hW m) (bdd_watom hW hU _)]
  --> ⊢ ∫ (s : ℝ) in 0..2, watom U W m s + watom W U m.reverse (Y m s) * dY m s = ∫ (s : ℝ) in 0..2, atom U W m s + atom W U m.reverse (Y m s) * dY m s
  · congr 1 with s
    --> s : ℝ
    --> ⊢ watom U W m s + watom W U m.reverse (Y m s) * dY m s = atom U W m s + atom W U m.reverse (Y m s) * dY m s
    rw [hU.atom_add m hW, watom, watom, Y_reverse, eq_inv_of_mul_eq_one_left (dY_reverse m s),
      portion_add (hU.pos _) (hW.pos _) (dY_pos _ _) (ww_pos _) (ww_pos _)]
  --> ⊢ Function.Periodic (watom W U m.reverse) 2
  · intro s; /-> s : ℝ  ⊢ watom W U m.reverse (s + 2) = watom W U m.reverse s -/ simp only [watom, hW.per s, Y_add_two, hU.per.sub_eq, dY_per _ s, ww, row_per s, row_per.sub_eq]

end

def sgn (sg : ℕ) : ℝ := if sg = 0 then 1 else -1

def val (t sg : ℕ) (m : List Bool) (s : ℝ) : ℝ := sgn sg * watom (U t) (U (1 - t)) m s

def plus (t sg c : ℕ) (s : ℝ) : ℝ := max (val t sg (wd c) s) 0

theorem plus_nonneg : 0 ≤ plus t sg c s := le_max_right ..

def codes (N : ℕ) : Finset ℕ := Ico (2 ^ tr_nmin) (2 ^ N)

theorem mem_codes {N : ℕ} : c ∈ codes N ↔ 0 < c ∧ tr_nmin ≤ len c ∧ len c < N := by
  rcases c.eq_zero_or_pos with h | h
  --> h : c = 0
  exacts [by simp [codes, h], by simp [codes, h, Nat.le_log_iff_pow_le, Nat.log_lt_iff_lt_pow, h.ne']]

def total (t sg N : ℕ) : ℝ := ∑ c ∈ codes N, (∫ s in 0..2, plus t sg c s) / 2 ^ len c

theorem bdd_plus [Sane] (ht : t < 2) (sg c : ℕ) : Bdd (plus t sg c) :=
  (bdd_watom (side ht) (side (by omega)) _).map (g := fun x => max (sgn sg * x) 0) (by fun_prop)

variable [Has.tr_base] (h0 : 0 < o) (ho : o < 256)
include h0 ho

theorem act_entry (v : V) :
    act (wd o) v = (tr_entry o 0 0 * v.1 + tr_entry o 0 1 * v.2, tr_entry o 1 0 * v.1 + tr_entry o 1 1 * v.2) := by
  induction o using Nat.strong_induction_on generalizing v with | _ o ih
  --> ih : ∀ m < o, 0 < m → m < 256 → ∀ (v : V), act (wd m) v = (tr_entry m 0 0 * v.1 + tr_entry m 0 1 * v.2, tr_entry m 1 0 * v.1 + tr_entry m 1 1 * v.2)
  obtain rfl | c : o = 1 ∨ ¬o < 2 := by omega
  --> ⊢ act (wd 1) v = (tr_entry 1 0 0 * v.1 + tr_entry 1 0 1 * v.2, tr_entry 1 1 0 * v.1 + tr_entry 1 1 1 * v.2)
  · simp [wd_nil, Has.tr_base.one]
  have e := wd_join (n := 1) (w := o % 2) (c := o / 2) (by omega) (by omega)
  --> e : wd (o % 2 + 2 ^ 1 * (o / 2)) = wd (o / 2) ++ word 1 (o % 2)
  rw [pow_one, Nat.mod_add_div] at e
  --> e : wd o = wd (o / 2) ++ word 1 (o % 2)
  rw [e, act_append, ih _ (by omega) (by omega) (by omega)]
  --> ⊢ (tr_entry (o / 2) 0 0 * (act (word 1 (o % 2)) v).1 + tr_entry (o / 2) 0 1 * (act (word 1 (o % 2)) v).2, tr_entry (o / 2) 1 0 * (act (word 1 (o % 2)) v).1 + tr_entry (o / 2) 1 1 * (act (word 1 (o % 2)) v).2) = …
  rcases o.mod_two_eq_zero_or_one with e | e <;>
    simp [word, step, e, fun i hi => (Has.tr_base.step o ho i hi).resolve_left c] <;> constructor <;> ring

theorem l1_act_le (v : V) : l1 (act (wd o) v) ≤ 72 * l1 v := by
  rw [act_entry h0 ho, l1, l1]
  --> ⊢ |(tr_entry o 0 0 * v.1 + tr_entry o 0 1 * v.2, tr_entry o 1 0 * v.1 + tr_entry o 1 1 * v.2).1| + |(tr_entry o 0 0 * v.1 + tr_entry o 0 1 * v.2, tr_entry o 1 0 * v.1 + tr_entry o 1 1 * v.2).2| ≤ 72 * (|v.1| + |v.2|)
  grw [abs_add_le, abs_add_le]
  --> ⊢ |tr_entry o 0 0 * v.1| + |tr_entry o 0 1 * v.2| + (|tr_entry o 1 0 * v.1| + |tr_entry o 1 1 * v.2|) ≤ 72 * (|v.1| + |v.2|)
  simp only [abs_mul]
  --> ⊢ |tr_entry o 0 0| * |v.1| + |tr_entry o 0 1| * |v.2| + (|tr_entry o 1 0| * |v.1| + |tr_entry o 1 1| * |v.2|) ≤ 72 * (|v.1| + |v.2|)
  linear_combination |v.1| * Has.tr_base.norm o ho 0 two_pos + |v.2| * Has.tr_base.norm o ho 1 one_lt_two

end
end Tr
end

section -- Trial.Ival
/-! Interval arithmetic. -/

namespace Tr
open Numerics Fx

variable {I J k x lo hi : ℕ} {u v : ℝ}

theorem two_eq (h : k < 64) : tr_two k = 2 ^ k := by rw [tr_two, tr_twos, Nat.mod_eq_of_lt h]

theorem logs_eq (x : ℕ) : tr_logs x = Nat.log 2 x := by
  fun_induction tr_logs x with
  --> h : x < 2  ⊢ 0 = Nat.log 2 x
  | case1 x h => rw [Nat.log_of_lt h]
  --> h : ¬x < 2;  ih : tr_logs (x / 2) = Nat.log 2 (x / 2)  ⊢ tr_logs (x / 2) + 1 = Nat.log 2 x
  | case2 x h ih => rw [ih, Nat.log_of_one_lt_of_le one_lt_two (not_lt.1 h)]

theorem log_split {f : ℕ → ℕ} (k : ℕ) (hf : ∀ x < 2 ^ k, f x = Nat.log 2 x) (h : x < 2 ^ k * 2 ^ k) :
    f (if x / 2 ^ k = 0 then x else x / 2 ^ k) + k * min (x / 2 ^ k) 1 = Nat.log 2 x := by
  split_ifs with e
  --> e : x / 2 ^ k = 0  ⊢ f x + k * min (x / 2 ^ k) 1 = Nat.log 2 x
  · rw [e, hf _ (by simpa using e)]; /-> ⊢ Nat.log 2 x + k * min 0 1 = Nat.log 2 x -/ rfl
  --> e : ¬x / 2 ^ k = 0  ⊢ f (x / 2 ^ k) + k * min (x / 2 ^ k) 1 = Nat.log 2 x
  · have : k ≤ Nat.log 2 x := Nat.le_log_of_pow_le one_lt_two (by simpa using e)
    rw [hf _ (Nat.div_lt_of_lt_mul h), Nat.log_div_base_pow, min_eq_right (Nat.pos_of_ne_zero e)]; /-> ⊢ Nat.log 2 x - k + k * 1 = Nat.log 2 x -/ omega

theorem log16_eq (h : x < 2 ^ 16) : tr_log16 x = Nat.log 2 x :=
  log_split (f := fun x => tr_logs (x % 256)) 8 (fun x h => by rw [logs_eq, Nat.mod_eq_of_lt (b := 256) h]) h

theorem log32_eq (h : x < 2 ^ 32) : tr_log32 x = Nat.log 2 x := log_split 16 (fun _ => log16_eq) h

theorem log_eq (h : x < 2 ^ 64) : tr_log x = Nat.log 2 x := log_split 32 (fun _ => log32_eq) h

/-- `hi = 0` is no bound. -/
def Btw (lo hi : ℕ) (v : ℝ) : Prop := lo ≤ v ∧ (hi ≠ 0 → v ≤ hi)

theorem Btw.nonneg (h : Btw lo hi v) : 0 ≤ v := lo.cast_nonneg.trans h.1

theorem Btw.mul {a b : ℕ} (h : Btw lo hi u) (k : Btw a b v) : Btw (lo * a) (hi * b) (u * v) := by
  have := k.nonneg; have := h.nonneg
  --> this✝ : 0 ≤ v;  this : 0 ≤ u
  refine ⟨?_, fun n => ?_⟩ <;> push_cast <;> gcongr
  --> ⊢ ↑lo ≤ u
  exacts [h.1, k.1, h.2 (left_ne_zero_of_mul n), k.2 (right_ne_zero_of_mul n)]

/-- A power of two, which `norm_num` won't evaluate. -/
noncomputable def pw (n : ℤ) : ℝ := 2 ^ n

theorem pw_pos (n : ℤ) : 0 < pw n := zpow_pos two_pos n

theorem pw_add (a b : ℤ) {c : ℤ} (h : c = a + b := by omega) : pw c = pw a * pw b := h ▸ zpow_add₀ two_ne_zero a b

theorem pw_sub (a b : ℤ) {c : ℤ} (h : c = a - b := by omega) : pw c = pw a / pw b := h ▸ zpow_sub₀ two_ne_zero a b

theorem pw_nat (n : ℕ) : pw n = 2 ^ n := zpow_natCast 2 n

def In (I : ℕ) (v : ℝ) : Prop := Btw (tr_lo I) (tr_hi I) (v * pw (512 - tr_ex I))

theorem In.nonneg (h : In I v) : 0 ≤ v := nonneg_of_mul_nonneg_left (Btw.nonneg h) (pw_pos _)

theorem In.zero (h : 0 ≤ v) : In 0 v := ⟨by simpa [tr_lo] using mul_nonneg h (pw_pos _).le, by simp [tr_hi]⟩

theorem In.ite {p : Prop} [Decidable p] (h : 0 ≤ v) (k : p → In I v) : In (if p then I else 0) v := by
  split_ifs with c
  --> c : p  ⊢ In I v
  exacts [k c, .zero h]

theorem In.congr (h : In I u) (e : v = u) : In I v := e ▸ h

theorem In.mk (h0 : 0 ≤ v) (h : 0 < x → Btw lo hi (v * pw (1024 - x))) : In (tr_ival lo hi x) v := by
  refine .ite h0 fun ⟨a, _, c⟩ => ?_
  --> x✝ : 0 < x + tr_log (max lo hi) - 537 ∧ x + tr_log (max lo hi) - 537 < 1024 ∧ max lo hi < 2 ^ 63
  --> a : 0 < x + tr_log (max lo hi) - 537;  left✝ : x + tr_log (max lo hi) - 537 < 1024
  --> c : max lo hi < 2 ^ 63
  --> ⊢ In (((x + tr_log (max lo hi) - 537) * 2 ^ 27 + (hi * tr_two (62 - tr_log (max lo hi)) + (2 ^ 37 - 1)) / 2 ^ 37) * 2 ^ 27 + lo * tr_two (62 - tr_log (max lo hi)) / 2 ^ 37) v
  rw [log_eq (by omega)] at a ⊢
  --> a : 0 < x + Nat.log 2 (max lo hi) - 537
  --> ⊢ In (((x + Nat.log 2 (max lo hi) - 537) * 2 ^ 27 + (hi * tr_two (62 - Nat.log 2 (max lo hi)) + (2 ^ 37 - 1)) / 2 ^ 37) * 2 ^ 27 + lo * tr_two (62 - Nat.log 2 (max lo hi)) / 2 ^ 37) v
  have l := Nat.log_lt_of_lt_pow' (by simp) c
  --> l : Nat.log 2 (max lo hi) < 63
  have m := Nat.lt_pow_succ_log_self one_lt_two (max lo hi)
  --> m : max lo hi < 2 ^ (Nat.log 2 (max lo hi)).succ
  generalize Nat.log 2 _ = k at *
  --> k : ℕ;  a : 0 < x + k - 537;  l : k < 63;  m : max lo hi < 2 ^ k.succ
  --> ⊢ In (((x + k - 537) * 2 ^ 27 + (hi * tr_two (62 - k) + (2 ^ 37 - 1)) / 2 ^ 37) * 2 ^ 27 + lo * tr_two (62 - k) / 2 ^ 37) v
  have b (y) (h : y ≤ max lo hi) : y * 2 ^ (62 - k) ≤ 2 ^ 63 := by grw [h, m, ← pow_add]; /-> ⊢ 2 ^ (k.succ + (62 - k)) ≤ 2 ^ 63 -/ gcongr <;> omega
  have b0 := b lo (by simp); have b1 := b hi (by simp)
  --> b0 : lo * 2 ^ (62 - k) ≤ 2 ^ 63;  b1 : hi * 2 ^ (62 - k) ≤ 2 ^ 63
  have w := (h (by omega)).mul (a := 2 ^ (62 - k)) (b := 2 ^ (62 - k)) (v := pw (62 - k : ℕ)) (by simp [Btw, pw_nat])
  --> w : Btw (lo * 2 ^ (62 - k)) (hi * 2 ^ (62 - k)) (v * pw (1024 - ↑x) * pw ↑(62 - k))
  rw [two_eq (by omega)]
  --> ⊢ In (((x + k - 537) * 2 ^ 27 + (hi * 2 ^ (62 - k) + (2 ^ 37 - 1)) / 2 ^ 37) * 2 ^ 27 + lo * 2 ^ (62 - k) / 2 ^ 37) v
  generalize lo * _ = p, hi * _ = q at *
  --> p q : ℕ;  b0 : p ≤ 2 ^ 63;  b1 : q ≤ 2 ^ 63;  w : Btw p q (v * pw (1024 - ↑x) * pw ↑(62 - k))
  --> ⊢ In (((x + k - 537) * 2 ^ 27 + (q + (2 ^ 37 - 1)) / 2 ^ 37) * 2 ^ 27 + p / 2 ^ 37) v
  generalize e : _ + p / _ = I
  --> I : ℕ;  e : ((x + k - 537) * 2 ^ 27 + (q + (2 ^ 37 - 1)) / 2 ^ 37) * 2 ^ 27 + p / 2 ^ 37 = I
  --> ⊢ In I v
  obtain ⟨e1, e2, e3⟩ : tr_lo I = p / 2 ^ 37 ∧ tr_hi I = (q + (2 ^ 37 - 1)) / 2 ^ 37 ∧ tr_ex I = x + k - 537 := by
    unfold tr_lo tr_hi tr_ex; /-> ⊢ I % 2 ^ 27 = p / 2 ^ 37 ∧ I / 2 ^ 27 % 2 ^ 27 = (q + (2 ^ 37 - 1)) / 2 ^ 37 ∧ I / 2 ^ 54 = x + k - 537 -/ omega
  rw [mul_assoc, ← pw_add _ _ rfl, pw_add (512 - tr_ex I) (37 : ℕ), pw_nat] at w
  --> w : Btw p q (v * (pw (512 - ↑(tr_ex I)) * 2 ^ 37))
  exact ⟨by fl [w.1, e1], fun n => by fl [w.2 (by omega), show q ≤ tr_hi I * 2 ^ 37 by omega]⟩

theorem In.ival (h : lo ≤ u ∧ u ≤ hi) (e : v * pw (1024 - x) = u) : In (tr_ival lo hi x) v :=
  .mk (nonneg_of_mul_nonneg_left (e ▸ lo.cast_nonneg.trans h.1) (pw_pos (1024 - x))) fun _ => e ▸ ⟨h.1, fun _ => h.2⟩

theorem cast_tsub (a b : ℕ) : ((a - b : ℕ) : ℝ) = max (a - b : ℝ) 0 := by rcases le_total a b with h | h <;> simp [h]

theorem In.of (h : lo ≤ v ∧ v ≤ hi) : In (tr_ival lo hi 1024) v := .ival h (by simp [pw])

theorem In.int (n : ℕ) : In (tr_int n) n := .of ⟨le_rfl, le_rfl⟩

theorem In.mul (h : In I u) (k : In J v) : In (tr_mul I J) (u * v) := .mk (mul_nonneg h.nonneg k.nonneg) fun _ => by
  --> ⊢ Btw (tr_lo I * tr_lo J) (tr_hi I * tr_hi J) (u * v * pw (1024 - ↑(tr_ex I + tr_ex J)))
  rw [pw_add (512 - tr_ex I) (512 - tr_ex J), mul_mul_mul_comm]
  --> ⊢ Btw (tr_lo I * tr_lo J) (tr_hi I * tr_hi J) (u * pw (512 - ↑(tr_ex I)) * (v * pw (512 - ↑(tr_ex J))))
  exact Btw.mul h k

theorem In.div (h : In I u) (k : In J v) (z : v = 0 → u = 0) : In (tr_div I J) (u / v) := by
  refine .mk (div_nonneg h.nonneg k.nonneg) fun _ => ?_
  --> x✝ : 0 < tr_ex I + 989 - tr_ex J
  --> ⊢ Btw (tr_lo I * 2 ^ 35 / tr_hi J) ((tr_hi I * 2 ^ 35 + tr_lo J - 1) / tr_lo J) (u / v * pw (1024 - ↑(tr_ex I + 989 - tr_ex J)))
  rw [pw_add (512 - tr_ex I - (512 - tr_ex J)) (35 : ℕ) (c := 1024 - (tr_ex I + 989 - tr_ex J : ℕ)), pw_sub _ _ rfl, pw_nat, ← mul_assoc, div_mul_div_comm, div_mul_eq_mul_div]
  --> ⊢ Btw (tr_lo I * 2 ^ 35 / tr_hi J) … (u * pw (512 - ↑(tr_ex I)) * 2 ^ 35 / (v * pw (512 - ↑(tr_ex J))))
  have := Btw.nonneg h
  --> this : 0 ≤ u * pw (512 - ↑(tr_ex I))
  refine ⟨Nat.cast_div_le.trans ?_, fun n => ?_⟩
  --> ⊢ ↑(tr_lo I * 2 ^ 35) / ↑(tr_hi J) ≤ u * pw (512 - ↑(tr_ex I)) * 2 ^ 35 / (v * pw (512 - ↑(tr_ex J)))
  · have := Btw.nonneg k
    --> this : 0 ≤ v * pw (512 - ↑(tr_ex J))
    by_cases n : tr_hi J = 0
    --> n : tr_hi J = 0
    · rw [n, Nat.cast_zero, div_zero]; /-> ⊢ 0 ≤ u * pw (512 - ↑(tr_ex I)) * 2 ^ 35 / (v * pw (512 - ↑(tr_ex J))) -/ positivity
    --> n : ¬tr_hi J = 0
    grw [Nat.cast_mul, h.1]
    --> ⊢ u * pw (512 - ↑(tr_ex I)) * ↑(2 ^ 35) / ↑(tr_hi J) ≤ …
    rcases k.nonneg.eq_or_lt with e | e
    --> e : 0 = v
    · simp [z e.symm]
    --> e : 0 < v
    have := mul_pos e (pw_pos (512 - tr_ex J))
    --> this : 0 < v * pw (512 - ↑(tr_ex J))
    grw [← k.2 n]; /-> ⊢ … / (v * pw (512 - ↑(tr_ex J))) ≤ … -/ norm_num
  --> n : (tr_hi I * 2 ^ 35 + tr_lo J - 1) / tr_lo J ≠ 0
  --> ⊢ u * pw (512 - ↑(tr_ex I)) * 2 ^ 35 / (v * pw (512 - ↑(tr_ex J))) ≤ ↑…
  · have p : 0 < tr_lo J := by contrapose! n; /-> n : tr_lo J ≤ 0  ⊢ (tr_hi I * 2 ^ 35 + tr_lo J - 1) / tr_lo J = 0 -/ simp_all
    have q : tr_hi I ≠ 0 := by contrapose! n; /-> n : tr_hi I = 0  ⊢ (tr_hi I * 2 ^ 35 + tr_lo J - 1) / tr_lo J = 0 -/ simp [n, p]
    grw [← k.1, h.2 q, div_le_iff₀ (by positivity)]
    --> ⊢ ↑(tr_hi I) * 2 ^ 35 ≤ ↑((tr_hi I * 2 ^ 35 + tr_lo J - 1) / tr_lo J) * ↑(tr_lo J)
    have := Nat.lt_div_mul_add (a := tr_hi I * 2 ^ 35 + tr_lo J - 1) p
    --> this : tr_hi I * 2 ^ 35 + tr_lo J - 1 < (tr_hi I * 2 ^ 35 + tr_lo J - 1) / tr_lo J * tr_lo J + tr_lo J
    norm_cast; /-> ⊢ tr_hi I * 2 ^ 35 ≤ (tr_hi I * 2 ^ 35 + tr_lo J - 1) / tr_lo J * tr_lo J -/ omega

theorem In.shift (h : In I v) (hx : tr_ex I ≤ x) :
    tr_below I x ≤ v * pw (542 - x) ∧ (tr_hi I ≠ 0 → v * pw (542 - x) ≤ tr_above I x) := by
  have e : tr_shift I x = _ := two_eq (by omega)
  --> e : tr_shift I x = 2 ^ (30 - (x - tr_ex I))
  have : Btw (tr_shift I x - 1) (tr_shift I x) (pw (30 + tr_ex I - x)) := by
    rcases le_total x (30 + tr_ex I) with c | c
    --> c : x ≤ 30 + tr_ex I
    · rw [e, show (30 + tr_ex I - x : ℤ) = (30 - (x - tr_ex I) : ℕ) by omega, pw_nat]; /-> ⊢ Btw (2 ^ (30 - (x - tr_ex I)) - 1) (2 ^ (30 - (x - tr_ex I))) (2 ^ (30 - (x - tr_ex I))) -/ simp [Btw]
    --> c : 30 + tr_ex I ≤ x
    · rw [e, show 30 - (x - tr_ex I) = 0 by omega]
      --> ⊢ Btw (2 ^ 0 - 1) (2 ^ 0) (pw (30 + ↑(tr_ex I) - ↑x))
      exact ⟨by simp [(pw_pos _).le], fun _ => (zpow_le_one_of_nonpos₀ one_le_two (by omega)).trans (by simp)⟩
  have := Btw.mul h this
  --> this : Btw (tr_lo I * (tr_shift I x - 1)) (tr_hi I * tr_shift I x) (v * pw (512 - ↑(tr_ex I)) * pw (30 + ↑(tr_ex I) - ↑x))
  rw [mul_assoc, ← pw_add (512 - tr_ex I) (30 + tr_ex I - x) (c := 542 - x)] at this
  --> this : Btw (tr_lo I * (tr_shift I x - 1)) (tr_hi I * tr_shift I x) (v * pw (542 - ↑x))
  exact ⟨this.1, fun n => this.2 (by simp [e, n])⟩

theorem In.less (h : In I u) (k : In J v) (e : tr_less I J = 1) : u < v := by
  simp only [tr_less, ite_eq_left_iff, zero_ne_one, imp_false, not_not] at e
  --> e : tr_hi I ≠ 0 ∧ tr_above I (max (tr_ex I) (tr_ex J)) < tr_below J (max (tr_ex I) (tr_ex J))
  exact lt_of_mul_lt_mul_right ((((h.shift (le_max_left _ _)).2 e.1).trans_lt (Nat.cast_lt.2 e.2)).trans_le
    (k.shift (le_max_right _ _)).1) (pw_pos _).le

theorem power_eq (k : ℕ) : tr_power k = pw (k - 513) := by rw [pw_sub k (513 : ℕ), pw_nat, pw_nat, tr_power]

theorem mid_nonneg (I : ℕ) : 0 ≤ tr_mid I := mul_nonneg (Nat.cast_nonneg _) (power_eq _ ▸ (pw_pos _).le)

theorem mid_eq (I : ℕ) : tr_mid I * pw (512 - tr_ex I) = (tr_lo I + tr_hi I) / 2 := by
  rw [tr_mid, power_eq, mul_assoc, ← pw_add (tr_ex I - 513) (512 - tr_ex I) (c := -1)]; /-> ⊢ ↑(tr_lo I + tr_hi I) * pw (-1) = (↑(tr_lo I) + ↑(tr_hi I)) / 2 -/ simp [pw, div_eq_mul_inv]

theorem In.lt_mid (h : In I v) (l : u < v) : tr_hi I = 0 ∨ u < 2 * tr_mid I :=
  (em _).imp_right fun n => l.trans_le (le_of_mul_le_mul_right (by fl [h.2 n, mid_eq I]) (pw_pos (512 - tr_ex I)))

theorem In.unbias (h : In I v) : tr_unbias I v = tr_mid I + tr_odds I * (v - tr_mid I) := by
  unfold tr_unbias
  --> ⊢ max (if tr_odds I = 1 then v else …) 0 = tr_mid I + ↑(tr_odds I) * (v - tr_mid I)
  split_ifs with e
  --> e : tr_odds I = 1  ⊢ max v 0 = tr_mid I + ↑(tr_odds I) * (v - tr_mid I)
  · simp [e, h.nonneg]
  --> e : ¬tr_odds I = 1
  --> ⊢ max (tr_mid I + ↑(tr_odds I) * (v - tr_mid I)) 0 = tr_mid I + ↑(tr_odds I) * (v - tr_mid I)
  refine max_eq_left (nonneg_of_mul_nonneg_left ?_ (pw_pos (512 - tr_ex I)))
  --> ⊢ 0 ≤ (tr_mid I + ↑(tr_odds I) * (v - tr_mid I)) * pw (512 - ↑(tr_ex I))
  have k := Nat.div_mul_le_self (min (tr_lo I) (tr_hi I)) (16 * (tr_hi I - tr_lo I))
  --> k : min (tr_lo I) (tr_hi I) / (16 * (tr_hi I - tr_lo I)) * (16 * (tr_hi I - tr_lo I)) ≤ min (tr_lo I) (tr_hi I)
  have l : tr_lo I ≤ tr_hi I := by contrapose! e; /-> e : tr_hi I < tr_lo I  ⊢ tr_odds I = 1 -/ simp [tr_odds, Nat.sub_eq_zero_of_le e.le]
  unfold tr_odds
  --> ⊢ 0 ≤ (tr_mid I + ↑(min (tr_lo I) (tr_hi I) / (16 * (tr_hi I - tr_lo I)) + 1) * (v - tr_mid I)) * pw (512 - ↑(tr_ex I))
  generalize e : min (tr_lo I) _ / _ = K at *
  --> K : ℕ;  e : min (tr_lo I) (tr_hi I) / (16 * (tr_hi I - tr_lo I)) = K
  --> k : K * (16 * (tr_hi I - tr_lo I)) ≤ min (tr_lo I) (tr_hi I)
  --> ⊢ 0 ≤ (tr_mid I + ↑(K + 1) * (v - tr_mid I)) * pw (512 - ↑(tr_ex I))
  rw [min_eq_left l] at k
  --> k : K * (16 * (tr_hi I - tr_lo I)) ≤ tr_lo I
  rify [l] at k ⊢
  --> k : ↑K * (16 * (↑(tr_hi I) - ↑(tr_lo I))) ≤ ↑(tr_lo I)
  --> ⊢ 0 ≤ (tr_mid I + (↑K + 1) * (v - tr_mid I)) * pw (512 - ↑(tr_ex I))
  linear_combination (K + 1) * h.1 + K * mid_eq I + k / 16 + K / 2 * cast_le l + 15 / 16 * cast_fact (tr_lo I)

end Tr
end

section -- Trial.Track
/-! Applying a word to a point, approximately and exactly. -/

namespace Tr
noncomputable section
open Numerics Fx Geo Lyap RealAbs

variable {a b e g o i x h k : ℕ} {L y s : ℝ}

theorem exists_par (n z : V) : ∃ c : ℝ, l1 (z - c • n) * l1 n ≤ 2 * |wedge n z| := by
  wlog h : |n.2| ≤ |n.1|
  --> this : ∀ (n z : V), |n.2| ≤ |n.1| → ∃ c, l1 (z - c • n) * l1 n ≤ 2 * |wedge n z|;  h : ¬|n.2| ≤ |n.1|
  · obtain ⟨c, h⟩ := this n.swap z.swap (le_of_not_ge h)
    --> c : ℝ
    --> h : l1 (Prod.swap z - c • Prod.swap n) * l1 (Prod.swap n) ≤ 2 * |wedge (Prod.swap n) (Prod.swap z)|
    exact ⟨c, by simpa [l1, wedge, add_comm, abs_sub_comm] using h⟩
  --> h : |n.2| ≤ |n.1|
  by_cases e : n.1 = 0
  --> e : n.1 = 0
  · simp_all [l1]
  --> e : ¬n.1 = 0
  use z.1 / n.1
  --> ⊢ l1 (z - (z.1 / n.1) • n) * l1 n ≤ 2 * |wedge n z|
  rw [show wedge n z = (z.2 - z.1 / n.1 * n.2) * n.1 by unfold wedge; /-> ⊢ n.1 * z.2 - n.2 * z.1 = (z.2 - z.1 / n.1 * n.2) * n.1 -/ field]
  --> ⊢ l1 (z - (z.1 / n.1) • n) * l1 n ≤ 2 * |(z.2 - z.1 / n.1 * n.2) * n.1|
  simp [l1, e]
  --> ⊢ |z.2 - z.1 / n.1 * n.2| * (|n.1| + |n.2|) ≤ 2 * (|z.2 - z.1 / n.1 * n.2| * |n.1|)
  linear_combination |z.2 - z.1 / n.1 * n.2| * h

def st (a b : ℕ) : V := (a - 2 ^ 60, b - 2 ^ 60)

theorem cast_norm (a b : ℕ) : tr_norm a b = l1 (st a b) := by
  simp only [tr_norm, Nat.cast_add, cast_dist, Nat.cast_pow]; /-> ⊢ |↑a - ↑2 ^ 60| + |↑b - ↑2 ^ 60| = l1 (st a b) -/ rfl

theorem norm_ge (a b : ℕ) : |a - 2 ^ 60| ≤ tr_norm a b ∧ |b - 2 ^ 60| ≤ tr_norm a b := by simp [cast_norm, l1, st]

/-- The state `a b e g` stands for `L • vec y`. -/
structure Near (a b e g : ℕ) (L y : ℝ) : Prop where
  pos : 0 < L
  norm : l1 (st a b) ≤ 2 ^ 60
  wedge : |wedge (st a b) (L • vec y)| ≤ e * 2 ^ 60
  dist : l1 (L • vec y - st a b) ≤ 256 * g
  le : e ≤ g

theorem st_start (hx : x ≤ 2 ^ 61) : st (tr_a0 x) (tr_b0 x) = (2 : ℝ) ^ 60 • vec (1 - x / 2 ^ 60) := by
  rw [vec_one_sub, vec_eq (by fl) (by fl [hx]), st, tr_a0, tr_b0, Nat.cast_sub hx, cast_sub] <;> rw [cast_dist]
  --> ⊢ (↑(2 ^ 61) - |↑x - ↑(2 ^ 60)| - 2 ^ 60, ↑(2 ^ 61) - ↑x - 2 ^ 60) = 2 ^ 60 • (1 - ↑x / 2 ^ 60, 1 - |1 - ↑x / 2 ^ 60|).swap
  · simp; /-> ⊢ 2305843009213693952 - |↑x - 1152921504606846976| - 2 ^ 60 = 2 ^ 60 * (1 - |1 - ↑x / 2 ^ 60|) ∧ 2305843009213693952 - ↑x - 2 ^ 60 = 2 ^ 60 * (1 - ↑x / 2 ^ 60) -/ grind
  --> ⊢ |↑x - ↑(2 ^ 60)| ≤ ↑(2 ^ 61)
  · fl [hx]

theorem ok_iff : tr_ok a b g = 1 ↔ 2 ^ 59 - 2 ^ 48 ≤ tr_norm a b ∧ g < 2 ^ 35 := by rw [tr_ok, one_ne_zero.ite_eq_left_iff]

theorem Near.start (hx : x ≤ 2 ^ 61) (hs : s ∈ Set.Icc 0 2) (h : |s * 2 ^ 60 - x| ≤ 1) :
    Near (tr_a0 x) (tr_b0 x) 1 1 (2 ^ 60) (1 - s) := by
  have m : (x / 2 ^ 60 : ℝ) ∈ Set.Icc 0 2 := by rw [Set.mem_Icc]; /-> ⊢ 0 ≤ ↑x / 2 ^ 60 ∧ ↑x / 2 ^ 60 ≤ 2 -/ fl [hx]
  have e := st_start hx
  --> e : st (tr_a0 x) (tr_b0 x) = 2 ^ 60 • vec (1 - ↑x / 2 ^ 60)
  refine ⟨by simp, by simp [e, l1_smul], ?_, ?_, le_rfl⟩
  --> ⊢ |Lyap.wedge (st (tr_a0 x) (tr_b0 x)) (2 ^ 60 • vec (1 - s))| ≤ ↑1 * 2 ^ 60
  · rw [e, wedge_smul]
    --> ⊢ |2 ^ 60 * 2 ^ 60 * Lyap.wedge (vec (1 - ↑x / 2 ^ 60)) (vec (1 - s))| ≤ ↑1 * 2 ^ 60
    fl [(abs_wedge_vec (s := 1 - x / 2 ^ 60) (u := 1 - s) (by fl [h])).2.trans (c := 1 / 2 ^ 60) (by fl [h])]
  --> ⊢ l1 (2 ^ 60 • vec (1 - s) - st (tr_a0 x) (tr_b0 x)) ≤ 256 * ↑1
  · rw [e, ← smul_sub, l1_smul, abs_of_pos (by simp)]
    --> ⊢ 2 ^ 60 * l1 (vec (1 - s) - vec (1 - ↑x / 2 ^ 60)) ≤ 256 * ↑1
    fl [vec_lip hs m, mul_le_mul_of_nonneg_left (show |s - x / 2 ^ 60| ≤ 1 / 2 ^ 60 by fl [h]) zero_le_two]

theorem Near.size (h : Near a b e g L y) : |tr_norm a b - L| ≤ 256 * g := by
  simpa [cast_norm, l1_smul, abs_of_pos h.pos, abs_sub_comm] using (abs_l1_sub _ _).trans h.dist

/-! ### Positions -/

theorem quot_spec {p : ℝ} (hN : 2 ^ 59 - 2 ^ 48 ≤ tr_norm a b) (h : tr_num a b ≤ 2 * tr_norm a b) (hp : tr_num a b = p * tr_norm a b) :
    |p * 2 ^ 31 - tr_quot a b - 2.55| ≤ 2.55 ∧ |p * 2 ^ 60 - tr_spot a b| ≤ 4 := by
  have e : tr_den a b * tr_quot a b + _ = _ := Nat.div_add_mod _ _
  --> e : tr_den a b * tr_quot a b + 4 * tr_num a b % tr_den a b = 4 * tr_num a b
  have r := Nat.mod_lt (4 * tr_num a b) (y := tr_den a b) (Nat.succ_pos _)
  --> r : 4 * tr_num a b % tr_den a b < tr_den a b
  have d : tr_den a b * 2 ^ 29 = tr_norm a b + (2 ^ 29 - tr_norm a b % 2 ^ 29) := by unfold tr_den; /-> ⊢ (tr_norm a b / 2 ^ 29 + 1) * 2 ^ 29 = tr_norm a b + (2 ^ 29 - tr_norm a b % 2 ^ 29) -/ omega
  have l := Nat.sub_le (2 ^ 29) (tr_norm a b % 2 ^ 29)
  --> l : 2 ^ 29 - tr_norm a b % 2 ^ 29 ≤ 2 ^ 29
  unfold tr_spot
  --> ⊢ … ∧ |p * 2 ^ 60 - ↑(tr_quot a b * 2 ^ 29 + (4 * tr_num a b % tr_den a b * 2 ^ 29 + tr_quot a b * (2 ^ 29 - tr_norm a b % 2 ^ 29)) / tr_den a b)| ≤ 4
  generalize 4 * _ % tr_den a b = R, 2 ^ 29 - _ = ρ, tr_quot a b = q at *
  --> R ρ q : ℕ;  e : tr_den a b * q + R = 4 * tr_num a b;  r : R < tr_den a b
  --> d : tr_den a b * 2 ^ 29 = tr_norm a b + ρ;  l : ρ ≤ 2 ^ 29
  --> ⊢ |p * 2 ^ 31 - ↑q - 2.55| ≤ 2.55 ∧ |p * 2 ^ 60 - ↑(q * 2 ^ 29 + (R * 2 ^ 29 + q * ρ) / tr_den a b)| ≤ 4
  generalize tr_den a b = D, tr_norm a b = N, tr_num a b = M at *
  --> D N M : ℕ;  hN : 2 ^ 59 - 2 ^ 48 ≤ N;  h : M ≤ 2 * N;  hp : ↑M = p * ↑N;  e : D * q + R = 4 * M
  --> r : R < D;  d : D * 2 ^ 29 = N + ρ
  --> ⊢ |p * 2 ^ 31 - ↑q - 2.55| ≤ 2.55 ∧ |p * 2 ^ 60 - ↑(q * 2 ^ 29 + (R * 2 ^ 29 + q * ρ) / D)| ≤ 4
  have hq : q ≤ 2 ^ 32 := Nat.le_of_mul_le_mul_left (c := D) (by omega) (by omega)
  obtain ⟨x, rfl⟩ : ∃ x, p = (x + q) / 2 ^ 31 := ⟨p * 2 ^ 31 - q, by ring⟩
  --> ⊢ |(x + ↑q) / 2 ^ 31 * 2 ^ 31 - ↑q - 2.55| ≤ 2.55 ∧ |(x + ↑q) / 2 ^ 31 * 2 ^ 60 - …| ≤ 4
  have k : x * N = (R * 2 ^ 29 + q * ρ : ℕ) := by fl [e, hp, congrArg (q * ·) d]
  have n : (0 : ℝ) < N := by fl [hN]
  have x0 : 0 ≤ x := nonneg_of_mul_nonneg_left (k ▸ Nat.cast_nonneg _) n
  have x1 : x ≤ 5.1 := le_of_mul_le_mul_right (by fl [k, Nat.mul_le_mul hq l, r, d, l, hN]) n
  have : (0 : ℝ) < D := by fl [r]
  have f := div_fact (R * 2 ^ 29 + q * ρ) D
  --> f : ↑((R * 2 ^ 29 + q * ρ) / D) ≤ ↑(R * 2 ^ 29 + q * ρ) / ↑D ∧ ↑(R * 2 ^ 29 + q * ρ) / ↑D < ↑((R * 2 ^ 29 + q * ρ) / D) + 1
  rw [← k, show x * N / D = x * 2 ^ 29 - x * ρ / D by field_simp; congr 1; fl [d]] at f
  --> f : ↑((R * 2 ^ 29 + q * ρ) / D) ≤ x * 2 ^ 29 - x * ↑ρ / ↑D ∧ x * 2 ^ 29 - x * ↑ρ / ↑D < ↑((R * 2 ^ 29 + q * ρ) / D) + 1
  fl [f, x0, x1, show 0 ≤ x * ρ / D by positivity, show x * ρ / D ≤ 3 by grw [div_le_iff₀ this, x1]; /-> ⊢ 5.1 * ↑ρ ≤ 3 * ↑D -/ fl [d, l, hN]]

theorem Near.position (h : Near a b e g L y) (ok : tr_ok a b g = 1) : ∃ j : ℤ, |(y + 2 * j) * 2 ^ 60 - tr_spot a b| ≤ tr_ey e := by
  have ⟨hN, hg⟩ := ok_iff.1 ok
  --> hN : 2 ^ 59 - 2 ^ 48 ≤ tr_norm a b;  hg : g < 2 ^ 35
  have n : (0 : ℝ) < tr_norm a b := by fl [hN]
  have nz : st a b ≠ 0 := fun e => by simp [cast_norm, e, l1] at n
  have u := And.intro ((cast_norm a b).trans_le h.norm) (norm_ge a b).1
  --> u : ↑(tr_norm a b) ≤ 2 ^ 60 ∧ |↑a - 2 ^ 60| ≤ ↑(tr_norm a b)
  have e : (tr_num a b : ℝ) = tr_norm a b - (if b < 2 ^ 60 then -st a b else st a b).1 := by
    have : a ≤ 2 ^ 61 := of_le (by fl [u])
    unfold tr_num
    --> ⊢ ↑((tr_norm a b + if b < 2 ^ 60 then a else 2 ^ 61 - a) - 2 ^ 60) = …
    rw [st, Prod.neg_mk]
    --> ⊢ … = ↑(tr_norm a b) - (if b < 2 ^ 60 then (-(↑a - 2 ^ 60), -(↑b - 2 ^ 60)) else (↑a - 2 ^ 60, ↑b - 2 ^ 60)).1
    split_ifs <;> rw [cast_sub] <;> fl [u]
  --> ⊢ ∃ j, |(y + 2 * ↑j) * 2 ^ 60 - ↑(tr_spot a b)| ≤ ↑(tr_ey e✝)
  have m : tr_num a b ≤ 2 * tr_norm a b := of_le (by rw [e]; /-> ⊢ ↑(tr_norm a b) - (if b < 2 ^ 60 then -st a b else st a b).1 ≤ ↑(2 * tr_norm a b) -/ split_ifs <;> simp only [st, Prod.fst_neg] <;> fl [u])
  have d : Dir (st a b) (tr_num a b / tr_norm a b) := by
    rw [e, ← one_sub_div n.ne', cast_norm]
    --> ⊢ Dir (st a b) (1 - (if b < 2 ^ 60 then -st a b else st a b).1 / l1 (st a b))
    split_ifs with c
    --> c : b < 2 ^ 60  ⊢ Dir (st a b) (1 - (-st a b).1 / l1 (st a b))
    · simpa using (dir_up (neg_ne_zero.2 nz) (by dsimp [st]; fl [c])).neg
    --> c : ¬b < 2 ^ 60  ⊢ Dir (st a b) (1 - (st a b).1 / l1 (st a b))
    · exact dir_up nz (by dsimp [st]; /-> ⊢ 0 ≤ ↑b - 2 ^ 60 -/ fl [not_lt.1 c])
  obtain ⟨j, k⟩ := d.near ((dir_vec y).smul h.pos.ne')
  --> j : ℤ
  --> k : |y + 2 * ↑j - ↑(tr_num a b) / ↑(tr_norm a b)| * (l1 (st a b) * l1 (L • vec y)) ≤ 2 * |Lyap.wedge (st a b) (L • vec y)|
  have q := quot_spec hN m (div_mul_cancel₀ _ n.ne').symm
  --> q : |↑(tr_num a b) / ↑(tr_norm a b) * 2 ^ 31 - ↑(tr_quot a b) - 2.55| ≤ 2.55 ∧ |↑(tr_num a b) / ↑(tr_norm a b) * 2 ^ 60 - ↑(tr_spot a b)| ≤ 4
  generalize (tr_num a b / tr_norm a b : ℝ) = p at k q
  --> p : ℝ;  k : |y + 2 * ↑j - p| * (l1 (st a b) * l1 (L • vec y)) ≤ 2 * |Lyap.wedge (st a b) (L • vec y)|
  --> q : |p * 2 ^ 31 - ↑(tr_quot a b) - 2.55| ≤ 2.55 ∧ |p * 2 ^ 60 - ↑(tr_spot a b)| ≤ 4
  grw [h.wedge, l1_smul, l1_vec, ← cast_norm, ← hN, ← le_abs_self L, ← show 2 ^ 49 * 1023 ≤ L by fl [h.size, hN, hg]] at k
  --> k : |y + 2 * ↑j - p| * (↑(2 ^ 59 - 2 ^ 48) * (2 ^ 49 * 1023 * 1)) ≤ 2 * (↑e✝ * 2 ^ 60)
  exact ⟨j, by rw [tr_ey]; /-> ⊢ |(y + 2 * ↑j) * 2 ^ 60 - ↑(tr_spot a b)| ≤ ↑(9 * e✝ + 6) -/ fl [(le_div_iff₀ (by norm_num)).2 k, q, h.le]⟩

/-! ### Exact arithmetic -/

theorem floor_spec (n a : ℕ) (h : a ≤ y ∧ y < a + 2 ^ n) : fx_floor y a n ≤ y ∧ y < fx_floor y a n + 1 := by
  induction n generalizing a <;> rw [fx_floor]
  --> h : ↑a ≤ y ∧ y < ↑a + 2 ^ 0
  --> ⊢ ↑(if 0 = 0 then a else fx_floor y (if ↑(a + 2 ^ (0 - 1)) ≤ y then a + 2 ^ (0 - 1) else a) (0 - 1)) ≤ y ∧ y < ↑(if 0 = 0 then a else fx_floor y (if ↑(a + 2 ^ (0 - 1)) ≤ y then a + 2 ^ (0 - 1) else a) (0 - 1)) + 1
  case zero => simpa using h
  --> a✝ : ∀ (a : ℕ), ↑a ≤ y ∧ y < ↑a + 2 ^ n✝ → ↑(fx_floor y a n✝) ≤ y ∧ y < ↑(fx_floor y a n✝) + 1
  --> h : ↑a ≤ y ∧ y < ↑a + 2 ^ (n✝ + 1)
  --> ⊢ ↑(if n✝ + 1 = 0 then a else fx_floor y (if ↑(a + 2 ^ (n✝ + 1 - 1)) ≤ y then a + 2 ^ (n✝ + 1 - 1) else a) (n✝ + 1 - 1)) ≤ y ∧ y < ↑(if n✝ + 1 = 0 then a else fx_floor y (if ↑(a + 2 ^ (n✝ + 1 - 1)) ≤ y then a + 2 ^ (n✝ + 1 - 1) else a) (n✝ + 1 - 1)) + 1
  case succ n ih =>
    --> ih : ∀ (a : ℕ), ↑a ≤ y ∧ y < ↑a + 2 ^ n → ↑(fx_floor y a n) ≤ y ∧ y < ↑(fx_floor y a n) + 1
    --> h : ↑a ≤ y ∧ y < ↑a + 2 ^ (n + 1)
    --> ⊢ ↑(if n + 1 = 0 then a else fx_floor y (if ↑(a + 2 ^ (n + 1 - 1)) ≤ y then a + 2 ^ (n + 1 - 1) else a) (n + 1 - 1)) ≤ y ∧ y < ↑(if n + 1 = 0 then a else fx_floor y (if ↑(a + 2 ^ (n + 1 - 1)) ≤ y then a + 2 ^ (n + 1 - 1) else a) (n + 1 - 1)) + 1
    simp only [Nat.succ_ne_zero, if_false, add_tsub_cancel_right]
    --> ⊢ ↑(fx_floor y (if ↑(a + 2 ^ n) ≤ y then a + 2 ^ n else a) n) ≤ y ∧ y < ↑(fx_floor y (if ↑(a + 2 ^ n) ≤ y then a + 2 ^ n else a) n) + 1
    apply ih
    --> ⊢ ↑(if ↑(a + 2 ^ n) ≤ y then a + 2 ^ n else a) ≤ y ∧ y < ↑(if ↑(a + 2 ^ n) ≤ y then a + 2 ^ n else a) + 2 ^ n
    rw [pow_succ] at h
    --> h : ↑a ≤ y ∧ y < ↑a + 2 ^ n * 2
    split_ifs with c
    --> c : ↑(a + 2 ^ n) ≤ y  ⊢ ↑(a + 2 ^ n) ≤ y ∧ y < ↑(a + 2 ^ n) + 2 ^ n
    exacts [by fl [h, c], by fl [h, not_le.1 c]]

/-- The word `m` takes `vec (1 - s)` to `G • (X, 1)`. -/
def Rep (m : List Bool) (s X G : ℝ) : Prop := Irrational X ∧ act m (vec (1 - s)) = G • (X, 1)

variable {m : List Bool} {X G : ℝ}

theorem Rep.start (i : Irrational s) (h : s ∈ Set.Icc 0 2) : Rep [] s (tr_ax0 s) (1 - s) := by
  have i : Irrational (1 - s) := by simpa using i.natCast_sub 1
  refine ⟨?_, by simp [vec_one_sub, vec_eq h.1 h.2, tr_ax0, mul_div_cancel₀, i.ne_zero]⟩
  --> ⊢ Irrational (tr_ax0 s)
  rcases abs_choice (1 - s) with e | e <;> rw [tr_ax0, e, sub_div]
  --> e : |1 - s| = 1 - s  ⊢ Irrational (1 / (1 - s) - (1 - s) / (1 - s))
  · simpa [i.ne_zero] using i.inv.sub_natCast 1
  --> e : |1 - s| = -(1 - s)  ⊢ Irrational (1 / (1 - s) - -(1 - s) / (1 - s))
  · rw [neg_div]; /-> ⊢ Irrational (1 / (1 - s) - -((1 - s) / (1 - s))) -/ simpa [i.ne_zero] using i.inv.add_natCast 1

theorem coef_eq (w : ℕ) : coef (decide (w % 2 = 1)) = tr_coef (w % 2) := by
  rcases w.mod_two_eq_zero_or_one with e | e <;> norm_num [e, tr_coef]

theorem Rep.next (h : Rep m s X G) (n w : ℕ) : Rep (word n w ++ m) s (tr_ax n w X) (G * tr_ag n w X) := by
  induction n generalizing w m X G <;> rw [tr_ax, tr_ag, word]
  --> ⊢ Rep ([] ++ m) s (if 0 = 0 then X else tr_ax (0 - 1) (w / 2) (tr_coef (w % 2) - 1 / X)) (G * if 0 = 0 then 1 else X * tr_ag (0 - 1) (w / 2) (tr_coef (w % 2) - 1 / X))
  case zero => simpa
  --> a✝ : ∀ {m : List Bool} {X G : ℝ}, Rep m s X G → ∀ (w : ℕ), Rep (word n✝ w ++ m) s (tr_ax n✝ w X) (G * tr_ag n✝ w X)
  --> ⊢ Rep (word n✝ (w / 2) ++ [decide (w % 2 = 1)] ++ m) s (if n✝ + 1 = 0 then X else tr_ax (n✝ + 1 - 1) (w / 2) (tr_coef (w % 2) - 1 / X)) (G * if n✝ + 1 = 0 then 1 else X * tr_ag (n✝ + 1 - 1) (w / 2) (tr_coef (w % 2) - 1 / X))
  case succ n ih =>
    --> ih : ∀ {m : List Bool} {X G : ℝ}, Rep m s X G → ∀ (w : ℕ), Rep (word n w ++ m) s (tr_ax n w X) (G * tr_ag n w X)
    --> ⊢ Rep (word n (w / 2) ++ [decide (w % 2 = 1)] ++ m) s (if n + 1 = 0 then X else tr_ax (n + 1 - 1) (w / 2) (tr_coef (w % 2) - 1 / X)) (G * if n + 1 = 0 then 1 else X * tr_ag (n + 1 - 1) (w / 2) (tr_coef (w % 2) - 1 / X))
    simp only [Nat.succ_ne_zero, if_false, add_tsub_cancel_right, List.append_assoc, ← mul_assoc]
    --> ⊢ Rep (word n (w / 2) ++ ([decide (w % 2 = 1)] ++ m)) s (tr_ax n (w / 2) (tr_coef (w % 2) - 1 / X)) (G * X * tr_ag n (w / 2) (tr_coef (w % 2) - 1 / X))
    refine ih ⟨by simpa [tr_coef] using h.1.inv.ratCast_sub (2.5 * (w % 2 : ℕ) - 0.75), ?_⟩ _
    --> ⊢ act ([decide (w % 2 = 1)] ++ m) (vec (1 - s)) = (G * X) • (tr_coef (w % 2) - 1 / X, 1)
    have := h.1.ne_zero
    --> this : X ≠ 0
    simp [h.2, step, coef_eq]; /-> ⊢ tr_coef (w % 2) * (G * X) - G = G * X * (tr_coef (w % 2) - X⁻¹) -/ field

theorem Rep.dir (h : Rep m s X G) : Dir (X, 1) (Y m s) := by
  have d := h.2 ▸ (dir_vec (1 - s)).act m
  --> d : Dir (G • (X, 1)) (Tw m (1 - s))
  have n := left_ne_zero_of_smul d.ne_zero
  --> n : G ≠ 0
  exact inv_smul_smul₀ n (X, (1 : ℝ)) ▸ d.smul (inv_ne_zero n)

theorem Rep.red (h : Rep m s X G) : red (Y m s) = 1 - X / (|X| + 1) := by
  have := abs_lt.1 (show |X / (|X| + 1)| < 1 by rw [abs_div, div_lt_one] <;> grind)
  --> this : -1 < X / (|X| + 1) ∧ X / (|X| + 1) < 1
  rw [h.dir.unique (dir_up h.dir.ne_zero zero_le_one), l1, abs_one, red_eq_self] <;> fl [this]

theorem Rep.size (h : Rep m s X G) : |G| * (|X| + 1) = Dw m (1 - s) := by rw [Dw, h.2, l1_smul, l1, abs_one]

theorem arow_eq (h : s ∈ Set.Ico 0 2) : tr_arow s = row s := by
  rw [tr_arow]; /-> ⊢ fx_floor (8192 * s) 0 14 = row s -/ fl [floor_spec (y := 8192 * s) 14 0 (by fl [h]), red_eq_self h.1 h.2, row_spec s]

theorem Rep.row (h : Rep m s X G) : tr_arow (tr_ay X) = row (Y m s) := by
  rw [tr_ay, ← h.red, arow_eq ⟨red_nonneg _, red_lt _⟩, per_red row_per]

/-! ### One step -/

variable [Has.tr_map] (h0 : 0 < o) (ho : o < 256)
include h0 ho

omit h0 in
theorem high_spec (hi : i < 2) {m : ℝ} (e : m = tr_entry o i 0 * (a - 2 ^ 60) + tr_entry o i 1 * (b - 2 ^ 60)) (h : |m| ≤ 72 * 2 ^ 60) :
    m = (tr_high o i a b - 2 ^ 60) * 128 + tr_low o i a b / 2 ^ 16 ∧ tr_low o i a b ≤ 2 ^ 48 := by
  have k (j) (hj : j < 2) (a) : tr_mat o i j * (a % 2 ^ 23) ≤ 2 ^ 24 * 2 ^ 23 := by
    have : |tr_entry o i j| ≤ 72 := le_trans (by interval_cases i <;> simp) (Has.tr_base.norm o ho j hj)
    exact Nat.mul_le_mul (by rify; fl [this, tr_entry.eq_def o i j]) (by omega)
  have l : tr_low o i a b ≤ 2 ^ 48 := Nat.add_le_add (k 0 two_pos a) (k 1 one_lt_two b)
  have d (j a) := congrArg (tr_mat o i j * ·) (Nat.div_add_mod a (2 ^ 23))
  --> d : ∀ (j a : ℕ), tr_mat o i j * (2 ^ 23 * (a / 2 ^ 23) + a % 2 ^ 23) = tr_mat o i j * a
  refine ⟨?_, l⟩
  --> ⊢ m = (↑(tr_high o i a b) - 2 ^ 60) * 128 + ↑(tr_low o i a b) / 2 ^ 16
  simp only [tr_entry, tr_low, tr_high] at e l ⊢
  --> e : m = (↑(tr_mat o i 0) - ↑(2 ^ 23)) / ↑(2 ^ 16) * (↑a - 2 ^ 60) + (↑(tr_mat o i 1) - ↑(2 ^ 23)) / ↑(2 ^ 16) * (↑b - 2 ^ 60)
  --> l : tr_mat o i 0 * (a % 2 ^ 23) + tr_mat o i 1 * (b % 2 ^ 23) ≤ 2 ^ 48
  --> ⊢ m = (↑(tr_mat o i 0 * (a / 2 ^ 23) + tr_mat o i 1 * (b / 2 ^ 23) + 3 * 2 ^ 60 - (a + b + (tr_mat o i 0 + tr_mat o i 1) * 2 ^ 37)) - 2 ^ 60) * 128 + ↑(tr_mat o i 0 * (a % 2 ^ 23) + tr_mat o i 1 * (b % 2 ^ 23)) / 2 ^ 16
  rw [cast_sub] <;> fl [e, l, h, d 0 a, d 1 b]

theorem next_spec (h : l1 (st a b) ≤ 2 ^ 60) : tr_gain o a b = 128 * pw (7 - tr_lg o a b) ∧ tr_gain o a b ≤ 2 ^ 14 ∧
    l1 ((tr_gain o a b / 128 : ℝ) • act (wd o) (st a b)) ≤ 2 ^ 60 - 2 ∧
    l1 (st (tr_next o 0 a b) (tr_next o 1 a b) - (tr_gain o a b / 128 : ℝ) • act (wd o) (st a b)) ≤ 2 := by
  have l : l1 (act (wd o) (st a b)) ≤ 72 * 2 ^ 60 := by grw [l1_act_le h0 ho, h]
  have e := Prod.ext_iff.1 (act_entry h0 ho (st a b))
  --> e : (act (wd o) (st a b)).1 = (tr_entry o 0 0 * (st a b).1 + tr_entry o 0 1 * (st a b).2, tr_entry o 1 0 * (st a b).1 + tr_entry o 1 1 * (st a b).2).1 ∧ (act (wd o) (st a b)).2 = (tr_entry o 0 0 * (st a b).1 + tr_entry o 0 1 * (st a b).2, tr_entry o 1 0 * (st a b).1 + tr_entry o 1 1 * (st a b).2).2
  generalize act (wd o) (st a b) = v at l e
  --> v : V;  l : l1 v ≤ 72 * 2 ^ 60;  e : v.1 = … ∧ v.2 = …
  --> ⊢ … ∧ tr_gain o a b ≤ 2 ^ 14 ∧ l1 ((↑(tr_gain o a b) / 128) • v) ≤ 2 ^ 60 - 2 ∧ l1 (… - (↑(tr_gain o a b) / 128) • v) ≤ 2
  have p := high_spec ho two_pos e.1 (le_trans (by simp [l1]) l)
  --> p : v.1 = (↑(tr_high o 0 a b) - 2 ^ 60) * 128 + ↑(tr_low o 0 a b) / 2 ^ 16 ∧ tr_low o 0 a b ≤ 2 ^ 48
  have q := high_spec ho one_lt_two e.2 (le_trans (by simp [l1]) l)
  --> q : v.2 = (↑(tr_high o 1 a b) - 2 ^ 60) * 128 + ↑(tr_low o 1 a b) / 2 ^ 16 ∧ tr_low o 1 a b ≤ 2 ^ 48
  have n : |l1 v / 128 - tr_size o a b| ≤ 2 ^ 26 := by
    have := abs_l1_sub ((128⁻¹ : ℝ) • v) (st (tr_high o 0 a b) (tr_high o 1 a b))
    --> this : |l1 (128⁻¹ • v) - l1 (st (tr_high o 0 a b) (tr_high o 1 a b))| ≤ l1 (128⁻¹ • v - st (tr_high o 0 a b) (tr_high o 1 a b))
    rw [l1_smul, abs_of_pos (a := _⁻¹) (by simp), inv_mul_eq_div, ← cast_norm] at this
    --> this : |l1 v / 128 - ↑(tr_norm (tr_high o 0 a b) (tr_high o 1 a b))| ≤ …
    refine this.trans ((add_le_add (b := 2 ^ 25) (d := 2 ^ 25) ?_ ?_).trans (by norm_num)) <;> dsimp [st] <;> fl [p, q]
  have s : (tr_size o a b + 2 ^ 27) / 2 ^ 45 < 2 ^ 15 := of_lt (by fl [n, l])
  have lg : tr_lg o a b = _ := log16_eq (by omega)
  --> lg : tr_lg o a b = len ((tr_size o a b + 2 ^ 27) / 2 ^ 45)
  have k := lg ▸ Nat.log_lt_of_lt_pow' (by simp) s
  --> k : tr_lg o a b < 15
  have c : tr_gain o a b = _ := two_eq (by omega)
  --> c : tr_gain o a b = 2 ^ (14 - tr_lg o a b)
  have c1 : 0 < tr_gain o a b := by simp [c]
  have m : (tr_size o a b + 2 ^ 27) * tr_gain o a b ≤ 2 ^ 60 := by
    grw [(Nat.div_lt_iff_lt_mul (x := tr_size o a b + 2 ^ 27) (Nat.two_pow_pos 45)).1 (Nat.lt_pow_succ_log_self one_lt_two _), ← lg, c, ← pow_add, ← pow_add]
    --> ⊢ 2 ^ ((tr_lg o a b).succ + 45 + (14 - tr_lg o a b)) ≤ 2 ^ 60
    gcongr <;> omega
  refine ⟨?_, by rw [c]; gcongr <;> omega, ?_, ?_⟩
  --> ⊢ ↑(tr_gain o a b) = 128 * pw (7 - ↑(tr_lg o a b))
  · rw [c, Nat.cast_pow, Nat.cast_two, ← pw_nat, pw_add (7 : ℕ) (7 - tr_lg o a b), pw_nat]; /-> ⊢ 2 ^ 7 * pw (7 - ↑(tr_lg o a b)) = 128 * pw (7 - ↑(tr_lg o a b)) -/ norm_num
  --> ⊢ l1 ((↑(tr_gain o a b) / 128) • v) ≤ 2 ^ 60 - 2
  · rw [l1_smul, abs_of_pos (by positivity)]; /-> ⊢ ↑(tr_gain o a b) / 128 * l1 v ≤ 2 ^ 60 - 2 -/ fl [mul_abs n (abs_nat (tr_gain o a b)), m, c1]
  --> ⊢ l1 (st (tr_next o 0 a b) (tr_next o 1 a b) - (↑(tr_gain o a b) / 128) • v) ≤ 2
  have f (i) (z : ℝ) (e : z = (tr_high o i a b - 2 ^ 60) * 128 + tr_low o i a b / 2 ^ 16) (k : |tr_high o i a b - 2 ^ 60| ≤ tr_size o a b) :
      |tr_next o i a b - 2 ^ 60 - tr_gain o a b / 128 * z| ≤ 1 := by
    rw [e, tr_next, Nat.cast_add, Nat.cast_add, Nat.cast_mul, cast_sub, cast_sub] <;> fl [k, m]
  exact (add_le_add (f 0 _ p.1 (norm_ge ..).1) (f 1 _ q.1 (norm_ge ..).2)).trans one_add_one_eq_two.le

theorem Near.next (h : Near a b e g L y) (ok : tr_ok a b g = 1) : Near (tr_next o 0 a b) (tr_next o 1 a b) (tr_e o a b e) (tr_g o a b e g)
    (pw (7 - tr_lg o a b) * (L * Dw (wd o) y)) (Tw (wd o) y) := by
  have ⟨hN, hg⟩ := ok_iff.1 ok
  --> hN : 2 ^ 59 - 2 ^ 48 ≤ tr_norm a b;  hg : g < 2 ^ 35
  have he := h.le.trans_lt hg
  --> he : e < 2 ^ 35
  have ⟨c1, c2, n, d⟩ := next_spec h0 ho h.norm
  --> c1 : ↑(tr_gain o a b) = 128 * pw (7 - ↑(tr_lg o a b));  c2 : tr_gain o a b ≤ 2 ^ 14
  --> n : l1 ((↑(tr_gain o a b) / 128) • act (wd o) (st a b)) ≤ 2 ^ 60 - 2
  --> d : l1 (st (tr_next o 0 a b) (tr_next o 1 a b) - (↑(tr_gain o a b) / 128) • act (wd o) (st a b)) ≤ 2
  have e' := tr_e.eq_def o a b e
  --> e' : tr_e o a b e = e % 2 ^ 35 * tr_gain o a b * tr_gain o a b / 2 ^ 14 + 4
  rw [Nat.mod_eq_of_lt he] at e'
  --> e' : tr_e o a b e = e * tr_gain o a b * tr_gain o a b / 2 ^ 14 + 4
  generalize tr_gain o a b = c at *
  --> c : ℕ;  c1 : ↑c = 128 * pw (7 - ↑(tr_lg o a b));  c2 : c ≤ 2 ^ 14
  --> n : l1 ((↑c / 128) • act (wd o) (st a b)) ≤ 2 ^ 60 - 2
  --> d : l1 (st (tr_next o 0 a b) (tr_next o 1 a b) - (↑c / 128) • act (wd o) (st a b)) ≤ 2
  --> e' : tr_e o a b e = e * c * c / 2 ^ 14 + 4
  have t : (pw (7 - tr_lg o a b) * (L * Dw (wd o) y)) • vec (Tw (wd o) y) = (c / 128 : ℝ) • act (wd o) (L • vec y) := by
    simp [act_smul, act_vec, c1, mul_smul]
  obtain ⟨ν, k⟩ := exists_par (st a b) (L • vec y - st a b)
  --> ν : ℝ
  --> k : l1 (L • vec y - st a b - ν • st a b) * l1 (st a b) ≤ 2 * |Lyap.wedge (st a b) (L • vec y - st a b)|
  rw [show Lyap.wedge _ _ = Lyap.wedge (st a b) (L • vec y) by simp [Lyap.wedge]; ring] at k
  --> k : l1 (L • vec y - st a b - ν • st a b) * l1 (st a b) ≤ 2 * |Lyap.wedge (st a b) (L • vec y)|
  generalize hz : L • vec y - st a b - ν • st a b = z at k
  --> z : V;  hz : L • vec y - st a b - ν • st a b = z
  --> k : l1 z * l1 (st a b) ≤ 2 * |Lyap.wedge (st a b) (L • vec y)|
  replace hN : 2 ^ 48 * 2047 ≤ l1 (st a b) := by fl [hN, cast_norm a b]
  have z5 : l1 z ≤ 5 * e := by fl [mul_le_mul_of_nonneg_left hN (l1_nonneg z), h.wedge, k]
  have hν : |ν| * 2 ^ 60 ≤ 523 * g := by
    have := l1_add_le (L • vec y - st a b) (-z)
    --> this : l1 (L • vec y - st a b + -z) ≤ l1 (L • vec y - st a b) + l1 (-z)
    rw [l1_neg, show _ + -z = ν • st a b by simp [← hz], l1_smul] at this
    --> this : |ν| * l1 (st a b) ≤ l1 (L • vec y - st a b) + l1 z
    grw [← hN] at this
    --> this : |ν| * (2 ^ 48 * 2047) ≤ l1 (L • vec y - st a b) + l1 z
    fl [this, z5, h.dist, h.le]
  have zc : l1 ((c / 128 : ℝ) • act (wd o) z) ≤ c / 128 * (72 * (5 * e)) := by
    grw [l1_smul, l1_act_le h0 ho, z5, abs_of_nonneg (by positivity)]
  have w := mul_abs (abs_nat (c * c)) h.wedge
  --> w : |↑(c * c) * Lyap.wedge (st a b) (L • vec y)| ≤ ↑(c * c) * (↑e * 2 ^ 60)
  rw [← wedge_act (wd o)] at w
  --> w : |↑(c * c) * Lyap.wedge (act (wd o) (st a b)) (act (wd o) (L • vec y))| ≤ ↑(c * c) * (↑e * 2 ^ 60)
  have t' : act (wd o) (L • vec y) = (1 + ν) • act (wd o) (st a b) + act (wd o) z := by
    rw [← act_smul, ← act_add, ← hz]; congr 1; /-> ⊢ L • vec y = (1 + ν) • st a b + (L • vec y - st a b - ν • st a b) -/ module
  have νn : l1 (ν • (c / 128 : ℝ) • act (wd o) (st a b)) ≤ 523 * g := by grw [l1_smul, n, ← hν]; gcongr; /-> ⊢ 2 ^ 60 - 2 ≤ 2 ^ 60 -/ simp
  have r := (l1_add_le _ _).trans (add_le_add νn zc)
  --> r : l1 (ν • (↑c / 128) • act (wd o) (st a b) + (↑c / 128) • act (wd o) z) ≤ 523 * ↑g + ↑c / 128 * (72 * (5 * ↑e))
  refine ⟨mul_pos (pw_pos _) (mul_pos h.pos (Dw_pos _ _)), by simpa using (l1_add_le _ _).trans (add_le_add n d), ?_, ?_, le_add_self⟩
  --> ⊢ |Lyap.wedge (st (tr_next o 0 a b) (tr_next o 1 a b)) (… • vec (Tw (wd o) y))| ≤ ↑(tr_e o a b e) * 2 ^ 60
  · have b (u v : V) {p q} (hu : l1 u ≤ p) (hv : l1 v ≤ q) : |Lyap.wedge u v| ≤ p * q := by
      grw [← mul_le_mul hu hv (l1_nonneg _) ((l1_nonneg _).trans hu), Lyap.wedge, abs_sub, l1, l1, abs_mul, abs_mul]
      --> ⊢ |u.1| * |v.2| + |u.2| * |v.1| ≤ (|u.1| + |u.2|) * (|v.1| + |v.2|)
      linear_combination |u.1| * abs_nonneg v.1 + |u.2| * abs_nonneg v.2
    --> ⊢ |Lyap.wedge (st (tr_next o 0 a b✝) (tr_next o 1 a b✝)) ((pw (7 - ↑(tr_lg o a b✝)) * (L * Dw (wd o) y)) • vec (Tw (wd o) y))| ≤ ↑(tr_e o a b✝ e) * 2 ^ 60
    have := b _ _ d ((l1_add_le _ _).trans (add_le_add n r))
    --> this : |Lyap.wedge (st (tr_next o 0 a b✝) (tr_next o 1 a b✝) - (↑c / 128) • act (wd o) (st a b✝)) ((↑c / 128) • act (wd o) (st a b✝) + (ν • (↑c / 128) • act (wd o) (st a b✝) + (↑c / 128) • act (wd o) z))| ≤ 2 * (2 ^ 60 - 2 + (523 * ↑g + ↑c / 128 * (72 * (5 * ↑e))))
    simp only [t, t'] at w ⊢
    --> w : |↑(c * c) * Lyap.wedge (act (wd o) (st a b✝)) ((1 + ν) • act (wd o) (st a b✝) + act (wd o) z)| ≤ ↑(c * c) * (↑e * 2 ^ 60)
    --> ⊢ |Lyap.wedge … ((↑c / 128) • ((1 + ν) • act (wd o) (st a b✝) + act (wd o) z))| ≤ ↑(tr_e o a b✝ e) * 2 ^ 60
    dsimp [Lyap.wedge] at w this ⊢
    --> this : |((st (tr_next o 0 a b✝) (tr_next o 1 a b✝)).1 - ↑c / 128 * (act (wd o) (st a b✝)).1) * (↑c / 128 * (act (wd o) (st a b✝)).2 + (ν * (↑c / 128 * (act (wd o) (st a b✝)).2) + ↑c / 128 * (act (wd o) z).2)) - ((st (tr_next o 0 a b✝) (tr_next o 1 a b✝)).2 - ↑c / 128 * (act (wd o) (st a b✝)).2) * (↑c / 128 * (act (wd o) (st a b✝)).1 + (ν * (↑c / 128 * (act (wd o) (st a b✝)).1) + ↑c / 128 * (act (wd o) z).1))| ≤ …
    --> w : |↑(c * c) * ((act (wd o) (st a b✝)).1 * ((1 + ν) * (act (wd o) (st a b✝)).2 + (act (wd o) z).2) - (act (wd o) (st a b✝)).2 * ((1 + ν) * (act (wd o) (st a b✝)).1 + (act (wd o) z).1))| ≤ ↑(c * c) * (↑e * 2 ^ 60)
    --> ⊢ |….1 * (↑c / 128 * ((1 + ν) * (act (wd o) (st a b✝)).2 + (act (wd o) z).2)) - (st (tr_next o 0 a b✝) (tr_next o 1 a b✝)).2 * (↑c / 128 * ((1 + ν) * (act (wd o) (st a b✝)).1 + (act (wd o) z).1))| ≤ ↑(tr_e o a b✝ e) * 2 ^ 60
    fl [w, this, e', hg, Nat.mul_le_mul he.le c2]
  --> ⊢ l1 (… • vec (Tw (wd o) y) - st (tr_next o 0 a b) (tr_next o 1 a b)) ≤ 256 * ↑(tr_g o a b e g)
  · refine le_of_eq_of_le (congrArg l1 ?_) (((l1_add_le _ _).trans (add_le_add r ((l1_neg _).trans_le d))).trans ?_)
    --> ⊢ … - … = ν • (↑c / 128) • act (wd o) (st a b) + (↑c / 128) • act (wd o) z + -(st (tr_next o 0 a b) (tr_next o 1 a b) - (↑c / 128) • act (wd o) (st a b))
    · rw [t, t']; /-> ⊢ (↑c / 128) • ((1 + ν) • act (wd o) (st a b) + act (wd o) z) - … = … -/ module
    --> ⊢ 523 * ↑g + ↑c / 128 * (72 * (5 * ↑e)) + 2 ≤ 256 * ↑(tr_g o a b e g)
    · rw [tr_g]; /-> ⊢ 523 * ↑g + ↑c / 128 * (72 * (5 * ↑e)) + 2 ≤ 256 * ↑(3 * g + tr_e o a b e) -/ fl [e', h.le, mul_nonneg (cast_fact e) (sq_nonneg (c - 90 : ℝ))]

end
end Tr
end

section -- Trial.Mix
/-! The density from the two jets. -/

namespace Tr
open Numerics Fx Geo Bd RealAbs

variable {t sg a A b B c d e f j k m n p q ea eb da db eda edb ep eq : ℕ} {x X y Y P Q κ ρ s χ : ℝ} {J K : Jet}

theorem amix_eq (u v : Jet) {l : ℝ} (hp : 0 < u.p) (hq : 0 < v.p) (hl : 0 < l) :
    tr_amix sg u.a u.da u.p u.dp v.a v.da v.p v.dp l a b = sgn sg * (dens u v (1 / l ^ 2) * portion u v (1 / l ^ 2) a b) := by
  have e : v.p * (l * l) / (v.p * (l * l) + u.p) = chi u v (1 / l ^ 2) := by unfold chi; /-> ⊢ v.p * (l * l) / (v.p * (l * l) + u.p) = v.p / (v.p + 1 / l ^ 2 * u.p) -/ field
  simp only [tr_amix, e, ← amp.eq_def, portion, dens, energy, sgn, Nat.cast_mul]
  split_ifs <;> field_simp

abbrev Iv (a b : ℕ) (x : ℝ) : Prop := a ≤ x ∧ x ≤ b

theorem Iv.nat (n : ℕ) : Iv n n n := ⟨le_rfl, le_rfl⟩

theorem Iv.of (h : Iv a b x) (e : x = y := by push_cast; ring) : Iv a b y := e ▸ h

theorem Iv.mul (h : Iv a b x) (k : Iv c d y) : Iv (a * c) (b * d) (x * y) := by
  fl [mul_le_mul h.1 k.1 (by fl) (by fl [h]), mul_le_mul h.2 k.2 (by fl [k]) (by fl)]

theorem Iv.div (h : Iv a b x) (n : ℕ) : Iv (a / n + 0) (b / n + 1) (x / n) :=
  ⟨(div_fact a n).1.trans (by grw [h.1]), by grw [h.2, (div_fact b n).2, Nat.cast_succ]⟩

theorem Iv.edge (h : |p - x| ≤ e ∧ 0 ≤ x) (n : ℕ) : Iv (tr_edge 0 p e n) (tr_edge 1 p e n) (x / n) := @Iv.div (p - e) (p + e) x (by fl [h]) n

noncomputable def frac (x y : ℝ) : ℝ := x / (x + y)

theorem share_le (h : a ≤ x * κ) (k : y * κ ≤ b) (hx : 0 ≤ x) (hy : 0 ≤ y) (hn : 0 < n) : tr_share a b n ≤ n * frac x y := by
  grw [tr_share, frac, Nat.mod_le]
  --> ⊢ ↑(a / ((a + b) / n + 1)) ≤ ↑n * (x / (x + y))
  obtain rfl | p := a.eq_zero_or_pos
  --> h : ↑0 ≤ x * κ  ⊢ ↑(0 / ((0 + b) / n + 1)) ≤ ↑n * (x / (x + y))
  · rw [Nat.zero_div, Nat.cast_zero]; /-> ⊢ 0 ≤ ↑n * (x / (x + y)) -/ positivity
  --> p : a > 0
  have : 0 < x := hx.lt_of_ne fun e => by subst e; /-> h : ↑a ≤ 0 * κ;  hx : 0 ≤ 0  ⊢ False -/ fl [h, p]
  have q := Nat.div_mul_le_self a ((a + b) / n + 1)
  --> q : a / ((a + b) / n + 1) * ((a + b) / n + 1) ≤ a
  have r := (Nat.lt_mul_div_succ (a + b) hn).le
  --> r : a + b ≤ n * ((a + b) / n + 1)
  generalize (a + b) / n + 1 = m at *
  --> m : ℕ;  q : a / m * m ≤ a;  r : a + b ≤ n * m  ⊢ ↑(a / m) ≤ ↑n * (x / (x + y))
  generalize a / m = c at *
  --> c : ℕ;  q : c * m ≤ a  ⊢ ↑c ≤ ↑n * (x / (x + y))
  rw [← mul_div_assoc, le_div_iff₀ (by positivity)]
  --> ⊢ ↑c * (x + y) ≤ ↑n * x
  rify at p q r
  --> p : 0 < ↑a;  q : ↑c * ↑m ≤ ↑a;  r : ↑a + ↑b ≤ ↑n * ↑m
  exact le_of_mul_le_mul_left (by linear_combination c * y * h + c * x * k + c * x * r + n * x * q) p

theorem Iv.share (h : Iv a b (x * κ)) (k : Iv c d (y * κ)) (hx : 0 ≤ x) (hy : 0 ≤ y) (n : ℕ) :
    Iv (tr_share a d (2 ^ n)) (2 ^ n - tr_share c b (2 ^ n)) ((2 ^ n : ℕ) * frac x y) := by
  have p := n.two_pow_pos
  --> p : 0 < 2 ^ n
  generalize 2 ^ n = n at p
  --> p : 0 < n  ⊢ Iv (tr_share a d n) (n - tr_share c b n) (↑n * frac x y)
  have : frac x y + frac y x ≤ 1 := by rw [frac, frac, add_comm y, ← add_div]; /-> ⊢ (x + y) / (x + y) ≤ 1 -/ exact div_self_le_one _
  fl [share_le h.1 k.2 hx hy p, share_le k.1 h.2 hy hx p, mul_le_mul_of_nonneg_left this (cast_fact n)]

theorem mul_near {e f : ℝ} (h : |x - sig a * m| ≤ e) (k : |y - sig b * n| ≤ f) :
    |x * y - sig a * sig b * (m * n)| ≤ (m + e) * (n + f) - m * n ∧ |sig a * sig b * (m * n)| ≤ m * n := by
  have p := mul_abs (abs_sig a) (abs_nat m); have q := mul_abs (abs_sig b) (abs_nat n)
  --> p : |sig a * ↑m| ≤ 1 * ↑m;  q : |sig b * ↑n| ≤ 1 * ↑n
  fl [mul_abs h k, mul_abs h q, mul_abs p k, mul_abs p q]

theorem _root_.Fx.Wr.flip (h : Wr b y) (l : a < 2 ^ 64) : Wr (wr_signed a b) (sig a * y) := by
  obtain c | c := wr_cases l <;> simp only [wr_signed, show 9223372036854775808 = 2 ^ 63 from rfl, c.1, c.2.1, zero_mul, one_mul] <;> wr Wr.of []

theorem rise_lt (k : ℕ) : jt_rise k < 2 ^ 64 := wsub_word (wsub_word (wsub_word (wsub_word (wsub_word (by fl [dp_mem k])))))

def Cut (a e : ℕ) (x : ℝ) : Prop := Wr (tr_cut a) (sig a * tr_mag a) ∧ |x - sig a * tr_mag a| ≤ e

theorem Cut.mk (h : Wr a y) (k : |x * 2 ^ 32 - y| ≤ 2 ^ 32 * (e - 1) ∧ |x| ≤ 2 ^ 31 ∧ e + tr_mag a < 2 ^ 31) : Cut a e x := by
  refine ⟨h.copy (by fl [k.2.2]), ?_⟩
  --> ⊢ |x - sig a * ↑(tr_mag a)| ≤ ↑e
  rw [tr_mag] at k ⊢
  --> k : |x * 2 ^ 32 - y| ≤ 2 ^ 32 * (↑e - 1) ∧ |x| ≤ 2 ^ 31 ∧ e + wr_abs a / 2 ^ 32 < 2 ^ 31
  --> ⊢ |x - sig a * ↑(wr_abs a / 2 ^ 32)| ≤ ↑e
  fl [h.signed ⟨k.1, by grw [show |x * 2 ^ 32| ≤ 2 ^ 63 by fl [k]]; fl [k]⟩, mul_abs (abs_sig a) (div_near (wr_abs a) (2 ^ 32))]

theorem Cut.square (h : Cut a e x) (k : Cut A e X) : Iv (tr_square 0 a A e) (tr_square 1 a A e) (x * x + X * X) := by
  have := And.intro (mul_near h.2 h.2).1 (mul_near k.2 k.2).1
  --> this : |x * x - sig a * sig a * (↑(tr_mag a) * ↑(tr_mag a))| ≤ (↑(tr_mag a) + ↑e) * (↑(tr_mag a) + ↑e) - ↑(tr_mag a) * ↑(tr_mag a) ∧ |X * X - sig A * sig A * (↑(tr_mag A) * ↑(tr_mag A))| ≤ (↑(tr_mag A) + ↑e) * (↑(tr_mag A) + ↑e) - ↑(tr_mag A) * ↑(tr_mag A)
  simp only [sig, ← mul_pow, neg_mul_neg, one_mul, one_pow, tr_square, tr_span, if_true, one_ne_zero, if_false] at this ⊢
  --> this : |x * x - ↑(tr_mag a) * ↑(tr_mag a)| ≤ … ∧ |X * X - ↑(tr_mag A) * ↑(tr_mag A)| ≤ …
  --> ⊢ Iv (tr_mag a * tr_mag a + tr_mag A * tr_mag A - 2 * e * (tr_mag a + tr_mag A + e)) (tr_mag a * tr_mag a + tr_mag A * tr_mag A + 2 * e * (tr_mag a + tr_mag A + e)) (x * x + X * X)
  fl [this, mul_self_nonneg x, mul_self_nonneg X]

noncomputable def mixed (t sg : ℕ) (x X y Y P Q : ℝ) : ℝ :=
  sgn sg * (y * X + x * Y) * if t = 0 then frac ((x * x + X * X) * Q) ((y * y + Y * Y) * P) else frac ((y * y + Y * Y) * P) ((x * x + X * X) * Q)

theorem mix_spec (ha : Cut a e (x * κ) ∧ Cut A e (X * κ)) (hb : Cut b f (y * κ) ∧ Cut B f (Y * κ)) (hP : Iv c d (P * ρ)) (hQ : Iv p q (Q * ρ))
    (P0 : 0 ≤ P) (Q0 : 0 ≤ Q) (l : tr_span a A e < 2 ^ 31 ∧ tr_span b B f < 2 ^ 31) (hs : s * pw (1024 - n) = κ ^ 2 / 2) :
    In (tr_mix t sg a A e b B f c d p q n) (max (mixed t sg x X y Y P Q) 0 * s) := by
  unfold tr_mix mixed
  extract_lets s r lo hi cross mid slack
  --> hs : s✝ * pw (1024 - ↑n) = κ ^ 2 / 2;  s r lo hi cross mid slack : ℕ
  --> ⊢ In (tr_ival (fx_hi (mid - (2 ^ 63 + slack)) (16 * if t = 0 then lo else hi)) (fx_hi (mid + slack - 2 ^ 63) (16 * (2 ^ 27 - if t = 0 then hi else lo)) + 1) n) (max (sgn sg * (y * X + x * Y) * if t = 0 then frac ((x * x + X * X) * Q) ((y * y + Y * Y) * P) else frac ((y * y + Y * Y) * P) ((x * x + X * X) * Q)) 0 * s✝)
  have g {a A e c d x X P} (h : Cut a e (x * κ) ∧ Cut A e (X * κ)) (k : Iv c d (P * ρ)) (z : 0 ≤ P) : 0 ≤ (x * x + X * X) * P ∧
      Iv (tr_claim 0 (tr_square 0 a A e * s) (c * r)) (tr_claim 1 (tr_square 1 a A e * s) (d * r)) ((x * x + X * X) * P * (κ * κ * ρ * s * r / 2 ^ 64)) :=
    ⟨by simp only [← sq]; positivity, ((((h.1.square h.2).mul (.nat s)).div _).mul ((k.mul (.nat r)).div _)).of⟩
  obtain ⟨⟨u0, u⟩, v0, v⟩ := And.intro (g ha hQ Q0) (g hb hP P0)
  --> u0 : 0 ≤ (x * x + X * X) * Q
  --> u : Iv (tr_claim 0 (tr_square 0 a A e * s) (p * r)) (tr_claim 1 (tr_square 1 a A e * s) (q * r)) ((x * x + X * X) * Q * (κ * κ * ρ * ↑s * ↑r / 2 ^ 64))
  --> v0 : 0 ≤ (y * y + Y * Y) * P
  --> v : Iv (tr_claim 0 (tr_square 0 b B f * s) (c * r)) (tr_claim 1 (tr_square 1 b B f * s) (d * r)) ((y * y + Y * Y) * P * (κ * κ * ρ * ↑s * ↑r / 2 ^ 64))
  generalize eπ : ite (t = 0) (frac ..) _ = π
  --> π : ℝ
  --> eπ : (if t = 0 then frac ((x * x + X * X) * Q) ((y * y + Y * Y) * P) else frac ((y * y + Y * Y) * P) ((x * x + X * X) * Q)) = π
  --> ⊢ In … (max (sgn sg * (y * X + x * Y) * π) 0 * s✝)
  have h : Iv (if t = 0 then lo else hi) (2 ^ 27 - if t = 0 then hi else lo) ((2 ^ 27 : ℕ) * π) := by
    subst eπ; split_ifs
    --> h✝ : t = 0  ⊢ Iv lo (2 ^ 27 - hi) (↑(2 ^ 27) * frac ((x * x + X * X) * Q) ((y * y + Y * Y) * P))
    exacts [u.share v u0 v0 _, v.share u v0 u0 _]
  have w : Wr cross _ := (hb.1.1.mul ha.2.1).add (ha.1.1.mul hb.2.1)
  --> w : Wr cross (sig b * ↑(tr_mag b) * (sig A * ↑(tr_mag A)) + sig a * ↑(tr_mag a) * (sig B * ↑(tr_mag B)))
  have m := And.intro (mul_near hb.1.2 ha.2.2) (mul_near ha.1.2 hb.2.2)
  have k : |mid - (2 ^ 63 + sgn sg * (y * X + x * Y) * κ ^ 2)| ≤ slack := by
    have o := @Wr.nat (2 ^ 63) (by decide)
    --> o : Wr (2 ^ 63) ↑(2 ^ 63)
    replace l := Nat.mul_lt_mul'' l.1 l.2
    --> l : tr_span a A e * tr_span b B f < 2 ^ 31 * 2 ^ 31
    simp only [mid, slack, sgn, tr_span] at l ⊢
    --> l : (tr_mag a + tr_mag A + e) * (tr_mag b + tr_mag B + f) < 2 ^ 31 * 2 ^ 31
    --> ⊢ |↑(op__wadd (2 ^ 63) (if sg = 0 then cross else op__wneg cross)) - (2 ^ 63 + (if sg = 0 then 1 else -1) * (y * X + x * Y) * κ ^ 2)| ≤ ↑(e * (tr_mag b + tr_mag B + f) + f * (tr_mag a + tr_mag A + e))
    split_ifs
    --> h✝ : sg = 0  ⊢ |↑(op__wadd (2 ^ 63) cross) - (2 ^ 63 + 1 * (y * X + x * Y) * κ ^ 2)| ≤ …
    exacts [(o.add w).near (by fl [m, l]), (o.add w.neg).near (by fl [m, l])]
  replace k : Iv (mid - (2 ^ 63 + slack)) (mid + slack - 2 ^ 63) (max (sgn sg * (y * X + x * Y) * κ ^ 2) 0) := by fl [k]
  rw [hi_eq, hi_eq]
  --> ⊢ In (tr_ival ((mid - (2 ^ 63 + slack)) * (16 * if t = 0 then lo else hi) / 2 ^ 32) ((mid + slack - 2 ^ 63) * … / 2 ^ 32 + 1) n) …
  refine .ival ((k.mul ((Iv.nat 16).mul h)).div _) ?_
  --> ⊢ … * s✝ * pw (1024 - ↑n) = max (sgn sg * (y * X + x * Y) * κ ^ 2) 0 * (↑16 * (↑(2 ^ 27) * π)) / ↑(2 ^ 32)
  have z {x y : ℝ} (h : 0 ≤ y) : max (x * y) 0 = max x 0 * y := by rw [max_mul_of_nonneg _ _ h, zero_mul]
  rw [mul_assoc, hs, z (sq_nonneg κ), z (by fl [h.1])]; /-> ⊢ max (sgn sg * (y * X + x * Y)) 0 * π * (κ ^ 2 / 2) = max (sgn sg * (y * X + x * Y)) 0 * κ ^ 2 * (↑16 * (↑(2 ^ 27) * π)) / ↑(2 ^ 32) -/ fl

structure Sharp (J : Jet) (a ea da eda p ep k : ℕ) : Prop where
  val : Ap a (J.a * 2 ^ 96 * unit) (2 ^ 32 * ea)
  calm : |J.a * 2 ^ 52 * unit| ≤ 2 ^ 19 - 1
  der : |J.da * 2 ^ 30 - sig da * wr_abs da| ≤ eda
  scale : |p - J.p * 2 ^ 66 * unit| ≤ ep ∧ |J.dp * 2 ^ 26 - sig (jt_rise k) * jt_tilt k| ≤ 1
  lt : da < 2 ^ 64
  pos : 0 < J.p

theorem Sharp.cut (h : Sharp J a ea da eda p ep k) (hχ : Iv c (2 ^ 20 - d) ((2 ^ 20 : ℕ) * χ)) (hA : A = tr_amp a da p k c)
    (he : e = tr_err a ea da eda p ep k c d) (l : tr_span a A e < 2 ^ 31) : Cut a e (J.a * (2 ^ 64 * unit)) ∧ Cut A e (amp J χ * (2 ^ 64 * unit)) := by
  simp only [tr_span, tr_err] at he l
  --> he : e = max ea ((wr_sat (wr_abs da + eda) (p + ep) / 2 + wr_sat (tr_mag a * (2 ^ 20 - d) / 2 ^ 14 + 64 * ea + 65) (jt_tilt k + 1) / 2 - (wr_mul (wr_abs da) p / 2 + wr_mul (tr_mag a * c / 2 ^ 14) (jt_tilt k) / 2)) / 2 ^ 31 + 1) + 1 + (wr_sat (wr_abs da + eda) (p + ep) / 2 + wr_sat (tr_mag a * (2 ^ 20 - d) / 2 ^ 14 + 64 * ea + 65) (jt_tilt k + 1) / 2) / 2 ^ 62 * 2 ^ 31
  --> l : tr_mag a + tr_mag A + e < 2 ^ 31
  obtain ⟨w, g⟩ := h.val
  --> w : Wr a x✝;  g : |J.a * 2 ^ 96 * unit - x✝| ≤ 2 ^ 32 * ↑ea
  have ha : Cut a (ea + 1) (J.a * (2 ^ 64 * unit)) := .mk w (by fl [g, h.calm, he, l])
  have W := ((Wr.times (wr_abs da) p).flip h.lt).add (((Wr.times (tr_mag a * c / 2 ^ 14) (jt_tilt k)).flip (rise_lt k)).flip w.lt)
  --> W : Wr (op__wadd (wr_signed da (wr_mul (wr_abs da) p)) (wr_signed a (wr_signed (jt_rise k) (wr_mul (tr_mag a * c / 2 ^ 14) (jt_tilt k))))) (sig da * (↑(wr_abs da) * ↑p) + sig a * (sig (jt_rise k) * (↑(tr_mag a * c / 2 ^ 14) * ↑(jt_tilt k))))
  rw [← tr_amp, ← hA] at W
  --> W : Wr A (sig da * (↑(wr_abs da) * ↑p) + sig a * (sig (jt_rise k) * (↑(tr_mag a * c / 2 ^ 14) * ↑(jt_tilt k))))
  have c1 := Nat.sub_le (2 ^ 20) d
  --> c1 : 2 ^ 20 - d ≤ 2 ^ 20
  generalize 2 ^ 20 - d = d at *
  --> hχ : Iv c d (↑(2 ^ 20) * χ)
  --> he : e = max ea ((… + wr_sat (tr_mag a * d / 2 ^ 14 + 64 * ea + 65) (jt_tilt k + 1) / 2 - …) / 2 ^ 31 + 1) + 1 + (… + wr_sat (tr_mag a * d / 2 ^ 14 + 64 * ea + 65) (jt_tilt k + 1) / 2) / 2 ^ 62 * 2 ^ 31
  --> c1 : d ≤ 2 ^ 20
  have u := mul_near h.der (show |J.p * 2 ^ 66 * unit - sig 0 * p| ≤ ep by simpa [sig, abs_sub_comm] using h.scale.1)
  --> u : |J.da * 2 ^ 30 * (J.p * 2 ^ 66 * unit) - sig da * sig 0 * (↑(wr_abs da) * ↑p)| ≤ (↑(wr_abs da) + ↑eda) * (↑p + ↑ep) - ↑(wr_abs da) * ↑p ∧ |sig da * sig 0 * (↑(wr_abs da) * ↑p)| ≤ ↑(wr_abs da) * ↑p
  have v := mul_near (show |J.a * 2 ^ 70 * unit * χ - sig a * (tr_mag a * c / 2 ^ 14 : ℕ)| ≤ (tr_mag a * d / 2 ^ 14 + 64 * ea + 65 : ℕ) - (tr_mag a * c / 2 ^ 14 : ℕ) by
    fl [mul_abs ha.2 (show |χ| ≤ 1 by fl [hχ, c1]), mul_abs (abs_sig a) (show |tr_mag a * χ * 64 - (tr_mag a * c / 2 ^ 14 : ℕ)| ≤
      (tr_mag a * d / 2 ^ 14 : ℕ) + 1 - (tr_mag a * c / 2 ^ 14 : ℕ) by fl [(Iv.nat (tr_mag a)).mul hχ])]) h.scale.2
  --> v : |J.a * 2 ^ 70 * unit * χ * (J.dp * 2 ^ 26) - sig a * sig (jt_rise k) * (↑(tr_mag a * c / 2 ^ 14) * ↑(jt_tilt k))| ≤ (↑(tr_mag a * c / 2 ^ 14) + (↑(tr_mag a * d / 2 ^ 14 + 64 * ea + 65) - ↑(tr_mag a * c / 2 ^ 14))) * (↑(jt_tilt k) + 1) - ↑(tr_mag a * c / 2 ^ 14) * ↑(jt_tilt k) ∧ |sig a * sig (jt_rise k) * (↑(tr_mag a * c / 2 ^ 14) * ↑(jt_tilt k))| ≤ ↑(tr_mag a * c / 2 ^ 14) * ↑(jt_tilt k)
  generalize tr_mag a * c / _ = m, _ + 65 = n at *
  --> m n : ℕ;  W : Wr A (sig da * (↑(wr_abs da) * ↑p) + sig a * (sig (jt_rise k) * (↑m * ↑(jt_tilt k))))
  --> he : e = max ea ((… + wr_sat n (jt_tilt k + 1) / 2 - (wr_mul (wr_abs da) p / 2 + wr_mul m (jt_tilt k) / 2)) / 2 ^ 31 + 1) + 1 + (… + wr_sat n (jt_tilt k + 1) / 2) / 2 ^ 62 * 2 ^ 31
  --> v : |… - sig a * sig (jt_rise k) * (↑m * ↑(jt_tilt k))| ≤ (↑m + (↑n - ↑m)) * (↑(jt_tilt k) + 1) - ↑m * ↑(jt_tilt k) ∧ |sig a * sig (jt_rise k) * (↑m * ↑(jt_tilt k))| ≤ ↑m * ↑(jt_tilt k)
  have f {a b} (h : wr_sat a b < 2 ^ 63) := (wr_sat_eq a b).resolve_right (by fl [h])
  --> f : ∀ {a b : ℕ}, wr_sat a b < 2 ^ 63 → wr_sat a b = a * b
  exact ⟨⟨ha.1, by fl [ha.2, he]⟩, .mk W (by
    --> ⊢ |amp J χ * (2 ^ 64 * unit) * 2 ^ 32 - (sig da * (↑(wr_abs da) * ↑p) + sig a * (sig (jt_rise k) * (↑m * ↑(jt_tilt k))))| ≤ 2 ^ 32 * (↑e - 1) ∧ |amp J χ * (2 ^ 64 * unit)| ≤ 2 ^ 31 ∧ e + tr_mag A < 2 ^ 31
    rw [show sig 0 = 1 from pow_zero _] at u
    --> u : |… - sig da * 1 * (↑(wr_abs da) * ↑p)| ≤ … ∧ |sig da * 1 * (↑(wr_abs da) * ↑p)| ≤ ↑(wr_abs da) * ↑p
    rw [amp]; fl [u, v, he, l, wr_mul_le (wr_abs da) p, wr_mul_le m (jt_tilt k), show wr_sat (wr_abs da + eda) (p + ep) / 2 + wr_sat n (jt_tilt k + 1) / 2 < 2 ^ 62 by omega,
      @f (wr_abs da + eda) (p + ep) (by omega), @f n (jt_tilt k + 1) (by omega)])⟩

noncomputable def paired (t sg : ℕ) (J K : Jet) (v w : ℕ) (x y : ℝ) : ℝ :=
  max (mixed t sg J.a (amp J (frac (K.p * y) (J.p * x))) K.a (amp K (frac (J.p * x) (K.p * y))) (v * v * J.p) (w * w * K.p)) 0 / (J.p * x + K.p * y)

theorem paired_swap : paired 1 sg K J b a y x = paired 0 sg J K a b x y := by simp only [paired, mixed, one_ne_zero, if_true, if_false, add_comm]

theorem paired_eq (hp : 0 < J.p) (hq : 0 < K.p) (hx : 0 < x) :
    paired 0 sg J K a b 1 (x * x) = max (tr_amix sg J.a J.da J.p J.dp K.a K.da K.p K.dp x a b) 0 := by
  rw [paired, ← max_div_div_right (by positivity), zero_div, show frac (J.p * 1) (K.p * (x * x)) = 1 - frac (K.p * (x * x)) J.p by unfold frac; /-> ⊢ J.p * 1 / (J.p * 1 + K.p * (x * x)) = 1 - K.p * (x * x) / (K.p * (x * x) + J.p) -/ field]
  --> ⊢ max (mixed 0 sg J.a (amp J (frac (K.p * (x * x)) (J.p * 1))) K.a (amp K (1 - frac (K.p * (x * x)) J.p)) (↑a * ↑a * J.p) (↑b * ↑b * K.p) / (J.p * 1 + K.p * (x * x))) 0 = …
  simp only [tr_amix, mixed, frac, if_true, mul_one, ← amp.eq_def, sgn]
  generalize amp J _ = A, amp K _ = B
  --> A B : ℝ  ⊢ (long)
  congr 1; split_ifs <;> push_cast <;> ring

variable [Has.tr_mix]

theorem pw_grain : pw tr_grain = unit⁻¹ := by rw [pw_nat, unit, inv_inv, ← Has.tr_mix.grain]; /-> ⊢ 2 ^ tr_grain = ↑(2 ^ tr_grain) -/ simp

theorem pair_spec {v w v' w' V0 V1 W0 W1 bad : ℕ} (hV : Iv V0 V1 (x * 2 ^ n)) (hW : Iv W0 W1 (y * 2 ^ n)) (hx : 0 < x) (hy : 0 < y) (hp : 0 < J.p) (hq : 0 < K.p)
    (H : bad = 0 → Sharp J a ea da eda p ep j ∧ Sharp K b eb db edb q eq k ∧ v' = v ∧ w' = w) :
    In (tr_pair t sg a ea da eda p ep j b eb db edb q eq k v w V0 V1 W0 W1 n bad) (paired t sg J K v' w' x y) := by
  unfold tr_pair paired
  extract_lets p0 p1 q0 q1 c d A B e f
  --> p0 p1 q0 q1 c d A B e f : ℕ  ⊢ (long)
  have := unit_pos
  --> this : 0 < unit  ⊢ (long)
  refine .ite (by positivity) fun l => ?_
  --> l : bad + max (max (tr_span a A e) (tr_span b B f)) (max (tr_edge 1 p ep 8) (tr_edge 1 q eq 8)) / 2 ^ 31 = 0
  --> ⊢ In (tr_div (tr_mix t sg a A e b B f (v * v * p0) (v * v * p1) (w * w * q0) (w * w * q1) (960 + tr_grain + n)) (tr_ival (p0 * V0 + q0 * W0) (p1 * V1 + q1 * W1) 1024)) (max (mixed t sg J.a (amp J (frac (K.p * y) (J.p * x))) K.a (amp K (frac (J.p * x) (K.p * y))) (↑v' * ↑v' * J.p) (↑w' * ↑w' * K.p)) 0 / (J.p * x + K.p * y))
  simp only [Nat.add_eq_zero_iff, Nat.div_eq_zero_iff_lt (Nat.two_pow_pos _), max_lt_iff] at l
  --> l : bad = 0 ∧ (tr_span a A e < 2 ^ 31 ∧ tr_span b B f < 2 ^ 31) ∧ tr_edge 1 p ep 8 < 2 ^ 31 ∧ tr_edge 1 q eq 8 < 2 ^ 31
  obtain ⟨h, g, rfl, rfl⟩ := H l.1
  --> h : Sharp J a ea da eda p ep j;  g : Sharp K b eb db edb q eq k
  --> H : bad = 0 → Sharp J a ea da eda p ep j ∧ Sharp K b eb db edb q eq k ∧ v' = v' ∧ w' = w'
  --> ⊢ In (tr_div (tr_mix t sg a A e b B f (v' * v' * p0) (v' * v' * p1) (w' * w' * q0) (w' * w' * q1) (960 + tr_grain + n)) …) …
  have i {J a ea da eda p ep j} (h : Sharp J a ea da eda p ep j) (l : tr_edge 1 p ep 8 < 2 ^ 31) :
      Iv (tr_edge 0 p ep 8 % 2 ^ 31) (tr_edge 1 p ep 8 % 2 ^ 31) (J.p * (2 ^ 63 * unit)) := by
    rw [Nat.mod_eq_of_lt l]; /-> ⊢ Iv (tr_edge 0 p ep 8 % 2 ^ 31) (tr_edge 1 p ep 8) (J.p * (2 ^ 63 * unit)) -/ fl [Iv.edge ⟨h.scale.1, by fl [mul_pos h.pos this]⟩ 8]
  have hp := i h l.2.2.1; have hq := i g l.2.2.2
  --> hp : Iv (tr_edge 0 p ep 8 % 2 ^ 31) (tr_edge 1 p ep 8 % 2 ^ 31) (J.p * (2 ^ 63 * unit))
  --> hq : Iv (tr_edge 0 q eq 8 % 2 ^ 31) (tr_edge 1 q eq 8 % 2 ^ 31) (K.p * (2 ^ 63 * unit))
  have u : Iv (p0 * _) (p1 * _) (J.p * x * (2 ^ 63 * unit * 2 ^ n)) := (hp.mul hV).of
  --> u : Iv (p0 * V0) (p1 * V1) (J.p * x * (2 ^ 63 * unit * 2 ^ n))
  have z : Iv (q0 * _) (q1 * _) (K.p * y * (2 ^ 63 * unit * 2 ^ n)) := (hq.mul hW).of
  --> z : Iv (q0 * W0) (q1 * W1) (K.p * y * (2 ^ 63 * unit * 2 ^ n))
  rw [← mul_div_mul_right (c := 2 ^ 63 * unit * 2 ^ n) _ _ (by positivity)]
  --> ⊢ In … (… * (2 ^ 63 * unit * 2 ^ n) / ((J.p * x + K.p * y) * (2 ^ 63 * unit * 2 ^ n)))
  refine (mix_spec (ρ := 2 ^ 63 * unit) (h.cut (z.share u ?_ ?_ _) rfl rfl l.2.1.1) (g.cut (u.share z ?_ ?_ _) rfl rfl l.2.1.2) ((Iv.nat _).mul hp).of ((Iv.nat _).mul hq).of
    ?_ ?_ l.2.1 (by rw [pw_sub (64 : ℕ) (tr_grain + n), pw_add tr_grain n rfl, pw_grain, pw_nat, pw_nat]; field)).div
      (.of (by fl [u, z])) (absurd · ?_) <;> positivity

/-- The sweep shows this. -/
class Quiet : Prop where calm {t : ℕ} : t < 2 → Calm t

theorem sharp [Quiet] {x k0 k1 : ℕ} (ht : t < 2) (hx : x < 2 ^ 61) (hs : |s * 2 ^ 60 - x| ≤ e) (h : jt_bad t x e k (jt_y 0 x) k0 (jt_y 1 x) k1 = 0) :
    let d := jt_dR t x k (jt_y 0 x) k0 (jt_y 1 x) k1
    Sharp (U t s) (jt_R t x k (jt_y 0 x) k0 (jt_y 1 x) k1) (jt_Rerr t x e k (jt_y 0 x) k0 (jt_y 1 x) k1 (wr_abs d + jt_dRerr e k0 k1))
      d (jt_dRerr e k0 k1) (jt_h k x) (jt_herr k x e) k :=
  ⟨R_near ht hx rfl rfl h hs, Quiet.calm ht s, (dR_near ht hx rfl rfl h hs).1, scale_near ht hx hs (one_ne_zero.symm.ite_eq_left_iff.1 h).1,
    wsub_word (wsub_word (wsub_word (dsource_near ht hx).choose_spec.1.lt)), (side ht).pos s⟩

end Tr
end

section -- Trial.Meas
/-! Continuous random choices. Lower integrals obey Fubini's inequality, so measurability is needed only once, in `Le.avg`. -/

namespace Tr
noncomputable section
open MeasureTheory Chance Finset Fl Geo
open scoped ENNReal

abbrev E (V : Draw → ℝ≥0∞) : ℝ≥0∞ := ∫⁻ d, V d ∂law

def Le (x : ℝ≥0∞) (c : ℝ) : Prop := 0 ≤ c ∧ x ≤ .ofReal c

def rnd (u : ℝ) (n : ℕ) : ℕ := ⌊n * u⌋₊ % n

theorem randint_eq (d : Draw) (j n : ℕ) : randint d j n = rnd (uniform d j) n := rfl

theorem E_split (g : Key → Key ⊕ Key) (f h : Key → Key) (inv : ∀ k, (g k).elim f h = k) (V : Draw → ℝ≥0∞) :
    E V ≤ E fun d => E fun e => V fun k => (g k).elim d e := by
  have e := (ProbabilityTheory.indepFun_iff_map_prod_eq_prod_map_map (by fun_prop) (by fun_prop)).1
    (indep_part.indepFun zero_ne_one)
  --> e : Measure.map (fun ω => (part ω 0, part ω 1)) law = (Measure.map (fun d => part d 0) law).prod (Measure.map (fun d => part d 1) law)
  simp only [(law_part _).map_eq] at e
  --> e : Measure.map (fun ω => (part ω 0, part ω 1)) law = law.prod law
  have : (law.prod law).map (fun p k => (g k).elim p.1 p.2) = law := by
    rw [← e, Measure.map_map (measurable_pi_lambda _ fun k => by cases g k <;> dsimp <;> fun_prop) (by fun_prop)]
    --> ⊢ Measure.map ((fun p k => Sum.elim p.1 p.2 (g k)) ∘ fun ω => (part ω 0, part ω 1)) law = law
    convert! Measure.map_infinitePi_infinitePi_of_inj (P := … (left out)
      (((injective_part 0).sumElim (injective_part 1) (by simp)).comp (Function.LeftInverse.injective inv)) using 2
    funext d k
    --> d : Draw;  k : Key
    dsimp; cases g k <;> rfl
  exact (congrArg (lintegral · V) this).ge.trans ((lintegral_map_le _ _).trans (lintegral_prod_le _))

theorem E_tail (W : ℝ → Draw → ℝ≥0∞) : (E fun d => W (uniform d 0) (tail d)) ≤ E fun d => E (W (uniform d 0)) := by
  refine (E_split (fun | ([], 0) => .inl ([], 0) | ([], j + 1) => .inr ([], j) | k => .inr k) id (relabel (· + 1) id)
    (by rintro ⟨_ | _, _ | _⟩ <;> rfl) _).trans_eq (lintegral_congr fun d => lintegral_congr fun e => congrArg (W _) ?_)
  --> d e : Draw
  --> ⊢ (tail fun k => Sum.elim d e (match k with | ([], 0) => Sum.inl ([], 0) | ([], j.succ) => Sum.inr ([], j) | k => Sum.inr k)) = e
  ext1 ⟨_ | _, _⟩ <;> rfl

theorem E_part (W : (ℕ → ℝ) → Draw → ℝ≥0∞) : (E fun d => W (uniform d) (part d 0)) ≤ E fun d => E (W (uniform d)) :=
  E_split (fun | (0 :: l, j) => .inr (l, j) | k => .inl k) id (fun k => (0 :: k.1, k.2))
    (by rintro ⟨_ | ⟨_ | _, _⟩, _⟩ <;> rfl) _

theorem E_skip (W : (ℕ → ℝ) → ℝ → ℝ → Draw → ℝ≥0∞) : (E fun d => W (uniform (tail (tail d))) (uniform d 0) (uniform d 1) (part d 0)) ≤
    E fun d => E fun e => W (uniform d) (uniform e 0) (uniform e 1) (part e 0) :=
  E_split (fun | ([], j + 2) => .inl ([], j) | k => .inr k) (relabel (· + 2) id) id (by rintro ⟨_ | _, _ | _ | _⟩ <;> rfl) _

theorem sum_E_le (S : Finset ℕ) (W : ℕ → Draw → ℝ≥0∞) : ∑ i ∈ S, E (W i) ≤ E fun d => ∑ i ∈ S, W i d := by
  induction S using cons_induction with
  --> ⊢ ∑ i ∈ ∅, E (W i) ≤ E fun d => ∑ i ∈ ∅, W i d
  | empty => simp
  --> i : ℕ;  h : i ∉ S;  ih : ∑ i ∈ S, E (W i) ≤ E fun d => ∑ i ∈ S, W i d
  --> ⊢ ∑ i ∈ cons i S h, E (W i) ≤ E fun d => ∑ i ∈ cons i S h, W i d
  | cons i S h ih => simp only [sum_cons]; grw [ih]; /-> ⊢ (E (W i) + E fun d => ∑ i ∈ S, W i d) ≤ E fun d => W i d + ∑ i ∈ S, W i d -/ exact le_lintegral_add _ _

theorem sum_digits {M : Type} [AddCommMonoid M] (a b : ℕ) (g : ℕ → ℕ → M) :
    ∑ r ∈ range (a * b), g (r / b) (r % b) = ∑ x ∈ range a, ∑ y ∈ range b, g x y := by
  simp only [sum_range, ← Fintype.sum_prod_type']
  --> ⊢ ∑ i, g (↑i / b) (↑i % b) = ∑ x, g ↑x.1 ↑x.2
  exact finProdFinEquiv.symm.sum_comp fun p => g p.1 p.2

theorem sum_shuffle {w n a b N : ℕ} (h : a * b = N) (g : ℕ → ℕ → ℕ → ℝ≥0∞) :
    ∑ z ∈ range (w * a), ∑ r ∈ range (n * b), g (z % a * b + r % b) (z / a) (r / b) = ∑ i ∈ range N, ∑ r ∈ range (w * n), g i (r / n) (r % n) := by
  have k := sum_digits a b fun x y => ∑ r ∈ range (w * n), g (x * b + y) (r / n) (r % n)
  --> k : ∑ r ∈ range (a * b), ∑ r_1 ∈ range (w * n), g (r / b * b + r % b) (r_1 / n) (r_1 % n) = ∑ x ∈ range a, ∑ y ∈ range b, ∑ r ∈ range (w * n), g (x * b + y) (r / n) (r % n)
  simp only [Nat.div_add_mod', h] at k
  --> k : ∑ x ∈ range N, ∑ x_1 ∈ range (w * n), g x (x_1 / n) (x_1 % n) = …
  rw [k, sum_digits w a fun u x => ∑ r ∈ _, g (x * b + r % b) u (r / b), sum_comm]
  --> ⊢ ∑ y ∈ range a, ∑ x ∈ range w, ∑ r ∈ range (n * b), g (y * b + r % b) x (r / b) = ∑ x ∈ range a, ∑ y ∈ range b, ∑ r ∈ range (w * n), g (x * b + y) (r / n) (r % n)
  refine sum_congr rfl fun x _ => ?_
  --> x : ℕ;  x✝ : x ∈ range a  ⊢ ∑ x_1 ∈ range w, ∑ r ∈ range (n * b), g (x * b + r % b) x_1 (r / b) = …
  simp only [sum_digits _ _ (g _), fun u => (sum_digits n b fun r y => g (x * b + y) u r).trans sum_comm]
  --> ⊢ ∑ x_1 ∈ range w, ∑ y ∈ range b, ∑ x_2 ∈ range n, g (x * b + y) x_1 x_2 = ∑ x_1 ∈ range b, ∑ x_2 ∈ range w, ∑ y ∈ range n, g (x * b + x_1) x_2 y
  exact sum_comm

variable {x y : ℝ≥0∞} {a b c : ℝ} {n : ℕ}

theorem Le.real (h : 0 ≤ c) : Le (.ofReal c) c := ⟨h, le_rfl⟩

theorem Le.mono (h : Le x a) (k : a ≤ b) : Le x b := ⟨h.1.trans k, h.2.trans (ENNReal.ofReal_le_ofReal k)⟩

theorem Le.of_le (k : y ≤ x) (h : Le x c) : Le y c := ⟨h.1, k.trans h.2⟩

theorem Le.sum {x : ℕ → ℝ≥0∞} {c : ℕ → ℝ} (h : ∀ i < n, Le (x i) (c i)) : Le (∑ i ∈ range n, x i) (∑ i ∈ range n, c i) := by
  simp only [← mem_range] at h
  --> h : ∀ i ∈ range n, Le (x i) (c i)
  exact ⟨sum_nonneg (h · · |>.1), ENNReal.ofReal_sum_of_nonneg (h · · |>.1) ▸ sum_le_sum (h · · |>.2)⟩

theorem Le.tail {S : Finset ℕ} (W : ℕ → ℝ → Draw → ℝ≥0∞) (h : Le (E fun d => ∑ i ∈ S, E (W i (uniform d 0))) c) :
    Le (∑ i ∈ S, E fun d => W i (uniform d 0) (tail d)) c :=
  h.of_le ((sum_le_sum fun _ _ => E_tail _).trans (sum_E_le _ _))

theorem E_randint (j : ℕ) (hn : 0 < n) (g : ℕ → ℝ≥0∞) : (E fun d => g (randint d j n)) = (∑ r ∈ range n, g r) * .ofReal (1 / n) := by
  have ms (r : ℕ) : MeasurableSet {d | randint d j n = r} := measurable_randint j n (.singleton r)
  trans E fun d => ∑ r ∈ range n, {d | randint d j n = r}.indicator (fun _ => g r) d
  --> ⊢ (E fun d => g (randint d j n)) = E fun d => ∑ r ∈ range n, {d | randint d j n = r}.indicator (fun x => g r) d
  · simp [Set.indicator_apply, randint_lt _ _ hn]
  --> ⊢ (E fun d => ∑ r ∈ range n, {d | randint d j n = r}.indicator (fun x => g r) d) = …
  rw [E, lintegral_finsetSum _ fun r _ => measurable_const.indicator (ms r), sum_mul]
  --> ⊢ ∑ b ∈ range n, ∫⁻ (a : Draw), {d | randint d j n = b}.indicator (fun x => g b) a ∂law = ∑ i ∈ range n, g i * ENNReal.ofReal (1 / ↑n)
  exact sum_congr rfl fun r hr => by rw [lintegral_indicator_const (ms r), ← law_randint j (mem_range.1 hr), ofReal_measureReal]

theorem Le.randint (j : ℕ) (hn : 0 < n) (g : ℕ → ℝ≥0∞) (h : Le (∑ r ∈ range n, g r) (n * c)) :
    Le (E fun d => g (randint d j n)) c := by
  refine ⟨nonneg_of_mul_nonneg_right h.1 (by positivity), ?_⟩
  --> ⊢ (E fun d => g (Chance.randint d j n)) ≤ ENNReal.ofReal c
  grw [E_randint j hn, h.2, ← ENNReal.ofReal_mul h.1]
  --> ⊢ ENNReal.ofReal (↑n * c * (1 / ↑n)) ≤ ENNReal.ofReal c
  exact ENNReal.ofReal_le_ofReal (le_of_eq (by field))

theorem Le.uniform {g : ℝ → ℝ≥0∞} {c : ℝ → ℝ} (hc : Bdd c) (h : ∀ᵐ x, x ∈ Set.Ioo 0 1 → Le (g x) (c x)) :
    Le (E fun d => g (uniform d 0)) (∫ x in 0..1, c x) := by
  rw [← ae_restrict_iff' measurableSet_Ioo, restrict_Ioo_eq_restrict_Ioc] at h
  --> h : ∀ᵐ (x : ℝ) ∂volume.restrict (Set.Ioc 0 1), Le (g x) (c x)
  rw [intervalIntegral.integral_of_le zero_le_one]
  --> ⊢ Le (E fun d => g (Chance.uniform d 0)) (∫ (x : ℝ) in Set.Ioc 0 1, c x ∂volume)
  have p := h.mono fun _ => And.left
  --> p : ∀ᵐ (x : ℝ) ∂volume.restrict (Set.Ioc 0 1), 0 ≤ c x
  have u := law_uniform 0
  --> u : MeasurePreserving (fun x => Chance.uniform x 0) law (volume.restrict (Set.Icc 0 1))
  rw [← restrict_Ioc_eq_restrict_Icc] at u
  --> u : MeasurePreserving (fun x => Chance.uniform x 0) law (volume.restrict (Set.Ioc 0 1))
  refine ⟨integral_nonneg_of_ae p, ?_⟩
  --> ⊢ (E fun d => g (Chance.uniform d 0)) ≤ ENNReal.ofReal (∫ (x : ℝ) in Set.Ioc 0 1, c x ∂volume)
  rw [ofReal_integral_eq_lintegral_ofReal hc.ii.1 p, ← u.lintegral_comp hc.1.ennreal_ofReal]
  --> ⊢ (E fun d => g (Chance.uniform d 0)) ≤ ∫⁻ (a : Draw), ENNReal.ofReal (c (Chance.uniform a 0)) ∂law
  exact lintegral_mono_ae ((u.quasiMeasurePreserving.ae h).mono fun _ => And.right)

/-- A uniform point whose leading digit is drawn separately. -/
theorem Le.strata (g : ℝ → ℝ≥0∞) {c : ℝ → ℝ} (hb : 0 < b) (hc : Bdd c) (h : ∀ᵐ x, x ∈ Set.Ioo a (a + b * n) → Le (g x) (c x)) :
    ∃ y : ℕ → ℝ, (∀ k < n, Le (E fun d => g (a + b * (k + Chance.uniform d 0))) (y k)) ∧
      ∑ k ∈ range n, y k = (∫ x in a..a + b * n, c x) / b := by
  refine ⟨fun k => ∫ x in 0..1, c (a + b * (k + x)), fun k hk =>
    .uniform (g := fun x => g (a + b * (k + x))) (hc.comp (by fun_prop)) ?_, ?_⟩
  --> k : ℕ;  hk : k < n  ⊢ ∀ᵐ (x : ℝ), x ∈ Set.Ioo 0 1 → Le (g (a + b * (↑k + x))) (c (a + b * (↑k + x)))
  · have add (a : ℝ) := (measurePreserving_add_left volume a).quasiMeasurePreserving
    --> add : ∀ (a : ℝ), Measure.QuasiMeasurePreserving (fun x => a + x) volume volume
    filter_upwards [(add k).ae ((Measure.quasiMeasurePreserving_smul volume hb.ne').ae ((add a).ae h))] with x h ⟨p, q⟩
    --> x : ℝ
    --> h : a + b • (↑k + x) ∈ Set.Ioo a (a + b * ↑n) → Le (g (a + b • (↑k + x))) (c (a + b • (↑k + x)))
    --> p : 0 < x;  q : x < 1
    refine h ⟨lt_add_of_pos_right _ (by positivity), ?_⟩
    --> ⊢ a + b • (↑k + x) < a + b * ↑n
    have : (k + 1 : ℝ) ≤ n := mod_cast hk
    rw [smul_eq_mul]; gcongr; /-> ⊢ ↑k + x < ↑n -/ linarith
  --> ⊢ ∑ k ∈ range n, (fun k => ∫ (x : ℝ) in 0..1, c (a + b * (↑k + x))) k = (∫ (x : ℝ) in a..a + b * ↑n, c x) / b
  · rw [div_eq_inv_mul]
    --> ⊢ ∑ k ∈ range n, (fun k => ∫ (x : ℝ) in 0..1, c (a + b * (↑k + x))) k = b⁻¹ * ∫ (x : ℝ) in a..a + b * ↑n, c x
    simpa [intervalIntegral.integral_comp_add_left fun x => c (a + b * x), hb.ne'] using
      intervalIntegral.sum_integral_adjacent_intervals (a := Nat.cast) (n := n) fun _ _ => (hc.comp (g := (a + b * ·)) (by fun_prop)).ii

section
variable {W W' : Draw → ℝ}

theorem _root_.Fl.Ex.le (h : Ex W c) : Le (E fun d => .ofReal (W d)) c :=
  have ⟨_, _, l, i⟩ := h.3; ⟨h.2, (lintegral_mono l).trans i⟩

theorem Le.ex (h : Le (E fun d => .ofReal (W d)) c) (m : Measurable W) (p : ∀ d, 0 ≤ W d) : Ex W c :=
  ⟨p, h.1, _, m.ennreal_ofReal, fun _ => le_rfl, h.2⟩

theorem _root_.Fl.Ex.of_ae (h : Ex W c) (p : ∀ d, 0 ≤ W' d) (k : ∀ᵐ d ∂law, W' d ≤ W d) : Ex W' c := by
  classical
  obtain ⟨V, m, l, i⟩ := h.3
  --> V : Draw → ℝ≥0∞;  m : Measurable V;  l : ∀ (d : Draw), ENNReal.ofReal (W d) ≤ V d
  --> i : ∫⁻ (d : Draw), V d ∂law ≤ ENNReal.ofReal c
  obtain ⟨S, a, ms, k⟩ := k.exists_measurable_mem
  --> S : Set Draw;  a : S ∈ ae law;  ms : MeasurableSet S;  k : ∀ x ∈ S, W' x ≤ W x
  refine ⟨p, h.2, fun d => if d ∈ S then V d else ⊤, m.ite ms measurable_const, fun d => ?_,
    (lintegral_congr_ae (Filter.mem_of_superset a fun _ h => if_pos h)).trans_le i⟩
  --> d : Draw  ⊢ ENNReal.ofReal (W' d) ≤ (fun d => if d ∈ S then V d else ∞) d
  dsimp only
  --> ⊢ ENNReal.ofReal (W' d) ≤ if d ∈ S then V d else ∞
  split_ifs with e
  --> e : d ∈ S  ⊢ ENNReal.ofReal (W' d) ≤ V d
  exacts [(ENNReal.ofReal_le_ofReal (k d e)).trans (l d), le_top]

theorem _root_.Fl.Ex.real_hull (h : Ex W c) : ∃ S, Measurable S ∧ Ex S c ∧ ∀ᵐ d ∂law, W d ≤ S d := by
  obtain ⟨V, m, l, i⟩ := h.3
  --> V : Draw → ℝ≥0∞;  m : Measurable V;  l : ∀ (d : Draw), ENNReal.ofReal (W d) ≤ V d
  --> i : ∫⁻ (d : Draw), V d ∂law ≤ ENNReal.ofReal c
  exact ⟨_, m.ennreal_toReal, ⟨by simp, h.2, V, m, fun _ => ENNReal.ofReal_toReal_le, i⟩,
    (ae_lt_top m (i.trans_lt ENNReal.ofReal_lt_top).ne).mono fun d k => (ENNReal.ofReal_le_iff_le_toReal k.ne).1 (l d)⟩

theorem _root_.Fl.Ex.of_add (h : Ex (fun d => a + W d) (a + c)) (ha : 0 ≤ a) (hc : 0 ≤ c) (p : ∀ d, 0 ≤ W d) : Ex W c := by
  obtain ⟨V, m, l, i⟩ := h.3
  --> V : Draw → ℝ≥0∞;  m : Measurable V;  l : ∀ (d : Draw), ENNReal.ofReal (a + W d) ≤ V d
  --> i : ∫⁻ (d : Draw), V d ∂law ≤ ENNReal.ofReal (a + c)
  simp only [ENNReal.ofReal_add ha (p _), ENNReal.ofReal_add ha hc] at l i
  --> l : ∀ (d : Draw), ENNReal.ofReal a + ENNReal.ofReal (W d) ≤ V d
  --> i : ∫⁻ (d : Draw), V d ∂law ≤ ENNReal.ofReal a + ENNReal.ofReal c
  refine ⟨p, hc, _, m.sub_const (.ofReal a), fun d => ENNReal.le_sub_of_add_le_left (by simp) (l d), ?_⟩
  --> ⊢ ∫⁻ (d : Draw), V d - ENNReal.ofReal a ∂law ≤ ENNReal.ofReal c
  rw [lintegral_sub measurable_const (by simp) (.of_forall fun d => le_self_add.trans (l d))]
  --> ⊢ ∫⁻ (a : Draw), V a ∂law - ∫⁻ (a_1 : Draw), ENNReal.ofReal a ∂law ≤ ENNReal.ofReal c
  simpa [add_comm] using i

end

/-- The means of `W r - 1` for `r < n` add up to at most `c`. -/
def Gains (n : ℕ) (W : ℕ → Draw → ℝ) (c : ℝ) : Prop := ∃ x : ℕ → ℝ, (∀ r < n, Ex (W r) (1 + x r)) ∧ ∑ r ∈ range n, x r ≤ c

variable {W W' : ℕ → Draw → ℝ} {m : ℕ}

theorem Le.gains (hm : 0 < m) (W : ℕ → ℕ → Draw → ℝ) (k : ∀ z r, Measurable (W z r)) (p : ∀ z r d, 0 ≤ W z r d)
    (h : Le (∑ z ∈ range n, ∑ r ∈ range m, E fun d => .ofReal (W z r d)) ((n + c) * m)) (l : ∀ z d, 0 ≤ W' z d)
    (e : ∀ z, ∀ᵐ d ∂law, W' z d ≤ W z (Chance.randint d 0 m) (Fl.tail d)) : Gains n W' c := by
  have f := ENNReal.sum_ne_top.1 (h.2.trans_lt ENNReal.ofReal_lt_top).ne
  --> f : ∀ a ∈ range n, (∑ r ∈ range m, E fun d => ENNReal.ofReal (W a r d)) ≠ ∞
  have g (z hz) := ENNReal.sum_ne_top.1 (f z hz)
  --> g : ∀ z ∈ range n, ∀ a ∈ range m, (E fun d => ENNReal.ofReal (W z a d)) ≠ ∞
  refine ⟨fun z => (∑ r ∈ range m, E fun d => .ofReal (W z r d)).toReal / m - 1, fun z hz => ?_, ?_⟩
  --> z : ℕ;  hz : z < n
  --> ⊢ Ex (W' z) (1 + (fun z => (∑ r ∈ range m, E fun d => ENNReal.ofReal (W z r d)).toReal / ↑m - 1) z)
  · rw [add_sub_cancel, ENNReal.toReal_sum (g z (mem_range.2 hz))]
    --> ⊢ Ex (W' z) ((∑ a ∈ range m, (E fun d => ENNReal.ofReal (W z a d)).toReal) / ↑m)
    exact (Ex.bind_tail hm fun r hr => Le.ex ⟨ENNReal.toReal_nonneg, (ENNReal.ofReal_toReal (g z (mem_range.2 hz) r (mem_range.2 hr))).ge⟩
      (k z r) (p z r)).of_ae (l z) (e z)
  --> ⊢ ∑ r ∈ range n, (fun z => (∑ r ∈ range m, E fun d => ENNReal.ofReal (W z r d)).toReal / ↑m - 1) r ≤ c
  · grw [sum_sub_distrib, ← sum_div, ← ENNReal.toReal_sum f, ENNReal.toReal_le_of_le_ofReal h.1 h.2]
    --> ⊢ (↑n + c) * ↑m / ↑m - ∑ x ∈ range n, 1 ≤ c
    simp [hm.ne']

theorem Gains.one : Gains n (fun _ _ => 1) 0 := ⟨0, fun _ _ => (Ex.const zero_le_one).mono (by simp), by simp⟩

theorem Gains.add (h : Gains n W a) (k : Gains m W' b) (e : ∀ z < m, W (n + z) = W' z) : Gains (n + m) W (a + b) := by
  obtain ⟨x, h, p⟩ := h; obtain ⟨y, k, q⟩ := k
  --> x : ℕ → ℝ;  h : ∀ r < n, Ex (W r) (1 + x r);  p : ∑ r ∈ range n, x r ≤ a;  y : ℕ → ℝ
  --> k : ∀ r < m, Ex (W' r) (1 + y r);  q : ∑ r ∈ range m, y r ≤ b
  refine ⟨fun z => if z < n then x z else y (z - n), fun z l => ?_, ?_⟩
  --> z : ℕ;  l : z < n + m  ⊢ Ex (W z) (1 + (fun z => if z < n then x z else y (z - n)) z)
  · by_cases c : z < n
    --> c : z < n
    · simpa [c] using h z c
    --> c : ¬z < n
    obtain ⟨z, rfl⟩ := Nat.exists_eq_add_of_le (not_lt.1 c)
    --> l : n + z < n + m;  c : ¬n + z < n
    --> ⊢ Ex (W (n + z)) (1 + (fun z => if z < n then x z else y (z - n)) (n + z))
    simpa [e z (by omega)] using k z (by omega)
  --> ⊢ ∑ r ∈ range (n + m), (fun z => if z < n then x z else y (z - n)) r ≤ a + b
  · rw [sum_range_add, sum_congr rfl fun z h => if_pos (mem_range.1 h)]
    --> ⊢ ((range n).sum x + ∑ x_1 ∈ range m, if n + x_1 < n then x (n + x_1) else y (n + x_1 - n)) ≤ a + b
    simpa using add_le_add p q

theorem Gains.split (h : Gains (n * m) W c) : ∃ y : ℕ → ℝ, (∀ i < n, Gains m (W <| i * m + ·) (y i)) ∧ ∑ i ∈ range n, y i ≤ c := by
  obtain ⟨x, h, p⟩ := h
  --> x : ℕ → ℝ;  h : ∀ r < n * m, Ex (W r) (1 + x r);  p : ∑ r ∈ range (n * m), x r ≤ c
  refine ⟨_, fun i hi => ⟨(x <| i * m + ·), fun r hr => h _ (by nlinarith), le_rfl⟩, ?_⟩
  --> ⊢ ∑ i ∈ range n, ∑ r ∈ range m, (fun x_1 => x (i * m + x_1)) r ≤ c
  simpa only [← sum_digits, Nat.div_add_mod'] using p

theorem ex_lanes {W : ℕ → ℕ → Draw → ℝ} {y : ℕ → ℝ} (hm : 0 < m) (h : ∀ i, Gains m (W i) (y i)) (n : ℕ) :
    Ex (fun d => ∏ i ∈ range n, W i (randint d 0 (m ^ n) / m ^ i % m) (lane (tail d) n i)) (∏ i ∈ range n, Real.exp (y i / m)) := by
  choose x h p using h
  --> x : ℕ → ℕ → ℝ;  h : ∀ (i r : ℕ), r < m → Ex (W i r) (1 + x i r)
  --> p : ∀ (i : ℕ), ∑ r ∈ range m, x i r ≤ y i
  refine (Ex.bind_tail (pow_pos hm n) fun r _ => .prod_lane fun i _ => h i _ ((r / m ^ i).mod_lt hm)).mono (le_trans (le_of_eq ?_)
    (prod_le_prod (fun i _ => div_nonneg (sum_nonneg fun r hr => (h i r (mem_range.1 hr)).2) m.cast_nonneg) fun i _ => ?_))
  --> ⊢ (∑ r ∈ range (m ^ n), ∏ i ∈ range n, (1 + x i (r / m ^ i % m))) / ↑(m ^ n) = ∏ i ∈ range n, (∑ i_1 ∈ range m, (1 + x i i_1)) / ↑m
  · rw [prod_div_distrib, prod_const, card_range, Nat.cast_pow]
    --> ⊢ … / ↑m ^ n = (∏ x_1 ∈ range n, ∑ i ∈ range m, (1 + x x_1 i)) / ↑m ^ n
    simp only [sum_range, prod_range, Fintype.prod_sum]
    --> ⊢ (∑ i, ∏ i_1, (1 + x (↑i_1) (↑i / m ^ ↑i_1 % m))) / ↑m ^ n = (∑ x_1, ∏ i, (1 + x ↑i ↑(x_1 i))) / ↑m ^ n
    exact congrArg (· / _) (finFunctionFinEquiv.symm.sum_comp fun f => ∏ i : Fin n, (1 + x i (f i)))
  --> i : ℕ;  x✝ : i ∈ range n  ⊢ (∑ i_1 ∈ range m, (1 + x i i_1)) / ↑m ≤ Real.exp (y i / ↑m)
  · grw [← Real.add_one_le_exp, sum_add_distrib, p]
    --> ⊢ (∑ x ∈ range m, 1 + y i) / ↑m ≤ y i / ↑m + 1
    simp [add_div, hm.ne', add_comm]

def trio (g : ℕ) : Key → Key :=
  relabel (fun i => if i = 0 then g else 3 * g + (i + 2) % 3 + 2 ^ 24 * ((i + 2) / 3)) fun i => 3 * g + i % 3 + 2 ^ 24 * (i / 3)

theorem prod_trio {c : ℕ → ℝ} (hn : n ≤ 2 ^ 22) (h : ∀ g, Ex (W g) (c g)) :
    Ex (fun d => ∏ g ∈ range n, W g fun k => d (trio g k)) (∏ g ∈ range n, c g) := by
  refine .prod_reindex (fun g hg => injective_relabel (fun a b => by split_ifs <;> omega) fun a b => by omega)
    (fun k => if k.1 = [] ∧ k.2 < 2 ^ 24 then k.2 else k.1.headD k.2 % 2 ^ 24 / 3) ?_ fun g _ => h g
  --> ⊢ ∀ i < n, ∀ (k : Key), (if (trio i k).1 = [] ∧ (trio i k).2 < 2 ^ 24 then (trio i k).2 else (trio i k).1.headD (trio i k).2 % 2 ^ 24 / 3) = i
  intro g hg
  --> g : ℕ;  hg : g < n
  --> ⊢ ∀ (k : Key), (if (trio g k).1 = [] ∧ (trio g k).2 < 2 ^ 24 then (trio g k).2 else (trio g k).1.headD (trio g k).2 % 2 ^ 24 / 3) = g
  have e (i) : (3 * g + i % 3) % 16777216 = 3 * g + i % 3 := Nat.mod_eq_of_lt (by omega)
  rintro ⟨_ | _, _⟩ <;> simp [trio, relabel, e] <;> (try split_ifs) <;> omega

/-- Trial `j` plays one of `m` tickets. Three trials share the number that chooses them. -/
theorem Gains.batch (hm : 0 < m) (hn : n ≤ 2 ^ 22) (h : Gains (n * m) W c) :
    Ex (fun d => ∏ j ∈ range n, W (j * m + randint d (j / 3) (m ^ 3) / m ^ (j % 3) % m) (tail (lane d (2 ^ 24) j))) (Real.exp (c / m)) := by
  obtain ⟨y, h, p⟩ := h.split
  --> y : ℕ → ℝ;  h : ∀ i < n, Gains m (fun x => W (i * m + x)) (y i);  p : ∑ i ∈ range n, y i ≤ c
  have k (j) : Gains m (fun r d => if j < n then W (j * m + r) d else 1) (if j < n then y j else 0) := by
    split_ifs with c; /-> h✝ : Gains (n * m) W c✝;  p : ∑ i ∈ range n, y i ≤ c✝;  c : j < n  ⊢ Gains m (fun r d => W (j * m + r) d) (y j) -/ exacts [h j c, .one]
  have e (f : ℕ → ℝ) : ∏ j ∈ range n, f j = ∏ g ∈ range n, ∏ i ∈ range 3, if 3 * g + i < n then f (3 * g + i) else 1 := by
    rw [prod_range_induction (fun g => ∏ i ∈ _, _) (fun g => ∏ j ∈ range (3 * g), if j < n then f j else 1) rfl n fun g _ => prod_range_add _ (3 * g) 3]
    --> ⊢ ∏ j ∈ range n, f j = ∏ j ∈ range (3 * n), if j < n then f j else 1
    simp only [← mem_range, prod_ite_mem, range_inter_range, min_eq_right (show n ≤ 3 * n by omega)]
  refine (prod_trio hn fun g => ex_lanes hm (fun i => k (3 * g + i)) 3).congr (fun d => ?_) ?_
  --> d : Draw
  --> ⊢ … = ∏ g ∈ range n, ∏ i ∈ range 3, if 3 * g + i < n then W ((3 * g + i) * m + randint (fun k => d (trio g k)) 0 (m ^ 3) / m ^ i % m) (lane (tail fun k => d (trio g k)) 3 i) else 1
  · rw [e]
    --> ⊢ (∏ g ∈ range n, ∏ i ∈ range 3, if 3 * g + i < n then W ((3 * g + i) * m + randint d ((3 * g + i) / 3) (m ^ 3) / m ^ ((3 * g + i) % 3) % m) (tail (lane d (2 ^ 24) (3 * g + i))) else 1) = …
    refine prod_congr rfl fun g _ => prod_congr rfl fun i hi => ?_
    --> g : ℕ;  x✝ : g ∈ range n;  i : ℕ;  hi : i ∈ range 3  ⊢ (if 3 * g + i < n then … else 1) = …
    rw [mem_range] at hi
    --> hi : i < 3
    rw [show (3 * g + i) / 3 = g by omega, show (3 * g + i) % 3 = i by omega]
    --> ⊢ (if 3 * g + i < n then W ((3 * g + i) * m + randint d g (m ^ 3) / m ^ i % m) … else 1) = …
    refine if_congr .rfl (congrArg (W _) (funext fun k => congrArg d ?_)) rfl
    --> k : List ℕ × ℕ
    --> ⊢ relabel (fun x => 3 * g + i + 2 ^ 24 * x) (fun x => 3 * g + i + 2 ^ 24 * x) (relabel (fun x => x + 1) id k) = trio g (relabel (fun x => x + 1) id (relabel (fun x => i + 3 * x) (fun x => i + 3 * x) k))
    obtain ⟨_ | _, _⟩ := k <;> simp [trio, relabel] <;> omega
  --> ⊢ ∏ g ∈ range n, ∏ i ∈ range 3, Real.exp ((if 3 * g + i < n then y (3 * g + i) else 0) / ↑m) ≤ Real.exp (c / ↑m)
  · grw [← p, sum_div, Real.exp_sum, e fun i => Real.exp _]
    --> ⊢ … ≤ ∏ g ∈ range n, ∏ i ∈ range 3, if 3 * g + i < n then Real.exp (y (3 * g + i) / ↑m) else 1
    simp [ite_div, apply_ite Real.exp]

def Generic (d : Draw) : Prop := ∀ j, Irrational (uniform d j)

theorem ae_irrational : ∀ᵐ x, Irrational x := (Set.countable_range _).ae_notMem _

theorem ae_generic : ∀ᵐ d ∂law, Generic d :=
  ae_all_iff.2 fun j => (law_uniform j).quasiMeasurePreserving.ae (ae_restrict_of_ae ae_irrational)

end
end Tr
end

section -- Trial.Credit
/-! The value of an atom, and the total of the credits. -/

namespace Tr
noncomputable section
open Numerics Fx Geo RealAbs Finset Chance Fl

variable {t sg a b e g x ex n c k W I : ℕ} {s L v : ℝ} {m : List Bool}

def bits (c : ℕ) : ℕ := c % 2 ^ len c

theorem bits_lt (c : ℕ) : bits c < 2 ^ len c := Nat.mod_lt _ (by simp)

def limb (i W : ℕ) : ℕ := W / 2 ^ (56 * i) % 2 ^ 56

def key (t c k : ℕ) : Atom := (t, len c, limb 0 (bits c), limb 1 (bits c), limb 2 (bits c), k / 2 ^ 16, k % 2 ^ 16)

theorem limb_small (hn : n ≤ 56) (h : W < 2 ^ n) : limb 0 W = W ∧ limb 1 W = 0 ∧ limb 2 W = 0 := by
  have := Nat.pow_le_pow_right two_pos hn
  --> this : 2 ^ n ≤ 2 ^ 56
  unfold limb; /-> ⊢ W / 2 ^ (56 * 0) % 2 ^ 56 = W ∧ W / 2 ^ (56 * 1) % 2 ^ 56 = 0 ∧ W / 2 ^ (56 * 2) % 2 ^ 56 = 0 -/ omega

theorem word_limb (n W : ℕ) : word n W = word (n - 56) (W / 2 ^ 56) ++ word (min n 56) (W % 2 ^ 56) := by
  rcases le_total n 56 with h | h
  --> h : n ≤ 56
  · rw [min_eq_left h, ← word_mod n (_ % _), Nat.mod_mod_of_dvd _ (pow_dvd_pow _ h)]; /-> ⊢ word n W = word (n - 56) (W / 2 ^ 56) ++ word n (W % 2 ^ n) -/ simp [h, word, word_mod]
  --> h : 56 ≤ n
  · rw [min_eq_right h, word_mod, ← word_add, Nat.sub_add_cancel h]

theorem sum_keys (K : ℕ) {G : Atom → ℝ} (h : Tot G v) : ∑ t ∈ range 2, ∑ c ∈ codes 168, ∑ k ∈ range K, G (key t c k) ≤ v := by
  have e {c} (h : c ∈ codes 168) : 2 ^ len c + bits c = c ∧ bits c < 2 ^ 168 :=
    ⟨code_eq (mem_codes.1 h).1, (bits_lt c).trans (Nat.pow_lt_pow_right one_lt_two (mem_codes.1 h).2.2)⟩
  refine le_of_eq_of_le (by simp only [sum_product]) (h.sum_comp (range 2 ×ˢ codes 168 ×ˢ range K) (fun p => key p.1 p.2.1 p.2.2) ?_)
  --> ⊢ Set.InjOn (fun p => key p.1 p.2.1 p.2.2) ↑(range 2 ×ˢ codes 168 ×ˢ range K)
  intro p hp q hq h
  --> p : ℕ × ℕ × ℕ;  hp : p ∈ ↑(range 2 ×ˢ codes 168 ×ˢ range K);  q : ℕ × ℕ × ℕ
  --> hq : q ∈ ↑(range 2 ×ˢ codes 168 ×ˢ range K)
  --> h : (fun p => key p.1 p.2.1 p.2.2) p = (fun p => key p.1 p.2.1 p.2.2) q  ⊢ p = q
  simp only [mem_coe, mem_product, key, limb, Prod.ext_iff] at hp hq h ⊢
  --> hp : p.1 ∈ range 2 ∧ p.2.1 ∈ codes 168 ∧ p.2.2 ∈ range K
  --> hq : q.1 ∈ range 2 ∧ q.2.1 ∈ codes 168 ∧ q.2.2 ∈ range K
  --> h : p.1 = q.1 ∧ len p.2.1 = len q.2.1 ∧ bits p.2.1 / 2 ^ (56 * 0) % 2 ^ 56 = bits q.2.1 / 2 ^ (56 * 0) % 2 ^ 56 ∧ bits p.2.1 / 2 ^ (56 * 1) % 2 ^ 56 = bits q.2.1 / 2 ^ (56 * 1) % 2 ^ 56 ∧ bits p.2.1 / 2 ^ (56 * 2) % 2 ^ 56 = bits q.2.1 / 2 ^ (56 * 2) % 2 ^ 56 ∧ p.2.2 / 2 ^ 16 = q.2.2 / 2 ^ 16 ∧ p.2.2 % 2 ^ 16 = q.2.2 % 2 ^ 16
  --> ⊢ p.1 = q.1 ∧ p.2.1 = q.2.1 ∧ p.2.2 = q.2.2
  have := e hp.2.1; have := e hq.2.1; have := congrArg (2 ^ ·) h.2.1
  --> this✝¹ : 2 ^ len p.2.1 + bits p.2.1 = p.2.1 ∧ bits p.2.1 < 2 ^ 168
  --> this✝ : 2 ^ len q.2.1 + bits q.2.1 = q.2.1 ∧ bits q.2.1 < 2 ^ 168
  --> this : 2 ^ len p.2.1 = 2 ^ len q.2.1
  omega

theorem sum_bins {f : ℝ → ℝ} (h : Bdd f) : ∑ k ∈ range (2 ^ 77), ∫ u in 0..1, f ((k + u) / 2 ^ 76) = 2 ^ 76 * ∫ s in 0..2, f s := by
  simp only [intervalIntegral.integral_comp_add_left fun x => f (x / 2 ^ 76), add_zero, ← Nat.cast_add_one]
  --> ⊢ ∑ x ∈ range (2 ^ 77), ∫ (x : ℝ) in ↑x..↑(x + 1), f (x / 2 ^ 76) = 2 ^ 76 * ∫ (s : ℝ) in 0..2, f s
  rw [intervalIntegral.sum_integral_adjacent_intervals fun _ _ => (h.comp (by fun_prop)).ii]
  --> ⊢ ∫ (x : ℝ) in ↑0..↑(2 ^ 77), f (x / 2 ^ 76) = 2 ^ 76 * ∫ (s : ℝ) in 0..2, f s
  norm_num

/-- An unbiased estimate of `v`, for `r < tr_odds I`. -/
def est (I : ℕ) (v : ℝ) (r : ℕ) : ℝ := if r = 0 then tr_unbias I v else tr_mid I

theorem est_nonneg : 0 ≤ est I v k := ite_nonneg (le_max_right ..) (mid_nonneg I)

theorem measurable_nat {α β : Type} [MeasurableSpace α] [MeasurableSpace β] {n : α → ℕ} (f : ℕ → α → β) (hn : Measurable n)
    (h : ∀ k, Measurable (f k)) : Measurable fun d => f (n d) d :=
  (measurable_from_prod_countable_right (f := Function.uncurry f) h).comp (hn.prodMk measurable_id)

@[fun_prop] theorem measurable_est : Measurable fun p : ℕ × ℝ × ℕ => est p.1 p.2.1 p.2.2 :=
  measurable_from_prod_countable_right fun _ => measurable_from_prod_countable_left fun _ => by
    --> ⊢ Measurable fun x => est (x✝¹, x, x✝).1 (x✝¹, x, x✝).2.1 (x✝¹, x, x✝).2.2
    simp only [est, tr_unbias]; /-> ⊢ Measurable fun x => if x✝ = 0 then max (if tr_odds x✝¹ = 1 then x else tr_mid x✝¹ + ↑(tr_odds x✝¹) * (x - tr_mid x✝¹)) 0 else tr_mid x✝¹ -/ split_ifs <;> fun_prop

theorem In.est (h : In I v) (g : ℝ → ENNReal) {a b : ℝ} (k : ∀ w, 0 ≤ w → Le (g w) (a + b * w)) :
    Le (E fun d => g (est I v (randint d 0 (tr_odds I)))) (a + b * v) := by
  refine .randint 0 (Nat.succ_pos _) (fun r => g (Tr.est I v r)) ((Le.sum fun _ _ => k _ est_nonneg).mono ?_)
  --> ⊢ ∑ i ∈ range (min (tr_lo I) (tr_hi I) / (16 * (tr_hi I - tr_lo I))).succ, (a + b * Tr.est I v i) ≤ ↑(min (tr_lo I) (tr_hi I) / (16 * (tr_hi I - tr_lo I))).succ * (a + b * v)
  simp [sum_range_succ', Tr.est, h.unbias, tr_odds]; /-> ⊢ ↑… * a + ↑… * (b * tr_mid I) + (a + b * (tr_mid I + (↑(min (tr_lo I) (tr_hi I) / (16 * (tr_hi I - tr_lo I))) + 1) * (v - tr_mid I))) ≤ (↑(min (tr_lo I) (tr_hi I) / (16 * (tr_hi I - tr_lo I))) + 1) * (a + b * v) -/ linarith

variable [Sane]

def amix (t sg : ℕ) (s y l : ℝ) : ℝ :=
  tr_amix sg (U t s).a (U t s).da (U t s).p (U t s).dp (U (1 - t) y).a (U (1 - t) y).da (U (1 - t) y).p (U (1 - t) y).dp l (tr_w (row s)) (tr_w (row y))

theorem val_eq (ht : t < 2) {y : ℝ} (h : red y = red (Y m s)) : val t sg m s = amix t sg s y (Dw m (1 - s)) := by
  have p := per_red (side (t := 1 - t) (by fl)).per
  --> p : ∀ (s : ℝ), U (1 - t) (red s) = U (1 - t) s
  rw [amix, ← p, ← per_red row_per y, h, p, per_red row_per]
  --> ⊢ val t sg m s = tr_amix sg (U t s).a (U t s).da (U t s).p (U t s).dp (U (1 - t) (Y m s)).a (U (1 - t) (Y m s)).da (U (1 - t) (Y m s)).p (U (1 - t) (Y m s)).dp (Dw m (1 - s)) (tr_w (row s)) (tr_w (row (Y m s)))
  exact (amix_eq _ _ ((side ht).pos _) ((side (by omega)).pos _) (Dw_pos ..)).symm

theorem Rep.value {X G : ℝ} (h : Rep m s X G) (ht : t < 2) (hs : s ∈ Set.Ico 0 2) (x y : ℕ) : tr_avalue t sg s x y X G = val t sg m s := by
  simp only [tr_avalue, tr_apair, tr_ay, h.size, ← h.red]
  rw [arow_eq hs, arow_eq ⟨red_nonneg _, red_lt _⟩, val_eq ht (per_red red_per _), amix, ← ajet_eq ht hs.1 hs.2, ← ajet_eq (by omega) (red_nonneg _) (red_lt _)]

theorem exact_eq (ht : t < 2) (hs : s ∈ Set.Ico 0 2) (i : Irrational s) (hc : len c < 168) :
    tr_exact t sg (len c) (limb 0 (bits c)) (limb 1 (bits c)) (limb 2 (bits c)) x s = val t sg (wd c) s := by
  simp only [tr_exact]
  rw [((((Rep.start i ⟨hs.1, hs.2.le⟩).next ..).next ..).next ..).value ht hs, wd, ← word_mod (len c), word_limb (len c),
    word_limb (len c - 56), word_limb (len c - 56 - 56)]
  simp [limb, bits, Nat.div_div_eq_div_mul, Nat.sub_sub, hc.le, word]

omit [Sane] in
theorem row_astride (hx : x < 2 ^ 61) (hs : |s * 2 ^ 60 - x| ≤ e) (h : tr_astride x e = 0) : tr_w (row s) = tr_w (x / 2 ^ 47) :=
  congrArg _ ((row_eq 0 (by fl [hs, one_ne_zero.symm.ite_eq_left_iff.1 h])).trans (Nat.mod_eq_of_lt (by fl [hx])))

variable [Has.tr_credit] [Quiet]

theorem value_spec {y : ℕ} {X : ℝ} (hx : x < 2 ^ 61) (hy : y < 2 ^ 61) (hs : |s * 2 ^ 60 - x| ≤ e) (hv : |v * 2 ^ 60 - y| ≤ g)
    (hV : Iv a b (X * 2 ^ n)) (hW : Iv c k (L * 2 ^ n)) (p : 0 < X) (q : 0 < L) :
    In (tr_value t sg x e y g a b c k n) (paired t sg (U 0 s) (U 1 v) (tr_w (row s)) (tr_w (row v)) X L) := by
  simp only [tr_value]
  refine pair_spec hV hW p q ((side two_pos).pos s) ((side one_lt_two).pos v) fun h => ?_
  --> h : jc_bad 0 x e (tr_find 0 x (tr_guess 0 x)) (jc_y 0 x) (tr_find 0 (jc_y 0 x) (tr_guess 0 (jc_y 0 x))) (jc_y 1 x) (tr_find 0 (jc_y 1 x) (tr_guess 0 (jc_y 1 x))) + jc_bad 1 y g (tr_find 1 y (tr_guess 1 y)) (jc_y 0 y) (tr_find 1 (jc_y 0 y) (tr_guess 1 (jc_y 0 y))) (jc_y 1 y) (tr_find 1 (jc_y 1 y) (tr_guess 1 (jc_y 1 y))) + tr_astride x e + tr_astride y g = 0
  --> ⊢ (long)
  simp only [Nat.add_eq_zero_iff] at h
  --> h : ((… = 0 ∧ … = 0) ∧ tr_astride x e = 0) ∧ tr_astride y g = 0  ⊢ (long)
  exact ⟨sharp two_pos hx hs h.1.1.1, sharp one_lt_two hy hv h.1.1.2, row_astride hx hs h.1.2, row_astride hy hv h.2⟩

theorem Near.arrive (h : Near a b e g L (Y m s)) (ht : t < 2) (hs : |s * 2 ^ 60 - x| ≤ (1 : ℕ) ∧ x < 2 ^ 61) (ok : tr_ok a b g = 1)
    (hL : Dw m (1 - s) * pw (1024 - ex) = L) (l : 948 ≤ ex ∧ ex < 980) : In (tr_arrive t sg x a b e g ex) (max (val t sg m s) 0) := by
  obtain ⟨j, hy⟩ := h.position ok
  --> j : ℤ;  hy : |(Y m s + 2 * ↑j) * 2 ^ 60 - ↑(tr_spot a b)| ≤ ↑(tr_ey e)
  unfold tr_arrive
  --> ⊢ In (have y := tr_spot a b % 2 ^ 61; have n := min (1959 - 2 * ex) 31; have V := tr_two n; have W0 := tr_stretch 0 (tr_norm a b) (256 * g) ex; have W1 := tr_stretch 1 (tr_norm a b) (256 * g) ex; have s := x; have r := tr_ey e; tr_value t sg (tr_if t s y) (tr_if t 1 r) (tr_if t y s) (tr_if t r 1) (tr_if t V W0) (tr_if t V W1) (tr_if t W0 V) (tr_if t W1 V) n) (max (val t sg m s) 0)
  rw [val_eq ht (per_add red_per _ (j - (tr_spot a b / 2 ^ 61 : ℕ)))]
  --> ⊢ In … (max (amix t sg s (Y m s + 2 * ↑(j - ↑(tr_spot a b / 2 ^ 61))) (Dw m (1 - s))) 0)
  extract_lets +onlyGivenNames y n
  --> y n : ℕ  ⊢ In (have V := tr_two n; …) …
  generalize E : Y m s + _ = v
  --> v : ℝ;  E : Y m s + 2 * ↑(j - ↑(tr_spot a b / 2 ^ 61)) = v
  --> ⊢ In … (max (amix t sg s v (Dw m (1 - s))) 0)
  replace hy : |v * 2 ^ 60 - y| ≤ tr_ey e := by rw [Int.cast_sub, Int.cast_natCast] at E; unfold y; /-> E : Y m s + 2 * (↑j - ↑(tr_spot a b / 2 ^ 61)) = v  ⊢ |v * 2 ^ 60 - ↑(tr_spot a b % 2 ^ 61)| ≤ ↑(tr_ey e) -/ fl [E, hy]
  have D := Dw_pos m (1 - s)
  --> D : 0 < Dw m (1 - s)
  have V : Iv _ _ (1 * 2 ^ n) := (Iv.nat (tr_two n)).of (by rw [two_eq (by omega)]; /-> ⊢ ↑(2 ^ n) = 1 * 2 ^ n -/ simp)
  --> V : Iv (tr_two n) (tr_two n) (1 * 2 ^ n)
  have W := Iv.edge (p := tr_norm a b) (x := L) (e := 256 * g) (by fl [h.size, h.pos]) (2 ^ 29)
  --> W : Iv (tr_edge 0 (tr_norm a b) (256 * g) (2 ^ 29)) (tr_edge 1 (tr_norm a b) (256 * g) (2 ^ 29)) (L / ↑(2 ^ 29))
  replace W : Iv (tr_stretch 0 _ _ ex) (tr_stretch 1 _ _ ex) (Dw m (1 - s) * Dw m (1 - s) * 2 ^ n) := ((W.mul W).div _).of (by
    --> ⊢ L / ↑(2 ^ 29) * (L / ↑(2 ^ 29)) / ↑(tr_two (31 + (1928 - 2 * ex))) = Dw m (1 - s) * Dw m (1 - s) * 2 ^ n
    have p := pw_add (1024 - ex) (1024 - ex) (c := (58 + n + (31 + (1928 - 2 * ex)) : ℕ))
    --> p : pw ↑(58 + n + (31 + (1928 - 2 * ex))) = pw (1024 - ↑ex) * pw (1024 - ↑ex)
    rw [pw_nat, pow_add, pow_add] at p
    --> p : 2 ^ 58 * 2 ^ n * 2 ^ (31 + (1928 - 2 * ex)) = pw (1024 - ↑ex) * pw (1024 - ↑ex)
    rw [two_eq (by omega), ← hL, div_eq_iff (by positivity)]; push_cast; /-> ⊢ Dw m (1 - s) * pw (1024 - ↑ex) / 536870912 * (Dw m (1 - s) * pw (1024 - ↑ex) / 536870912) = Dw m (1 - s) * Dw m (1 - s) * 2 ^ n * 2 ^ (31 + (1928 - 2 * ex)) -/ linear_combination Dw m (1 - s) ^ 2 / 2 ^ 58 * p.symm)
  --> W : Iv (tr_stretch 0 (tr_norm a b) (256 * g) ex) (tr_stretch 1 (tr_norm a b) (256 * g) ex) (Dw m (1 - s) * Dw m (1 - s) * 2 ^ n)
  have l : y < 2 ^ 61 := Nat.mod_lt _ (by decide)
  rw [amix, ← paired_eq ((side ht).pos s) ((side (by omega)).pos v) D]
  --> ⊢ In … (paired 0 sg (U t s) (U (1 - t) v) (tr_w (row s)) (tr_w (row v)) 1 (Dw m (1 - s) * Dw m (1 - s)))
  interval_cases t <;> simp only [tr_if, if_true, one_ne_zero, if_false]
  --> ht : 0 < 2
  --> ⊢ In (tr_value 0 sg x 1 y (tr_ey e) (tr_two n) (tr_two n) (tr_stretch 0 (tr_norm a b) (256 * g) ex) (tr_stretch 1 (tr_norm a b) (256 * g) ex) n) (paired 0 sg (U 0 s) (U (1 - 0) v) (tr_w (row s)) (tr_w (row v)) 1 (Dw m (1 - s) * Dw m (1 - s)))
  exacts [value_spec hs.2 l hs.1 hy V W one_pos (mul_pos D D), paired_swap ▸ value_spec l hs.2 hy hs.1 W V (mul_pos D D) one_pos]

theorem Near.follow {fuel : ℕ} (h : Near a b e g L (Y m s)) (ht : t < 2) (hsg : sg < 2) (hs : |s * 2 ^ 60 - x| ≤ (1 : ℕ) ∧ x < 2 ^ 61)
    (hL : Dw m (1 - s) * pw (1024 - ex) = L) (hf : 7 * fuel ≤ ex) :
    In (tr_follow fuel t sg x c a b e g ex) (max (val t sg (wd c ++ m) s) 0) := by
  induction fuel generalizing c a b e g ex L m <;> rw [tr_follow, ← ite_not] <;> refine .ite (le_max_right ..) fun k => ?_
  --> hf : 7 * 0 ≤ ex;  k : ¬(0 = 0 ∨ tr_ok a b g = 0)
  --> ⊢ In (if c < 2 then if 2 ≤ sg then tr_spot a b else if 948 ≤ ex ∧ ex < 980 then tr_arrive t sg x a b e g ex else 0 else tr_follow (0 - 1) t sg x (c / 128) (tr_next (min c (c % 128 + 128)) 0 a b) (tr_next (min c (c % 128 + 128)) 1 a b) (tr_e (min c (c % 128 + 128)) a b e) (tr_g (min c (c % 128 + 128)) a b e g) (ex + tr_lg (min c (c % 128 + 128)) a b - 7)) (max (val t sg (wd c ++ m) s) 0)
  · simp at k
  --> a✝ : ∀ {a b e g ex c : ℕ} {L : ℝ} {m : List Bool}, Near a b e g L (Y m s) → Dw m (1 - s) * pw (1024 - ↑ex) = L → 7 * n✝ ≤ ex → In (tr_follow n✝ t sg x c a b e g ex) (max (val t sg (wd c ++ m) s) 0)
  --> hf : 7 * (n✝ + 1) ≤ ex;  k : ¬(n✝ + 1 = 0 ∨ tr_ok a b g = 0)
  --> ⊢ In (if c < 2 then if 2 ≤ sg then tr_spot a b else if 948 ≤ ex ∧ ex < 980 then tr_arrive t sg x a b e g ex else 0 else tr_follow (n✝ + 1 - 1) t sg x (c / 128) (tr_next (min c (c % 128 + 128)) 0 a b) (tr_next (min c (c % 128 + 128)) 1 a b) (tr_e (min c (c % 128 + 128)) a b e) (tr_g (min c (c % 128 + 128)) a b e g) (ex + tr_lg (min c (c % 128 + 128)) a b - 7)) (max (val t sg (wd c ++ m) s) 0)
  rename_i n ih
  --> n : ℕ
  --> ih : ∀ {a b e g ex c : ℕ} {L : ℝ} {m : List Bool}, Near a b e g L (Y m s) → Dw m (1 - s) * pw (1024 - ↑ex) = L → 7 * n ≤ ex → In (tr_follow n t sg x c a b e g ex) (max (val t sg (wd c ++ m) s) 0)
  --> hf : 7 * (n + 1) ≤ ex;  k : ¬(n + 1 = 0 ∨ tr_ok a b g = 0)
  --> ⊢ In (if c < 2 then … else tr_follow (n + 1 - 1) t sg x (c / 128) … … … … …) (max (val t sg (wd c ++ m) s) 0)
  have ok := ok_iff.2 (ite_ne_right_iff.1 (not_or.1 k).2).1
  --> ok : tr_ok a b g = 1
  rw [if_neg hsg.not_ge]
  --> ⊢ In (if c < 2 then … else …) (max (val t sg (wd c ++ m) s) 0)
  split
  --> h✝ : c < 2
  --> ⊢ In (if 948 ≤ ex ∧ ex < 980 then tr_arrive t sg x a b e g ex else 0) (max (val t sg (wd c ++ m) s) 0)
  · rw [wd_nil ‹_›]; /-> ⊢ In (if 948 ≤ ex ∧ ex < 980 then tr_arrive t sg x a b e g ex else 0) (max (val t sg ([] ++ m) s) 0) -/ exact .ite (le_max_right ..) (h.arrive ht hs ok hL)
  --> h✝ : ¬c < 2  ⊢ In (tr_follow (n + 1 - 1) t sg x (c / 128) … … … … …) (max (val t sg (wd c ++ m) s) 0)
  rw [wd_split, List.append_assoc, first]
  --> ⊢ In … (max (val t sg (wd (c / 128) ++ (wd (min c (c % 128 + 128)) ++ m)) s) 0)
  refine ih (Y_append .. ▸ h.next (by omega) (by omega) ok) ?_ (by omega)
  --> ⊢ Dw (wd (min c (c % 128 + 128)) ++ m) (1 - s) * pw (1024 - ↑…) = pw (7 - ↑(tr_lg (min c (c % 128 + 128)) a b)) * (L * Dw (wd (min c (c % 128 + 128))) (Y m s))
  rw [Dw_append, ← hL, pw_add (1024 - ex) (7 - tr_lg (min c (c % 128 + 128)) a b) (c := 1024 - (_ - _ : ℕ)) ?_, Y]
  --> ⊢ Dw (wd (min c (c % 128 + 128))) (Tw m (1 - s)) * Dw m (1 - s) * (pw (1024 - ↑ex) * …) = pw (7 - ↑(tr_lg (min c (c % 128 + 128)) a b)) * (Dw m (1 - s) * pw (1024 - ↑ex) * Dw (wd (min c (c % 128 + 128))) (Tw m (1 - s)))
  exacts [by ring, by omega]

/-- The point `s` is a generic point of bin `k`. -/
structure Bin (s : ℝ) (k : ℕ) : Prop where
  irr : Irrational s
  mem : k ≤ s * 2 ^ 76 ∧ s * 2 ^ 76 < k + 1
  lt : k < 2 ^ 77

omit [Sane] [Has.tr_credit] [Quiet] in
theorem Bin.ico (h : Bin s k) : s ∈ Set.Ico 0 2 := by rw [Set.mem_Ico]; /-> ⊢ 0 ≤ s ∧ s < 2 -/ fl [h.mem, h.lt]

omit [Sane] [Has.tr_credit] [Quiet] in
theorem Bin.near (h : Bin s k) : Near (tr_a0 (k / 2 ^ 16)) (tr_b0 (k / 2 ^ 16)) 1 1 (2 ^ 60) (1 - s) ∧ |s * 2 ^ 60 - (k / 2 ^ 16 : ℕ)| ≤ (1 : ℕ) ∧ k / 2 ^ 16 < 2 ^ 61 :=
  have : |s * 2 ^ 60 - (k / 2 ^ 16 : ℕ)| ≤ 1 := by fl [h.mem, k.mod_lt (Nat.two_pow_pos 16)]
  ⟨.start (by have := h.lt; omega) ⟨h.ico.1, h.ico.2.le⟩ this, by fl [this, h.lt]⟩

theorem Bin.encl (h : Bin s k) (ht : t < 2) (hsg : sg < 2) (hc : 0 < c) : In (tr_encl t sg (len c) (limb 0 (bits c)) (k / 2 ^ 16)) (plus t sg c s) := by
  unfold tr_encl
  --> ⊢ In (if len c < 56 then tr_follow 10 t sg (k / 2 ^ 16) (tr_two (len c) + limb 0 (bits c)) (tr_a0 (k / 2 ^ 16)) (tr_b0 (k / 2 ^ 16)) 1 1 964 else 0) (plus t sg c s)
  refine .ite plus_nonneg fun l => ?_
  --> l : len c < 56
  --> ⊢ In (tr_follow 10 t sg (k / 2 ^ 16) (tr_two (len c) + limb 0 (bits c)) (tr_a0 (k / 2 ^ 16)) (tr_b0 (k / 2 ^ 16)) 1 1 964) (plus t sg c s)
  rw [(limb_small l.le (bits_lt c)).1, two_eq (by omega), bits, code_eq hc, plus, ← (wd c).append_nil]
  --> ⊢ In (tr_follow 10 t sg (k / 2 ^ 16) c (tr_a0 (k / 2 ^ 16)) (tr_b0 (k / 2 ^ 16)) 1 1 964) (max (val t sg (wd c ++ []) s) 0)
  exact Near.follow (m := []) h.near.1 ht hsg h.near.2 (by norm_num [pw]) (by simp)

omit [Sane] [Has.tr_credit] [Quiet] in
theorem Bin.of (hk : k < 2 ^ 77) (i : Irrational v) (h : v ∈ Set.Icc 0 1) : Bin ((k + v) / 2 ^ 76) k :=
  ⟨mod_cast (i.natCast_add k).div_natCast (m := 2 ^ 76) (by simp), by fl [h.1, h.2.lt_of_ne i.ne_one], hk⟩

theorem ex_negative (ht : t < 2) (hc : 0 < c) (hn : len c < 168) (hk : k < 2 ^ 77) :
    Ex (un tr_negative (key t c k)) (∫ u in 0..1, plus t (1 - tr_side) c ((k + u) / 2 ^ 76)) := by
  have b := (bdd_plus ht (1 - tr_side) c).comp (g := fun u => (k + u) / 2 ^ 76) (by fun_prop)
  --> b : Bdd fun x => plus t (1 - tr_side) c ((↑k + x) / 2 ^ 76)
  have := (bdd_plus ht (1 - tr_side) c).1
  --> this : Measurable (plus t (1 - tr_side) c)
  obtain ⟨I, hI⟩ : ∃ I, tr_encl t (1 - tr_side) (len c) (limb 0 (bits c)) (k / 2 ^ 16) = I := ⟨_, rfl⟩
  let W (u : ℝ) (d : Draw) := est I (plus t (1 - tr_side) c ((k + u) / 2 ^ 76)) (randint d 0 (tr_odds I))
  refine (((Le.uniform (g := fun u => E fun d => .ofReal (W u d)) b ?_).of_le (E_tail fun u d => .ofReal (W u d))).ex
    (by simp only [W, randint_tail]; fun_prop) fun _ => est_nonneg).of_ae (fun _ => est_nonneg) (ae_generic.mono fun d h => ?_)
  --> ⊢ ∀ᵐ (x : ℝ), x ∈ Set.Ioo 0 1 → Le (E fun d => ENNReal.ofReal (W x d)) (plus t (1 - tr_side) c ((↑k + x) / 2 ^ 76))
  · filter_upwards [ae_irrational] with u i h
    --> u : ℝ;  i : Irrational u;  h : u ∈ Set.Ioo 0 1
    --> ⊢ Le (E fun d => ENNReal.ofReal (W u d)) (plus t (1 - tr_side) c ((↑k + u) / 2 ^ 76))
    exact ((hI ▸ (Bin.of hk i ⟨h.1.le, h.2.le⟩).encl (sg := 1 - tr_side) ht (by omega) hc).est .ofReal (a := 0) (b := 1)
      (by simp [Le])).mono (by simp)
  --> d : Draw;  h : Generic d  ⊢ un tr_negative (key t c k) d ≤ W (uniform d 0) (tail d)
  · have h := Bin.of hk (h 0) (uniform_mem ..)
    --> h : Bin ((↑k + uniform d 0) / 2 ^ 76) k
    simp only [un, key, tr_negative, hI, W, randint_tail, est, plus]
    --> ⊢ (if randint d 1 (tr_odds I) = 0 then tr_unbias I (max (tr_exact t (1 - tr_side) (len c) (limb 0 (bits c)) (limb 1 (bits c)) (limb 2 (bits c)) (k / 2 ^ 16) ((↑(k / 2 ^ 16) + (↑(k % 2 ^ 16) + uniform d 0) / ↑(2 ^ 16)) / ↑(2 ^ 60))) 0) else tr_mid I) ≤ if randint d (0 + 1) (tr_odds I) = 0 then tr_unbias I (max (val t (1 - tr_side) (wd c) ((↑k + uniform d 0) / 2 ^ 76)) 0) else tr_mid I
    rw [show (_ / (2 ^ 60 : ℕ) : ℝ) = (k + uniform d 0) / 2 ^ 76 from ?_, exact_eq ht h.ico h.irr hn]
    --> ⊢ (if randint d 1 (tr_odds I) = 0 then … else tr_mid I) ≤ if randint d (0 + 1) (tr_odds I) = 0 then tr_unbias I (max (val t (1 - tr_side) (wd c) ((↑k + uniform d 0) / 2 ^ 76)) 0) else tr_mid I
    exacts [le_rfl, by fl]

omit [Sane] [Has.tr_credit] [Quiet] in
theorem credit_zero {z : Atom} (h : ¬∃ p ∈ range 2 ×ˢ codes 168 ×ˢ range (2 ^ 77), key p.1 p.2.1 p.2.2 = z) (d : Draw) : un tr_credit z d = 0 := by
  obtain ⟨t, n, a, b, c, x, y⟩ := z
  --> t n a b c x y : ℕ
  --> h : ¬∃ p ∈ range 2 ×ˢ codes 168 ×ˢ range (2 ^ 77), key p.1 p.2.1 p.2.2 = (t, n, a, b, c, x, y)
  --> ⊢ un tr_credit (t, n, a, b, c, x, y) d = 0
  simp only [un, tr_credit]
  --> ⊢ (if t < 2 ∧ tr_nmin ≤ n ∧ n < 168 ∧ a < tr_two (min n 56) ∧ b < tr_two (min (n - 56) 56) ∧ c < tr_two (n - 112) ∧ x < 2 ^ 61 ∧ y < 2 ^ 16 then tr_power (437 - n) * tr_negative t n a b c x y d else 0) = 0
  refine if_neg fun ⟨ht, n0, n1, ha, hb, hc, _⟩ => h ?_
  --> x✝ : t < 2 ∧ tr_nmin ≤ n ∧ n < 168 ∧ a < tr_two (min n 56) ∧ b < tr_two (min (n - 56) 56) ∧ c < tr_two (n - 112) ∧ x < 2 ^ 61 ∧ y < 2 ^ 16
  --> ht : t < 2;  n0 : tr_nmin ≤ n;  n1 : n < 168;  ha : a < tr_two (min n 56)
  --> hb : b < tr_two (min (n - 56) 56);  hc : c < tr_two (n - 112);  right✝ : x < 2 ^ 61 ∧ y < 2 ^ 16
  --> ⊢ ∃ p ∈ range 2 ×ˢ codes 168 ×ˢ range (2 ^ 77), key p.1 p.2.1 p.2.2 = (t, n, a, b, c, x, y)
  rw [two_eq (by omega)] at ha hb hc
  --> ha : a < 2 ^ min n 56;  hb : b < 2 ^ min (n - 56) 56;  hc : c < 2 ^ (n - 112)
  have f {n a b} (ha : a < 2 ^ min n 56) (hb : b < 2 ^ (n - 56)) : a < 2 ^ 56 ∧ a + 2 ^ 56 * b < 2 ^ n := by
    rcases le_total n 56 with h | h
    --> h : n ≤ 56
    · have := Nat.pow_le_pow_right two_pos h
      --> this : 2 ^ n ≤ 2 ^ 56
      simp [h] at ha hb; /-> ha : a < 2 ^ n;  hb : b = 0 -/ omega
    --> h : 56 ≤ n
    · rw [min_eq_right h] at ha; rw [← Nat.pow_sub_mul_pow 2 h]; /-> ha : a < 2 ^ 56  ⊢ a < 2 ^ 56 ∧ a + 2 ^ 56 * b < 2 ^ (n - 56) * 2 ^ 56 -/ omega
  have ⟨_, k⟩ := f hb hc; have ⟨_, k⟩ := f ha k
  --> left✝¹ : b < 2 ^ 56;  k✝ : b + 2 ^ 56 * c < 2 ^ (n - 56);  left✝ : a < 2 ^ 56
  --> k : a + 2 ^ 56 * (b + 2 ^ 56 * c) < 2 ^ n
  have := Nat.pow_le_pow_right two_pos (show n - 112 ≤ 56 by omega)
  --> this : 2 ^ (n - 112) ≤ 2 ^ 56
  have l := len_join k one_pos
  --> l : len (a + 2 ^ 56 * (b + 2 ^ 56 * c) + 2 ^ n * 1) = n + len 1
  rw [Nat.log_one_right, add_zero] at l
  --> l : len (a + 2 ^ 56 * (b + 2 ^ 56 * c) + 2 ^ n * 1) = n
  refine ⟨(t, a + 2 ^ 56 * (b + 2 ^ 56 * c) + 2 ^ n * 1, x * 2 ^ 16 + y), ?_⟩
  --> ⊢ (t, a + 2 ^ 56 * (b + 2 ^ 56 * c) + 2 ^ n * 1, x * 2 ^ 16 + y) ∈ … ∧ key (t, a + 2 ^ 56 * (b + 2 ^ 56 * c) + 2 ^ n * 1, x * 2 ^ 16 + y).1 (t, a + 2 ^ 56 * (b + 2 ^ 56 * c) + 2 ^ n * 1, x * 2 ^ 16 + y).2.1 (t, a + 2 ^ 56 * (b + 2 ^ 56 * c) + 2 ^ n * 1, x * 2 ^ 16 + y).2.2 = (t, n, a, b, c, x, y)
  simp only [mem_product, mem_codes, mem_range, key, bits, l, Nat.add_mul_mod_self_left, Nat.mod_eq_of_lt k, limb, Prod.mk.injEq, true_and]
  --> ⊢ (t < 2 ∧ (0 < … ∧ tr_nmin ≤ n ∧ n < 168) ∧ x * 2 ^ 16 + y < 2 ^ 77) ∧ (a + 2 ^ 56 * (b + 2 ^ 56 * c)) / 2 ^ (56 * 0) % 2 ^ 56 = a ∧ (a + 2 ^ 56 * (b + 2 ^ 56 * c)) / 2 ^ (56 * 1) % 2 ^ 56 = b ∧ (a + 2 ^ 56 * (b + 2 ^ 56 * c)) / 2 ^ (56 * 2) % 2 ^ 56 = c ∧ (x * 2 ^ 16 + y) / 2 ^ 16 = x ∧ (x * 2 ^ 16 + y) % 2 ^ 16 = y
  omega

theorem mass_credit {N : ℕ} (hN : 168 ≤ N) : Mass (un tr_credit) (∑ t ∈ range 2, total t (1 - tr_side) N) := by
  have p (t c) (k : ℕ) : 0 ≤ ∫ u in 0..1, plus t (1 - tr_side) c ((k + u) / 2 ^ 76) :=
    intervalIntegral.integral_nonneg zero_le_one fun _ _ => plus_nonneg
  have := Classical.decEq Atom
  --> this : DecidableEq Atom
  have z := @credit_zero; have b := @sum_bins; have ex := @ex_negative
  --> z : ∀ {z : Atom}, (¬∃ p ∈ range 2 ×ˢ codes 168 ×ˢ range (2 ^ 77), key p.1 p.2.1 p.2.2 = z) → ∀ (d : Draw), un tr_credit z d = 0
  --> b : ∀ {f : ℝ → ℝ}, Bdd f → ∑ k ∈ range (2 ^ 77), ∫ (u : ℝ) in 0..1, f ((↑k + u) / 2 ^ 76) = 2 ^ 76 * ∫ (s : ℝ) in 0..2, f s
  --> ex : ∀ {t c k : ℕ} [Sane] [Has.tr_credit] [Quiet], t < 2 → 0 < c → len c < 168 → k < 2 ^ 77 → Ex (un tr_negative (key t c k)) (∫ (u : ℝ) in 0..1, plus t (1 - tr_side) c ((↑k + u) / 2 ^ 76))
  generalize 2 ^ 77 = K at z b ex
  --> K : ℕ
  --> z : ∀ {z : Atom}, (¬∃ p ∈ range 2 ×ˢ codes 168 ×ˢ range K, key p.1 p.2.1 p.2.2 = z) → ∀ (d : Draw), un tr_credit z d = 0
  --> b : ∀ {f : ℝ → ℝ}, Bdd f → ∑ k ∈ range K, … = 2 ^ 76 * ∫ (s : ℝ) in 0..2, f s
  --> ex : ∀ {t c k : ℕ} [Sane] [Has.tr_credit] [Quiet], t < 2 → 0 < c → len c < 168 → k < K → …
  let g (p : ℕ × ℕ × ℕ) := tr_power (437 - len p.2.1) * ∫ u in 0..1, plus p.1 (1 - tr_side) p.2.1 ((p.2.2 + u) / 2 ^ 76)
  have g0 (q) : 0 ≤ g q := mul_nonneg (power_eq _ ▸ (pw_pos _).le) (p ..)
  have s0 (S) := sum_nonneg' (s := S) g0
  --> s0 : ∀ (S : Finset (ℕ × ℕ × ℕ)), 0 ≤ ∑ i ∈ S, g i
  refine ⟨fun z => ∑ p ∈ range 2 ×ˢ codes 168 ×ˢ range K with key p.1 p.2.1 p.2.2 = z, g p, fun y => ?_, fun S => ?_⟩
  --> y : Atom
  --> ⊢ Ex (un tr_credit y) ((fun z => ∑ p ∈ range 2 ×ˢ codes 168 ×ˢ range K with key p.1 p.2.1 p.2.2 = z, g p) y)
  · by_cases h : ∃ p ∈ range 2 ×ˢ codes 168 ×ˢ range K, key p.1 p.2.1 p.2.2 = y
    swap; /-> h : ¬∃ p ∈ range 2 ×ˢ codes 168 ×ˢ range K, key p.1 p.2.1 p.2.2 = y -/ exact (Ex.const le_rfl).congr (z h) (s0 _)
    --> h : ∃ p ∈ range 2 ×ˢ codes 168 ×ˢ range K, key p.1 p.2.1 p.2.2 = y
    obtain ⟨q, m, rfl⟩ := h
    --> q : ℕ × ℕ × ℕ;  m : q ∈ range 2 ×ˢ codes 168 ×ˢ range K
    --> ⊢ Ex (un tr_credit (key q.1 q.2.1 q.2.2)) (… (key q.1 q.2.1 q.2.2))
    refine .mono ?_ (single_le_sum (fun q _ => g0 q) (mem_filter.2 ⟨m, rfl⟩))
    --> ⊢ Ex (un tr_credit (key q.1 q.2.1 q.2.2)) (g q)
    simp only [mem_product, mem_codes, mem_range] at m
    --> m : q.1 < 2 ∧ (0 < q.2.1 ∧ tr_nmin ≤ len q.2.1 ∧ len q.2.1 < 168) ∧ q.2.2 < K
    exact (Ex.ite (fun _ => (ex m.1 m.2.1.1 m.2.1.2.2 m.2.2).const_mul (power_eq _ ▸ (pw_pos _).le))
      fun _ => (Ex.const le_rfl).mono (g0 q)).mono (ite_self _).le
  --> S : Finset Atom
  --> ⊢ ∑ s ∈ S, (fun z => ∑ p ∈ range 2 ×ˢ codes 168 ×ˢ range K with key p.1 p.2.1 p.2.2 = z, g p) s ≤ ∑ t ∈ range 2, total t (1 - tr_side) N
  refine (sum_fiberwise_le_sum_of_sum_fiber_nonneg fun _ _ => s0 _).trans ?_
  --> ⊢ ∑ x ∈ range 2 ×ˢ codes 168 ×ˢ range K, g x ≤ ∑ t ∈ range 2, total t (1 - tr_side) N
  simp only [sum_product, g, ← mul_sum]
  --> ⊢ ∑ x ∈ range 2, ∑ x_1 ∈ codes 168, tr_power (437 - len x_1) * ∑ i ∈ range K, ∫ (u : ℝ) in 0..1, plus x (1 - tr_side) x_1 ((↑i + u) / 2 ^ 76) ≤ …
  refine sum_le_sum fun t ht => (sum_congr rfl fun c hc => ?_).trans_le (sum_le_sum_of_subset_of_nonneg
    (fun c => by simp only [mem_codes]; omega) fun _ _ _ =>
      div_nonneg (intervalIntegral.integral_nonneg zero_le_two fun _ _ => plus_nonneg) (by simp))
  --> t : ℕ;  ht : t ∈ range 2;  c : ℕ;  hc : c ∈ codes 168
  --> ⊢ tr_power (437 - len c) * ∑ i ∈ range K, ∫ (u : ℝ) in 0..1, plus t (1 - tr_side) c ((↑i + u) / 2 ^ 76) = (∫ (s : ℝ) in 0..2, plus t (1 - tr_side) c s) / 2 ^ len c
  rw [mem_codes] at hc
  --> hc : 0 < c ∧ tr_nmin ≤ len c ∧ len c < 168
  rw [b (bdd_plus (mem_range.1 ht) ..), power_eq, pw_sub (0 : ℕ) (len c + 76 : ℕ) ?_, pw_nat, pw_nat]
  --> ⊢ 2 ^ 0 / 2 ^ (len c + 76) * (2 ^ 76 * ∫ (s : ℝ) in 0..2, plus t (1 - tr_side) c s) = …
  exacts [by field, by omega]

end
end Tr
end

section -- Trial.Step
/-! The cheap tracker. -/

namespace Tr
noncomputable section
open Numerics Fx Geo Lyap RealAbs

variable {a b e n o i x y : ℕ} {s u : ℝ}

def At (y e : ℕ) (s : ℝ) : Prop := ∃ j : ℤ, |(s + 2 * j) * 2 ^ 52 - y| ≤ e

theorem vague_iff : tr_vague y e = 0 ↔ e < y % 2 ^ 39 ∧ e + y % 2 ^ 39 < 2 ^ 39 := by
  rw [tr_vague, zero_ne_one.ite_eq_left_iff, lt_min_iff, lt_tsub_iff_right]

theorem At.row (h : At y e s) (hy : y < 2 ^ 53) (k : tr_vague y e = 0) : row s = y / 2 ^ 39 := by
  obtain ⟨j, h⟩ := h
  --> j : ℤ;  h : |(s + 2 * ↑j) * 2 ^ 52 - ↑y| ≤ ↑e
  rw [row_eq j (k := y / 2 ^ 39) (by fl [h, vague_iff.1 k])]; /-> ⊢ y / 2 ^ 39 % 16384 = y / 2 ^ 39 -/ omega

theorem At.begin (hx : x < 2 ^ 53) (h : |s * 2 ^ 52 - x - 1| ≤ e) : At (tr_y (tr_begin x)) e (1 - s) := by
  obtain ⟨j, k⟩ : ∃ j, tr_y (tr_begin x) + x + 1 = 2 ^ 52 + 2 ^ 53 * j := ⟨x / 2 ^ 52, by unfold tr_y tr_begin; /-> ⊢ (3 * 2 ^ 52 - 1 - x) % 2 ^ 53 * 2 ^ 9 / 2 ^ 9 % 2 ^ 53 + x + 1 = 2 ^ 52 + 2 ^ 53 * (x / 2 ^ 52) -/ omega⟩
  exact ⟨j, by fl [h, k]⟩

theorem begin_row (hx : x < 2 ^ 53) : tr_begin x / 2 ^ 48 = tr_mirror (x / 2 ^ 39) := by unfold tr_begin tr_mirror; /-> ⊢ (3 * 2 ^ 52 - 1 - x) % 2 ^ 53 * 2 ^ 9 / 2 ^ 48 = (3 * 2 ^ 13 - 1 - x / 2 ^ 39) % 2 ^ 14 -/ omega

theorem y_lt (Y : ℕ) : tr_y Y < 2 ^ 53 := Nat.mod_lt _ (by simp)

theorem ratio_spec {z : ℝ} (h : a ≤ b) (hb : b < 2 ^ 63) (hz : z * b = 2 ^ 56) : tr_ratio a b < 2 ^ 64 ∧ |tr_ratio a b - 4 * a * z| ≤ 1 + 4 * z + 16 * z ^ 2 := by
  simp only [tr_ratio]
  have d : (b / 2 ^ 29 + 1) * 2 ^ 29 = b + (2 ^ 29 - b % 2 ^ 29) := by omega
  have l := Nat.sub_le (2 ^ 29) (b % 2 ^ 29)
  --> l : 2 ^ 29 - b % 2 ^ 29 ≤ 2 ^ 29  ⊢ (long)
  have hq : a / (b / 2 ^ 29 + 1) < 2 ^ 29 := Nat.div_lt_of_lt_mul (by omega)
  have r := a.mod_lt (b / 2 ^ 29).add_one_pos
  --> r : a % (b / 2 ^ 29 + 1) < b / 2 ^ 29 + 1  ⊢ (long)
  generalize b / 2 ^ 29 + 1 = D, 2 ^ 29 - b % 2 ^ 29 = ρ at *
  --> D ρ : ℕ;  d : D * 2 ^ 29 = b + ρ;  l : ρ ≤ 2 ^ 29;  hq : a / D < 2 ^ 29;  r : a % D < D
  --> ⊢ op__wadd (op__wshl1 (op__wshl4 (op__wshl8 (op__wshl16 (a / D % 2 ^ 32))))) (op__wadd (op__wshl1 (op__wshl4 (op__wshl8 (op__wshl16 (a % D))))) (a / D % 2 ^ 32 * ρ) / D) < 2 ^ 64 ∧ |↑(op__wadd (op__wshl1 (op__wshl4 (op__wshl8 (op__wshl16 (a / D % 2 ^ 32))))) (op__wadd (op__wshl1 (op__wshl4 (op__wshl8 (op__wshl16 (a % D))))) (a / D % 2 ^ 32 * ρ) / D)) - 4 * ↑a * z| ≤ 1 + 4 * z + 16 * z ^ 2
  have e := a.div_add_mod D
  --> e : D * (a / D) + a % D = a
  generalize a / D = q, a % D = R at *
  --> q R : ℕ;  hq : q < 2 ^ 29;  r : R < D;  e : D * q + R = a
  --> ⊢ op__wadd (op__wshl1 (op__wshl4 (op__wshl8 (op__wshl16 (q % 2 ^ 32))))) (op__wadd (op__wshl1 (op__wshl4 (op__wshl8 (op__wshl16 R)))) (q % 2 ^ 32 * ρ) / D) < 2 ^ 64 ∧ |↑(op__wadd (op__wshl1 (op__wshl4 (op__wshl8 (op__wshl16 (q % 2 ^ 32))))) (op__wadd (op__wshl1 (op__wshl4 (op__wshl8 (op__wshl16 R)))) (q % 2 ^ 32 * ρ) / D)) - 4 * ↑a * z| ≤ 1 + 4 * z + 16 * z ^ 2
  have m : R * 2 ^ 29 + q * ρ ≤ D * 2 ^ 29 + 2 ^ 58 := by grw [r, hq, l]; /-> ⊢ D * 2 ^ 29 + 2 ^ 29 * 2 ^ 29 ≤ D * 2 ^ 29 + 2 ^ 58 -/ rfl
  rw [q.mod_eq_of_lt (by omega), @Wr.nat_eq (op__wadd _ (q * ρ)) (R * 2 ^ 29 + q * ρ) _ (.add (@Wr.nat R (by omega)).s16.s8.s4.s1 (.nat (by omega))) (by fl [m, d, l, hb])]
  --> ⊢ op__wadd (op__wshl1 (op__wshl4 (op__wshl8 (op__wshl16 q)))) ((R * 2 ^ 29 + q * ρ) / D) < 2 ^ 64 ∧ |↑(op__wadd (op__wshl1 (op__wshl4 (op__wshl8 (op__wshl16 q)))) ((R * 2 ^ 29 + q * ρ) / D)) - 4 * ↑a * z| ≤ 1 + 4 * z + 16 * z ^ 2
  have w := (@Wr.nat q (by omega)).s16.s8.s4.s1.add ((@Wr.nat (R * 2 ^ 29 + q * ρ) (by omega)).div (b := D))
  --> w : Wr (op__wadd (op__wshl1 (op__wshl4 (op__wshl8 (op__wshl16 q)))) ((R * 2 ^ 29 + q * ρ) / D)) (↑q * 2 ^ 16 * 2 ^ 8 * 2 ^ 4 * 2 ^ 1 + ↑((R * 2 ^ 29 + q * ρ) / D))
  refine ⟨w.lt, w.near ⟨?_, by fl [m, d, l, hb, hq, Nat.div_le_self (R * 2 ^ 29 + q * ρ) D]⟩⟩
  --> ⊢ |↑q * 2 ^ 16 * 2 ^ 8 * 2 ^ 4 * 2 ^ 1 + ↑((R * 2 ^ 29 + q * ρ) / D) - 4 * ↑a * z| ≤ 1 + 4 * z + 16 * z ^ 2
  have : (0 : ℝ) < D := by fl [r]
  have z0 : 0 < z := pos_of_mul_pos_left (by simp [hz]) b.cast_nonneg
  have f := div_fact (R * 2 ^ 29 + q * ρ) D
  --> f : ↑((R * 2 ^ 29 + q * ρ) / D) ≤ ↑(R * 2 ^ 29 + q * ρ) / ↑D ∧ ↑(R * 2 ^ 29 + q * ρ) / ↑D < ↑((R * 2 ^ 29 + q * ρ) / D) + 1
  have k := div_mul_cancel₀ ((R * 2 ^ 29 + q * ρ : ℕ) : ℝ) this.ne'
  --> k : ↑(R * 2 ^ 29 + q * ρ) / ↑D * ↑D = ↑(R * 2 ^ 29 + q * ρ)
  generalize ((R * 2 ^ 29 + q * ρ : ℕ) : ℝ) / D = x at f k
  --> x : ℝ;  f : ↑((R * 2 ^ 29 + q * ρ) / D) ≤ x ∧ x < ↑((R * 2 ^ 29 + q * ρ) / D) + 1
  --> k : x * ↑D = ↑(R * 2 ^ 29 + q * ρ)
  have x0 : 0 ≤ x := by fl [f]
  rify at d e l m; push_cast at k
  --> d : ↑D * 2 ^ 29 = ↑b + ↑ρ;  e : ↑D * ↑q + ↑R = ↑a;  l : ↑ρ ≤ 2 ^ 29
  --> m : ↑R * 2 ^ 29 + ↑q * ↑ρ ≤ ↑D * 2 ^ 29 + 2 ^ 58;  k : x * ↑D = ↑R * 536870912 + ↑q * ↑ρ
  have x1 : x ≤ 2 ^ 29 * (1 + 4 * z) := le_of_mul_le_mul_right (by linear_combination k + m - 4 * z * d - 4 * hz + 4 * z * cast_fact ρ) this
  fl [f, show 4 * a * z = q * 2 ^ 29 + x + x * ρ * z / 2 ^ 56 by linear_combination (q / 2 ^ 27 + x / 2 ^ 56) * (hz + z * d) - 4 * z * e - z / 2 ^ 27 * k,
    show x * ρ * z ≤ 2 ^ 29 * (1 + 4 * z) * 2 ^ 29 * z by grw [x1, l], show 0 ≤ x * ρ * z by positivity]

theorem sig_xor (h : Wr n (a / 2 ^ 63 * 2 ^ 63 + b : ℕ)) : sig n = sig a * sig b := by
  obtain ⟨z, e, h⟩ := h
  --> z : ℤ;  e : ↑z = ↑(a / 2 ^ 63 * 2 ^ 63 + b);  h : ↑n = z % 2 ^ 64
  obtain rfl : z = (a / 2 ^ 63 * 2 ^ 63 + b : ℕ) := Int.cast_injective (e.trans (Int.cast_natCast _).symm)
  rw [sig, sig, sig, ← pow_add, neg_one_pow_eq_pow_mod_two (_ + _), show n = (a / 2 ^ 63 * 2 ^ 63 + b) % (2 ^ 63 * 2) by omega, Nat.mod_mul_right_div_self,
    mul_comm, Nat.mul_add_div (by simp)]

theorem dir_sig {p q : ℝ} (hp : p = 1 ∨ p = -1) (hq : q = 1 ∨ q = -1) (h : (0 : ℝ) < a + b) :
    l1 (p * a, q * b) = a + b ∧ ∃ c : ℤ, Dir (p * a, q * b) (p * q * b / (a + b) + 2 * c) := by
  have N : l1 (p * a, q * b) = a + b := by rcases hp with rfl | rfl <;> rcases hq with rfl | rfl <;> simp [l1]
  have nz : (p * a, q * b) ≠ 0 := fun e => by rw [← N, e] at h; /-> h : 0 < l1 0;  e : (p * ↑a, q * ↑b) = 0  ⊢ False -/ simp [l1] at h
  refine ⟨N, if p = q then 0 else 1, ?_⟩
  --> ⊢ Dir (p * ↑a, q * ↑b) (p * q * ↑b / (↑a + ↑b) + 2 * ↑(if p = q then 0 else 1))
  rcases hq with rfl | rfl
  --> N : l1 (p * ↑a, 1 * ↑b) = ↑a + ↑b;  nz : (p * ↑a, 1 * ↑b) ≠ 0
  --> ⊢ Dir (p * ↑a, 1 * ↑b) (p * 1 * ↑b / (↑a + ↑b) + 2 * ↑(if p = 1 then 0 else 1))
  on_goal 1 => have D := dir_up nz (by simp)
  on_goal 2 => have D := (dir_up (neg_ne_zero.2 nz) (by simp)).neg; rw [neg_neg, l1_neg] at D
  --> D : Dir (p * ↑a, 1 * ↑b) (1 - (p * ↑a, 1 * ↑b).1 / l1 (p * ↑a, 1 * ↑b))
  all_goals rw [N] at D; convert D using 1; rcases hp with rfl | rfl <;> norm_num <;> field

theorem dir_spec {v : V} (d : Dir v s) (l : l1 v ≤ 72) (p : Ap a (2 ^ 56 * v.1) 1) (q : Ap b (2 ^ 56 * v.2) 1) (w : Wr i (a / 2 ^ 63 * 2 ^ 63 + b : ℕ))
    (hx : x = wr_signed i (tr_ratio (wr_abs b) (op__wadd (wr_abs a) (wr_abs b))) / 64 % 2 ^ 53) :
    ∃ n, |n - 2 ^ 56 * l1 v| ≤ 2 ∧ (0 < n → ∃ j : ℤ, |(s + 2 * j) * 2 ^ 52 - x| ≤ 2 + (2 ^ 56 / n) ^ 2) := by
  have f {a x} (h : Ap a (2 ^ 56 * x) 1) (k : |x| ≤ l1 v) : |2 ^ 56 * x - sig a * wr_abs a| ≤ 1 ∧ |2 ^ 56 * (|x|) - wr_abs a| ≤ 1 :=
    have h := h.small (by fl [k, l]); ⟨h, by simpa [sig] using (abs_abs_sub_abs_le _ _).trans h⟩
  have A := f p (by simp [l1]); have B := f q (by simp [l1])
  --> A : |2 ^ 56 * v.1 - sig a * ↑(wr_abs a)| ≤ 1 ∧ |2 ^ 56 * |v.1| - ↑(wr_abs a)| ≤ 1
  --> B : |2 ^ 56 * v.2 - sig b * ↑(wr_abs b)| ≤ 1 ∧ |2 ^ 56 * |v.2| - ↑(wr_abs b)| ≤ 1
  generalize wr_abs a = m, wr_abs b = n at *
  --> m n : ℕ;  hx : x = wr_signed i (tr_ratio n (op__wadd m n)) / 64 % 2 ^ 53
  --> A : |2 ^ 56 * v.1 - sig a * ↑m| ≤ 1 ∧ |2 ^ 56 * |v.1| - ↑m| ≤ 1
  --> B : |2 ^ 56 * v.2 - sig b * ↑n| ≤ 1 ∧ |2 ^ 56 * |v.2| - ↑n| ≤ 1
  have L : |m + n - 2 ^ 56 * l1 v| ≤ 2 := by rw [l1]; /-> ⊢ |↑m + ↑n - 2 ^ 56 * (|v.1| + |v.2|)| ≤ 2 -/ fl [A.2, B.2]
  have lt : m + n < 2 ^ 63 := by fl [L, l]
  refine ⟨_, L, fun h => ?_⟩
  --> h : 0 < ↑m + ↑n  ⊢ ∃ j, |(s + 2 * ↑j) * 2 ^ 52 - ↑x| ≤ 2 + (2 ^ 56 / (↑m + ↑n)) ^ 2
  rw [wadd_eq (by omega) (by omega), Nat.mod_eq_of_lt (a := m + n) (by omega)] at hx
  --> hx : x = wr_signed i (tr_ratio n (m + n)) / 64 % 2 ^ 53
  obtain ⟨N, c, D⟩ := dir_sig (p := sig a) (q := sig b) (neg_one_pow_eq_or ..) (neg_one_pow_eq_or ..) h
  --> N : l1 (sig a * ↑m, sig b * ↑n) = ↑m + ↑n;  c : ℤ
  --> D : Dir (sig a * ↑m, sig b * ↑n) (sig a * sig b * ↑n / (↑m + ↑n) + 2 * ↑c)
  obtain ⟨j, k⟩ := D.near d
  --> j : ℤ
  --> k : |s + 2 * ↑j - (sig a * sig b * ↑n / (↑m + ↑n) + 2 * ↑c)| * (l1 (sig a * ↑m, sig b * ↑n) * l1 v) ≤ 2 * |wedge (sig a * ↑m, sig b * ↑n) v|
  grw [show |wedge (sig a * m, sig b * n) v| ≤ l1 v by dsimp [wedge, l1]; fl [mul_abs A.1 (le_refl |v.2|), mul_abs B.1 (le_refl |v.1|)], ← mul_assoc,
    mul_le_mul_iff_left₀ (l1_pos d.ne_zero), N, ← le_div_iff₀ h] at k
  --> k : |s + 2 * ↑j - (sig a * sig b * ↑n / (↑m + ↑n) + 2 * ↑c)| ≤ 2 / (↑m + ↑n)
  have ⟨e, r⟩ := ratio_spec (z := 2 ^ 56 / (m + n)) le_add_self lt (by push_cast; /-> ⊢ 2 ^ 56 / (↑m + ↑n) * (↑m + ↑n) = 2 ^ 56 -/ field)
  --> e : tr_ratio n (m + n) < 2 ^ 64
  --> r : |↑(tr_ratio n (m + n)) - 4 * ↑n * (2 ^ 56 / (↑m + ↑n))| ≤ 1 + 4 * (2 ^ 56 / (↑m + ↑n)) + 16 * (2 ^ 56 / (↑m + ↑n)) ^ 2
  generalize tr_ratio _ _ = R at *
  --> R : ℕ;  hx : x = wr_signed i R / 64 % 2 ^ 53;  e : R < 2 ^ 64
  --> r : |↑R - 4 * ↑n * (2 ^ 56 / (↑m + ↑n))| ≤ 1 + 4 * (2 ^ 56 / (↑m + ↑n)) + 16 * (2 ^ 56 / (↑m + ↑n)) ^ 2
  obtain ⟨u, w⟩ := (w.copy e).mod |> (sig_xor w ▸ ·)
  --> u : ℤ;  w : |sig a * sig b * ↑R - ↑(wr_signed i R) - ↑u * 2 ^ 64| ≤ 0
  generalize (m + n : ℝ) = z at k r ⊢
  --> z : ℝ;  k : |s + 2 * ↑j - (sig a * sig b * ↑n / z + 2 * ↑c)| ≤ 2 / z
  --> r : |↑R - 4 * ↑n * (2 ^ 56 / z)| ≤ 1 + 4 * (2 ^ 56 / z) + 16 * (2 ^ 56 / z) ^ 2
  --> ⊢ ∃ j, |(s + 2 * ↑j) * 2 ^ 52 - ↑x| ≤ 2 + (2 ^ 56 / z) ^ 2
  exact ⟨j - c - 32 * u - (wr_signed i R / 64 / 2 ^ 53 : ℕ), by rw [Int.cast_sub, Int.cast_natCast]; /-> ⊢ |(s + 2 * (↑(j - c - 32 * u) - ↑(wr_signed i R / 64 / 2 ^ 53))) * 2 ^ 52 - ↑x| ≤ 2 + (2 ^ 56 / z) ^ 2 -/ fl [hx, k, w, mul_abs (abs_sig a) (mul_abs (abs_sig b) r), sq_nonneg (2 ^ 56 / z - 1)]⟩

def lip (o : ℕ) : ℝ := |tr_entry o 0 0| + |tr_entry o 0 1| + (|tr_entry o 1 0| + |tr_entry o 1 1|)

def Low (o y e n : ℕ) : Prop := ∀ s, |s * 2 ^ 52 - y| ≤ e → n ≤ 2 ^ 11 * Dw (wd o) s

theorem At.low (h : At y e s) (k : Low o y e n) : n ≤ 2 ^ 11 * Dw (wd o) s := h.elim fun j h => per_add (Dw_per _) s j ▸ k _ h

theorem low_of {L : ℝ} (h : a ≤ 2 ^ 56 * L + b) (p : 0 < L) : ((a - b) / 2 ^ 45 : ℕ) ≤ 2 ^ 11 * L := by
  rcases le_total a b with k | k
  --> k : a ≤ b
  exacts [by simp [k, p.le], by fl [h]]

variable [Has.tr_step] (h0 : 0 < o) (ho : o < 256)
include ho

theorem lip_le : lip o ≤ 144 := by unfold lip; /-> ⊢ |tr_entry o 0 0| + |tr_entry o 0 1| + (|tr_entry o 1 0| + |tr_entry o 1 1|) ≤ 144 -/ linarith [Has.tr_base.norm o ho 0 two_pos, Has.tr_base.norm o ho 1 one_lt_two]

theorem coord_spec (hi : i < 2) (hy : y < 2 ^ 53) {m : ℝ} (e : m = tr_entry o i 0 * (vec (y / 2 ^ 52)).1 + tr_entry o i 1 * (vec (y / 2 ^ 52)).2) :
    Ap (tr_coord o i y) (2 ^ 56 * m) 1 ∧ Ap (tr_lead o i y) (2 ^ 56 * m) ((|tr_entry o i 0| + |tr_entry o i 1|) * (2 ^ 36 + 2 ^ 14)) := by
  have hk : tr_line o i y = 4 * o + y / 2 ^ 52 * 2 + i := by rw [tr_line]; /-> ⊢ op__wadd (op__wshl1 (op__wadd (op__wshl1 o) (y / 2 ^ 52))) i = 4 * o + y / 2 ^ 52 * 2 + i -/ wr Wr.nat_eq [ho, hi, hy]
  rw [tr_coord, tr_lead, wadd_eq (b := 1024) (by omega) (by omega), Nat.mod_eq_of_lt (b := 2 ^ 64) (by omega)]
  --> ⊢ Ap (op__wsub (op__wadd (wr_mul (tr_lin (tr_line o i y)) (op__wsub (op__wshl2 (op__wshl4 (op__wshl16 (y / 2 ^ 32)))) 1)) (wr_mul (tr_slope (tr_line o i y)) (y % 2 ^ 32 + 1024) / 1024)) (op__wshl1 (op__wshl2 (op__wshl8 (y % 2 ^ 32 + 1024))))) (2 ^ 56 * m) 1 ∧ Ap (wr_mul (tr_lin (tr_line o i y)) (op__wsub (op__wshl2 (op__wshl4 (op__wshl16 (y / 2 ^ 32)))) 1)) (2 ^ 56 * m) …
  generalize tr_line o i y = k at *
  --> k : ℕ;  hk : k = 4 * o + y / 2 ^ 52 * 2 + i
  --> ⊢ Ap (op__wsub (op__wadd (wr_mul (tr_lin k) …) (wr_mul (tr_slope k) (y % 2 ^ 32 + 1024) / 1024)) …) (2 ^ 56 * m) 1 ∧ Ap (wr_mul (tr_lin k) …) (2 ^ 56 * m) …
  have ⟨l, z, a, b⟩ := Has.tr_step.lin k (by omega)
  --> l : tr_lin k / 2 ^ 63 < 2;  z : tr_intercept k % 2 ^ 42 = 0
  --> a : ↑(tr_slope k) = ↑(2 ^ 21) + ↑(2 ^ 14) * ((1 - ↑(k / 2 % 2 * 2)) * tr_entry (k / 4) (k % 2) 1 - tr_entry (k / 4) (k % 2) 0)
  --> b : ↑(tr_intercept k) = ↑(2 ^ 63) + ↑(2 ^ 56) * (tr_entry (k / 4) (k % 2) 0 + ↑(k / 2 % 2 * 2) * tr_entry (k / 4) (k % 2) 1)
  rw [show k / 4 = o by omega, show k % 2 = i by omega, show k / 2 % 2 = y / 2 ^ 52 by omega] at a b
  --> a : ↑(tr_slope k) = ↑(2 ^ 21) + ↑(2 ^ 14) * ((1 - ↑(y / 2 ^ 52 * 2)) * tr_entry o i 1 - tr_entry o i 0)
  --> b : ↑(tr_intercept k) = ↑(2 ^ 63) + ↑(2 ^ 56) * (tr_entry o i 0 + ↑(y / 2 ^ 52 * 2) * tr_entry o i 1)
  have ⟨f, g⟩ : tr_intercept k - 2 ^ 63 + (tr_slope k - 2 ^ 21) * y / 1024 = 2 ^ 56 * m ∧ |tr_slope k - 2 ^ 21| ≤ 2 ^ 14 * (|tr_entry o i 0| + |tr_entry o i 1|) := by
    have := And.intro (@abs_self (tr_entry o i 0)) (@abs_self (tr_entry o i 1))
    --> this : |tr_entry o i 0| ≤ |tr_entry o i 0| ∧ |tr_entry o i 1| ≤ |tr_entry o i 1|
    rw [a, b, e]
    --> ⊢ ↑(2 ^ 63) + ↑(2 ^ 56) * (tr_entry o i 0 + ↑(y / 2 ^ 52 * 2) * tr_entry o i 1) - 2 ^ 63 + (↑(2 ^ 21) + ↑(2 ^ 14) * ((1 - ↑(y / 2 ^ 52 * 2)) * tr_entry o i 1 - tr_entry o i 0) - 2 ^ 21) * ↑y / 1024 = 2 ^ 56 * (tr_entry o i 0 * (vec (↑y / 2 ^ 52)).1 + tr_entry o i 1 * (vec (↑y / 2 ^ 52)).2) ∧ |↑(2 ^ 21) + ↑(2 ^ 14) * ((1 - ↑(y / 2 ^ 52 * 2)) * tr_entry o i 1 - tr_entry o i 0) - 2 ^ 21| ≤ …
    rcases lt_or_ge y (2 ^ 52) with c | c
    --> c : y < 2 ^ 52
    · rw [vec_lo (by fl) (by fl [c]), Nat.div_eq_of_lt c]; dsimp only; /-> ⊢ ↑(2 ^ 63) + ↑(2 ^ 56) * (tr_entry o i 0 + ↑(0 * 2) * tr_entry o i 1) - 2 ^ 63 + (↑(2 ^ 21) + ↑(2 ^ 14) * ((1 - ↑(0 * 2)) * tr_entry o i 1 - tr_entry o i 0) - 2 ^ 21) * ↑y / 1024 = 2 ^ 56 * (tr_entry o i 0 * (1 - ↑y / 2 ^ 52) + tr_entry o i 1 * (↑y / 2 ^ 52)) ∧ |↑(2 ^ 21) + ↑(2 ^ 14) * ((1 - ↑(0 * 2)) * tr_entry o i 1 - tr_entry o i 0) - 2 ^ 21| ≤ … -/ fl [this]
    --> c : 2 ^ 52 ≤ y
    · rw [vec_hi (by fl [c]) (by fl [hy]), show y / 2 ^ 52 = 1 by omega]; dsimp only; /-> ⊢ ↑(2 ^ 63) + ↑(2 ^ 56) * (tr_entry o i 0 + ↑(1 * 2) * tr_entry o i 1) - 2 ^ 63 + (↑(2 ^ 21) + ↑(2 ^ 14) * ((1 - ↑(1 * 2)) * tr_entry o i 1 - tr_entry o i 0) - 2 ^ 21) * ↑y / 1024 = 2 ^ 56 * (tr_entry o i 0 * (1 - ↑y / 2 ^ 52) + tr_entry o i 1 * (2 - ↑y / 2 ^ 52)) ∧ |↑(2 ^ 21) + ↑(2 ^ 14) * ((1 - ↑(1 * 2)) * tr_entry o i 1 - tr_entry o i 0) - 2 ^ 21| ≤ … -/ fl [this]
  clear hk
  have s : tr_slope k < 2 ^ 32 := by rw [tr_slope]; /-> ⊢ op__wadd (tr_lin k) (2 ^ 21) % 2 ^ 32 < 2 ^ 32 -/ fl
  replace l : tr_lin k < 2 ^ 64 := by omega
  obtain ⟨n, w⟩ := (show Wr (tr_intercept k) (tr_slope k - tr_lin k + (2 ^ 63 - 2 ^ 21)) by rw [tr_intercept]; wr Wr.of []).mod
  --> n : ℤ;  w : |↑(tr_slope k) - ↑(tr_lin k) + (2 ^ 63 - 2 ^ 21) - ↑(tr_intercept k) - ↑n * 2 ^ 64| ≤ 0
  have p := ((((Wr.nat l).shift n).of (y := tr_slope k - 2 ^ 21 + 2 ^ 63 - 2 ^ 42 * (tr_intercept k / 2 ^ 42 : ℕ)) (by fl [w, z])).mul
    ((@Wr.nat (y / 2 ^ 32) (by omega)).s16.s4.s2.sub (@Wr.nat 1 (by omega)))).shift (((tr_intercept k / 2 ^ 42 : ℕ) - 2 ^ 21) * (y / 2 ^ 32 : ℕ))
  --> p : Wr (wr_mul (tr_lin k) (op__wsub (op__wshl2 (op__wshl4 (op__wshl16 (y / 2 ^ 32)))) 1)) ((↑(tr_slope k) - 2 ^ 21 + 2 ^ 63 - 2 ^ 42 * ↑(tr_intercept k / 2 ^ 42)) * (↑(y / 2 ^ 32) * 2 ^ 16 * 2 ^ 4 * 2 ^ 2 - ↑1) + ↑((↑(tr_intercept k / 2 ^ 42) - 2 ^ 21) * ↑(y / 2 ^ 32)) * 2 ^ 64)
  simp only [Int.cast_mul, Int.cast_sub, Int.cast_natCast] at p
  --> p : Wr … (… + (↑(tr_intercept k / 2 ^ 42) - ↑(2 ^ 21)) * ↑(y / 2 ^ 32) * 2 ^ 64)
  have d := congrArg (tr_slope k * ·) (y.div_add_mod (2 ^ 32))
  --> d : tr_slope k * (2 ^ 32 * (y / 2 ^ 32) + y % 2 ^ 32) = tr_slope k * y
  replace g := mul_abs g (show |(y % 2 ^ 32 + 1024 : ℕ)| ≤ 2 ^ 32 + 1024 by fl)
  --> g : |(↑(tr_slope k) - 2 ^ 21) * ↑(y % 2 ^ 32 + 1024)| ≤ … * (2 ^ 32 + 1024)
  have L : |tr_entry o i 0| + |tr_entry o i 1| ≤ 144 := (lip_le ho).trans' (by interval_cases i <;> simp [lip, add_nonneg])
  have q : tr_slope k * (y % 2 ^ 32 + 1024) < 2 ^ 64 := by grw [L] at g; /-> g : |(↑(tr_slope k) - 2 ^ 21) * ↑(y % 2 ^ 32 + 1024)| ≤ 2 ^ 14 * 144 * (2 ^ 32 + 1024) -/ fl [g]
  rw [(Wr.times (tr_slope k) _).nat_eq (b := tr_slope k * (y % 2 ^ 32 + 1024)) (by fl [q])]
  --> ⊢ Ap (op__wsub (op__wadd … (tr_slope k * (y % 2 ^ 32 + 1024) / 1024)) …) (2 ^ 56 * m) 1 ∧ …
  exact ⟨by wr Ap.mk [f, z, d], p, by fl [f, z, d, g]⟩

include h0

theorem image_spec (hy : y < 2 ^ 53) : (tr_len o y < 2 ^ 64 ∧ tr_len o y ≤ 2 ^ 56 * Dw (wd o) (y / 2 ^ 52) + lip o * (2 ^ 36 + 2 ^ 14)) ∧
    ∃ n, |n - 2 ^ 56 * Dw (wd o) (y / 2 ^ 52)| ≤ 2 ∧ (0 < n → ∃ j : ℤ, |(Tw (wd o) (y / 2 ^ 52) + 2 * j) * 2 ^ 52 - tr_image o y| ≤ 2 + (2 ^ 56 / n) ^ 2) := by
  have l := (l1_act_le h0 ho (vec (y / 2 ^ 52))).trans_eq (by rw [l1_vec, mul_one])
  --> l : l1 (act (wd o) (vec (↑y / 2 ^ 52))) ≤ 72
  have e := Prod.ext_iff.1 (act_entry h0 ho (vec (y / 2 ^ 52)))
  --> e : (act (wd o) (vec (↑y / 2 ^ 52))).1 = (tr_entry o 0 0 * (vec (↑y / 2 ^ 52)).1 + tr_entry o 0 1 * (vec (↑y / 2 ^ 52)).2, tr_entry o 1 0 * (vec (↑y / 2 ^ 52)).1 + tr_entry o 1 1 * (vec (↑y / 2 ^ 52)).2).1 ∧ (act (wd o) (vec (↑y / 2 ^ 52))).2 = (tr_entry o 0 0 * (vec (↑y / 2 ^ 52)).1 + tr_entry o 0 1 * (vec (↑y / 2 ^ 52)).2, tr_entry o 1 0 * (vec (↑y / 2 ^ 52)).1 + tr_entry o 1 1 * (vec (↑y / 2 ^ 52)).2).2
  have ⟨a, p⟩ := coord_spec ho two_pos hy e.1; have ⟨b, q⟩ := coord_spec ho one_lt_two hy e.2
  --> a : Ap (tr_coord o 0 y) (2 ^ 56 * (act (wd o) (vec (↑y / 2 ^ 52))).1) 1
  --> p : Ap (tr_lead o 0 y) (2 ^ 56 * (act (wd o) (vec (↑y / 2 ^ 52))).1) ((|tr_entry o 0 0| + |tr_entry o 0 1|) * (2 ^ 36 + 2 ^ 14))
  --> b : Ap (tr_coord o 1 y) (2 ^ 56 * (act (wd o) (vec (↑y / 2 ^ 52))).2) 1
  --> q : Ap (tr_lead o 1 y) (2 ^ 56 * (act (wd o) (vec (↑y / 2 ^ 52))).2) ((|tr_entry o 1 0| + |tr_entry o 1 1|) * (2 ^ 36 + 2 ^ 14))
  refine ⟨?_, dir_spec ((dir_vec _).act _) l a b ?_ (by rw [tr_image])⟩
  swap; have := a.lt; have := b.lt; /-> this✝ : tr_coord o 0 y < 2 ^ 64;  this : tr_coord o 1 y < 2 ^ 64  ⊢ Wr (op__wadd (op__wshl1 (op__wshl2 (op__wshl4 (op__wshl8 (op__wshl16 (op__wshl32 (tr_coord o 0 y / 2 ^ 63))))))) (tr_coord o 1 y)) ↑(tr_coord o 0 y / 2 ^ 63 * 2 ^ 63 + tr_coord o 1 y) -/ wr Wr.of []
  --> ⊢ tr_len o y < 2 ^ 64 ∧ ↑(tr_len o y) ≤ 2 ^ 56 * Dw (wd o) (↑y / 2 ^ 52) + lip o * (2 ^ 36 + 2 ^ 14)
  rw [tr_len, wadd_eq, Dw, lip]; rotate_left; fl [(Wr.nat p.lt).centre.1]; /-> ⊢ wr_abs (tr_lead o 1 y) < 2 ^ 64 -/ fl [(Wr.nat q.lt).centre.1]
  --> ⊢ (wr_abs (tr_lead o 0 y) + wr_abs (tr_lead o 1 y)) % 2 ^ 64 < 2 ^ 64 ∧ ↑((wr_abs (tr_lead o 0 y) + wr_abs (tr_lead o 1 y)) % 2 ^ 64) ≤ 2 ^ 56 * l1 (act (wd o) (vec (↑y / 2 ^ 52))) + (|tr_entry o 0 0| + |tr_entry o 0 1| + (|tr_entry o 1 0| + |tr_entry o 1 1|)) * (2 ^ 36 + 2 ^ 14)
  have f {a x e} (h : Ap a (2 ^ 56 * x) e) (k : |x| ≤ 72) : |wr_abs a - 2 ^ 56 * (|x|)| ≤ e := by
    obtain ⟨w, h⟩ := h; /-> w : Wr a x✝;  h : |2 ^ 56 * x - x✝| ≤ e -/ simpa using w.abs_near ⟨h, by fl [k]⟩
  rw [l1]; /-> ⊢ … ∧ … ≤ 2 ^ 56 * (|(act (wd o) (vec (↑y / 2 ^ 52))).1| + |(act (wd o) (vec (↑y / 2 ^ 52))).2|) + … -/ fl [f p (l.trans' (by simp [l1])), f q (l.trans' (by simp [l1]))]

theorem len_le (hy : y < 2 ^ 53) (hs : s ∈ Set.Icc 0 2) (h : |s * 2 ^ 52 - y| ≤ u) : tr_len o y ≤ 2 ^ 56 * Dw (wd o) s + lip o * (16 * u + 2 ^ 36) + 2 ^ 22 := by
  have a : |(vec s - vec (y / 2 ^ 52)).1| ≤ u / 2 ^ 52 ∧ |(vec s - vec (y / 2 ^ 52)).2| ≤ u / 2 ^ 52 := by
    rw [vec_eq hs.1 hs.2, vec_eq (by fl) (by fl [hy])]; dsimp
    --> ⊢ |1 - s - (1 - ↑y / 2 ^ 52)| ≤ u / 2 ^ 52 ∧ |1 - |1 - s| - (1 - |1 - ↑y / 2 ^ 52|)| ≤ u / 2 ^ 52
    have : |1 - s - (1 - y / 2 ^ 52)| ≤ u / 2 ^ 52 := by fl [h]
    fl [this, (abs_abs_sub_abs_le ..).trans this]
  have k : |Dw (wd o) s - Dw (wd o) (y / 2 ^ 52)| ≤ lip o * (u / 2 ^ 52) := by
    grw [Dw, Dw, abs_l1_sub, act_entry h0 ho, act_entry h0 ho, lip, add_mul]
    --> ⊢ l1 ((tr_entry o 0 0 * (vec s).1 + tr_entry o 0 1 * (vec s).2, tr_entry o 1 0 * (vec s).1 + tr_entry o 1 1 * (vec s).2) - (tr_entry o 0 0 * (vec (↑y / 2 ^ 52)).1 + tr_entry o 0 1 * (vec (↑y / 2 ^ 52)).2, tr_entry o 1 0 * (vec (↑y / 2 ^ 52)).1 + tr_entry o 1 1 * (vec (↑y / 2 ^ 52)).2)) ≤ (|tr_entry o 0 0| + |tr_entry o 0 1|) * (u / 2 ^ 52) + (|tr_entry o 1 0| + |tr_entry o 1 1|) * (u / 2 ^ 52)
    have m (i) := And.intro (mul_abs (le_refl |tr_entry o i 0|) a.1) (mul_abs (le_refl |tr_entry o i 1|) a.2)
    --> m : ∀ (i : ℕ), |tr_entry o i 0 * (vec s - vec (↑y / 2 ^ 52)).1| ≤ |tr_entry o i 0| * (u / 2 ^ 52) ∧ |tr_entry o i 1 * (vec s - vec (↑y / 2 ^ 52)).2| ≤ |tr_entry o i 1| * (u / 2 ^ 52)
    apply add_le_add <;> dsimp at m ⊢ <;> fl [m 0, m 1]
  fl [k, (image_spec h0 ho hy).1, lip_le ho]

theorem least_low (hy : y < 2 ^ 53) (k : tr_vague y e = 0) : Low o y e (tr_least o y e) := fun s h => by
  --> ⊢ ↑(tr_least o y e) ≤ 2 ^ 11 * Dw (wd o) s
  rw [vague_iff] at k
  --> k : e < y % 2 ^ 39 ∧ e + y % 2 ^ 39 < 2 ^ 39
  rw [tr_least, wr_monus_eq (image_spec h0 ho hy).1.1 (by omega)]
  --> ⊢ ↑((tr_len o y - (e % 2 ^ 39 * 4096 + 145 * 2 ^ 36)) / 2 ^ 45) ≤ 2 ^ 11 * Dw (wd o) s
  refine low_of ?_ (Dw_pos ..)
  --> ⊢ ↑(tr_len o y) ≤ 2 ^ 56 * Dw (wd o) s + ↑(e % 2 ^ 39 * 4096 + 145 * 2 ^ 36)
  grw [len_le h0 ho hy (by fl [h, show e ≤ y ∧ y + e ≤ 2 ^ 53 by omega]) h, lip_le ho, Nat.mod_eq_of_lt (by omega)]
  --> ⊢ 2 ^ 56 * Dw (wd o) s + 144 * (16 * ↑e + 2 ^ 36) + 2 ^ 22 ≤ 2 ^ 56 * Dw (wd o) s + ↑(e * 4096 + 145 * 2 ^ 36)
  fl

theorem At.grow (h : At y e s) (hy : y < 2 ^ 53) (he : e < 2 ^ 39) (hn : n ≠ 0) (k : Low o y e n) : At (tr_image o y) (tr_grow e n) (Tw (wd o) s) := by
  obtain ⟨i, h⟩ := h
  --> i : ℤ;  h : |(s + 2 * ↑i) * 2 ^ 52 - ↑y| ≤ ↑e
  have ⟨L, l, m⟩ := (image_spec h0 ho hy).2
  --> L : ℝ;  l : |L - 2 ^ 56 * Dw (wd o) (↑y / 2 ^ 52)| ≤ 2
  --> m : 0 < L → ∃ j, |(Tw (wd o) (↑y / 2 ^ 52) + 2 * ↑j) * 2 ^ 52 - ↑(tr_image o y)| ≤ 2 + (2 ^ 56 / L) ^ 2
  replace l : n * 2 ^ 45 / 1.1 ≤ L := by fl [l, k (y / 2 ^ 52) (by simp), Nat.pos_of_ne_zero hn]
  have : 0 < L := l.trans_lt' (by positivity)
  obtain ⟨j, m⟩ := m this
  --> j : ℤ;  m : |(Tw (wd o) (↑y / 2 ^ 52) + 2 * ↑j) * 2 ^ 52 - ↑(tr_image o y)| ≤ 2 + (2 ^ 56 / L) ^ 2
  grw [← l, show (2 ^ 56 / (n * 2 ^ 45 / 1.1) : ℝ) ^ 2 = 1.21 * (2 ^ 22 / (n * n)) by field] at m
  --> m : |(Tw (wd o) (↑y / 2 ^ 52) + 2 * ↑j) * 2 ^ 52 - ↑(tr_image o y)| ≤ 2 + 1.21 * (2 ^ 22 / (↑n * ↑n))
  have a := (der_Tw (wd o)).lip (a := (y - e) / 2 ^ 52) (b := (y + e) / 2 ^ 52) (C := 2 ^ 22 / (n * n)) (x := y / 2 ^ 52) (y := s + 2 * i)
    (fun x h => by
      --> x : ℝ;  h : x ∈ Set.Ioo ((↑y - ↑e) / 2 ^ 52) ((↑y + ↑e) / 2 ^ 52)
      --> ⊢ |dTw (wd o) x| ≤ 2 ^ 22 / (↑n * ↑n)
      have := Dw_pos (wd o) x
      --> this : 0 < Dw (wd o) x
      rw [dTw, abs_of_pos, div_le_div_iff₀] <;> try positivity
      --> ⊢ 1 * (↑n * ↑n) ≤ 2 ^ 22 * Dw (wd o) x ^ 2
      fl [mul_self_le_mul_self n.cast_nonneg (k x (by fl [h.1, h.2]))])
    (by rw [Set.mem_Icc]; fl) (by rw [Set.mem_Icc]; /-> ⊢ (↑y - ↑e) / 2 ^ 52 ≤ s + 2 * ↑i ∧ s + 2 * ↑i ≤ (↑y + ↑e) / 2 ^ 52 -/ fl [h])
  --> a : |Tw (wd o) (s + 2 * ↑i) - Tw (wd o) (↑y / 2 ^ 52)| ≤ 2 ^ 22 / (↑n * ↑n) * |s + 2 * ↑i - ↑y / 2 ^ 52|
  grw [Tw_add, show |s + 2 * i - y / 2 ^ 52| ≤ e / 2 ^ 52 by fl [h]] at a
  --> a : |Tw (wd o) s + 2 * ↑i - Tw (wd o) (↑y / 2 ^ 52)| ≤ 2 ^ 22 / (↑n * ↑n) * (↑e / 2 ^ 52)
  have f := div_fact ((e + 2) * 2 ^ 22) (n * n)
  --> f : ↑((e + 2) * 2 ^ 22 / (n * n)) ≤ ↑((e + 2) * 2 ^ 22) / ↑(n * n) ∧ ↑((e + 2) * 2 ^ 22) / ↑(n * n) < ↑((e + 2) * 2 ^ 22 / (n * n)) + 1
  rw [tr_grow, Nat.mod_eq_of_lt he]
  --> ⊢ At (tr_image o y) ((e + 2) * 2 ^ 22 / (n * n) + 3) (Tw (wd o) s)
  generalize (e + 2) * _ / _ = q at *
  --> q : ℕ;  f : ↑q ≤ ↑((e + 2) * 2 ^ 22) / ↑(n * n) ∧ ↑((e + 2) * 2 ^ 22) / ↑(n * n) < ↑q + 1
  --> ⊢ At (tr_image o y) (q + 3) (Tw (wd o) s)
  push_cast [div_eq_mul_inv _ (n * n : ℝ)] at a m f
  --> a : |Tw (wd o) s + 2 * ↑i - Tw (wd o) (↑y / 2 ^ 52)| ≤ 2 ^ 22 * (↑n * ↑n)⁻¹ * (↑e / 2 ^ 52)
  --> m : |(Tw (wd o) (↑y / 2 ^ 52) + 2 * ↑j) * 2 ^ 52 - ↑(tr_image o y)| ≤ 2 + 1.21 * (2 ^ 22 * (↑n * ↑n)⁻¹)
  --> f : ↑q ≤ (↑e + 2) * 4194304 * (↑n * ↑n)⁻¹ ∧ (↑e + 2) * 4194304 * (↑n * ↑n)⁻¹ < ↑q + 1
  exact ⟨i + j, by fl [a, m, f, show (0 : ℝ) ≤ (n * n : ℝ)⁻¹ by positivity]⟩

end
end Tr
end

section -- Trial.Rows
/-! The word sampler: `pick` gives the code `c` with probability `Q c / 2 ^ len c`, and `Q` is at least a multiple of `1 / Dw`. -/

namespace Tr
noncomputable section
open Numerics Fx Geo Lyap RealAbs Finset Chance
open scoped ENNReal

variable {c o r i n e x Y : ℕ} {y : ℝ}

def below (o : ℕ) (y : ℝ) : ℕ := 2 ^ 14 + row (Tw (wd o) y)

theorem below_lt : below o y < 2 ^ 15 := Nat.add_lt_add_left (row_lt _) _

def Within (i : ℕ) (y : ℝ) : Prop := ∃ j : ℤ, |8192 * (y + 2 * j) - (i % 2 ^ 14 : ℕ) - 0.5| ≤ 0.5

theorem within_below : Within (below o y) (Tw (wd o) y) :=
  ⟨-turn (Tw (wd o) y), by
    --> ⊢ |8192 * (Tw (wd o) y + 2 * ↑(-turn (Tw (wd o) y))) - ↑(below o y % 2 ^ 14) - 0.5| ≤ 0.5
    rw [below, Nat.add_mod_left, Nat.mod_eq_of_lt (b := 2 ^ 14) (row_lt _)]; /-> ⊢ |8192 * (Tw (wd o) y + 2 * ↑(-turn (Tw (wd o) y))) - ↑(row (Tw (wd o) y)) - 0.5| ≤ 0.5 -/ fl [row_spec (Tw (wd o) y), red_add_turn (Tw (wd o) y)]⟩

theorem within_mirror : Within (tr_mirror (row y)) (1 - y) := by
  have := row_lt y
  --> this : row y < 16384
  obtain ⟨j, k⟩ : ∃ j, tr_mirror (row y) % 2 ^ 14 + row y = 8191 + 16384 * j := ⟨row y / 8192, by unfold tr_mirror; /-> ⊢ (3 * 2 ^ 13 - 1 - row y) % 2 ^ 14 % 2 ^ 14 + row y = 8191 + 16384 * (row y / 8192) -/ omega⟩
  exact ⟨turn y + j, by fl [k, row_spec y, red_add_turn y]⟩

theorem mirror_lt : tr_mirror c < 2 ^ 15 := by unfold tr_mirror; /-> ⊢ (3 * 2 ^ 13 - 1 - c) % 2 ^ 14 < 2 ^ 15 -/ omega

def wt (c o : ℕ) : ℝ := tr_weight c o / 16384

def Q (i : ℕ) (y : ℝ) (c : ℕ) : ℝ := wt i (first c) * if c < 128 then 1 else Q (below (first c) y) (Tw (wd (first c)) y) (c / 128)

def link (o c : ℕ) : ℕ := if o < 128 then o else o % 128 + 128 * c

def chunk (i : ℕ) (r : ℕ) : ℕ := tr_slot i r % 256

def refill (u : ℝ) (r : ℕ) : ℕ := if 16384 ≤ r then r else 2 ^ 56 + rnd u (2 ^ 56)

def pick : ℕ → ℕ → ℝ → ℕ → (ℕ → ℝ) → ℕ
  | 0, _, _, _, _ => 1
  | N + 1, i, y, r, ω =>
    let r := refill (ω 0) r
    let o := chunk i r
    link o (pick N (below o y) (Tw (wd o) y) (r / 16384) fun i => ω (i + 1))

def pickAvg : ℕ → ℕ → ℝ → (ℕ → ℝ) → ℝ
  | 0, _, _, g => g 1
  | N + 1, i, y, g => (∑ r ∈ range 16384, pickAvg N (below (chunk i r) y) (Tw (wd (chunk i r)) y) fun c => g (link (chunk i r) c)) / 16384

theorem chunk_lt : chunk i r < 256 := Nat.mod_lt _ (by simp)

theorem first_link (ho : o < 256) (hc : 0 < c) : first (link o c) = o := by unfold first link; /-> ⊢ min (if o < 128 then o else o % 128 + 128 * c) ((if o < 128 then o else o % 128 + 128 * c) % 128 + 128) = o -/ split_ifs <;> omega

theorem Q_link (ho : o < 256) (hc : 0 < c) :
    Q i y (link o c) = wt i o * if o < 128 then 1 else Q (below o y) (Tw (wd o) y) c := by
  rw [Q, first_link ho hc, link]
  --> ⊢ (wt i o * if (if o < 128 then o else o % 128 + 128 * c) < 128 then 1 else Q (below o y) (Tw (wd o) y) ((if o < 128 then o else o % 128 + 128 * c) / 128)) = …
  split_ifs <;> first | rfl | omega | (congr 2; omega)

theorem Q_nonneg (i : ℕ) (y : ℝ) (c : ℕ) : 0 ≤ Q i y c := by
  fun_induction Q with | _ _ _ _ ih
  --> ih : ¬c✝ < 128 → 0 ≤ Q (below (first c✝) y✝) (Tw (wd (first c✝)) y✝) (c✝ / 128)
  --> ⊢ 0 ≤ wt i✝ (first c✝) * if c✝ < 128 then 1 else Q (below (first c✝) y✝) (Tw (wd (first c✝)) y✝) (c✝ / 128)
  exact mul_nonneg (by unfold wt; positivity) (by split_ifs <;> simp [*])

theorem refill_eq (d : Draw) (j r : ℕ) : tr_refill d j r = refill (uniform d j) r := by unfold tr_refill refill; rw [randint_eq]; /-> ⊢ (if 2 ^ 14 ≤ r then r else 2 ^ 56 + rnd (uniform d j) (2 ^ 56)) = if 16384 ≤ r then r else 2 ^ 56 + rnd (uniform d j) (2 ^ 56) -/ rfl

theorem le_top (base : ℕ) (h : x ≤ e ∨ ∃ k < n, x = tr_pot (base + (c + k) % 2 ^ 14)) : x ≤ tr_top n base c e := by
  induction n generalizing c e <;> rw [tr_top]
  --> h : x ≤ e ∨ ∃ k < 0, x = tr_pot (base + (c + k) % 2 ^ 14)
  --> ⊢ x ≤ if 0 = 0 then e else tr_top (0 - 1) base (c + 1) (max e (tr_pot (base + c % 2 ^ 14)))
  case zero => simpa using h
  --> a✝ : ∀ {c e : ℕ}, (x ≤ e ∨ ∃ k < n✝, x = tr_pot (base + (c + k) % 2 ^ 14)) → x ≤ tr_top n✝ base c e
  --> h : x ≤ e ∨ ∃ k < n✝ + 1, x = tr_pot (base + (c + k) % 2 ^ 14)
  --> ⊢ x ≤ if n✝ + 1 = 0 then e else tr_top (n✝ + 1 - 1) base (c + 1) (max e (tr_pot (base + c % 2 ^ 14)))
  case succ n ih =>
    --> ih : ∀ {c e : ℕ}, (x ≤ e ∨ ∃ k < n, x = tr_pot (base + (c + k) % 2 ^ 14)) → x ≤ tr_top n base c e
    --> h : x ≤ e ∨ ∃ k < n + 1, x = tr_pot (base + (c + k) % 2 ^ 14)
    --> ⊢ x ≤ if n + 1 = 0 then e else tr_top (n + 1 - 1) base (c + 1) (max e (tr_pot (base + c % 2 ^ 14)))
    refine ih ?_
    --> ⊢ x ≤ max e (tr_pot (base + c % 2 ^ 14)) ∨ ∃ k < n, x = tr_pot (base + (c + 1 + k) % 2 ^ 14)
    rcases h with h | ⟨_ | k, l, rfl⟩
    --> h : x ≤ e
    exacts [by simp [h], by simp, .inr ⟨k, by omega, by ac_rfl⟩]

theorem le_need : r ≤ tr_need n o x e r := by
  induction n generalizing x r <;> rw [tr_need]
  case zero => exact le_max_left ..
  --> a✝ : ∀ {r x : ℕ}, r ≤ tr_need n✝ o x e r  ⊢ (long)
  case succ n ih => exact (le_max_left ..).trans ih

theorem cast_lip (o : ℕ) : tr_lip o = 2 ^ 16 * lip o := by
  simp only [tr_lip, Nat.cast_sum, Nat.cast_add, cast_tsub, ← neg_sub _ ((2 ^ 23 : ℕ) : ℝ), max_zero_add_max_neg_zero_eq_abs_self]
  --> ⊢ ∑ x ∈ range 2, ∑ x_1 ∈ range 2, |↑(tr_mat o x x_1) - ↑(2 ^ 23)| = 2 ^ 16 * lip o
  norm_num [sum_range_succ, lip, tr_entry, abs_div]; /-> ⊢ |↑(tr_mat o 0 0) - 8388608| + |↑(tr_mat o 0 1) - 8388608| + (|↑(tr_mat o 1 0) - 8388608| + |↑(tr_mat o 1 1) - 8388608|) = 65536 * (|↑(tr_mat o 0 0) - 8388608| / 65536 + |↑(tr_mat o 0 1) - 8388608| / 65536 + (|↑(tr_mat o 1 0) - 8388608| / 65536 + |↑(tr_mat o 1 1) - 8388608| / 65536)) -/ ring

theorem slot_eq (i r : ℕ) : tr_bucket (i * 256 + r / 64 % 256) / 2 ^ 57 ≤ 64 ∧ tr_slot i r =
    tr_tag i (if r % 64 < tr_bucket (i * 256 + r / 64 % 256) / 2 ^ 57 then r / 64 % 256 else tr_bucket (i * 256 + r / 64 % 256) / 2 ^ 28 % 256) := by
  have l (o) : tr_tag i (o % 256) < 2 ^ 28 ∧ tr_tag i (o % 256) % 256 = o % 256 := by unfold tr_tag; /-> ⊢ tr_weight i (o % 256) % 2 ^ 20 * 256 + o % 256 < 2 ^ 28 ∧ (tr_weight i (o % 256) % 2 ^ 20 * 256 + o % 256) % 256 = o % 256 -/ omega
  have b := tr_bucket.eq_def (i * 256 + r / 64 % 256)
  --> b : tr_bucket (i * 256 + r / 64 % 256) = have z := tr_alias ((i * 256 + r / 64 % 256) % 2 ^ 23); (min (z % 128) 64 * 2 ^ 29 + tr_tag ((i * 256 + r / 64 % 256) / 256) (z / 128 % 256)) * 2 ^ 28 + tr_tag ((i * 256 + r / 64 % 256) / 256) ((i * 256 + r / 64 % 256) % 256)
  rw [show (i * 256 + r / 64 % 256) / 256 = i by omega, Nat.mul_add_mod', Nat.mod_mod] at b
  --> b : tr_bucket (i * 256 + r / 64 % 256) = have z := …; (min (z % 128) 64 * 2 ^ 29 + tr_tag i (z / 128 % 256)) * 2 ^ 28 + tr_tag i (r / 64 % 256)
  unfold tr_slot
  --> ⊢ … ∧ (have word := tr_bucket (i * 256 + r / 64 % 256); min (r % 64 * 2 ^ 29 + 2 ^ 28 + word % 2 ^ 28) (word / 2 ^ 28) % 2 ^ 28) = …
  dsimp only at b ⊢
  --> b : tr_bucket (i * 256 + r / 64 % 256) = (min (… % 128) 64 * 2 ^ 29 + tr_tag i (tr_alias ((i * 256 + r / 64 % 256) % 2 ^ 23) / 128 % 256)) * 2 ^ 28 + tr_tag i (r / 64 % 256)
  --> ⊢ … ∧ min (r % 64 * 2 ^ 29 + 2 ^ 28 + tr_bucket (i * 256 + r / 64 % 256) % 2 ^ 28) (tr_bucket (i * 256 + r / 64 % 256) / 2 ^ 28) % 2 ^ 28 = …
  generalize r / 64 = k, r % 64 = r, tr_bucket _ = w, tr_alias _ = z at *
  --> k w z : ℕ
  --> b : w = (min (z % 128) 64 * 2 ^ 29 + tr_tag i (z / 128 % 256)) * 2 ^ 28 + tr_tag i (k % 256)
  --> ⊢ w / 2 ^ 57 ≤ 64 ∧ min (r * 2 ^ 29 + 2 ^ 28 + w % 2 ^ 28) (w / 2 ^ 28) % 2 ^ 28 = tr_tag i (if r < w / 2 ^ 57 then k % 256 else w / 2 ^ 28 % 256)
  have := min_le_right (z % 128) 64; have := (l k).1; have := l (z / 128)
  --> this✝¹ : min (z % 128) 64 ≤ 64;  this✝ : tr_tag i (k % 256) < 2 ^ 28
  --> this : tr_tag i (z / 128 % 256) < 2 ^ 28 ∧ tr_tag i (z / 128 % 256) % 256 = z / 128 % 256
  generalize min (z % 128) 64 = t, z / 128 = z at *
  --> t : ℕ;  b : w = (t * 2 ^ 29 + tr_tag i (z % 256)) * 2 ^ 28 + tr_tag i (k % 256);  this✝ : t ≤ 64
  --> this : tr_tag i (z % 256) < 2 ^ 28 ∧ tr_tag i (z % 256) % 256 = z % 256
  have : w / 2 ^ 57 = t ∧ w / 2 ^ 28 = t * 2 ^ 29 + tr_tag i (z % 256) ∧ w % 2 ^ 28 = tr_tag i (k % 256) := by omega
  rw [this.1, this.2.1, this.2.2, show (t * 2 ^ 29 + tr_tag i (z % 256)) % 256 = z % 256 by omega, min_def]
  --> ⊢ t ≤ 64 ∧ (if r * 2 ^ 29 + 2 ^ 28 + tr_tag i (k % 256) ≤ t * 2 ^ 29 + tr_tag i (z % 256) then r * 2 ^ 29 + 2 ^ 28 + tr_tag i (k % 256) else t * 2 ^ 29 + tr_tag i (z % 256)) % 2 ^ 28 = tr_tag i (if r < t then k % 256 else z % 256)
  clear b this
  --> this : tr_tag i (z % 256) < 2 ^ 28 ∧ tr_tag i (z % 256) % 256 = z % 256
  split_ifs <;> omega

theorem slot_mod : chunk i (r % 16384) = chunk i r := by
  unfold chunk tr_slot; /-> ⊢ (have word := tr_bucket (i * 256 + r % 16384 / 64 % 256); min (r % 16384 % 64 * 2 ^ 29 + 2 ^ 28 + word % 2 ^ 28) (word / 2 ^ 28) % 2 ^ 28) % 256 = (have word := tr_bucket (i * 256 + r / 64 % 256); min (r % 64 * 2 ^ 29 + 2 ^ 28 + word % 2 ^ 28) (word / 2 ^ 28) % 2 ^ 28) % 256 -/ rw [show r % 16384 / 64 % 256 = r / 64 % 256 by omega, show r % 16384 % 64 = r % 64 by omega]

variable [Has.tr_word]

theorem need_spec {B : ℕ} (h0 : 0 < o) (ho : o < 256) (he : 0 < e ∧ e < 2 ^ 39 ∧ e ≤ x ∧ x + e + 2 * (n * e) ≤ 2 ^ 53)
    (hy : |y * 2 ^ 52 - x - n * e| ≤ n * e + e) (h : tr_need n o x e r < B) (hB : B ≤ 2 ^ 63) :
    2 ^ 14 * tr_pot ((2 - o / 128) * 2 ^ 14 + row (Tw (wd o) y)) ≤ B * Dw (wd o) y := by
  induction n using Nat.strong_induction_on generalizing x r with | _ n ih
  --> ih : ∀ m < n, ∀ {r x : ℕ}, 0 < e ∧ e < 2 ^ 39 ∧ e ≤ x ∧ x + e + 2 * (m * e) ≤ 2 ^ 53 → |y * 2 ^ 52 - ↑x - ↑m * ↑e| ≤ ↑m * ↑e + ↑e → tr_need m o x e r < B → 2 ^ 14 * ↑(tr_pot ((2 - o / 128) * 2 ^ 14 + row (Tw (wd o) y))) ≤ ↑B * Dw (wd o) y
  replace h := (tr_need.eq_def ..).symm.trans_lt h
  --> h : (have l := tr_floor o x e; have c := (tr_image o x + 2 ^ 62 - tr_grow e l) / 2 ^ 39; have top := tr_top ((tr_image o x + 2 ^ 62 + tr_grow e l) / 2 ^ 39 + 1 - c) ((2 - o / 128) * 2 ^ 14) c 0; have more := max r (if l = 0 then 2 ^ 63 else top * 2 ^ 25 / l); if n = 0 then more else tr_need (n - 1) o (x + 2 * e) e more) < B
  extract_lets l c top more at h
  --> l c top more : ℕ;  h : (if n = 0 then more else tr_need (n - 1) o (x + 2 * e) e more) < B
  by_cases! k : x + e < y * 2 ^ 52
  --> k : ↑x + ↑e < y * 2 ^ 52
  · obtain _ | n := n
    --> ih : ∀ m < 0, ∀ {r x : ℕ}, 0 < e ∧ e < 2 ^ 39 ∧ e ≤ x ∧ x + e + 2 * (m * e) ≤ 2 ^ 53 → |y * 2 ^ 52 - ↑x - ↑m * ↑e| ≤ ↑m * ↑e + ↑e → tr_need m o x e r < B → 2 ^ 14 * ↑(tr_pot ((2 - o / 128) * 2 ^ 14 + row (Tw (wd o) y))) ≤ ↑B * Dw (wd o) y
    --> he : 0 < e ∧ e < 2 ^ 39 ∧ e ≤ x ∧ x + e + 2 * (0 * e) ≤ 2 ^ 53
    --> hy : |y * 2 ^ 52 - ↑x - ↑0 * ↑e| ≤ ↑0 * ↑e + ↑e
    --> h : (if 0 = 0 then more else tr_need (0 - 1) o (x + 2 * e) e more) < B
    exacts [absurd k (not_lt.2 (by fl [hy])), ih n n.lt_add_one (by rw [add_mul] at he; omega) (by fl [hy, k]) h]
  --> k : y * 2 ^ 52 ≤ ↑x + ↑e
  replace h : more < B := h.trans_le' (by split_ifs; /-> h✝ : n = 0  ⊢ more ≤ more -/ exacts [le_rfl, le_need])
  replace h := (max_lt_iff.1 h).2
  --> h : (if l = 0 then 2 ^ 63 else top * 2 ^ 25 / l) < B
  split_ifs at h with z
  --> z : l = 0;  h : 2 ^ 63 < B
  · exact absurd h hB.not_gt
  --> z : ¬l = 0;  h : top * 2 ^ 25 / l < B
  have a : At x e y := ⟨0, by fl [hy, k]⟩
  have L : Low o x e l := fun s h => (cast_eq (tr_floor.eq_def ..)).trans_le <| low_of (by
    --> s : ℝ;  h : |s * 2 ^ 52 - ↑x| ≤ ↑e
    --> ⊢ ↑(tr_len o x) ≤ 2 ^ 56 * Dw (wd o) s + ↑(tr_lip o * (e + 2 ^ 32) / 2 ^ 12 + 2 ^ 23)
    fl [len_le h0 ho (y := x) (by omega) (by fl [h, he, cast_fact (n * e)]) h, cast_lip o, congrArg (· * (e : ℝ)) (cast_lip o)]) (Dw_pos ..)
  obtain ⟨j, g⟩ := a.grow h0 ho (by omega) he.2.1 z L
  --> j : ℤ;  g : |(Tw (wd o) y + 2 * ↑j) * 2 ^ 52 - ↑(tr_image o x)| ≤ ↑(tr_grow e l)
  have : tr_grow e l ≤ 2 ^ 62 := by unfold tr_grow; grw [Nat.div_le_self]; /-> ⊢ (e % 2 ^ 39 + 2) * 2 ^ 22 + 3 ≤ 2 ^ 62 -/ omega
  obtain ⟨m, p⟩ : ∃ m : ℕ, m ≤ 8192 * (Tw (wd o) y + 2 * (j + 512 : ℤ)) ∧ 8192 * (Tw (wd o) y + 2 * (j + 512 : ℤ)) < m + 1 :=
    ⟨_, Nat.floor_le (by fl [g, this, cast_fact (tr_image o x)]), Nat.lt_floor_add_one _⟩
  have lo : c < m + 1 := of_lt (by unfold c; /-> ⊢ ↑((tr_image o x + 2 ^ 62 - tr_grow e l) / 2 ^ 39) < ↑(m + 1) -/ fl [p, g])
  have hi : m < (tr_image o x + 2 ^ 62 + tr_grow e l) / 2 ^ 39 + 1 := of_lt (by fl [p, g])
  have t : tr_pot ((2 - o / 128) * 2 ^ 14 + row (Tw (wd o) y)) ≤ top := le_top _ (.inr
    ⟨m - c, Nat.sub_lt_sub_right (Nat.le_of_lt_succ lo) hi, by rw [Nat.add_sub_cancel' (Nat.le_of_lt_succ lo), row_eq _ p]; /-> ⊢ tr_pot ((2 - o / 128) * 2 ^ 14 + m % 16384) = tr_pot ((2 - o / 128) * 2 ^ 14 + m % 2 ^ 14) -/ rfl⟩)
  fl [t, (Nat.div_lt_iff_lt_mul (Nat.pos_of_ne_zero z)).1 h, mul_le_mul_of_nonneg_left (a.low L) B.cast_nonneg]

variable (hi : i < 2 ^ 15)
include hi

theorem fair (ho : o < 256) : tr_fair i o = 2 ^ 14 := by convert Has.tr_word.fair (i * 256 + o) (by omega) <;> omega

theorem outcome (h0 : 0 < o) (ho : o < 256) :
    tr_due i o < tr_pot i * tr_weight i o ∧ tr_weight i o < 2 ^ 20 ∧ tr_count i o ≤ #{r ∈ range 16384 | chunk i r = o} := by
  have h := fair hi ho
  --> h : tr_fair i o = 2 ^ 14
  simp only [tr_fair, if_neg h0.ne', (Nat.two_pow_pos 14).ne'.ite_eq_left_iff] at h
  --> h : tr_due i o < tr_pot i * tr_weight i o ∧ tr_weight i o < 2 ^ 20 ∧ (tr_count i o - tr_bucket (i * 256 + o) / 2 ^ 57 = 0 ∨ tr_count i o - tr_bucket (i * 256 + o) / 2 ^ 57 ≤ tr_spare i o)
  refine ⟨h.1, h.2.1, le_trans (b := tr_bucket (i * 256 + o) / 2 ^ 57 + tr_spare i o) (by omega) ?_⟩
  --> ⊢ tr_bucket (i * 256 + o) / 2 ^ 57 + tr_spare i o ≤ #({r ∈ range 16384 | chunk i r = o})
  have e := sum_digits 256 64 fun a b => if chunk i (64 * a + b) = o then 1 else 0
  --> e : (∑ r ∈ range (256 * 64), if chunk i (64 * (r / 64) + r % 64) = o then 1 else 0) = ∑ x ∈ range 256, ∑ y ∈ range 64, if chunk i (64 * x + y) = o then 1 else 0
  simp only [Nat.div_add_mod, Nat.reduceMul] at e
  --> e : (∑ x ∈ range 16384, if chunk i x = o then 1 else 0) = …
  rw [card_filter, e, tr_spare, ← sum_ite_eq_of_mem' _ o (fun k => tr_bucket (i * 256 + k) / 2 ^ 57) (mem_range.2 ho), ← sum_add_distrib]
  --> ⊢ ∑ x ∈ range 256, ((if x = o then tr_bucket (i * 256 + x) / 2 ^ 57 else 0) + if tr_bucket (i * 256 + x) / 2 ^ 28 % 256 = o then 64 - tr_bucket (i * 256 + x) / 2 ^ 57 else 0) ≤ ∑ x ∈ range 256, ∑ y ∈ range 64, if chunk i (64 * x + y) = o then 1 else 0
  refine sum_le_sum fun a ha => ?_
  --> a : ℕ;  ha : a ∈ range 256
  --> ⊢ ((if a = o then tr_bucket (i * 256 + a) / 2 ^ 57 else 0) + if tr_bucket (i * 256 + a) / 2 ^ 28 % 256 = o then 64 - tr_bucket (i * 256 + a) / 2 ^ 57 else 0) ≤ ∑ y ∈ range 64, if chunk i (64 * a + y) = o then 1 else 0
  have k {b} (hb : b < 64) := slot_eq i (64 * a + b)
  --> k : ∀ {b : ℕ}, b < 64 → tr_bucket (i * 256 + (64 * a + b) / 64 % 256) / 2 ^ 57 ≤ 64 ∧ tr_slot i (64 * a + b) = tr_tag i (if (64 * a + b) % 64 < tr_bucket (i * 256 + (64 * a + b) / 64 % 256) / 2 ^ 57 then (64 * a + b) / 64 % 256 else tr_bucket (i * 256 + (64 * a + b) / 64 % 256) / 2 ^ 28 % 256)
  have d {b} (hb : b < 64) : (64 * a + b) / 64 % 256 = a ∧ (64 * a + b) % 64 = b := by have := mem_range.1 ha; /-> this : a < 256 -/ omega
  simp +contextual only [d] at k
  --> k : ∀ {b : ℕ}, b < 64 → tr_bucket (i * 256 + a) / 2 ^ 57 ≤ 64 ∧ tr_slot i (64 * a + b) = tr_tag i (if b < tr_bucket (i * 256 + a) / 2 ^ 57 then a else tr_bucket (i * 256 + a) / 2 ^ 28 % 256)
  generalize tr_bucket (i * 256 + a) / 2 ^ 57 = t at *
  --> t : ℕ;  k : ∀ {b : ℕ}, b < 64 → t ≤ 64 ∧ tr_slot i (64 * a + b) = tr_tag i (if b < t then a else …)
  --> ⊢ ((if a = o then t else 0) + if … then 64 - t else 0) ≤ …
  have l := (k (b := 0) (by simp)).1
  --> l : t ≤ 64
  rw [sum_congr rfl fun b h => by rw [chunk, (k (mem_range.1 h)).2, tr_tag, Nat.mul_add_mod'], ← sum_range_add_sum_Ico _ l,
    sum_congr rfl fun b h => by rw [if_pos (mem_range.1 h)], sum_congr (s₁ := Ico _ _) rfl fun b h => by rw [if_neg (mem_Ico.1 h).1.not_gt]]
  --> ⊢ … ≤ (∑ b ∈ range t, if a % 256 = o then 1 else 0) + ∑ b ∈ Ico t 64, if tr_bucket (i * 256 + a) / 2 ^ 28 % 256 % 256 = o then 1 else 0
  simp [Nat.mod_eq_of_lt (mem_range.1 ha)]

theorem counts : (∀ r, 0 < chunk i r) ∧ ∀ o ∈ Ico 1 256, tr_count i o = #{r ∈ range 16384 | chunk i r = o} := by
  have e : ∑ o ∈ Ico 1 256, tr_count i o = #(range 16384) := by
    simpa [tr_fair, sum_Ico_eq_sum_range, add_comm 1] using fair hi (o := 0)
  have l (o) (h : o ∈ Ico 1 256) := (outcome hi (mem_Ico.1 h).1 (mem_Ico.1 h).2).2.2
  --> l : ∀ o ∈ Ico 1 256, tr_count i o ≤ #({r ∈ range 16384 | chunk i r = o})
  have f := sum_card_fiberwise_eq_card_filter (range 16384) (Ico 1 256) (chunk i)
  --> f : ∑ j ∈ Ico 1 256, #({i_1 ∈ range 16384 | chunk i i_1 = j}) = #({i_1 ∈ range 16384 | chunk i i_1 ∈ Ico 1 256})
  have k := (sum_le_sum l).antisymm (by rw [e, f]; /-> ⊢ #({i_1 ∈ range 16384 | chunk i i_1 ∈ Ico 1 256}) ≤ #(range 16384) -/ exact card_filter_le ..)
  --> k : ∑ i_1 ∈ Ico 1 256, tr_count i i_1 = ∑ i_1 ∈ Ico 1 256, #({r ∈ range 16384 | chunk i r = i_1})
  exact ⟨fun r => slot_mod ▸ (mem_Ico.1 (card_filter_eq_iff.1 ((k.trans f).symm.trans e) _ (mem_range.2 (r.mod_lt (by simp))))).1,
    (sum_eq_sum_iff_of_le l).1 k⟩

theorem chunk_pos : 0 < chunk i r := (counts hi).1 r

theorem slot_div : tr_slot i r / 256 = tr_weight i (chunk i r) := by
  have l := (outcome hi (chunk_pos (r := r) hi) chunk_lt).2.1
  --> l : tr_weight i (chunk i r) < 2 ^ 20
  obtain ⟨o, e, ho⟩ : ∃ o, tr_slot i r = tr_tag i o ∧ o < 256 := ⟨_, (slot_eq i r).2, by split_ifs <;> omega⟩
  rw [chunk, e, tr_tag, Nat.mul_add_mod_of_lt ho] at l ⊢
  --> l : tr_weight i o < 2 ^ 20  ⊢ (tr_weight i o % 2 ^ 20 * 256 + o) / 256 = tr_weight i o
  omega

theorem sum_chunk (g : ℕ → ℝ) : (∑ r ∈ range 16384, g (chunk i r)) / 16384 = ∑ o ∈ Ico 1 256, wt i o / 2 ^ len o * g o := by
  rw [← sum_fiberwise_of_maps_to' (t := Ico 1 256) fun r h => mem_Ico.2 ⟨chunk_pos hi, chunk_lt⟩, sum_div]
  --> ⊢ ∑ i_1 ∈ Ico 1 256, (∑ i ∈ range 16384 with chunk i i = i_1, g i_1) / 16384 = …
  refine sum_congr rfl fun o h => ?_
  --> o : ℕ;  h : o ∈ Ico 1 256
  --> ⊢ (∑ i ∈ range 16384 with chunk i i = o, g o) / 16384 = wt i o / 2 ^ len o * g o
  rw [sum_const, ← (counts hi).2 o h, wt, tr_weight, logs_eq, two_eq (Nat.log_lt_of_lt_pow' (by simp) ((mem_Ico.1 h).2.trans (by simp)))]
  --> ⊢ tr_count i o • g o / 16384 = ↑(tr_count i o * 2 ^ len o) / 16384 / 2 ^ len o * g o
  simp [field]

theorem row_bound (h0 : 0 < o) (ho : o < 256) (h : Within i y) (hn : i < 2 ^ 14 → 2 ^ tr_nmin ≤ o) :
    tr_pot ((2 - o / 128) * 2 ^ 14 + row (Tw (wd o) y)) ≤ tr_pot i * wt i o * Dw (wd o) y := by
  obtain ⟨j, h⟩ := h
  --> j : ℤ;  h : |8192 * (y + 2 * ↑j) - ↑(i % 2 ^ 14) - 0.5| ≤ 0.5
  obtain ⟨k, l, -⟩ := outcome hi h0 ho
  --> k : tr_due i o < tr_pot i * tr_weight i o;  l : tr_weight i o < 2 ^ 20
  have := Has.tr_base.nmin; have hc := i.mod_lt (Nat.two_pow_pos 14)
  --> this : tr_nmin ≤ 7;  hc : i % 2 ^ 14 < 2 ^ 14
  rw [tr_due, two_eq (by omega), if_neg (by omega), tr_needs, Nat.mul_add_mod_of_lt ho, show (i % 2 ^ 14 * 256 + o) / 256 = i % 2 ^ 14 by omega] at k
  --> k : tr_need (tr_cuts o (i % 2 ^ 14 * 2 ^ 39) - 1) o (i % 2 ^ 14 * 2 ^ 39 + 2 ^ 38 / tr_cuts o (i % 2 ^ 14 * 2 ^ 39)) (2 ^ 38 / tr_cuts o (i % 2 ^ 14 * 2 ^ 39)) 0 < tr_pot i * tr_weight i o
  generalize i % 2 ^ 14 = c at *
  --> c : ℕ;  h : |8192 * (y + 2 * ↑j) - ↑c - 0.5| ≤ 0.5
  --> k : tr_need (tr_cuts o (c * 2 ^ 39) - 1) o (c * 2 ^ 39 + 2 ^ 38 / tr_cuts o (c * 2 ^ 39)) (2 ^ 38 / tr_cuts o (c * 2 ^ 39)) 0 < tr_pot i * tr_weight i o
  --> hc : c < 2 ^ 14
  obtain ⟨e, d⟩ : tr_cuts o (c * 2 ^ 39) ∣ 2 ^ 38 := by rw [tr_cuts, two_eq (by omega)]; /-> ⊢ 2 ^ (tr_logs (min (2 ^ 24 / (tr_least o (c * 2 ^ 39) 0 * tr_least o (c * 2 ^ 39) 0)) 255) % 8) ∣ 2 ^ 38 -/ exact pow_dvd_pow _ (by omega)
  generalize tr_cuts _ _ = n at *
  --> n : ℕ;  k : tr_need (n - 1) o (c * 2 ^ 39 + 2 ^ 38 / n) (2 ^ 38 / n) 0 < tr_pot i * tr_weight i o
  --> d : 2 ^ 38 = n * e
  obtain _ | n := n
  --> k : tr_need (0 - 1) o (c * 2 ^ 39 + 2 ^ 38 / 0) (2 ^ 38 / 0) 0 < tr_pot i * tr_weight i o
  --> d : 2 ^ 38 = 0 * e
  · simp at d
  --> k : tr_need (n + 1 - 1) o (c * 2 ^ 39 + 2 ^ 38 / (n + 1)) (2 ^ 38 / (n + 1)) 0 < tr_pot i * tr_weight i o
  --> d : 2 ^ 38 = (n + 1) * e
  rw [Nat.div_eq_of_eq_mul_right n.succ_pos d, Nat.add_sub_cancel] at k
  --> k : tr_need n o (c * 2 ^ 39 + e) e 0 < tr_pot i * tr_weight i o
  have := Nat.pos_of_mul_pos_left (d ▸ Nat.two_pow_pos 38)
  --> this : 0 < e
  rw [add_mul] at d
  --> d : 2 ^ 38 = n * e + 1 * e
  have := need_spec (y := y + 2 * j) h0 ho (by omega) (by fl [h, d]) k
    (Nat.mul_le_mul (n₂ := 2 ^ 43) (by rw [tr_pot, if_pos hi]; omega) l.le)
  --> this : 2 ^ 14 * ↑(tr_pot ((2 - o / 128) * 2 ^ 14 + row (Tw (wd o) (y + 2 * ↑j)))) ≤ ↑(tr_pot i * tr_weight i o) * Dw (wd o) (y + 2 * ↑j)
  rw [Tw_add, per_add row_per, per_add (Dw_per _)] at this
  --> this : 2 ^ 14 * ↑(tr_pot ((2 - o / 128) * 2 ^ 14 + row (Tw (wd o) y))) ≤ ↑(tr_pot i * tr_weight i o) * Dw (wd o) y
  rw [wt]; /-> ⊢ … ≤ ↑(tr_pot i) * (↑(tr_weight i o) / 16384) * Dw (wd o) y -/ fl [this]

theorem Q_pos (hc : 0 < c) : 0 < Q i y c := by
  fun_induction Q with | _ i y c ih
  --> ih : ¬c < 128 → below (first c) y < 2 ^ 15 → 0 < c / 128 → 0 < Q (below (first c) y) (Tw (wd (first c)) y) (c / 128)
  --> ⊢ 0 < wt i (first c) * if c < 128 then 1 else Q (below (first c) y) (Tw (wd (first c)) y) (c / 128)
  have := Nat.pos_of_lt_mul_left (outcome (o := first c) hi (by simpa [first]) (by unfold first; omega)).1
  --> this : 0 < tr_weight i (first c)
  refine mul_pos (by unfold wt; positivity) ?_
  --> ⊢ 0 < if c < 128 then 1 else Q (below (first c) y) (Tw (wd (first c)) y) (c / 128)
  split_ifs with k
  --> k : c < 128  ⊢ 0 < 1
  exacts [one_pos, ih k below_lt (by omega)]

theorem envelope (hc : 0 < c) (h : Within i y) (hn : i < 2 ^ 14 → 2 ^ tr_nmin ≤ c) : ww (Tw (wd c) y) ≤ tr_pot i * Q i y c * Dw (wd c) y := by
  fun_induction Q with | _ i y c ih
  --> ih : ¬c < 128 → below (first c) y < 2 ^ 15 → 0 < c / 128 → Within (below (first c) y) (Tw (wd (first c)) y) → (below (first c) y < 2 ^ 14 → 2 ^ tr_nmin ≤ c / 128) → ww (Tw (wd (c / 128)) (Tw (wd (first c)) y)) ≤ ↑(tr_pot (below (first c) y)) * Q (below (first c) y) (Tw (wd (first c)) y) (c / 128) * Dw (wd (c / 128)) (Tw (wd (first c)) y)
  --> ⊢ ww (Tw (wd c) y) ≤ ↑(tr_pot i) * (wt i (first c) * if c < 128 then 1 else Q (below (first c) y) (Tw (wd (first c)) y) (c / 128)) * Dw (wd c) y
  have := Nat.pow_le_pow_right two_pos Has.tr_base.nmin; have f := first.eq_def c
  --> this : 2 ^ tr_nmin ≤ 2 ^ 7;  f : first c = min c (c % 128 + 128)
  have k := row_bound (o := first c) hi (by omega) (by omega) h (by omega)
  --> k : ↑(tr_pot ((2 - first c / 128) * 2 ^ 14 + row (Tw (wd (first c)) y))) ≤ ↑(tr_pot i) * wt i (first c) * Dw (wd (first c)) y
  split_ifs with a
  --> a : c < 128  ⊢ ww (Tw (wd c) y) ≤ ↑(tr_pot i) * (wt i (first c) * 1) * Dw (wd c) y
  · rw [show first c = c by omega, Nat.div_eq_of_lt a, tr_pot] at k
    --> k : ↑(if (2 - 0) * 2 ^ 14 + row (Tw (wd c) y) < 2 ^ 15 then tr_psi ((2 - 0) * 2 ^ 14 + row (Tw (wd c) y)) % 2 ^ 16 else tr_w ((2 - 0) * 2 ^ 14 + row (Tw (wd c) y) - 2 ^ 15)) ≤ ↑(tr_pot i) * wt i c * Dw (wd c) y
    simpa [show first c = c by omega, ww] using k
  --> a : ¬c < 128  ⊢ ww (Tw (wd c) y) ≤ ↑(tr_pot i) * (wt i (first c) * …) * Dw (wd c) y
  rw [show first c / 128 = 1 by omega] at k
  --> k : ↑(tr_pot ((2 - 1) * 2 ^ 14 + row (Tw (wd (first c)) y))) ≤ ↑(tr_pot i) * wt i (first c) * Dw (wd (first c)) y
  have := Q_nonneg (below (first c) y) (Tw (wd (first c)) y) (c / 128); have := Dw_pos (wd (c / 128)) (Tw (wd (first c)) y)
  --> this✝ : 0 ≤ Q (below (first c) y) (Tw (wd (first c)) y) (c / 128)
  --> this : 0 < Dw (wd (c / 128)) (Tw (wd (first c)) y)
  grw [wd_split c, Dw_append, Tw_append, ih a below_lt (by omega) within_below (by simp [below]), show (tr_pot (below _ _) : ℝ) ≤ _ from k]
  --> ⊢ ↑(tr_pot i) * wt i (first c) * Dw (wd (first c)) y * … * Dw (wd (c / 128)) (Tw (wd (first c)) y) ≤ ↑(tr_pot i) * (wt i (first c) * Q (below (first c) y) (Tw (wd (first c)) y) (c / 128)) * (Dw (wd (c / 128)) (Tw (wd (first c)) y) * Dw (wd (first c)) y)
  linarith

theorem link_pos (hc : 0 < c) : 0 < link (chunk i r) c := ite_pos (chunk_pos hi) (by omega)

theorem pick_pos {N : ℕ} {ω : ℕ → ℝ} : 0 < pick N i y r ω := by
  fun_induction pick with
  --> hi : x✝³ < 2 ^ 15  ⊢ 0 < 1
  | case1 => simp
  --> ih : below o✝ y✝ < 2 ^ 15 → 0 < pick N✝ (below o✝ y✝) (Tw (wd o✝) y✝) (r✝ / 16384) fun i => ω✝ (i + 1)
  --> hi : i✝ < 2 ^ 15
  --> ⊢ 0 < link o✝ (pick N✝ (below o✝ y✝) (Tw (wd o✝) y✝) (r✝ / 16384) fun i => ω✝ (i + 1))
  | case2 _ _ _ _ _ _ _ ih => exact link_pos hi (ih below_lt)

theorem pickAvg_eq (N : ℕ) (A : ℝ) {g : ℕ → ℝ} (hg : ∀ c, 128 ^ N ≤ c → g c = 0) :
    pickAvg N i y (fun c => A + g c) = A + ∑ c ∈ Ico 1 (128 ^ N), Q i y c / 2 ^ len c * g c := by
  induction N generalizing i y A g with
  --> hg : ∀ (c : ℕ), 128 ^ 0 ≤ c → g c = 0
  --> ⊢ (pickAvg 0 i y fun c => A + g c) = A + ∑ c ∈ Ico 1 (128 ^ 0), Q i y c / 2 ^ len c * g c
  | zero => simp [pickAvg, hg]
  | succ N ih =>
    --> ih : ∀ {i : ℕ} {y : ℝ}, i < 2 ^ 15 → ∀ (A : ℝ) {g : ℕ → ℝ}, (∀ (c : ℕ), 128 ^ N ≤ c → g c = 0) → (pickAvg N i y fun c => A + g c) = A + ∑ c ∈ Ico 1 (128 ^ N), Q i y c / 2 ^ len c * g c
    --> hg : ∀ (c : ℕ), 128 ^ (N + 1) ≤ c → g c = 0
    --> ⊢ (pickAvg (N + 1) i y fun c => A + g c) = A + ∑ c ∈ Ico 1 (128 ^ (N + 1)), Q i y c / 2 ^ len c * g c
    have k (o) : (pickAvg N (below o y) (Tw (wd o) y) fun c => A + g (link o c)) =
        A + if o < 128 then g o else ∑ c ∈ Ico 1 (128 ^ N), Q (below o y) (Tw (wd o) y) c / 2 ^ len c * g (link o c) := by
      unfold link; split_ifs
      --> h✝ : o < 128  ⊢ (pickAvg N (below o y) (Tw (wd o) y) fun c => A + g o) = A + g o
      exacts [by simpa using ih below_lt (A + g o) (g := 0) (by simp), ih below_lt A fun c h => hg _ (by omega)]
    simp only [pickAvg, k, sum_add_distrib, add_div]
    --> ⊢ (∑ x ∈ range 16384, A) / 16384 + (∑ x ∈ range 16384, if chunk i x < 128 then g (chunk i x) else ∑ c ∈ Ico 1 (128 ^ N), Q (below (chunk i x) y) (Tw (wd (chunk i x)) y) c / 2 ^ len c * g (link (chunk i x) c)) / 16384 = …
    refine congrArg₂ _ (by simp) ((sum_chunk hi fun o => if o < 128 then g o else
      ∑ c ∈ Ico 1 (128 ^ N), Q (below o y) (Tw (wd o) y) c / 2 ^ len c * g (link o c)).trans ?_)
    --> ⊢ (∑ o ∈ Ico 1 256, wt i o / 2 ^ len o * if o < 128 then g o else ∑ c ∈ Ico 1 (128 ^ N), Q (below o y) (Tw (wd o) y) c / 2 ^ len c * g (link o c)) = …
    have := Nat.one_le_pow N 128 (by simp)
    --> this : 1 ≤ 128 ^ N
    refine (sum_congr rfl fun o h => ?_).trans (sum_fiberwise_of_maps_to (g := first) (by simp only [mem_Ico, first]; omega) _)
    --> o : ℕ;  h : o ∈ Ico 1 256
    --> ⊢ (wt i o / 2 ^ len o * …) = ∑ i_1 ∈ Ico 1 (128 ^ (N + 1)) with first i_1 = o, Q i y i_1 / 2 ^ len i_1 * g i_1
    rw [mem_Ico] at h
    --> h : 1 ≤ o ∧ o < 256
    split_ifs with a
    --> a : o < 128
    --> ⊢ wt i o / 2 ^ len o * g o = ∑ i_1 ∈ Ico 1 (128 ^ (N + 1)) with first i_1 = o, Q i y i_1 / 2 ^ len i_1 * g i_1
    · rw [sum_eq_single_of_mem o, Q, if_pos a, mul_one, show first o = o from ?_] <;> grind [first]
    --> a : ¬o < 128  ⊢ wt i o / 2 ^ len o * … = …
    rw [mul_sum]
    --> ⊢ ∑ i_1 ∈ Ico 1 (128 ^ N), wt i o / 2 ^ len o * (Q (below o y) (Tw (wd o) y) i_1 / 2 ^ len i_1 * g (link o i_1)) = …
    refine sum_nbij' (link o) (· / 128) ?_ ?_ ?_ ?_ fun c hc => ?_
    --> ⊢ ∀ a ∈ Ico 1 (128 ^ N), link o a ∈ {i ∈ Ico 1 (128 ^ (N + 1)) | first i = o}
    iterate 4 grind [first, link]
    --> c : ℕ;  hc : c ∈ Ico 1 (128 ^ N)
    --> ⊢ wt i o / 2 ^ len o * (Q (below o y) (Tw (wd o) y) c / 2 ^ len c * g (link o c)) = Q i y (link o c) / 2 ^ len (link o c) * g (link o c)
    rw [mem_Ico] at hc
    --> hc : 1 ≤ c ∧ c < 128 ^ N
    rw [Q_link h.2 hc.1, link, if_neg a, if_neg a, show len (o % 128 + 128 * c) = _ from len_join (n := 7) (by omega) hc.1,
      len_full (by omega) h.2]
    --> ⊢ wt i o / 2 ^ 7 * (… * g (o % 128 + 128 * c)) = wt i o * Q (below o y) (Tw (wd o) y) c / 2 ^ (7 + len c) * g (o % 128 + 128 * c)
    ring

theorem pick_law (N k : ℕ) {φ : ℕ → ℝ≥0∞} {g : ℕ → ℝ} (h : ∀ c, 0 < c → Le (φ c) (g c)) :
    Le (∑ r ∈ range (16384 ^ k), E fun d => φ (pick N i y (16384 ^ k + r) (uniform d))) ((16384 ^ k : ℕ) * pickAvg N i y g) := by
  induction N generalizing i y k φ g with
  --> ⊢ Le (∑ r ∈ range (16384 ^ k), E fun d => φ (pick 0 i y (16384 ^ k + r) (uniform d))) (↑(16384 ^ k) * pickAvg 0 i y g)
  | zero => simpa [pick, pickAvg] using Le.sum (n := 16384 ^ k) fun _ _ => h 1 one_pos
  | succ N ih =>
    --> ih : ∀ {i : ℕ} {y : ℝ}, i < 2 ^ 15 → ∀ (k : ℕ) {φ : ℕ → ℝ≥0∞} {g : ℕ → ℝ}, (∀ (c : ℕ), 0 < c → Le (φ c) (g c)) → Le (∑ r ∈ range (16384 ^ k), E fun d => φ (pick N i y (16384 ^ k + r) (uniform d))) (↑(16384 ^ k) * pickAvg N i y g)
    --> ⊢ Le (∑ r ∈ range (16384 ^ k), E fun d => φ (pick (N + 1) i y (16384 ^ k + r) (uniform d))) (↑(16384 ^ k) * pickAvg (N + 1) i y g)
    let W (q r : ℕ) (d : Draw) := φ (link (chunk i r) (pick N (below (chunk i r) y) (Tw (wd (chunk i r)) y) q (uniform d)))
    have key (k n : ℕ) (e : n = 16384 ^ k * 16384) : Le (∑ r ∈ range n, E (W ((n + r) / 16384) ((n + r) % 16384))) (n * pickAvg (N + 1) i y g) := by
      simp only [e, Nat.mul_add_mod', show ∀ a r, (a * 16384 + r) / 16384 = a + r / 16384 by omega]
      --> ⊢ Le (∑ x ∈ range (16384 ^ k * 16384), E (W (16384 ^ k + x / 16384) (x % 16384))) (↑(16384 ^ k * 16384) * pickAvg (N + 1) i y g)
      rw [sum_digits _ _ fun q r => E (W (16384 ^ k + q) r), sum_comm]
      --> ⊢ Le (∑ y ∈ range 16384, ∑ x ∈ range (16384 ^ k), E (W (16384 ^ k + x) y)) …
      refine (Le.sum fun r hr => ih below_lt k fun c hc => h _ (link_pos hi hc)).mono ?_
      --> ⊢ (∑ i_1 ∈ range 16384, ↑(16384 ^ k) * pickAvg N (below (chunk i i_1) y) (Tw (wd (chunk i i_1)) y) fun c => g (link (chunk i i_1) c)) ≤ ↑(16384 ^ k * 16384) * pickAvg (N + 1) i y g
      rw [← mul_sum, pickAvg, Nat.cast_mul]; push_cast; /-> ⊢ (16384 ^ k * ∑ i_1 ∈ range 16384, …) ≤ 16384 ^ k * 16384 * ((∑ i_1 ∈ range 16384, pickAvg N (below (chunk i i_1) y) (Tw (wd (chunk i i_1)) y) fun c => g (link (chunk i i_1) c)) / 16384) -/ linarith
    simp only [show ∀ q r, W q (r % 16384) = W q r by simp [W, slot_mod]] at key
    --> key : ∀ (k n : ℕ), n = 16384 ^ k * 16384 → Le (∑ x ∈ range n, E (W ((n + x) / 16384) (n + x))) (↑n * pickAvg (N + 1) i y g)
    refine Le.tail (fun r u => W (refill u (16384 ^ k + r) / 16384) (refill u (16384 ^ k + r))) ?_
    --> ⊢ Le (E fun d => ∑ i ∈ range (16384 ^ k), E (W (refill (uniform d 0) (16384 ^ k + i) / 16384) (refill (uniform d 0) (16384 ^ k + i)))) …
    cases k with
    | zero =>
      --> ⊢ Le (E fun d => ∑ i ∈ range (16384 ^ 0), E (W (refill (uniform d 0) (16384 ^ 0 + i) / 16384) (refill (uniform d 0) (16384 ^ 0 + i)))) (↑(16384 ^ 0) * pickAvg (N + 1) i y g)
      simp only [pow_zero, sum_range_one, refill, Nat.cast_one, one_mul, Nat.add_zero, Nat.reduceLeDiff, if_false]
      --> ⊢ Le (E fun d => E (W ((2 ^ 56 + rnd (uniform d 0) (2 ^ 56)) / 16384) (2 ^ 56 + rnd (uniform d 0) (2 ^ 56)))) (pickAvg (N + 1) i y g)
      exact Le.randint 0 (by simp) _ (key 3 (2 ^ 56) rfl)
    | succ k =>
      --> ⊢ Le (E fun d => ∑ i ∈ range (16384 ^ (k + 1)), E (W (refill (uniform d 0) (16384 ^ (k + 1) + i) / 16384) (refill (uniform d 0) (16384 ^ (k + 1) + i)))) (↑(16384 ^ (k + 1)) * pickAvg (N + 1) i y g)
      simpa [refill, le_add_right (Nat.le_self_pow k.succ_ne_zero 16384)] using key k _ (pow_succ ..)

omit hi

abbrev Sure (Y e : ℕ) : Prop := tr_vague (tr_y Y) e = 0

def State (Y e i : ℕ) (y : ℝ) : Prop := At (tr_y Y) e y ∧ Y / 2 ^ 48 = i

omit [Has.tr_word] in
theorem Sure.back (h : Sure (tr_hop Y r) (tr_drift Y r e)) (l : Y < 2 ^ 63) : Sure Y e ∧ tr_n Y r e ≠ 0 := by
  by_contra k
  --> k : ¬(Sure Y e ∧ tr_n Y r e ≠ 0)  ⊢ False
  rw [Sure, vague_iff, tr_drift, if_pos l, if_neg k] at h
  --> h : 2 ^ 39 < tr_y (tr_hop Y r) % 2 ^ 39 ∧ 2 ^ 39 + tr_y (tr_hop Y r) % 2 ^ 39 < 2 ^ 39
  omega

theorem State.hop (h : State Y e i y) (l : Y < 2 ^ 63) (k : Sure (tr_hop Y r) (tr_drift Y r e)) : tr_n Y r e ≤ 2 ^ 11 * Dw (wd (chunk i r)) y ∧
    State (tr_hop Y r) (tr_drift Y r e) ((2 - chunk i r / 128) * 2 ^ 14 + row (Tw (wd (chunk i r)) y)) (Tw (wd (chunk i r)) y) := by
  obtain ⟨h, rfl⟩ := h
  --> h : At (tr_y Y) e y
  --> ⊢ ↑(tr_n Y r e) ≤ 2 ^ 11 * Dw (wd (chunk (Y / 2 ^ 48) r)) y ∧ State (tr_hop Y r) (tr_drift Y r e) ((2 - chunk (Y / 2 ^ 48) r / 128) * 2 ^ 14 + row (Tw (wd (chunk (Y / 2 ^ 48) r)) y)) (Tw (wd (chunk (Y / 2 ^ 48) r)) y)
  have b := k.back l
  --> b : Sure Y e ∧ tr_n Y r e ≠ 0
  have p := chunk_pos (i := Y / 2 ^ 48) (r := r) (by omega)
  --> p : 0 < chunk (Y / 2 ^ 48) r
  have L : Low _ _ _ (tr_n Y r e) := least_low p chunk_lt (y_lt Y) b.1
  --> L : Low (tr_slot (Y / 2 ^ 48) r % 256) (tr_y Y) e (tr_n Y r e)
  have a := h.grow p chunk_lt (y_lt Y) (Nat.lt_of_add_right_lt (vague_iff.1 b.1).2) b.2 L
  --> a : At (tr_image (chunk (Y / 2 ^ 48) r) (tr_y Y)) (tr_grow e (tr_n Y r e)) (Tw (wd (chunk (Y / 2 ^ 48) r)) y)
  have f (o) (ho : o < 256) : tr_y (tr_move Y o r) = tr_image o (tr_y Y) ∧ tr_move Y o r / 2 ^ 48 = (2 - o / 128) * 2 ^ 14 + tr_image o (tr_y Y) / 2 ^ 39 := by
    have : tr_image o (tr_y Y) < 2 ^ 53 := by unfold tr_image; /-> ⊢ (have v := tr_coord o 1 (tr_y Y); have u := tr_coord o 0 (tr_y Y); wr_signed (op__wadd (op__wshl1 (op__wshl2 (op__wshl4 (op__wshl8 (op__wshl16 (op__wshl32 (u / 2 ^ 63))))))) v) (tr_ratio (wr_abs v) (op__wadd (wr_abs u) (wr_abs v))) / 64 % 2 ^ 53) < 2 ^ 53 -/ exact Nat.mod_lt _ (by simp)
    rw [tr_y, show tr_move Y o r = (2 - o / 128) * 2 ^ 62 + tr_image o (tr_y Y) * 2 ^ 9 + r / 2 ^ 20 % 256 by
      clear * - this ho; rw [tr_move]; /-> ⊢ op__wadd (op__wadd (op__wshl2 (op__wshl4 (op__wshl8 (op__wshl16 (op__wshl32 (op__wsub 2 (o / 128))))))) (op__wshl1 (op__wshl8 (tr_image o (tr_y Y))))) (r / 2 ^ 20 % 256) = … -/ wr Wr.nat_eq [this, ho]]
    --> ⊢ ((2 - o / 128) * 2 ^ 62 + tr_image o (tr_y Y) * 2 ^ 9 + r / 2 ^ 20 % 256) / 2 ^ 9 % 2 ^ 53 = tr_image o (tr_y Y) ∧ ((2 - o / 128) * 2 ^ 62 + tr_image o (tr_y Y) * 2 ^ 9 + r / 2 ^ 20 % 256) / 2 ^ 48 = …
    generalize 2 - _ = c; clear * - this; /-> c : ℕ  ⊢ (c * 2 ^ 62 + tr_image o (tr_y Y) * 2 ^ 9 + r / 2 ^ 20 % 256) / 2 ^ 9 % 2 ^ 53 = tr_image o (tr_y Y) ∧ (c * 2 ^ 62 + tr_image o (tr_y Y) * 2 ^ 9 + r / 2 ^ 20 % 256) / 2 ^ 48 = c * 2 ^ 14 + tr_image o (tr_y Y) / 2 ^ 39 -/ omega
  have y := y_lt (tr_hop Y r)
  --> h : At (tr_y Y) e y✝
  --> a : At (tr_image (chunk (Y / 2 ^ 48) r) (tr_y Y)) (tr_grow e (tr_n Y r e)) (Tw (wd (chunk (Y / 2 ^ 48) r)) y✝)
  --> y : tr_y (tr_hop Y r) < 2 ^ 53
  --> ⊢ ↑(tr_n Y r e) ≤ 2 ^ 11 * Dw (wd (chunk (Y / 2 ^ 48) r)) y✝ ∧ State (tr_hop Y r) (tr_drift Y r e) (… + row (Tw (wd (chunk (Y / 2 ^ 48) r)) y✝)) (Tw (wd (chunk (Y / 2 ^ 48) r)) y✝)
  rw [tr_hop, if_pos l, ← chunk] at k y ⊢
  --> k : Sure (tr_move Y (chunk (Y / 2 ^ 48) r) r) (tr_drift Y r e)
  --> y : tr_y (tr_move Y (chunk (Y / 2 ^ 48) r) r) < 2 ^ 53
  --> ⊢ … ∧ State (tr_move Y (chunk (Y / 2 ^ 48) r) r) (tr_drift Y r e) … (Tw (wd (chunk (Y / 2 ^ 48) r)) y✝)
  simp only [tr_drift, if_pos l, if_pos b, State, Sure, f _ chunk_lt] at k y ⊢
  --> k : tr_vague (tr_image (chunk (Y / 2 ^ 48) r) (tr_y Y)) (tr_grow e (tr_n Y r e)) = 0
  --> y : tr_image (chunk (Y / 2 ^ 48) r) (tr_y Y) < 2 ^ 53
  --> ⊢ … ∧ At (tr_image (chunk (Y / 2 ^ 48) r) (tr_y Y)) (tr_grow e (tr_n Y r e)) (Tw (wd (chunk (Y / 2 ^ 48) r)) y✝) ∧ … + tr_image (chunk (Y / 2 ^ 48) r) (tr_y Y) / 2 ^ 39 = (2 - chunk (Y / 2 ^ 48) r / 128) * 2 ^ 14 + …
  exact ⟨h.low L, a, by rw [a.row y k]⟩

/-- The fast sampler agrees with `pick`, or gives up. -/
theorem pick_spec {fuel N j : ℕ} {d : Draw} {ω : ℕ → ℝ} (hi : i < 2 ^ 15) (h : Sure Y e → State Y e i y) (hN : fuel ≤ N)
    (hω : ∀ i, ω i = uniform d (j + 2 ^ 24 * i)) : In (tr_pick fuel 1 d j r Y e) (Q i y (pick N i y r ω)) ∧
    (tr_pick fuel 0 d j r Y e = 0 ∨ tr_pick fuel 0 d j r Y e = pick N i y r ω ∧ pick N i y r ω < 2 ^ 56) := by
  induction N generalizing fuel i j r Y e y ω <;> unfold tr_pick
  --> hN : fuel ≤ 0  ⊢ (long)
  case zero => simpa [Nat.le_zero.1 hN] using In.zero (Q_nonneg ..)
  --> a✝ : ∀ {r i e Y : ℕ} {y : ℝ} {fuel j : ℕ} {ω : ℕ → ℝ}, i < 2 ^ 15 → (Sure Y e → State Y e i y) → fuel ≤ n✝ → (∀ (i : ℕ), ω i = uniform d (j + 2 ^ 24 * i)) → In (tr_pick fuel 1 d j r Y e) (Q i y (pick n✝ i y r ω)) ∧ (tr_pick fuel 0 d j r Y e = 0 ∨ tr_pick fuel 0 d j r Y e = pick n✝ i y r ω ∧ pick n✝ i y r ω < 2 ^ 56)
  --> hN : fuel ≤ n✝ + 1  ⊢ (long)
  rename_i N ih
  --> ih : ∀ {r i e Y : ℕ} {y : ℝ} {fuel j : ℕ} {ω : ℕ → ℝ}, i < 2 ^ 15 → (Sure Y e → State Y e i y) → fuel ≤ N → (∀ (i : ℕ), ω i = uniform d (j + 2 ^ 24 * i)) → In (tr_pick fuel 1 d j r Y e) (Q i y (pick N i y r ω)) ∧ (tr_pick fuel 0 d j r Y e = 0 ∨ tr_pick fuel 0 d j r Y e = pick N i y r ω ∧ pick N i y r ω < 2 ^ 56)
  --> hN : fuel ≤ N + 1  ⊢ (long)
  by_cases z : fuel = 0 ∨ tr_vague (tr_y Y) e ≠ 0 <;> simp only [z, if_true, if_false]
  --> z : fuel = 0 ∨ tr_vague (tr_y Y) e ≠ 0
  --> ⊢ In 0 (Q i y (pick (N + 1) i y r ω)) ∧ (True ∨ 0 = pick (N + 1) i y r ω ∧ pick (N + 1) i y r ω < 2 ^ 56)
  · simpa using In.zero (Q_nonneg ..)
  --> z : ¬(fuel = 0 ∨ tr_vague (tr_y Y) e ≠ 0)  ⊢ (long)
  specialize h (by omega)
  --> h : State Y e i y  ⊢ (long)
  have k := h.2
  --> k : Y / 2 ^ 48 = i  ⊢ (long)
  have w (c o) : In (tr_ival (tr_weight c o) (tr_weight c o) 1010) (wt c o) := .ival ⟨le_rfl, le_rfl⟩ (by norm_num [wt, pw])
  simp only [k, refill_eq, pick, hω 0, mul_zero, add_zero, tr_join, tr_last, ← chunk.eq_def, one_ne_zero, if_true, if_false,
    slot_div hi, Q_link chunk_lt (pick_pos below_lt)]
  generalize refill _ r = r
  unfold link
  by_cases s : chunk i r < 128 <;> simp only [s, if_true, if_false, mul_one, true_and]
  --> s : chunk i r < 128
  --> ⊢ In (tr_ival (tr_weight i (chunk i r)) (tr_weight i (chunk i r)) 1010) (wt i (chunk i r)) ∧ (chunk i r = 0 ∨ chunk i r < 2 ^ 56)
  · exact ⟨w _ _, by omega⟩
  --> s : ¬chunk i r < 128  ⊢ (long)
  have : 2 - chunk i r / 128 = 1 := by have := @chunk_lt r i; /-> this : chunk i r < 256 -/ omega
  have ⟨p, q⟩ := ih (Y := tr_hop Y r) (e := tr_drift Y r e) (y := Tw (wd (chunk i r)) y) (@below_lt (chunk i r) y)
    (fun k => by have a := (h.hop (by omega) k).2; rw [this] at a; /-> k : Sure (tr_hop Y r) (tr_drift Y r e);  a : State (tr_hop Y r) (tr_drift Y r e) (1 * 2 ^ 14 + row (Tw (wd (chunk i r)) y)) (Tw (wd (chunk i r)) y)  ⊢ State (tr_hop Y r) (tr_drift Y r e) (below (chunk i r) y) (Tw (wd (chunk i r)) y) -/ exact a)
    (Nat.sub_le_of_le_add hN) (j := j + 2 ^ 24) (r := r / 2 ^ 14) fun i => (hω (i + 1)).trans (congrArg _ (by omega))
  --> p : In (tr_pick (fuel - 1) 1 d (j + 2 ^ 24) (r / 2 ^ 14) (tr_hop Y r) (tr_drift Y r e)) (Q (below (chunk i r) y) (Tw (wd (chunk i r)) y) (pick N (below (chunk i r) y) (Tw (wd (chunk i r)) y) (r / 2 ^ 14) fun i => ω (i + 1)))
  --> q : tr_pick (fuel - 1) 0 d (j + 2 ^ 24) (r / 2 ^ 14) (tr_hop Y r) (tr_drift Y r e) = 0 ∨ (tr_pick (fuel - 1) 0 d (j + 2 ^ 24) (r / 2 ^ 14) (tr_hop Y r) (tr_drift Y r e) = pick N (below (chunk i r) y) (Tw (wd (chunk i r)) y) (r / 2 ^ 14) fun i => ω (i + 1)) ∧ (pick N (below (chunk i r) y) (Tw (wd (chunk i r)) y) (r / 2 ^ 14) fun i => ω (i + 1)) < 2 ^ 56
  --> ⊢ (long)
  simp only [Nat.reducePow] at p q ⊢
  --> p : In (tr_pick (fuel - 1) 1 d (j + 16777216) (r / 16384) (tr_hop Y r) (tr_drift Y r e)) (Q (below (chunk i r) y) (Tw (wd (chunk i r)) y) (pick N (below (chunk i r) y) (Tw (wd (chunk i r)) y) (r / 16384) fun i => ω (i + 1)))
  --> q : tr_pick (fuel - 1) 0 d (j + 16777216) (r / 16384) (tr_hop Y r) (tr_drift Y r e) = 0 ∨ (tr_pick (fuel - 1) 0 d (j + 16777216) (r / 16384) (tr_hop Y r) (tr_drift Y r e) = pick N (below (chunk i r) y) (Tw (wd (chunk i r)) y) (r / 16384) fun i => ω (i + 1)) ∧ (pick N (below (chunk i r) y) (Tw (wd (chunk i r)) y) (r / 16384) fun i => ω (i + 1)) < 72057594037927936
  --> ⊢ (long)
  exact ⟨(w _ _).mul p, by split_ifs <;> omega⟩

end
end Tr
end

section -- Trial.Hot
/-! What the two jets must be like for an atom to be large. -/

namespace Tr
open Numerics Fx Geo

variable {J K : Jet} {sg t c : ℕ} {v w g g' x s l l' A : ℝ} {m : List Bool}

def Hot (sg : ℕ) (J K : Jet) (v w g : ℝ) : Prop := ∃ χ ∈ Set.Icc 0 1,
  g * (energy J χ * w / v + energy K (1 - χ) * v / w) < 2 * (sgn sg * (K.a * amp J χ + J.a * amp K (1 - χ)))

theorem Hot.sq (h : Hot sg J K v w g) (hg : 0 ≤ g) (p : 0 < J.p) (q : 0 < K.p) (hv : 0 < v) (hw : 0 < w) : g ^ 2 < J.p * K.p := by
  obtain ⟨χ, -, h⟩ := h
  --> χ : ℝ
  --> h : g * (energy J χ * w / v + energy K (1 - χ) * v / w) < 2 * (sgn sg * (K.a * amp J χ + J.a * amp K (1 - χ)))
  unfold energy at h
  --> h : g * ((J.a ^ 2 + amp J χ ^ 2) / J.p * w / v + (K.a ^ 2 + amp K (1 - χ) ^ 2) / K.p * v / w) < …
  generalize amp J _ = A, amp K _ = B at h
  --> A B : ℝ
  --> h : g * ((J.a ^ 2 + A ^ 2) / J.p * w / v + (K.a ^ 2 + B ^ 2) / K.p * v / w) < 2 * (sgn sg * (K.a * A + J.a * B))
  have k := pow_lt_pow_left₀ h (by positivity) two_ne_zero
  --> k : (g * ((J.a ^ 2 + A ^ 2) / J.p * w / v + (K.a ^ 2 + B ^ 2) / K.p * v / w)) ^ 2 < (2 * (sgn sg * (K.a * A + J.a * B))) ^ 2
  simp only [mul_pow, sgn, ite_pow, neg_sq, ite_self] at k
  --> k : g ^ 2 * … ^ 2 < 2 ^ 2 * (1 ^ 2 * (K.a * A + J.a * B) ^ 2)
  refine lt_of_mul_lt_mul_right (k.trans_le ?_) (sq_nonneg _)
  --> ⊢ 2 ^ 2 * (1 ^ 2 * (K.a * A + J.a * B) ^ 2) ≤ J.p * K.p * ((J.a ^ 2 + A ^ 2) / J.p * w / v + (K.a ^ 2 + B ^ 2) / K.p * v / w) ^ 2
  grw [← four_mul_le_sq_add (_ / v)]
  --> ⊢ … ≤ J.p * K.p * (4 * ((J.a ^ 2 + A ^ 2) / J.p * w / v) * ((K.a ^ 2 + B ^ 2) / K.p * v / w))
  field_simp
  --> ⊢ 2 ^ 2 * (K.a * A + J.a * B) ^ 2 ≤ 4 * (J.a ^ 2 + A ^ 2) * (K.a ^ 2 + B ^ 2)
  linarith [sq_nonneg (J.a * K.a - A * B)]

def Under (t : ℕ) (s l A : ℝ) : Prop := ∀ χ ∈ Set.Icc 0 1, energy (U t s) χ * l ≤ A

/-- The sampler's first row. -/
noncomputable abbrev top (s : ℝ) : ℕ := tr_mirror (row s)

abbrev Below (t : ℕ) (s : ℝ) : ℝ → Prop := Under t s (tr_pot (top s) / ww s / 4)

variable [Sane] (ht : t < 2)
include ht

theorem Under.mono (h : Under t s l A) (k : l' ≤ l) : Under t s l' A := fun χ c =>
  (mul_le_mul_of_nonneg_left k (energy_nonneg _ ((side ht).pos s))).trans (h χ c)

theorem Under.hot (h : Under t s l A) (hx : 0 ≤ x) (k : A * x < val t sg m s)
    (hg : g ≤ l * ww s / ww (Y m s) * 2 * x * ((U t s).p + Dw m (1 - s) ^ 2 * (U (1 - t) (Y m s)).p)) :
    Hot sg (U t s) (U (1 - t) (Y m s)) (ww s) (ww (Y m s)) g := by
  have p := (side ht).pos s; have q := (side (show 1 - t < 2 by omega)).pos (Y m s)
  --> p : 0 < (U t s).p;  q : 0 < (U (1 - t) (Y m s)).p
  have := ww_pos s; have := ww_pos (Y m s); have := Dw_pos m (1 - s)
  --> this✝¹ : 0 < ww s;  this✝ : 0 < ww (Y m s);  this : 0 < Dw m (1 - s)
  have c := chi_mem p q (dY_pos m s)
  --> c : chi (U t s) (U (1 - t) (Y m s)) (dY m s) ∈ Set.Icc 0 1
  refine ⟨_, c, ?_⟩
  --> ⊢ g * (energy (U t s) (chi (U t s) (U (1 - t) (Y m s)) (dY m s)) * ww (Y m s) / ww s + energy (U (1 - t) (Y m s)) (1 - chi (U t s) (U (1 - t) (Y m s)) (dY m s)) * ww s / ww (Y m s)) < 2 * (sgn sg * ((U (1 - t) (Y m s)).a * amp (U t s) (chi (U t s) (U (1 - t) (Y m s)) (dY m s)) + (U t s).a * amp (U (1 - t) (Y m s)) (1 - chi (U t s) (U (1 - t) (Y m s)) (dY m s))))
  grw [← h _ c, val, watom, dens, portion] at k
  generalize chi _ _ _ = χ at k
  --> χ : ℝ
  --> k : energy (U t s) χ * l * x < sgn sg * (dY m s * ((U (1 - t) (Y m s)).a * amp (U t s) χ + (U t s).a * amp (U (1 - t) (Y m s)) (1 - χ)) / ((U (1 - t) (Y m s)).p + dY m s * (U t s).p) * (energy (U t s) χ * ww (Y m s) ^ 2 / (energy (U t s) χ * ww (Y m s) ^ 2 + energy (U (1 - t) (Y m s)) (1 - χ) * ww s ^ 2)))
  --> ⊢ g * (energy (U t s) χ * ww (Y m s) / ww s + energy (U (1 - t) (Y m s)) (1 - χ) * ww s / ww (Y m s)) < 2 * (sgn sg * ((U (1 - t) (Y m s)).a * amp (U t s) χ + (U t s).a * amp (U (1 - t) (Y m s)) (1 - χ)))
  have a := energy_nonneg χ p; have b := energy_nonneg (1 - χ) q
  --> a : 0 ≤ energy (U t s) χ;  b : 0 ≤ energy (U (1 - t) (Y m s)) (1 - χ)
  generalize energy _ χ = α, energy _ (1 - χ) = β, _ * amp _ χ + _ = z at *
  --> α β z : ℝ
  --> k : α * l * x < sgn sg * (dY m s * z / … * (α * ww (Y m s) ^ 2 / (α * ww (Y m s) ^ 2 + β * ww s ^ 2)))
  --> a : 0 ≤ α;  b : 0 ≤ β  ⊢ g * (α * ww (Y m s) / ww s + β * ww s / ww (Y m s)) < 2 * (sgn sg * z)
  obtain rfl | a := a.eq_or_lt
  --> k : 0 * l * x < sgn sg * (… * (0 * ww (Y m s) ^ 2 / (0 * ww (Y m s) ^ 2 + β * ww s ^ 2)));  a : 0 ≤ 0
  --> ⊢ g * (0 * ww (Y m s) / ww s + β * ww s / ww (Y m s)) < 2 * (sgn sg * z)
  · simp at k
  --> a : 0 < α
  rw [dY, dTw] at k
  --> k : α * l * x < sgn sg * (1 / Dw m (1 - s) ^ 2 * z / ((U (1 - t) (Y m s)).p + 1 / Dw m (1 - s) ^ 2 * (U t s).p) * …)
  grw [hg]
  --> ⊢ l * ww s / ww (Y m s) * 2 * x * ((U t s).p + Dw m (1 - s) ^ 2 * (U (1 - t) (Y m s)).p) * … < 2 * (sgn sg * z)
  convert mul_lt_mul_of_pos_right k (a := 2 * ((U t s).p + Dw m (1 - s) ^ 2 * (U (1 - t) (Y m s)).p) * (1 + β / α * (ww s / ww (Y m s)) ^ 2))
    (by positivity) using 1 <;> field

theorem Under.plus_le [Has.tr_word] {N : ℕ} (h : Below t s A) (hc : c ∈ codes N) : plus t sg c s ≤ A * Q (top s) (1 - s) c := by
  have p := (side ht).pos s; have q := (side (show 1 - t < 2 by omega)).pos (Y (wd c) s)
  --> p : 0 < (U t s).p;  q : 0 < (U (1 - t) (Y (wd c) s)).p
  have v := ww_pos s; have w := ww_pos (Y (wd c) s); have x := Q_nonneg (top s) (1 - s) c
  --> v : 0 < ww s;  w : 0 < ww (Y (wd c) s);  x : 0 ≤ Q (top s) (1 - s) c
  refine max_le (le_of_not_gt fun k => ((h.hot ht x k le_rfl).sq (by positivity) p q v w).not_ge ?_)
    (mul_nonneg ((mul_nonneg (energy_nonneg 0 p) (by positivity)).trans (h 0 (by simp))) x)
  --> k : A * Q (top s) (1 - s) c < val t sg (wd c) s
  --> ⊢ (U t s).p * (U (1 - t) (Y (wd c) s)).p ≤ (↑(tr_pot (top s)) / ww s / 4 * ww s / ww (Y (wd c) s) * 2 * Q (top s) (1 - s) c * ((U t s).p + Dw (wd c) (1 - s) ^ 2 * (U (1 - t) (Y (wd c) s)).p)) ^ 2
  have e := one_le_pow₀ (n := 2) ((one_le_div w).2 (envelope mirror_lt (mem_codes.1 hc).1 within_mirror fun _ => (Finset.mem_Ico.1 hc).1))
  --> e : 1 ≤ (↑(tr_pot (tr_mirror (row s))) * Q (tr_mirror (row s)) (1 - s) c * Dw (wd c) (1 - s) / ww (Y (wd c) s)) ^ 2
  grw [mul_pow, ← four_mul_le_sq_add]
  --> ⊢ … ≤ (… * Q (top s) (1 - s) c) ^ 2 * (4 * (U t s).p * (Dw (wd c) (1 - s) ^ 2 * (U (1 - t) (Y (wd c) s)).p))
  exact (le_mul_of_one_le_left (by positivity) e).trans_eq (by field)

end Tr
end

section -- Trial.Ideal
/-! The trial in exact arithmetic, and its mean. -/

namespace Tr
noncomputable section
open Numerics Fx Geo Finset Chance Fl MeasureTheory

variable (sc : Atom → ℝ → Draw → ℝ) (G : Atom → ℝ) (t : ℕ)

def bin (s : ℝ) : ℕ := ⌊s * 2 ^ 76⌋₊

def worth (c : ℕ) : ℝ := if len c < 168 then tr_power (589 + len c) else 0

def inverse (c k : ℕ) : ℕ := tr_div (tr_int 1) (tr_encl t tr_side (len c) (limb 0 (bits c)) (k / 2 ^ 16))

def launch (c : ℕ) (s o : ℝ) : Draw → ℝ := sc (key t c (bin s))
  (worth c * est (inverse t c (bin s)) (1 / plus t tr_side c s) (rnd o (tr_odds (inverse t c (bin s)))))

def out (c : ℕ) (s v o : ℝ) (d : Draw) : ℝ := if c ∈ codes tr_nmax then if v < plus t tr_side c s then launch sc t c s o d else 1 else 1

def code (s : ℝ) : ℕ → (ℕ → ℝ) → ℕ := pick tr_nmax (top s) (1 - s)

def atWord (B s : ℝ) (u c : ℕ) (x : ℝ) : ℝ → Draw → ℝ := out sc t c s (B * Q (top s) (1 - s) c * (u + x))

def atPoint (B s : ℝ) (u r : ℕ) (d : Draw) : ℝ := atWord sc t B s u (code s r (uniform (tail (tail d)))) (uniform d 0) (uniform d 1) (part d 0)

/-- A trial on `[a, a + 2 ^ 16 b]`, whose height is in units of `B`. -/
def ideal (B a b : ℝ) (z r : ℕ) (d : Draw) : ℝ :=
  atPoint sc t B (a + b * ((z % 512 * 128 + r % 128 : ℕ) + uniform d 0)) (z / 512) (2 ^ 56 + r / 128) (tail d)

def gain (c : ℕ) (s : ℝ) : ℝ := worth c * G (key t c (bin s)) - plus t tr_side c s

def rho (s : ℝ) : ℝ := ∑ c ∈ codes tr_nmax, gain G t c s / 2 ^ len c

variable {sc G t} {c k w : ℕ} {s A B C a b : ℝ}

theorem ideal_lane (d : Draw) (j z r : ℕ) : ideal sc t B a b z r (tail (tail (lane d (2 ^ 24) j))) =
    let s := a + b * ((z % 512 * 128 + r % 128 : ℕ) + uniform d (j + 2 * 2 ^ 24))
    atWord sc t B s (z / 512) (code s (2 ^ 56 + r / 128) (uniform (lane d (2 ^ 24) (j + 5 * 2 ^ 24))))
      (uniform d (j + 3 * 2 ^ 24)) (uniform d (j + 4 * 2 ^ 24)) (part d j) := by
  generalize 2 ^ 24 = m
  --> m : ℕ
  --> ⊢ ideal sc t B a b z r (tail (tail (lane d m j))) = let s := a + b * (↑(z % 512 * 128 + r % 128) + uniform d (j + 2 * m)); atWord sc t B s (z / 512) (code s (2 ^ 56 + r / 128) (uniform (lane d m (j + 5 * m)))) (uniform d (j + 3 * m)) (uniform d (j + 4 * m)) (part d j)
  have e (d) : uniform (tail d) = fun i => uniform d (i + 1) := rfl
  simp only [ideal, atPoint, e, funext (uniform_lane d _ _), part_tail, part_lane]
  ring_nf

theorem Bin.eq (h : Bin s k) : bin s = k := Nat.floor_eq_on_Ico _ _ h.mem

theorem bin_bin (i : Irrational s) (h : s ∈ Set.Ico 0 2) : Bin s (bin s) :=
  have f : bin s ≤ s * 2 ^ 76 := Nat.floor_le (by fl [h.1])
  ⟨i, ⟨f, Nat.lt_floor_add_one _⟩, of_lt (by fl [f, h.2])⟩

theorem worth_nonneg : 0 ≤ worth c := ite_nonneg (power_eq _ ▸ (pw_pos _).le) le_rfl

theorem out_nonneg (hs : Scores fl_theta sc G) {d : Draw} : 0 ≤ out sc t c s a b d :=
  ite_nonneg (ite_nonneg (((hs _).2 _ (mul_nonneg worth_nonneg est_nonneg)).1 _) zero_le_one) zero_le_one

/-! ### Measurability -/

@[fun_prop] theorem measurable_rnd : Measurable fun p : ℝ × ℕ => rnd p.1 p.2 :=
  measurable_from_prod_countable_left fun n => (measurable_from_nat (f := … (left out)

@[fun_prop] theorem measurable_bin : Measurable bin := (measurable_mul_const _).nat_floor

@[fun_prop] theorem measurable_row : Measurable row := .nat_floor (by unfold red turn; have := Int.measurable_floor (R := ℝ); /-> this : Measurable Int.floor  ⊢ Measurable fun x => 8192 * (x - 2 * ↑⌊x / 2⌋) -/ fun_prop)

@[fun_prop] theorem measurable_refill : Measurable fun p : ℝ × ℕ => refill p.1 p.2 :=
  measurable_from_prod_countable_left fun n => by simp only [refill]; /-> ⊢ Measurable fun x => if 16384 ≤ n then n else 2 ^ 56 + rnd x (2 ^ 56) -/ split_ifs <;> fun_prop

theorem measurable_pick (N : ℕ) {y : Draw → ℝ} {i r : Draw → ℕ} {ω : Draw → ℕ → ℝ} (hi : Measurable i) (hy : Measurable y) (hr : Measurable r)
    (hω : ∀ i, Measurable (ω · i)) : Measurable fun d => pick N (i d) (y d) (r d) (ω d) := by
  induction N generalizing i y r ω with
  --> ⊢ Measurable fun d => pick 0 (i d) (y d) (r d) (ω d)
  | zero => exact measurable_const
  | succ N ih =>
    --> ih : ∀ {y : Draw → ℝ} {i r : Draw → ℕ} {ω : Draw → ℕ → ℝ}, Measurable i → Measurable y → Measurable r → (∀ (i : ℕ), Measurable fun x => ω x i) → Measurable fun d => pick N (i d) (y d) (r d) (ω d)
    --> ⊢ Measurable fun d => pick (N + 1) (i d) (y d) (r d) (ω d)
    have := hω 0
    --> this : Measurable fun x => ω x 0
    exact measurable_nat (fun o d => link o (pick N (below o (y d)) (Tw (wd o) (y d)) (refill (ω d 0) (r d) / 16384) fun i => ω d (i + 1)))
      (measurable_nat (fun i d => chunk i (refill (ω d 0) (r d))) hi fun i => by generalize chunk i = f; /-> hi : Measurable i✝;  i : ℕ;  f : ℕ → ℕ  ⊢ Measurable fun d => f (refill (ω d 0) (r d)) -/ fun_prop)
      fun o => (measurable_from_nat (f := link o)).comp (ih (by unfold below; fun_prop) (by fun_prop) (by fun_prop) fun _ => hω _)

@[fun_prop] theorem measurable_tail : Measurable tail := by unfold tail; /-> ⊢ Measurable fun d k => d (relabel (fun x => x + 1) id k) -/ fun_prop

variable [Sane] (ht : t < 2)
include ht

theorem measurable_ideal (m : ∀ z, Measurable (sc z).uncurry) (z r : ℕ) : Measurable (ideal sc t B a b z r) := by
  have q (c) {i : Draw → ℕ} {y : Draw → ℝ} (hi : Measurable i) (hy : Measurable y) : Measurable fun d => Q (i d) (y d) c := by
    induction c using Nat.strong_induction_on generalizing i y with | _ c ih
    --> ih : ∀ m < c, ∀ {i : Draw → ℕ} {y : Draw → ℝ}, Measurable i → Measurable y → Measurable fun d => Q (i d) (y d) m
    unfold Q
    --> ⊢ Measurable fun d => wt (i d) (first c) * if c < 128 then 1 else Q (below (first c) (y d)) (Tw (wd (first c)) (y d)) (c / 128)
    refine .mul ((measurable_from_nat (f := (wt · _))).comp hi) ?_
    --> ⊢ Measurable fun d => if c < 128 then 1 else Q (below (first c) (y d)) (Tw (wd (first c)) (y d)) (c / 128)
    split_ifs
    --> h✝ : c < 128  ⊢ Measurable fun d => 1
    exacts [measurable_const, ih _ (by omega) (by unfold below; fun_prop) (by fun_prop)]
  suffices ∀ u r {s : Draw → ℝ}, Measurable s → Measurable fun d => atPoint sc t B (s d) u r (tail d) from this _ _ (by fun_prop)
  --> ⊢ ∀ (u r : ℕ) {s : Draw → ℝ}, Measurable s → Measurable fun d => atPoint sc t B (s d) u r (tail d)
  intro u r s hs
  --> u : ℕ;  s : Draw → ℝ;  hs : Measurable s
  have i : Measurable fun d => top (s d) := (measurable_from_nat (f := tr_mirror)).comp (by fun_prop)
  refine measurable_nat (fun c d => atWord sc t B (s d) u c (uniform d 1) (uniform d 2) (part d 0))
    (measurable_pick _ i (by fun_prop) measurable_const (by fun_prop)) fun c => .ite (.const _) ?_ measurable_const
  --> c : ℕ
  --> ⊢ Measurable fun d => if B * Q (top (s d)) (1 - s d) c * (↑u + uniform d 1) < plus t tr_side c (s d) then launch sc t c (s d) (uniform d 2) (part d 0) else 1
  have := (bdd_plus ht tr_side c).1
  --> this : Measurable (plus t tr_side c)
  refine .ite (measurableSet_lt (((q _ i (by fun_prop)).const_mul _).mul (by fun_prop)) (by fun_prop)) ?_ measurable_const
  --> ⊢ Measurable fun d => launch sc t c (s d) (uniform d 2) (part d 0)
  exact measurable_nat (fun k d => sc (key t c k) (worth c * est (inverse t c k) (1 / plus t tr_side c (s d))
    (rnd (uniform d 2) (tr_odds (inverse t c k)))) (part d 0)) (by fun_prop)
    fun k => (m _).comp (.prodMk (by fun_prop) (by fun_prop))

/-! ### The mean -/

theorem bdd_gain (p : ∀ z, 0 ≤ G z) (h : Tot G C) (c : ℕ) : (Bdd fun s => G (key t c (bin s))) ∧ Bdd (gain G t c) :=
  have b : Bdd fun s => G (key t c (bin s)) := ⟨(measurable_from_nat (f := fun k => G (key t c k))).comp measurable_bin, C,
    fun _ => (abs_of_nonneg (p _)).trans_le ((sum_singleton ..).ge.trans (h _))⟩
  ⟨b, ((Bdd.const _).mul b).sub (bdd_plus ht ..)⟩

theorem bdd_rho (p : ∀ z, 0 ≤ G z) (h : Tot G C) : Bdd (rho G t) := by
  unfold rho
  --> ⊢ Bdd fun s => ∑ c ∈ codes tr_nmax, gain G t c s / 2 ^ len c
  rw [← sum_fn]
  --> ⊢ Bdd (∑ c ∈ codes tr_nmax, fun s => gain G t c s / 2 ^ len c)
  exact sum_induction _ Bdd (fun _ _ => .add) (.const 0) fun c _ => (bdd_gain ht p h c).2.div_const _

variable [Has.tr_trial]

omit ht in
theorem sum_rho (p : ∀ z, 0 ≤ G z) (h : Tot G C) : ∑ t ∈ range 2, ∫ s in 0..2, rho G t s ≤ C - ∑ t ∈ range 2, total t tr_side tr_nmax := by
  have b := @sum_bins
  --> b : ∀ {f : ℝ → ℝ}, Bdd f → ∑ k ∈ range (2 ^ 77), ∫ (u : ℝ) in 0..1, f ((↑k + u) / 2 ^ 76) = 2 ^ 76 * ∫ (s : ℝ) in 0..2, f s
  generalize 2 ^ 77 = K at b
  --> K : ℕ;  b : ∀ {f : ℝ → ℝ}, Bdd f → ∑ k ∈ range K, … = 2 ^ 76 * ∫ (s : ℝ) in 0..2, f s
  grw [← sum_keys K h, ← sum_sub_distrib]
  --> ⊢ … ≤ ∑ x ∈ range 2, (∑ c ∈ codes 168, ∑ k ∈ range K, G (key x c k) - total x tr_side tr_nmax)
  refine sum_le_sum fun t ht => ?_
  --> t : ℕ;  ht : t ∈ range 2
  --> ⊢ ∫ (s : ℝ) in 0..2, rho G t s ≤ ∑ c ∈ codes 168, ∑ k ∈ range K, G (key t c k) - total t tr_side tr_nmax
  rw [mem_range] at ht
  --> ht : t < 2
  have g := bdd_gain ht p h
  --> g : ∀ (c : ℕ), (Bdd fun s => G (key t c (bin s))) ∧ Bdd (gain G t c)
  have e : codes 168 = {c ∈ codes tr_nmax | len c < 168} := by
    have := Has.tr_trial.nmax
    --> this : 168 ≤ tr_nmax
    ext; simp only [mem_filter, mem_codes]; /-> ⊢ 0 < a✝ ∧ tr_nmin ≤ len a✝ ∧ len a✝ < 168 ↔ (0 < a✝ ∧ tr_nmin ≤ len a✝ ∧ len a✝ < tr_nmax) ∧ len a✝ < 168 -/ omega
  unfold rho total
  --> ⊢ ∫ (s : ℝ) in 0..2, ∑ c ∈ codes tr_nmax, gain G t c s / 2 ^ len c ≤ … - ∑ c ∈ codes tr_nmax, (∫ (s : ℝ) in 0..2, plus t tr_side c s) / 2 ^ len c
  rw [intervalIntegral.integral_finsetSum fun c _ => ((g c).2.div_const _).ii, e, sum_filter, ← sum_sub_distrib]
  --> ⊢ ∑ i ∈ codes tr_nmax, ∫ (x : ℝ) in 0..2, gain G t i x / 2 ^ len i ≤ ∑ x ∈ codes tr_nmax, ((if len x < 168 then ∑ k ∈ range K, G (key t x k) else 0) - (∫ (s : ℝ) in 0..2, plus t tr_side x s) / 2 ^ len x)
  refine sum_le_sum fun c _ => le_of_eq ?_
  --> c : ℕ;  x✝ : c ∈ codes tr_nmax
  --> ⊢ ∫ (x : ℝ) in 0..2, gain G t c x / 2 ^ len c = (if len c < 168 then ∑ k ∈ range K, G (key t c k) else 0) - (∫ (s : ℝ) in 0..2, plus t tr_side c s) / 2 ^ len c
  rw [show ∑ k ∈ range K, G (key t c k) = _ from (sum_congr rfl fun k _ => ?_).trans (b (g c).1), intervalIntegral.integral_div]
  --> ⊢ (∫ (x : ℝ) in 0..2, gain G t c x) / 2 ^ len c = (if len c < 168 then 2 ^ 76 * ∫ (s : ℝ) in 0..2, G (key t c (bin s)) else 0) - …
  · unfold gain
    --> ⊢ (∫ (x : ℝ) in 0..2, worth c * G (key t c (bin x)) - plus t tr_side c x) / 2 ^ len c = …
    rw [intervalIntegral.integral_sub ((g c).1.ii.const_mul _) (bdd_plus ht ..).ii, intervalIntegral.integral_const_mul, worth,
      power_eq, pw_add (len c) (76 : ℕ) (c := (589 + len c : ℕ) - 513), pw_nat, pw_nat]
    --> ⊢ (((if len c < 168 then 2 ^ len c * 2 ^ 76 else 0) * ∫ (x : ℝ) in 0..2, G (key t c (bin x))) - ∫ (x : ℝ) in 0..2, plus t tr_side c x) / 2 ^ len c = …
    split_ifs <;> field
  --> k : ℕ;  x✝ : k ∈ range K  ⊢ G (key t c k) = ∫ (u : ℝ) in 0..1, G (key t c (bin ((↑k + u) / 2 ^ 76)))
  · refine Eq.trans (by simp) (intervalIntegral.integral_congr_Ioo_of_le zero_le_one (f := fun _ => G (key t c k)) fun u h => ?_)
    --> u : ℝ;  h : u ∈ Set.Ioo 0 1  ⊢ (fun x => G (key t c k)) u = G (key t c (bin ((↑k + u) / 2 ^ 76)))
    exact congrArg (G <| key t c ·) (Nat.floor_eq_on_Ico k ((k + u) / 2 ^ 76 * 2 ^ 76) (by rw [Set.mem_Ico]; fl [h.1, h.2])).symm

variable [Quiet]

section
variable (hs : Scores fl_theta sc G)
include hs

theorem launch_le (h : Bin s (bin s)) (hc : 0 < c) (p : 0 < plus t tr_side c s) :
    Le (E fun d => .ofReal (launch sc t c s (uniform d 0) (part d 0))) (1 + fl_theta * gain G t c s / plus t tr_side c s) := by
  have i := (In.int 1).div (h.encl ht (Nat.lt_succ_of_le Has.tr_credit.side) hc) (absurd · p.ne')
  --> i : In (tr_div (tr_int 1) (tr_encl t tr_side (len c) (limb 0 (bits c)) (bin s / 2 ^ 16))) (↑1 / plus t tr_side c s)
  rw [Nat.cast_one, ← inverse] at i
  --> i : In (inverse t c (bin s)) (1 / plus t tr_side c s)
  refine ((i.est (fun w => E fun d => .ofReal (sc (key t c (bin s)) (worth c * w) d)) (a := 1 - fl_theta)
    (b := fl_theta * worth c * G (key t c (bin s))) fun w hw => ((hs _).2 _ (mul_nonneg worth_nonneg hw)).le.mono (by linarith)).of_le
    (E_part fun ω d => .ofReal (sc _ (_ * est _ _ (rnd (ω 0) _)) d))).mono (le_of_eq ?_)
  --> ⊢ 1 - fl_theta + fl_theta * worth c * G (key t c (bin s)) * (1 / plus t tr_side c s) = 1 + …
  unfold gain; /-> ⊢ … = 1 + fl_theta * (worth c * G (key t c (bin s)) - plus t tr_side c s) / plus t tr_side c s -/ field

theorem height_le (h : Bin s (bin s)) (hB : 0 < B) (l : c ∈ codes tr_nmax → plus t tr_side c s ≤ B * w) :
    Le (∑ u ∈ range w, E fun d => .ofReal (out sc t c s (B * (u + uniform d 0)) (uniform d 1) (part d 0)))
      (w + if c ∈ codes tr_nmax then fl_theta * gain G t c s / B else 0) := by
  by_cases hc : c ∈ codes tr_nmax
  swap; /-> hc : c ∉ codes tr_nmax -/ simp [out, hc, Le]
  --> hc : c ∈ codes tr_nmax
  have k := launch_le ht hs h (mem_codes.1 hc).1
  --> k : 0 < plus t tr_side c s → Le (E fun d => ENNReal.ofReal (launch sc t c s (uniform d 0) (part d 0))) (1 + fl_theta * gain G t c s / plus t tr_side c s)
  have p : 0 ≤ plus t tr_side c s := plus_nonneg
  have z (e : plus t tr_side c s = 0) : 0 ≤ fl_theta * gain G t c s :=
    mul_nonneg Has.fl_score.theta.1 (by simpa [gain, e] using mul_nonneg worth_nonneg (hs _).1)
  simp only [out, hc, if_true]
  --> ⊢ Le (∑ x ∈ range w, E fun d => ENNReal.ofReal (if B * (↑x + uniform d 0) < plus t tr_side c s then launch sc t c s (uniform d 1) (part d 0) else 1)) (↑w + fl_theta * gain G t c s / B)
  generalize plus t tr_side c s = f, fl_theta * _ = g at *
  --> f g : ℝ;  l : c ∈ codes tr_nmax → f ≤ B * ↑w
  --> k : 0 < f → Le (E fun d => ENNReal.ofReal (launch sc t c s (uniform d 0) (part d 0))) (1 + g / f)
  --> p : 0 ≤ f;  z : f = 0 → 0 ≤ g
  --> ⊢ Le (∑ x ∈ range w, E fun d => ENNReal.ofReal (if B * (↑x + uniform d 0) < f then … else 1)) (↑w + g / B)
  have b : Bdd ((Set.Iic f).indicator fun _ => g / f) :=
    ⟨measurable_const.indicator measurableSet_Iic, _, norm_indicator_le_norm_self fun _ => g / f⟩
  --> b : Bdd ((Set.Iic f).indicator fun x => g / f)
  let W (v d) := ENNReal.ofReal (if v < f then launch sc t c s (uniform d 0) (part d 0) else 1)
  obtain ⟨y, a, e⟩ := Le.strata (a := 0) (n := w) (fun v => E (W v)) hB ((Bdd.const 1).add b) <| (volume.ae_ne f).mono fun v n h => by
    --> v : ℝ;  n : v ≠ f;  h : v ∈ Set.Ioo 0 (0 + B * ↑w)
    --> ⊢ Le (E (W v)) (1 + (Set.Iic f).indicator (fun x => g / f) v)
    rcases n.lt_or_gt with e | e
    --> e : v < f
    exacts [by simpa [W, e, e.le] using k (h.1.trans e), by simp [W, e, e.not_gt, Le]]
  --> y : ℕ → ℝ;  a : ∀ k < w, Le (E fun d => E (W (0 + B * (↑k + uniform d 0)))) (y k)
  --> e : ∑ k ∈ range w, y k = (∫ (x : ℝ) in 0..0 + B * ↑w, 1 + (Set.Iic f).indicator (fun x => g / f) x) / B
  simp only [zero_add] at a e
  --> a : ∀ k < w, Le (E fun d => E (W (B * (↑k + uniform d 0)))) (y k)
  --> e : ∑ k ∈ range w, y k = (∫ (x : ℝ) in 0..B * ↑w, 1 + (Set.Iic f).indicator (fun x => g / f) x) / B
  refine (Le.sum fun u hu => (a u hu).of_le (E_tail fun x => W (B * (u + x)))).mono ?_
  --> ⊢ ∑ i ∈ range w, y i ≤ ↑w + g / B
  rw [e, intervalIntegral.integral_add intervalIntegrable_const b.ii, Set.Iic, intervalIntegral.integral_indicator ⟨p, l hc⟩]
  --> ⊢ ((∫ (x : ℝ) in 0..B * ↑w, 1) + ∫ (x : ℝ) in 0..f, g / f) / B ≤ ↑w + g / B
  by_cases n : f = 0
  --> n : f = 0
  exacts [by simpa [n, hB.ne'] using div_nonneg (z n) hB.le, by simp [field]]

theorem point_le (h : Bin s (bin s)) (hB : 0 < B) (l : Below t s (B * w)) {n : ℕ} (hn : 16384 ^ 4 = n) :
    Le (∑ r ∈ range (w * n), E fun d => .ofReal (atPoint sc t B s (r / n) (n + r % n) d)) (n * (w + fl_theta / B * rho G t s)) := by
  have i := @mirror_lt (row s)
  --> i : tr_mirror (row s) < 2 ^ 15
  have k := pick_law (y := 1 - s) i tr_nmax 4 fun c hc =>
    height_le (w := w) ht hs h (mul_pos hB (Q_pos (y := 1 - s) i hc)) fun m => (l.plus_le ht (c := c) m).trans_eq (mul_right_comm ..)
  have m : codes tr_nmax ⊆ Ico 1 (128 ^ tr_nmax) := Ico_subset_Ico Nat.one_le_two_pow (by gcongr; /-> ⊢ 2 ≤ 128 -/ simp)
  rw [pickAvg_eq i _ _ fun c h => if_neg fun k => (mem_Ico.1 (m k)).2.not_ge h, hn, ← sum_subset m fun c _ h => by simp [h]] at k
  rw [sum_digits _ _ fun u r => E fun d => .ofReal (atPoint sc t B s u (n + r) d), sum_comm]
  --> ⊢ Le (∑ y ∈ range n, ∑ x ∈ range w, E fun d => ENNReal.ofReal (atPoint sc t B s x (n + y) d)) …
  refine (k.of_le (sum_le_sum fun r _ => (sum_le_sum fun u _ => E_skip fun ω x o d =>
    .ofReal (atWord sc t B s u (code s (n + r) ω) x o d)).trans (sum_E_le ..))).mono (le_of_eq ?_)
  --> ⊢ ↑n * (↑w + ∑ x ∈ codes tr_nmax, Q (tr_mirror (row s)) (1 - s) x / 2 ^ len x * if x ∈ codes tr_nmax then fl_theta * gain G t x s / (B * Q (tr_mirror (row s)) (1 - s) x) else 0) = ↑n * (↑w + fl_theta / B * rho G t s)
  rw [rho, mul_sum]
  --> ⊢ … = ↑n * (↑w + ∑ i ∈ codes tr_nmax, fl_theta / B * (gain G t i s / 2 ^ len i))
  congr! 3 with c hc
  --> c : ℕ;  hc : c ∈ codes tr_nmax
  --> ⊢ (Q (tr_mirror (row s)) (1 - s) c / 2 ^ len c * if c ∈ codes tr_nmax then fl_theta * gain G t c s / (B * Q (tr_mirror (row s)) (1 - s) c) else 0) = fl_theta / B * (gain G t c s / 2 ^ len c)
  have := Q_pos (y := 1 - s) i (mem_codes.1 hc).1
  --> this : 0 < Q (tr_mirror (row s)) (1 - s) c
  rw [if_pos hc]; /-> ⊢ … * (fl_theta * gain G t c s / …) = … -/ field

variable (hG : Tot G C) (hB : 0 < B) (hb : 0 < b) (l : ∀ s ∈ Set.Ioo a (a + b * 65536), s ∈ Set.Ico 0 2 ∧ Below t s (B * w))
include hG hB hb l

theorem piece_le : Le (∑ z ∈ range (w * 512), ∑ r ∈ range (2 ^ 63), E fun d => .ofReal (ideal sc t B a b z r d))
    (((w * 512 : ℕ) + fl_theta / (128 * B * b) * ∫ s in a..a + b * 65536, rho G t s) * (2 ^ 63 : ℕ)) := by
  obtain ⟨n, hn⟩ : ∃ n, 16384 ^ 4 = n := ⟨_, rfl⟩
  have ρ := bdd_rho ht (hs · |>.1) hG
  --> ρ : Bdd (rho G t)
  let W (r s d) := ENNReal.ofReal (atPoint sc t B s (r / n) (n + r % n) d)
  obtain ⟨y, k, e⟩ := Le.strata (a := a) (n := 65536) (fun s => ∑ r ∈ range (w * n), E (W r s)) hb (c := fun s => n * (w + fl_theta / B * rho G t s))
    (by fun_prop) (ae_irrational.mono fun s i h => point_le ht hs (bin_bin i (l s h).1) hB (l s h).2 hn)
  --> y : ℕ → ℝ
  --> k : ∀ k < 65536, Le (E fun d => ∑ r ∈ range (w * n), E (W r (a + b * (↑k + uniform d 0)))) (y k)
  --> e : ∑ k ∈ range 65536, y k = (∫ (x : ℝ) in a..a + b * ↑65536, ↑n * (↑w + fl_theta / B * rho G t x)) / b
  unfold ideal
  --> ⊢ Le (∑ z ∈ range (w * 512), ∑ r ∈ range (2 ^ 63), E fun d => ENNReal.ofReal (atPoint sc t B (a + b * (↑(z % 512 * 128 + r % 128) + uniform d 0)) (z / 512) (2 ^ 56 + r / 128) (tail d))) …
  rw [show 2 ^ 56 = n from hn, show 2 ^ 63 = n * 128 by omega,
    sum_shuffle (N := 65536) rfl fun i u r => E fun d => .ofReal (atPoint sc t B (a + b * (i + uniform d 0)) u (n + r) (tail d))]
  --> ⊢ Le (∑ i ∈ range 65536, ∑ r ∈ range (w * n), E fun d => ENNReal.ofReal (atPoint sc t B (a + b * (↑i + uniform d 0)) (r / n) (n + r % n) (tail d))) (… * ↑(n * 128))
  refine (Le.sum fun i hi => (k i hi).tail fun r x => W r (a + b * (i + x))).mono (le_of_eq ?_)
  --> ⊢ ∑ i ∈ range 65536, y i = … * ↑(n * 128)
  rw [e, intervalIntegral.integral_const_mul, intervalIntegral.integral_add intervalIntegrable_const (ρ.ii.const_mul _)]
  --> ⊢ ↑n * ((∫ (x : ℝ) in a..a + b * ↑65536, ↑w) + ∫ (x : ℝ) in a..a + b * ↑65536, fl_theta / B * rho G t x) / b = …
  simp; /-> ⊢ ↑n * (b * 65536 * ↑w + fl_theta / B * ∫ (x : ℝ) in a..a + b * 65536, rho G t x) / b = (↑w * 512 + fl_theta / (128 * B * b) * ∫ (x : ℝ) in a..a + b * 65536, rho G t x) * (↑n * 128) -/ field

end

theorem gains_ideal (hs : Scores fl_theta (un fl_score) G) (hG : Tot G C) (hB : 0 < B) (hb : 0 < b)
    (l : ∀ s ∈ Set.Ioo a (a + b * 65536), s ∈ Set.Ico 0 2 ∧ Below t s (B * w)) :
    Gains (w * 512) (fun z d => ideal (un fl_score) t B a b z (randint d 0 (2 ^ 63)) (tail d))
      (fl_theta / (128 * B * b) * ∫ s in a..a + b * 65536, rho G t s) := by
  have ⟨t0, t1⟩ := Has.fl_score.theta
  --> t0 : 0 ≤ fl_theta;  t1 : fl_theta ≤ 1
  obtain ⟨W, e⟩ : ∃ W : Atom → Draw → ℝ, ∀ z w, un fl_score z w = fun d => 1 - fl_theta + w * W z d :=
    ⟨fun z d => fl_theta * un fl_start (z.1 + 1, z.2) d, fun _ _ => by ext; simp only [un, fl_score]; /-> x✝² : Atom;  x✝ : Draw  ⊢ 1 + fl_theta * (x✝¹ * fl_start (x✝².1 + 1) x✝².2.1 x✝².2.2.1 x✝².2.2.2.1 x✝².2.2.2.2.1 x✝².2.2.2.2.2.1 x✝².2.2.2.2.2.2 x✝ - 1) = 1 - fl_theta + x✝¹ * (fl_theta * fl_start (x✝².1 + 1) x✝².2.1 x✝².2.2.1 x✝².2.2.2.1 x✝².2.2.2.2.1 x✝².2.2.2.2.2.1 x✝².2.2.2.2.2.2 x✝) -/ ring⟩
  have ex (z) : Ex (W z) (fl_theta * G z) := by
    refine (((hs z).2 1 zero_le_one).congr (by simp [e]) (by linarith)).of_add (sub_nonneg.2 t1) (mul_nonneg t0 (hs z).1)
      fun d => le_of_not_gt fun n => (((hs z).2 (-2 / W z d) (div_nonneg_of_nonpos (by simp) n.le)).1 d).not_gt ?_
    --> d : Draw;  n : W z d < 0  ⊢ un fl_score z (-2 / W z d) d < 0
    simp [e, n.ne]; /-> ⊢ 1 - fl_theta < 2 -/ linarith
  choose S m x k using fun z => (ex z).real_hull
  --> S : Atom → Draw → ℝ;  m : ∀ (z : Atom), Measurable (S z);  x : ∀ (z : Atom), Ex (S z) (fl_theta * G z)
  --> k : ∀ (z : Atom), ∀ᵐ (d : Draw) ∂law, W z d ≤ S z d
  have hs' : Scores fl_theta (fun z w d => 1 - fl_theta + w * S z d) G := fun z => ⟨(hs z).1, fun w hw =>
    ((Ex.const (sub_nonneg.2 t1)).add ((x z).const_mul hw)).mono (by linarith)⟩
  refine (piece_le ht hs' hG hB hb l).gains (Nat.two_pow_pos _) _ (measurable_ideal ht (by fun_prop))
    (fun _ _ _ => out_nonneg hs') (fun _ _ => out_nonneg hs) fun r => ?_
  --> r : ℕ
  --> ⊢ ∀ᵐ (d : Draw) ∂law, ideal (un fl_score) t B a b r (randint d 0 (2 ^ 63)) (tail d) ≤ ideal (fun z w d => 1 - fl_theta + w * S z d) t B a b r (randint d 0 (2 ^ 63)) (tail d)
  filter_upwards [(law_part 0).quasiMeasurePreserving.ae (ae_all_iff.2 k)] with d h
  --> d : Draw;  h : ∀ (i : Atom), W i (part d 0) ≤ S i (part d 0)
  simp only [ideal, atPoint, atWord, out, launch, e]
  split_ifs
  --> h✝¹ : code (a + b * (↑(r % 512 * 128 + randint d 0 (2 ^ 63) % 128) + uniform (tail d) 0)) (2 ^ 56 + randint d 0 (2 ^ 63) / 128) (uniform (tail (tail (tail (tail d))))) ∈ codes tr_nmax
  --> ⊢ (long)
  exacts [add_le_add le_rfl (mul_le_mul_of_nonneg_left (h _) (mul_nonneg worth_nonneg est_nonneg)), le_rfl, le_rfl]

end
end Tr
end

section -- Trial.Code
/-! `tr_trial` computes `ideal`. -/

namespace Tr
noncomputable section
open Numerics Fx Geo Chance Fl

variable {t n W o c k P size r j rate u D : ℕ} {s X g v : ℝ} {d : Draw}

theorem Rep.leap [Has.tr_map] {m : List Bool} {o : ℕ} {s X g : ℝ} (h : Rep m s X g) (h0 : 0 < o) (ho : o < 256) :
    let l := tr_entry o 1 0 * X + tr_entry o 1 1
    Rep (wd o ++ m) s (if tr_mat o 1 0 = 2 ^ 23 then tr_ax (len o) o X else (tr_entry o 0 0 - 1 / l) / tr_entry o 1 0) (g * l) := by
  have k := h.next (len o) o; have e := k.2; have d := Lyap.wedge_act (wd o) (1, 0) (0, 1)
  --> k : Rep (word (len o) o ++ m) s (tr_ax (len o) o X) (g * tr_ag (len o) o X)
  --> e : Lyap.act (word (len o) o ++ m) (vec (1 - s)) = (g * tr_ag (len o) o X) • (tr_ax (len o) o X, 1)
  --> d : Lyap.wedge (Lyap.act (wd o) (1, 0)) (Lyap.act (wd o) (0, 1)) = Lyap.wedge (1, 0) (0, 1)
  rw [← wd, Lyap.act_append, h.2, Lyap.act_smul, mul_smul, smul_right_inj (left_ne_zero_of_smul (h.2 ▸ (dir_vec (1 - s)).act m).ne_zero)] at e
  --> e : Lyap.act (wd o) (X, 1) = tr_ag (len o) o X • (tr_ax (len o) o X, 1)
  simp [act_entry h0 ho, Lyap.wedge] at e d
  --> e : tr_entry o 0 0 * X + tr_entry o 0 1 = tr_ag (len o) o X * tr_ax (len o) o X ∧ tr_entry o 1 0 * X + tr_entry o 1 1 = tr_ag (len o) o X
  --> d : tr_entry o 0 0 * tr_entry o 1 1 - tr_entry o 1 0 * tr_entry o 0 1 = 1
  simp only [e.2]
  --> ⊢ Rep (wd o ++ m) s (if tr_mat o 1 0 = 2 ^ 23 then tr_ax (len o) o X else (tr_entry o 0 0 - 1 / tr_ag (len o) o X) / tr_entry o 1 0) (g * tr_ag (len o) o X)
  split_ifs with c
  --> c : tr_mat o 1 0 = 2 ^ 23  ⊢ Rep (wd o ++ m) s (tr_ax (len o) o X) (g * tr_ag (len o) o X)
  · exact k
  --> c : ¬tr_mat o 1 0 = 2 ^ 23
  --> ⊢ Rep (wd o ++ m) s ((tr_entry o 0 0 - 1 / tr_ag (len o) o X) / tr_entry o 1 0) (g * tr_ag (len o) o X)
  have a := right_ne_zero_of_mul (left_ne_zero_of_smul (k.2 ▸ (dir_vec (1 - s)).act _).ne_zero)
  --> a : tr_ag (len o) o X ≠ 0
  have b : tr_entry o 1 0 ≠ 0 := fun z => c (by rw [tr_entry] at z; rify; /-> z : (↑(tr_mat o 1 0) - ↑(2 ^ 23)) / ↑(2 ^ 16) = 0  ⊢ ↑(tr_mat o 1 0) = 2 ^ 23 -/ fl [z])
  refine cast (congrArg (Rep _ s · _) ?_) k
  --> ⊢ tr_ax (len o) o X = (tr_entry o 0 0 - 1 / tr_ag (len o) o X) / tr_entry o 1 0
  field_simp
  --> ⊢ tr_ax (len o) o X * tr_ag (len o) o X * tr_entry o 1 0 = tr_entry o 0 0 * tr_ag (len o) o X - 1
  linear_combination tr_entry o 0 0 * e.2 - tr_entry o 1 0 * e.1 - d

theorem bits_join (h : W < 2 ^ n) (hc : 0 < c) : bits (W + 2 ^ n * c) = W + 2 ^ n * bits c := by
  have a := code_eq (c := W + 2 ^ n * c) (by positivity)
  --> a : 2 ^ len (W + 2 ^ n * c) + (W + 2 ^ n * c) % 2 ^ len (W + 2 ^ n * c) = W + 2 ^ n * c
  rw [← bits, len_join h hc] at a
  --> a : 2 ^ (n + len c) + bits (W + 2 ^ n * c) = W + 2 ^ n * c
  linear_combination a + 2 ^ n * (show 2 ^ len c + bits c = c from code_eq hc).symm

theorem push_eq (hn : 7 ∣ n) (h : W < 2 ^ n) (ho : o < 256) (i : ℕ) : tr_push i n (limb i W) o = limb i (W + 2 ^ n * bits o) := by
  have b : bits o < 2 ^ 7 := (bits_lt o).trans_le (Nat.pow_le_pow_right two_pos (Nat.le_of_lt_succ (Nat.log_lt_of_lt_pow' (by simp) ho)))
  rw [tr_push, logs_eq, ← bits, limb, limb]
  --> ⊢ (if n / 56 = i then W / 2 ^ (56 * i) % 2 ^ 56 + bits o * 2 ^ (n % 56) else W / 2 ^ (56 * i) % 2 ^ 56) = (W + 2 ^ n * bits o) / 2 ^ (56 * i) % 2 ^ 56
  have l {k} (e : n + 7 ≤ k) : W + 2 ^ n * bits o < 2 ^ k := by grw [← Nat.pow_le_pow_right two_pos e, pow_add]; /-> ⊢ W + 2 ^ n * bits o < 2 ^ n * 2 ^ 7 -/ nlinarith
  split_ifs with e
  --> e : n / 56 = i
  --> ⊢ W / 2 ^ (56 * i) % 2 ^ 56 + bits o * 2 ^ (n % 56) = (W + 2 ^ n * bits o) / 2 ^ (56 * i) % 2 ^ 56
  · have k := (l (k := 56 * i + 56) (by omega)).trans_eq (Nat.pow_add ..)
    --> k : W + 2 ^ n * bits o < 2 ^ (56 * i) * 2 ^ 56
    rw [Nat.mod_eq_of_lt (Nat.div_lt_of_lt_mul k), Nat.mod_eq_of_lt (Nat.div_lt_of_lt_mul (le_self_add.trans_lt k)),
      ← Nat.add_mul_div_left _ _ (by simp), mul_comm (bits o), ← mul_assoc, ← pow_add, ← e, Nat.div_add_mod]
  --> e : ¬n / 56 = i  ⊢ W / 2 ^ (56 * i) % 2 ^ 56 = (W + 2 ^ n * bits o) / 2 ^ (56 * i) % 2 ^ 56
  obtain e | e : n + 7 ≤ 56 * i ∨ 56 * i + 56 ≤ n := by omega
  · rw [Nat.div_eq_of_lt (l e), Nat.div_eq_of_lt (le_self_add.trans_lt (l e))]
  · simp only [← Nat.mod_mul_right_div_self, ← pow_add]
    --> ⊢ W % 2 ^ (56 * i + 56) / 2 ^ (56 * i) = (W + 2 ^ n * bits o) % 2 ^ (56 * i + 56) / 2 ^ (56 * i)
    rw [← pow_mul_pow_sub 2 e, mul_assoc, Nat.add_mul_mod_self_left]

theorem trial_nonneg {G : Atom → ℝ} [Has.fl_score] (hs : Scores fl_theta (un fl_score) G) : 0 ≤ tr_trial t rate P size r u D d j := by
  have l (n a b c x y F) : 0 ≤ tr_launch t n a b c x y F P size r d j := by
    unfold tr_launch
    --> ⊢ 0 ≤ have I := tr_div (tr_int 1) F; have w := if randint d (j + 4 * 2 ^ 24) (tr_odds I) = 0 then tr_unbias I (1 / tr_exact t tr_side n a b c x (tr_point P size r d j)) else tr_mid I; fl_score t n a b c x y (tr_power (589 + n) * w) (part d j)
    exact ((hs (t, n, a, b, c, x, y)).2 _ (mul_nonneg (power_eq _ ▸ (pw_pos _).le) est_nonneg)).1 _
  have s (fuel) : ∀ x i rest n a b c X g v, 0 ≤ tr_slow fuel x i rest t n a b c X g v P size r d j := by
    induction fuel <;> unfold tr_slow tr_decide
    · simp
    --> a✝ : ∀ (x i rest n a b c : ℕ) (X g v : ℝ), 0 ≤ tr_slow n✝ x i rest t n a b c X g v P size r d j
    --> ⊢ (long)
    · simp only [apply_ite ((0 : ℝ) ≤ ·), add_tsub_cancel_right, zero_le_one, sub_nonneg, Has.fl_score.theta, ite_self, implies_true, *]
  unfold tr_trial
  simp only [apply_ite ((0 : ℝ) ≤ ·), zero_le_one, ite_self, l, s]

/-- The trial's point is `s`, in bin `k`. -/
structure Spot (P size r : ℕ) (d : Draw) (j : ℕ) (s : ℝ) (k : ℕ) : Prop extends Bin s k where
  point : tr_point P size r d j = s
  inside : size * r ≤ s * 2 ^ 76 - P * 2 ^ 16 ∧ s * 2 ^ 76 - P * 2 ^ 16 < size * r + size ∧ P * 2 ^ 16 + size * r + size ≤ 2 ^ 77
  piece : P ≤ s * 2 ^ 60 ∧ s * 2 ^ 60 < P + size
  div : P + tr_bin size r d j / 2 ^ 16 = k / 2 ^ 16
  mod : tr_bin size r d j % 2 ^ 16 = k % 2 ^ 16

theorem Generic.mem (h : Generic d) (j : ℕ) : uniform d j ∈ Set.Ico 0 1 := ⟨(uniform_mem ..).1, (uniform_mem ..).2.lt_of_ne (h j).ne_one⟩

theorem Generic.near (h : Generic d) (j : ℕ) (hn : 0 < n) :
    randint d j n ≤ n * uniform d j ∧ n * uniform d j < randint d j n + 1 ∧ randint d j n < n := by
  have p := mul_nonneg (cast_fact n) (h.mem j).1
  --> p : 0 ≤ ↑n * uniform d j
  have l := (Nat.floor_lt p).2 (mul_lt_of_lt_one_right (Nat.cast_pos.2 hn) (h.mem j).2)
  --> l : ⌊↑n * uniform d j⌋₊ < n
  rw [randint, Nat.mod_eq_of_lt l]
  --> ⊢ ↑⌊↑n * uniform d j⌋₊ ≤ ↑n * uniform d j ∧ ↑n * uniform d j < ↑⌊↑n * uniform d j⌋₊ + 1 ∧ ⌊↑n * uniform d j⌋₊ < n
  exact ⟨Nat.floor_le p, Nat.lt_floor_add_one _, l⟩

theorem Generic.at (h : Generic d) (h0 : 0 < size) (hP : P + size ≤ 2 ^ 61) (hr : r < 2 ^ 16) (j : ℕ) :
    ∃ k, Spot P size r d j (P / 2 ^ 60 + size / 2 ^ 76 * (r + uniform d (j + 2 * 2 ^ 24))) k := by
  have f := h.near (j + 2 * 2 ^ 24) h0
  --> f : ↑(randint d (j + 2 * 2 ^ 24) size) ≤ ↑size * uniform d (j + 2 * 2 ^ 24) ∧ ↑size * uniform d (j + 2 * 2 ^ 24) < ↑(randint d (j + 2 * 2 ^ 24) size) + 1 ∧ randint d (j + 2 * 2 ^ 24) size < size
  have m := Nat.mul_le_mul_left size (Nat.add_one_le_of_lt hr)
  --> m : size * (r + 1) ≤ size * 2 ^ 16
  have e := tr_bin.eq_def size r d j
  --> e : tr_bin size r d j = size * r + randint d (j + 2 * 2 ^ 24) size
  refine ⟨P * 2 ^ 16 + tr_bin size r d j, ⟨?_, by fl [e, f], of_lt (by fl [e, f, hP, m])⟩, by unfold tr_point; fl, by fl [f, hP, m],
    by fl [f, m, cast_fact (size * r)], by omega, by omega⟩
  --> ⊢ Irrational (↑P / 2 ^ 60 + ↑size / 2 ^ 76 * (↑r + uniform d (j + 2 * 2 ^ 24)))
  convert (((h (j + 2 * 2 ^ 24)).natCast_add r).ratCast_mul (q := size / 2 ^ 76) (by positivity)).ratCast_add (P / 2 ^ 60) using 1
  --> ⊢ ↑P / 2 ^ 60 + … = ↑(↑P / 2 ^ 60) + ↑(↑size / 2 ^ 76) * (↑r + uniform d (j + 2 * 2 ^ 24))
  push_cast; /-> ⊢ ↑P / 2 ^ 60 + ↑size / 2 ^ 76 * (↑r + uniform d (j + 33554432)) = ↑P / 2 ^ 60 + ↑size / 2 ^ 76 * (↑r + uniform d (j + 33554432)) -/ rfl

theorem Bin.row (h : Bin s k) : row s = k / 2 ^ 16 / 2 ^ 47 :=
  (row_eq 0 (by fl [h.mem])).trans (Nat.mod_eq_of_lt (by have := h.lt; /-> this : k < 2 ^ 77  ⊢ k / 2 ^ 16 / 2 ^ 47 < 16384 -/ omega))

variable [Has.tr_trial]

theorem Bin.first (h : Bin s k) (e : code s D (uniform (lane d (2 ^ 24) (j + 5 * 2 ^ 24))) = c) :
    0 < c ∧ In (tr_first 1 (k / 2 ^ 16) D d j) (Q (top s) (1 - s) c) ∧
      (tr_first 0 (k / 2 ^ 16) D d j = 0 ∨ tr_first 0 (k / 2 ^ 16) D d j = c ∧ c < 2 ^ 56) := by
  subst e
  --> ⊢ 0 < code s D (uniform (lane d (2 ^ 24) (j + 5 * 2 ^ 24))) ∧ In (tr_first 1 (k / 2 ^ 16) D d j) (Q (top s) (1 - s) (code s D (uniform (lane d (2 ^ 24) (j + 5 * 2 ^ 24))))) ∧ (tr_first 0 (k / 2 ^ 16) D d j = 0 ∨ tr_first 0 (k / 2 ^ 16) D d j = code s D (uniform (lane d (2 ^ 24) (j + 5 * 2 ^ 24))) ∧ code s D (uniform (lane d (2 ^ 24) (j + 5 * 2 ^ 24))) < 2 ^ 56)
  unfold tr_first code
  --> ⊢ 0 < pick tr_nmax (top s) (1 - s) D … ∧ In (tr_pick 23 1 d (j + 5 * 2 ^ 24) D (tr_begin (k / 2 ^ 16 / 256)) 1) (Q (top s) (1 - s) (pick tr_nmax (top s) (1 - s) D …)) ∧ (tr_pick 23 0 d (j + 5 * 2 ^ 24) D (tr_begin (k / 2 ^ 16 / 256)) 1 = 0 ∨ tr_pick 23 0 d (j + 5 * 2 ^ 24) D (tr_begin (k / 2 ^ 16 / 256)) 1 = pick tr_nmax (top s) (1 - s) D … ∧ pick tr_nmax (top s) (1 - s) D … < 2 ^ 56)
  have l : k / 2 ^ 16 / 256 < 2 ^ 53 := by have := h.lt; /-> this : k < 2 ^ 77 -/ omega
  exact ⟨pick_pos mirror_lt, pick_spec mirror_lt (fun _ => ⟨.begin l (by fl [h.mem]),
    (begin_row l).trans (congrArg _ (by rw [h.row]; omega))⟩) (le_trans (by simp) Has.tr_trial.nmax) (uniform_lane _ _ _)⟩

variable [Quiet] (h : Spot P size r d j s k) (ht : t < 2)
include h ht

theorem Spot.peak (c : ℕ) : In (tr_peak t (k / 2 ^ 16)) (plus t tr_side c s) := by
  have R : Bd.Rough (U t s) (tr_rough · t (k / 2 ^ 16)) := Bd.far_near ht h.near.2.2 rfl rfl (Quiet.calm ht) h.near.2.1
  simp only [tr_peak, Bd.Rough, ← h.row] at R ⊢
  --> R : (↑(tr_rough 0 t (k / 2 ^ 16)) ≤ 2 ^ 48 * (U t s).p ∧ 2 ^ 48 * (U t s).p ≤ ↑(tr_rough 1 t (k / 2 ^ 16))) ∧ (tr_rough 2 t (k / 2 ^ 16) = 0 → Bd.Signed (2 ^ 52 * Bd.unit * (U t s).a) (tr_rough 3 t (k / 2 ^ 16)) (tr_rough 4 t (k / 2 ^ 16)) (tr_rough 5 t (k / 2 ^ 16)) ∧ ∀ c ∈ Set.Icc 0 1, Bd.Signed (2 ^ 52 * Bd.unit * amp (U t s) c) (tr_rough 6 t (k / 2 ^ 16)) (tr_rough 7 t (k / 2 ^ 16)) (tr_rough 8 t (k / 2 ^ 16)))
  --> ⊢ (long)
  obtain ⟨⟨p, -⟩, R⟩ := R
  --> R : tr_rough 2 t (k / 2 ^ 16) = 0 → …;  p : ↑(tr_rough 0 t (k / 2 ^ 16)) ≤ 2 ^ 48 * (U t s).p
  --> ⊢ (long)
  generalize tr_rough 0 .. = q, tr_rough 4 .. = a, tr_rough 7 .. = A, _ % 2 ^ 13 = n at *
  --> q a A n : ℕ
  --> R : tr_rough 2 t (k / 2 ^ 16) = 0 → Bd.Signed (2 ^ 52 * Bd.unit * (U t s).a) (tr_rough 3 t (k / 2 ^ 16)) a (tr_rough 5 t (k / 2 ^ 16)) ∧ ∀ c ∈ Set.Icc 0 1, Bd.Signed (2 ^ 52 * Bd.unit * amp (U t s) c) (tr_rough 6 t (k / 2 ^ 16)) A (tr_rough 8 t (k / 2 ^ 16))
  --> p : ↑q ≤ 2 ^ 48 * (U t s).p
  --> ⊢ In (if tr_rough 2 t (k / 2 ^ 16) = 0 ∧ fx_hmax ≤ n * n * q ∧ A < 2 ^ 19 then tr_ival 0 ((a * a + A * A) * n * 2 ^ 12 / (q * tr_w (row s)) + 1) (967 + 2 * tr_grain) else 0) (plus t tr_side c s)
  refine .ite plus_nonneg fun ⟨z, l, _⟩ => .ival ⟨by fl [mul_nonneg (@plus_nonneg c t tr_side s) (pw_pos (1024 - (967 + 2 * tr_grain : ℕ))).le], ?_⟩ rfl
  --> x✝ : tr_rough 2 t (k / 2 ^ 16) = 0 ∧ fx_hmax ≤ n * n * q ∧ A < 2 ^ 19
  --> z : tr_rough 2 t (k / 2 ^ 16) = 0;  l : fx_hmax ≤ n * n * q;  right✝ : A < 2 ^ 19
  --> ⊢ plus t tr_side c s * pw (1024 - ↑(967 + 2 * tr_grain)) ≤ ↑…
  have t' : 1 - t < 2 := by omega
  have m := p_mem t' (Y (wd c) s)
  --> m : 8 / 2 ^ 48 ≤ (U (1 - t) (Y (wd c) s)).p ∧ (U (1 - t) (Y (wd c) s)).p ≤ ↑fx_hmax / 2 ^ 48
  have : 0 < q := Nat.pos_of_mul_pos_left (a := n * n) (by fl [m, l])
  have P := (side ht).pos s; have v := ww_pos s; have := Bd.unit_pos
  --> h : Spot P✝ size r d j s k;  P : 0 < (U t s).p;  v : 0 < ww s;  this : 0 < Bd.unit
  have u : Under t s 1 ((a ^ 2 + A ^ 2) / q / (2 ^ 28 * Bd.unit) ^ 2) := fun χ c => by
    --> m : 8 / 2 ^ 48 ≤ (U (1 - t) (Y (wd c✝) s)).p ∧ (U (1 - t) (Y (wd c✝) s)).p ≤ ↑fx_hmax / 2 ^ 48;  χ : ℝ
    --> c : χ ∈ Set.Icc 0 1  ⊢ energy (U t s) χ * 1 ≤ (↑a ^ 2 + ↑A ^ 2) / ↑q / (2 ^ 28 * Bd.unit) ^ 2
    grw [p, ← (R z).1.1, ← ((R z).2 χ c).1, sq_abs, sq_abs, energy]; /-> ⊢ ((U t s).a ^ 2 + amp (U t s) χ ^ 2) / (U t s).p * 1 ≤ ((2 ^ 52 * Bd.unit * (U t s).a) ^ 2 + (2 ^ 52 * Bd.unit * amp (U t s) χ) ^ 2) / (2 ^ 48 * (U t s).p) / (2 ^ 28 * Bd.unit) ^ 2 -/ exact le_of_eq (by field)
  have f : plus t tr_side c s ≤ _ * (2048 * n / ww s) := max_le (le_of_not_gt fun k => ((u.hot ht (by positivity) k (g := n * (U t s).p) ?_).sq
    (by positivity) P ((side t').pos _) v (ww_pos _)).not_ge ?_) (by positivity)
  --> f : plus t tr_side c s ≤ (↑a ^ 2 + ↑A ^ 2) / ↑q / (2 ^ 28 * Bd.unit) ^ 2 * (2048 * ↑n / ww s)
  · grw [Nat.cast_succ, ← (div_fact ..).2, pw_sub (57 : ℕ) (tr_grain + tr_grain) (c := 1024 - _), pw_add tr_grain _ rfl, pw_grain, pw_nat, f]
    --> ⊢ (↑a ^ 2 + ↑A ^ 2) / ↑q / (2 ^ 28 * Bd.unit) ^ 2 * (2048 * ↑n / ww s) * (2 ^ 57 / (Bd.unit⁻¹ * Bd.unit⁻¹)) ≤ ↑((a * a + A * A) * n * 2 ^ 12) / ↑(q * tr_w (row s))
    exact le_of_eq (by push_cast [← ww.eq_def]; /-> ⊢ … = (↑a * ↑a + ↑A * ↑A) * ↑n * 4096 / (↑q * ww s) -/ field)
  --> h : Spot P✝ size r d j s k✝
  --> R : tr_rough 2 t (k✝ / 2 ^ 16) = 0 → Bd.Signed (2 ^ 52 * Bd.unit * (U t s).a) (tr_rough 3 t (k✝ / 2 ^ 16)) a (tr_rough 5 t (k✝ / 2 ^ 16)) ∧ ∀ c ∈ Set.Icc 0 1, Bd.Signed (2 ^ 52 * Bd.unit * amp (U t s) c) (tr_rough 6 t (k✝ / 2 ^ 16)) A (tr_rough 8 t (k✝ / 2 ^ 16))
  --> x✝ : tr_rough 2 t (k✝ / 2 ^ 16) = 0 ∧ fx_hmax ≤ n * n * q ∧ A < 2 ^ 19
  --> z : tr_rough 2 t (k✝ / 2 ^ 16) = 0
  --> k : (↑a ^ 2 + ↑A ^ 2) / ↑q / (2 ^ 28 * Bd.unit) ^ 2 * (2048 * ↑n / ww s) < val t tr_side (wd c) s
  --> ⊢ ↑n * (U t s).p ≤ 1 * ww s / ww (Y (wd c) s) * 2 * (2048 * ↑n / ww s) * ((U t s).p + Dw (wd c) (1 - s) ^ 2 * (U (1 - t) (Y (wd c) s)).p)
  · have := (side t').pos (Y (wd c) s)
    --> this : 0 < (U (1 - t) (Y (wd c) s)).p
    grw [(ww_mem (Y ..)).2, ← this]
    --> ⊢ ↑n * (U t s).p ≤ 1 * ww s / 4096 * 2 * (2048 * ↑n / ww s) * ((U t s).p + Dw (wd c) (1 - s) ^ 2 * 0)
    exacts [le_of_eq (by field), ww_pos _]
  --> h : Spot P✝ size r d j s k✝
  --> R : tr_rough 2 t (k✝ / 2 ^ 16) = 0 → Bd.Signed (2 ^ 52 * Bd.unit * (U t s).a) (tr_rough 3 t (k✝ / 2 ^ 16)) a (tr_rough 5 t (k✝ / 2 ^ 16)) ∧ ∀ c ∈ Set.Icc 0 1, Bd.Signed (2 ^ 52 * Bd.unit * amp (U t s) c) (tr_rough 6 t (k✝ / 2 ^ 16)) A (tr_rough 8 t (k✝ / 2 ^ 16))
  --> x✝ : tr_rough 2 t (k✝ / 2 ^ 16) = 0 ∧ fx_hmax ≤ n * n * q ∧ A < 2 ^ 19
  --> z : tr_rough 2 t (k✝ / 2 ^ 16) = 0
  --> k : (↑a ^ 2 + ↑A ^ 2) / ↑q / (2 ^ 28 * Bd.unit) ^ 2 * (2048 * ↑n / ww s) < val t tr_side (wd c) s
  --> ⊢ (U t s).p * (U (1 - t) (Y (wd c) s)).p ≤ (↑n * (U t s).p) ^ 2
  · grw [show (U (1 - t) _).p ≤ n * n * (U t s).p by fl [m, l, mul_le_mul_of_nonneg_left p (cast_fact (n * n))]]; /-> ⊢ (U t s).p * (↑n * ↑n * (U t s).p) ≤ (↑n * (U t s).p) ^ 2 -/ fl

omit [Quiet] in
theorem Spot.launch (hc : len c < 168) (p : 0 ≤ val t tr_side (wd c) s) :
    tr_launch t (len c) (limb 0 (bits c)) (limb 1 (bits c)) (limb 2 (bits c)) (k / 2 ^ 16) (k % 2 ^ 16)
      (tr_encl t tr_side (len c) (limb 0 (bits c)) (k / 2 ^ 16)) P size r d j = launch (un fl_score) t c s (uniform d (j + 4 * 2 ^ 24)) (part d j) := by
  unfold tr_launch Tr.launch
  simp only [h.point, h.eq, exact_eq ht h.ico h.irr hc, un, key, worth, if_pos hc, est, inverse, plus, max_eq_left p, randint_eq]

theorem Spot.decide (e : Rep (wd c) s X g) (hc : 0 < c) (hv : 0 ≤ v) :
    tr_decide t (len c) (limb 0 (bits c)) (limb 1 (bits c)) (limb 2 (bits c)) X g v P size r d j =
      out (un fl_score) t c s v (uniform d (j + 4 * 2 ^ 24)) (part d j) := by
  unfold tr_decide out
  simp only [h.point, h.div, h.mod, e.value ht h.ico, ← ite_and, mem_codes, hc, true_and, and_assoc, plus, lt_max_iff, hv.not_gt, or_false,
    and_iff_right_of_imp fun l => (h.peak ht c).lt_mid (lt_max_of_lt_left l)]
  refine if_ctx_congr .rfl (fun p => ?_) fun _ => rfl
  --> p : tr_nmin ≤ len c ∧ len c < tr_nmax ∧ v < val t tr_side (wd c) s
  --> ⊢ (if len c < 168 then tr_launch t (len c) (limb 0 (bits c)) (limb 1 (bits c)) (limb 2 (bits c)) (k / 2 ^ 16) (k % 2 ^ 16) (tr_encl t tr_side (len c) (limb 0 (bits c)) (k / 2 ^ 16)) P size r d j else 1 - fl_theta) = Tr.launch (un fl_score) t c s (uniform d (j + 4 * 2 ^ 24)) (part d j)
  split_ifs with l
  --> l : len c < 168
  --> ⊢ tr_launch t (len c) (limb 0 (bits c)) (limb 1 (bits c)) (limb 2 (bits c)) (k / 2 ^ 16) (k % 2 ^ 16) (tr_encl t tr_side (len c) (limb 0 (bits c)) (k / 2 ^ 16)) P size r d j = Tr.launch (un fl_score) t c s (uniform d (j + 4 * 2 ^ 24)) (part d j)
  · exact h.launch ht l (hv.trans p.2.2.le)
  --> l : ¬len c < 168
  --> ⊢ 1 - fl_theta = Tr.launch (un fl_score) t c s (uniform d (j + 4 * 2 ^ 24)) (part d j)
  · simp only [Tr.launch, worth, if_neg l, un, fl_score]; /-> ⊢ 1 - fl_theta = 1 + fl_theta * (0 * est (inverse t c (bin s)) (1 / plus t tr_side c s) (rnd (uniform d (j + 4 * 2 ^ 24)) (tr_odds (inverse t c (bin s)))) * fl_start ((key t c (bin s)).1 + 1) (key t c (bin s)).2.1 (key t c (bin s)).2.2.1 (key t c (bin s)).2.2.2.1 (key t c (bin s)).2.2.2.2.1 (key t c (bin s)).2.2.2.2.2.1 (key t c (bin s)).2.2.2.2.2.2 (part d j) - 1) -/ ring

theorem Spot.slow {fuel x i rest : ℕ} {ω : ℕ → ℝ} (e : Rep (word n W) s X g) (hn : 7 ∣ n) (hW : W < 2 ^ n) (hv : 0 ≤ v)
    (hf : tr_nmax ≤ n + fuel) (hω : ∀ l, ω l = uniform d (i + 2 ^ 24 * l)) (hb : x < 2 ^ 15) (hc : pick fuel x (Y (word n W) s) rest ω = c) :
    tr_slow fuel x i rest t n (limb 0 W) (limb 1 W) (limb 2 W) X g v P size r d j =
      out (un fl_score) t (W + 2 ^ n * c) s (v * Q x (Y (word n W) s) c) (uniform d (j + 4 * 2 ^ 24)) (part d j) := by
  induction fuel generalizing x i rest n W X g v ω c <;> subst hc <;> unfold tr_slow
  --> hf : tr_nmax ≤ n + 0  ⊢ (long)
  · simp only [out, mem_codes, pick, len_join hW one_pos, Nat.log_one_right, hf.not_gt, and_false, if_true, if_false]
  --> a✝ : ∀ {n W c : ℕ} {X g v : ℝ} {x i rest : ℕ} {ω : ℕ → ℝ}, Rep (word n W) s X g → 7 ∣ n → W < 2 ^ n → 0 ≤ v → tr_nmax ≤ n + n✝ → (∀ (l : ℕ), ω l = uniform d (i + 2 ^ 24 * l)) → x < 2 ^ 15 → pick n✝ x (Y (word n W) s) rest ω = c → tr_slow n✝ x i rest t n (limb 0 W) (limb 1 W) (limb 2 W) X g v P size r d j = out (un fl_score) t (W + 2 ^ n * c) s (v * Q x (Y (word n W) s) c) (uniform d (j + 4 * 2 ^ 24)) (part d j)
  --> hf : tr_nmax ≤ n + (n✝ + 1)  ⊢ (long)
  rename_i N ih
  --> N : ℕ
  --> ih : ∀ {n W c : ℕ} {X g v : ℝ} {x i rest : ℕ} {ω : ℕ → ℝ}, Rep (word n W) s X g → 7 ∣ n → W < 2 ^ n → 0 ≤ v → tr_nmax ≤ n + N → (∀ (l : ℕ), ω l = uniform d (i + 2 ^ 24 * l)) → x < 2 ^ 15 → pick N x (Y (word n W) s) rest ω = c → tr_slow N x i rest t n (limb 0 W) (limb 1 W) (limb 2 W) X g v P size r d j = out (un fl_score) t (W + 2 ^ n * c) s (v * Q x (Y (word n W) s) c) (uniform d (j + 4 * 2 ^ 24)) (part d j)
  --> hf : tr_nmax ≤ n + (N + 1)  ⊢ (long)
  simp only [refill_eq, pick, hω 0, mul_zero, add_zero, ← chunk.eq_def, N.succ_ne_zero, if_false, ← wt.eq_def,
    Q_link chunk_lt (pick_pos below_lt), push_eq hn hW chunk_lt, add_tsub_cancel_right]
  unfold link
  generalize refill _ rest = rest
  have h0 := chunk_pos (r := rest) hb
  --> h0 : 0 < chunk x rest  ⊢ (long)
  have ho := @chunk_lt rest x
  --> ho : chunk x rest < 256  ⊢ (long)
  generalize chunk x _ = o at *
  --> o : ℕ;  h0 : 0 < o;  ho : o < 256  ⊢ (long)
  have w (c) : 0 ≤ v * wt c o := by unfold wt; /-> ⊢ 0 ≤ v * (↑(tr_weight c o) / 16384) -/ positivity
  have e := e.leap h0 ho
  --> e : have l := tr_entry o 1 0 * X + tr_entry o 1 1; Rep (wd o ++ word n W) s (if tr_mat o 1 0 = 2 ^ 23 then tr_ax (len o) o X else (tr_entry o 0 0 - 1 / l) / tr_entry o 1 0) (g * l)
  --> ⊢ (long)
  have j := wd_join hW h0
  --> h : Spot P size r d j✝ s k
  --> ih : ∀ {n W c : ℕ} {X g v : ℝ} {x i rest : ℕ} {ω : ℕ → ℝ}, Rep (word n W) s X g → 7 ∣ n → W < 2 ^ n → 0 ≤ v → tr_nmax ≤ n + N → … → x < 2 ^ 15 → … → tr_slow N x i rest t n (limb 0 W) (limb 1 W) (limb 2 W) X g v P size r d j✝ = out (un fl_score) t (W + 2 ^ n * c) s (v * Q x (Y (word n W) s) c) (uniform d (j✝ + 4 * 2 ^ 24)) (part d j✝)
  --> j : wd (W + 2 ^ n * o) = wd o ++ word n W  ⊢ (long)
  dsimp only at e
  --> e : Rep (wd o ++ word n W) s (if tr_mat o 1 0 = 2 ^ 23 then tr_ax (len o) o X else (tr_entry o 0 0 - 1 / (tr_entry o 1 0 * X + tr_entry o 1 1)) / tr_entry o 1 0) (g * (tr_entry o 1 0 * X + tr_entry o 1 1))
  --> ⊢ (long)
  rw [← j] at e
  --> e : Rep (wd (W + 2 ^ n * o)) s … …  ⊢ (long)
  rw [logs_eq, ← len_join hW h0, ← bits_join hW h0]
  generalize ite (α := ℝ) (tr_mat o 1 0 = _) _ _ = X at *
  --> e✝ : Rep (word n W) s X✝ g
  --> e : Rep (wd (W + 2 ^ n * o)) s X (g * (tr_entry o 1 0 * X✝ + tr_entry o 1 1))  ⊢ (long)
  split_ifs with a
  --> a : o < 128
  --> ⊢ tr_decide t (len (W + 2 ^ n * o)) (limb 0 (bits (W + 2 ^ n * o))) (limb 1 (bits (W + 2 ^ n * o))) (limb 2 (bits (W + 2 ^ n * o))) X (g * (tr_entry o 1 0 * X✝ + tr_entry o 1 1)) (v * wt x o) P size r d j✝ = out (un fl_score) t (W + 2 ^ n * o) s (v * (wt x o * 1)) (uniform d (j✝ + 4 * 2 ^ 24)) (part d j✝)
  · rw [mul_one, h.decide ht e (by positivity) (w _)]
  --> a : ¬o < 128  ⊢ (long)
  have l := len_join hW h0
  --> l : len (W + 2 ^ n * o) = n + len o  ⊢ (long)
  have l7 := len_full (not_lt.1 a) ho
  --> l7 : len o = 7  ⊢ (long)
  have m (c) : word (len c) (bits c) = wd c := word_mod ..
  rw [ih (m _ ▸ e) (by omega) (bits_lt _) (w _) (by omega) (fun i => (hω (i + 1)).trans (congrArg _ (by omega)))
    (e.row ▸ Nat.add_lt_add_left (row_lt _) _) rfl, e.row, m, j, Y_append, bits_join hW h0, bits, l, l7, mul_assoc v, pow_add, add_assoc, mul_assoc, ← mul_add]
  rfl

theorem Spot.trial (g : Generic d) (h0 : 0 < size) (p : 0 < rate) :
    tr_trial t rate P size r u D d j = atWord (un fl_score) t (2 ^ 24 / (size * rate)) s u (code s D (uniform (lane d (2 ^ 24) (j + 5 * 2 ^ 24))))
      (uniform d (j + 3 * 2 ^ 24)) (uniform d (j + 4 * 2 ^ 24)) (part d j) := by
  unfold tr_trial atWord
  simp only [h.div, h.mod, h.point, ← h.row]
  generalize e : code s _ _ = c
  --> c : ℕ;  e : code s D (uniform (lane d (2 ^ 24) (j + 5 * 2 ^ 24))) = c  ⊢ (long)
  obtain ⟨hc, q, f⟩ := h.first e
  --> hc : 0 < c;  q : In (tr_first 1 (k / 2 ^ 16) D d j) (Q (top s) (1 - s) c)
  --> f : tr_first 0 (k / 2 ^ 16) D d j = 0 ∨ tr_first 0 (k / 2 ^ 16) D d j = c ∧ c < 2 ^ 56  ⊢ (long)
  have u0 := (uniform_mem d (j + 3 * 2 ^ 24)).1
  --> u0 : 0 ≤ uniform d (j + 3 * 2 ^ 24)  ⊢ (long)
  have u1 := g.near (j + 3 * 2 ^ 24) (Nat.two_pow_pos 24)
  --> u1 : ↑(randint d (j + 3 * 2 ^ 24) (2 ^ 24)) ≤ ↑(2 ^ 24) * uniform d (j + 3 * 2 ^ 24) ∧ ↑(2 ^ 24) * uniform d (j + 3 * 2 ^ 24) < ↑(randint d (j + 3 * 2 ^ 24) (2 ^ 24)) + 1 ∧ randint d (j + 3 * 2 ^ 24) (2 ^ 24) < 2 ^ 24
  --> ⊢ (long)
  generalize uniform d (j + 3 * 2 ^ 24) = x at *
  --> x : ℝ;  u0 : 0 ≤ x;  u1 : … ≤ ↑(2 ^ 24) * x ∧ ↑(2 ^ 24) * x < … ∧ …  ⊢ (long)
  have slow := h.slow ht (n := 0) (W := 0) (v := (u + x) * (2 ^ 24 : ℕ) / (size * rate))
    (.start h.irr ⟨h.ico.1, h.ico.2.le⟩) (by simp) (by simp) (by positivity) le_add_self (uniform_lane _ _ _) mirror_lt e
  --> slow : tr_slow tr_nmax (tr_mirror (row s)) (j + 5 * 2 ^ 24) D t 0 (limb 0 0) (limb 1 0) (limb 2 0) (tr_ax0 s) (1 - s) ((↑u + x) * ↑(2 ^ 24) / (↑size * ↑rate)) P size r d j = out (un fl_score) t (0 + 2 ^ 0 * c) s ((↑u + x) * ↑(2 ^ 24) / (↑size * ↑rate) * Q (tr_mirror (row s)) (Y (word 0 0) s) c) (uniform d (j + 4 * 2 ^ 24)) (part d j)
  --> ⊢ (long)
  simp only [show ∀ i, limb i 0 = 0 by simp [limb], word, Y_nil, zero_add, pow_zero, one_mul] at slow
  --> slow : tr_slow tr_nmax (tr_mirror (row s)) (j + 5 * 2 ^ 24) D t 0 0 0 0 (tr_ax0 s) (1 - s) … P size r d j = out (un fl_score) t c s (… * Q (tr_mirror (row s)) (1 - s) c) (uniform d (j + 4 * 2 ^ 24)) (part d j)
  --> ⊢ (long)
  rw [slow, show 2 ^ 24 / (size * rate) * Q (top s) (1 - s) c * (u + x) = (u + x) * (2 ^ 24 : ℕ) / (size * rate) * Q (top s) (1 - s) c by push_cast; /-> ⊢ … = (↑u + x) * 16777216 / (↑size * ↑rate) * Q (top s) (1 - s) c -/ ring]
  clear slow
  generalize randint d _ _ = y at *
  --> y : ℕ;  u1 : ↑y ≤ ↑(2 ^ 24) * x ∧ ↑(2 ^ 24) * x < ↑y + 1 ∧ y < 2 ^ 24  ⊢ (long)
  have i := ((In.of (v := (u + x) * (2 ^ 24 : ℕ)) (lo := u * 2 ^ 24 + y) (hi := u * 2 ^ 24 + y + 1)
    (by fl [u1])).div ((In.int size).mul (.int rate)) (absurd · (by positivity))).mul q
  --> i : In (tr_mul (tr_div (tr_ival (u * 2 ^ 24 + y) (u * 2 ^ 24 + y + 1) 1024) (tr_mul (tr_int size) (tr_int rate))) (tr_first 1 (k / 2 ^ 16) D d j)) ((↑u + x) * ↑(2 ^ 24) / (↑size * ↑rate) * Q (top s) (1 - s) c)
  --> ⊢ (long)
  generalize _ * Q (top s) (1 - s) c = v, tr_mul _ (tr_first 1 _ D d j) = V at i
  --> v : ℝ;  V : ℕ;  i : In V v  ⊢ (long)
  rw [(ite_eq_right_iff (p := tr_less (tr_peak ..) V = 1)).2 fun a => by rw [out, if_neg ((h.peak ht c).less i a).not_gt, ite_self]]
  have z (V) : tr_less 0 V ≠ 1 ∧ tr_less V 0 ≠ 1 := by simp [tr_less, tr_hi, tr_below, tr_lo]
  rcases f with f | ⟨f, l⟩ <;> rw [f]
  --> f : tr_first 0 (k / 2 ^ 16) D d j = 0  ⊢ (long)
  · simp only [ne_eq, not_true, false_and, if_false, z, or_false]
  --> f : tr_first 0 (k / 2 ^ 16) D d j = c;  l : c < 2 ^ 56  ⊢ (long)
  have n := Nat.log_lt_of_lt_pow hc.ne' l
  --> n : len c < 56  ⊢ (long)
  obtain ⟨l0, l1, l2⟩ := limb_small n.le (bits_lt c)
  --> l0 : limb 0 (bits c) = bits c;  l1 : limb 1 (bits c) = 0;  l2 : limb 2 (bits c) = 0  ⊢ (long)
  have F := h.encl ht (Nat.lt_succ_of_le Has.tr_credit.side) hc
  --> F : In (tr_encl t tr_side (len c) (limb 0 (bits c)) (k / 2 ^ 16)) (plus t tr_side c s)  ⊢ (long)
  have L := h.launch ht (c := c) (by omega)
  --> L : 0 ≤ val t tr_side (wd c) s → tr_launch t (len c) (limb 0 (bits c)) (limb 1 (bits c)) (limb 2 (bits c)) (k / 2 ^ 16) (k % 2 ^ 16) (tr_encl t tr_side (len c) (limb 0 (bits c)) (k / 2 ^ 16)) P size r d j = Tr.launch (un fl_score) t c s (uniform d (j + 4 * 2 ^ 24)) (part d j)
  --> ⊢ (long)
  have := Has.tr_trial.nmax
  --> this : 168 ≤ tr_nmax  ⊢ (long)
  rw [l1, l2] at L
  --> L : 0 ≤ val t tr_side (wd c) s → tr_launch t (len c) (limb 0 (bits c)) 0 0 (k / 2 ^ 16) (k % 2 ^ 16) … P size r d j = …
  --> ⊢ (long)
  rw [log_eq (by omega), two_eq (by omega), Nat.sub_eq_of_eq_add' (code_eq hc).symm, ← bits, ← l0, out]
  by_cases m : tr_nmin ≤ len c <;> simp only [ne_eq, hc.ne', not_false_iff, true_and, false_and, ← not_le (a := tr_nmin), m, not_true,
    or_true, or_false, if_true, if_false, mem_codes, hc, show len c < tr_nmax by omega]
  --> m : tr_nmin ≤ len c  ⊢ (long)
  refine ite_eq_iff'.2 ⟨fun a => (if_neg (F.less i a).not_gt).symm, fun _ => ite_eq_right_iff.2 fun b => ?_⟩
  --> x✝ : ¬tr_less (tr_encl t tr_side (len c) (limb 0 (bits c)) (k / 2 ^ 16)) V = 1
  --> b : tr_less V (tr_encl t tr_side (len c) (limb 0 (bits c)) (k / 2 ^ 16)) = 1
  --> ⊢ tr_launch t (len c) (limb 0 (bits c)) 0 0 (k / 2 ^ 16) (k % 2 ^ 16) (tr_encl t tr_side (len c) (limb 0 (bits c)) (k / 2 ^ 16)) P size r d j = if v < plus t tr_side c s then Tr.launch (un fl_score) t c s (uniform d (j + 4 * 2 ^ 24)) (part d j) else 1
  rw [if_pos (i.less F b), L (i.nonneg.trans ((lt_max_iff.1 (i.less F b)).resolve_right i.nonneg.not_gt).le)]

end
end Tr
end

section -- Trial.Sift
/-! The filters keep every trial that launches a walker. -/

namespace Tr
open Numerics Fx Geo Chance Fl Finset RealAbs
open Bd (Signed Rough)

variable {H : ℕ → ℕ → ℝ → Prop} {d : Draw} {n N j r D W W' W1 W2 W3 e X Z B P size x t k c v w a0 a1 a b0 b1 b R : ℕ} {s y : ℝ} {J K : Jet} {F G : ℕ → ℕ}

theorem prod_list {L C T : ℕ → ℕ} (g : ℕ → ℝ) (p : ℕ → ℕ → Prop) (hn : n ≤ 1024)
    (hL : ∀ j, L j = if j = 0 then 2 ^ 53 - 1 else tr_keep (L (j - 1)) (j - 1) (T (j - 1)))
    (hC : ∀ i, C i = L (if i = 0 then n else tr_item (C (i - 1)))) (hN : N = L n / 2 ^ 53)
    (h : ∀ j < n, ∃ a b, T j = a * 2 ^ 53 + b ∧ (a < 2 ∧ b < 2 ^ 43) ∧ (∀ x, x % 2 ^ 43 = b → p j x) ∧ (g j ≠ 1 → a ≠ 0)) :
    (N ≤ n ∧ 2 ^ 53 ≤ L n % 2 ^ 53 + n * 2 ^ 43 + 1) ∧ (∀ i < N, tr_item (C i) < n ∧ p (tr_item (C i)) (C i)) ∧
      ∏ i ∈ range N, g (tr_item (C i)) = ∏ j ∈ range n, g j := by
  induction n generalizing C N with
  --> hn : 0 ≤ 1024;  hC : ∀ (i : ℕ), C i = L (if i = 0 then 0 else tr_item (C (i - 1)))
  --> hN : N = L 0 / 2 ^ 53
  --> h : ∀ j < 0, ∃ a b, T j = a * 2 ^ 53 + b ∧ (a < 2 ∧ b < 2 ^ 43) ∧ (∀ (x : ℕ), x % 2 ^ 43 = b → p j x) ∧ (g j ≠ 1 → a ≠ 0)
  --> ⊢ (N ≤ 0 ∧ 2 ^ 53 ≤ L 0 % 2 ^ 53 + 0 * 2 ^ 43 + 1) ∧ (∀ i < N, tr_item (C i) < 0 ∧ p (tr_item (C i)) (C i)) ∧ ∏ i ∈ range N, g (tr_item (C i)) = ∏ j ∈ range 0, g j
  | zero => simp [hL 0, hN]
  | succ n ih =>
    --> ih : ∀ {N : ℕ} {C : ℕ → ℕ}, n ≤ 1024 → (∀ (i : ℕ), C i = L (if i = 0 then n else tr_item (C (i - 1)))) → N = L n / 2 ^ 53 → (∀ j < n, ∃ a b, T j = a * 2 ^ 53 + b ∧ (a < 2 ∧ b < 2 ^ 43) ∧ (∀ (x : ℕ), x % 2 ^ 43 = b → p j x) ∧ (g j ≠ 1 → a ≠ 0)) → (N ≤ n ∧ 2 ^ 53 ≤ L n % 2 ^ 53 + n * 2 ^ 43 + 1) ∧ (∀ i < N, tr_item (C i) < n ∧ p (tr_item (C i)) (C i)) ∧ ∏ i ∈ range N, g (tr_item (C i)) = ∏ j ∈ range n, g j
    --> hn : n + 1 ≤ 1024;  hC : ∀ (i : ℕ), C i = L (if i = 0 then n + 1 else tr_item (C (i - 1)))
    --> hN : N = L (n + 1) / 2 ^ 53;  h : ∀ j < n + 1, …
    --> ⊢ (N ≤ n + 1 ∧ 2 ^ 53 ≤ L (n + 1) % 2 ^ 53 + (n + 1) * 2 ^ 43 + 1) ∧ (∀ i < N, tr_item (C i) < n + 1 ∧ p (tr_item (C i)) (C i)) ∧ ∏ i ∈ range N, g (tr_item (C i)) = ∏ j ∈ range (n + 1), g j
    obtain ⟨h, a, b, t, l, q, z⟩ := Nat.forall_lt_succ_right.1 h
    --> h : ∀ m < n, ∃ a b, T m = a * 2 ^ 53 + b ∧ (a < 2 ∧ b < 2 ^ 43) ∧ (∀ (x : ℕ), x % 2 ^ 43 = b → p m x) ∧ (g m ≠ 1 → a ≠ 0)
    --> a b : ℕ;  t : T n = a * 2 ^ 53 + b;  l : a < 2 ∧ b < 2 ^ 43;  q : ∀ (x : ℕ), x % 2 ^ 43 = b → p n x
    --> z : g n ≠ 1 → a ≠ 0
    have e := hL (n + 1)
    --> e : L (n + 1) = if n + 1 = 0 then 2 ^ 53 - 1 else tr_keep (L (n + 1 - 1)) (n + 1 - 1) (T (n + 1 - 1))
    rw [if_neg n.succ_ne_zero, Nat.add_sub_cancel, t, tr_keep, Nat.mod_eq_of_lt hn] at e
    --> e : L (n + 1) = max (L n) (L n / 2 ^ 53 * 2 ^ 53 + ((1023 - n) * 2 ^ 43 + (a * 2 ^ 53 + b)))
    obtain ⟨C', hC'⟩ : ∃ C : ℕ → ℕ, ∀ i, C i = L (if i = 0 then n else tr_item (C (i - 1))) := ⟨Nat.rec (L n) fun _ x => L (tr_item x), by rintro (_ | _) <;> simp⟩
    have o := (ih (by omega) hC' rfl h).1
    --> o : L n / 2 ^ 53 ≤ n ∧ 2 ^ 53 ≤ L n % 2 ^ 53 + n * 2 ^ 43 + 1
    obtain rfl | rfl : a = 0 ∨ a = 1 := by omega
    · rw [max_eq_left (by fl [o, l, hn])] at e
      --> e : L (n + 1) = L n
      have ⟨_, y, w⟩ := ih (by omega) (fun i => (hC i).trans (by split_ifs; exacts [e, rfl])) (e ▸ hN) h
      --> left✝ : N ≤ n ∧ 2 ^ 53 ≤ L n % 2 ^ 53 + n * 2 ^ 43 + 1
      --> y : ∀ i < N, tr_item (C i) < n ∧ p (tr_item (C i)) (C i)
      --> w : ∏ i ∈ range N, g (tr_item (C i)) = ∏ j ∈ range n, g j
      exact ⟨by rw [hN, e]; fl [o], fun i l => (y i l).imp_left Nat.lt_succ_of_lt, by rw [w, prod_range_succ, not_imp_not.1 z rfl, mul_one]⟩
    rw [max_eq_right (by fl)] at e
    --> e : L (n + 1) = L n / 2 ^ 53 * 2 ^ 53 + ((1023 - n) * 2 ^ 43 + (1 * 2 ^ 53 + b))
    have f : C 0 = _ := (hC 0).trans e
    --> f : C 0 = L n / 2 ^ 53 * 2 ^ 53 + ((1023 - n) * 2 ^ 43 + (1 * 2 ^ 53 + b))
    have k : N = L n / 2 ^ 53 + 1 ∧ tr_item (C 0) = n ∧ C 0 % 2 ^ 43 = b := by rw [tr_item]; clear * - f e l hn hN; /-> ⊢ N = L n / 2 ^ 53 + 1 ∧ 1023 - C 0 / 2 ^ 43 % 1024 = n ∧ C 0 % 2 ^ 43 = b -/ omega
    have ⟨_, y, w⟩ := ih (C := (C <| · + 1)) (by omega) (fun i => by rw [hC]; cases i <;> simp [k.2.1]) rfl h
    --> y : ∀ i < L n / 2 ^ 53, tr_item (C (i + 1)) < n ∧ p (tr_item (C (i + 1))) (C (i + 1))
    --> w : ∏ i ∈ range (L n / 2 ^ 53), g (tr_item (C (i + 1))) = ∏ j ∈ range n, g j
    rw [k.1, prod_range_succ', w, Nat.forall_lt_succ_left, k.2.1, prod_range_succ]
    --> ⊢ (L n / 2 ^ 53 + 1 ≤ n + 1 ∧ …) ∧ ((n < n + 1 ∧ p n (C 0)) ∧ ∀ m < L n / 2 ^ 53, tr_item (C (m + 1)) < n + 1 ∧ p (tr_item (C (m + 1))) (C (m + 1))) ∧ (∏ j ∈ range n, g j) * g n = (∏ x ∈ range n, g x) * g n
    exact ⟨by clear * - o e l hn; omega, ⟨⟨n.lt_add_one, q _ k.2.2⟩, fun i l => (y i l).imp_left Nat.lt_succ_of_lt⟩, rfl⟩

/-! ### The bill -/

def Ends (H : ℕ → ℕ → ℝ → Prop) (X Z y : ℝ) : Prop := X * Z < 2 ^ 18 * ww y ^ 2 ∧ ∀ a b : ℕ, a ≤ X * 64 / ww y → b ≤ Z * 64 / ww y → H a b y

theorem Ends.mono {u X Z : ℝ} (h : Ends H s u y) (p : X ≤ s) (q : Z ≤ u) (x : 0 ≤ X := by positivity) (z : 0 ≤ Z := by positivity) : Ends H X Z y :=
  have := ww_pos y; have := x.trans p
  ⟨by grw [p, q]; exact h.1, fun a b x z => h.2 a b (by grw [x, p]) (by grw [z, q])⟩

def Owes (H : ℕ → ℕ → ℝ → Prop) (N : ℕ) (d : Draw) (j r W e X Z : ℕ) : Prop := Sure W e → ∃ y i, State W e i y ∧
  if W < 2 ^ 63 then ∀ c, pick N i y r (uniform (lane d (2 ^ 24) j)) = c → Ends H (X * Q i y c) (Z * Q i y c * Dw (wd c) y ^ 2) (Tw (wd c) y)
  else Ends H X Z y

def Billed (H : ℕ → ℕ → ℝ → Prop) (B x : ℕ) : Prop := B ≠ 0 → ∃ y, H (B % 2 ^ 24) (B / 2 ^ 24 % 2 ^ 24) y ∧ row y = x / 2 ^ 39 ∧
  ∃ j : ℤ, |(y + 2 * j) * 2 ^ 60 - (x * 256 : ℕ)| ≤ tr_radius B

theorem Owes.land (h : Owes H N d j r W e X Z) (l : 2 ^ 63 ≤ W) : Billed H (tr_land (tr_w (tr_y W / 2 ^ 39)) W e X Z) (tr_y W) := fun n => by
  --> ⊢ ∃ y, H (tr_land (tr_w (tr_y W / 2 ^ 39)) W e X Z % 2 ^ 24) (tr_land (tr_w (tr_y W / 2 ^ 39)) W e X Z / 2 ^ 24 % 2 ^ 24) y ∧ row y = tr_y W / 2 ^ 39 ∧ ∃ j, |(y + 2 * ↑j) * 2 ^ 60 - ↑(tr_y W * 256)| ≤ ↑(tr_radius (tr_land (tr_w (tr_y W / 2 ^ 39)) W e X Z))
  have c := (ite_ne_right_iff.1 (tr_land.eq_def .. ▸ n)).1
  --> c : e < 2 ^ 37 ∧ tr_vague (tr_y W) e = 0
  obtain ⟨y, _, ⟨a, -⟩, h⟩ := h c.2
  --> y : ℝ
  --> h : if W < 2 ^ 63 then ∀ (c : ℕ), pick N w✝ y r (uniform (lane d (2 ^ 24) j)) = c → Ends H (↑X * Q w✝ y c) (↑Z * Q w✝ y c * Dw (wd c) y ^ 2) (Tw (wd c) y) else Ends H (↑X) (↑Z) y
  --> a : At (tr_y W) e y
  rw [if_neg l.not_gt] at h
  --> h : Ends H (↑X) (↑Z) y
  have k (m z x : ℕ) (hz : z ≤ 2 ^ 24 - 1) (hx : x ≤ 2 ^ 24 - 1) (B) (e : B = (m * 2 ^ 24 + z) * 2 ^ 24 + x) :
    B % 2 ^ 24 = x ∧ B / 2 ^ 24 % 2 ^ 24 = z ∧ B / 2 ^ 48 = m ∧ B / 2 ^ 63 = m / 2 ^ 15 := by clear * - hz hx e; omega
  obtain ⟨p, q, m, o⟩ := k _ _ _ (min_le_right ..) (min_le_right ..) _ ((tr_land.eq_def (tr_w (tr_y W / 2 ^ 39)) W e X Z).trans (if_pos c))
  --> p : tr_land (tr_w (tr_y W / 2 ^ 39)) W e X Z % 2 ^ 24 = min (X % 2 ^ 46 * 64 / tr_w (tr_y W / 2 ^ 39)) (2 ^ 24 - 1)
  --> q : tr_land (tr_w (tr_y W / 2 ^ 39)) W e X Z / 2 ^ 24 % 2 ^ 24 = min (Z % 2 ^ 46 * 64 / tr_w (tr_y W / 2 ^ 39)) (2 ^ 24 - 1)
  --> m : tr_land (tr_w (tr_y W / 2 ^ 39)) W e X Z / 2 ^ 48 = min (e / 64 + 1) (e % 2 ^ 37 / 2 ^ 23 + (2 ^ 15 + 1))
  --> o : tr_land (tr_w (tr_y W / 2 ^ 39)) W e X Z / 2 ^ 63 = min (e / 64 + 1) (e % 2 ^ 37 / 2 ^ 23 + (2 ^ 15 + 1)) / 2 ^ 15
  rw [p, q, tr_radius, m, o]
  --> ⊢ ∃ y, H (min (X % 2 ^ 46 * 64 / tr_w (tr_y W / 2 ^ 39)) (2 ^ 24 - 1)) (min (Z % 2 ^ 46 * 64 / tr_w (tr_y W / 2 ^ 39)) (2 ^ 24 - 1)) y ∧ row y = tr_y W / 2 ^ 39 ∧ ∃ j, … ≤ ↑(max (min (e / 64 + 1) (e % 2 ^ 37 / 2 ^ 23 + (2 ^ 15 + 1)) * 2 ^ 14) (min (e / 64 + 1) (e % 2 ^ 37 / 2 ^ 23 + (2 ^ 15 + 1)) / 2 ^ 15 * (min (e / 64 + 1) (e % 2 ^ 37 / 2 ^ 23 + (2 ^ 15 + 1)) % 2 ^ 15) * 2 ^ 31))
  have w := a.row (y_lt W) c.2
  --> w : row y = tr_y W / 2 ^ 39
  have f (X : ℕ) : (min (X % 2 ^ 46 * 64 / tr_w (tr_y W / 2 ^ 39)) (2 ^ 24 - 1) : ℕ) ≤ X * 64 / ww y := by
    grw [min_le_left, Nat.mod_le, Nat.cast_div_le, ww, w]; /-> ⊢ ↑(X * 64) / ↑(tr_w (tr_y W / 2 ^ 39)) ≤ ↑X * 64 / ↑(tr_w (tr_y W / 2 ^ 39)) -/ simp
  refine ⟨y, h.2 _ _ (f X) (f Z), w, a.imp fun j a => le_trans (by fl [a]) (cast_le (show 256 * e ≤ _ from ?_))⟩
  --> h✝ : Owes H N d j✝ r W e X Z;  j : ℤ;  a : |(y + 2 * ↑j) * 2 ^ 52 - ↑(tr_y W)| ≤ ↑e
  --> ⊢ 256 * e ≤ max … …
  have c := c.1
  --> c : e < 2 ^ 37
  clear * - c
  --> j : ℕ
  rw [Nat.mod_eq_of_lt c, min_def]; split_ifs
  --> h✝ : e / 64 + 1 ≤ e / 2 ^ 23 + (2 ^ 15 + 1)
  --> ⊢ 256 * e ≤ max ((e / 64 + 1) * 2 ^ 14) ((e / 64 + 1) / 2 ^ 15 * ((e / 64 + 1) % 2 ^ 15) * 2 ^ 31)
  exacts [le_max_of_le_left (by omega), le_max_of_le_right (by rw [show (e / 2 ^ 23 + (2 ^ 15 + 1)) / 2 ^ 15 = 1 by omega]; /-> h✝ : ¬e / 64 + 1 ≤ e / 2 ^ 23 + (2 ^ 15 + 1)  ⊢ 256 * e ≤ 1 * ((e / 2 ^ 23 + (2 ^ 15 + 1)) % 2 ^ 15) * 2 ^ 31 -/ omega)]

theorem pick_succ (h : tr_refill d j r = D) : pick (N + 1) k y r (uniform (lane d n j)) =
    link (chunk k D) (pick N (below (chunk k D) y) (Tw (wd (chunk k D)) y) (D / 2 ^ 14) (uniform (lane d n (j + n)))) := by
  rw [pick, funext (uniform_lane d _ _), funext (uniform_lane d _ _), ← h, refill_eq]; ring_nf

variable [Has.tr_sift]

theorem Owes.hop (h : Owes H (N + 1) d j r W e X Z) (hr : tr_refill d j r = D) :
    Owes H N d (j + 2 ^ 24) (D / 2 ^ 14) (tr_hop W D) (tr_drift W D e) (tr_pay W D X) (tr_tax W D e Z) := by
  by_cases l : W < 2 ^ 63
  swap; /-> l : ¬W < 2 ^ 63 -/ · rw [tr_hop, tr_drift, tr_pay, tr_tax]; simpa only [Owes, if_neg l] using h
  --> l : W < 2 ^ 63
  intro k
  --> k : Sure (tr_hop W D) (tr_drift W D e)
  --> ⊢ ∃ y i, State (tr_hop W D) (tr_drift W D e) i y ∧ if tr_hop W D < 2 ^ 63 then ∀ (c : ℕ), pick N i y (D / 2 ^ 14) (uniform (lane d (2 ^ 24) (j + 2 ^ 24))) = c → Ends H (↑(tr_pay W D X) * Q i y c) (↑(tr_tax W D e Z) * Q i y c * Dw (wd c) y ^ 2) (Tw (wd c) y) else Ends H (↑(tr_pay W D X)) (↑(tr_tax W D e Z)) y
  obtain ⟨y, i, a, h⟩ := h (k.back l).1
  --> y : ℝ;  i : ℕ;  a : State W e i y
  --> h : if W < 2 ^ 63 then ∀ (c : ℕ), pick (N + 1) i y r (uniform (lane d (2 ^ 24) j)) = c → Ends H (↑X * Q i y c) (↑Z * Q i y c * Dw (wd c) y ^ 2) (Tw (wd c) y) else Ends H (↑X) (↑Z) y
  have hi : i < 2 ^ 15 := by have := a.2; /-> this : W / 2 ^ 48 = i -/ omega
  obtain ⟨n, b⟩ := a.hop l k
  --> n : ↑(tr_n W D e) ≤ 2 ^ 11 * Dw (wd (chunk i D)) y
  --> b : State (tr_hop W D) (tr_drift W D e) ((2 - chunk i D / 128) * 2 ^ 14 + row (Tw (wd (chunk i D)) y)) (Tw (wd (chunk i D)) y)
  have pay (X : ℕ) : (X % 2 ^ 32 * (tr_slot i D / 256) / 2 ^ 14 : ℕ) ≤ X * wt i (chunk i D) := by
    grw [slot_div hi, Nat.mod_le, wt]; /-> ⊢ ↑(X * tr_weight i (chunk i D) / 2 ^ 14) ≤ ↑X * (↑(tr_weight i (chunk i D)) / 16384) -/ fl
  have tax : (Z % 2 ^ 32 * (tr_slot i D / 256 * (tr_n W D e * tr_n W D e) / 2 ^ 18 % 2 ^ 32) / 2 ^ 18 : ℕ) ≤ Z * wt i (chunk i D) * Dw (wd (chunk i D)) y ^ 2 := by
    have := Dw_pos (wd (chunk i D)) y
    --> this : 0 < Dw (wd (chunk i D)) y
    grw [slot_div hi, Nat.mod_le, Nat.mod_le, Nat.cast_div_le, Nat.cast_mul, Nat.cast_div_le]
    --> ⊢ ↑Z * (↑(tr_weight i (chunk i D) * (tr_n W D e * tr_n W D e)) / ↑(2 ^ 18)) / ↑(2 ^ 18) ≤ …
    push_cast; grw [n, n, wt]; /-> ⊢ ↑Z * (↑(tr_weight i (chunk i D)) * (2 ^ 11 * Dw (wd (chunk i D)) y * (2 ^ 11 * Dw (wd (chunk i D)) y)) / 262144) / 262144 ≤ ↑Z * (↑(tr_weight i (chunk i D)) / 16384) * Dw (wd (chunk i D)) y ^ 2 -/ fl
  rw [if_pos l] at h
  --> h : ∀ (c : ℕ), pick (N + 1) i y r (uniform (lane d (2 ^ 24) j)) = c → Ends H (↑X * Q i y c) (↑Z * Q i y c * Dw (wd c) y ^ 2) (Tw (wd c) y)
  replace h := h _ (pick_succ hr)
  rw [Q_link chunk_lt (pick_pos below_lt)] at h
  refine ⟨_, _, b, ?_⟩
  rw [tr_pay, tr_tax, if_pos l, if_pos l, a.2]
  have ho := @chunk_lt D i; have b := b.2
  --> ho : chunk i D < 256
  --> b : tr_hop W D / 2 ^ 48 = (2 - chunk i D / 128) * 2 ^ 14 + row (Tw (wd (chunk i D)) y)  ⊢ (long)
  generalize chunk i D = o at *
  --> o : ℕ;  n : ↑(tr_n W D e) ≤ 2 ^ 11 * Dw (wd o) y
  --> b✝ : State (tr_hop W D) (tr_drift W D e) ((2 - o / 128) * 2 ^ 14 + row (Tw (wd o) y)) (Tw (wd o) y)
  --> pay : ∀ (X : ℕ), ↑(X % 2 ^ 32 * (tr_slot i D / 256) / 2 ^ 14) ≤ ↑X * wt i o
  --> tax : … ≤ ↑Z * wt i o * Dw (wd o) y ^ 2;  ho : o < 256
  --> b : tr_hop W D / 2 ^ 48 = (2 - o / 128) * 2 ^ 14 + row (Tw (wd o) y)  ⊢ (long)
  have := row_lt (Tw (wd o) y); have := Dw_pos (wd o) y
  --> this✝ : row (Tw (wd o) y) < 16384;  this : 0 < Dw (wd o) y  ⊢ (long)
  by_cases c : o < 128
  --> c : o < 128  ⊢ (long)
  · rw [link, if_pos c, if_pos c, mul_one] at h
    --> h : Ends H (↑X * wt i o) (↑Z * wt i o * Dw (wd o) y ^ 2) (Tw (wd o) y)  ⊢ (long)
    rw [if_neg (by omega)]
    --> ⊢ Ends H (↑(X % 2 ^ 32 * (tr_slot i D / 256) / 2 ^ 14)) (↑(Z % 2 ^ 32 * (tr_slot i D / 256 * (tr_n W D e * tr_n W D e) / 2 ^ 18 % 2 ^ 32) / 2 ^ 18)) (Tw (wd o) y)
    exact h.mono (pay X) tax
  --> c : ¬o < 128  ⊢ (long)
  rw [if_pos (by omega), show (2 - o / 128) * 2 ^ 14 + _ = below o y from congrArg (· + _) (by omega)]
  --> ⊢ ∀ (c : ℕ), pick N (below o y) (Tw (wd o) y) (D / 2 ^ 14) … = c → Ends H (↑(X % 2 ^ 32 * (tr_slot i D / 256) / 2 ^ 14) * Q (below o y) (Tw (wd o) y) c) (↑(Z % 2 ^ 32 * (tr_slot i D / 256 * (tr_n W D e * tr_n W D e) / 2 ^ 18 % 2 ^ 32) / 2 ^ 18) * Q (below o y) (Tw (wd o) y) c * Dw (wd c) (Tw (wd o) y) ^ 2) (Tw (wd c) (Tw (wd o) y))
  intro x e
  --> h✝ : Owes H (N + 1) d j r W e✝ X Z;  k : Sure (tr_hop W D) (tr_drift W D e✝);  a : State W e✝ i y
  --> n : ↑(tr_n W D e✝) ≤ 2 ^ 11 * Dw (wd o) y
  --> b✝ : State (tr_hop W D) (tr_drift W D e✝) ((2 - o / 128) * 2 ^ 14 + row (Tw (wd o) y)) (Tw (wd o) y)
  --> tax : ↑(Z % 2 ^ 32 * (tr_slot i D / 256 * (tr_n W D e✝ * tr_n W D e✝) / 2 ^ 18 % 2 ^ 32) / 2 ^ 18) ≤ ↑Z * wt i o * Dw (wd o) y ^ 2
  --> x : ℕ;  e : pick N (below o y) (Tw (wd o) y) (D / 2 ^ 14) (uniform (lane d (2 ^ 24) (j + 2 ^ 24))) = x
  --> ⊢ Ends H (… * Q (below o y) (Tw (wd o) y) x) (↑(Z % 2 ^ 32 * (tr_slot i D / 256 * (tr_n W D e✝ * tr_n W D e✝) / 2 ^ 18 % 2 ^ 32) / 2 ^ 18) * Q (below o y) (Tw (wd o) y) x * Dw (wd x) (Tw (wd o) y) ^ 2) (Tw (wd x) (Tw (wd o) y))
  have hx : 0 < x := e ▸ pick_pos below_lt
  rw [e, if_neg c, wd_split (link o x), first_link ho hx, link, if_neg c, show (o % 128 + 128 * x) / 128 = x by omega, Tw_append, Dw_append] at h
  --> h : Ends H (↑X * (wt i o * Q (below o y) (Tw (wd o) y) x)) (↑Z * (wt i o * Q (below o y) (Tw (wd o) y) x) * (Dw (wd x) (Tw (wd o) y) * Dw (wd o) y) ^ 2) (Tw (wd x) (Tw (wd o) y))
  have := Q_nonneg (below o y) (Tw (wd o) y) x
  --> this : 0 ≤ Q (below o y) (Tw (wd o) y) x
  exact h.mono (by grw [pay, mul_assoc]) (by grw [tax]; /-> ⊢ ↑Z * wt i o * Dw (wd o) y ^ 2 * Q (below o y) (Tw (wd o) y) x * Dw (wd x) (Tw (wd o) y) ^ 2 ≤ ↑Z * (wt i o * Q (below o y) (Tw (wd o) y) x) * (Dw (wd x) (Tw (wd o) y) * Dw (wd o) y) ^ 2 -/ fl)

theorem Owes.room (h : Owes H N d j r W e X Z) (l : W < 2 ^ 63) (k : 2 ^ 62 ≤ W ∧ Sure W e) :
    X % 2 ^ 32 * (Z % 2 ^ 32) < 2 ^ 18 * tr_pot (W / 2 ^ 48) * tr_pot (W / 2 ^ 48) := by
  obtain ⟨y, i, ⟨a, e⟩, h⟩ := h k.2
  --> h✝ : Owes H N d j r W e✝ X Z;  k : 2 ^ 62 ≤ W ∧ Sure W e✝;  y : ℝ;  i : ℕ
  --> h : if W < 2 ^ 63 then ∀ (c : ℕ), pick N i y r (uniform (lane d (2 ^ 24) j)) = c → Ends H (↑X * Q i y c) (↑Z * Q i y c * Dw (wd c) y ^ 2) (Tw (wd c) y) else Ends H (↑X) (↑Z) y
  --> a : At (tr_y W) e✝ y;  e : W / 2 ^ 48 = i
  have r := a.row (y_lt W) k.2
  --> h✝ : Owes H N d j r✝ W e✝ X Z
  --> h : if W < 2 ^ 63 then ∀ (c : ℕ), pick N i y r✝ (uniform (lane d (2 ^ 24) j)) = c → … else Ends H (↑X) (↑Z) y
  --> r : row y = tr_y W / 2 ^ 39
  have ⟨p, q, r⟩ : i < 2 ^ 15 ∧ ¬i < 2 ^ 14 ∧ i % 2 ^ 14 = row y := by rw [r, tr_y]; /-> ⊢ i < 2 ^ 15 ∧ ¬i < 2 ^ 14 ∧ i % 2 ^ 14 = W / 2 ^ 9 % 2 ^ 53 / 2 ^ 39 -/ omega
  have w : Within i y := ⟨-turn y, by rw [r]; /-> ⊢ |8192 * (y + 2 * ↑(-turn y)) - ↑(row y) - 0.5| ≤ 0.5 -/ fl [row_spec y, red_add_turn y]⟩
  rw [if_pos l] at h
  --> h : ∀ (c : ℕ), pick N i y r✝¹ (uniform (lane d (2 ^ 24) j)) = c → Ends H (↑X * Q i y c) (↑Z * Q i y c * Dw (wd c) y ^ 2) (Tw (wd c) y)
  obtain ⟨c, hc, h, -⟩ : ∃ c, 0 < c ∧ Ends H (X * Q i y c) (Z * Q i y c * Dw (wd c) y ^ 2) (Tw (wd c) y) := ⟨_, pick_pos p, h _ rfl⟩
  have := ww_pos (Tw (wd c) y)
  --> this : 0 < ww (Tw (wd c) y)
  grw [envelope p hc w (absurd · q)] at h
  --> h : ↑X * Q i y c * (↑Z * Q i y c * Dw (wd c) y ^ 2) < 2 ^ 18 * (↑(tr_pot i) * Q i y c * Dw (wd c) y) ^ 2
  grw [Nat.mod_le, Nat.mod_le, e]
  --> ⊢ X * Z < 2 ^ 18 * tr_pot i * tr_pot i
  exact of_lt (lt_of_mul_lt_mul_right (by fl [h]) (sq_nonneg (Q i y c * Dw (wd c) y)))

theorem Owes.bill (h : Owes H (N + n) d j r W e X Z) : Billed H (tr_bill n d j r W e X Z) (tr_y (tr_end n d j r W)) := by
  induction n generalizing j r W e X Z <;> rw [tr_bill, tr_end]
  --> h : Owes H (N + 0) d j r W e X Z  ⊢ (long)
  case zero => exact absurd (if_pos rfl)
  --> a✝ : ∀ {j r W e X Z : ℕ}, Owes H (N + n✝) d j r W e X Z → Billed H (tr_bill n✝ d j r W e X Z) (tr_y (tr_end n✝ d j r W))
  --> h : Owes H (N + (n✝ + 1)) d j r W e X Z  ⊢ (long)
  case succ n ih =>
    --> ih : ∀ {j r W e X Z : ℕ}, Owes H (N + n) d j r W e X Z → Billed H (tr_bill n d j r W e X Z) (tr_y (tr_end n d j r W))
    --> h : Owes H (N + (n + 1)) d j r W e X Z  ⊢ (long)
    simp only [n.succ_ne_zero, if_false, false_or, Nat.add_sub_cancel]
    split_ifs with c l k
    --> c : 2 ^ 63 ≤ W  ⊢ Billed H (tr_land (tr_w (tr_y W / 2 ^ 39)) W e X Z) (tr_y W)
    exacts [h.land c, absurd (h.room (not_le.1 c) k) l.not_gt, absurd rfl, ih (h.hop rfl)]

theorem Owes.settle (h : Owes H (N + 23) d (j + 5 * 2 ^ 24) (R / 2 ^ 7) W e X X) (hR : 2 ^ 63 ≤ R)
    (h1 : W1 = tr_hop W (R / 2 ^ 7)) (h2 : W2 = tr_hop W1 (R / 2 ^ 21)) (h3 : W3 = tr_hop W2 (R / 2 ^ 35)) :
    Billed H (tr_settle d (j + 8 * 2 ^ 24) (R / 2 ^ 7) W W1 W2 W3 e X) (tr_y (if 2 ^ 63 ≤ W3 then W3 else tr_end 20 d (j + 8 * 2 ^ 24) (R / 2 ^ 49) W3)) := by
  have f {j r} (h : 2 ^ 14 ≤ r) : tr_refill d j r = r := by rw [tr_refill, if_pos h]
  have ⟨a, b, c⟩ : R / 2 ^ 7 / 2 ^ 14 = R / 2 ^ 21 ∧ R / 2 ^ 21 / 2 ^ 14 = R / 2 ^ 35 ∧ R / 2 ^ 35 / 2 ^ 14 = R / 2 ^ 49 := by omega
  have k1 := h.hop (f (by omega)); rw [a, ← h1] at k1
  --> k1 : Owes H (N + 22) d (j + 5 * 2 ^ 24 + 2 ^ 24) (R / 2 ^ 21) W1 (tr_drift W (R / 2 ^ 7) e) (tr_pay W (R / 2 ^ 7) X) (tr_tax W (R / 2 ^ 7) e X)
  have k2 := k1.hop (f (by omega)); rw [b, ← h2] at k2
  --> k2 : Owes H (N + 21) d (j + 5 * 2 ^ 24 + 2 ^ 24 + 2 ^ 24) (R / 2 ^ 35) W2 (tr_drift W1 (R / 2 ^ 21) (tr_drift W (R / 2 ^ 7) e)) (tr_pay W1 (R / 2 ^ 21) (tr_pay W (R / 2 ^ 7) X)) (tr_tax W1 (R / 2 ^ 21) (tr_drift W (R / 2 ^ 7) e) (tr_tax W (R / 2 ^ 7) e X))
  have k3 := k2.hop (f (by omega)); rw [c, ← h3, show j + 5 * 2 ^ 24 + 2 ^ 24 + 2 ^ 24 + 2 ^ 24 = j + 8 * 2 ^ 24 by omega] at k3
  --> k3 : Owes H (N + 20) d (j + 8 * 2 ^ 24) (R / 2 ^ 49) W3 (tr_drift W2 (R / 2 ^ 35) (tr_drift W1 (R / 2 ^ 21) (tr_drift W (R / 2 ^ 7) e))) (tr_pay W2 (R / 2 ^ 35) (tr_pay W1 (R / 2 ^ 21) (tr_pay W (R / 2 ^ 7) X))) (tr_tax W2 (R / 2 ^ 35) (tr_drift W1 (R / 2 ^ 21) (tr_drift W (R / 2 ^ 7) e)) (tr_tax W1 (R / 2 ^ 21) (tr_drift W (R / 2 ^ 7) e) (tr_tax W (R / 2 ^ 7) e X)))
  rw [tr_settle, tr_settle1, tr_settle2, tr_settle3, a, b, c]
  rw [tr_hop] at h2 h3
  --> h2 : W2 = if W1 < 2 ^ 63 then tr_move W1 (tr_slot (W1 / 2 ^ 48) (R / 2 ^ 21) % 256) (R / 2 ^ 21) else W1
  --> h3 : W3 = if W2 < 2 ^ 63 then tr_move W2 (tr_slot (W2 / 2 ^ 48) (R / 2 ^ 35) % 256) (R / 2 ^ 35) else W2
  --> ⊢ (long)
  by_cases p : W1 < 2 ^ 63
  swap; /-> p : ¬W1 < 2 ^ 63  ⊢ (long) -/ simpa only [h3, h2, if_neg p, if_pos (not_lt.1 p), max_eq_left (not_lt.1 p)] using k1.land (not_lt.1 p)
  --> p : W1 < 2 ^ 63  ⊢ (long)
  by_cases q : W2 < 2 ^ 63
  swap; /-> q : ¬W2 < 2 ^ 63  ⊢ (long) -/ simpa only [h3, if_pos p, if_neg q, if_pos (not_lt.1 q), max_eq_left (not_lt.1 q)] using k2.land (not_lt.1 q)
  --> q : W2 < 2 ^ 63  ⊢ (long)
  rw [if_pos p, if_pos q]
  by_cases c : 2 ^ 63 ≤ W3
  --> c : 2 ^ 63 ≤ W3  ⊢ (long)
  exacts [by simpa only [if_pos c, max_eq_left c] using k3.land c, by simpa only [if_neg c] using k3.bill (n := 20)]

/-! ### The tests -/

theorem most_spec (h : Signed s a0 a1 a) (k : Signed y b0 b1 b) : 2 ^ 62 + sgn tr_side * (s * y) ≤ tr_most a0 a1 b0 b1 (a + b + tr_side) := by
  have e : sgn tr_side = (-1) ^ tr_side := by rcases Nat.le_one_iff_eq_zero_or_eq_one.1 Has.tr_credit.side with e | e <;> simp [sgn, e]
  rw [tr_most, e]
  --> ⊢ 2 ^ 62 + (-1) ^ tr_side * (s * y) ≤ ↑(2 ^ 62 - a0 * b0 * ((a + b + tr_side) % 2) + a1 * b1 * if a0 * b0 * ((a + b + tr_side) % 2) = 0 then 1 else 0)
  split_ifs with c
  --> c : a0 * b0 * ((a + b + tr_side) % 2) = 0
  --> ⊢ 2 ^ 62 + (-1) ^ tr_side * (s * y) ≤ ↑(2 ^ 62 - a0 * b0 * ((a + b + tr_side) % 2) + a1 * b1 * 1)
  · fl [c, mul_abs (abs_neg_one_pow tr_side).le (mul_abs h.1 k.1)]
  --> c : ¬a0 * b0 * ((a + b + tr_side) % 2) = 0
  --> ⊢ 2 ^ 62 + (-1) ^ tr_side * (s * y) ≤ ↑(2 ^ 62 - a0 * b0 * ((a + b + tr_side) % 2) + a1 * b1 * 0)
  simp only [mul_eq_zero, not_or, Nat.mod_two_ne_zero] at c
  --> c : (¬a0 = 0 ∧ ¬b0 = 0) ∧ (a + b + tr_side) % 2 = 1
  have p := h.2.resolve_left c.1.1
  --> p : ↑a0 ≤ (-1) ^ a * s
  have o : (-1 : ℝ) ^ tr_side = -((-1) ^ a * (-1) ^ b) := by
    rw [neg_one_pow_eq_pow_mod_two, show tr_side % 2 = (a + b + 1) % 2 by omega, ← neg_one_pow_eq_pow_mod_two]; /-> ⊢ (-1) ^ (a + b + 1) = -((-1) ^ a * (-1) ^ b) -/ ring
  rw [c.2, o]
  --> ⊢ 2 ^ 62 + -((-1) ^ a * (-1) ^ b) * (s * y) ≤ ↑(2 ^ 62 - a0 * b0 * 1 + a1 * b1 * 0)
  fl [mul_le_mul p (k.2.resolve_left c.1.2) (cast_fact _) ((cast_fact _).trans p)]

omit [Has.tr_sift] in
theorem toll_spec (g w : ℕ) (h : Signed (s * J.a) a0 a1 a) (k : Signed (s * amp J y) b0 b1 b) (p : 0 < J.p) (l : 2 ^ 48 * J.p ≤ P) (hv : (0 : ℝ) < v) :
    tr_toll (g % 2 ^ 50 * w / (P * v)) a0 b0 ≤ s ^ 2 * (g / 2 ^ 48 * (energy J y * w / v)) := by
  have f {x a b c} (h : Signed x a b c) : a * a ≤ x * x := by
    obtain rfl | h := h.2
    --> h : Signed x 0 b c  ⊢ ↑0 * ↑0 ≤ x * x
    exacts [by simp [mul_self_nonneg], abs_le_iff_mul_self_le.1 (by simpa using h.trans (le_abs_self _))]
  grw [tr_toll, min_le_left, min_le_left, Nat.mod_le, Nat.cast_mul, Nat.cast_div_le]
  --> ⊢ ↑(g * w) / ↑(P * v) * ↑(a0 * a0 + b0 * b0) ≤ s ^ 2 * (↑g / 2 ^ 48 * (energy J y * ↑w / ↑v))
  push_cast
  --> ⊢ ↑g * ↑w / (↑P * ↑v) * (↑a0 * ↑a0 + ↑b0 * ↑b0) ≤ s ^ 2 * (↑g / 2 ^ 48 * (energy J y * ↑w / ↑v))
  grw [← l, f h, f k, energy]
  --> ⊢ ↑g * ↑w / (2 ^ 48 * J.p * ↑v) * (s * J.a * (s * J.a) + s * amp J y * (s * amp J y)) ≤ s ^ 2 * (↑g / 2 ^ 48 * ((J.a ^ 2 + amp J y ^ 2) / J.p * ↑w / ↑v))
  exact le_of_eq (by field)

def Passes (B v w : ℕ) (F G : ℕ → ℕ) : Prop := tr_room B ≠ 0 ∧ tr_fits B (F 0) (F 1) (G 0) (G 1) ≠ 0 ∧
  tr_close (tr_gauge B (F 0) (G 0)) v w (F 1) (F 3) (F 4) (F 5) (F 6) (F 7) (F 8) (G 1) (G 3) (G 4) (G 5) (G 6) (G 7) (G 8) + (F 2 + G 2) + (1 - B) ≠ 0

theorem Hot.passes (h : ∀ g ≤ ((B % 2 ^ 24 : ℕ) * J.p + (B / 2 ^ 24 % 2 ^ 24 : ℕ) * K.p) / 2 ^ 16, Hot tr_side J K v w g)
    (hF : Rough J F) (hG : Rough K G) (p : 0 < J.p) (q : 0 < K.p) (hv : (0 : ℝ) < v) (hw : (0 : ℝ) < w) : Passes B v w F G := by
  have e := tr_gauge.eq_def B (F 0) (G 0)
  --> e : tr_gauge B (F 0) (G 0) = B % 2 ^ 24 * F 0 + B / 2 ^ 24 % 2 ^ 24 * G 0
  have f {p : Prop} [Decidable p] (h : p) : (if p then 1 else 0) ≠ 0 := by simpa
  unfold Passes tr_room tr_fits
  --> ⊢ (if B % 2 ^ 24 * (B / 2 ^ 24 % 2 ^ 24) < 2 ^ 30 then 1 else 0) ≠ 0 ∧ (have g := min (tr_gauge B (F 0) (G 0) / 2 ^ 16) (2 ^ 32 - 1); if g * g ≤ F 1 * G 1 then 1 else 0) ≠ 0 ∧ tr_close (tr_gauge B (F 0) (G 0)) v w (F 1) (F 3) (F 4) (F 5) (F 6) (F 7) (F 8) (G 1) (G 3) (G 4) (G 5) (G 6) (G 7) (G 8) + (F 2 + G 2) + (1 - B) ≠ 0
  generalize tr_gauge _ _ _ = g, B % 2 ^ 24 = x, B / 2 ^ 24 % 2 ^ 24 = z at *
  --> g x z : ℕ;  h : ∀ g ≤ (↑x * J.p + ↑z * K.p) / 2 ^ 16, Hot tr_side J K (↑v) (↑w) g
  --> e : g = x * F 0 + z * G 0
  --> ⊢ (if x * z < 2 ^ 30 then 1 else 0) ≠ 0 ∧ (have g := min (g / 2 ^ 16) (2 ^ 32 - 1); if g * g ≤ F 1 * G 1 then 1 else 0) ≠ 0 ∧ tr_close g v w (F 1) (F 3) (F 4) (F 5) (F 6) (F 7) (F 8) (G 1) (G 3) (G 4) (G 5) (G 6) (G 7) (G 8) + (F 2 + G 2) + (1 - B) ≠ 0
  have k := h (g / 2 ^ 64) (by fl [e, mul_le_mul_of_nonneg_left hF.1.1 (cast_fact x), mul_le_mul_of_nonneg_left hG.1.1 (cast_fact z)])
  --> k : Hot tr_side J K (↑v) (↑w) (↑g / 2 ^ 64)
  refine ⟨f (of_lt (lt_of_mul_lt_mul_right ?_ (mul_pos p q).le)), f (of_le ?_), ?_⟩
  --> ⊢ ↑(x * z) * (J.p * K.p) < ↑(2 ^ 30) * (J.p * K.p)
  · fl [(h _ le_rfl).sq (by positivity) p q hv hw, sq_nonneg (x * J.p - z * K.p)]
  --> ⊢ ↑(min (g / 2 ^ 16) (2 ^ 32 - 1) * min (g / 2 ^ 16) (2 ^ 32 - 1)) ≤ ↑(F 1 * G 1)
  · grw [min_le_left, Nat.cast_mul, Nat.cast_mul, Nat.cast_div_le, Nat.cast_div_le, ← hF.1.2, ← hG.1.2]
    --> ⊢ ↑g / ↑(2 ^ 16) * (↑g / ↑(2 ^ 16)) ≤ 2 ^ 48 * J.p * (2 ^ 48 * K.p)
    fl [k.sq (by positivity) p q hv hw]
  --> ⊢ tr_close g v w (F 1) (F 3) (F 4) (F 5) (F 6) (F 7) (F 8) (G 1) (G 3) (G 4) (G 5) (G 6) (G 7) (G 8) + (F 2 + G 2) + (1 - B) ≠ 0
  simp only [Ne, Nat.add_eq_zero_iff]
  --> ⊢ ¬((… = 0 ∧ F 2 = 0 ∧ G 2 = 0) ∧ 1 - B = 0)
  refine fun ⟨⟨n, c⟩, _⟩ => absurd n ?_
  --> x✝ : (tr_close g v w (F 1) (F 3) (F 4) (F 5) (F 6) (F 7) (F 8) (G 1) (G 3) (G 4) (G 5) (G 6) (G 7) (G 8) = 0 ∧ F 2 = 0 ∧ G 2 = 0) ∧ 1 - B = 0
  --> n : tr_close g v w (F 1) (F 3) (F 4) (F 5) (F 6) (F 7) (F 8) (G 1) (G 3) (G 4) (G 5) (G 6) (G 7) (G 8) = 0
  --> c : F 2 = 0 ∧ G 2 = 0;  right✝ : 1 - B = 0
  --> ⊢ ¬tr_close g v w (F 1) (F 3) (F 4) (F 5) (F 6) (F 7) (F 8) (G 1) (G 3) (G 4) (G 5) (G 6) (G 7) (G 8) = 0
  obtain ⟨χ, m, k⟩ := k
  --> χ : ℝ;  m : χ ∈ Set.Icc 0 1
  --> k : ↑g / 2 ^ 64 * (energy J χ * ↑w / ↑v + energy K (1 - χ) * ↑v / ↑w) < 2 * (sgn tr_side * (K.a * amp J χ + J.a * amp K (1 - χ)))
  obtain ⟨a, A⟩ := hF.2 c.1; obtain ⟨b, B⟩ := hG.2 c.2
  --> x✝ : … ∧ 1 - B✝ = 0;  right✝ : 1 - B✝ = 0;  a : Signed (2 ^ 52 * Bd.unit * J.a) (F 3) (F 4) (F 5)
  --> A : ∀ c ∈ Set.Icc 0 1, Signed (2 ^ 52 * Bd.unit * amp J c) (F 6) (F 7) (F 8)
  --> b : Signed (2 ^ 52 * Bd.unit * K.a) (G 3) (G 4) (G 5)
  --> B : ∀ c ∈ Set.Icc 0 1, Signed (2 ^ 52 * Bd.unit * amp K c) (G 6) (G 7) (G 8)
  specialize A χ m; specialize B (1 - χ) (Set.Icc.one_sub_mem m)
  --> A : Signed (2 ^ 52 * Bd.unit * amp J χ) (F 6) (F 7) (F 8)
  --> B : Signed (2 ^ 52 * Bd.unit * amp K (1 - χ)) (G 6) (G 7) (G 8)
  rw [tr_close]
  --> ⊢ ¬(if 2 ^ 63 + (tr_toll (g % 2 ^ 50 * w / (F 1 * v)) (F 3) (F 6) + tr_toll (g % 2 ^ 50 * v / (G 1 * w)) (G 3) (G 6)) / 2 ^ 17 < tr_most (G 3) (G 4) (F 6) (F 7) (G 5 + F 8 + tr_side) + tr_most (F 3) (F 4) (G 6) (G 7) (F 5 + G 8 + tr_side) then 1 else 0) = 0
  exact f (by fl [most_spec b A, most_spec a B, toll_spec g w a A p hF.1.2 hv, toll_spec g v b B q hG.1.2 hw,
    mul_lt_mul_of_pos_left k (pow_pos Bd.unit_pos 2)])

theorem Under.ends [Sane] {A q : ℝ} {m : List Bool} (u : Under t s (X / 2 ^ 22) A) (ht : t < 2) (hq : 0 ≤ q) (l : A * q < val t tr_side m s)
    (hx : x ≤ X * ww s / 2048) (h : ∀ a b : ℕ, (∀ g ≤ (a * (U t s).p + b * (U (1 - t) (Y m s)).p) / 2 ^ 16,
      Hot tr_side (U t s) (U (1 - t) (Y m s)) (ww s) (ww (Y m s)) g) → H a b (Y m s)) : Ends H (x * q) (x * q * Dw m (1 - s) ^ 2) (Y m s) := by
  have p := (side ht).pos s; have r := (side (show 1 - t < 2 by omega)).pos (Y m s); have w := ww_pos (Y m s)
  --> p : 0 < (U t s).p;  r : 0 < (U (1 - t) (Y m s)).p;  w : 0 < ww (Y m s)
  have k (g) := u.hot (g := g) ht hq l
  --> k : ∀ g ≤ ↑X / 2 ^ 22 * ww s / ww (Y m s) * 2 * q * ((U t s).p + Dw m (1 - s) ^ 2 * (U (1 - t) (Y m s)).p), Hot tr_side (U t s) (U (1 - t) (Y m s)) (ww s) (ww (Y m s)) g
  generalize U t s = J, U (1 - t) _ = K, Dw m _ = D at *
  --> J K : Jet;  D : ℝ
  --> h : ∀ (a b : ℕ), (∀ g ≤ (↑a * J.p + ↑b * K.p) / 2 ^ 16, Hot tr_side J K (ww s) (ww (Y m s)) g) → H a b (Y m s)
  --> p : 0 < J.p;  r : 0 < K.p
  --> k : ∀ g ≤ ↑X / 2 ^ 22 * ww s / ww (Y m s) * 2 * q * (J.p + D ^ 2 * K.p), Hot tr_side J K (ww s) (ww (Y m s)) g
  --> ⊢ Ends H (↑x * q) (↑x * q * D ^ 2) (Y m s)
  replace k (g) (e : g ≤ (x * q * 64 / ww (Y m s) * J.p + x * q * D ^ 2 * 64 / ww (Y m s) * K.p) / 2 ^ 16) :=
    k g (by grw [e, hx]; /-> g : ℝ;  e : g ≤ (↑x * q * 64 / ww (Y m s) * J.p + ↑x * q * D ^ 2 * 64 / ww (Y m s) * K.p) / 2 ^ 16  ⊢ (↑X * ww s / 2048 * q * 64 / ww (Y m s) * J.p + ↑X * ww s / 2048 * q * D ^ 2 * 64 / ww (Y m s) * K.p) / 2 ^ 16 ≤ ↑X / 2 ^ 22 * ww s / ww (Y m s) * 2 * q * (J.p + D ^ 2 * K.p) -/ exact le_of_eq (by ring))
  --> k : ∀ g ≤ (↑x * q * 64 / ww (Y m s) * J.p + ↑x * q * D ^ 2 * 64 / ww (Y m s) * K.p) / 2 ^ 16, …
  refine ⟨lt_of_mul_lt_mul_right ?_ (mul_pos p r).le, fun a b ha hb => h a b fun g e => k g (by grw [e, ha, hb])⟩
  --> ⊢ ↑x * q * (↑x * q * D ^ 2) * (J.p * K.p) < 2 ^ 18 * ww (Y m s) ^ 2 * (J.p * K.p)
  have := (k _ le_rfl).sq (by positivity) p r (ww_pos _) w
  --> this : ((↑x * q * 64 / ww (Y m s) * J.p + ↑x * q * D ^ 2 * 64 / ww (Y m s) * K.p) / 2 ^ 16) ^ 2 < J.p * K.p
  field_simp at this
  --> this : ↑x ^ 2 * q ^ 2 * 64 ^ 2 * (J.p + D ^ 2 * K.p) ^ 2 < ww (Y m s) ^ 2 * J.p * K.p * 2 ^ 32
  fl [this, sq_nonneg (x * q * (J.p - D ^ 2 * K.p))]

def Sifts (t P size r R X : ℕ) (d : Draw) (j : ℕ) (F : ℕ → ℕ → ℕ → ℕ) : Prop := ∀ x W1 W2 W3 y B z, x = tr_aim P size r ∨ x = 2047 →
  W1 = tr_hop (tr_begin (x / 2 ^ 11)) (R / 2 ^ 7) → W2 = tr_hop W1 (R / 2 ^ 21) → W3 = tr_hop W2 (R / 2 ^ 35) →
  y = tr_y (if 2 ^ 63 ≤ W3 then W3 else tr_end 20 d (j + 8 * 2 ^ 24) (R / 2 ^ 49) W3) →
  B = (if x % 2 ^ 11 = 2047 then 0 else
    tr_settle d (j + 8 * 2 ^ 24) (R / 2 ^ 7) (tr_begin (x / 2 ^ 11)) W1 W2 W3 (tr_blur x) (X * tr_w (x / 2 ^ 50) / 2048)) →
  z = y * 256 → ∀ k k0 k1 y0 y1, y0 = jt_y 0 z → y1 = jt_y 1 z →
  Passes B (tr_w (x / 2 ^ 50)) (tr_w (y / 2 ^ 39)) (F · (x / 2 ^ 11 * 256) (tr_blur x * 256)) (jt_far · (1 - t) z (tr_radius B) k y0 k0 y1 k1)

theorem Spot.aim (h : Spot P size r d j s k) (hx : x = tr_aim P size r) (c : x % 2 ^ 11 ≠ 2047) :
    x / 2 ^ 11 < 2 ^ 53 ∧ ∃ e, tr_blur x = e + 1 ∧ |s * 2 ^ 52 - (x / 2 ^ 11 : ℕ)| ≤ e := by
  have ⟨p, q⟩ := Has.tr_sift.coarse
  --> p : 0 < tr_coarse;  q : tr_coarse ≤ 2 ^ 11
  have f {a b} (e : x = a * 2 ^ 11 + min b 2047) : x / 2 ^ 11 = a ∧ b < x % 2 ^ 11 + 1 := by clear * - c e; omega
  obtain ⟨e, l⟩ := f (hx.trans (tr_aim.eq_def ..))
  --> e : x / 2 ^ 11 = (P + size % 2 ^ 47 * (2 * r + 1) / 2 ^ 17) / 256 % 2 ^ 53
  --> l : size / (2 ^ 25 * tr_coarse) < x % 2 ^ 11 + 1
  rw [Nat.div_lt_iff_lt_mul (by positivity)] at l
  --> l : size < (x % 2 ^ 11 + 1) * (2 ^ 25 * tr_coarse)
  have := h.inside
  --> this : ↑size * ↑r ≤ s * 2 ^ 76 - ↑P * 2 ^ 16 ∧ s * 2 ^ 76 - ↑P * 2 ^ 16 < ↑size * ↑r + ↑size ∧ P * 2 ^ 16 + size * r + size ≤ 2 ^ 77
  rw [Nat.mod_eq_of_lt (a := size) (l.trans_le (by grw [q]; omega))] at e
  --> e : x / 2 ^ 11 = (P + size * (2 * r + 1) / 2 ^ 17) / 256 % 2 ^ 53
  refine ⟨e ▸ Nat.mod_lt _ (by simp), (x % 2 ^ 11 + 1) * tr_coarse + 1, by rw [tr_blur], ?_⟩
  --> ⊢ |s * 2 ^ 52 - ↑(x / 2 ^ 11)| ≤ ↑((x % 2 ^ 11 + 1) * tr_coarse + 1)
  rw [e, Nat.mod_eq_of_lt (by fl [this])]
  --> ⊢ |s * 2 ^ 52 - ↑((P + size * (2 * r + 1) / 2 ^ 17) / 256)| ≤ ↑((x % 2 ^ 11 + 1) * tr_coarse + 1)
  fl [this, l]

theorem Spot.sifts [Sane] [Has.jt] {F : ℕ → ℕ → ℕ → ℕ} {A : ℝ} (h : Spot P size r d j s k) (ht : t < 2) (hR : 2 ^ 63 ≤ R)
    (C : Bd.Calm (1 - t)) (hF : ∀ x e : ℕ, |s * 2 ^ 60 - x| ≤ e → Rough (U t s) (F · x e)) (u : Under t s (X / 2 ^ 22) A)
    (hc : code s (R / 2 ^ 7) (uniform (lane d (2 ^ 24) (j + 5 * 2 ^ 24))) = c) (l : A * Q (top s) (1 - s) c < val t tr_side (wd c) s) :
    Sifts t P size r R X d j F := fun x W1 W2 W3 y B _ hx h1 h2 h3 hy hB hz _ _ _ _ _ e0 e1 => by
  --> ⊢ Passes B (tr_w (x / 2 ^ 50)) (tr_w (y / 2 ^ 39)) (fun x_1 => F x_1 (x / 2 ^ 11 * 256) (tr_blur x * 256)) fun x => jt_far x (1 - t) x✝⁵ (tr_radius B) x✝⁴ x✝¹ x✝³ x✝ x✝²
  by_cases n : B = 0
  --> n : B = 0
  · exact n ▸ (show ∀ {v w F G}, Passes 0 v w F G by simp [Passes, tr_room, tr_fits, tr_gauge])
  --> n : ¬B = 0
  have o := (ite_ne_left_iff.1 (hB ▸ n)).1
  --> o : ¬x % 2 ^ 11 = 2047
  obtain ⟨lt, e, he, a⟩ := h.aim (hx.resolve_right (by omega)) o
  --> lt : x / 2 ^ 11 < 2 ^ 53;  e : ℕ;  he : tr_blur x = e + 1;  a : |s * 2 ^ 52 - ↑(x / 2 ^ 11)| ≤ ↑e
  obtain ⟨N, hN⟩ := Nat.exists_eq_add_of_le' (le_trans (a := 23) (by simp) Has.tr_trial.nmax)
  --> N : ℕ;  hN : tr_nmax = N + 23
  rw [if_neg o] at hB
  --> hB : B = tr_settle d (j + 8 * 2 ^ 24) (R / 2 ^ 7) (tr_begin (x / 2 ^ 11)) W1 W2 W3 (tr_blur x) (X * tr_w (x / 2 ^ 50) / 2048)
  suffices Billed (fun a b z => z = Y (wd c) s ∧ row s = x / 2 ^ 50 ∧ ∀ g ≤ (a * (U t s).p + b * (U (1 - t) z).p) / 2 ^ 16,
      Hot tr_side (U t s) (U (1 - t) z) (ww s) (ww z) g) B y by
    --> this : Billed (fun a b z => z = Y (wd c) s ∧ row s = x / 2 ^ 50 ∧ ∀ g ≤ (↑a * (U t s).p + ↑b * (U (1 - t) z).p) / 2 ^ 16, Hot tr_side (U t s) (U (1 - t) z) (ww s) (ww z) g) B y
    obtain ⟨_, ⟨rfl, v, b⟩, w, i, z⟩ := this n
    --> v : row s = x / 2 ^ 50
    --> b : ∀ g ≤ (↑(B % 2 ^ 24) * (U t s).p + ↑(B / 2 ^ 24 % 2 ^ 24) * (U (1 - t) (Y (wd c) s)).p) / 2 ^ 16, Hot tr_side (U t s) (U (1 - t) (Y (wd c) s)) (ww s) (ww (Y (wd c) s)) g
    --> w : row (Y (wd c) s) = y / 2 ^ 39;  i : ℤ
    --> z : |(Y (wd c) s + 2 * ↑i) * 2 ^ 60 - ↑(y * 256)| ≤ ↑(tr_radius B)
    have p := (side ht).pos s; have V := side (show 1 - t < 2 by omega); have q := V.pos (Y (wd c) s)
    --> p : 0 < (U t s).p;  V : Side (U (1 - t));  q : 0 < (U (1 - t) (Y (wd c) s)).p
    rw [← v, ← w]
    --> ⊢ Passes B (tr_w (row s)) (tr_w (row (Y (wd c) s))) … …
    exact Hot.passes b (hF _ _ (by fl [a, he]))
      (per_add V.per _ i ▸ Bd.far_near (by omega) (by fl [hz, hy.trans_lt (y_lt _)]) e0 e1 C (hz ▸ z)) p q (ww_pos _) (ww_pos _)
  refine cast (congrArg₂ _ hB.symm hy.symm) (Owes.settle (N := N) (fun k => ?_) hR h1 h2 h3)
  --> h : Spot P size r d j s k✝;  k : Sure (tr_begin (x / 2 ^ 11)) (tr_blur x)  ⊢ (long)
  have v : row s = _ := At.row (e := e) ⟨0, by fl [a]⟩ lt (by rw [Sure, vague_iff, he, tr_y, tr_begin] at k; rw [vague_iff]; clear * - k lt; /-> k : e + 1 < (3 * 2 ^ 52 - 1 - x / 2 ^ 11) % 2 ^ 53 * 2 ^ 9 / 2 ^ 9 % 2 ^ 53 % 2 ^ 39 ∧ e + 1 + (3 * 2 ^ 52 - 1 - x / 2 ^ 11) % 2 ^ 53 * 2 ^ 9 / 2 ^ 9 % 2 ^ 53 % 2 ^ 39 < 2 ^ 39  ⊢ e < x / 2 ^ 11 % 2 ^ 39 ∧ e + x / 2 ^ 11 % 2 ^ 39 < 2 ^ 39 -/ omega)
  --> v : row s = x / 2 ^ 11 / 2 ^ 39  ⊢ (long)
  refine ⟨1 - s, top s, ⟨.begin lt (by fl [a, he]), by rw [begin_row lt, ← v]⟩, ?_⟩
  rw [if_pos (by rw [tr_begin]; omega), ← hN, ← code, hc]
  --> ⊢ ∀ (c_1 : ℕ), c = c_1 → Ends … (↑(X * tr_w (x / 2 ^ 50) / 2048) * Q (top s) (1 - s) c_1) (↑(X * tr_w (x / 2 ^ 50) / 2048) * Q (top s) (1 - s) c_1 * Dw (wd c_1) (1 - s) ^ 2) (Tw (wd c_1) (1 - s))
  rintro _ rfl
  --> ⊢ Ends … (↑(X * tr_w (x / 2 ^ 50) / 2048) * Q (top s) (1 - s) c) (↑(X * tr_w (x / 2 ^ 50) / 2048) * Q (top s) (1 - s) c * Dw (wd c) (1 - s) ^ 2) (Tw (wd c) (1 - s))
  replace v : row s = x / 2 ^ 50 := by omega
  exact u.ends ht (Q_nonneg ..) l (by rw [ww, v]; fl) fun a b h => ⟨rfl, v, h⟩

omit [Has.tr_sift] in
theorem room_le (h : tr_room B ≠ 0) : tr_room B ≤ W / 2 ^ 63 ↔ 2 ^ 63 ≤ W := by
  rw [tr_room] at h ⊢
  --> h : (if B % 2 ^ 24 * (B / 2 ^ 24 % 2 ^ 24) < 2 ^ 30 then 1 else 0) ≠ 0
  --> ⊢ (if B % 2 ^ 24 * (B / 2 ^ 24 % 2 ^ 24) < 2 ^ 30 then 1 else 0) ≤ W / 2 ^ 63 ↔ 2 ^ 63 ≤ W
  rw [if_pos (ite_ne_right_iff.1 h).1]; /-> ⊢ 1 ≤ W / 2 ^ 63 ↔ 2 ^ 63 ≤ W -/ omega

end Tr
end

section -- Trial.Block
/-! The trials of one block. -/

namespace Tr
noncomputable section
open Numerics Fx Geo Chance Fl Finset

/-- `W` is a valid bet on the atoms of table `t` between `a` and `b`. -/
def Covers (t rate : ℕ) (W : Draw → ℝ) (a b : ℕ) : Prop :=
  (∀ d, W d ≠ 0 → ∀ s : ℝ, s * 2 ^ 60 ∈ Set.Ico (a : ℝ) b → Bd.Near (U t s)) ∧ ∀ G C, (∀ t < 2, Bd.Tame t) → Scores fl_theta (un fl_score) G → Tot G C →
    Ex W (Real.exp (fl_theta * (2 ^ 24 * rate) * ∫ s in a / 2 ^ 60..b / 2 ^ 60, rho G t s))

variable {t rate n a b : ℕ}

theorem quiet [Has.bd] (h : ∀ t < 2, Bd.Tame t) : Quiet := ⟨fun ht => (h _ ht).calm ht⟩

theorem Covers.ite {p : Prop} [Decidable p] {W : Draw → ℝ} (h : p → Covers t rate W a b) : Covers t rate (fun d => if p then W d else 0) a b := by
  split_ifs with c
  --> c : p  ⊢ Covers t rate (fun d => W d) a b
  exacts [h c, ⟨by simp, fun _ _ _ _ _ => (Ex.const le_rfl).mono (Real.exp_nonneg _)⟩]

theorem le_of_steps {S w : ℕ → ℕ} (h : ∀ k < n, S (k + 1) = S k + w k) (l : a ≤ b) (hb : b ≤ n) : S a ≤ S b := by
  induction b, l using Nat.le_induction with
  --> hb : a ≤ n  ⊢ S a ≤ S a
  | base => rfl
  --> j : ℕ;  hmn✝ : a ≤ j;  ih : j ≤ n → S a ≤ S j;  hb : j + 1 ≤ n  ⊢ S a ≤ S (j + 1)
  | succ j _ ih => have := h j hb; /-> this : S (j + 1) = S j + w j -/ omega

def ticket (u cap : ℕ) (d : Draw) (j : ℕ) : ℕ := (if u = 0 then randint d (j + 3 * 2 ^ 24) (2 ^ 32) else u % 2 ^ 32 * 2 ^ 32) / cap

theorem Generic.ticket {d : Draw} (g : Generic d) (u cap j : ℕ) :
    (ticket u cap d j * cap : ℕ) ≤ (u + uniform d (j + 3 * 2 ^ 24)) * 2 ^ 32 := by
  have := g.near (j + 3 * 2 ^ 24) (Nat.two_pow_pos 32)
  --> this : ↑(randint d (j + 3 * 2 ^ 24) (2 ^ 32)) ≤ ↑(2 ^ 32) * uniform d (j + 3 * 2 ^ 24) ∧ ↑(2 ^ 32) * uniform d (j + 3 * 2 ^ 24) < ↑(randint d (j + 3 * 2 ^ 24) (2 ^ 32)) + 1 ∧ randint d (j + 3 * 2 ^ 24) (2 ^ 32) < 2 ^ 32
  grw [Tr.ticket, Nat.div_mul_le_self]
  --> ⊢ ↑(if u = 0 then randint d (j + 3 * 2 ^ 24) (2 ^ 32) else u % 2 ^ 32 * 2 ^ 32) ≤ …
  split_ifs <;> fl [this]

/-- `g j` is the factor of trial `j` of the batch that starts at ticket `a`. -/
def Plays (t rate level T : ℕ) (P size S : ℕ → ℕ) (find cap : ℕ → ℕ → ℕ) (rough : ℕ → ℕ → ℕ → ℕ → ℕ) (a : ℕ) (d : Draw) (g : ℕ → ℝ) : Prop :=
  ∀ j < 1024, ∀ z v k k0 R r, z = a * 512 + j * 2 ^ 21 + tr_third (randint d (j / 3) (2 ^ 63)) (j % 3) → v = z / 512 → k = find v k0 % 2 ^ 15 →
    R = 2 ^ 63 + randint d (j + 2 ^ 24) (2 ^ 63) → r = z % 512 * 128 + R % 128 →
    (if T ≤ v ∨ size k = 0 then 1 else tr_trial t rate (P k) (size k) r (v - S k) (R / 2 ^ 7) d j) = g j ∧ (g j ≠ 1 → ∀ m,
      m = ticket (v - S (find v k0)) (cap (find v k0) (z % 512)) d j → m < 1024 ∧ Sifts t (P k) (size k) r R (m % 1024 * (level % 2 ^ 32)) d j (rough · k))

variable [Sane] (ht : t < 2)
include ht

theorem Covers.prod {W : ℕ → Draw → ℝ} (a : ℕ → ℕ) (h : ∀ i < n, Covers t rate (W i) (a i) (a (i + 1))) :
    Covers t rate (fun d => ∏ i ∈ range n, W i (part d i)) (a 0) (a n) := by
  refine ⟨fun d z s k => ?_, fun G C tame hs hG => ?_⟩
  --> d : Draw;  z : (fun d => ∏ i ∈ range n, W i (part d i)) d ≠ 0;  s : ℝ
  --> k : s * 2 ^ 60 ∈ Set.Ico ↑(a 0) ↑(a n)  ⊢ Bd.Near (U t s)
  · obtain ⟨i, hi, k⟩ := Set.mem_iUnion₂.1 (Ico_subset_biUnion_Ico n (fun i => (a i : ℝ)) k)
    --> i : ℕ;  hi : i ∈ range n;  k : s * 2 ^ 60 ∈ Set.Ico ↑(a i) ↑(a (i + 1))
    exact (h i (mem_range.1 hi)).1 _ (prod_ne_zero_iff.1 z i hi) s k
  --> G : Atom → ℝ;  C : ℝ;  tame : ∀ t < 2, Bd.Tame t;  hs : Scores fl_theta (un fl_score) G;  hG : Tot G C
  --> ⊢ Ex … (Real.exp (fl_theta * (2 ^ 24 * ↑rate) * ∫ (s : ℝ) in ↑(a 0) / 2 ^ 60..↑(a n) / 2 ^ 60, rho G t s))
  · rw [← intervalIntegral.sum_integral_adjacent_intervals (a := fun i => a i / 2 ^ 60) fun _ _ => (bdd_rho ht (hs · |>.1) hG).ii, mul_sum]
    --> ⊢ Ex … (Real.exp (∑ i ∈ range n, fl_theta * (2 ^ 24 * ↑rate) * ∫ (x : ℝ) in ↑(a i) / 2 ^ 60..↑(a (i + 1)) / 2 ^ 60, rho G t x))
    exact .exp_part fun i hi => (h i hi).2 G C tame hs hG

variable [Has.tr] {blk level T k : ℕ} {P size S weight : ℕ → ℕ} {find cap : ℕ → ℕ → ℕ} {rough : ℕ → ℕ → ℕ → ℕ → ℕ} {s : ℝ}
  (B : Bd.Spec t blk (level * rate) n T P size S weight find cap rough)
include B

omit [Has.tr] in
theorem piece_mem (hk : k < n) : bd_start t blk ≤ P k ∧ P k + size k ≤ bd_start t (blk + 1) ∧ bd_start t (blk + 1) ≤ 2 ^ 61 := by
  refine ⟨B.P_zero ▸ le_of_steps B.P_succ k.zero_le hk.le, B.P_last ▸ B.P_succ k hk ▸ le_of_steps B.P_succ hk le_rfl, of_le ?_⟩
  --> ⊢ ↑(bd_start t (blk + 1)) ≤ ↑(2 ^ 61)
  have := (ok ht).x_le_two (min_le_right ((blk + 1) * bd_cells) (tb_size t))
  --> this : (G t).x (min ((blk + 1) * bd_cells) (tb_size t)) ≤ 2
  simp only [G] at this
  --> this : ↑(tb_pos t (min ((blk + 1) * bd_cells) (tb_size t))) / 2 ^ 42 ≤ 2
  unfold bd_start; /-> ⊢ ↑(tb_pos t (min ((blk + 1) * bd_cells) (tb_size t)) * 2 ^ 18) ≤ ↑(2 ^ 61) -/ fl [this]

variable (hψ : ∀ s : ℝ, s ∈ Set.Ico 0 2 → bd_start t blk ≤ s * 2 ^ 60 ∧ s * 2 ^ 60 < bd_start t (blk + 1) → tr_pot (top s) / ww s ≤ level / 1024)
  (hr : 0 < rate)
include hψ hr

omit [Has.tr] hr in
theorem piece_below (hk : k < n) (h : P k ≤ s * 2 ^ 60 ∧ s * 2 ^ 60 < P k + size k) :
    s ∈ Set.Ico 0 2 ∧ ∀ {A}, Under t s (level / 4096) A → Below t s A := by
  have m := piece_mem ht B hk
  --> m : bd_start t blk ≤ P k ∧ P k + size k ≤ bd_start t (blk + 1) ∧ bd_start t (blk + 1) ≤ 2 ^ 61
  have i : s ∈ Set.Ico 0 2 := by fl [m, h]
  exact ⟨i, fun u => u.mono ht (by grw [hψ s i (by fl [m, h])]; /-> u : Under t s (↑level / 4096) A✝  ⊢ ↑level / 1024 / 4 ≤ ↑level / 4096 -/ fl)⟩

theorem Spot.kept {d : Draw} {r q j u R : ℕ} (h : Spot (P k) (size k) r d j s b) (tame : ∀ t < 2, Bd.Tame t) (g : Generic d) (hk : k < n)
    (z : 0 < size k) (hq : q < 512 ∧ r / 128 = q) (hR : 2 ^ 63 ≤ R) (l : tr_trial t rate (P k) (size k) r u (R / 2 ^ 7) d j ≠ 1) (m : ℕ)
    (e : m = ticket u (cap k q) d j) : m < 1024 ∧ Sifts t (P k) (size k) r R (m % 1024 * (level % 2 ^ 32)) d j (rough · k) := by
  have := quiet tame
  --> this : Quiet
  rw [h.trial ht g z hr, atWord, out, ite_ne_right_iff, ite_ne_right_iff, mul_right_comm] at l
  have b (χ) (c : χ ∈ Set.Icc 0 1) := (B.bound (tame t ht) hk c h.piece.1 h.piece.2).2
  --> h : Spot (P k) (size k) r d j s b✝
  --> b : ∀ χ ∈ Set.Icc 0 1, (∀ r < 512, |(s * 2 ^ 60 - ↑(P k)) * 1024 - ↑(size k) * (2 * ↑r + 1)| ≤ ↑(size k) → ↑(level * rate) * energy (U t s) χ * ↑(size k) ≤ 2 ^ 14 * ↑(cap k r)) ∧ ∀ (x r : ℕ), |s * 2 ^ 60 - ↑x| ≤ ↑r → Bd.Rough (U t s) fun x_1 => rough x_1 k x r
  have p := (g.mem (j + 3 * 2 ^ 24)).1
  --> p : 0 ≤ uniform d (j + 3 * 2 ^ 24)
  have v : Under t s ((m * level : ℕ) / 2 ^ 22) (2 ^ 24 / (size k * rate) * (u + uniform d (j + 3 * 2 ^ 24))) := fun χ c => by
    --> χ : ℝ;  c : χ ∈ Set.Icc 0 1
    --> ⊢ energy (U t s) χ * (↑(m * level) / 2 ^ 22) ≤ 2 ^ 24 / (↑(size k) * ↑rate) * (↑u + uniform d (j + 3 * 2 ^ 24))
    have := Nat.mul_le_mul_left (size k) (show q * 128 ≤ r by omega)
    --> this : size k * (q * 128) ≤ size k * r
    have b := (b χ c).1 q hq.1 (by fl [h.inside, this, Nat.mul_le_mul_left (size k) (show r + 1 ≤ q * 128 + 128 by omega)])
    --> h : Spot (P k) (size k) r d j s b✝¹
    --> b : ↑(level * rate) * energy (U t s) χ * ↑(size k) ≤ 2 ^ 14 * ↑(cap k q)
    have k := e ▸ g.ticket u (cap k q) j
    --> h : Spot (P k✝) (size k✝) r d j s b✝¹;  hk : k✝ < n;  z : 0 < size k✝
    --> e : m = ticket u (cap k✝ q) d j
    --> b✝ : ∀ χ ∈ Set.Icc 0 1, (∀ r < 512, |(s * 2 ^ 60 - ↑(P k✝)) * 1024 - ↑(size k✝) * (2 * ↑r + 1)| ≤ ↑(size k✝) → ↑(level * rate) * energy (U t s) χ * ↑(size k✝) ≤ 2 ^ 14 * ↑(cap k✝ r)) ∧ ∀ (x r : ℕ), |s * 2 ^ 60 - ↑x| ≤ ↑r → Bd.Rough (U t s) fun x_1 => rough x_1 k✝ x r
    --> this : size k✝ * (q * 128) ≤ size k✝ * r
    --> b : ↑(level * rate) * energy (U t s) χ * ↑(size k✝) ≤ 2 ^ 14 * ↑(cap k✝ q)
    --> k : ↑(m * cap k✝ q) ≤ (↑u + uniform d (j + 3 * 2 ^ 24)) * 2 ^ 32
    --> ⊢ energy (U t s) χ * (↑(m * level) / 2 ^ 22) ≤ 2 ^ 24 / (↑(size k✝) * ↑rate) * (↑u + uniform d (j + 3 * 2 ^ 24))
    rw [div_mul_eq_mul_div, le_div_iff₀ (by positivity)]
    --> ⊢ energy (U t s) χ * (↑(m * level) / 2 ^ 22) * (↑(size k✝) * ↑rate) ≤ 2 ^ 24 * (↑u + uniform d (j + 3 * 2 ^ 24))
    fl [k, mul_le_mul_of_nonneg_left b (cast_fact m)]
  refine ⟨not_le.1 fun e => l.2.1.not_ge (((piece_below ht B hψ hk h.piece).2 (v.mono ht (by fl [Nat.mul_le_mul_right level e]))).plus_le ht l.1),
    h.sifts ht hR ((tame _ (by omega)).calm (by omega)) (b 0 (by simp)).2 (v.mono ht (by grw [Nat.mod_le, Nat.mod_le])) rfl
      ((lt_max_iff.1 l.2.1).resolve_right (mul_nonneg (by positivity) (Q_nonneg ..)).not_gt)⟩

omit ht hψ hr [Sane] [Has.tr] in
theorem find_eq {v : ℕ} (hk : k < n) (h : S k ≤ v ∧ v < S (k + 1)) (i := 0) : v < T ∧ find v i = k := by
  have l := B.S_last ▸ h.2.trans_le (le_of_steps B.S_succ hk le_rfl)
  --> l : v < T
  have f := B.found i l
  --> f : find v i < n ∧ S (find v i) ≤ v ∧ v < S (find v i + 1)
  have := le_of_steps (a := k + 1) (b := find v i) B.S_succ; have := le_of_steps (a := find v i + 1) (b := k) B.S_succ
  --> this✝ : k + 1 ≤ find v i → find v i ≤ n → S (k + 1) ≤ S (find v i)
  --> this : find v i + 1 ≤ k → k ≤ n → S (find v i + 1) ≤ S k
  omega

omit ht hψ hr [Sane] [Has.tr] in
theorem gains_pieces {W : ℕ → ℕ → Draw → ℝ} {x : ℕ → ℝ} (h : ∀ k < n, Gains (weight k * 512) (W k) (x k)) (l : T * 512 ≤ a) :
    Gains a (fun z => if T ≤ z / 512 then 1 else W (find (z / 512) 0) (z - S (find (z / 512) 0) * 512)) (∑ k ∈ range n, x k) := by
  obtain ⟨a, rfl⟩ := Nat.exists_eq_add_of_le l
  --> l : T * 512 ≤ T * 512 + a  ⊢ Gains (T * 512 + a) … (∑ k ∈ range n, x k)
  rw [← add_zero (∑ _ ∈ _, _)]
  --> ⊢ Gains (T * 512 + a) … (∑ x_1 ∈ range n, x x_1 + 0)
  refine .add ?_ .one fun z _ => if_pos (by omega)
  --> ⊢ Gains (T * 512) … (∑ x_1 ∈ range n, x x_1)
  suffices ∀ m ≤ n, Gains (S m * 512) _ (∑ k ∈ range m, x k) from (congrArg (fun T => Gains (T * 512) _ _) B.S_last).mp (this n le_rfl)
  --> ⊢ ∀ m ≤ n, Gains (S m * 512) … (∑ k ∈ range m, x k)
  intro m hm
  --> m : ℕ;  hm : m ≤ n
  induction m with
  --> hm : 0 ≤ n  ⊢ Gains (S 0 * 512) … (∑ k ∈ range 0, x k)
  | zero => simp [Gains, B.S_zero]
  | succ m ih =>
    --> ih : m ≤ n → Gains (S m * 512) (fun z => if T ≤ z / 512 then 1 else W (find (z / 512) 0) (z - S (find (z / 512) 0) * 512)) (∑ k ∈ range m, x k)
    --> hm : m + 1 ≤ n  ⊢ Gains (S (m + 1) * 512) … (∑ k ∈ range (m + 1), x k)
    have e := B.S_succ m hm
    --> e : S (m + 1) = S m + weight m
    rw [e, add_mul, sum_range_succ]
    --> ⊢ Gains (S m * 512 + weight m * 512) … (∑ x_1 ∈ range m, x x_1 + x m)
    refine (ih (by omega)).add (h m hm) fun z hz => ?_
    --> z : ℕ;  hz : z < weight m * 512
    --> ⊢ (if T ≤ (S m * 512 + z) / 512 then 1 else W (find ((S m * 512 + z) / 512) 0) (S m * 512 + z - S (find ((S m * 512 + z) / 512) 0) * 512)) = W m z
    have ⟨p, q⟩ := find_eq B hm (v := (S m * 512 + z) / 512) (by omega)
    --> p : (S m * 512 + z) / 512 < T;  q : find ((S m * 512 + z) / 512) 0 = m
    rw [if_neg p.not_ge, q, Nat.add_sub_cancel_left]

theorem block_covers {f : ℕ → Draw → ℝ} (p : (∀ P size r u D d j, 0 ≤ tr_trial t rate P size r u D d j) → ∀ a d, 0 ≤ f a d)
    (h : ∀ a ≤ T, ∀ d g, Plays t rate level T P size S find cap rough a d g → f a d = ∏ j ∈ range (min ((T - a) / 4096 + 1) 1024), g j) :
    Covers t rate (fun d => ∏ b ∈ range (T / 2 ^ 22 + 1), f (2 ^ 22 * b) (part d b)) (bd_start t blk) (bd_start t (blk + 1)) := by
  refine ⟨fun _ _ s h => B.near s h.1 h.2, fun G C tame hs hG => ?_⟩
  --> G : Atom → ℝ;  C : ℝ;  tame : ∀ t < 2, Bd.Tame t;  hs : Scores fl_theta (un fl_score) G;  hG : Tot G C
  --> ⊢ Ex … (Real.exp (fl_theta * (2 ^ 24 * ↑rate) * ∫ (s : ℝ) in ↑(bd_start t blk) / 2 ^ 60..↑(bd_start t (blk + 1)) / 2 ^ 60, rho G t s))
  have := quiet tame
  --> this : Quiet
  obtain ⟨W, w, e⟩ : ∃ W, Gains ((T / 2 ^ 22 + 1) * (1024 * 2 ^ 21)) W _ ∧ W = _ := ⟨_, gains_pieces B (W := fun k z d => if size k = 0 then 1 else
      ideal (un fl_score) t (2 ^ 24 / (size k * rate)) (P k / 2 ^ 60) (size k / 2 ^ 76) z (randint d 0 (2 ^ 63)) (tail d))
      (x := fun k => fl_theta * (2 ^ 45 * rate) * ∫ s in P k / 2 ^ 60..P (k + 1) / 2 ^ 60, rho G t s) (fun k hk => by
    --> k : ℕ;  hk : k < n
    --> ⊢ Gains (weight k * 512) (fun z d => if size k = 0 then 1 else ideal (un fl_score) t (2 ^ 24 / (↑(size k) * ↑rate)) (↑(P k) / 2 ^ 60) (↑(size k) / 2 ^ 76) z (randint d 0 (2 ^ 63)) (tail d)) (fl_theta * (2 ^ 45 * ↑rate) * ∫ (s : ℝ) in ↑(P k) / 2 ^ 60..↑(P (k + 1)) / 2 ^ 60, rho G t s)
    rw [B.P_succ k hk]
    --> ⊢ Gains (weight k * 512) … (fl_theta * (2 ^ 45 * ↑rate) * ∫ (s : ℝ) in ↑(P k) / 2 ^ 60..↑(P k + size k) / 2 ^ 60, rho G t s)
    by_cases z : size k = 0
    --> z : size k = 0
    · simpa only [z, if_true, add_zero, intervalIntegral.integral_same, mul_zero] using Gains.one
    --> z : ¬size k = 0
    simp only [if_neg z]
    --> ⊢ Gains (weight k * 512) (fun z d => …) …
    rw [show ((P k + size k : ℕ) / 2 ^ 60 : ℝ) = P k / 2 ^ 60 + size k / 2 ^ 76 * 65536 by fl,
      show fl_theta * (2 ^ 45 * rate) = fl_theta / (128 * (2 ^ 24 / (size k * rate)) * (size k / 2 ^ 76)) by field]
    --> ⊢ Gains (weight k * 512) … (fl_theta / (128 * (2 ^ 24 / (↑(size k) * ↑rate)) * (↑(size k) / 2 ^ 76)) * ∫ (s : ℝ) in ↑(P k) / 2 ^ 60..↑(P k) / 2 ^ 60 + ↑(size k) / 2 ^ 76 * 65536, rho G t s)
    refine gains_ideal ht hs hG (by positivity) (by positivity) fun s h => ?_
    --> s : ℝ;  h : s ∈ Set.Ioo (↑(P k) / 2 ^ 60) (↑(P k) / 2 ^ 60 + ↑(size k) / 2 ^ 76 * 65536)
    --> ⊢ s ∈ Set.Ico 0 2 ∧ Below t s (2 ^ 24 / (↑(size k) * ↑rate) * ↑(weight k))
    have i : P k ≤ s * 2 ^ 60 ∧ s * 2 ^ 60 < P k + size k := by fl [h.1, h.2]
    refine (piece_below ht B hψ hk i).imp_right (· fun χ c => ?_)
    --> x✝ : ∀ {A : ℝ}, Under t s (↑level / 4096) A → Below t s A;  χ : ℝ;  c : χ ∈ Set.Icc 0 1
    --> ⊢ energy (U t s) χ * (↑level / 4096) ≤ 2 ^ 24 / (↑(size k) * ↑rate) * ↑(weight k)
    rw [div_mul_eq_mul_div, le_div_iff₀ (by positivity)]
    --> ⊢ energy (U t s) χ * (↑level / 4096) * (↑(size k) * ↑rate) ≤ 2 ^ 24 * ↑(weight k)
    fl [(B.bound (tame t ht) hk c i.1 i.2).1]) (by omega), rfl⟩
  --> W : ℕ → Draw → ℝ
  --> w : Gains ((T / 2 ^ 22 + 1) * (1024 * 2 ^ 21)) W (∑ k ∈ range n, fl_theta * (2 ^ 45 * ↑rate) * ∫ (s : ℝ) in ↑(P k) / 2 ^ 60..↑(P (k + 1)) / 2 ^ 60, rho G t s)
  --> e : W = fun z => if T ≤ z / 512 then 1 else fun d => if size (find (z / 512) 0) = 0 then 1 else ideal (un fl_score) t (2 ^ 24 / (↑(size (find (z / 512) 0)) * ↑rate)) (↑(P (find (z / 512) 0)) / 2 ^ 60) (↑(size (find (z / 512) 0)) / 2 ^ 76) (z - S (find (z / 512) 0) * 512) (randint d 0 (2 ^ 63)) (tail d)
  rw [← mul_sum, intervalIntegral.sum_integral_adjacent_intervals (a := fun i => P i / 2 ^ 60) fun _ _ => (bdd_rho ht (hs · |>.1) hG).ii,
    B.P_zero, B.P_last] at w
  --> w : Gains … W (fl_theta * (2 ^ 45 * ↑rate) * ∫ (x : ℝ) in ↑(bd_start t blk) / 2 ^ 60..↑(bd_start t (blk + 1)) / 2 ^ 60, rho G t x)
  obtain ⟨y, w, l⟩ := w.split
  --> y : ℕ → ℝ
  --> w : ∀ i < T / 2 ^ 22 + 1, Gains (1024 * 2 ^ 21) (fun x => W (i * (1024 * 2 ^ 21) + x)) (y i)
  --> l : ∑ i ∈ range (T / 2 ^ 22 + 1), y i ≤ fl_theta * (2 ^ 45 * ↑rate) * ∫ (x : ℝ) in ↑(bd_start t blk) / 2 ^ 60..↑(bd_start t (blk + 1)) / 2 ^ 60, rho G t x
  refine (Ex.exp_part (W := fun b => f (2 ^ 22 * b)) fun b hb => ((w b hb).batch (by simp) (by simp)).of_ae (p (by simp [trial_nonneg hs]) _)
    (ae_generic.mono fun d g => ((h _ (by omega) d _ ?_).trans (prod_subset (by simp) fun j a b => ?_)).le)).mono (Real.exp_le_exp.2 (by rw [← sum_div]; /-> ⊢ (∑ i ∈ range (T / 2 ^ 22 + 1), y i) / ↑(2 ^ 21) ≤ fl_theta * (2 ^ 24 * ↑rate) * … -/ fl [l]))
  swap; /-> hb : b✝ < T / 2 ^ 22 + 1;  d : Draw;  g : Generic d;  j : ℕ;  a : j ∈ range 1024;  b : j ∉ range (min ((T - 2 ^ 22 * b✝) / 4096 + 1) 1024)  ⊢ W (b✝ * (1024 * 2 ^ 21) + (j * 2 ^ 21 + randint d (j / 3) ((2 ^ 21) ^ 3) / (2 ^ 21) ^ (j % 3) % 2 ^ 21)) (tail (lane d (2 ^ 24) j)) = 1 -/ · rw [mem_range] at a b; /-> a : j < 1024;  b : ¬j < min ((T - 2 ^ 22 * b✝) / 4096 + 1) 1024 -/ exact e ▸ congrFun (if_pos (by omega)) _
  --> b : ℕ;  hb : b < T / 2 ^ 22 + 1;  d : Draw;  g : Generic d
  --> ⊢ Plays t rate level T P size S find cap rough (2 ^ 22 * b) d fun j => W (b * (1024 * 2 ^ 21) + (j * 2 ^ 21 + randint d (j / 3) ((2 ^ 21) ^ 3) / (2 ^ 21) ^ (j % 3) % 2 ^ 21)) (tail (lane d (2 ^ 24) j))
  intro j hj Z v k k0 R r hZ hv hk hR e'
  --> j : ℕ;  hj : j < 1024;  Z v k k0 R r : ℕ
  --> hZ : Z = 2 ^ 22 * b * 512 + j * 2 ^ 21 + tr_third (randint d (j / 3) (2 ^ 63)) (j % 3)
  --> hv : v = Z / 512;  hk : k = find v k0 % 2 ^ 15;  hR : R = 2 ^ 63 + randint d (j + 2 ^ 24) (2 ^ 63)
  --> e' : r = Z % 512 * 128 + R % 128  ⊢ (long)
  have hD (x) : x / (2 ^ 21) ^ (j % 3) % 2 ^ 21 = tr_third x (j % 3) := by
    have := j.mod_lt three_pos; rw [tr_third]; /-> this : j % 3 < 3  ⊢ x / (2 ^ 21) ^ (j % 3) % 2 ^ 21 = (if j % 3 = 0 then x else if j % 3 = 1 then x / 2 ^ 21 else x / 2 ^ 42) % 2 ^ 21 -/ interval_cases j % 3 <;> simp
  simp only [show (2 ^ 21) ^ 3 = 2 ^ 63 by simp, hD]
  generalize tr_third (randint ..) _ = D at hZ ⊢
  --> D : ℕ;  hZ : Z = 2 ^ 22 * b * 512 + j * 2 ^ 21 + D
  --> ⊢ (if T ≤ v ∨ size k = 0 then 1 else tr_trial t rate (P k) (size k) r (v - S k) (R / 2 ^ 7) d j) = W (b * (1024 * 2 ^ 21) + (j * 2 ^ 21 + D)) (tail (lane d (2 ^ 24) j)) ∧ (W (b * (1024 * 2 ^ 21) + (j * 2 ^ 21 + D)) (tail (lane d (2 ^ 24) j)) ≠ 1 → ∀ (m : ℕ), m = ticket (v - S (find v k0)) (cap (find v k0) (Z % 512)) d j → m < 1024 ∧ Sifts t (P k) (size k) r R (m % 1024 * (level % 2 ^ 32)) d j fun x => rough x k)
  have z : b * (1024 * 2 ^ 21) + (j * 2 ^ 21 + D) = v * 512 + D % 512 ∧ (v * 512 + D % 512) / 512 = v ∧ Z % 512 = D % 512 := by clear * - hv hZ; omega
  simp only [z, e] at e' ⊢
  --> e' : r = D % 512 * 128 + R % 128  ⊢ (long)
  by_cases! c : T ≤ v
  --> c : T ≤ v  ⊢ (long)
  · simp [c]
  --> c : v < T  ⊢ (long)
  have a := B.found k0 c
  --> a : find v k0 < n ∧ S (find v k0) ≤ v ∧ v < S (find v k0 + 1)  ⊢ (long)
  rw [Nat.mod_eq_of_lt (a.1.trans_le B.n_le)] at hk
  --> hk : k = find v k0  ⊢ (long)
  rw [← hk] at a
  --> a : k < n ∧ S k ≤ v ∧ v < S (k + 1)  ⊢ (long)
  simp only [c.not_ge, false_or, if_false, (find_eq B a.1 a.2).2, ← hk]
  split_ifs with z
  --> z : size k = 0  ⊢ 1 = 1 ∧ (1 ≠ 1 → ∀ (m : ℕ), m = ticket (v - S k) (cap k (D % 512)) d j → …)
  · simp
  --> z : ¬size k = 0  ⊢ (long)
  have m := piece_mem ht B a.1
  --> m : bd_start t blk ≤ P k ∧ P k + size k ≤ bd_start t (blk + 1) ∧ bd_start t (blk + 1) ≤ 2 ^ 61
  --> ⊢ (long)
  obtain ⟨x, y, u, i, q⟩ : (v * 512 + D % 512 - S k * 512) % 512 * 128 + randint d (j + 2 ^ 24) (2 ^ 63) % 128 = r ∧ (v * 512 + D % 512 - S k * 512) / 512 = v - S k ∧
      2 ^ 56 + randint d (j + 2 ^ 24) (2 ^ 63) / 128 = R / 2 ^ 7 ∧ r < 2 ^ 16 ∧ D % 512 < 512 ∧ r / 128 = D % 512 := by clear * - a e' hR; omega
  obtain ⟨_, s⟩ := g.at (Nat.pos_of_ne_zero z) (m.2.1.trans m.2.2) i j
  --> s : Spot (P k) (size k) r d j (↑(P k) / 2 ^ 60 + ↑(size k) / 2 ^ 76 * (↑r + uniform d (j + 2 * 2 ^ 24))) w✝
  --> ⊢ (long)
  simp only [ideal_lane, randint_tail, randint_lane, zero_add, mul_one, x, y, u, ← s.trial ht g (by omega) hr]
  --> ⊢ True ∧ (… ≠ 1 → ∀ (m : ℕ), m = ticket (v - S k) (cap k (D % 512)) d j → …)
  exact ⟨trivial, s.kept ht B hψ hr tame g a.1 (by omega) q (hR ▸ le_self_add)⟩

end
end Tr
end

section -- Trial.Sweep
namespace Tr
open Numerics Fx Geo Chance Fl Finset

theorem le_level {n c k : ℕ} (h : c ≤ k ∧ k ≤ c + n) : 1024 * tr_pot (tr_mirror k) / tr_w k < tr_level n c := by
  induction n using Nat.strong_induction_on generalizing c with | _ n ih
  --> ih : ∀ m < n, ∀ {c : ℕ}, c ≤ k ∧ k ≤ c + m → 1024 * tr_pot (tr_mirror k) / tr_w k < tr_level m c
  rw [tr_level]
  --> ⊢ … < max (1024 * tr_pot (tr_mirror c) / tr_w c + 1) (if n = 0 then 0 else tr_level (n - 1) (c + 1))
  obtain rfl | l := h.1.eq_or_lt
  --> ih : ∀ m < n, ∀ {c_1 : ℕ}, c_1 ≤ c ∧ c ≤ c_1 + m → 1024 * tr_pot (tr_mirror c) / tr_w c < tr_level m c_1
  --> h : c ≤ c ∧ c ≤ c + n  ⊢ … < max (1024 * tr_pot (tr_mirror c) / tr_w c + 1) …
  exacts [lt_max_of_lt_left (Nat.lt_add_one _), lt_max_of_lt_right (by rw [if_neg (by omega)]; /-> ih : ∀ m < n, ∀ {c : ℕ}, c ≤ k ∧ k ≤ c + m → 1024 * tr_pot (tr_mirror k) / tr_w k < tr_level m c;  h : c ≤ k ∧ k ≤ c + n;  l : c < k  ⊢ 1024 * tr_pot (tr_mirror k) / tr_w k < tr_level (n - 1) (c + 1) -/ exact ih _ (by omega) (by omega))]

theorem le_lift (t blk : ℕ) (s : ℝ) (h : s ∈ Set.Ico 0 2) (k : bd_start t blk ≤ s * 2 ^ 60 ∧ s * 2 ^ 60 < bd_start t (blk + 1)) :
    tr_pot (top s) / ww s ≤ tr_lift t blk / 1024 := by
  have r := row_spec s
  --> r : ↑(row s) ≤ 8192 * red s ∧ 8192 * red s < ↑(row s) + 1
  rw [red_eq_self h.1 h.2] at r
  --> r : ↑(row s) ≤ 8192 * s ∧ 8192 * s < ↑(row s) + 1
  have : bd_start t blk / 2 ^ 47 < row s + 1 ∧ row s < bd_start t (blk + 1) / 2 ^ 47 + 1 := ⟨of_lt (by fl [r, k]), of_lt (by fl [r, k])⟩
  have l : 1024 * tr_pot (top s) / tr_w (row s) < tr_lift t blk := by rw [tr_lift]; /-> ⊢ … < tr_level (bd_start t (blk + 1) / 2 ^ 47 - bd_start t blk / 2 ^ 47) (bd_start t blk / 2 ^ 47) -/ exact le_level (by omega)
  rw [div_le_iff₀ (ww_pos s), ww]
  --> ⊢ ↑(tr_pot (top s)) ≤ ↑(tr_lift t blk) / 1024 * ↑(tr_w (row s))
  fl [(Nat.div_lt_iff_lt_mul (Nat.cast_pos.1 (ww_pos s))).1 l]

theorem far_scale {i t x e k : ℕ} (h : i < 2) : jt_far i t x e k 0 0 0 0 = jt_far i t x e k (jt_y 0 x) 0 (jt_y 1 x) 0 := by
  rw [jt_far, jt_far, jt_rough, jt_rough]
  interval_cases i <;> simp only [if_true, one_ne_zero, if_false]

theorem ticket_eq {a b r k n : ℕ} (e : n = tr_ticket a b r k) : ∃ v, n = (if a / b < 1024 then 1 else 0) * 2 ^ 53 + v ∧ v < 2 ^ 43 ∧
    ∀ x, x % 2 ^ 43 = v → x % 2 ^ 15 = k % 2 ^ 15 ∧ x / 2 ^ 15 % 512 = r % 512 ∧ x / 2 ^ 24 % 1024 = a / b % 1024 := by
  refine ⟨_, e.trans (tr_ticket.eq_def ..), by fl, ?_⟩
  --> ⊢ ∀ (x : ℕ), x % 2 ^ 43 = (a / b % 1024 * 512 + r % 512) * 2 ^ 15 + k % 2 ^ 15 → …
  have : a / b % 1024 < 1024 ∧ r % 512 < 512 ∧ k % 2 ^ 15 < 2 ^ 15 := by fl
  generalize a / b % 1024 = a, r % 512 = r, k % 2 ^ 15 = k at *
  --> e : n = tr_ticket a✝ b r✝ k✝;  this : a < 1024 ∧ r < 512 ∧ k < 2 ^ 15
  --> ⊢ ∀ (x : ℕ), x % 2 ^ 43 = (a * 512 + r) * 2 ^ 15 + k → x % 2 ^ 15 = k ∧ x / 2 ^ 15 % 512 = r ∧ x / 2 ^ 24 % 1024 = a
  omega

theorem key_eq {a j r i k x : ℕ} (e : x = op__wadd (op__wshl16 (op__wadd (op__wadd (op__wshl1 (op__wshl8 a)) (op__wshl1 (op__wshl4 (op__wshl16 j)))) (tr_third r i))) (k % 2 ^ 16))
    (ha : a < 2 ^ 37) (hj : j < 1024) : x < 2 ^ 64 ∧ x / 2 ^ 16 = a * 512 + j * 2 ^ 21 + tr_third r i ∧ x / 2 ^ 25 = x / 2 ^ 16 / 512 := by
  have l : tr_third r i < 2 ^ 21 := by rw [tr_third]; /-> ⊢ (if i = 0 then r else if i = 1 then r / 2 ^ 21 else r / 2 ^ 42) % 2 ^ 21 < 2 ^ 21 -/ exact Nat.mod_lt _ (by simp)
  replace e : x = (a * 512 + j * 2 ^ 21 + tr_third r i) * 2 ^ 16 + k % 2 ^ 16 := by subst e; /-> ⊢ op__wadd (op__wshl16 (op__wadd (op__wadd (op__wshl1 (op__wshl8 a)) (op__wshl1 (op__wshl4 (op__wshl16 j)))) (tr_third r i))) (k % 2 ^ 16) = … -/ wr Wr.nat_eq [ha, hj, l]
  omega

variable [Has.tr] {t rate : ℕ}

/-- The short cut in `tr_usual`. -/
theorem usual {blk level : ℕ} {B : Bd.Stream t blk (level * rate)} (h : B.Ok) {v k w u : ℕ} (hk : k < B.m) (hv : v < 2 ^ 63)
    (hw : w = op__wadd (op__wneg (B.T k)) (B.T (k + 1))) (hu : u = op__wsub (op__wsub v (B.T k)) (op__wadd (w / 512) 1))
    (c : op__wsub u 1 < w - (w / 512 * 2 + 3)) : (∀ i, B.find v i = k * 2 + 1) ∧ v - B.S (k * 2 + 1) = u ∧ u ≠ 0 ∧
      ∀ r, B.cap (k * 2 + 1) r = B.peak k r := by
  have a := h.share_le hk; have b := h.T_lt (k := k + 1) hk; have s := B.share_eq k
  --> a : B.T k + 2 * B.share k ≤ B.T (k + 1);  b : B.T (k + 1) < 2 ^ 30
  --> s : B.share k = (B.T (k + 1) - B.T k) / 512 + 1
  replace hw : w = B.T (k + 1) - B.T k := by clear c hu; subst hw; /-> ⊢ op__wadd (op__wneg (B.T k)) (B.T (k + 1)) = B.T (k + 1) - B.T k -/ wr Wr.nat_eq [a, b]
  replace c := wsub_lt c (by fl [hw, b])
  --> c : 1 ≤ u ∧ u < 1 + (w - (w / 512 * 2 + 3))
  rw [← hw] at s
  --> s : B.share k = w / 512 + 1
  obtain ⟨n, e⟩ := (show Wr u (v - B.T k - B.share k) by clear c; subst hu; wr Wr.of [s]).mod
  --> n : ℤ;  e : |↑v - ↑(B.T k) - ↑(B.share k) - ↑u - ↑n * 2 ^ 64| ≤ 0
  obtain rfl : n = 0 := by fl [e, a, b, c, hv, hw]
  have m : (k * 2 + 1) % 2 = 1 ∧ (k * 2 + 1) / 2 = k ∧ (k * 2 + 1 + 1) / 2 = k + 1 ∧ (k * 2 + 1 + 1) % 2 ≠ 1 := by clear * -; omega
  refine ⟨fun i => (find_eq h.spec (by fl [hk, B.n_eq]) ?_ i).2, ?_⟩ <;>
    simp only [B.S_eq, B.cap_eq, m, if_true, if_false, Nat.add_sub_cancel, implies_true, and_true] <;> fl [e, a, c, s, hw]

omit [Has.tr] in
theorem total_lt {blk scale : ℕ} {B : Bd.Stream t blk scale} (h : B.Ok) : B.total < 2 ^ 37 := by
  rw [B.total_eq, B.n_eq, B.S_eq, if_neg (by omega), Nat.mul_div_right _ two_pos]; /-> ⊢ (if 2 * B.m = 0 then 0 else B.T B.m - B.share (B.m - 1)) < 2 ^ 37 -/ fl [h.T]

variable (hr : 0 < rate)
include hr

theorem covers_block (ht : t < 2) (blk : ℕ) : Covers t rate (tr_job t blk rate) (bd_start t blk) (bd_start t (blk + 1)) := by
  have hψ := le_lift t blk
  --> hψ : ∀ s ∈ Set.Ico 0 2, ↑(bd_start t blk) ≤ s * 2 ^ 60 ∧ s * 2 ^ 60 < ↑(bd_start t (blk + 1)) → ↑(tr_pot (top s)) / ww s ≤ ↑(tr_lift t blk) / 1024
  change Covers _ _ (tr_block t blk (tr_lift t blk) (tr_lift t blk * rate) rate) _ _
  --> ⊢ Covers t rate (tr_block t blk (tr_lift t blk) (tr_lift t blk * rate) rate) (bd_start t blk) (bd_start t (blk + 1))
  generalize tr_lift t blk = level at hψ
  --> level : ℕ;  hψ : ∀ s ∈ Set.Ico 0 2, … → ↑(tr_pot (top s)) / ww s ≤ ↑level / 1024
  --> ⊢ Covers t rate (tr_block t blk level (level * rate) rate) (bd_start t blk) (bd_start t (blk + 1))
  delta tr_block
  extract_lets -merge
  --> bd_word✝ bd_y✝ bd_w✝ : ℕ → ℕ → ℕ;  bd_W✝ : ℕ → ℕ;  bd_q✝ : ℕ → ℕ → ℕ;  bd_Q✝ bd_at✝ bd_H✝ : ℕ → ℕ
  --> bd_dR✝ : ℕ → ℕ → ℕ → ℕ;  bd_R✝ : ℕ → ℕ → ℕ → ℕ → ℕ;  bd_bound✝ : ℕ → ℕ → ℕ → ℕ → ℕ → ℕ → ℕ → ℕ
  --> bd_tiny✝ bd_both✝ bd_crude✝ : ℕ → ℕ → ℕ → ℕ → ℕ;  bd_j0✝ bd_j1✝ : ℕ → ℕ
  --> bd_i✝ bd_from✝ bd_to✝ bd_half✝ bd_move✝ : ℕ → ℕ → ℕ;  bd_part✝ : ℕ → ℕ → ℕ → ℕ → ℕ → ℕ → ℕ
  --> bd_edge✝ bd_next✝ bd_slow✝ bd_guard✝ bd_step✝ : ℕ → ℕ → ℕ;  bd_state✝ bd_T✝ bd_X✝ bd_len✝ : ℕ → ℕ
  --> bd_peak✝ : ℕ → ℕ → ℕ;  bd_share✝ bd_S✝ bd_weight✝ bd_P✝ bd_size✝ : ℕ → ℕ;  bd_cap✝ : ℕ → ℕ → ℕ
  --> bd_around✝ : ℕ → ℕ → ℕ → ℕ → ℕ → ℕ → ℕ → ℕ;  bd_rough✝ : ℕ → ℕ → ℕ → ℕ → ℕ
  --> bd_seek✝ bd_seek4✝ : ℕ → ℕ → ℕ → ℕ;  bd_search✝ : ℕ → ℕ;  bd_find✝ : ℕ → ℕ → ℕ
  --> tr_jump✝ : ℕ → ℕ → ℕ → ℕ;  tr_probe✝ : ℕ → ℕ → ℕ;  tr_batch✝ : ℕ → Draw → ℝ
  --> ⊢ Covers t rate (fun tr_all => if bd_bad✝ = 0 then ∏ b ∈ range (bd_total✝ / 2 ^ 22 + 1), tr_batch✝ (2 ^ 22 * b) (part tr_all b) else 0) (bd_start t blk) (bd_start t (blk + 1))
  expose_names
  --> inst : Has.tr
  --> bd_N bd_zero bd_lo bd_hi bd_origin bd_rate bd_more bd_twice bd_first bd_first0 bd_first1 bd_base bd_base0 bd_base1 bd_own bd_n0 bd_n1 bd_n2 bd_m bd_shift bd_shift0 bd_shift1 bd_end : ℕ
  --> bd_word bd_y bd_w : ℕ → ℕ → ℕ;  bd_W : ℕ → ℕ;  bd_q : ℕ → ℕ → ℕ;  bd_Q bd_at : ℕ → ℕ;  bd_H0 bd_H1 : ℕ
  --> bd_H : ℕ → ℕ;  bd_dR : ℕ → ℕ → ℕ → ℕ;  bd_R : ℕ → ℕ → ℕ → ℕ → ℕ
  --> bd_bound : ℕ → ℕ → ℕ → ℕ → ℕ → ℕ → ℕ → ℕ;  bd_tiny bd_both bd_crude : ℕ → ℕ → ℕ → ℕ → ℕ;  bd_sum : ℕ
  --> bd_j0 bd_j1 : ℕ → ℕ;  bd_i bd_from bd_to bd_half bd_move : ℕ → ℕ → ℕ
  --> bd_part : ℕ → ℕ → ℕ → ℕ → ℕ → ℕ → ℕ;  bd_edge bd_next bd_slow bd_guard bd_step : ℕ → ℕ → ℕ
  --> bd_init bd_head : ℕ;  bd_state bd_T bd_X bd_len : ℕ → ℕ;  bd_peak : ℕ → ℕ → ℕ;  bd_share : ℕ → ℕ
  --> bd_n : ℕ;  bd_S bd_weight bd_P bd_size : ℕ → ℕ;  bd_total bd_last bd_bad : ℕ;  bd_cap : ℕ → ℕ → ℕ
  --> bd_around : ℕ → ℕ → ℕ → ℕ → ℕ → ℕ → ℕ → ℕ;  bd_rough : ℕ → ℕ → ℕ → ℕ → ℕ
  --> bd_seek bd_seek4 : ℕ → ℕ → ℕ → ℕ;  bd_search : ℕ → ℕ;  bd_find : ℕ → ℕ → ℕ;  tr_other : ℕ
  --> tr_jump : ℕ → ℕ → ℕ → ℕ;  tr_probe : ℕ → ℕ → ℕ;  tr_batch : ℕ → Draw → ℝ
  --> ⊢ Covers t rate (fun tr_all => if bd_bad = 0 then ∏ b ∈ range (bd_total / 2 ^ 22 + 1), tr_batch (2 ^ 22 * b) (part tr_all b) else 0) (bd_start t blk) (bd_start t (blk + 1))
  refine .ite fun c => ?_
  --> c : bd_bad = 0  ⊢ Covers t rate (fun tr_all => …) (bd_start t blk) (bd_start t (blk + 1))
  have ok := Bd.Stream.ok_of (t := t) (blk := blk) (scale := level * rate) (bd_lets tr_block) ht (by dsimp only; /-> ⊢ bd_bad = 0 -/ exact c)
  have spec : Bd.Spec t blk (level * rate) bd_n bd_total bd_P bd_size bd_S bd_weight bd_find bd_cap bd_rough := by have h := ok.spec; dsimp only at h; /-> h : Bd.Spec t blk (level * rate) bd_n bd_total bd_P bd_size bd_S bd_weight bd_find bd_cap bd_rough -/ exact h
  have total : bd_total < 2 ^ 37 := by have h := total_lt ok; dsimp only at h; /-> h : bd_total < 2 ^ 37 -/ exact h
  have usual {v k w u : ℕ} : k < bd_m → v < 2 ^ 63 → w = op__wadd (op__wneg (bd_T k)) (bd_T (k + 1)) →
    u = op__wsub (op__wsub v (bd_T k)) (op__wadd (w / 512) 1) → op__wsub u 1 < w - (w / 512 * 2 + 3) →
    (∀ i, bd_find v i = k * 2 + 1) ∧ v - bd_S (k * 2 + 1) = u ∧ u ≠ 0 ∧
      ∀ r, bd_cap (k * 2 + 1) r = bd_peak k r := by have h := usual ok (v := v) (k := k) (w := w) (u := u); dsimp only at h; /-> h : k < bd_m → v < 2 ^ 63 → w = op__wadd (op__wneg (bd_T k)) (bd_T (k + 1)) → u = op__wsub (op__wsub v (bd_T k)) (op__wadd (w / 512) 1) → op__wsub u 1 < w - (w / 512 * 2 + 3) → (∀ (i : ℕ), bd_find v i = k * 2 + 1) ∧ v - bd_S (k * 2 + 1) = u ∧ u ≠ 0 ∧ ∀ (r : ℕ), bd_cap (k * 2 + 1) r = bd_peak k r -/ exact h
  have other : tr_other % 2 = 1 - t := by unfold tr_other; clear * - ht; /-> ⊢ op__wsub 1 t % 2 = 1 - t -/ rw [wsub_eq] <;> omega
  clear ok c
  clear_value tr_probe tr_other bd_find bd_rough bd_cap bd_size bd_P bd_weight bd_S bd_total bd_n bd_peak bd_len bd_T bd_m
  refine block_covers (f := tr_batch) ht spec hψ hr (fun p a d => prod_nonneg fun _ _ => ite_nonneg zero_le_one (p ..)) fun a ha d g h => ?_
  --> a : ℕ;  ha : a ≤ bd_total;  d : Draw;  g : ℕ → ℝ
  --> h : Plays t rate level bd_total bd_P bd_size bd_S bd_find bd_cap bd_rough a d g
  --> ⊢ tr_batch a d = ∏ j ∈ range (min ((bd_total - a) / 4096 + 1) 1024), g j
  unfold tr_batch
  replace ha := ha.trans_lt total
  --> ha : a < 2 ^ 37  ⊢ (long)
  clear * - h ha usual other
  extract_lets -merge
  --> ⊢ ∏ i ∈ range tr_n4✝, tr_factor✝ (tr_c✝ (tr_item (tr_block.tr_C4 tr_n3✝ tr_T2✝ i))) = …
  expose_names
  --> tr_n0 : ℕ;  tr_R0 : ℕ → ℕ;  tr_rare tr_usual : ℕ → ℕ → ℕ;  tr_T0 : ℕ → ℕ;  tr_n1 : ℕ
  --> tr_j tr_piece tr_R1 tr_r tr_X tr_Y1 : ℕ → ℕ;  tr_fours : ℕ;  tr_four : ℕ → ℕ → ℕ;  tr_fetch1 : ℕ
  --> tr_Y2 : ℕ → ℕ;  tr_fetch2 : ℕ;  tr_Y3 : ℕ → ℕ;  tr_fetch3 : ℕ;  tr_B tr_Y tr_there : ℕ → ℕ;  tr_n2 : ℕ
  --> tr_M1 : ℕ → ℕ;  tr_pairs : ℕ;  tr_odd : ℕ → ℕ;  tr_fetch4 : ℕ;  tr_H1 : ℕ → ℕ;  tr_fetch5 : ℕ
  --> tr_own : ℕ → ℕ → ℕ;  tr_far : ℕ → ℕ → ℕ → ℕ → ℕ → ℕ → ℕ → ℕ;  tr_T1 : ℕ → ℕ;  tr_n3 : ℕ
  --> tr_c tr_P : ℕ → ℕ;  tr_glance2 : ℕ;  tr_M2 : ℕ → ℕ;  tr_fetch6 : ℕ;  tr_H2 : ℕ → ℕ;  tr_fetch7 : ℕ
  --> tr_T2 : ℕ → ℕ;  tr_n4 : ℕ;  tr_factor : ℕ → ℝ
  --> ⊢ ∏ i ∈ range tr_n4, tr_factor (tr_c (tr_item (tr_block.tr_C4 tr_n3 tr_T2 i))) = …
  let tr_K := tr_block.tr_K tr_probe a tr_R0; let tr_C1 := tr_block.tr_C1 tr_n0 tr_T0; let tr_C2 := tr_block.tr_C2 tr_n1 tr_B
  have K (j) (l : j < tr_n0) := key_eq (x := tr_K j) (tr_block.tr_K.eq_def ..) ha (lt_min_iff.1 l).2
  --> K : ∀ j < tr_n0, tr_K j < 2 ^ 64 ∧ tr_K j / 2 ^ 16 = a * 512 + j * 2 ^ 21 + tr_third (tr_R0 (j / 3)) (j % 3) ∧ tr_K j / 2 ^ 25 = tr_K j / 2 ^ 16 / 512
  replace h (j l k r) := h j (lt_min_iff.1 l).2 _ _ k (tr_K j % 2 ^ 16 * 2) (2 ^ 63 + randint d (j + 2 ^ 24) (2 ^ 63)) r (K j l).2.1 (K j l).2.2
  have bit {p : Prop} [Decidable p] : (if p then 1 else 0) < 2 := by split <;> simp
  have ⟨⟨n1, _⟩, c1, e1⟩ := prod_list (N := tr_n1) (n := tr_n0) (C := tr_C1) g (fun j x => let k := bd_find (tr_K j / 2 ^ 25) (tr_K j % 2 ^ 16 * 2)
      x % 2 ^ 15 = k % 2 ^ 15 ∧ x / 2 ^ 15 % 512 = tr_K j / 2 ^ 16 % 512 ∧ x / 2 ^ 24 % 1024 = ticket (tr_K j / 2 ^ 25 - bd_S k) (bd_cap k (tr_K j / 2 ^ 16 % 512)) d j % 1024)
    (min_le_right ..) (tr_block.tr_L1.eq_def tr_T0) (tr_block.tr_C1.eq_def _ _) rfl fun j l => by
      --> j : ℕ;  l : j < tr_n0
      --> ⊢ ∃ a b, tr_T0 j = a * 2 ^ 53 + b ∧ (a < 2 ∧ b < 2 ^ 43) ∧ (∀ (x : ℕ), x % 2 ^ 43 = b → let k := bd_find (tr_K j / 2 ^ 25) (tr_K j % 2 ^ 16 * 2); x % 2 ^ 15 = k % 2 ^ 15 ∧ x / 2 ^ 15 % 512 = tr_K j / 2 ^ 16 % 512 ∧ x / 2 ^ 24 % 1024 = ticket (tr_K j / 2 ^ 25 - bd_S k) (bd_cap k (tr_K j / 2 ^ 16 % 512)) d j % 1024) ∧ (g j ≠ 1 → a ≠ 0)
      have e : tr_T0 j = tr_rare (tr_K j) j := ite_eq_right_iff.2 fun m => ite_eq_right_iff.2 fun c => by
        --> m : tr_block.tr_K tr_probe a tr_R0 j % 2 ^ 16 < bd_m  ⊢ (long)
        have u := usual m (Nat.div_lt_of_lt_mul ((K j l).1.trans (by simp : _ < 2 ^ 25 * 2 ^ 63))) rfl rfl c
        unfold tr_K at u
        simp only [tr_rare]
        rw [u.1, u.2.1, if_neg u.2.2.1, u.2.2.2]
      have ⟨v, f, p, q⟩ := ticket_eq e
      --> v : ℕ
      --> f : tr_T0 j = (if (if tr_K j / 2 ^ 25 - bd_S (bd_find (tr_K j / 2 ^ 25) (tr_K j % 2 ^ 16 * 2)) = 0 then randint d (j + 3 * 2 ^ 24) (2 ^ 32) else (tr_K j / 2 ^ 25 - bd_S (bd_find (tr_K j / 2 ^ 25) (tr_K j % 2 ^ 16 * 2))) % 2 ^ 32 * 2 ^ 32) / bd_cap (bd_find (tr_K j / 2 ^ 25) (tr_K j % 2 ^ 16 * 2)) (tr_K j / 2 ^ 16 % 512) < 1024 then 1 else 0) * 2 ^ 53 + v
      --> p : v < 2 ^ 43
      exact ⟨_, v, f, ⟨bit, p⟩, q, fun n => (if_pos ((h j l _ _ rfl rfl rfl).2 n _ rfl).1).trans_ne one_ne_zero⟩
  --> n1 : tr_n1 ≤ tr_n0;  right✝ : 2 ^ 53 ≤ tr_block.tr_L1 tr_T0 tr_n0 % 2 ^ 53 + tr_n0 * 2 ^ 43 + 1
  --> c1 : ∀ i < tr_n1, tr_item (tr_C1 i) < tr_n0 ∧ let k := bd_find (tr_K (tr_item (tr_C1 i)) / 2 ^ 25) (tr_K (tr_item (tr_C1 i)) % 2 ^ 16 * 2); tr_C1 i % 2 ^ 15 = k % 2 ^ 15 ∧ tr_C1 i / 2 ^ 15 % 512 = tr_K (tr_item (tr_C1 i)) / 2 ^ 16 % 512 ∧ tr_C1 i / 2 ^ 24 % 1024 = ticket (tr_K (tr_item (tr_C1 i)) / 2 ^ 25 - bd_S k) (bd_cap k (tr_K (tr_item (tr_C1 i)) / 2 ^ 16 % 512)) d (tr_item (tr_C1 i)) % 1024
  --> e1 : ∏ i ∈ range tr_n1, g (tr_item (tr_C1 i)) = ∏ j ∈ range tr_n0, g j
  replace n1 := (le_min_iff.1 n1).2
  --> n1 : tr_n1 ≤ 1024
  have k (c) (l : c < tr_n1) : tr_factor c = g (tr_j c) ∧ (g (tr_j c) ≠ 1 → ∀ k k0 k1 y0 y1, y0 = jt_y 0 (tr_there c) → y1 = jt_y 1 (tr_there c) →
      Passes (tr_B c) (tr_w (tr_X c / 2 ^ 50)) (tr_w (tr_y (tr_Y c) / 2 ^ 39)) (tr_own · c) (tr_far · c k y0 k0 y1 k1)) := by
    obtain ⟨l, k, r, m⟩ := c1 c l
    --> l : tr_item (tr_C1 c) < tr_n0
    --> k : tr_C1 c % 2 ^ 15 = bd_find (tr_K (tr_item (tr_C1 c)) / 2 ^ 25) (tr_K (tr_item (tr_C1 c)) % 2 ^ 16 * 2) % 2 ^ 15
    --> r : tr_C1 c / 2 ^ 15 % 512 = tr_K (tr_item (tr_C1 c)) / 2 ^ 16 % 512
    --> m : tr_C1 c / 2 ^ 24 % 1024 = ticket (tr_K (tr_item (tr_C1 c)) / 2 ^ 25 - bd_S (bd_find (tr_K (tr_item (tr_C1 c)) / 2 ^ 25) (tr_K (tr_item (tr_C1 c)) % 2 ^ 16 * 2))) (bd_cap (bd_find (tr_K (tr_item (tr_C1 c)) / 2 ^ 25) (tr_K (tr_item (tr_C1 c)) % 2 ^ 16 * 2)) (tr_K (tr_item (tr_C1 c)) / 2 ^ 16 % 512)) d (tr_item (tr_C1 c)) % 1024
    refine (h (tr_j c) l (tr_piece c) (tr_r c) k rfl (congrArg (· * 128 + _) r)).imp_right fun h n => ?_
    --> n : g (tr_j c) ≠ 1
    --> ⊢ ∀ (k k0 k1 y0 y1 : ℕ), y0 = jt_y 0 (tr_there c) → y1 = jt_y 1 (tr_there c) → Passes (tr_B c) (tr_w (tr_X c / 2 ^ 50)) (tr_w (tr_y (tr_Y c) / 2 ^ 39)) (fun x => tr_own x c) fun x => tr_far x c k y0 k0 y1 k1
    have := (h n _ rfl).2
    --> this : Sifts t (bd_P (tr_piece c)) (bd_size (tr_piece c)) (tr_r c) (2 ^ 63 + randint d (tr_j c + 2 ^ 24) (2 ^ 63)) (ticket (tr_K (tr_j c) / 2 ^ 25 - bd_S (bd_find (tr_K (tr_j c) / 2 ^ 25) (tr_K (tr_j c) % 2 ^ 16 * 2))) (bd_cap (bd_find (tr_K (tr_j c) / 2 ^ 25) (tr_K (tr_j c) % 2 ^ 16 * 2)) (tr_K (tr_j c) / 2 ^ 16 % 512)) d (tr_j c) % 1024 * (level % 2 ^ 32)) d (tr_j c) fun x => bd_rough x (tr_piece c)
    rw [← m, Sifts, ← other] at this
    replace this (y e) := this (tr_X c) (tr_Y1 c) (tr_Y2 c) (tr_Y3 c) y (tr_B c) _ (ite_eq_or_eq ..) rfl rfl rfl e rfl rfl
    --> this : ∀ (y : ℕ), y = tr_y (if 2 ^ 63 ≤ tr_Y3 c then tr_Y3 c else tr_end 20 d (tr_j c + 8 * 2 ^ 24) (… / 2 ^ 49) (tr_Y3 c)) → ∀ (k k0 k1 y0 y1 : ℕ), y0 = jt_y 0 (y * 256) → y1 = jt_y 1 (y * 256) → Passes (tr_B c) (tr_w (tr_X c / 2 ^ 50)) (tr_w (y / 2 ^ 39)) (fun x => bd_rough x (tr_piece c) (tr_X c / 2 ^ 11 * 256) (tr_blur (tr_X c) * 256)) fun x => jt_far x (tr_other % 2) (y * 256) (tr_radius (tr_B c)) k y0 k0 y1 k1
    exact this (tr_y (tr_Y c)) (congrArg _ (if_congr (room_le (this _ rfl 0 0 0 _ _ rfl rfl).1) rfl rfl))
  have ⟨⟨n2, _⟩, c2, e2⟩ := prod_list (N := tr_n2) (C := tr_C2) (T := fun c => tr_room (tr_B c) * 2 ^ 53) (g <| tr_j ·) ⊤ n1 (tr_block.tr_L2.eq_def tr_B)
    (tr_block.tr_C2.eq_def _ _) rfl fun c l => ⟨_, 0, (add_zero _).symm, ⟨bit, by simp⟩, by simp, fun n => ((k c l).2 n 0 0 0 _ _ rfl rfl).1⟩
  --> n2 : tr_n2 ≤ tr_n1;  right✝ : 2 ^ 53 ≤ tr_block.tr_L2 tr_B tr_n1 % 2 ^ 53 + tr_n1 * 2 ^ 43 + 1
  --> c2 : ∀ i < tr_n2, tr_item (tr_C2 i) < tr_n1 ∧ ⊤ (tr_item (tr_C2 i)) (tr_C2 i)
  --> e2 : ∏ i ∈ range tr_n2, g (tr_j (tr_item (tr_C2 i))) = ∏ j ∈ range tr_n1, g (tr_j j)
  have ⟨⟨n3, _⟩, c3, e3⟩ := prod_list (N := tr_n3) (fun i => g (tr_j (tr_item (tr_C2 i)))) (fun i x => x / 2 ^ 32 % 1024 = tr_item (tr_C2 i)) (n2.trans n1)
    (tr_block.tr_L3.eq_def tr_T1) (tr_block.tr_C3.eq_def _ _) rfl fun i l =>
      have l := (c2 i l).1
      have f {c k : ℕ} (l : c < 1024) : c * 2 ^ 32 + k % 2 ^ 32 < 2 ^ 43 ∧ ∀ x, x % 2 ^ 43 = c * 2 ^ 32 + k % 2 ^ 32 → x / 2 ^ 32 % 1024 = c := by
        clear * - l; exact ⟨by omega, by omega⟩
      ⟨_, _, rfl, ⟨bit, (f (l.trans_le n1)).1⟩, (f (l.trans_le n1)).2, fun n =>
        (congrArg₂ _ (far_scale two_pos) (far_scale one_lt_two)).trans_ne ((k _ l).2 n _ 0 0 _ _ rfl rfl).2.1⟩
  --> n3 : tr_n3 ≤ tr_n2;  right✝ : 2 ^ 53 ≤ tr_block.tr_L3 tr_T1 tr_n2 % 2 ^ 53 + tr_n2 * 2 ^ 43 + 1
  --> c3 : ∀ i < tr_n3, tr_item (tr_block.tr_C3 tr_n2 tr_T1 i) < tr_n2 ∧ tr_block.tr_C3 tr_n2 tr_T1 i / 2 ^ 32 % 1024 = tr_item (tr_C2 (tr_item (tr_block.tr_C3 tr_n2 tr_T1 i)))
  --> e3 : ∏ i ∈ range tr_n3, g (tr_j (tr_item (tr_C2 (tr_item (tr_block.tr_C3 tr_n2 tr_T1 i))))) = ∏ j ∈ range tr_n2, g (tr_j (tr_item (tr_C2 j)))
  replace k (i) (l : i < tr_n3) := k (tr_c i) ((c3 i l).2.trans_lt (c2 _ (c3 i l).1).1)
  --> k : ∀ i < tr_n3, tr_factor (tr_c i) = g (tr_j (tr_c i)) ∧ (g (tr_j (tr_c i)) ≠ 1 → ∀ (k k0 k1 y0 y1 : ℕ), y0 = jt_y 0 (tr_there (tr_c i)) → y1 = jt_y 1 (tr_there (tr_c i)) → Passes (tr_B (tr_c i)) (tr_w (tr_X (tr_c i) / 2 ^ 50)) (tr_w (tr_y (tr_Y (tr_c i)) / 2 ^ 39)) (fun x => tr_own x (tr_c i)) fun x => tr_far x (tr_c i) k y0 k0 y1 k1)
  have ⟨_, c4, e4⟩ := prod_list (N := tr_n4) (fun i => g (tr_j (tr_c i))) ⊤ (n3.trans (n2.trans n1))
    (tr_block.tr_L4.eq_def tr_T2) (tr_block.tr_C4.eq_def _ _) rfl fun i l => ⟨_, 0, (add_zero _).symm, ⟨by split <;> simp, by simp⟩, by simp, fun n =>
      (if_neg ((k i l).2 n _ _ _ (tr_P (2 * i)) (tr_P (2 * i + 1)) (by simp [tr_P]) (by simp [tr_P, Nat.mul_add_div])).2.2).trans_ne one_ne_zero⟩
  --> left✝ : tr_n4 ≤ tr_n3 ∧ 2 ^ 53 ≤ tr_block.tr_L4 tr_T2 tr_n3 % 2 ^ 53 + tr_n3 * 2 ^ 43 + 1
  --> c4 : ∀ i < tr_n4, tr_item (tr_block.tr_C4 tr_n3 tr_T2 i) < tr_n3 ∧ ⊤ (tr_item (tr_block.tr_C4 tr_n3 tr_T2 i)) (tr_block.tr_C4 tr_n3 tr_T2 i)
  --> e4 : ∏ i ∈ range tr_n4, g (tr_j (tr_c (tr_item (tr_block.tr_C4 tr_n3 tr_T2 i)))) = ∏ j ∈ range tr_n3, g (tr_j (tr_c j))
  rw [← e1, ← e2, ← e3]
  --> ⊢ … = ∏ i ∈ range tr_n3, g (tr_j (tr_item (tr_C2 (tr_item (tr_block.tr_C3 tr_n2 tr_T1 i)))))
  exact (prod_congr rfl fun i l => (k _ (c4 i (mem_range.1 l)).1).1).trans (e4.trans (prod_congr rfl fun i l => by rw [← (c3 i (mem_range.1 l)).2]))

theorem covers_sweep : ∃ W : ℕ → Draw → ℝ, (∀ t < 2, Covers t rate (W t) 0 (2 ^ 61)) ∧ ∀ d, tr_sweep rate d = ∏ t ∈ range 2, W t (part d t) := by
  refine ⟨fun t d => ∏ i ∈ range 511, tr_blocks t (tr_fence t i) (tr_fence t (i + 1)) rate (part d i),
    fun t ht => ?_, fun d => by simp only [tr_sweep]⟩
  --> t : ℕ;  ht : t < 2
  --> ⊢ Covers t rate ((fun t d => ∏ i ∈ range 511, tr_blocks t (tr_fence t i) (tr_fence t (i + 1)) rate (part d i)) t) 0 (2 ^ 61)
  have b {a b} (h : a ≤ b) : Covers t rate (tr_blocks t a b rate) (bd_start t a) (bd_start t b) := by
    have := Covers.prod ht (n := b - a) (fun i => bd_start t (a + i)) fun i _ => covers_block hr ht (a + i)
    --> this : Covers t rate (fun d => ∏ i ∈ range (b - a), tr_job t (a + i) rate (part d i)) (bd_start t (a + 0)) (bd_start t (a + (b - a)))
    rwa [Nat.add_sub_cancel' h] at this
  have := Covers.prod ht (n := 511) (fun i => bd_start t (tr_fence t i)) fun i _ => b (by unfold tr_fence; /-> i : ℕ;  x✝ : i < 511  ⊢ bd_blocks t - bd_blocks t * ((511 - i) * (511 - i)) / (511 * 511) ≤ bd_blocks t - bd_blocks t * ((511 - (i + 1)) * (511 - (i + 1))) / (511 * 511) -/ gcongr <;> simp)
  --> this : Covers t rate (fun d => ∏ i ∈ range 511, tr_blocks t (tr_fence t i) (tr_fence t (i + 1)) rate (part d i)) (bd_start t (tr_fence t 0)) (bd_start t (tr_fence t 511))
  rwa [show tr_fence t 0 = 0 by simp [tr_fence], show tr_fence t 511 = bd_blocks t by simp [tr_fence], Bd.start_zero ht, Bd.start_last ht] at this

theorem sweep_tame {d : Draw} (h : tr_sweep rate d ≠ 0) (ht : t < 2) : Bd.Tame t := fun s hs => by
  --> ⊢ Bd.Near (U t s)
  obtain ⟨W, c, e⟩ := covers_sweep hr
  --> W : ℕ → Draw → ℝ;  c : ∀ t < 2, Covers t rate (W t) 0 (2 ^ 61)
  --> e : ∀ (d : Draw), tr_sweep rate d = ∏ t ∈ range 2, W t (part d t)
  exact (c t ht).1 _ (prod_ne_zero_iff.1 (e d ▸ h) t (mem_range.2 ht)) s (by rw [Set.mem_Ico]; /-> ⊢ ↑0 ≤ s * 2 ^ 60 ∧ s * 2 ^ 60 < ↑(2 ^ 61) -/ fl [hs.1, hs.2])

theorem sweeps (tame : ∀ t < 2, Bd.Tame t) : Sweeps fl_theta (2 ^ 24 * rate) (∑ t ∈ range 2, total t tr_side tr_nmax) (un fl_score) (tr_sweep rate) := fun G C hs hG => by
  --> ⊢ Ex (tr_sweep rate) (Real.exp (fl_theta * (2 ^ 24 * ↑rate) * (C - ∑ t ∈ range 2, total t tr_side tr_nmax)))
  obtain ⟨W, c, e⟩ := covers_sweep hr
  --> W : ℕ → Draw → ℝ;  c : ∀ t < 2, Covers t rate (W t) 0 (2 ^ 61)
  --> e : ∀ (d : Draw), tr_sweep rate d = ∏ t ∈ range 2, W t (part d t)
  refine (Ex.exp_part fun t ht => (c t ht).2 G C tame hs hG).congr e ?_
  --> ⊢ Real.exp (∑ i ∈ range 2, fl_theta * (2 ^ 24 * ↑rate) * ∫ (s : ℝ) in ↑0 / 2 ^ 60..↑(2 ^ 61) / 2 ^ 60, rho G i s) ≤ Real.exp …
  have := Has.fl_score.theta.1
  --> this : 0 ≤ fl_theta
  grw [← mul_sum, ← sum_rho (hs · |>.1) hG]
  --> ⊢ Real.exp (fl_theta * (2 ^ 24 * ↑rate) * ∑ i ∈ range 2, …) ≤ Real.exp (fl_theta * (2 ^ 24 * ↑rate) * ∑ t ∈ range 2, ∫ (s : ℝ) in 0..2, rho G t s)
  norm_num

end Tr
end

section -- Trial.Main
/-! If the test is likely enough to pass, the bound is true. -/

namespace Tr
open Numerics Fx Geo Chance Fl Finset Real
attribute [-instance] UniformSpace.toCompletelyRegularSpace T4Space.instT35Space NormalSpace.instCompletelyRegularSpace  -- Slow to replay.

@[fun_prop] theorem measurable_floor (a n : ℕ) : Measurable (fx_floor · a n) := by
  induction n generalizing a <;> unfold fx_floor
  --> ⊢ Measurable fun x => have b := a + 2 ^ (0 - 1); if 0 = 0 then a else fx_floor x (if ↑b ≤ x then b else a) (0 - 1)
  · exact measurable_const
  --> a✝ : ∀ (a : ℕ), Measurable fun x => fx_floor x a n✝
  --> ⊢ Measurable fun x => have b := a + 2 ^ (n✝ + 1 - 1); if n✝ + 1 = 0 then a else fx_floor x (if ↑b ≤ x then b else a) (n✝ + 1 - 1)
  rename_i n ih
  --> ih : ∀ (a : ℕ), Measurable fun x => fx_floor x a n
  --> ⊢ Measurable fun x => have b := a + 2 ^ (n + 1 - 1); if n + 1 = 0 then a else fx_floor x (if ↑b ≤ x then b else a) (n + 1 - 1)
  simp only [n.succ_ne_zero, if_false, Nat.add_sub_cancel, apply_ite (fx_floor _), ite_apply]
  --> ⊢ Measurable fun x => if ↑(a + 2 ^ n) ≤ x then fx_floor x (a + 2 ^ n) n else fx_floor x a n
  exact .ite measurableSet_Ici (ih _) (ih _)

theorem measurable_credit [Sane] (z : Atom) : Measurable (un tr_credit z) := by
  refine by_contra fun n => n (funext (credit_zero ?_) ▸ measurable_const)
  --> n : ¬Measurable (un tr_credit z)
  --> ⊢ ¬∃ p ∈ range 2 ×ˢ codes 168 ×ˢ range (2 ^ 77), key p.1 p.2.1 p.2.2 = z
  rintro ⟨⟨t, c, k⟩, h, rfl⟩
  --> t c k : ℕ;  h : (t, c, k) ∈ range 2 ×ˢ codes 168 ×ˢ range (2 ^ 77)
  --> n : ¬Measurable (un tr_credit (key (t, c, k).1 (t, c, k).2.1 (t, c, k).2.2))  ⊢ False
  simp only [mem_product, mem_codes, mem_range] at h
  --> h : t < 2 ∧ (0 < c ∧ tr_nmin ≤ len c ∧ len c < 168) ∧ k < 2 ^ 77
  have m : Measurable fun u : unitInterval => max (tr_exact t (1 - tr_side) (len c) (limb 0 (bits c)) (limb 1 (bits c)) (limb 2 (bits c))
      (k / 2 ^ 16) (((k / 2 ^ 16 : ℕ) + ((k % 2 ^ 16 : ℕ) + u) / (2 ^ 16 : ℕ)) / (2 ^ 60 : ℕ))) 0 := by
    refine ((bdd_plus h.1 (1 - tr_side) c).1.comp (f := fun u : unitInterval => (k + u.1) / 2 ^ 76) (by fun_prop)).measurable_of_countable_ne
      (((Set.countable_range Rat.cast).preimage Subtype.val_injective).mono fun u => not_imp_comm.1 fun i => ?_)
    --> u : ↑unitInterval;  i : u ∉ Subtype.val ⁻¹' Set.range Rat.cast
    --> ⊢ (plus t (1 - tr_side) c ∘ fun u => (↑k + ↑u) / 2 ^ 76) u = …
    have b := Bin.of h.2.2 i u.2
    --> b : Bin ((↑k + ↑u) / 2 ^ 76) k
    rw [show (_ / (2 ^ 60 : ℕ) : ℝ) = (k + u) / 2 ^ 76 from ?_, exact_eq h.1 b.ico b.irr h.2.1.2.2]
    --> ⊢ … = max (val t (1 - tr_side) (wd c) ((↑k + ↑u) / 2 ^ 76)) 0
    exacts [rfl, by fl]
  exact n (.ite (.const _) (.const_mul (measurable_est.comp (measurable_const.prodMk
    ((m.comp (measurable_pi_apply ([], 0))).prodMk (measurable_randint ..)))) _) measurable_const)

theorem odds_play {A : ℝ} (hb : 0 ≤ fl_keep ∧ fl_keep ≤ 1) (hs : ∀ k > 0, Ex (fl_sweep k) (exp (k * A)))
    (hh : ∀ k, Ex (fl_hub k) (exp (k * -A))) (m : Measurable (fl_start 0 0 0 0 0 0 0)) (fuel k room need : ℕ) :
    Odds (fl_play fuel k room need · · ≠ 0) (exp (k * A)) := by
  induction fuel using Nat.strong_induction_on generalizing k room need with | _ n ih
  --> n : ℕ
  --> ih : ∀ m < n, ∀ (k room need : ℕ), Odds (fun x1 x2 => fl_play m k room need x1 x2 ≠ 0) (rexp (↑k * A))
  --> ⊢ Odds (fun x1 x2 => fl_play n k room need x1 x2 ≠ 0) (rexp (↑k * A))
  obtain ⟨more, e⟩ : ∃ more, min (fl_batch need) room = more := ⟨_, rfl⟩
  unfold fl_play
  simp only [e]
  by_cases z : n = 0 ∨ k + more = 0
  --> z : n = 0 ∨ k + more = 0  ⊢ (long)
  · exact .never fun _ _ => absurd (if_pos z)
  --> z : ¬(n = 0 ∨ k + more = 0)  ⊢ (long)
  replace ih := ih (n - 1) (by omega)
  --> ih : ∀ (k room need : ℕ), Odds (fun x1 x2 => fl_play (n - 1) k room need x1 x2 ≠ 0) (rexp (↑k * A))
  --> ⊢ (long)
  simp only [if_neg z]
  obtain rfl | p := eq_or_ne more 0
  --> e : min (fl_batch need) room = 0;  z : ¬(n = 0 ∨ k + 0 = 0)  ⊢ (long)
  · have p : k ≠ 0 := by omega
    refine (Odds.bet (n := fun _ => 0) (fun _ => (ih 0 room (fl_pace * fl_later / 10)).toss (by simp) hb) (hs k (by omega))
      measurable_const (exp_nonneg _)).mono (by simp [p, or_iff_not_imp_left, ite_eq_iff]) (by simp)
  --> p : more ≠ 0  ⊢ (long)
  · refine (Odds.bet (n := fun d => fl_left need (fl_hub more d)) (ih (k + more) (room - more)) (hh more)
      (by simp only [fl_left, fl_hub]; fun_prop) (exp_nonneg _)).mono (by simp [p]) ?_
    --> ⊢ rexp (↑(k + more) * A) * rexp (↑more * -A) ≤ rexp (↑k * A)
    rw [← exp_add, exp_le_exp, Nat.cast_add]
    --> ⊢ (↑k + ↑more) * A + ↑more * -A ≤ ↑k * A
    linarith

variable [Has.fl_test]

noncomputable def watoms (t N : ℕ) : ℝ := ∑ n ∈ Ico pr_n0 N, Lyap.avg n fun m => ∫ s in 0..2, watom (U t) (U (1 - t)) m s

theorem atoms_eq (N : ℕ) : Pr.atoms 0 N + Pr.atoms 1 N = watoms 0 N + watoms 1 N := by
  have k (n φ ψ) : Lyap.avg n φ + Lyap.avg n ψ = Lyap.avg n fun m => φ m + ψ m.reverse := by rw [Lyap.avg_add, avg_reverse]
  simp only [Pr.atoms, watoms, ← sum_add_distrib, k, Nat.sub_self, Nat.sub_zero, watom_add (side two_pos) (side one_lt_two)]

theorem total_sub {t : ℕ} (ht : t < 2) : total t tr_side tr_nmax - total t (1 - tr_side) tr_nmax = fl_sign * watoms t tr_nmax := by
  have l : tr_nmin ≤ tr_nmax := by have := Has.tr_base.nmin; have := Has.tr_trial.nmax; /-> this✝ : tr_nmin ≤ 7;  this : 168 ≤ tr_nmax -/ omega
  rw [watoms, ← Has.fl_test.params.1, sum_Ico_eq_sum_range]
  --> ⊢ … = fl_sign * ∑ k ∈ range (tr_nmax - tr_nmin), Lyap.avg (tr_nmin + k) fun m => ∫ (s : ℝ) in 0..2, watom (U t) (U (1 - t)) m s
  simp only [add_comm tr_nmin, sum_codes, Nat.sub_add_cancel l, total, codes, ← sum_sub_distrib, mul_sum, ← sub_div, ← mul_div_assoc,
    ← intervalIntegral.integral_sub (bdd_plus ht _ _).ii (bdd_plus ht _ _).ii, ← intervalIntegral.integral_const_mul]
  --> ⊢ ∑ x ∈ Ico (2 ^ tr_nmin) (2 ^ tr_nmax), (∫ (x_1 : ℝ) in 0..2, plus t tr_side x x_1 - plus t (1 - tr_side) x x_1) / 2 ^ len x = ∑ x ∈ Ico (2 ^ tr_nmin) (2 ^ tr_nmax), (∫ (x_1 : ℝ) in 0..2, fl_sign * watom (U t) (U (1 - t)) (wd x) x_1) / 2 ^ len x
  refine sum_congr rfl fun c _ => congrArg (· / _) (intervalIntegral.integral_congr fun s _ => ?_)
  --> c : ℕ;  x✝¹ : c ∈ Ico (2 ^ tr_nmin) (2 ^ tr_nmax);  s : ℝ;  x✝ : s ∈ Set.uIcc 0 2
  --> ⊢ plus t tr_side c s - plus t (1 - tr_side) c s = fl_sign * watom (U t) (U (1 - t)) (wd c) s
  have := Has.tr_credit.side
  --> this : tr_side ≤ 1
  simp only [plus, val, sgn, fl_sign]
  --> ⊢ max ((if tr_side = 0 then 1 else -1) * watom (U t) (U (1 - t)) (wd c) s) 0 - max ((if 1 - tr_side = 0 then 1 else -1) * watom (U t) (U (1 - t)) (wd c) s) 0 = (if tr_side = 0 then 1 else -1) * watom (U t) (U (1 - t)) (wd c) s
  generalize watom _ _ _ s = x, tr_side = g at this
  --> x : ℝ;  g : ℕ;  this : g ≤ 1
  --> ⊢ max ((if g = 0 then 1 else -1) * x) 0 - max ((if 1 - g = 0 then 1 else -1) * x) 0 = (if g = 0 then 1 else -1) * x
  interval_cases g <;> simp
  --> this : 1 ≤ 1  ⊢ max (-x) 0 - max x 0 = -x
  simpa using max_zero_sub_eq_self (-x)

theorem bound_lt (sound : Sound fl_credit fl_start) : fl_sign * value < fl_sign * fl_bound := by
  have t0 := Has.fl_score.theta.1
  --> t0 : 0 ≤ fl_theta
  refine lt_of_not_ge fun null => Has.fl_test.passes.not_ge ?_
  --> null : fl_sign * fl_bound ≤ fl_sign * value  ⊢ law.real {d | Pass.fl_test d} ≤ 1 / 10 ^ 9
  by_cases! z : ∀ k ≠ 0, ∀ d, tr_sweep k d = 0
  --> z : ∀ (k : ℕ), k ≠ 0 → ∀ (d : Draw), tr_sweep k d = 0
  · have e (n) : ∀ k room need w d, fl_play n k room need w d = 0 := by
      induction n <;> intros <;> rw [fl_play] <;> simp +contextual [-Nat.min_eq_zero_iff, fl_sweep, (uniform_mem ..).1, *]
    norm_num [Pass.fl_test, e]
  --> z : ∃ k, k ≠ 0 ∧ ∃ d, tr_sweep k d ≠ 0
  obtain ⟨_, r0, _, z⟩ := z
  --> w✝¹ : ℕ;  r0 : w✝¹ ≠ 0;  w✝ : Draw;  z : tr_sweep w✝¹ w✝ ≠ 0
  have tame (t) := sweep_tame (t := t) (Nat.pos_of_ne_zero r0) z
  --> tame : ∀ t < 2, Bd.Tame t
  clear z
  have := quiet tame
  --> this : Quiet
  obtain ⟨δ, hδ⟩ : ∃ δ, δ = fl_sign * (3 * value - (Pr.atoms 0 tr_nmax + Pr.atoms 1 tr_nmax) - fl_mid) := ⟨_, rfl⟩
  have ⟨mass, m⟩ := sound _ (mass_terminals (mass_credit Has.tr_trial.nmax) (sink := fl_sink) (le_max_right ..)
    (fun z => (z.1 + 1, z.2)) (fun z => (z.1 - 1, z.2)) 0 _ (by rintro ⟨_ | t, z⟩ d <;> simp [un, fl_credit, Prod.ext_iff]))
    fun z => .ite (.const _) (measurable_credit (z.1 - 1, z.2)) measurable_const
  --> mass : Mass (un fl_start) (∑ t ∈ range 2, total t (1 - tr_side) tr_nmax + fl_sink)
  --> m : ∀ (z : Atom), Measurable (un fl_start z)
  obtain ⟨g, hub, sweep⟩ := mass.split Has.fl_score.theta (fun z : Atom => (z.1 + 1, z.2)) (fun z => (z.1 - 1, z.2)) 0 (by simp) fun _ => rfl
  --> g : ℝ;  hub : Ex (un fl_start 0) g
  --> sweep : ∀ {rate pos : ℝ} {sweep : Draw → ℝ}, Sweeps fl_theta rate pos (fun z w d => 1 + fl_theta * (w * un fl_start (z.1 + 1, z.2) d - 1)) sweep → Ex sweep (rexp (fl_theta * rate * (∑ t ∈ range 2, total t (1 - tr_side) tr_nmax + fl_sink - g - pos)))
  refine (((odds_play (A := fl_theta * 2 ^ 24 * (∑ t ∈ range 2, total t (1 - tr_side) tr_nmax + fl_sink - g - ∑ t ∈ range 2, total t tr_side tr_nmax - δ))
    Has.fl_test.params.2.2 (fun k p => ?_) (fun k => ?_) (m 0) 999 0 fl_room (fl_pace * fl_first / 10)).mono
    (fun _ _ => id) (by simp)).le (a := 1 / 1000000000) (by simp)).trans (by norm_num)
  --> k : ℕ;  p : k > 0
  --> ⊢ Ex (fl_sweep k) (rexp (↑k * (fl_theta * 2 ^ 24 * (∑ t ∈ range 2, total t (1 - tr_side) tr_nmax + fl_sink - g - ∑ t ∈ range 2, total t tr_side tr_nmax - δ))))
  · obtain ⟨r, hr⟩ : ∃ r, fl_sign * (fl_theta * ((2 ^ 24 : ℕ) * (k : ℝ))) = r := ⟨_, rfl⟩
    have e := (Pr.ex_bet (N := tr_nmax) (by have := Has.fl_test.params.1; have := Has.tr_base.nmin; have := Has.tr_trial.nmax; /-> this✝¹ : tr_nmin = pr_n0;  this✝ : tr_nmin ≤ 7;  this : 168 ≤ tr_nmax  ⊢ pr_n0 < tr_nmax -/ omega)
      (fun t ht => .of_forall fun s => (tame t ht).small ht) r).const_mul (exp_nonneg (r * fl_mid))
    --> e : Ex (fun d => rexp (r * fl_mid) * pr_bet r tr_nmax bd_Rmax bd_Lmax bd_Hmax d) (rexp (r * fl_mid) * rexp (-(r * (3 * value - (Pr.atoms 0 tr_nmax + Pr.atoms 1 tr_nmax)))))
    refine (Ex.prod_part (n := 2) fun i _ => Ex.ite (p := i = 0) (fun _ => e) fun _ => sweep (sweeps p tame)).congr (fun d => ?_) ?_ <;>
      simp only [fl_sweep, hr, prod_range_succ, prod_range_zero, one_mul, if_true, one_ne_zero, if_false, ← exp_add, exp_le_exp]
    --> ⊢ r * fl_mid + -(r * (3 * value - (Pr.atoms 0 tr_nmax + Pr.atoms 1 tr_nmax))) + fl_theta * (2 ^ 24 * ↑k) * (… - …) ≤ ↑k * (fl_theta * 2 ^ 24 * (∑ t ∈ range 2, total t (1 - tr_side) tr_nmax + fl_sink - g - ∑ t ∈ range 2, total t tr_side tr_nmax - δ))
    rw [← hr, hδ]; apply le_of_eq; push_cast; /-> ⊢ fl_sign * (fl_theta * (16777216 * ↑k)) * fl_mid + -(fl_sign * (fl_theta * (16777216 * ↑k)) * …) + … = ↑k * (fl_theta * 2 ^ 24 * (… - fl_sign * (3 * value - (Pr.atoms 0 tr_nmax + Pr.atoms 1 tr_nmax) - fl_mid))) -/ ring
  --> k : ℕ
  --> ⊢ Ex (fl_hub k) (rexp (↑k * -(fl_theta * 2 ^ 24 * (∑ t ∈ range 2, total t (1 - tr_side) tr_nmax + fl_sink - g - ∑ t ∈ range 2, total t tr_side tr_nmax - δ))))
  refine ((hub.sources Has.fl_test.params.2.1 (by positivity) _).const_mul (exp_nonneg _)).mono ?_
  --> ⊢ rexp (fl_theta * (↑(2 ^ 24) * ↑k) * (fl_sign * (3 * fl_bound - fl_mid) - fl_sink) + fl_thin * ↑(fx_floor (fl_theta * (↑(2 ^ 24) * ↑k) * (fl_sink - av_total) / fl_thin + π / 6) 0 24)) * rexp (fl_theta * (↑(2 ^ 24) * ↑k) * g - fl_thin * ↑(fx_floor (fl_theta * (↑(2 ^ 24) * ↑k) * (fl_sink - av_total) / fl_thin + π / 6) 0 24)) ≤ rexp …
  simp only [← exp_add, exp_le_exp, sum_range_succ, sum_range_zero, atoms_eq, Nat.cast_pow, Nat.cast_two] at hδ ⊢
  --> hδ : δ = fl_sign * (3 * value - (watoms 0 tr_nmax + watoms 1 tr_nmax) - fl_mid)  ⊢ (long)
  linear_combination fl_theta * 2 ^ 24 * k * (3 * null - hδ - total_sub two_pos - total_sub one_lt_two)

theorem upper (sound : Sound fl_credit fl_start) (h : tr_side = 0) : Upper fl_bound := by
  simpa [Upper, fl_sign, h] using (bound_lt sound).le

theorem lower (sound : Sound fl_credit fl_start) (h : tr_side = 1) : Lower fl_bound := by
  simpa [Lower, fl_sign, h] using (bound_lt sound).le

end Tr
end

section -- Tune.Same
/-! Proves that a tuned definition equals its source (see tools/tune.py, printer.py, steer.py). It walks both terms together
and builds a congruence proof, in which the kernel needs only beta and zeta steps at the head of a term. Variables are replaced by
choices of a counterexample, so all terms are closed and stay shared. Throughout, `a` is tuned and `b` is from the source.
Kernels evaluate closed terms that differ, for nanoda even in a bound name, and the export renames these. So binders stay closed. -/

namespace Tune

section
variable {α β : Type} {c d p q : Prop}

theorem refl (a : α) : a = a := rfl
theorem left {a b x : α} (h : a = x) (k : x = b) : a = b := h.trans k
theorem right {a b x : α} (h : b = x) (k : a = x) : a = b := k.trans h.symm
theorem app {f g : α → β} {x y : α} (h : f = g) (k : x = y) : f x = g y := congr h k
def All (n : ℕ) (f : ℕ → Prop) : Prop := ∀ i < n, f i
theorem and_same (h : c = d) (k : c ∧ d → p = q) : (c ∧ p) = (d ∧ q) := by subst h; /-> k : c ∧ c → p = q  ⊢ (c ∧ p) = (c ∧ q) -/ by_cases c <;> simp_all
theorem or_same (h : c = d) (k : ¬(c ∨ d) → p = q) : (c ∨ p) = (d ∨ q) := by subst h; /-> k : ¬(c ∨ c) → p = q  ⊢ (c ∨ p) = (c ∨ q) -/ by_cases c <;> simp_all
theorem and_yes (h : c) : (c ∧ p) = p := propext (and_iff_right h)

theorem ite_same [Decidable c] [Decidable d] {x y u v : α} (h : c = d) (hx : c ∧ d → x = u) (hy : ¬(c ∨ d) → y = v) :
    ite c x y = ite d u v := ite_congr h (fun k => hx ⟨h ▸ k, k⟩) fun k => hy (not_or_intro (h ▸ k) k)

theorem ite_yes [Decidable c] {x y : α} (h : c) : ite c x y = x := if_pos h
theorem ite_no [Decidable c] {x y : α} (h : ¬c) : ite c x y = y := if_neg h
theorem yes [Decidable c] (k : decide c = true) (h : c = d) : d := h ▸ of_decide_eq_true k
theorem no [Decidable c] (k : (!decide c) = true) (h : c = d) : ¬d := by simpa [h] using k
theorem zero {z : ℕ} (h : z = 0) : ¬0 < z := h.not_gt

theorem minus {x z : ℕ} (h : z = 0) : x - z = x := h ▸ rfl
theorem flag [Decidable c] {z v y : ℕ} (hz : z = 0) (hv : v = ite c 1 y) (hy : y = 0) : (z < v) = c := by
  by_cases c <;> simp [*]

noncomputable def pick [Nonempty α] (f g : α → β) : α := Classical.epsilon fun x => f x ≠ g x

theorem ext [Nonempty α] {f g : α → β} (h : f (pick f g) = g (pick f g)) : f = g :=
  by_contra fun k => Classical.epsilon_spec (Function.ne_iff.1 k) h

noncomputable def least (f g : ℕ → α) : ℕ := sInf {m | f m ≠ g m}

variable {f g : ℕ → α} {m n : ℕ}

theorem below (h : least f g ≤ m → False) : f m = g m := not_not.1 (Nat.notMem_of_lt_sInf (Nat.lt_of_not_le h))
theorem induct (h : f (least f g) = g (least f g)) : f = g := by_contra fun k => Nat.sInf_mem (Function.ne_iff.1 k) h
theorem own {j : ℕ} (k : c → n ≤ j) (e : j = m) (h : n ≤ m → False) : ¬c := fun x => h (e ▸ k x)

theorem within (k : least f g < n → f (least f g) = g (least f g)) (j) (h : j ∈ Finset.range n) : f j = g j :=
  (lt_or_ge j (least f g)).elim (below ·.not_ge) fun l => congrFun (induct (k (l.trans_lt (Finset.mem_range.1 h)))) j

open Finset

theorem sum_same [AddCommMonoid α] (h : m = n) (k : least f g < n → f (least f g) = g (least f g)) :
    (range m).sum f = (range n).sum g := sum_congr (h ▸ rfl) (within k)

theorem prod_same [CommMonoid α] (h : m = n) (k : least f g < n → f (least f g) = g (least f g)) :
    (range m).prod f = (range n).prod g := prod_congr (h ▸ rfl) (within k)

theorem sum_one [AddCommMonoid α] (h : 1 = n) : (range n).sum f = f 0 := h ▸ sum_range_one f
theorem prod_one [CommMonoid α] (h : 1 = n) : (range n).prod f = f 0 := h ▸ prod_range_one f

variable {k : ℕ} (e : k = m + 1)
include e

theorem sum_Nat {f : ℕ → ℕ} (h : k = n) : (range n).sum f = (range m).sum f + f m := h ▸ e ▸ sum_range_succ f m
theorem sum_Real {f : ℕ → ℝ} (h : k = n) : (range n).sum f = (range m).sum f + f m := h ▸ e ▸ sum_range_succ f m
theorem prod_Nat {f : ℕ → ℕ} (h : k = n) : (range n).prod f = (range m).prod f * f m := h ▸ e ▸ prod_range_succ f m
theorem prod_Real {f : ℕ → ℝ} (h : k = n) : (range n).prod f = (range m).prod f * f m := h ▸ e ▸ prod_range_succ f m

end

theorem add_eq {z : ℕ} (h : z = 0) (m x y : ℕ) : (if x ≤ m ∧ y ≤ m - x then m - (m - x - y) else z + x + y) = x + y := by split_ifs <;> omega
theorem mul_eq {c : Prop} [Decidable c] {x y z : ℕ} (h : z = 0) : ite c (x * y) ((z + x) * y) = x * y := by simp [h]
theorem prod_eq {x y v : ℕ} (h : v = x * y) : ite (y = 0) 0 v = x * y := by simp +contextual [h]

open Lean Meta

def mk (name : Name) (args : Array Expr := #[]) : Expr := mkAppN (mkConst name) args
def nat : Expr := mk ``Nat
def eq (α a b : Expr) : Expr := mkApp3 (mkConst ``Eq [1]) α a b
def trueTrue : Expr := mk ``refl #[mk ``Bool, mk ``true]
def compute (x y : Expr) : Expr := mk ``Nat.eq_of_beq_eq_true #[x, y, trueTrue]
def lemmaOf (f : Expr) (suffix := "zzunfold") : Name := f.getAppFn.constName.str suffix

def isHelper (stem : String) : Expr → Bool
  | .const (.str `Numerics s) _ => s.startsWith stem
  | _ => false

/-- `term` is a function of proofs of the `needs`, last first. -/
structure Proof where
  term : Expr
  needs : List Expr := []
deriving Inhabited

def Proof.of (term : Expr) : Proof := { term }
def Proof.use (h : Proof) (get : Expr → Expr) : Expr := h.needs.foldr (fun l e => e.app (get l)) h.term
def close (needs : List Expr) (e : Expr) : Proof := ⟨needs.foldl (fun e l => .lam `h l e .default) e, needs⟩
def hypothesis (l : Expr) : Proof := close [l] (.bvar 0)

def Proof.apply (f : Proof) (hs : List Proof) : Proof :=
  let needs := hs.foldl (·.union ·.needs) f.needs
  let use (h : Proof) := h.use (.bvar <| needs.idxOf ·)
  close needs (hs.foldl (·.app <| use ·) (use f))

def rule (name : Name) (args : Array Expr) (hs : List Proof := []) : Proof := (Proof.of (mk name args)).apply hs

partial def literals (c h : Expr) : List (Expr × Expr) :=
  match c with
  | mkApp2 (.const ``And _) p q => literals p (mk ``And.left #[p, q, h]) ++ literals q (mk ``And.right #[p, q, h])
  | .app (.const ``Not _) (mkApp2 (.const ``Or _) p q) => via (mkAnd (mkNot p) (mkNot q)) (mk ``not_or #[p, q])
  | .app (.const ``Not _) (.app (.const ``Not _) p) => via p (mk ``Classical.not_not #[p])
  | _ => [(c, h)]
where via (d e : Expr) := literals d (mk ``Iff.mp #[c, d, e, h])

def operation? : Expr → Option ((ℕ → ℕ → ℕ) × Expr × Expr)
  | mkApp6 (.const f _) (.const ``Nat _) _ _ _ x y | mkApp4 (.const f _) (.const ``Nat _) _ x y => (·, x, y) <$> match f with
    | ``HAdd.hAdd => some Nat.add | ``HSub.hSub => some Nat.sub | ``HMul.hMul => some Nat.mul
    | ``HDiv.hDiv => some Nat.div | ``HMod.hMod => some Nat.mod | ``HPow.hPow => some (· ^ min · 65)
    | ``Min.min => some min | ``Max.max => some max | _ => none
  | _ => none

def relation? : Expr → Option ((ℕ → ℕ → Bool) × Expr × Expr)
  | mkApp4 (.const f _) (.const ``Nat _) _ x y | mkApp3 (.const f _) (.const ``Nat _) x y => (·, x, y) <$> match f with
    | ``LT.lt => some Nat.blt | ``LE.le => some Nat.ble | ``GT.gt => some (flip Nat.blt)
    | ``GE.ge => some (flip Nat.ble) | ``Eq => some Nat.beq | ``Ne => some bne | _ => none
  | _ => none

def loop? : Expr → Option (String × Expr × Expr × Expr)
  | mkApp5 (.const (.str ``Finset kind) _) _ _ i (.app _ n) f => (kind, i, n, f)
  | _ => none

def atoms (depth : ℕ) (e : Expr) : List Expr :=
  match depth, operation? e with
  | n + 1, some (_, x, y) => atoms n x ++ atoms n y
  | _, _ => if e.nat?.isSome then [] else [e]

def terms (l : Expr) : List Expr := (relation? (l.not?.getD l)).elim [] fun (_, x, y) => atoms 4 x ++ atoms 4 y

def unknowns : Expr → List Expr
  | .forallE _ l p _ => (terms l).union (unknowns p)
  | _ => []

/-- A proof of `need`, which says that some comparisons imply `False`. -/
def refute (need : Expr) : MetaM Expr := do
  let ts := (unknowns need).toArray
  withLocalDeclsDND (ts.map fun _ => (`x, nat)) fun xs =>
    forallTelescope (need.replace fun e => (ts.idxOf? e).map (xs[·]!)) fun hs type => do
      let goal ← mkFreshExprSyntheticOpaqueMVar type
      Elab.Tactic.Omega.omega hs.toList goal.mvarId!
      return mkAppN (← mkLambdaFVars (xs ++ hs) (← instantiateMVars goal)) ts

/-- A proof of `c → p`, from one of `p` that may need parts of `c`. -/
def assume (c : Expr) (h : Proof) : MetaM Proof := do
  let known := literals c (.bvar 0)
  let h := (Proof.of h.term).apply <| ← h.needs.reverse.mapM fun need => do
    let ls@(_ :: _) := known.unzip.1.eraseDups.filter fun l => (unknowns need).any (terms l).contains | return hypothesis need
    let weaker := ls.foldr (.forallE `h · · .default) need
    return ((← observing? (refute weaker)).elim (hypothesis weaker) .of).apply (ls.map hypothesis)
  let needs := h.needs.filter (known.lookup · |>.isNone)
  return close needs (.lam `h c (h.use fun l => (known.lookup l).getD (.bvar (needs.idxOf l + 1))) .default)

/-- Adds the defining equation of `f`, with `zzo` for its unused parameters. -/
def equation (f name : Name) : MetaM Unit := do
  let info ← getConstInfoDefn f
  let α := info.type
  let mut h := mk ``refl #[α, mk f]
  unless info.value.isLambda do
    -- The kernel unfolds two definitions of one height together, so it never starts to evaluate.
    let keep := name.str "keep"
    addDecl <| .defnDecl { info with name := keep, all := [keep], type := ← mkArrow α α, value := .lam `x α (.bvar 0) .default }
    let k := mkApp3 (mkConst ``id [0]) (.forallE `x α (eq α (mk keep #[.bvar 0]) (.bvar 0)) .default) (mk ``refl #[α]) info.value
    h := mk ``left #[α, mk f, info.value, mk keep #[info.value], h, k]
  forallTelescope α fun xs β => do
    let xs ← xs.mapM fun x => return if (← x.fvarId!.getUserName).toString.startsWith "zzd" then mk `Numerics.zzo else x
    let value := mkApp6 (mkConst ``congrArg [1, 1]) α β (mk f) info.value (.lam `f α (mkAppN (.bvar 0) xs) .default) h
    addDecl <| .thmDecl {
      name, levelParams := [], value := ← mkLambdaFVars (xs.filter (·.isFVar)) value
      type := ← mkForallFVars (xs.filter (·.isFVar)) (eq β (mk f xs) (mkAppN info.value xs)) }

structure Context where
  /-- Whether the tuner did more than rename. -/
  tuned : Bool
  /-- This function, and its inner functions that are never expanded: the arity, and the parameter that decreases, if one does. -/
  fixed : List (String × ℕ × Option ℕ)

structure State where
  proofs : Std.HashMap (Expr × Expr) Proof := {}
  values : Std.HashMap Expr (Option ℕ) := {}
  /-- The names of the inner functions that are in the source. -/
  names : Std.HashMap Expr (List String) := {}

abbrev M := ReaderT Context (StateRefT State MetaM)

def namesOf (e : Expr) : M (List String) :=
  match e.getAppFn with
  | .const (.str (.str `Numerics _) s) _ => return [s]
  | f => return (← get).names.getD f []

def closure (types : Array Expr) (e : Expr) : Array Expr → Expr := mkAppN (types.foldr (.lam `x · · .default) e)

/-- Unused variables keep their places, so that `e` is still the same term. -/
def lift (types : Array Expr) (e : Expr) : Expr :=
  let (types, xs) := Array.unzip <| (Array.range e.looseBVarRange).reverse.map fun i =>
    if e.hasLooseBVar i then (types[types.size - 1 - i]!, .bvar i) else (nat, mk ``Nat.zero)
  closure types e xs

def lifted (types : Array Expr) : Expr → Expr := Expr.replace fun e =>
  if !e.hasLooseBVars then e else if e.isBinding || e.isLet then mkMData {} (lift types e) else none

def bounded : Expr → Expr
  | .forallE i α (.forallE _ c p _) _ => mk ``All #[c.appArg!.lowerLooseBVars 1 1, .lam i α (p.lowerLooseBVars 1 1) .default]
  | e => e

/-- Substitutes the arguments and the `let`s at the head of `e`.
`go` also returns `e` with the bodies of some `let`s closed, so that kernels needn't infer their types again at each step. -/
partial def enter (α e : Expr) : M (Expr × Proof) :=
  (mkAppN e.getAppFn.consumeMData e.getAppArgs).withApp fun f args => Prod.snd <$> go f #[] #[] args.toList
where go (e : Expr) (types xs : Array Expr) (args : List Expr) : M (Expr × Expr × Proof) := do
  let fill (e : Expr) := (lift types e).instantiateRev xs
  let step (β v w k : Expr) (r : Expr × Proof) :=
    let f := k.instantiateRev xs
    let h := mkApp6 (mkConst ``congrArg [1, 1]) β α v w f (mk ``refl #[β, v])
    (k.app v, r.1, rule ``left #[α, fill (k.app v), r.1, f.app (w.instantiateRev xs), fill h] [r.2])
  Prod.map (if xs.size % 16 == 0 then e else ·) id <$> match e.consumeMData, args with
  | .lam _ β body _, x :: args => go body (types.push β) (xs.push x) args
  | .letE name β v body nondep, _ => do
    let w := lifted types v
    let (x, s) := (w.instantiateRev xs, name.getString!)
    if v.isLambda && !s.startsWith "zz" then modify fun t => { t with names := t.names.insert x (s :: t.names.getD x []) }
    let (rest, r) ← go body (types.push β) (xs.push x) args
    return if v == w then (.letE name β v rest nondep, r) else step β v w (lift types (.lam `x β rest .default)) r
  | v, _ =>
    let w := lifted types (bounded v)
    let r := (w.instantiateRev xs, rule ``refl #[α, w.instantiateRev xs])
    return if v == w then (v, r) else step α v w (.lam `x α (.bvar 0) .default) r

def reduce (α e : Expr) : OptionT M (Expr × Proof) := do
  guard (!e.getAppFn.isConst && (← namesOf e).isEmpty)
  enter α e

def rewrite (name : Name) (e : Expr) : OptionT M (Expr × Proof) := do
  let some { type, .. } := (← getEnv).findConstVal? name | failure
  let xs := (e.getAppArgs.filter (!·.isConstOf `Numerics.zzo)).take type.getNumHeadForalls
  let (types, r) := ((Array.range xs.size).map (type.getForallBodyMaxDepth · |>.bindingDomain!), type.getForallBody.appArg!)
  return (if lifted types r == r then r.instantiateRev xs else closure types r xs, rule name xs)

def arguments (f g : Expr) (h : Proof) (xs ys : Array Expr) (same : Expr → Expr → Expr → M Proof := fun α x _ => return rule ``refl #[α, x]) :
    M Proof := do
  let mut (f, g, h, type) := (f, g, h, ← inferType g)
  for (x, y) in xs.zip ys do
    let .forallE _ α β _ := type | throwError "not a function"
    (f, g, h, type) := (f.app x, g.app y, rule ``app #[α, β, f, g, x, y] [h, ← same α x y], β)
  return h

/-- Opens a sealed name, or unfolds a call that the tuner may have expanded. -/
def expand (α b : Expr) : OptionT M (Expr × Proof) := do
  let (g, ys) := (b.getAppFn, b.getAppArgs)
  unless g.isConst do
    guard (!(← namesOf b).all ((← read).fixed.lookup · |>.isSome))
    return ← enter α b
  guard (g.constName.getPrefix == `Numerics)
  let some box := (← getEnv).findConstVal? (lemmaOf g "zzbox") | guard (← read).tuned; rewrite (lemmaOf g) b
  let f := box.type.appArg!.bindingBody!.appArg!
  return (mkAppN f ys, ← arguments g f (.of (.proj ``Subtype 1 (mk box.name))) ys ys)

/-- The value of `b`, if the tuner has folded it. -/
partial def value? (b : Expr) : OptionT M ℕ := .mk do
  if let some v := (← get).values[b]? then return v
  let v ← OptionT.run do
    if let some (x, _) ← OptionT.lift (reduce nat b).run then return ← value? x
    if let some n := b.nat? then return n
    if let some (op, x, y) := operation? b then return op (← value? x) (← value? y)
    if let mkApp5 (.const ``ite _) _ c _ u v := b then
      let some (r, x, y) := relation? c | failure
      return ← value? (if r (← value? x) (← value? y) then u else v)
    let some (kind, _, n, f) := loop? b | value? (← expand nat b).1
    let n ← value? n
    guard (0 < n ∧ n ≤ 32)
    (if kind == "sum" then List.sum else List.prod) <$> (List.range n).mapM fun i => value? (f.app (mkNatLit i))
  let v := v.filter (·.log2 < 64)
  modifyGet fun s => (v, { s with values := s.values.insert b v })

def isZero (z : Expr) : Expr := if z.isConst then mk (lemmaOf z) else mk ``refl #[nat, z]

partial def guarded : Expr → Proof
  | mkApp2 (.const ``And _) p q => rule ``And.intro #[p, q] [guarded p, guarded q]
  | e@(mkApp4 _ _ _ z@(.const `Numerics.zzpath _) v@(mkApp5 _ _ c i _ y)) =>
    rule ``Eq.mpr_prop #[e, c, mk ``flag #[c, i, z, v, y, isZero z, isZero v, isZero y]] [guarded c]
  | e => hypothesis e

/-- Removes one of the tuner's wrappers. -/
def strip (a : Expr) : OptionT M (Expr × Proof) := do
  if let mkApp2 (.const ``And _) p (.const ``True _) := a then return (p, rule ``and_true #[p])
  guard (← read).tuned
  if isHelper "zz" a.getAppFn then return ← rewrite (lemmaOf a) a
  match a with
  | mkApp5 (.const ``ite _) α c i x y =>
    if let .app _ z@(.const `Numerics.zzo _) := c then return (y, rule ``ite_no #[α, c, i, x, y, mk ``zero #[z, isZero z]])
    guard (isHelper "zzelse" (if y.isAppOfArity ``Nat.cast 3 then y.appArg! else y))
    return (x, rule ``ite_yes #[α, c, i, x, y] [guarded c])
  | mkApp6 (.const ``HSub.hSub _) _ _ _ _ x z@(.const `Numerics.zzflag _) => return (x, rule ``minus #[x, z, isZero z])
  | mkApp4 _ _ _ z@(.const `Numerics.zzflag _) v =>
    let (mkApp5 _ _ c i _ y, k) ← reduce nat v <|> pure (v, .of (isZero v)) | failure
    let h := rule ``flag #[c, i, z, v, y, isZero z, k.term, isZero y]
    let (true, some (p, q)) := (y.isConst, c.and?) | return (c, h)
    return (q, rule ``left #[.sort 0, a, q, c] [h, rule ``and_yes #[p, q] [guarded p]])
  | mkApp6 (.const ``HAdd.hAdd _) (.const ``Nat _) _ _ _ x y =>
    guard (y.nat? == some 0 && x.nat?.isSome)
    return (x, rule ``Nat.add_zero #[x])
  | _ => failure

partial def extensional (α f g : Expr) (k : Expr → Array Expr → M Proof) (xs : Array Expr := #[]) : M Proof := do
  let .forallE _ β γ _ := α | k α xs
  let args := #[β, γ, ← synthInstance (.app (mkConst ``Nonempty [1]) β), f, g]
  let x := mk ``pick args
  return rule ``ext args [← extensional γ (f.app x) (g.app x) k (xs.push x)]

def dropArgs (e : Expr) (n : ℕ) : Expr × Array Expr := (e.getBoundedAppFn n, e.getBoundedAppArgs n)

def differ (a b : Expr) : M Proof :=
  let tidy := indentExpr ∘ Expr.replace fun e => if e.isAppOf ``pick || e.isAppOf ``least then mk `x else none
  withOptions (pp.maxSteps.set · 400) do throwError "tuned{tidy a}\ndiffers from its source{tidy b}"

section
variable (same : Expr → Expr → Expr → M Proof)

def bodies (α a b : Expr) : M Proof := do
  let unfold (e : Expr) : M (Expr × Proof) := do
    let .const f _ := e.getAppFn | enter α e
    if f == ``And then return (e, rule ``refl #[α, e])
    let mut name ← mkAuxDeclName
    if ← isRecursiveDefinition f then name := (← getUnfoldEqnFor? f).get! else equation f name
    Option.get! <$> (rewrite name e).run
  let ((x, h), (y, k)) := (← unfold a, ← unfold b)
  return rule ``left #[α, a, b, x] [h, rule ``right #[α, x, b, y] [k, ← same α x y]]

def cached (a b : Expr) (k : M Proof) : M Proof := do
  if let some h := (← get).proofs[(a, b)]? then return h
  let h ← k
  modifyGet fun s => (h, { s with proofs := s.proofs.insert (a, b) h })

/-- A proof of `f = g`, by induction on their `k`-th parameter. -/
def functions (f g : Expr) (k : Option ℕ) : M Proof := cached f g do
  let α ← inferType g
  let each (β : Expr) (xs : Array Expr) := bodies same β (mkAppN f xs) (mkAppN g xs)
  let some k := k | extensional α f g each
  let turn (xs : Array Expr) := #[xs[k]!] ++ xs.eraseIdx! k
  let turned (f : Expr) := forallTelescope α fun xs _ => mkLambdaFVars (turn xs) (mkAppN f xs)
  let (f', g') := (← turned f, ← turned g)
  let β := (← inferType g').bindingBody!
  let n := mk ``least #[β, f', g']
  let h ← extensional β (f'.app n) (g'.app n) fun γ xs => each γ (xs.insertIdx! k n)
  extensional α f g fun _ xs => arguments f' g' (rule ``induct #[β, f', g'] [h]) (turn xs) (turn xs)

/-- The tuner turns a recursive call into `if n ≤ j then zznever else f j`. -/
def recursion (a b : Expr) : OptionT M Proof := do
  let (mkApp5 (.const ``ite _) α c i x y, .str _ name) := (a, b.getAppFn.constName) | failure
  let some (arity, some k) := (← read).fixed.lookup name | failure
  let (mkApp4 _ _ _ n@(mkApp3 _ β f' g') j, first) :: _ := literals c (.bvar 0) | failure
  let ((f, xs), (_, ys)) := (dropArgs y arity, dropArgs b arity)
  let (m, rest) := (ys[k]!, ys.eraseIdx! k)
  let less := hypothesis (.forallE `h (mkNatLE n m) (mk ``False) .default)
  return rule ``left #[α, a, b, y] [
    rule ``ite_no #[α, c, i, x, y] [rule ``own #[c, m, n, j, .lam `h c first .default] [← same nat j m, less]],
    rule ``left #[α, y, b, mkAppN f ys] [← arguments f f (rule ``refl #[← inferType f, f]) xs ys same,
      ← arguments (f'.app m) (g'.app m) (rule ``below #[β, f', g', m] [less]) rest rest]]

def calls (a b : Expr) : OptionT M Proof := do
  let (f, g) := (a.getAppFn, b.getAppFn)
  if let some (rhs, h) ← OptionT.lift (rewrite (lemmaOf f "zzsame") f).run then
    guard (rhs == g)
    return ← arguments f g h a.getAppArgs b.getAppArgs same
  let some name := (← namesOf a).find? (← namesOf b).contains | recursion same a b
  let (arity, k) := ((← read).fixed.lookup name).getD (b.getAppNumArgs, none)
  let ((f, xs), (g, ys)) := (dropArgs a arity, dropArgs b arity)
  arguments f g (← functions same f g k) xs ys same

/-- Takes the branch of an `if` whose test is constant, or the last term off an unrolled loop. -/
def fold (α a b : Expr) : OptionT M (Expr × Proof) := do
  guard (← read).tuned
  if let mkApp5 (.const ``ite _) _ c i u v := b then
    let some (r, x, y) := relation? c | failure
    let (m, n) := (← value? x, ← value? y)
    let d := mkApp2 (c.getBoundedAppFn 2) (mkNatLit m) (mkNatLit n)
    let (arm, step, why) := if r m n then (u, ``ite_yes, ``yes) else (v, ``ite_no, ``no)
    return (arm, rule step #[α, c, i, u, v] [rule why #[d, c, ← synthInstance (mk ``Decidable #[d]), trueTrue] [← same (.sort 0) d c]])
  let some (kind, i, n, g) := loop? b | failure
  let k@(m + 1) ← value? n | failure
  guard ((loop? a).all fun (kind', _, n, _) => kind' != kind || n.nat? != k)
  let (name, args) := if m == 0 then (Name.str `Tune s!"{kind}_one", #[α, g, n, i]) else
    (.str `Tune s!"{kind}_{α}", #[mkNatLit m, n, mkNatLit k, compute (mkNatLit k) (mkNatAdd (mkNatLit m) (mkNatLit 1)), g])
  let type := ((← getConstVal name).type.getForallBodyMaxDepth args.size).instantiateRev args
  return (type.bindingBody!.appArg!, rule name args [← same nat (mkNatLit k) n])

def congruence (α a b : Expr) : M Proof := do
  let prop := same (.sort 0)
  if let (some (kind, _, m, f), some (_, i, n, g)) := (loop? a, loop? b) then
    let j := mk ``least #[α, f, g]
    let h ← assume (← mkLt j n) (← same α (f.app j) (g.app j))
    return rule (.str `Tune s!"{kind}_same") #[α, f, g, m, n, i] [← same nat m n, h]
  if let (some k, some (op, x, y)) := (a.nat?, operation? b) then
    let (some m, some n) := (← (value? x).run, ← (value? y).run) | return ← differ a b
    let c := mkApp2 (b.getBoundedAppFn 2) (mkNatLit m) (mkNatLit n)
    if op m n == k then return rule ``left #[α, a, b, c, compute a c] [← pointwise c b]
  match a, b with
  | mkApp5 (.const ``ite _) _ c i x y, mkApp5 (.const ``ite _) _ d j u v =>
    return rule ``ite_same #[α, c, d, i, j, x, y, u, v]
      [← prop c d, ← assume (mkAnd c d) (← same α x u), ← assume (mkNot (mkOr c d)) (← same α y v)]
  | mkApp2 (.const ``And _) c p, mkApp2 (.const ``And _) d q =>
    return rule ``and_same #[c, d, p, q] [← prop c d, ← assume (mkAnd c d) (← prop p q)]
  | mkApp2 (.const ``Or _) c p, mkApp2 (.const ``Or _) d q =>
    return rule ``or_same #[c, d, p, q] [← prop c d, ← assume (mkNot (mkOr c d)) (← prop p q)]
  | _, _ => pointwise a b
where pointwise (a b : Expr) : M Proof := do
  let (xs, ys) := (a.getAppArgs, b.getAppArgs)
  unless a.getAppFn == b.getAppFn && xs.size == ys.size do return ← differ a b
  let n := xs.size - ((xs.zip ys).takeWhile fun (x, y) => x == y).size
  let ((f, xs), (_, ys)) := (dropArgs a n, dropArgs b n)
  arguments f f (rule ``refl #[← inferType f, f]) xs ys same

end

partial def same (α a b : Expr) : M Proof := do
  if a == b || a.nat?.isSome && a.nat? == b.nat? then return rule ``refl #[α, a]
  cached a b do
    if α.isForall then return ← extensional α a b fun β xs => same β (mkAppN a xs) (mkAppN b xs)
    if let some (x, h) ← (reduce α a <|> strip a).run then return rule ``left #[α, a, b, x] [h, ← same α x b]
    if let some h ← (calls same a b).run then return h
    let some (x, h) ← (reduce α b <|> expand α b <|> fold same α a b).run | congruence same α a b
    return rule ``right #[α, a, b, x] [h, ← same α a x]

/-- Proves `a = b`. If `name` is given, they are the two versions of that definition. -/
def prove (name : Option String := none) (tuned := true) (fixed : List (String × ℕ × Option ℕ) := []) : Elab.Tactic.TacticM Unit :=
  Elab.Tactic.liftMetaFinishingTactic fun goal => do
    let some (α, a, b) := (← instantiateMVars (← goal.getType)).consumeMData.eq? | failure
    let h ← (name.elim (same α a b) (functions same a b <| fixed.lookup · >>= (·.2)) { tuned, fixed }).run' {}
    goal.assign (← if h.needs.isEmpty then pure h.term else throwError "unproved conditions: {h.needs.map (·.getAppFn)}")

syntax function := str num (num)?

elab "same_value" : tactic => prove
elab "same_text" : tactic => prove "" false
elab "same_function" fs:function* : tactic =>
  let fixed := fs.toList.map fun ⟨f⟩ => (f[0].isStrLit?.get!, f[1].toNat, f[2][0].isNatLit?)
  prove fixed.head!.1 true fixed

end Tune
end
```
